# HeNH⁺: Rydberg level: bounds proved in Lean

## Problem

I want rigorous lower and upper bounds on the binding energy, in hartree, of a Rydberg level of the cluster HeNH⁺. It is the ground-state energy with one electron fewer, minus the 100th lowest level among states with total spin 1/2. Levels are counted with their spatial degeneracy, and each spin multiplet counts once. The Hamiltonian is the nonrelativistic Coulomb one, with fixed point nuclei, and the energy includes their repulsion. The Lean file below gives their positions in bohr.

## Result

The exact value is between -0.385421 and 1.180421.

## The claim in Lean 4

```lean
import Mathlib

open MeasureTheory

abbrev Space := EuclideanSpace ℝ (Fin 3)

/-- `N` quantum particles: their masses, their potential energy, and a condition on their wave function. -/
structure Particles (N : ℕ) where
  mass : Fin N → ℝ
  potential : (Fin N → Space) → ℝ
  Allowed : ((Fin N → Space) → ℝ) → Prop

def Particles.IsState {N : ℕ} (S : Particles N) (ψ : (Fin N → Space) → ℝ) : Prop :=
  ContDiff ℝ (⊤ : ℕ∞) ψ ∧ HasCompactSupport ψ ∧ S.Allowed ψ ∧ ∫ x, ψ x ^ 2 = 1

noncomputable def kinetic {N : ℕ} (mass : Fin N → ℝ) (ψ : (Fin N → Space) → ℝ)
    (x : Fin N → Space) : ℝ :=
  ∑ i, ∑ k, fderiv ℝ ψ x (Pi.single i (EuclideanSpace.single k 1)) ^ 2 / (2 * mass i)

noncomputable def Particles.energy {N : ℕ} (S : Particles N) (ψ : (Fin N → Space) → ℝ) : ℝ :=
  ∫ x, (kinetic S.mass ψ x + S.potential x * ψ x ^ 2)

noncomputable def Particles.groundEnergy {N : ℕ} (S : Particles N) : ℝ :=
  sInf (S.energy '' {ψ | S.IsState ψ})

/-- The Pauli principle for electrons, of which the first `up` have spin up and the rest spin down. -/
def Pauli {N : ℕ} (up : ℕ) (ψ : (Fin N → Space) → ℝ) : Prop :=
  ∀ i j : Fin N, i ≠ j → (i.val < up ↔ j.val < up) → ∀ x, ψ (x ∘ Equiv.swap i j) = -ψ x

/-- The Coulomb energy of electrons at `x`, among nuclei given as (charge, position). -/
noncomputable def coulomb {N : ℕ} (nuclei : List (ℝ × Space)) (x : Fin N → Space) : ℝ :=
  ∑ i, ((∑ j ∈ Finset.Iio i, 1 / ‖x i - x j‖) - (nuclei.map fun n => n.1 / ‖x i - n.2‖).sum)

/-- The Coulomb repulsion of the nuclei, with each pair counted once. -/
noncomputable def nuclearRepulsion : List (ℝ × Space) → ℝ
  | [] => 0
  | n :: rest => (rest.map fun m => n.1 * m.1 / ‖n.2 - m.2‖).sum + nuclearRepulsion rest

/-- `N` electrons, `up` of them with spin up, among fixed nuclei. -/
noncomputable def molecule (N up : ℕ) (nuclei : List (ℝ × Space)) : Particles N where
  mass _ := 1
  potential x := coulomb nuclei x + nuclearRepulsion nuclei
  Allowed := Pauli up

/-- The same particles, with a further condition on their wave function. -/
def Particles.restrict {N : ℕ} (S : Particles N) (P : ((Fin N → Space) → ℝ) → Prop) : Particles N :=
  { S with Allowed := fun ψ => S.Allowed ψ ∧ P ψ }

/-- The same particles, with `V` added to their potential energy. -/
def Particles.perturb {N : ℕ} (S : Particles N) (V : (Fin N → Space) → ℝ) : Particles N :=
  { S with potential := fun x => S.potential x + V x }

/-- The energy levels, by the min-max principle. They are counted from 0, with multiplicity. -/
noncomputable def Particles.level {N : ℕ} (S : Particles N) (k : ℕ) : ℝ :=
  sInf {E | ∃ ψ : Fin (k + 1) → (Fin N → Space) → ℝ, ∀ c : Fin (k + 1) → ℝ, ∑ a, c a ^ 2 = 1 →
    S.IsState (∑ a, c a • ψ a) ∧ S.energy (∑ a, c a • ψ a) ≤ E}

noncomputable def mean {N : ℕ} (f ψ : (Fin N → Space) → ℝ) : ℝ :=
  ∫ x, f x * ψ x ^ 2

/-- The value of `A` in the ground state, or its least value if there are several: the lower limit of
`A ψ` as the energy of `ψ` tends to the lowest. -/
noncomputable def Particles.groundValue {N : ℕ} (S : Particles N) (A : ((Fin N → Space) → ℝ) → ℝ) : ℝ :=
  sSup {a | ∃ ε > 0, ∀ ψ, S.IsState ψ → S.energy ψ ≤ S.groundEnergy + ε → a ≤ A ψ}

/-- Fock's condition that the spin can't be raised. With `Pauli up`, it makes the total spin exactly `up - N / 2`. -/
def PureSpin {N : ℕ} (up : ℕ) (ψ : (Fin N → Space) → ℝ) : Prop :=
  ∀ j : Fin N, up ≤ j.val → ∀ x, ψ x = ∑ i : Fin N with i.val < up, ψ (x ∘ Equiv.swap i j)

noncomputable def nuclei : List (ℝ × Space) :=
  [(7, !₂[-0.536, -0.272, 0]), (1, !₂[-0.794, 1.746, 0]), (2, !₂[2.274, 0.08, 0])]

noncomputable def states : Particles 9 :=
  (molecule 9 5 nuclei).restrict fun ψ =>
    PureSpin 5 ψ

noncomputable def quantity : ℝ :=
  (molecule 8 4 nuclei).groundEnergy - states.level 99

def Claim (bound : ℝ) : Prop :=
  bound ≤ quantity
```

## Numerical facts

These assertions were checked in ball arithmetic. The proof assumes them, as the proposition `Facts` about exact real numbers, with their definitions in the namespace `Numerics`. A body of `...` stands for an array in the certificate.

```python
# Left out here: 87 repetitive lines, which define qm_gauss_derivative, qm_gauss_coefficient, qm_boys_down, qm_hermite_coulomb, qm_expansion, qm_product, qm_overlap, qm_slopes, qm_triple, qm_cell, qm_below_gaussian, qm_below_shell and more.

def ncZ(a: Nat) -> Real:
    return real(7) if a == 0 else real(1) if a == 1 else real(2)
def ncX(a: Nat, k: Nat) -> Real:
    return ((-0.536 if k == 0 else -0.272 if k == 1 else real(0)) if a == 0 else (-0.794 if k == 0 else 1.746 if k == 1 else real(0)) if a == 1
        else (2.274 if k == 0 else 0.08 if k == 1 else real(0)))
def npk(n: Nat) -> Nat:
    return n * (n // 2 + 1)
def pkk(n: Nat, i: Nat, j: Nat) -> Nat:
    return (n // 2 + 1) * i + (j - i) if j - i <= n // 2 else (n // 2 + 1) * j + (n - (j - i))
def pk(n: Nat, i: Nat, j: Nat) -> Nat:
    return pkk(n, i, j) if i <= j else pkk(n, j, i)
def pu(n: Nat, z: Nat) -> Nat:
    return z // (n // 2 + 1)
def pv(n: Nat, z: Nat) -> Nat:
    return (z // (n // 2 + 1) + z % (n // 2 + 1)) % n
def hrec(n: Nat, t: Nat, a: Real, b: Real, u: Real, v: Real) -> Real:
    return v if n == 0 else hrec(n - 1, t + 1, a, b, v, a * v + b * t * u)
def gemD(t: Nat, a: Real, x: Real) -> Real:
    return hrec(t, 0, -2 * a * x, -2 * a, 1, 1) * exp(-a * x ** 2)
def gemR(p: Real, P: Real, q: Real, Q: Real, g: Real, t: Nat) -> Real:
    r = q * g / (q + g)
    return sqrt(pi / (q + g)) * (sqrt(pi / (p + r)) * gemD(t, p * r / (p + r), P - Q))

def bnS() -> Nat: ...
def bnF() -> Nat: ...
def bM() -> Nat: ...
def bnG() -> Nat: ...
def bsa(s: Nat) -> Real: ...
def bsc(s: Nat) -> Nat: ...
def bsl(s: Nat) -> Nat: ...
def bfs(f: Nat) -> Nat: ...
def bfl(f: Nat) -> Nat: ...
def bpf(i: Nat, k: Nat) -> Nat: ...
def bga(m: Nat) -> Real: ...
def bgd(m: Nat) -> Real: ...
assert all(0 < bsa(s) for s in range(bnS())) and all(bfs(f) < bnS() and bfl(f) <= bsl(bfs(f)) for f in range(bnF())) and all(
    bpf(i, k) < bnF() and bfs(bpf(i, k)) == bfs(bpf(i, 0)) for i in range(bM()) for k in range(3)) and all(0 <= bga(m) for m in range(bnG()))
@table(npk(bnS()))
def bsp(z: Nat) -> Real:
    return bsa(pu(bnS(), z)) + bsa(pv(bnS(), z))
@table(npk(bnS()), 3)
def bsP(z: Nat, k: Nat) -> Real:
    return (bsa(pu(bnS(), z)) * ncX(bsc(pu(bnS(), z)), k) + bsa(pv(bnS(), z)) * ncX(bsc(pv(bnS(), z)), k)) / bsp(z)
@table(npk(bnS()))
def bsL(z: Nat) -> Nat:
    return bsl(pu(bnS(), z)) + bsl(pv(bnS(), z))
@table(npk(bnF()))
def bfS(z: Nat) -> Nat:
    return pk(bnS(), bfs(pu(bnF(), z)), bfs(pv(bnF(), z)))
@table(npk(bnF()))
def bfL(z: Nat) -> Nat:
    return bfl(pu(bnF(), z)) + bfl(pv(bnF(), z))
@table(3, npk(bnF()), 11)
def bfE(k: Nat, z: Nat, t: Nat) -> Real:
    return qm_product(bsa(bfs(pu(bnF(), z))), ncX(bsc(bfs(pu(bnF(), z))), k), bfl(pu(bnF(), z)),
        bsa(bfs(pv(bnF(), z))), ncX(bsc(bfs(pv(bnF(), z))), k), bfl(pv(bnF(), z)), t)
@table(3, npk(bnF()), 11)
def bfN(k: Nat, z: Nat, t: Nat) -> Real:
    return (-1) ** t * bfE(k, z, t)
@table(bM(), bM(), 3)
def bpp(i: Nat, j: Nat, k: Nat) -> Nat:
    return pk(bnF(), bpf(i, k), bpf(j, k))
def bR(k: Nat, z: Nat, m: Nat, t: Nat) -> Real:
    return (bgd(m) if k == 0 else 1) * gemR(bsp(pu(npk(bnS()), z)), bsP(pu(npk(bnS()), z), k), bsp(pv(npk(bnS()), z)), bsP(pv(npk(bnS()), z), k), bga(m), t
        ) if t <= bsL(pu(npk(bnS()), z)) + bsL(pv(npk(bnS()), z)) else 0
def bI0(k: Nat, u: Nat, v: Nat, z: Nat, m: Nat) -> Real:
    return sum(bfE(k, u, t) * sum(bfN(k, v, s) * bR(k, z, m, t + s) for s in range(bfL(v) + 1)) for t in range(bfL(u) + 1))
def bI1(k: Nat, u: Nat, v: Nat, m: Nat) -> Real:
    return (bI0(k, u, v, pk(npk(bnS()), bfS(u), bfS(v)), m) if pu(npk(bnS()), pk(npk(bnS()), bfS(u), bfS(v))) == bfS(u)
        else bI0(k, v, u, pk(npk(bnS()), bfS(u), bfS(v)), m))
def bI(k: Nat, z: Nat, m: Nat) -> Real:
    return bI1(k, pu(npk(bnF()), z), pv(npk(bnF()), z), m)
def bI3(x: Nat, y: Nat, z: Nat) -> Real:
    return sum(bI(0, x, m) * bI(1, y, m) * bI(2, z, m) for m in range(bnG()))
def beri(i: Nat, j: Nat, k: Nat, l: Nat) -> Real:
    return bI3(pk(npk(bnF()), bpp(i, j, 0), bpp(k, l, 0)), pk(npk(bnF()), bpp(i, j, 1), bpp(k, l, 1)), pk(npk(bnF()), bpp(i, j, 2), bpp(k, l, 2)))
def bC0(a: Nat, i: Nat) -> Real: ...
@table(3, bnF(), bnF())
def bS1(k: Nat, f: Nat, g: Nat) -> Real:
    return qm_overlap(bsa(bfs(f)), ncX(bsc(bfs(f)), k), bfl(f), bsa(bfs(g)), ncX(bsc(bfs(g)), k), bfl(g))
@table(bM(), bM())
def bS(i: Nat, j: Nat) -> Real:
    return prod(bS1(k, bpf(i, k), bpf(j, k)) for k in range(3))
@table(bM(), bM())
def bSC(i: Nat, p: Nat) -> Real:
    return sum(bS(p, q) * bC0(i, q) for q in range(bM()))
@table(bM(), bM())
def bCSC(i: Nat, j: Nat) -> Real:
    return sum(bC0(j, p) * bSC(i, p) for p in range(bM()))
@table(bM(), bM())
def bW(i: Nat, j: Nat) -> Real:
    return bCSC(i, j) - sum(bW(k, j) * bW(k, i) / bW(k, k) for k in range(i)) if i <= j else 0
@table(bM(), bM())
def bWn(i: Nat, k: Nat) -> Real:
    return bW(k, i) / sqrt(bW(k, k))
@table(bM(), bM())
def bU(i: Nat, p: Nat) -> Real:
    return (bC0(i, p) - sum(bWn(i, k) * bU(k, p) for k in range(i))) / sqrt(bW(i, i))
@table(bM(), bM())
def bO(a: Nat, i: Nat) -> Real:
    return sum(bS(i, j) * bU(a, j) for j in range(bM()))
assert all(0 < bW(i, i) for i in range(bM()))
def bhd(p: Nat, a: Nat, b: Nat) -> Real: ...
def bpc(a: Nat) -> Nat: ...
def mps(a: Nat) -> Nat: ...
def bhs(p: Nat, a: Nat, b: Nat) -> Real:
    return bhd(p, min(a, b), max(a, b))
def bh(a: Nat, b: Nat) -> Real:
    return bhs(bpc(a), mps(a), mps(b)) if bpc(b) == bpc(a) else 0
@table(bM())
def bpar(i: Nat) -> Nat:
    return bfl(bpf(i, 2)) % 2

def sgn(s: Nat) -> Real:
    return 1 if s % 3 == 0 else (-1 if s % 3 == 1 else 0)
def mulc(a: Nat, b: Nat) -> Nat:
    return 2 if a % 3 == 2 or b % 3 == 2 else (a % 3 + b % 3) % 2
def flp(j: Nat, a: Nat) -> Nat:
    return 2 * (a // 2) + (1 - a % 2) if j == 0 else 2 * flp(j - 1, a // 2) + a % 2
def scd(j: Nat, g: Nat, a: Nat) -> Nat:
    return (0 if a % 2 == g else 2) if j == 0 else mulc(a % 2, scd(j - 1, g, a // 2))
@table(12, 2, 12288)
def act(j: Nat, g: Nat, s: Nat) -> Nat:
    return 3 * flp(j, s // 3) + mulc(s, scd(j, g, s // 3))
def nsp(s: Nat, a: Nat) -> Nat:
    return sum(a // 2 ** j % 2 if j // 6 == s else 0 for j in range(12))
@table(4096)
def bk0(a: Nat) -> Nat:
    return 8 * nsp(0, a) + nsp(1, a)
@table(8192)
def bk1(j: Nat) -> Nat:
    return bk0(j // 2) + (8 if j % 2 == 0 else 1)
def sz0(b: Nat) -> Nat: ...
def sz1(b: Nat) -> Nat: ...
def ls0(b: Nat, i: Nat) -> Nat: ...
def ls1(b: Nat, i: Nat) -> Nat: ...
def ps0(a: Nat) -> Nat: ...
def ps1(a: Nat) -> Nat: ...
def g1(t: Nat, s: Nat) -> Nat:
    return 3 * (2 * (s // 3) + t) + s % 3
@table(8192, 73, 2)
def dG(j: Nat, L: Nat, t: Nat) -> Nat:
    return (g1(j % 2, act(L % 6 + 6 * t, 0, act(L // 6 + 6 * t, 1, 3 * (j // 2)))) if L < 36 else
        g1(t, act(L % 6 + 6 * (j % 2), 0, act(L // 6 - 6 + 6 * t, 1, 3 * (j // 2) + 1))) if L < 72 else
        g1(j % 2, 3 * (j // 2) + 2 * t))
@table(4096, 222, 2, 2)
def oG(a: Nat, x: Nat, s: Nat, t: Nat) -> Nat:
    return g1(s, act(x // 6 % 6 + 6 * t, 0, act(x % 6 + 6 * t, 1, act(x // 6 // 6 + 6 * s, 1, 3 * a))) if x < 216 else
        act(x - 216 + 6 * s, 1, 3 * a + 2 * t))
@table(4096, 1332, 2, 2)
def hG(a: Nat, x: Nat, s: Nat, t: Nat) -> Nat:
    return (act(x // 6 % 6 + 6 * s, 0, act(x % 6 + 6 * t, 0, act(x // 6 // 6 % 6 + 6 * t, 1, act(x // 6 // 6 // 6 + 6 * s, 1, 3 * a))))
        if x < 1296 else act((x - 1296) % 6 + 6 * s, 0, act((x - 1296) // 6 + 6 * s, 1, 3 * a + 2 * t)))
def sG0(a: Nat, t: Nat) -> Nat:
    return act(t + 6 * 1, 0, act(t + 6 * 0, 1, 3 * a))
def sG1(j: Nat, t: Nat) -> Nat:
    return g1(j % 2, sG0(j // 2, t)) if t < 6 else g1(1, 3 * (j // 2) + 2 * (j % 2))
assert all(nsp(0, a) < 7 and nsp(1, a) < 7 for a in range(4096))
assert all(flp(j, a) < 4096 and flp(j, flp(j, a)) == a and scd(j, 0, a) == scd(j, 1, flp(j, a)) for j in range(12) for a in range(4096))
assert all(flp(j, flp(l, a)) == flp(l, flp(j, a)) and sgn(scd(j, 0, a)) * sgn(scd(l, 1, flp(j, a))) + sgn(scd(l, 1, a)) * sgn(scd(j, 0, flp(l, a))) == (real(1) if j == l else 0)
    for j in range(12) for l in range(12) for a in range(4096))
assert all(bk0(a) < 64 and ps0(a) < sz0(bk0(a)) and ls0(bk0(a), ps0(a)) == a for a in range(4096)) and all(
    ls0(b, i) < 4096 and bk0(ls0(b, i)) == b and ps0(ls0(b, i)) == i for b in range(64) for i in range(sz0(b)))
assert all(bk1(a) < 64 and ps1(a) < sz1(bk1(a)) and ls1(bk1(a), ps1(a)) == a for a in range(8192)) and all(
    ls1(b, i) < 8192 and bk1(ls1(b, i)) == b and ps1(ls1(b, i)) == i for b in range(64) for i in range(sz1(b)))
assert all(dG(j, L, t) % 3 == 2 or dG(j, L, t) // 3 < 8192 and bk1(dG(j, L, t) // 3) == bk1(j) for j in range(8192) for L in range(73) for t in range(2))
assert all(oG(a, x, s, t) % 3 == 2 or oG(a, x, s, t) // 3 < 8192 and bk1(oG(a, x, s, t) // 3) == bk0(a) for a in range(4096) for x in range(222) for s in range(2) for t in range(2))
assert all(hG(a, x, s, t) % 3 == 2 or hG(a, x, s, t) // 3 < 4096 and bk0(hG(a, x, s, t) // 3) == bk0(a) for a in range(4096) for x in range(1332) for s in range(2) for t in range(2))
assert all(sG0(ls0(42, r), t) % 3 == 2 or sG0(ls0(42, r), t) // 3 < 4096 and bk0(sG0(ls0(42, r), t) // 3) == 35 for r in range(sz0(42)) for t in range(6))
assert all(sG1(ls1(42, r), t) % 3 == 2 or sG1(ls1(42, r), t) // 3 < 8192 and bk1(sG1(ls1(42, r), t) // 3) == 35 for r in range(sz1(42)) for t in range(7))
assert all(all(dG(j, 6 * p + p, t) // 3 == j for p in range(6) for t in range(2)) and
    sum(sgn(dG(j, 6 * p + p, t)) for p in range(6) for t in range(2)) == bk1(j) // 8 + bk1(j) % 8 - 1 for j in range(8192))

def mC() -> Nat: ...

def bnl() -> Nat: ...
def bnc() -> Nat: ...
def bK(p: Nat) -> Nat: ...
def bKx(p: Nat) -> Nat: ...
def bli(p: Nat, l: Nat) -> Nat: ...
def blj(p: Nat, l: Nat) -> Nat: ...
def bix(i: Nat, j: Nat) -> Nat: ...
def bxd(u: Nat, l: Nat) -> Real: ...
def bnr(i: Nat) -> Real: ...
def bZd(f: Nat, i: Nat, x: Nat) -> Real: ...
def xsz(p: Nat) -> Nat: ...
def xls(p: Nat, l: Nat) -> Nat: ...
def xps(x: Nat) -> Nat: ...
nC = bM() - 7
bX = 49 + mC() * 7
@table(bX)
def xp(x: Nat) -> Nat:
    return (bpc(x % 7) + bpc(x // 7)) % 2
assert 7 + mC() <= bM() and bnl() <= bM() and bnc() <= bM()
assert all(bpar(i) == bpc(a) % 2 and (7 <= a or i < bnl()) and i < bnc() or bU(a, i) == 0 for a in range(7 + mC()) for i in range(bM()))
assert all(bKx(p) <= bK(p) and all(bli(p, l) < bM() and blj(p, l) < bM() and (bpar(bli(p, l)) + bpar(blj(p, l))) % 2 == p and bix(bli(p, l), blj(p, l)) == l for l in range(bK(p))) for p in range(2))
assert all(bix(i, j) < bK((bpar(i) + bpar(j)) % 2) and bli((bpar(i) + bpar(j)) % 2, bix(i, j)) == i and blj((bpar(i) + bpar(j)) % 2, bix(i, j)) == j for i in range(bnl()) for j in range(bnc()))
assert all(xp(a) < 64 and xps(a) < xsz(xp(a)) and xls(xp(a), xps(a)) == a for a in range(bX)) and all(
    xls(b, i) < bX and xp(xls(b, i)) == b and xps(xls(b, i)) == i for b in range(64) for i in range(xsz(b)))
def bOi(e: Nat, i: Nat, j: Nat, k: Nat, l: Nat) -> Real:
    return beri(i, k, j, l) if e == 0 else beri(i, l, j, k)
def bOl(p: Nat, e: Nat, l: Nat, k: Nat) -> Real:
    return bOi(e, bli(p, l), blj(p, l), bli(p, k), blj(p, k))
def bOm0(e: Nat, z: Nat) -> Real:
    return bOl(0, e, bK(0) - 1 - pu(bK(0), z), bK(0) - 1 - pv(bK(0), z))
def bOm1(e: Nat, z: Nat) -> Real:
    return bOl(1, e, bK(1) - 1 - pu(bK(1), z), bK(1) - 1 - pv(bK(1), z))
def bOz(n: Nat, l: Nat, k: Nat) -> Nat:
    return pk(n, n - 1 - l, n - 1 - k)
def bOm(c: Real, p: Nat, e: Nat, l: Nat, k: Nat) -> Real:
    return c * bOm0(e, bOz(bK(0), l, k)) if p == 0 else c * bOm1(e, bOz(bK(1), l, k))
def bxx(u: Nat, l: Nat) -> Real:
    return bxd(u, l) * bnr(bli(xp(u), l)) * bnr(blj(xp(u), l)) if l < bKx(xp(u)) else 0
def bT1(e: Nat, j: Nat, l: Nat, r: Nat) -> Real:
    return sum(bOm(bU(r, i), (bpc(r) + bpar(j)) % 2, e, bix(i, j), l) if bpar(i) == bpc(r) % 2 else 0 for i in range(bnl())) if l < bK((bpc(r) + bpar(j)) % 2) else 0
def bT2(e: Nat, j: Nat, l: Nat, r: Nat, q: Nat) -> Real:
    return sum(bU(q, k) * bT1(e, j, bix(k, l), r) if (bpar(k) + bpar(l)) % 2 == (bpc(r) + bpar(j)) % 2 else 0 for k in range(bnl()))
def bT3(e: Nat, j: Nat, r: Nat, y: Nat) -> Real:
    return sum(bU(y // 7, l) * bT2(e, j, l, r, y % 7) for l in range(bnc())) if (bpc(r) + bpar(j)) % 2 == xp(y) else 0
def bOL(e: Nat, y: Nat, x: Nat) -> Real:
    return sum(bU(x // 7, j) * bT3(e, j, x % 7, y) for j in range(bnc())) if xp(x) == xp(y) else 0
def bT4(e: Nat, j: Nat, r: Nat, u: Nat) -> Real:
    return sum(bxx(u, l) * bT1(e, j, l, r) for l in range(bKx(xp(u)))) if (bpc(r) + bpar(j)) % 2 == xp(u) else 0
def bFP(e: Nat, u: Nat, x: Nat) -> Real:
    return sum(bU(x // 7, j) * bT4(e, j, x % 7, u) for j in range(bnc()))
def bYf(p: Nat, e: Nat, l: Nat, u: Nat) -> Real:
    return sum(bOm(bxx(u, k), p, e, l, k) for k in range(l)) + bOm(bxx(u, l), p, e, l, l) / 2
def bYh(e: Nat, l: Nat, u: Nat) -> Real:
    return bYf(xp(u), e, l, u) if l < bKx(xp(u)) else 0
def bPP(e: Nat, u: Nat, v: Nat) -> Real:
    return sum(bxx(u, l) * bYh(e, l, v) + bxx(v, l) * bYh(e, l, u) for l in range(bKx(xp(u)))) if xp(v) == xp(u) else 0
def bZ(f: Nat, i: Nat, x: Nat) -> Real:
    return (bZd(f, i, x) if x <= 49 + i else bZd(f, x - 49, 49 + i)) / 256 if xp(x) == xp(49 + i) else 0
def bZs(s: Nat, i: Nat, x: Nat) -> Real:
    return bZ(0, i, x) + (-1) ** s * bZ(1, i, x)
def bOs(s: Nat, y: Nat, x: Nat) -> Real:
    return bOL(0, y, x) + (-1) ** s * bOL(1, y, x)
def bOZ(s: Nat, i: Nat, y: Nat) -> Real:
    return sum(bZs(s, i, xls(xp(y), l)) * bOs(s, y, xls(xp(y), l)) for l in range(xsz(xp(y)))) if xp(y) == xp(49 + i) else 0
def bCs(s: Nat, i: Nat, k: Nat) -> Real:
    return sum(bZs(s, k, xls(xp(49 + k), l)) * bOZ(s, i, xls(xp(49 + k), l)) for l in range(xsz(xp(49 + k)))) if xp(49 + k) == xp(49 + i) else 0
def bCR(e: Nat, i: Nat, u: Nat) -> Real:
    return sum(bZ(0, i, x) * bFP(e, u, x) + bZ(1, i, x) * bFP(1 - e, u, x) for x in range(bX))
def bxin(u: Nat, i: Nat, j: Nat) -> Nat:
    return 1 if bix(i, j) < bKx(xp(u)) and bli(xp(u), bix(i, j)) == i and blj(xp(u), bix(i, j)) == j else 0
def bHA(u: Nat, b: Nat, i: Nat) -> Real:
    return sum(bxx(u, bix(i, j)) * bO(b, j) if bxin(u, i, j) == 1 else 0 for j in range(bM()))
def BX(p: Nat, q: Nat, b: Nat, a: Nat) -> Real:
    return (2 * sum(bO(a, i) * bHA(7 * q + p, b, i) for i in range(bM()))
        - ((bPP(0, 7 * b + a, 7 * q + p) + bPP(1, 7 * b + a, 7 * p + q) if b < 7 else 0) if a < 7 else 0)
        + ((2 * (bZ(0, 7 * (b - 7) + a, 7 * q + p) - bCR(0, 7 * (b - 7) + a, 7 * q + p)) + 2 * (bZ(1, 7 * (b - 7) + a, 7 * p + q) - bCR(1, 7 * (b - 7) + a, 7 * p + q))
            if 7 <= b and b < 7 + mC() else 0) if a < 7 else 0))
def BD(e: Nat, c: Nat, p: Nat, d: Nat, q: Nat) -> Real:
    return 2 * bZ(e, 7 * c + p, 49 + (7 * d + q)) - (bCs(0, 7 * c + p, 7 * d + q) + (-1) ** e * bCs(1, 7 * c + p, 7 * d + q)) / 2

def mFd(L: Nat, c: Nat, d: Nat) -> Nat: ...
def trL(L: Nat) -> Nat:
    return L // 36 * 36 + L % 6 * 6 + L % 36 // 6
@table(73, mC(), mC())
def mF(L: Nat, c: Nat, d: Nat) -> Nat:
    return mFd(L, c, d) if c <= d else mFd(trL(L), d, c)
def mFr(L: Nat, c: Nat, d: Nat) -> Real:
    return (real(mF(L, c, d)) - 134217728) / 16777216
def mS(v: Nat, c: Nat, x: Nat) -> Nat: ...
def mH(x: Nat) -> Real: ...
def mK(c: Nat) -> Real: ...
def mSr(v: Nat, c: Nat, x: Nat) -> Real:
    return (real(mS(v, c, x)) - 16777216) / 8388608

def sWd(k: Nat) -> Real: ...
def sRd(k: Nat, a: Nat) -> Real: ...
def sR2(k: Nat, a: Nat) -> Real: ...
def sTd(k: Nat, b: Nat, q: Nat, p: Nat) -> Real: ...
def smu(p: Nat) -> Real: ...
def swq(c: Nat) -> Real: ...
def sgs(b: Nat, q: Nat, j: Nat) -> Real: ...
def sgt(b: Nat, q: Nat, j: Nat) -> Real: ...
def sg0(j: Nat) -> Real: ...
def sJ() -> Real: ...
def sh0() -> Real: ...
def sX0() -> Real: ...
def sLc(a: Nat, j: Nat) -> Real: ...
def scst() -> Real: ...
@table(nC + 1)
def sW(k: Nat) -> Real:
    return mK(k) if k < mC() else sWd(k)
def sJv(k: Nat, x: Nat) -> Real:
    return (mSr(1, k, x) - mSr(0, k, x)) / mK(k)
@table(nC + 1, bM())
def sR(k: Nat, a: Nat) -> Real:
    return (sJv(k, 216 + (a - 1)) if k < mC() and a != 0 else sRd(k, a)) if a < 7 else (real(1) if a == 7 + k else 0)
assert all(0 <= sW(k) for k in range(nC + 1)) and all(0 <= smu(p) for p in range(7)) and all(0 < swq(c) for c in range(nC)) and 0 <= sJ()
def jsz(p: Nat) -> Nat: ...
def jls(p: Nat, l: Nat) -> Nat: ...
def jps(x: Nat) -> Nat: ...
def jp(j: Nat) -> Nat:
    return (bpc(7 + j // 7) + bpc(j % 7)) % 2
assert all(jp(a) < 64 and jps(a) < jsz(jp(a)) and jls(jp(a), jps(a)) == a for a in range((nC + 1) * 7)) and all(
    jls(b, i) < (nC + 1) * 7 and jp(jls(b, i)) == b and jps(jls(b, i)) == i for b in range(64) for i in range(jsz(b)))
def stC(k: Nat, c: Nat, p: Nat, q: Nat) -> Real:
    return (BX(p, q, 7 + c, 7 + k) + BX(q, p, 7 + k, 7 + c)) / 2 / (sW(k) + sW(c) + (2 * smu(p) if p == q else 0)) if (bpc(7 + k) + bpc(7 + c) + bpc(p) + bpc(q)) % 2 == 0 else 0
def sT(b: Nat, q: Nat, p: Nat, k: Nat) -> Real:
    return ((((sTd(k, b, q, p) if q == 0 and p == 0 else 0) if b == 0 else sJv(k, 6 * (6 * (p - 1) + (b - 1)) + (q - 1)) if q != 0 and p != 0 else sTd(k, b, q, p))
        if k < mC() else sTd(k, b, q, p)) if b < 7 else stC(k, b - 7, p, q) if k < nC else 0)
def sy(t: Nat, b: Nat, q: Nat, j: Nat) -> Real:
    return 2 * sT(b, q, j % 7, j // 7) - sT(b, j % 7, q, j // 7) if t == 0 else sT(b, j % 7, q, j // 7)
def swy(t: Nat, b: Nat, q: Nat, j: Nat) -> Real:
    return sW(j // 7) / 2 * sy(t, b, q, j)
def sBl(t: Nat, b: Nat, q: Nat, c: Nat, p: Nat, s: Nat) -> Real:
    return sum(swy(t, b, q, jls(s, l)) * sy(t, c, p, jls(s, l)) for l in range(jsz(s)))
def sB(t: Nat, b: Nat, q: Nat, c: Nat, p: Nat) -> Real:
    return (sum(swy(t, b, q, j) * sy(t, c, p, j) for j in range((nC + 1) * 7)) if b < 7 else
        0 if 7 <= c and (bpc(b) + bpc(q)) % 2 != (bpc(c) + bpc(p)) % 2 else sBl(t, b, q, c, p, (bpc(b) + bpc(q)) % 2))
def sG(t: Nat, b: Nat, q: Nat, c: Nat, p: Nat) -> Real:
    return ((sum(sgs(b, q, j) * sgs(c, p, j) for j in range(7 + mC())) if t == 0 else sum(sgt(b, q, j) * sgt(c, p, j) for j in range(7 + mC())))
        - (sJ() / 2 if b == c and q == 0 and p == 0 else 0))
def soT(b: Nat, c: Nat) -> Real:
    return (real(1) if b < 7 else 2) if c < 7 else 1.5 if 7 <= b and b < 7 + mC() and c < 7 + mC() else 0
def soG(b: Nat, c: Nat) -> Real:
    return (real(1) if b < 7 else 2) if c < 7 else (real(0) if b < 7 else 1)
def sA(t: Nat, b: Nat, q: Nat, c: Nat, p: Nat) -> Real:
    return soT(b, c) * sB(t, b, q, c, p) + (soG(b, c) * sG(t, b, q, c, p) if b < 7 + mC() and c < 7 + mC() else 0)
def sAP(t: Nat, b: Nat, q: Nat, c: Nat, p: Nat) -> Real:
    return sA(t, b, q, c, p)
def sAH(t: Nat, b: Nat, q: Nat, c: Nat, p: Nat) -> Real:
    return sA(t, 7 + b, q, 7 + c, p) if c <= b else 0
def sAC(t: Nat, b: Nat, q: Nat, c: Nat, p: Nat) -> Real:
    return sAH(t, b, q, c, p) if c <= b else sAH(t, c, p, b, q)
def sBt(t: Nat, b: Nat, c: Nat) -> Real:
    return sum(sB(t, b, q, c, q) for q in range(7))
def sqn(o: Nat) -> Real:
    return sum(smu(p) * sum(stC(c, d, p, p) ** 2 / swq(c) for c in range(nC) for d in range(nC)) for p in range(7))
def sMX(a: Nat, b: Nat, p: Nat, q: Nat) -> Real:
    return (((mH(6 * (6 * (6 * (a - 1) + (b - 1)) + (p - 1)) + (q - 1)) if 1 <= a and a < 1 + 6 else 0)
        + (2 * mSr(0, a - 7, 6 * (6 * (p - 1) + (b - 1)) + (q - 1)) if 7 <= a and a < 7 + mC() else 0)
        if b != 0 and p != 0 and q != 0 else 0) + (sX0() if a == 0 and b == 0 and p == 0 and q == 0 else 0))
def sMh(a: Nat, b: Nat) -> Real:
    return (((mH(1296 + (6 * (a - 1) + (b - 1))) if 1 <= b and b < 1 + 6 else 0) if 1 <= a and a < 1 + 6 else 0)
        + ((2 * mSr(0, a - 7, 216 + (b - 1)) if 1 <= b and b < 1 + 6 else 0) if 7 <= a and a < 7 + mC() else 0)
        + ((mFr(72, a - 7, b - 7) if 7 <= b and b < 7 + mC() else 0) if 7 <= a and a < 7 + mC() else 0)
        + ((sh0() if b < 1 else 0) if a < 1 else 0))
def sAA(a: Nat, b: Nat, p: Nat, q: Nat) -> Real:
    return sum(sW(k) * sT(c, b, a, k) * sT(c, q, p, k) for c in range(bM()) for k in range(nC + 1)) + (smu(a) if a == b and a == p and a == q else 0)
def sRX(a: Nat, b: Nat, p: Nat, q: Nat) -> Real:
    return (BX(p, q, b, a)
        - 2 * (sum(sW(k) * sR(k, a) * sT(b, q, p, k) for k in range(nC + 1)) if a < 7 else sW(a - 7) * sT(b, q, p, a - 7))
        + 2 * (sum(sW(k) * sR2(k, a) * sT(b, q, p, k) for k in range(nC + 1)) if a < 7 else 0)
        - ((sAA(a, b, p, q) if b < 7 else 0) if a < 7 else 0)
        - (sAP(0, a, p, q, b) - sAP(1, a, p, q, b) - 2 * sAP(1, a, q, p, b) if b < 7 else 0)
        - (((2 * smu(p) * stC(a - 7, b - 7, p, p) if p == q else 0) if 7 <= b and b < 7 + nC else 0) if 7 <= a and a < 7 + nC else 0)
        - (sMX(a, b, p, q) if b < 7 else 0))
def sRh(a: Nat, b: Nat) -> Real:
    return (bh(a, b) - sum(sW(k) * sR(k, a) * sR(k, b) for k in range(nC + 1))
        + ((sum(sW(k) * sR2(k, a) * sR2(k, b) for k in range(nC + 1)) if b < 7 else 0) if a < 7 else 0)
        - 2 * (sum(2 * sum(sW(k) * sR2(k, p) * sT(a, b, p, k) for k in range(nC + 1)) - sum(sW(k) * sR2(k, p) * sT(a, p, b, k) for k in range(nC + 1)) for p in range(7)) if b < 7 else 0)
        + (sBt(0, a, b) + 3 * sBt(1, a, b)) / 2
        - (84 * (sBt(0, a, b) + sBt(1, a, b)) if 7 + mC() <= a and 7 + mC() <= b else 0)
        - (soT(a, b) * (sBt(0, a, b) + 3 * sBt(1, a, b)) + (soG(a, b) * sum(sG(0, a, q, b, q) + 3 * sG(1, a, q, b, q) for q in range(7)) if a < 7 + mC() and b < 7 + mC() else 0))
        - 2 * ((sum(sg0(j) * sgs(a, b, j) for j in range(7 + mC())) if b < 7 else 0) if a < 7 + mC() else 0)
        - ((8 * sqn(0) * swq(a - 7) if a == b else 0) if 7 <= a and a < 7 + nC else 0)
        + ((2 * smu(a) if a == b else 0) if a < 7 else 0)
        + ((8 * sJ() if b < 1 else 0) if a < 1 else 0)
        - sMh(a, b) - sum(sLc(a, j) * sLc(b, j) for j in range(bM())))
def sRD0(c: Nat, p: Nat, d: Nat, q: Nat) -> Real:
    return (BD(0, c, p, d, q) + 2 * sAC(1, c, q, d, p) + ((sqn(0) * swq(c) if p == q else 0) if c == d else 0)
        - (mFr(6 * (p - 1) + (q - 1), c, d) if p != 0 and q != 0 else 0))
def sRD1(c: Nat, p: Nat, d: Nat, q: Nat) -> Real:
    return BD(1, c, p, d, q) - (sAC(0, c, q, d, p) - sAC(1, c, q, d, p)) - (mFr(36 + (6 * (p - 1) + (q - 1)), c, d) if p != 0 and q != 0 else 0)
def sos(o: Nat) -> Real:
    return (show(2 * sum(sW(k) * sR2(k, a) * sR2(k, a) for a in range(7) for k in range(nC + 1))
        + sum(smu(p) * (2 + 2 * sum(stC(c, d, p, p) ** 2 for c in range(nC) for d in range(nC))) for p in range(7))
        + sum(sg0(j) ** 2 for j in range(7 + mC())) + 18 * sJ()) + 0.0008
        + 5000000 * (show(sum(((sRX(a, b, p, q) + sRX(b, a, q, p)) / 2 + (((sRX(p, q, a, b) + sRX(q, p, b, a) - sRX(a, b, p, q) - sRX(b, a, q, p)) / 4 if b < 7 else 0) if a < 7 else 0)) ** 2
            for a in range(bM()) for b in range(bM()) for p in range(7) for q in range(7)))
        + show(sum(((sRh(a, b) + sRh(b, a)) / 2) ** 2 for a in range(bM()) for b in range(bM())))
        + show(sum(sRD0(c, p, d, q) ** 2 for c in range(mC()) for p in range(7) for d in range(mC()) for q in range(7)))
        + show(sum(sRD1(c, p, d, q) ** 2 for c in range(mC()) for p in range(7) for d in range(mC()) for q in range(7)))))
def sosAll(osos: Nat) -> Real:
    @table(nC, nC, 7, 7)
    def stCW(k: Nat, c: Nat, p: Nat, q: Nat) -> Real:
        return (BX(p, q, 7 + c, 7 + k) + BX(q, p, 7 + k, 7 + c)) / 2 / (sW(k) + sW(c) + (2 * smu(p) if p == q else 0)) if (bpc(7 + k) + bpc(7 + c) + bpc(p) + bpc(q)) % 2 == 0 else 0
    @table(bM(), 7, 7, nC + 1)
    def sTW(b: Nat, q: Nat, p: Nat, k: Nat) -> Real:
        return ((((sTd(k, b, q, p) if q == 0 and p == 0 else 0) if b == 0 else sJv(k, 6 * (6 * (p - 1) + (b - 1)) + (q - 1)) if q != 0 and p != 0 else sTd(k, b, q, p))
            if k < mC() else sTd(k, b, q, p)) if b < 7 else stCW(k, b - 7, p, q) if k < nC else 0)
    @table(2, bM(), 7, (nC + 1) * 7)
    def syW(t: Nat, b: Nat, q: Nat, j: Nat) -> Real:
        return 2 * sTW(b, q, j % 7, j // 7) - sTW(b, j % 7, q, j // 7) if t == 0 else sTW(b, j % 7, q, j // 7)
    @table(2, bM(), 7, (nC + 1) * 7)
    def swyW(t: Nat, b: Nat, q: Nat, j: Nat) -> Real:
        return sW(j // 7) / 2 * syW(t, b, q, j)
    def sBlW(t: Nat, b: Nat, q: Nat, c: Nat, p: Nat, s: Nat) -> Real:
        return sum(swyW(t, b, q, jls(s, l)) * syW(t, c, p, jls(s, l)) for l in range(jsz(s)))
    def sBW(t: Nat, b: Nat, q: Nat, c: Nat, p: Nat) -> Real:
        return (sum(swyW(t, b, q, j) * syW(t, c, p, j) for j in range((nC + 1) * 7)) if b < 7 else
            0 if 7 <= c and (bpc(b) + bpc(q)) % 2 != (bpc(c) + bpc(p)) % 2 else sBlW(t, b, q, c, p, (bpc(b) + bpc(q)) % 2))
    def sGW(t: Nat, b: Nat, q: Nat, c: Nat, p: Nat) -> Real:
        return ((sum(sgs(b, q, j) * sgs(c, p, j) for j in range(7 + mC())) if t == 0 else sum(sgt(b, q, j) * sgt(c, p, j) for j in range(7 + mC())))
            - (sJ() / 2 if b == c and q == 0 and p == 0 else 0))
    def soTW(b: Nat, c: Nat) -> Real:
        return (real(1) if b < 7 else 2) if c < 7 else 1.5 if 7 <= b and b < 7 + mC() and c < 7 + mC() else 0
    def soGW(b: Nat, c: Nat) -> Real:
        return (real(1) if b < 7 else 2) if c < 7 else (real(0) if b < 7 else 1)
    def sAW(t: Nat, b: Nat, q: Nat, c: Nat, p: Nat) -> Real:
        return soTW(b, c) * sBW(t, b, q, c, p) + (soGW(b, c) * sGW(t, b, q, c, p) if b < 7 + mC() and c < 7 + mC() else 0)
    @table(2, bM(), 7, 7, 7)
    def sAPW(t: Nat, b: Nat, q: Nat, c: Nat, p: Nat) -> Real:
        return sAW(t, b, q, c, p)
    @table(2, mC(), 7, mC(), 7)
    def sAHW(t: Nat, b: Nat, q: Nat, c: Nat, p: Nat) -> Real:
        return sAW(t, 7 + b, q, 7 + c, p) if c <= b else 0
    def sACW(t: Nat, b: Nat, q: Nat, c: Nat, p: Nat) -> Real:
        return sAHW(t, b, q, c, p) if c <= b else sAHW(t, c, p, b, q)
    @table(2, bM(), bM())
    def sBtW(t: Nat, b: Nat, c: Nat) -> Real:
        return sum(sBW(t, b, q, c, q) for q in range(7))
    @table(1)
    def sqnW(o: Nat) -> Real:
        return sum(smu(p) * sum(stCW(c, d, p, p) ** 2 / swq(c) for c in range(nC) for d in range(nC)) for p in range(7))
    def sMXW(a: Nat, b: Nat, p: Nat, q: Nat) -> Real:
        return (((mH(6 * (6 * (6 * (a - 1) + (b - 1)) + (p - 1)) + (q - 1)) if 1 <= a and a < 1 + 6 else 0)
            + (2 * mSr(0, a - 7, 6 * (6 * (p - 1) + (b - 1)) + (q - 1)) if 7 <= a and a < 7 + mC() else 0)
            if b != 0 and p != 0 and q != 0 else 0) + (sX0() if a == 0 and b == 0 and p == 0 and q == 0 else 0))
    def sMhW(a: Nat, b: Nat) -> Real:
        return (((mH(1296 + (6 * (a - 1) + (b - 1))) if 1 <= b and b < 1 + 6 else 0) if 1 <= a and a < 1 + 6 else 0)
            + ((2 * mSr(0, a - 7, 216 + (b - 1)) if 1 <= b and b < 1 + 6 else 0) if 7 <= a and a < 7 + mC() else 0)
            + ((mFr(72, a - 7, b - 7) if 7 <= b and b < 7 + mC() else 0) if 7 <= a and a < 7 + mC() else 0)
            + ((sh0() if b < 1 else 0) if a < 1 else 0))
    @table(7, 7, 7, 7)
    def sAAW(a: Nat, b: Nat, p: Nat, q: Nat) -> Real:
        return sum(sW(k) * sTW(c, b, a, k) * sTW(c, q, p, k) for c in range(bM()) for k in range(nC + 1)) + (smu(a) if a == b and a == p and a == q else 0)
    @table(bM(), bM(), 7, 7)
    def sRXW(a: Nat, b: Nat, p: Nat, q: Nat) -> Real:
        return (BX(p, q, b, a)
            - 2 * (sum(sW(k) * sR(k, a) * sTW(b, q, p, k) for k in range(nC + 1)) if a < 7 else sW(a - 7) * sTW(b, q, p, a - 7))
            + 2 * (sum(sW(k) * sR2(k, a) * sTW(b, q, p, k) for k in range(nC + 1)) if a < 7 else 0)
            - ((sAAW(a, b, p, q) if b < 7 else 0) if a < 7 else 0)
            - (sAPW(0, a, p, q, b) - sAPW(1, a, p, q, b) - 2 * sAPW(1, a, q, p, b) if b < 7 else 0)
            - (((2 * smu(p) * stCW(a - 7, b - 7, p, p) if p == q else 0) if 7 <= b and b < 7 + nC else 0) if 7 <= a and a < 7 + nC else 0)
            - (sMXW(a, b, p, q) if b < 7 else 0))
    @table(bM(), bM())
    def sRhW(a: Nat, b: Nat) -> Real:
        return (bh(a, b) - sum(sW(k) * sR(k, a) * sR(k, b) for k in range(nC + 1))
            + ((sum(sW(k) * sR2(k, a) * sR2(k, b) for k in range(nC + 1)) if b < 7 else 0) if a < 7 else 0)
            - 2 * (sum(2 * sum(sW(k) * sR2(k, p) * sTW(a, b, p, k) for k in range(nC + 1)) - sum(sW(k) * sR2(k, p) * sTW(a, p, b, k) for k in range(nC + 1)) for p in range(7)) if b < 7 else 0)
            + (sBtW(0, a, b) + 3 * sBtW(1, a, b)) / 2
            - (84 * (sBtW(0, a, b) + sBtW(1, a, b)) if 7 + mC() <= a and 7 + mC() <= b else 0)
            - (soTW(a, b) * (sBtW(0, a, b) + 3 * sBtW(1, a, b)) + (soGW(a, b) * sum(sGW(0, a, q, b, q) + 3 * sGW(1, a, q, b, q) for q in range(7)) if a < 7 + mC() and b < 7 + mC() else 0))
            - 2 * ((sum(sg0(j) * sgs(a, b, j) for j in range(7 + mC())) if b < 7 else 0) if a < 7 + mC() else 0)
            - ((8 * sqnW(0) * swq(a - 7) if a == b else 0) if 7 <= a and a < 7 + nC else 0)
            + ((2 * smu(a) if a == b else 0) if a < 7 else 0)
            + ((8 * sJ() if b < 1 else 0) if a < 1 else 0)
            - sMhW(a, b) - sum(sLc(a, j) * sLc(b, j) for j in range(bM())))
    def sRD0W(c: Nat, p: Nat, d: Nat, q: Nat) -> Real:
        return (BD(0, c, p, d, q) + 2 * sACW(1, c, q, d, p) + ((sqnW(0) * swq(c) if p == q else 0) if c == d else 0)
            - (mFr(6 * (p - 1) + (q - 1), c, d) if p != 0 and q != 0 else 0))
    def sRD1W(c: Nat, p: Nat, d: Nat, q: Nat) -> Real:
        return BD(1, c, p, d, q) - (sACW(0, c, q, d, p) - sACW(1, c, q, d, p)) - (mFr(36 + (6 * (p - 1) + (q - 1)), c, d) if p != 0 and q != 0 else 0)
    def sosW(o: Nat) -> Real:
        return (show(2 * sum(sW(k) * sR2(k, a) * sR2(k, a) for a in range(7) for k in range(nC + 1))
            + sum(smu(p) * (2 + 2 * sum(stCW(c, d, p, p) ** 2 for c in range(nC) for d in range(nC))) for p in range(7))
            + sum(sg0(j) ** 2 for j in range(7 + mC())) + 18 * sJ()) + 0.0008
            + 5000000 * (show(sum(((sRXW(a, b, p, q) + sRXW(b, a, q, p)) / 2 + (((sRXW(p, q, a, b) + sRXW(q, p, b, a) - sRXW(a, b, p, q) - sRXW(b, a, q, p)) / 4 if b < 7 else 0) if a < 7 else 0)) ** 2
                for a in range(bM()) for b in range(bM()) for p in range(7) for q in range(7)))
            + show(sum(((sRhW(a, b) + sRhW(b, a)) / 2) ** 2 for a in range(bM()) for b in range(bM())))
            + show(sum(sRD0W(c, p, d, q) ** 2 for c in range(mC()) for p in range(7) for d in range(mC()) for q in range(7)))
            + show(sum(sRD1W(c, p, d, q) ** 2 for c in range(mC()) for p in range(7) for d in range(mC()) for q in range(7)))))
    return sosW(osos)

def mFd_q(L: Nat, c: Nat, d: Nat) -> Nat: ...
def trL_q(L: Nat) -> Nat:
    return L // 36 * 36 + L % 6 * 6 + L % 36 // 6
@table(73, mC(), mC())
def mF_q(L: Nat, c: Nat, d: Nat) -> Nat:
    return mFd_q(L, c, d) if c <= d else mFd_q(trL_q(L), d, c)
def mFr_q(L: Nat, c: Nat, d: Nat) -> Real:
    return (real(mF_q(L, c, d)) - 134217728) / 16777216
def mS_q(v: Nat, c: Nat, x: Nat) -> Nat: ...
def mH_q(x: Nat) -> Real: ...
def mK_q(c: Nat) -> Real: ...
def mSr_q(v: Nat, c: Nat, x: Nat) -> Real:
    return (real(mS_q(v, c, x)) - 16777216) / 8388608

def sWd_q(k: Nat) -> Real: ...
def sRd_q(k: Nat, a: Nat) -> Real: ...
def sR2_q(k: Nat, a: Nat) -> Real: ...
def sTd_q(k: Nat, b: Nat, q: Nat, p: Nat) -> Real: ...
def smu_q(p: Nat) -> Real: ...
def swq_q(c: Nat) -> Real: ...
def sgs_q(b: Nat, q: Nat, j: Nat) -> Real: ...
def sgt_q(b: Nat, q: Nat, j: Nat) -> Real: ...
def sg0_q(j: Nat) -> Real: ...
def sJ_q() -> Real: ...
def sh0_q() -> Real: ...
def sX0_q() -> Real: ...
def sLc_q(a: Nat, j: Nat) -> Real: ...
def scst_q() -> Real: ...
@table(nC + 1)
def sW_q(k: Nat) -> Real:
    return mK_q(k) if k < mC() else sWd_q(k)
def sJv_q(k: Nat, x: Nat) -> Real:
    return (mSr_q(1, k, x) - mSr_q(0, k, x)) / mK_q(k)
@table(nC + 1, bM())
def sR_q(k: Nat, a: Nat) -> Real:
    return (sJv_q(k, 216 + (a - 1)) if k < mC() and a != 0 else sRd_q(k, a)) if a < 7 else (real(1) if a == 7 + k else 0)
assert all(0 <= sW_q(k) for k in range(nC + 1)) and all(0 <= smu_q(p) for p in range(7)) and all(0 < swq_q(c) for c in range(nC)) and 0 <= sJ_q()
def jsz_q(p: Nat) -> Nat: ...
def jls_q(p: Nat, l: Nat) -> Nat: ...
def jps_q(x: Nat) -> Nat: ...
def jp_q(j: Nat) -> Nat:
    return (bpc(7 + j // 7) + bpc(j % 7)) % 2
assert all(jp_q(a) < 64 and jps_q(a) < jsz_q(jp_q(a)) and jls_q(jp_q(a), jps_q(a)) == a for a in range((nC + 1) * 7)) and all(
    jls_q(b, i) < (nC + 1) * 7 and jp_q(jls_q(b, i)) == b and jps_q(jls_q(b, i)) == i for b in range(64) for i in range(jsz_q(b)))
def stC_q(k: Nat, c: Nat, p: Nat, q: Nat) -> Real:
    return (BX(p, q, 7 + c, 7 + k) + BX(q, p, 7 + k, 7 + c)) / 2 / (sW_q(k) + sW_q(c) + (2 * smu_q(p) if p == q else 0)) if (bpc(7 + k) + bpc(7 + c) + bpc(p) + bpc(q)) % 2 == 0 else 0
def sT_q(b: Nat, q: Nat, p: Nat, k: Nat) -> Real:
    return ((((sTd_q(k, b, q, p) if q == 0 and p == 0 else 0) if b == 0 else sJv_q(k, 6 * (6 * (p - 1) + (b - 1)) + (q - 1)) if q != 0 and p != 0 else sTd_q(k, b, q, p))
        if k < mC() else sTd_q(k, b, q, p)) if b < 7 else stC_q(k, b - 7, p, q) if k < nC else 0)
def sy_q(t: Nat, b: Nat, q: Nat, j: Nat) -> Real:
    return 2 * sT_q(b, q, j % 7, j // 7) - sT_q(b, j % 7, q, j // 7) if t == 0 else sT_q(b, j % 7, q, j // 7)
def swy_q(t: Nat, b: Nat, q: Nat, j: Nat) -> Real:
    return sW_q(j // 7) / 2 * sy_q(t, b, q, j)
def sBl_q(t: Nat, b: Nat, q: Nat, c: Nat, p: Nat, s: Nat) -> Real:
    return sum(swy_q(t, b, q, jls_q(s, l)) * sy_q(t, c, p, jls_q(s, l)) for l in range(jsz_q(s)))
def sB_q(t: Nat, b: Nat, q: Nat, c: Nat, p: Nat) -> Real:
    return (sum(swy_q(t, b, q, j) * sy_q(t, c, p, j) for j in range((nC + 1) * 7)) if b < 7 else
        0 if 7 <= c and (bpc(b) + bpc(q)) % 2 != (bpc(c) + bpc(p)) % 2 else sBl_q(t, b, q, c, p, (bpc(b) + bpc(q)) % 2))
def sG_q(t: Nat, b: Nat, q: Nat, c: Nat, p: Nat) -> Real:
    return ((sum(sgs_q(b, q, j) * sgs_q(c, p, j) for j in range(7 + mC())) if t == 0 else sum(sgt_q(b, q, j) * sgt_q(c, p, j) for j in range(7 + mC())))
        - (sJ_q() / 2 if b == c and q == 0 and p == 0 else 0))
def soT_q(b: Nat, c: Nat) -> Real:
    return (real(1) if b < 7 else 2) if c < 7 else 1.5 if 7 <= b and b < 7 + mC() and c < 7 + mC() else 0
def soG_q(b: Nat, c: Nat) -> Real:
    return (real(1) if b < 7 else 2) if c < 7 else (real(0) if b < 7 else 1)
def sA_q(t: Nat, b: Nat, q: Nat, c: Nat, p: Nat) -> Real:
    return soT_q(b, c) * sB_q(t, b, q, c, p) + (soG_q(b, c) * sG_q(t, b, q, c, p) if b < 7 + mC() and c < 7 + mC() else 0)
def sAP_q(t: Nat, b: Nat, q: Nat, c: Nat, p: Nat) -> Real:
    return sA_q(t, b, q, c, p)
def sAH_q(t: Nat, b: Nat, q: Nat, c: Nat, p: Nat) -> Real:
    return sA_q(t, 7 + b, q, 7 + c, p) if c <= b else 0
def sAC_q(t: Nat, b: Nat, q: Nat, c: Nat, p: Nat) -> Real:
    return sAH_q(t, b, q, c, p) if c <= b else sAH_q(t, c, p, b, q)
def sBt_q(t: Nat, b: Nat, c: Nat) -> Real:
    return sum(sB_q(t, b, q, c, q) for q in range(7))
def sqn_q(o: Nat) -> Real:
    return sum(smu_q(p) * sum(stC_q(c, d, p, p) ** 2 / swq_q(c) for c in range(nC) for d in range(nC)) for p in range(7))
def sMX_q(a: Nat, b: Nat, p: Nat, q: Nat) -> Real:
    return (((mH_q(6 * (6 * (6 * (a - 1) + (b - 1)) + (p - 1)) + (q - 1)) if 1 <= a and a < 1 + 6 else 0)
        + (2 * mSr_q(0, a - 7, 6 * (6 * (p - 1) + (b - 1)) + (q - 1)) if 7 <= a and a < 7 + mC() else 0)
        if b != 0 and p != 0 and q != 0 else 0) + (sX0_q() if a == 0 and b == 0 and p == 0 and q == 0 else 0))
def sMh_q(a: Nat, b: Nat) -> Real:
    return (((mH_q(1296 + (6 * (a - 1) + (b - 1))) if 1 <= b and b < 1 + 6 else 0) if 1 <= a and a < 1 + 6 else 0)
        + ((2 * mSr_q(0, a - 7, 216 + (b - 1)) if 1 <= b and b < 1 + 6 else 0) if 7 <= a and a < 7 + mC() else 0)
        + ((mFr_q(72, a - 7, b - 7) if 7 <= b and b < 7 + mC() else 0) if 7 <= a and a < 7 + mC() else 0)
        + ((sh0_q() if b < 1 else 0) if a < 1 else 0))
def sAA_q(a: Nat, b: Nat, p: Nat, q: Nat) -> Real:
    return sum(sW_q(k) * sT_q(c, b, a, k) * sT_q(c, q, p, k) for c in range(bM()) for k in range(nC + 1)) + (smu_q(a) if a == b and a == p and a == q else 0)
def sRX_q(a: Nat, b: Nat, p: Nat, q: Nat) -> Real:
    return (BX(p, q, b, a)
        - 2 * (sum(sW_q(k) * sR_q(k, a) * sT_q(b, q, p, k) for k in range(nC + 1)) if a < 7 else sW_q(a - 7) * sT_q(b, q, p, a - 7))
        + 2 * (sum(sW_q(k) * sR2_q(k, a) * sT_q(b, q, p, k) for k in range(nC + 1)) if a < 7 else 0)
        - ((sAA_q(a, b, p, q) if b < 7 else 0) if a < 7 else 0)
        - (sAP_q(0, a, p, q, b) - sAP_q(1, a, p, q, b) - 2 * sAP_q(1, a, q, p, b) if b < 7 else 0)
        - (((2 * smu_q(p) * stC_q(a - 7, b - 7, p, p) if p == q else 0) if 7 <= b and b < 7 + nC else 0) if 7 <= a and a < 7 + nC else 0)
        - (sMX_q(a, b, p, q) if b < 7 else 0))
def sRh_q(a: Nat, b: Nat) -> Real:
    return (bh(a, b) - sum(sW_q(k) * sR_q(k, a) * sR_q(k, b) for k in range(nC + 1))
        + ((sum(sW_q(k) * sR2_q(k, a) * sR2_q(k, b) for k in range(nC + 1)) if b < 7 else 0) if a < 7 else 0)
        - 2 * (sum(2 * sum(sW_q(k) * sR2_q(k, p) * sT_q(a, b, p, k) for k in range(nC + 1)) - sum(sW_q(k) * sR2_q(k, p) * sT_q(a, p, b, k) for k in range(nC + 1)) for p in range(7)) if b < 7 else 0)
        + (sBt_q(0, a, b) + 3 * sBt_q(1, a, b)) / 2
        - (84 * (sBt_q(0, a, b) + sBt_q(1, a, b)) if 7 + mC() <= a and 7 + mC() <= b else 0)
        - (soT_q(a, b) * (sBt_q(0, a, b) + 3 * sBt_q(1, a, b)) + (soG_q(a, b) * sum(sG_q(0, a, q, b, q) + 3 * sG_q(1, a, q, b, q) for q in range(7)) if a < 7 + mC() and b < 7 + mC() else 0))
        - 2 * ((sum(sg0_q(j) * sgs_q(a, b, j) for j in range(7 + mC())) if b < 7 else 0) if a < 7 + mC() else 0)
        - ((8 * sqn_q(0) * swq_q(a - 7) if a == b else 0) if 7 <= a and a < 7 + nC else 0)
        + ((2 * smu_q(a) if a == b else 0) if a < 7 else 0)
        + ((8 * sJ_q() if b < 1 else 0) if a < 1 else 0)
        - sMh_q(a, b) - sum(sLc_q(a, j) * sLc_q(b, j) for j in range(bM())))
def sRD0_q(c: Nat, p: Nat, d: Nat, q: Nat) -> Real:
    return (BD(0, c, p, d, q) + 2 * sAC_q(1, c, q, d, p) + ((sqn_q(0) * swq_q(c) if p == q else 0) if c == d else 0)
        - (mFr_q(6 * (p - 1) + (q - 1), c, d) if p != 0 and q != 0 else 0))
def sRD1_q(c: Nat, p: Nat, d: Nat, q: Nat) -> Real:
    return BD(1, c, p, d, q) - (sAC_q(0, c, q, d, p) - sAC_q(1, c, q, d, p)) - (mFr_q(36 + (6 * (p - 1) + (q - 1)), c, d) if p != 0 and q != 0 else 0)
def sos_q(o: Nat) -> Real:
    return (show(2 * sum(sW_q(k) * sR2_q(k, a) * sR2_q(k, a) for a in range(7) for k in range(nC + 1))
        + sum(smu_q(p) * (2 + 2 * sum(stC_q(c, d, p, p) ** 2 for c in range(nC) for d in range(nC))) for p in range(7))
        + sum(sg0_q(j) ** 2 for j in range(7 + mC())) + 18 * sJ_q()) + 0.0008
        + 5000000 * (show(sum(((sRX_q(a, b, p, q) + sRX_q(b, a, q, p)) / 2 + (((sRX_q(p, q, a, b) + sRX_q(q, p, b, a) - sRX_q(a, b, p, q) - sRX_q(b, a, q, p)) / 4 if b < 7 else 0) if a < 7 else 0)) ** 2
            for a in range(bM()) for b in range(bM()) for p in range(7) for q in range(7)))
        + show(sum(((sRh_q(a, b) + sRh_q(b, a)) / 2) ** 2 for a in range(bM()) for b in range(bM())))
        + show(sum(sRD0_q(c, p, d, q) ** 2 for c in range(mC()) for p in range(7) for d in range(mC()) for q in range(7)))
        + show(sum(sRD1_q(c, p, d, q) ** 2 for c in range(mC()) for p in range(7) for d in range(mC()) for q in range(7)))))
def sosAll_q(osos: Nat) -> Real:
    @table(nC, nC, 7, 7)
    def stCW_q(k: Nat, c: Nat, p: Nat, q: Nat) -> Real:
        return (BX(p, q, 7 + c, 7 + k) + BX(q, p, 7 + k, 7 + c)) / 2 / (sW_q(k) + sW_q(c) + (2 * smu_q(p) if p == q else 0)) if (bpc(7 + k) + bpc(7 + c) + bpc(p) + bpc(q)) % 2 == 0 else 0
    @table(bM(), 7, 7, nC + 1)
    def sTW_q(b: Nat, q: Nat, p: Nat, k: Nat) -> Real:
        return ((((sTd_q(k, b, q, p) if q == 0 and p == 0 else 0) if b == 0 else sJv_q(k, 6 * (6 * (p - 1) + (b - 1)) + (q - 1)) if q != 0 and p != 0 else sTd_q(k, b, q, p))
            if k < mC() else sTd_q(k, b, q, p)) if b < 7 else stCW_q(k, b - 7, p, q) if k < nC else 0)
    @table(2, bM(), 7, (nC + 1) * 7)
    def syW_q(t: Nat, b: Nat, q: Nat, j: Nat) -> Real:
        return 2 * sTW_q(b, q, j % 7, j // 7) - sTW_q(b, j % 7, q, j // 7) if t == 0 else sTW_q(b, j % 7, q, j // 7)
    @table(2, bM(), 7, (nC + 1) * 7)
    def swyW_q(t: Nat, b: Nat, q: Nat, j: Nat) -> Real:
        return sW_q(j // 7) / 2 * syW_q(t, b, q, j)
    def sBlW_q(t: Nat, b: Nat, q: Nat, c: Nat, p: Nat, s: Nat) -> Real:
        return sum(swyW_q(t, b, q, jls_q(s, l)) * syW_q(t, c, p, jls_q(s, l)) for l in range(jsz_q(s)))
    def sBW_q(t: Nat, b: Nat, q: Nat, c: Nat, p: Nat) -> Real:
        return (sum(swyW_q(t, b, q, j) * syW_q(t, c, p, j) for j in range((nC + 1) * 7)) if b < 7 else
            0 if 7 <= c and (bpc(b) + bpc(q)) % 2 != (bpc(c) + bpc(p)) % 2 else sBlW_q(t, b, q, c, p, (bpc(b) + bpc(q)) % 2))
    def sGW_q(t: Nat, b: Nat, q: Nat, c: Nat, p: Nat) -> Real:
        return ((sum(sgs_q(b, q, j) * sgs_q(c, p, j) for j in range(7 + mC())) if t == 0 else sum(sgt_q(b, q, j) * sgt_q(c, p, j) for j in range(7 + mC())))
            - (sJ_q() / 2 if b == c and q == 0 and p == 0 else 0))
    def soTW_q(b: Nat, c: Nat) -> Real:
        return (real(1) if b < 7 else 2) if c < 7 else 1.5 if 7 <= b and b < 7 + mC() and c < 7 + mC() else 0
    def soGW_q(b: Nat, c: Nat) -> Real:
        return (real(1) if b < 7 else 2) if c < 7 else (real(0) if b < 7 else 1)
    def sAW_q(t: Nat, b: Nat, q: Nat, c: Nat, p: Nat) -> Real:
        return soTW_q(b, c) * sBW_q(t, b, q, c, p) + (soGW_q(b, c) * sGW_q(t, b, q, c, p) if b < 7 + mC() and c < 7 + mC() else 0)
    @table(2, bM(), 7, 7, 7)
    def sAPW_q(t: Nat, b: Nat, q: Nat, c: Nat, p: Nat) -> Real:
        return sAW_q(t, b, q, c, p)
    @table(2, mC(), 7, mC(), 7)
    def sAHW_q(t: Nat, b: Nat, q: Nat, c: Nat, p: Nat) -> Real:
        return sAW_q(t, 7 + b, q, 7 + c, p) if c <= b else 0
    def sACW_q(t: Nat, b: Nat, q: Nat, c: Nat, p: Nat) -> Real:
        return sAHW_q(t, b, q, c, p) if c <= b else sAHW_q(t, c, p, b, q)
    @table(2, bM(), bM())
    def sBtW_q(t: Nat, b: Nat, c: Nat) -> Real:
        return sum(sBW_q(t, b, q, c, q) for q in range(7))
    @table(1)
    def sqnW_q(o: Nat) -> Real:
        return sum(smu_q(p) * sum(stCW_q(c, d, p, p) ** 2 / swq_q(c) for c in range(nC) for d in range(nC)) for p in range(7))
    def sMXW_q(a: Nat, b: Nat, p: Nat, q: Nat) -> Real:
        return (((mH_q(6 * (6 * (6 * (a - 1) + (b - 1)) + (p - 1)) + (q - 1)) if 1 <= a and a < 1 + 6 else 0)
            + (2 * mSr_q(0, a - 7, 6 * (6 * (p - 1) + (b - 1)) + (q - 1)) if 7 <= a and a < 7 + mC() else 0)
            if b != 0 and p != 0 and q != 0 else 0) + (sX0_q() if a == 0 and b == 0 and p == 0 and q == 0 else 0))
    def sMhW_q(a: Nat, b: Nat) -> Real:
        return (((mH_q(1296 + (6 * (a - 1) + (b - 1))) if 1 <= b and b < 1 + 6 else 0) if 1 <= a and a < 1 + 6 else 0)
            + ((2 * mSr_q(0, a - 7, 216 + (b - 1)) if 1 <= b and b < 1 + 6 else 0) if 7 <= a and a < 7 + mC() else 0)
            + ((mFr_q(72, a - 7, b - 7) if 7 <= b and b < 7 + mC() else 0) if 7 <= a and a < 7 + mC() else 0)
            + ((sh0_q() if b < 1 else 0) if a < 1 else 0))
    @table(7, 7, 7, 7)
    def sAAW_q(a: Nat, b: Nat, p: Nat, q: Nat) -> Real:
        return sum(sW_q(k) * sTW_q(c, b, a, k) * sTW_q(c, q, p, k) for c in range(bM()) for k in range(nC + 1)) + (smu_q(a) if a == b and a == p and a == q else 0)
    @table(bM(), bM(), 7, 7)
    def sRXW_q(a: Nat, b: Nat, p: Nat, q: Nat) -> Real:
        return (BX(p, q, b, a)
            - 2 * (sum(sW_q(k) * sR_q(k, a) * sTW_q(b, q, p, k) for k in range(nC + 1)) if a < 7 else sW_q(a - 7) * sTW_q(b, q, p, a - 7))
            + 2 * (sum(sW_q(k) * sR2_q(k, a) * sTW_q(b, q, p, k) for k in range(nC + 1)) if a < 7 else 0)
            - ((sAAW_q(a, b, p, q) if b < 7 else 0) if a < 7 else 0)
            - (sAPW_q(0, a, p, q, b) - sAPW_q(1, a, p, q, b) - 2 * sAPW_q(1, a, q, p, b) if b < 7 else 0)
            - (((2 * smu_q(p) * stCW_q(a - 7, b - 7, p, p) if p == q else 0) if 7 <= b and b < 7 + nC else 0) if 7 <= a and a < 7 + nC else 0)
            - (sMXW_q(a, b, p, q) if b < 7 else 0))
    @table(bM(), bM())
    def sRhW_q(a: Nat, b: Nat) -> Real:
        return (bh(a, b) - sum(sW_q(k) * sR_q(k, a) * sR_q(k, b) for k in range(nC + 1))
            + ((sum(sW_q(k) * sR2_q(k, a) * sR2_q(k, b) for k in range(nC + 1)) if b < 7 else 0) if a < 7 else 0)
            - 2 * (sum(2 * sum(sW_q(k) * sR2_q(k, p) * sTW_q(a, b, p, k) for k in range(nC + 1)) - sum(sW_q(k) * sR2_q(k, p) * sTW_q(a, p, b, k) for k in range(nC + 1)) for p in range(7)) if b < 7 else 0)
            + (sBtW_q(0, a, b) + 3 * sBtW_q(1, a, b)) / 2
            - (84 * (sBtW_q(0, a, b) + sBtW_q(1, a, b)) if 7 + mC() <= a and 7 + mC() <= b else 0)
            - (soTW_q(a, b) * (sBtW_q(0, a, b) + 3 * sBtW_q(1, a, b)) + (soGW_q(a, b) * sum(sGW_q(0, a, q, b, q) + 3 * sGW_q(1, a, q, b, q) for q in range(7)) if a < 7 + mC() and b < 7 + mC() else 0))
            - 2 * ((sum(sg0_q(j) * sgs_q(a, b, j) for j in range(7 + mC())) if b < 7 else 0) if a < 7 + mC() else 0)
            - ((8 * sqnW_q(0) * swq_q(a - 7) if a == b else 0) if 7 <= a and a < 7 + nC else 0)
            + ((2 * smu_q(a) if a == b else 0) if a < 7 else 0)
            + ((8 * sJ_q() if b < 1 else 0) if a < 1 else 0)
            - sMhW_q(a, b) - sum(sLc_q(a, j) * sLc_q(b, j) for j in range(bM())))
    def sRD0W_q(c: Nat, p: Nat, d: Nat, q: Nat) -> Real:
        return (BD(0, c, p, d, q) + 2 * sACW_q(1, c, q, d, p) + ((sqnW_q(0) * swq_q(c) if p == q else 0) if c == d else 0)
            - (mFr_q(6 * (p - 1) + (q - 1), c, d) if p != 0 and q != 0 else 0))
    def sRD1W_q(c: Nat, p: Nat, d: Nat, q: Nat) -> Real:
        return BD(1, c, p, d, q) - (sACW_q(0, c, q, d, p) - sACW_q(1, c, q, d, p)) - (mFr_q(36 + (6 * (p - 1) + (q - 1)), c, d) if p != 0 and q != 0 else 0)
    def sosW_q(o: Nat) -> Real:
        return (show(2 * sum(sW_q(k) * sR2_q(k, a) * sR2_q(k, a) for a in range(7) for k in range(nC + 1))
            + sum(smu_q(p) * (2 + 2 * sum(stCW_q(c, d, p, p) ** 2 for c in range(nC) for d in range(nC))) for p in range(7))
            + sum(sg0_q(j) ** 2 for j in range(7 + mC())) + 18 * sJ_q()) + 0.0008
            + 5000000 * (show(sum(((sRXW_q(a, b, p, q) + sRXW_q(b, a, q, p)) / 2 + (((sRXW_q(p, q, a, b) + sRXW_q(q, p, b, a) - sRXW_q(a, b, p, q) - sRXW_q(b, a, q, p)) / 4 if b < 7 else 0) if a < 7 else 0)) ** 2
                for a in range(bM()) for b in range(bM()) for p in range(7) for q in range(7)))
            + show(sum(((sRhW_q(a, b) + sRhW_q(b, a)) / 2) ** 2 for a in range(bM()) for b in range(bM())))
            + show(sum(sRD0W_q(c, p, d, q) ** 2 for c in range(mC()) for p in range(7) for d in range(mC()) for q in range(7)))
            + show(sum(sRD1W_q(c, p, d, q) ** 2 for c in range(mC()) for p in range(7) for d in range(mC()) for q in range(7)))))
    return sosW_q(osos)

def both(o: Nat) -> Real:
    return max(show(sosAll(0) - scst()), show(sosAll_q(0) - scst_q()))
def bothAll(oboth: Nat) -> Real:
    @table(3, npk(npk(bnS())), bnG(), 4 * 4 + 1)
    def bRW(k: Nat, z: Nat, m: Nat, t: Nat) -> Real:
        return (bgd(m) if k == 0 else 1) * gemR(bsp(pu(npk(bnS()), z)), bsP(pu(npk(bnS()), z), k), bsp(pv(npk(bnS()), z)), bsP(pv(npk(bnS()), z), k), bga(m), t
            ) if t <= bsL(pu(npk(bnS()), z)) + bsL(pv(npk(bnS()), z)) else 0
    def bI0W(k: Nat, u: Nat, v: Nat, z: Nat, m: Nat) -> Real:
        return sum(bfE(k, u, t) * sum(bfN(k, v, s) * bRW(k, z, m, t + s) for s in range(bfL(v) + 1)) for t in range(bfL(u) + 1))
    def bI1W(k: Nat, u: Nat, v: Nat, m: Nat) -> Real:
        return (bI0W(k, u, v, pk(npk(bnS()), bfS(u), bfS(v)), m) if pu(npk(bnS()), pk(npk(bnS()), bfS(u), bfS(v))) == bfS(u)
            else bI0W(k, v, u, pk(npk(bnS()), bfS(u), bfS(v)), m))
    @table(3, npk(npk(bnF())), bnG())
    def bIW(k: Nat, z: Nat, m: Nat) -> Real:
        return bI1W(k, pu(npk(bnF()), z), pv(npk(bnF()), z), m)
    def bI3W(x: Nat, y: Nat, z: Nat) -> Real:
        return sum(bIW(0, x, m) * bIW(1, y, m) * bIW(2, z, m) for m in range(bnG()))
    def beriW(i: Nat, j: Nat, k: Nat, l: Nat) -> Real:
        return bI3W(pk(npk(bnF()), bpp(i, j, 0), bpp(k, l, 0)), pk(npk(bnF()), bpp(i, j, 1), bpp(k, l, 1)), pk(npk(bnF()), bpp(i, j, 2), bpp(k, l, 2)))
    def bOiW(e: Nat, i: Nat, j: Nat, k: Nat, l: Nat) -> Real:
        return beriW(i, k, j, l) if e == 0 else beriW(i, l, j, k)
    def bOlW(p: Nat, e: Nat, l: Nat, k: Nat) -> Real:
        return bOiW(e, bli(p, l), blj(p, l), bli(p, k), blj(p, k))
    @table(2, npk(bK(0)))
    def bOm0W(e: Nat, z: Nat) -> Real:
        return bOlW(0, e, bK(0) - 1 - pu(bK(0), z), bK(0) - 1 - pv(bK(0), z))
    @table(2, npk(bK(1)))
    def bOm1W(e: Nat, z: Nat) -> Real:
        return bOlW(1, e, bK(1) - 1 - pu(bK(1), z), bK(1) - 1 - pv(bK(1), z))
    def bOzW(n: Nat, l: Nat, k: Nat) -> Nat:
        return pk(n, n - 1 - l, n - 1 - k)
    def bOmW(c: Real, p: Nat, e: Nat, l: Nat, k: Nat) -> Real:
        return c * bOm0W(e, bOzW(bK(0), l, k)) if p == 0 else c * bOm1W(e, bOzW(bK(1), l, k))
    @table(49, bK(0))
    def bxxW(u: Nat, l: Nat) -> Real:
        return bxd(u, l) * bnr(bli(xp(u), l)) * bnr(blj(xp(u), l)) if l < bKx(xp(u)) else 0
    @table(2, bnc(), bK(0), 7)
    def bT1W(e: Nat, j: Nat, l: Nat, r: Nat) -> Real:
        return sum(bOmW(bU(r, i), (bpc(r) + bpar(j)) % 2, e, bix(i, j), l) if bpar(i) == bpc(r) % 2 else 0 for i in range(bnl())) if l < bK((bpc(r) + bpar(j)) % 2) else 0
    @table(2, bnc(), bnc(), 7, 7)
    def bT2W(e: Nat, j: Nat, l: Nat, r: Nat, q: Nat) -> Real:
        return sum(bU(q, k) * bT1W(e, j, bix(k, l), r) if (bpar(k) + bpar(l)) % 2 == (bpc(r) + bpar(j)) % 2 else 0 for k in range(bnl()))
    @table(2, bnc(), 7, bX)
    def bT3W(e: Nat, j: Nat, r: Nat, y: Nat) -> Real:
        return sum(bU(y // 7, l) * bT2W(e, j, l, r, y % 7) for l in range(bnc())) if (bpc(r) + bpar(j)) % 2 == xp(y) else 0
    @table(2, bX, bX)
    def bOLW(e: Nat, y: Nat, x: Nat) -> Real:
        return sum(bU(x // 7, j) * bT3W(e, j, x % 7, y) for j in range(bnc())) if xp(x) == xp(y) else 0
    @table(2, bnc(), 7, 49)
    def bT4W(e: Nat, j: Nat, r: Nat, u: Nat) -> Real:
        return sum(bxxW(u, l) * bT1W(e, j, l, r) for l in range(bKx(xp(u)))) if (bpc(r) + bpar(j)) % 2 == xp(u) else 0
    @table(2, 49, bX)
    def bFPW(e: Nat, u: Nat, x: Nat) -> Real:
        return sum(bU(x // 7, j) * bT4W(e, j, x % 7, u) for j in range(bnc()))
    def bYfW(p: Nat, e: Nat, l: Nat, u: Nat) -> Real:
        return sum(bOmW(bxxW(u, k), p, e, l, k) for k in range(l)) + bOmW(bxxW(u, l), p, e, l, l) / 2
    @table(2, bK(0), 49)
    def bYhW(e: Nat, l: Nat, u: Nat) -> Real:
        return bYfW(xp(u), e, l, u) if l < bKx(xp(u)) else 0
    @table(2, 49, 49)
    def bPPW(e: Nat, u: Nat, v: Nat) -> Real:
        return sum(bxxW(u, l) * bYhW(e, l, v) + bxxW(v, l) * bYhW(e, l, u) for l in range(bKx(xp(u)))) if xp(v) == xp(u) else 0
    @table(2, mC() * 7, bX)
    def bZW(f: Nat, i: Nat, x: Nat) -> Real:
        return (bZd(f, i, x) if x <= 49 + i else bZd(f, x - 49, 49 + i)) / 256 if xp(x) == xp(49 + i) else 0
    @table(2, mC() * 7, bX)
    def bZsW(s: Nat, i: Nat, x: Nat) -> Real:
        return bZW(0, i, x) + (-1) ** s * bZW(1, i, x)
    @table(2, bX, bX)
    def bOsW(s: Nat, y: Nat, x: Nat) -> Real:
        return bOLW(0, y, x) + (-1) ** s * bOLW(1, y, x)
    @table(2, mC() * 7, bX)
    def bOZW(s: Nat, i: Nat, y: Nat) -> Real:
        return sum(bZsW(s, i, xls(xp(y), l)) * bOsW(s, y, xls(xp(y), l)) for l in range(xsz(xp(y)))) if xp(y) == xp(49 + i) else 0
    @table(2, mC() * 7, mC() * 7)
    def bCsW(s: Nat, i: Nat, k: Nat) -> Real:
        return sum(bZsW(s, k, xls(xp(49 + k), l)) * bOZW(s, i, xls(xp(49 + k), l)) for l in range(xsz(xp(49 + k)))) if xp(49 + k) == xp(49 + i) else 0
    @table(2, mC() * 7, 49)
    def bCRW(e: Nat, i: Nat, u: Nat) -> Real:
        return sum(bZW(0, i, x) * bFPW(e, u, x) + bZW(1, i, x) * bFPW(1 - e, u, x) for x in range(bX))
    @table(49, bM(), bM())
    def bxinW(u: Nat, i: Nat, j: Nat) -> Nat:
        return 1 if bix(i, j) < bKx(xp(u)) and bli(xp(u), bix(i, j)) == i and blj(xp(u), bix(i, j)) == j else 0
    @table(49, bM(), bM())
    def bHAW(u: Nat, b: Nat, i: Nat) -> Real:
        return sum(bxxW(u, bix(i, j)) * bO(b, j) if bxinW(u, i, j) == 1 else 0 for j in range(bM()))
    @table(7, 7, bM(), bM())
    def BXW(p: Nat, q: Nat, b: Nat, a: Nat) -> Real:
        return (2 * sum(bO(a, i) * bHAW(7 * q + p, b, i) for i in range(bM()))
            - ((bPPW(0, 7 * b + a, 7 * q + p) + bPPW(1, 7 * b + a, 7 * p + q) if b < 7 else 0) if a < 7 else 0)
            + ((2 * (bZW(0, 7 * (b - 7) + a, 7 * q + p) - bCRW(0, 7 * (b - 7) + a, 7 * q + p)) + 2 * (bZW(1, 7 * (b - 7) + a, 7 * p + q) - bCRW(1, 7 * (b - 7) + a, 7 * p + q))
                if 7 <= b and b < 7 + mC() else 0) if a < 7 else 0))
    def BDW(e: Nat, c: Nat, p: Nat, d: Nat, q: Nat) -> Real:
        return 2 * bZW(e, 7 * c + p, 49 + (7 * d + q)) - (bCsW(0, 7 * c + p, 7 * d + q) + (-1) ** e * bCsW(1, 7 * c + p, 7 * d + q)) / 2
    def sosAllW(osos: Nat) -> Real:
        @table(nC, nC, 7, 7)
        def stCW(k: Nat, c: Nat, p: Nat, q: Nat) -> Real:
            return (BXW(p, q, 7 + c, 7 + k) + BXW(q, p, 7 + k, 7 + c)) / 2 / (sW(k) + sW(c) + (2 * smu(p) if p == q else 0)) if (bpc(7 + k) + bpc(7 + c) + bpc(p) + bpc(q)) % 2 == 0 else 0
        @table(bM(), 7, 7, nC + 1)
        def sTW(b: Nat, q: Nat, p: Nat, k: Nat) -> Real:
            return ((((sTd(k, b, q, p) if q == 0 and p == 0 else 0) if b == 0 else sJv(k, 6 * (6 * (p - 1) + (b - 1)) + (q - 1)) if q != 0 and p != 0 else sTd(k, b, q, p))
                if k < mC() else sTd(k, b, q, p)) if b < 7 else stCW(k, b - 7, p, q) if k < nC else 0)
        @table(2, bM(), 7, (nC + 1) * 7)
        def syW(t: Nat, b: Nat, q: Nat, j: Nat) -> Real:
            return 2 * sTW(b, q, j % 7, j // 7) - sTW(b, j % 7, q, j // 7) if t == 0 else sTW(b, j % 7, q, j // 7)
        @table(2, bM(), 7, (nC + 1) * 7)
        def swyW(t: Nat, b: Nat, q: Nat, j: Nat) -> Real:
            return sW(j // 7) / 2 * syW(t, b, q, j)
        def sBlW(t: Nat, b: Nat, q: Nat, c: Nat, p: Nat, s: Nat) -> Real:
            return sum(swyW(t, b, q, jls(s, l)) * syW(t, c, p, jls(s, l)) for l in range(jsz(s)))
        def sBW(t: Nat, b: Nat, q: Nat, c: Nat, p: Nat) -> Real:
            return (sum(swyW(t, b, q, j) * syW(t, c, p, j) for j in range((nC + 1) * 7)) if b < 7 else
                0 if 7 <= c and (bpc(b) + bpc(q)) % 2 != (bpc(c) + bpc(p)) % 2 else sBlW(t, b, q, c, p, (bpc(b) + bpc(q)) % 2))
        def sGW(t: Nat, b: Nat, q: Nat, c: Nat, p: Nat) -> Real:
            return ((sum(sgs(b, q, j) * sgs(c, p, j) for j in range(7 + mC())) if t == 0 else sum(sgt(b, q, j) * sgt(c, p, j) for j in range(7 + mC())))
                - (sJ() / 2 if b == c and q == 0 and p == 0 else 0))
        def soTW(b: Nat, c: Nat) -> Real:
            return (real(1) if b < 7 else 2) if c < 7 else 1.5 if 7 <= b and b < 7 + mC() and c < 7 + mC() else 0
        def soGW(b: Nat, c: Nat) -> Real:
            return (real(1) if b < 7 else 2) if c < 7 else (real(0) if b < 7 else 1)
        def sAW(t: Nat, b: Nat, q: Nat, c: Nat, p: Nat) -> Real:
            return soTW(b, c) * sBW(t, b, q, c, p) + (soGW(b, c) * sGW(t, b, q, c, p) if b < 7 + mC() and c < 7 + mC() else 0)
        @table(2, bM(), 7, 7, 7)
        def sAPW(t: Nat, b: Nat, q: Nat, c: Nat, p: Nat) -> Real:
            return sAW(t, b, q, c, p)
        @table(2, mC(), 7, mC(), 7)
        def sAHW(t: Nat, b: Nat, q: Nat, c: Nat, p: Nat) -> Real:
            return sAW(t, 7 + b, q, 7 + c, p) if c <= b else 0
        def sACW(t: Nat, b: Nat, q: Nat, c: Nat, p: Nat) -> Real:
            return sAHW(t, b, q, c, p) if c <= b else sAHW(t, c, p, b, q)
        @table(2, bM(), bM())
        def sBtW(t: Nat, b: Nat, c: Nat) -> Real:
            return sum(sBW(t, b, q, c, q) for q in range(7))
        @table(1)
        def sqnW(o: Nat) -> Real:
            return sum(smu(p) * sum(stCW(c, d, p, p) ** 2 / swq(c) for c in range(nC) for d in range(nC)) for p in range(7))
        def sMXW(a: Nat, b: Nat, p: Nat, q: Nat) -> Real:
            return (((mH(6 * (6 * (6 * (a - 1) + (b - 1)) + (p - 1)) + (q - 1)) if 1 <= a and a < 1 + 6 else 0)
                + (2 * mSr(0, a - 7, 6 * (6 * (p - 1) + (b - 1)) + (q - 1)) if 7 <= a and a < 7 + mC() else 0)
                if b != 0 and p != 0 and q != 0 else 0) + (sX0() if a == 0 and b == 0 and p == 0 and q == 0 else 0))
        def sMhW(a: Nat, b: Nat) -> Real:
            return (((mH(1296 + (6 * (a - 1) + (b - 1))) if 1 <= b and b < 1 + 6 else 0) if 1 <= a and a < 1 + 6 else 0)
                + ((2 * mSr(0, a - 7, 216 + (b - 1)) if 1 <= b and b < 1 + 6 else 0) if 7 <= a and a < 7 + mC() else 0)
                + ((mFr(72, a - 7, b - 7) if 7 <= b and b < 7 + mC() else 0) if 7 <= a and a < 7 + mC() else 0)
                + ((sh0() if b < 1 else 0) if a < 1 else 0))
        @table(7, 7, 7, 7)
        def sAAW(a: Nat, b: Nat, p: Nat, q: Nat) -> Real:
            return sum(sW(k) * sTW(c, b, a, k) * sTW(c, q, p, k) for c in range(bM()) for k in range(nC + 1)) + (smu(a) if a == b and a == p and a == q else 0)
        @table(bM(), bM(), 7, 7)
        def sRXW(a: Nat, b: Nat, p: Nat, q: Nat) -> Real:
            return (BXW(p, q, b, a)
                - 2 * (sum(sW(k) * sR(k, a) * sTW(b, q, p, k) for k in range(nC + 1)) if a < 7 else sW(a - 7) * sTW(b, q, p, a - 7))
                + 2 * (sum(sW(k) * sR2(k, a) * sTW(b, q, p, k) for k in range(nC + 1)) if a < 7 else 0)
                - ((sAAW(a, b, p, q) if b < 7 else 0) if a < 7 else 0)
                - (sAPW(0, a, p, q, b) - sAPW(1, a, p, q, b) - 2 * sAPW(1, a, q, p, b) if b < 7 else 0)
                - (((2 * smu(p) * stCW(a - 7, b - 7, p, p) if p == q else 0) if 7 <= b and b < 7 + nC else 0) if 7 <= a and a < 7 + nC else 0)
                - (sMXW(a, b, p, q) if b < 7 else 0))
        @table(bM(), bM())
        def sRhW(a: Nat, b: Nat) -> Real:
            return (bh(a, b) - sum(sW(k) * sR(k, a) * sR(k, b) for k in range(nC + 1))
                + ((sum(sW(k) * sR2(k, a) * sR2(k, b) for k in range(nC + 1)) if b < 7 else 0) if a < 7 else 0)
                - 2 * (sum(2 * sum(sW(k) * sR2(k, p) * sTW(a, b, p, k) for k in range(nC + 1)) - sum(sW(k) * sR2(k, p) * sTW(a, p, b, k) for k in range(nC + 1)) for p in range(7)) if b < 7 else 0)
                + (sBtW(0, a, b) + 3 * sBtW(1, a, b)) / 2
                - (84 * (sBtW(0, a, b) + sBtW(1, a, b)) if 7 + mC() <= a and 7 + mC() <= b else 0)
                - (soTW(a, b) * (sBtW(0, a, b) + 3 * sBtW(1, a, b)) + (soGW(a, b) * sum(sGW(0, a, q, b, q) + 3 * sGW(1, a, q, b, q) for q in range(7)) if a < 7 + mC() and b < 7 + mC() else 0))
                - 2 * ((sum(sg0(j) * sgs(a, b, j) for j in range(7 + mC())) if b < 7 else 0) if a < 7 + mC() else 0)
                - ((8 * sqnW(0) * swq(a - 7) if a == b else 0) if 7 <= a and a < 7 + nC else 0)
                + ((2 * smu(a) if a == b else 0) if a < 7 else 0)
                + ((8 * sJ() if b < 1 else 0) if a < 1 else 0)
                - sMhW(a, b) - sum(sLc(a, j) * sLc(b, j) for j in range(bM())))
        def sRD0W(c: Nat, p: Nat, d: Nat, q: Nat) -> Real:
            return (BDW(0, c, p, d, q) + 2 * sACW(1, c, q, d, p) + ((sqnW(0) * swq(c) if p == q else 0) if c == d else 0)
                - (mFr(6 * (p - 1) + (q - 1), c, d) if p != 0 and q != 0 else 0))
        def sRD1W(c: Nat, p: Nat, d: Nat, q: Nat) -> Real:
            return BDW(1, c, p, d, q) - (sACW(0, c, q, d, p) - sACW(1, c, q, d, p)) - (mFr(36 + (6 * (p - 1) + (q - 1)), c, d) if p != 0 and q != 0 else 0)
        def sosW(o: Nat) -> Real:
            return (show(2 * sum(sW(k) * sR2(k, a) * sR2(k, a) for a in range(7) for k in range(nC + 1))
                + sum(smu(p) * (2 + 2 * sum(stCW(c, d, p, p) ** 2 for c in range(nC) for d in range(nC))) for p in range(7))
                + sum(sg0(j) ** 2 for j in range(7 + mC())) + 18 * sJ()) + 0.0008
                + 5000000 * (show(sum(((sRXW(a, b, p, q) + sRXW(b, a, q, p)) / 2 + (((sRXW(p, q, a, b) + sRXW(q, p, b, a) - sRXW(a, b, p, q) - sRXW(b, a, q, p)) / 4 if b < 7 else 0) if a < 7 else 0)) ** 2
                    for a in range(bM()) for b in range(bM()) for p in range(7) for q in range(7)))
                + show(sum(((sRhW(a, b) + sRhW(b, a)) / 2) ** 2 for a in range(bM()) for b in range(bM())))
                + show(sum(sRD0W(c, p, d, q) ** 2 for c in range(mC()) for p in range(7) for d in range(mC()) for q in range(7)))
                + show(sum(sRD1W(c, p, d, q) ** 2 for c in range(mC()) for p in range(7) for d in range(mC()) for q in range(7)))))
        return sosW(osos)
    def sosAll_qW(osos: Nat) -> Real:
        @table(nC, nC, 7, 7)
        def stCW_q(k: Nat, c: Nat, p: Nat, q: Nat) -> Real:
            return (BXW(p, q, 7 + c, 7 + k) + BXW(q, p, 7 + k, 7 + c)) / 2 / (sW_q(k) + sW_q(c) + (2 * smu_q(p) if p == q else 0)) if (bpc(7 + k) + bpc(7 + c) + bpc(p) + bpc(q)) % 2 == 0 else 0
        @table(bM(), 7, 7, nC + 1)
        def sTW_q(b: Nat, q: Nat, p: Nat, k: Nat) -> Real:
            return ((((sTd_q(k, b, q, p) if q == 0 and p == 0 else 0) if b == 0 else sJv_q(k, 6 * (6 * (p - 1) + (b - 1)) + (q - 1)) if q != 0 and p != 0 else sTd_q(k, b, q, p))
                if k < mC() else sTd_q(k, b, q, p)) if b < 7 else stCW_q(k, b - 7, p, q) if k < nC else 0)
        @table(2, bM(), 7, (nC + 1) * 7)
        def syW_q(t: Nat, b: Nat, q: Nat, j: Nat) -> Real:
            return 2 * sTW_q(b, q, j % 7, j // 7) - sTW_q(b, j % 7, q, j // 7) if t == 0 else sTW_q(b, j % 7, q, j // 7)
        @table(2, bM(), 7, (nC + 1) * 7)
        def swyW_q(t: Nat, b: Nat, q: Nat, j: Nat) -> Real:
            return sW_q(j // 7) / 2 * syW_q(t, b, q, j)
        def sBlW_q(t: Nat, b: Nat, q: Nat, c: Nat, p: Nat, s: Nat) -> Real:
            return sum(swyW_q(t, b, q, jls_q(s, l)) * syW_q(t, c, p, jls_q(s, l)) for l in range(jsz_q(s)))
        def sBW_q(t: Nat, b: Nat, q: Nat, c: Nat, p: Nat) -> Real:
            return (sum(swyW_q(t, b, q, j) * syW_q(t, c, p, j) for j in range((nC + 1) * 7)) if b < 7 else
                0 if 7 <= c and (bpc(b) + bpc(q)) % 2 != (bpc(c) + bpc(p)) % 2 else sBlW_q(t, b, q, c, p, (bpc(b) + bpc(q)) % 2))
        def sGW_q(t: Nat, b: Nat, q: Nat, c: Nat, p: Nat) -> Real:
            return ((sum(sgs_q(b, q, j) * sgs_q(c, p, j) for j in range(7 + mC())) if t == 0 else sum(sgt_q(b, q, j) * sgt_q(c, p, j) for j in range(7 + mC())))
                - (sJ_q() / 2 if b == c and q == 0 and p == 0 else 0))
        def soTW_q(b: Nat, c: Nat) -> Real:
            return (real(1) if b < 7 else 2) if c < 7 else 1.5 if 7 <= b and b < 7 + mC() and c < 7 + mC() else 0
        def soGW_q(b: Nat, c: Nat) -> Real:
            return (real(1) if b < 7 else 2) if c < 7 else (real(0) if b < 7 else 1)
        def sAW_q(t: Nat, b: Nat, q: Nat, c: Nat, p: Nat) -> Real:
            return soTW_q(b, c) * sBW_q(t, b, q, c, p) + (soGW_q(b, c) * sGW_q(t, b, q, c, p) if b < 7 + mC() and c < 7 + mC() else 0)
        @table(2, bM(), 7, 7, 7)
        def sAPW_q(t: Nat, b: Nat, q: Nat, c: Nat, p: Nat) -> Real:
            return sAW_q(t, b, q, c, p)
        @table(2, mC(), 7, mC(), 7)
        def sAHW_q(t: Nat, b: Nat, q: Nat, c: Nat, p: Nat) -> Real:
            return sAW_q(t, 7 + b, q, 7 + c, p) if c <= b else 0
        def sACW_q(t: Nat, b: Nat, q: Nat, c: Nat, p: Nat) -> Real:
            return sAHW_q(t, b, q, c, p) if c <= b else sAHW_q(t, c, p, b, q)
        @table(2, bM(), bM())
        def sBtW_q(t: Nat, b: Nat, c: Nat) -> Real:
            return sum(sBW_q(t, b, q, c, q) for q in range(7))
        @table(1)
        def sqnW_q(o: Nat) -> Real:
            return sum(smu_q(p) * sum(stCW_q(c, d, p, p) ** 2 / swq_q(c) for c in range(nC) for d in range(nC)) for p in range(7))
        def sMXW_q(a: Nat, b: Nat, p: Nat, q: Nat) -> Real:
            return (((mH_q(6 * (6 * (6 * (a - 1) + (b - 1)) + (p - 1)) + (q - 1)) if 1 <= a and a < 1 + 6 else 0)
                + (2 * mSr_q(0, a - 7, 6 * (6 * (p - 1) + (b - 1)) + (q - 1)) if 7 <= a and a < 7 + mC() else 0)
                if b != 0 and p != 0 and q != 0 else 0) + (sX0_q() if a == 0 and b == 0 and p == 0 and q == 0 else 0))
        def sMhW_q(a: Nat, b: Nat) -> Real:
            return (((mH_q(1296 + (6 * (a - 1) + (b - 1))) if 1 <= b and b < 1 + 6 else 0) if 1 <= a and a < 1 + 6 else 0)
                + ((2 * mSr_q(0, a - 7, 216 + (b - 1)) if 1 <= b and b < 1 + 6 else 0) if 7 <= a and a < 7 + mC() else 0)
                + ((mFr_q(72, a - 7, b - 7) if 7 <= b and b < 7 + mC() else 0) if 7 <= a and a < 7 + mC() else 0)
                + ((sh0_q() if b < 1 else 0) if a < 1 else 0))
        @table(7, 7, 7, 7)
        def sAAW_q(a: Nat, b: Nat, p: Nat, q: Nat) -> Real:
            return sum(sW_q(k) * sTW_q(c, b, a, k) * sTW_q(c, q, p, k) for c in range(bM()) for k in range(nC + 1)) + (smu_q(a) if a == b and a == p and a == q else 0)
        @table(bM(), bM(), 7, 7)
        def sRXW_q(a: Nat, b: Nat, p: Nat, q: Nat) -> Real:
            return (BXW(p, q, b, a)
                - 2 * (sum(sW_q(k) * sR_q(k, a) * sTW_q(b, q, p, k) for k in range(nC + 1)) if a < 7 else sW_q(a - 7) * sTW_q(b, q, p, a - 7))
                + 2 * (sum(sW_q(k) * sR2_q(k, a) * sTW_q(b, q, p, k) for k in range(nC + 1)) if a < 7 else 0)
                - ((sAAW_q(a, b, p, q) if b < 7 else 0) if a < 7 else 0)
                - (sAPW_q(0, a, p, q, b) - sAPW_q(1, a, p, q, b) - 2 * sAPW_q(1, a, q, p, b) if b < 7 else 0)
                - (((2 * smu_q(p) * stCW_q(a - 7, b - 7, p, p) if p == q else 0) if 7 <= b and b < 7 + nC else 0) if 7 <= a and a < 7 + nC else 0)
                - (sMXW_q(a, b, p, q) if b < 7 else 0))
        @table(bM(), bM())
        def sRhW_q(a: Nat, b: Nat) -> Real:
            return (bh(a, b) - sum(sW_q(k) * sR_q(k, a) * sR_q(k, b) for k in range(nC + 1))
                + ((sum(sW_q(k) * sR2_q(k, a) * sR2_q(k, b) for k in range(nC + 1)) if b < 7 else 0) if a < 7 else 0)
                - 2 * (sum(2 * sum(sW_q(k) * sR2_q(k, p) * sTW_q(a, b, p, k) for k in range(nC + 1)) - sum(sW_q(k) * sR2_q(k, p) * sTW_q(a, p, b, k) for k in range(nC + 1)) for p in range(7)) if b < 7 else 0)
                + (sBtW_q(0, a, b) + 3 * sBtW_q(1, a, b)) / 2
                - (84 * (sBtW_q(0, a, b) + sBtW_q(1, a, b)) if 7 + mC() <= a and 7 + mC() <= b else 0)
                - (soTW_q(a, b) * (sBtW_q(0, a, b) + 3 * sBtW_q(1, a, b)) + (soGW_q(a, b) * sum(sGW_q(0, a, q, b, q) + 3 * sGW_q(1, a, q, b, q) for q in range(7)) if a < 7 + mC() and b < 7 + mC() else 0))
                - 2 * ((sum(sg0_q(j) * sgs_q(a, b, j) for j in range(7 + mC())) if b < 7 else 0) if a < 7 + mC() else 0)
                - ((8 * sqnW_q(0) * swq_q(a - 7) if a == b else 0) if 7 <= a and a < 7 + nC else 0)
                + ((2 * smu_q(a) if a == b else 0) if a < 7 else 0)
                + ((8 * sJ_q() if b < 1 else 0) if a < 1 else 0)
                - sMhW_q(a, b) - sum(sLc_q(a, j) * sLc_q(b, j) for j in range(bM())))
        def sRD0W_q(c: Nat, p: Nat, d: Nat, q: Nat) -> Real:
            return (BDW(0, c, p, d, q) + 2 * sACW_q(1, c, q, d, p) + ((sqnW_q(0) * swq_q(c) if p == q else 0) if c == d else 0)
                - (mFr_q(6 * (p - 1) + (q - 1), c, d) if p != 0 and q != 0 else 0))
        def sRD1W_q(c: Nat, p: Nat, d: Nat, q: Nat) -> Real:
            return BDW(1, c, p, d, q) - (sACW_q(0, c, q, d, p) - sACW_q(1, c, q, d, p)) - (mFr_q(36 + (6 * (p - 1) + (q - 1)), c, d) if p != 0 and q != 0 else 0)
        def sosW_q(o: Nat) -> Real:
            return (show(2 * sum(sW_q(k) * sR2_q(k, a) * sR2_q(k, a) for a in range(7) for k in range(nC + 1))
                + sum(smu_q(p) * (2 + 2 * sum(stCW_q(c, d, p, p) ** 2 for c in range(nC) for d in range(nC))) for p in range(7))
                + sum(sg0_q(j) ** 2 for j in range(7 + mC())) + 18 * sJ_q()) + 0.0008
                + 5000000 * (show(sum(((sRXW_q(a, b, p, q) + sRXW_q(b, a, q, p)) / 2 + (((sRXW_q(p, q, a, b) + sRXW_q(q, p, b, a) - sRXW_q(a, b, p, q) - sRXW_q(b, a, q, p)) / 4 if b < 7 else 0) if a < 7 else 0)) ** 2
                    for a in range(bM()) for b in range(bM()) for p in range(7) for q in range(7)))
                + show(sum(((sRhW_q(a, b) + sRhW_q(b, a)) / 2) ** 2 for a in range(bM()) for b in range(bM())))
                + show(sum(sRD0W_q(c, p, d, q) ** 2 for c in range(mC()) for p in range(7) for d in range(mC()) for q in range(7)))
                + show(sum(sRD1W_q(c, p, d, q) ** 2 for c in range(mC()) for p in range(7) for d in range(mC()) for q in range(7)))))
        return sosW_q(osos)
    def bothW(o: Nat) -> Real:
        return max(show(sosAllW(0) - scst()), show(sosAll_qW(0) - scst_q()))
    return bothW(oboth)
assert bothAll(0) <= 0

def kA(i: Nat) -> Real: ...
def kw(i: Nat) -> Real: ...
def rq(a: Nat, j: Nat) -> Real: ...
def rwd(a: Nat, j: Nat) -> Real: ...
def pcs(w: Nat) -> Real: ...
def pnd(w: Nat) -> Nat: ...
def pdd(w: Nat, m: Nat) -> Real: ...
def pad(w: Nat, m: Nat) -> Real: ...
def pyd(w: Nat) -> Real: ...
def oth(a: Nat) -> Real: ...
def okA(a: Nat) -> Real: ...
def kcf(i: Nat, w: Real) -> Real:
    return kA(i) / sqrt(kw(i) + w) ** 3
def pn(w: Nat) -> Nat:
    return 13 if w < 3 else 7 if w == 3 else 0 if w == 12 else pnd(w)
@table(13, 64)
def pdc(w: Nat, m: Nat) -> Real:
    return (-(rq(w, m // 6) * kcf(m % 6, rwd(w, m // 6))) if m < 12 else pcs(w)) if w < 3 else (-kcf(m, 0) if m < 6 else pcs(w)) if w == 3 else pdd(w, m)
@table(13, 64)
def pa(w: Nat, m: Nat) -> Real:
    return (1 / (kw(m % 6) + rwd(w, m // 6)) if m < 12 else 0) if w < 3 else (1 / (kw(m) + 0) if m < 6 else 0) if w == 3 else pad(w, m)
def pL0(w: Nat, x: Real, y: Real, z: Real, r: Real) -> Real:
    return x * r + y / r ** 2 + z / r + sum(pdc(w, m) * exp(-pa(w, m) * r ** 2) for m in range(pn(w)))
def pG1(w: Nat, t: Real, h: Real) -> Real:
    @table(pn(w))
    def e(m: Nat) -> Real:
        return pdc(w, m) * exp(-pa(w, m) * t)
    return sum(e(m) * (1 - pa(w, m) * h) for m in range(pn(w))) + min(0, sum((pa(w, m) * h) ** 2 * (e(m) / 2 - abs(e(m)) * (pa(w, m) * h)) for m in range(pn(w))))
def pL1(w: Nat, x: Real, y: Real, z: Real, r: Real, s: Real) -> Real:
    return x * s + y * (2 * r ** 2 - s ** 2) / r ** 4 + z * (3 * r ** 2 - s ** 2) / (2 * r ** 3) + pG1(w, r ** 2, s ** 2 - r ** 2)
@table(175001)
def pg(i: Nat) -> Real:
    return exp(i / 5000 - 23)
def pok(a: Real, b: Real) -> Nat:
    return 1 if 0 < b and 1 <= a * b else 0
def pLo(w: Nat) -> Real:
    return sum(min(pdc(w, m), pdc(w, m) * exp(-pa(w, m) * pg(0) ** 2)) for m in range(pn(w)))
def pHi(w: Nat) -> Real:
    return sum(pdc(w, m) if pa(w, m) == 0 else min(0, pdc(w, m) * exp(-pa(w, m) * pg(175000) ** 2)) for m in range(pn(w)))
assert all(0 <= pa(w, m) for w in range(13) for m in range(pn(w))) and all(0 <= kA(i) and 0 < kw(i) for i in range(6)) and all(0 <= rwd(a, j) for a in range(3) for j in range(2))
def pZ(w: Nat) -> Real:
    return ncZ(w) if w < 3 else 1
assert all(pok(pZ(w) / pg(0) + pLo(w), pLo(4 + w)) == 1 and pok(pHi(w), pHi(4 + w)) == 1 and all(
    pok(pL0(w, 0, 0, pZ(w), pg(i)), pL0(4 + w, 0, 0, 0, pg(i))) == 1 and pok(pL1(w, 0, 0, pZ(w), pg(i), pg(i + 1)), pL1(4 + w, 0, 0, 0, pg(i), pg(i + 1))) == 1 for i in range(175000)) for w in range(4))
assert all(pg(0) <= pyd(w) and 0 <= pLo(8 + w) and 1 / pg(175000) <= pHi(8 + w) and all(
    pok(pL0(8 + w, 0, pyd(w), 0, pg(i)), pL0(12, 1, 0, 0, pg(i))) == 1 and pok(pL1(8 + w, 0, pyd(w), 0, pg(i), pg(i + 1)), pL1(12, 1, 0, 0, pg(i), pg(i + 1))) == 1 for i in range(175000)) for w in range(4))
@table(160002)
def rg(i: Nat) -> Real:
    return 0 if i == 0 else exp(i / 10000 - 9)
def rQ1(A: Nat, a: Real, b: Real, w: Real) -> Real:
    return ncZ(A) * b + max(a ** 2 * w, b ** 2 * w)
@table(3, 160001)
def rQ(A: Nat, i: Nat) -> Real:
    return rQ1(A, rg(i), rg(i + 1), sum(max(pdc(A, m) * exp(-pa(A, m) * rg(i) ** 2), pdc(A, m) * exp(-pa(A, m) * rg(i + 1) ** 2)) for m in range(pn(A))) - okA(A))
def rP(A: Nat, l: Nat, i: Nat) -> Real:
    return real(l) * (real(l) + 1) - 2 * rQ(A, i) / oth(A)
def rB(A: Nat, l: Nat, i: Nat, u: Real) -> Real:
    p = rP(A, l, i)
    return 0.02 if i == 0 else max(abs(u), abs(u + 0.0001 * (p - u - u * u))) * (1 + 0.00000004 * (u * u + abs(p) + 1)) + 0.00001
def rnx(A: Nat, l: Nat, i: Nat, u: Real) -> Real:
    return (rg(i) * u + (rg(i + 1) - rg(i)) * (rP(A, 0 if i == 0 else l, i) - rB(A, l, i, u) ** 2 - 0.000001)) / rg(i + 1)
def rfl0(n: Nat, x: Real, lo: Nat) -> Nat:
    return lo if n == 0 else rfl0(n - 1, x, lo + 2 ** (n - 1) if lo + 2 ** (n - 1) < x else lo)
def rst(i: Nat, v: Real) -> Real:
    return 2500 if v < -1300 else rfl0(44, (v + 2000) * 1073741824, 0) / 1073741824 - 2000 if i % 256 == 0 else v - 0.000000000001
@table(3, 8, 160001)
def ru(A: Nat, l: Nat, i: Nat) -> Real:
    return 0 if i == 0 else rst(i, rnx(A, l, i - 1, ru(A, l, i - 1)))
@table(3, 8, 160000)
def rv(A: Nat, l: Nat, i: Nat) -> Real:
    return rnx(A, l, i, ru(A, l, i))
@table(3, 8)
def rcnt(A: Nat, l: Nat) -> Nat:
    return sum(1 if rv(A, l, i) < ru(A, l, i + 1) else 0 for i in range(160000))
@table(3)
def rn(A: Nat) -> Nat:
    return sum((2 * l + 1) * rcnt(A, l) for l in range(7))
assert all(0 < oth(A) and rcnt(A, 7) == 0 and 0 <= show(rn(A)) and ncZ(A) / rg(160000) + sum(max(pdc(A, m), 0) for m in range(pn(A))) <= okA(A) and all(0 <= ru(A, l, 160000) and all(
    rg(i) < rg(i + 1) and abs(ru(A, l, i)) <= rB(A, l, i, ru(A, l, i)) and abs(rv(A, l, i)) <= rB(A, l, i, ru(A, l, i)) and
    (rg(i + 1) * rv(A, l, i) - rg(i) * ru(A, l, i)) / (rg(i + 1) - rg(i)) + rB(A, l, i, ru(A, l, i)) ** 2 <= rP(A, l, i) for i in range(160000)) for l in range(8)) for A in range(3))

def unS() -> Nat: ...
def unF() -> Nat: ...
def uM() -> Nat: ...
def unG() -> Nat: ...
def usa(s: Nat) -> Real: ...
def usc(s: Nat) -> Nat: ...
def usl(s: Nat) -> Nat: ...
def ufs(f: Nat) -> Nat: ...
def ufl(f: Nat) -> Nat: ...
def upf(i: Nat, k: Nat) -> Nat: ...
def uga(m: Nat) -> Real: ...
def ugd(m: Nat) -> Real: ...
assert all(0 < usa(s) for s in range(unS())) and all(ufs(f) < unS() and ufl(f) <= usl(ufs(f)) for f in range(unF())) and all(
    upf(i, k) < unF() and ufs(upf(i, k)) == ufs(upf(i, 0)) for i in range(uM()) for k in range(3)) and all(0 <= uga(m) for m in range(unG()))
@table(npk(unS()))
def usp(z: Nat) -> Real:
    return usa(pu(unS(), z)) + usa(pv(unS(), z))
@table(npk(unS()), 3)
def usP(z: Nat, k: Nat) -> Real:
    return (usa(pu(unS(), z)) * ncX(usc(pu(unS(), z)), k) + usa(pv(unS(), z)) * ncX(usc(pv(unS(), z)), k)) / usp(z)
@table(npk(unS()))
def usL(z: Nat) -> Nat:
    return usl(pu(unS(), z)) + usl(pv(unS(), z))
@table(npk(unF()))
def ufS(z: Nat) -> Nat:
    return pk(unS(), ufs(pu(unF(), z)), ufs(pv(unF(), z)))
@table(npk(unF()))
def ufL(z: Nat) -> Nat:
    return ufl(pu(unF(), z)) + ufl(pv(unF(), z))
@table(3, npk(unF()), 11)
def ufE(k: Nat, z: Nat, t: Nat) -> Real:
    return qm_product(usa(ufs(pu(unF(), z))), ncX(usc(ufs(pu(unF(), z))), k), ufl(pu(unF(), z)),
        usa(ufs(pv(unF(), z))), ncX(usc(ufs(pv(unF(), z))), k), ufl(pv(unF(), z)), t)
@table(3, npk(unF()), 11)
def ufN(k: Nat, z: Nat, t: Nat) -> Real:
    return (-1) ** t * ufE(k, z, t)
@table(uM(), uM(), 3)
def upp(i: Nat, j: Nat, k: Nat) -> Nat:
    return pk(unF(), upf(i, k), upf(j, k))
def uC0(a: Nat, i: Nat) -> Real: ...
@table(3, unF(), unF())
def uS1(k: Nat, f: Nat, g: Nat) -> Real:
    return qm_overlap(usa(ufs(f)), ncX(usc(ufs(f)), k), ufl(f), usa(ufs(g)), ncX(usc(ufs(g)), k), ufl(g))
@table(uM(), uM())
def uS(i: Nat, j: Nat) -> Real:
    return prod(uS1(k, upf(i, k), upf(j, k)) for k in range(3))
@table(uM(), uM())
def uSC(i: Nat, p: Nat) -> Real:
    return sum(uS(p, q) * uC0(i, q) for q in range(uM()))
@table(uM(), uM())
def uCSC(i: Nat, j: Nat) -> Real:
    return sum(uC0(j, p) * uSC(i, p) for p in range(uM()))
@table(uM(), uM())
def uW(i: Nat, j: Nat) -> Real:
    return uCSC(i, j) - sum(uW(k, j) * uW(k, i) / uW(k, k) for k in range(i)) if i <= j else 0
@table(uM(), uM())
def uWn(i: Nat, k: Nat) -> Real:
    return uW(k, i) / sqrt(uW(k, k))
@table(uM(), uM())
def uU(i: Nat, p: Nat) -> Real:
    return (uC0(i, p) - sum(uWn(i, k) * uU(k, p) for k in range(i))) / sqrt(uW(i, i))
def utd(i: Nat, j: Nat, a: Nat, b: Nat) -> Real: ...
def Eup() -> Real: ...
assert all(0 < uW(i, i) for i in range(uM())) and 4 <= uM() and unG() == pn(11) and all(uga(m) == pa(11, m) and ugd(m) == pdc(11, m) for m in range(unG()))
uk = 1 / (1 + 64 * pyd(3))
def uV(a: Real, A: Nat, i: Nat, b: Real, B: Nat, j: Nat, C: Nat) -> Real:
    return 2 * pi / (a + b) * sum(qm_product(a, ncX(A, 0), ufl(upf(i, 0)), b, ncX(B, 0), ufl(upf(j, 0)), t) * sum(qm_product(a, ncX(A, 1), ufl(upf(i, 1)), b, ncX(B, 1), ufl(upf(j, 1)), u) *
        sum(qm_product(a, ncX(A, 2), ufl(upf(i, 2)), b, ncX(B, 2), ufl(upf(j, 2)), v) * qm_hermite_coulomb(a + b, t, u, v, (a * ncX(A, 0) + b * ncX(B, 0)) / (a + b) - ncX(C, 0),
        (a * ncX(A, 1) + b * ncX(B, 1)) / (a + b) - ncX(C, 1), (a * ncX(A, 2) + b * ncX(B, 2)) / (a + b) - ncX(C, 2))
        for v in range(ufl(upf(i, 2)) + ufl(upf(j, 2)) + 1)) for u in range(ufl(upf(i, 1)) + ufl(upf(j, 1)) + 1)) for t in range(ufl(upf(i, 0)) + ufl(upf(j, 0)) + 1))
@table(3, unF(), unF())
def uD1(k: Nat, f: Nat, g: Nat) -> Real:
    return qm_slopes(usa(ufs(f)), ncX(usc(ufs(f)), k), ufl(f), usa(ufs(g)), ncX(usc(ufs(g)), k), ufl(g))
@table(uM(), uM())
def uh0(i: Nat, j: Nat) -> Real:
    return (sum(prod(uD1(l, upf(i, l), upf(j, l)) if l == k else uS1(l, upf(i, l), upf(j, l)) for l in range(3)) / 2 for k in range(3))
        + sum(-uk * ncZ(C) * uV(usa(ufs(upf(i, 0))), usc(ufs(upf(i, 0))), i, usa(ufs(upf(j, 0))), usc(ufs(upf(j, 0))), j, C) for C in range(3)))
@table(uM(), uM())
def uh1(q: Nat, i: Nat) -> Real:
    return sum(uh0(i, j) * uU(q, j) for j in range(uM()))
@table(uM(), uM())
def uh(p: Nat, q: Nat) -> Real:
    return sum(uU(p, i) * uh1(q, i) for i in range(uM()))
@table(uM(), uM(), 4, 4)
def ut0(a: Nat, b: Nat, i: Nat, j: Nat) -> Real:
    return utd(i, j, a, b) + utd(j, i, b, a)
def ut(i: Nat, j: Nat, a: Nat, b: Nat) -> Real:
    return ut0(a, b, i, j) if i < 4 and j < 4 and 4 <= a and 4 <= b else 0
@table(8, 8, 2 * uM(), 2 * uM())
def uT(i: Nat, j: Nat, a: Nat, b: Nat) -> Real:
    return (ut(i // 2, j // 2, a // 2, b // 2) if i % 2 == a % 2 and j % 2 == b % 2 else 0) - (ut(j // 2, i // 2, a // 2, b // 2) if j % 2 == a % 2 and i % 2 == b % 2 else 0)
@table(8, 8, 2 * uM(), 2 * uM())
def uTz(i: Nat, j: Nat, a: Nat, b: Nat) -> Nat:
    return 0 if uT(i, j, a, b) == 0 else 1
def udm(n: Nat, p: Nat, r: Nat, q: Nat, s: Nat, x: Nat) -> Real:
    return 0 if n == 0 else udm(n - 1, p, r, q, s, x) if uTz(p, x, r, n - 1) == 0 or uTz(q, x, s, n - 1) == 0 else udm(n - 1, p, r, q, s, x) + uT(p, x, r, n - 1) * uT(q, x, s, n - 1)
def udv(n: Nat, p: Nat, r: Nat, q: Nat, s: Nat, x: Nat) -> Real:
    return 0 if n == 0 else udv(n - 1, p, r, q, s, x) if uTz(x, n - 1, p, r) == 0 or uTz(x, n - 1, q, s) == 0 else udv(n - 1, p, r, q, s, x) + uT(x, n - 1, p, r) * uT(x, n - 1, q, s)
def uPv(p: Nat, r: Nat, q: Nat, s: Nat) -> Real:
    return sum(udv(8, p, r, q, s, x) for x in range(8)) / 2
def uPo(p: Nat, r: Nat, q: Nat, s: Nat) -> Real:
    return sum(uT(p, r, x, y) * uT(q, s, x, y) for x in range(2 * uM()) for y in range(2 * uM())) / 2
def uPm(p: Nat, r: Nat, q: Nat, s: Nat) -> Real:
    return sum(udm(2 * uM(), p, r, q, s, x) for x in range(8))
@table(2 * uM(), 2 * uM())
def uP3(p: Nat, q: Nat) -> Real:
    return ((sum(uPo(p, r, q, r) if r < 8 else uPm(p, r, q, r) for r in range(2 * uM())) / 3 if q < 8 else 0) if p < 8 else
        (0 if q < 8 else sum(uPm(r, p, r, q) if r < 8 else uPv(p, r, q, r) for r in range(2 * uM())) / 3))
uN = 1 + sum(uP3(p, p) for p in range(2 * uM())) / 4
def uga1(p: Nat, q: Nat) -> Real:
    return (uN / 2 if p == q else 0) - uP3(p, q) if p < 8 else uP3(p, q)
@table(uM(), uM())
def upk(i: Nat, j: Nat) -> Nat:
    return pk(uM(), i, j)
@table(uM())
def upr(i: Nat) -> Nat:
    return ufl(upf(i, 2))
def uR(k: Nat, z: Nat, m: Nat, t: Nat) -> Real:
    return (ugd(m) if k == 0 else 1) * gemR(usp(pu(npk(unS()), z)), usP(pu(npk(unS()), z), k), usp(pv(npk(unS()), z)), usP(pv(npk(unS()), z), k), uga(m), t
        ) if t <= usL(pu(npk(unS()), z)) + usL(pv(npk(unS()), z)) else 0
def uI0(k: Nat, u: Nat, v: Nat, z: Nat, m: Nat) -> Real:
    return sum(ufE(k, u, t) * sum(ufN(k, v, s) * uR(k, z, m, t + s) for s in range(ufL(v) + 1)) for t in range(ufL(u) + 1))
def uI1(k: Nat, u: Nat, v: Nat, m: Nat) -> Real:
    return (uI0(k, u, v, pk(npk(unS()), ufS(u), ufS(v)), m) if pu(npk(unS()), pk(npk(unS()), ufS(u), ufS(v))) == ufS(u)
        else uI0(k, v, u, pk(npk(unS()), ufS(u), ufS(v)), m))
def uI(k: Nat, z: Nat, m: Nat) -> Real:
    return uI1(k, pu(npk(unF()), z), pv(npk(unF()), z), m)
def uI3(x: Nat, y: Nat, z: Nat) -> Real:
    return sum(uI(0, x, m) * uI(1, y, m) * uI(2, z, m) for m in range(unG()))
def ueri(i: Nat, j: Nat, k: Nat, l: Nat) -> Real:
    return uI3(pk(npk(unF()), upp(i, j, 0), upp(k, l, 0)), pk(npk(unF()), upp(i, j, 1), upp(k, l, 1)), pk(npk(unF()), upp(i, j, 2), upp(k, l, 2)))
def uer(i: Nat, j: Nat, k: Nat, l: Nat) -> Real:
    return 0 if (ufl(upf(i, 2)) + ufl(upf(j, 2)) + ufl(upf(k, 2)) + ufl(upf(l, 2))) % 2 == 1 else ueri(i, j, k, l)
def uet(y: Nat, z: Nat) -> Real:
    return uer(pu(uM(), y), pv(uM(), y), pu(uM(), z), pv(uM(), z))
def uDh(i: Nat, j: Nat, q: Nat, d: Nat) -> Real:
    return sum(ut(i, j, q, s) * uU(s, d) for s in range(uM()))
def uD(i: Nat, j: Nat, b: Nat, d: Nat) -> Real:
    return sum(uU(q, b) * uDh(i, j, q, d) for q in range(uM()))
def uH(a: Nat, b: Nat, c: Nat, j: Nat) -> Real:
    return sum(uet(upk(a, b), upk(c, d)) * uU(j, d) for d in range(uM()))
def uDz(i: Nat, j: Nat, b: Nat, d: Nat) -> Nat:
    return 0 if (ufl(upf(b, 2)) + ufl(upf(d, 2))) % 2 == 1 and uD(i, j, b, d) == 0 else 1
def uez(y: Nat, c: Nat, d: Nat) -> Nat:
    return 0 if (upr(pu(uM(), y)) + upr(pv(uM(), y)) + upr(c) + upr(d)) % 2 == 1 and uet(y, upk(c, d)) == 0 else 1
def uZr(y: Nat, c: Nat, i: Nat, j: Nat, b: Nat) -> Real:
    return sum(0 if uez(y, c, d) == 0 or uDz(i, j, b, d) == 0 else uet(y, upk(c, d)) * uD(i, j, b, d) for d in range(uM()))
def uZ(a: Nat, c: Nat, t: Nat, i: Nat, j: Nat) -> Real:
    return (sum(uZr(upk(a, b), c, i, j, b) for b in range(uM())) if t == 0 else
        sum(uU(i, b) * uH(a, b, c, j) for b in range(uM())) if t == 1 else sum(uU(i, b) * uH(a, c, b, j) for b in range(uM())))
def uZ1(t: Nat, i: Nat, j: Nat, r: Nat, a: Nat) -> Real:
    return sum(uU(r, c) * uZ(a, c, t, i, j) for c in range(uM()))
def uK(t: Nat, i: Nat, j: Nat, p: Nat, r: Nat) -> Real:
    return sum(uU(p, a) * uZ1(t, i, j, r, a) for a in range(uM()))
def uL(i: Nat, j: Nat, a: Nat, b: Nat) -> Real:
    return (uK(0, i // 2, j // 2, a // 2, b // 2) if i % 2 == a % 2 and j % 2 == b % 2 else 0) - (uK(0, j // 2, i // 2, a // 2, b // 2) if j % 2 == a % 2 and i % 2 == b % 2 else 0)
def uJ(p: Nat, q: Nat, r: Nat, s: Nat) -> Real:
    return uK(2, p // 2, q // 2, r // 2, s // 2) if p % 2 == q % 2 and r % 2 == s % 2 else 0
def uX(p: Nat, s: Nat, r: Nat, q: Nat) -> Real:
    return uK(1, p // 2, q // 2, s // 2, r // 2) if p % 2 == s % 2 and r % 2 == q % 2 else 0
def uE(o: Nat) -> Real:
    return (uk * (sum(ncZ(a) * ncZ(b) / sqrt(sum((ncX(a, k) - ncX(b, k)) ** 2 for k in range(3))) for a in range(3) for b in range(a)) - Eup()) * uN
        + sum((uh(p // 2, q // 2) if p % 2 == q % 2 else 0) * (uga1(p, q) + (uN / 2 if p < 8 and p == q else 0)) for p in range(2 * uM()) for q in range(2 * uM()))
        + uk * (sum(uT(x, y, p, r) * uL(x, y, p, r) for x in range(8) for y in range(8) for p in range(2 * uM()) for r in range(2 * uM())) / 4
        + sum(uJ(p, q, r, s) * uPo(p, r, q, s) for p in range(8) for q in range(8) for r in range(8) for s in range(8)) / 2
        - sum(uL(p, r, p, r) for p in range(8) for r in range(8))
        + sum((uX(p, s, r, q) - uJ(p, q, r, s)) * uPm(q, r, p, s) if p % 2 == s % 2 and r % 2 == q % 2 or p % 2 == q % 2 and r % 2 == s % 2 else 0
            for p in range(8) for q in range(8) for r in range(2 * uM()) for s in range(2 * uM()))
        + sum((uJ(p, p, r, s) - uX(p, s, r, p)) * uga1(r, s) for p in range(8) for r in range(2 * uM()) for s in range(2 * uM()))))

def uEAll(ouE: Nat) -> Real:
    @table(3, npk(npk(unS())), unG(), 4 * 3 + 1)
    def uRW(k: Nat, z: Nat, m: Nat, t: Nat) -> Real:
        return (ugd(m) if k == 0 else 1) * gemR(usp(pu(npk(unS()), z)), usP(pu(npk(unS()), z), k), usp(pv(npk(unS()), z)), usP(pv(npk(unS()), z), k), uga(m), t
            ) if t <= usL(pu(npk(unS()), z)) + usL(pv(npk(unS()), z)) else 0
    def uI0W(k: Nat, u: Nat, v: Nat, z: Nat, m: Nat) -> Real:
        return sum(ufE(k, u, t) * sum(ufN(k, v, s) * uRW(k, z, m, t + s) for s in range(ufL(v) + 1)) for t in range(ufL(u) + 1))
    def uI1W(k: Nat, u: Nat, v: Nat, m: Nat) -> Real:
        return (uI0W(k, u, v, pk(npk(unS()), ufS(u), ufS(v)), m) if pu(npk(unS()), pk(npk(unS()), ufS(u), ufS(v))) == ufS(u)
            else uI0W(k, v, u, pk(npk(unS()), ufS(u), ufS(v)), m))
    @table(3, npk(npk(unF())), unG())
    def uIW(k: Nat, z: Nat, m: Nat) -> Real:
        return uI1W(k, pu(npk(unF()), z), pv(npk(unF()), z), m)
    def uI3W(x: Nat, y: Nat, z: Nat) -> Real:
        return sum(uIW(0, x, m) * uIW(1, y, m) * uIW(2, z, m) for m in range(unG()))
    def ueriW(i: Nat, j: Nat, k: Nat, l: Nat) -> Real:
        return uI3W(pk(npk(unF()), upp(i, j, 0), upp(k, l, 0)), pk(npk(unF()), upp(i, j, 1), upp(k, l, 1)), pk(npk(unF()), upp(i, j, 2), upp(k, l, 2)))
    def uerW(i: Nat, j: Nat, k: Nat, l: Nat) -> Real:
        return 0 if (ufl(upf(i, 2)) + ufl(upf(j, 2)) + ufl(upf(k, 2)) + ufl(upf(l, 2))) % 2 == 1 else ueriW(i, j, k, l)
    @table(npk(uM()), npk(uM()))
    def uetW(y: Nat, z: Nat) -> Real:
        return uerW(pu(uM(), y), pv(uM(), y), pu(uM(), z), pv(uM(), z))
    @table(4, 4, uM(), uM())
    def uDhW(i: Nat, j: Nat, q: Nat, d: Nat) -> Real:
        return sum(ut(i, j, q, s) * uU(s, d) for s in range(uM()))
    @table(4, 4, uM(), uM())
    def uDW(i: Nat, j: Nat, b: Nat, d: Nat) -> Real:
        return sum(uU(q, b) * uDhW(i, j, q, d) for q in range(uM()))
    @table(uM(), uM(), uM(), 4)
    def uHW(a: Nat, b: Nat, c: Nat, j: Nat) -> Real:
        return sum(uetW(upk(a, b), upk(c, d)) * uU(j, d) for d in range(uM()))
    @table(4, 4, uM(), uM())
    def uDzW(i: Nat, j: Nat, b: Nat, d: Nat) -> Nat:
        return 0 if (ufl(upf(b, 2)) + ufl(upf(d, 2))) % 2 == 1 and uDW(i, j, b, d) == 0 else 1
    @table(npk(uM()), uM(), uM())
    def uezW(y: Nat, c: Nat, d: Nat) -> Nat:
        return 0 if (upr(pu(uM(), y)) + upr(pv(uM(), y)) + upr(c) + upr(d)) % 2 == 1 and uetW(y, upk(c, d)) == 0 else 1
    def uZrW(y: Nat, c: Nat, i: Nat, j: Nat, b: Nat) -> Real:
        return sum(0 if uezW(y, c, d) == 0 or uDzW(i, j, b, d) == 0 else uetW(y, upk(c, d)) * uDW(i, j, b, d) for d in range(uM()))
    @table(uM(), uM(), 3, 4, 4)
    def uZW(a: Nat, c: Nat, t: Nat, i: Nat, j: Nat) -> Real:
        return (sum(uZrW(upk(a, b), c, i, j, b) for b in range(uM())) if t == 0 else
            sum(uU(i, b) * uHW(a, b, c, j) for b in range(uM())) if t == 1 else sum(uU(i, b) * uHW(a, c, b, j) for b in range(uM())))
    @table(3, 4, 4, uM(), uM())
    def uZ1W(t: Nat, i: Nat, j: Nat, r: Nat, a: Nat) -> Real:
        return sum(uU(r, c) * uZW(a, c, t, i, j) for c in range(uM()))
    @table(3, 4, 4, uM(), uM())
    def uKW(t: Nat, i: Nat, j: Nat, p: Nat, r: Nat) -> Real:
        return sum(uU(p, a) * uZ1W(t, i, j, r, a) for a in range(uM()))
    def uLW(i: Nat, j: Nat, a: Nat, b: Nat) -> Real:
        return (uKW(0, i // 2, j // 2, a // 2, b // 2) if i % 2 == a % 2 and j % 2 == b % 2 else 0) - (uKW(0, j // 2, i // 2, a // 2, b // 2) if j % 2 == a % 2 and i % 2 == b % 2 else 0)
    def uJW(p: Nat, q: Nat, r: Nat, s: Nat) -> Real:
        return uKW(2, p // 2, q // 2, r // 2, s // 2) if p % 2 == q % 2 and r % 2 == s % 2 else 0
    def uXW(p: Nat, s: Nat, r: Nat, q: Nat) -> Real:
        return uKW(1, p // 2, q // 2, s // 2, r // 2) if p % 2 == s % 2 and r % 2 == q % 2 else 0
    def uEW(o: Nat) -> Real:
        return (uk * (sum(ncZ(a) * ncZ(b) / sqrt(sum((ncX(a, k) - ncX(b, k)) ** 2 for k in range(3))) for a in range(3) for b in range(a)) - Eup()) * uN
            + sum((uh(p // 2, q // 2) if p % 2 == q % 2 else 0) * (uga1(p, q) + (uN / 2 if p < 8 and p == q else 0)) for p in range(2 * uM()) for q in range(2 * uM()))
            + uk * (sum(uT(x, y, p, r) * uLW(x, y, p, r) for x in range(8) for y in range(8) for p in range(2 * uM()) for r in range(2 * uM())) / 4
            + sum(uJW(p, q, r, s) * uPo(p, r, q, s) for p in range(8) for q in range(8) for r in range(8) for s in range(8)) / 2
            - sum(uLW(p, r, p, r) for p in range(8) for r in range(8))
            + sum((uXW(p, s, r, q) - uJW(p, q, r, s)) * uPm(q, r, p, s) if p % 2 == s % 2 and r % 2 == q % 2 or p % 2 == q % 2 and r % 2 == s % 2 else 0
                for p in range(8) for q in range(8) for r in range(2 * uM()) for s in range(2 * uM()))
            + sum((uJW(p, p, r, s) - uXW(p, s, r, p)) * uga1(r, s) for p in range(8) for r in range(2 * uM()) for s in range(2 * uM()))))
    return uEW(ouE)
assert show(uEAll(0)) < 0

def epP(k: Nat, L: Nat) -> Nat: ...
def epM(k: Nat, L: Nat) -> Nat: ...
def kap(v: Nat, c: Nat) -> Nat: ...
def ccl(v: Nat) -> Nat: ...
def cgn(k: Nat) -> Nat: ...
def cgd(k: Nat, t: Nat, x: Nat, r: Nat) -> Nat: ...
def cgs(k: Nat, x: Nat) -> Real: ...
def cnu(k: Nat, c: Nat, d: Nat) -> Real: ...
@table(4, 73)
def epr(k: Nat, L: Nat) -> Real:
    return (real(epP(k, L)) - epM(k, L)) / 16777216
def cF(k: Nat, L: Nat, c: Nat, d: Nat) -> Real:
    return mFr(L, c, d) + (epr(k, L) if c == d else 0)
@table(9, mC(), mC(), 73)
def F2(v: Nat, d: Nat, c: Nat, L: Nat) -> Nat:
    return mF(L, c, d) + (epP(ccl(v), L) if c == d else 0) - (epM(ccl(v), L) + (kap(v, c) if L == 72 else 0) if c == d else 0)
@table(4, 2, mC() * 6, mC() * 6)
def cG(k: Nat, t: Nat, x: Nat, y: Nat) -> Real:
    return cgs(k, x) * cgs(k, y) * (real(sum(cgd(k, t, x, r) * cgd(k, t, y, r) + 16384 for r in range(cgn(k))))
        - sum(128 * (cgd(k, t, x, r) + cgd(k, t, y, r)) for r in range(cgn(k))))
def cD(k: Nat, c: Nat, p: Nat, d: Nat, q: Nat) -> Real:
    return cF(k, 6 * p + q, c, d) - (cnu(k, c, d) if p == q else 0) + 2 * cG(k, 1, 6 * c + q, 6 * d + p)
def cX(k: Nat, c: Nat, p: Nat, d: Nat, q: Nat) -> Real:
    return cF(k, 36 + (6 * p + q), c, d) + cG(k, 1, 6 * c + q, 6 * d + p) - cG(k, 0, 6 * c + q, 6 * d + p)
assert all(ccl(v) < 4 and all(0 < F2(v, d, c, L) and F2(v, d, c, L) == F2(v, c, d, trL(L)) for d in range(mC()) for c in range(mC()) for L in range(73)) for v in range(9))
assert all(psd(mC() * 6, lambda x, y: cD(k, x // 6, x % 6, y // 6, y % 6) + cX(k, x // 6, x % 6, y // 6, y % 6)) and
    psd(mC() * 6, lambda x, y: cD(k, x // 6, x % 6, y // 6, y % 6) - cX(k, x // 6, x % 6, y // 6, y % 6)) for k in range(4))
assert all(psd(mC(), lambda c, d: cF(ccl(v), 72, c, d) - (kap(v, c) / 16777216 if c == d else 0) + v * cnu(ccl(v), c, d)
    - sum(cG(ccl(v), 0, 6 * c + p, 6 * d + p) + 3 * cG(ccl(v), 1, 6 * c + p, 6 * d + p) for p in range(6))) for v in range(9))

def mhA() -> Nat: ...
hA = mhA()
hB = mC() // 2 - hA
def pak(a: Nat, b: Nat) -> Nat:
    return a + 4294967296 * b if a < 4294967296 else 0
def pdot(a: Nat, b: Nat) -> Nat:
    return a % 4294967296 * (b % 4294967296) + a // 4294967296 * (b // 4294967296)
def psum(a: Nat) -> Nat:
    return a % 4294967296 + a // 4294967296
def unpak(a: Nat, r: Nat) -> Nat:
    return a % 4294967296 if r == 0 else a // 4294967296
def ix4(a: Nat, b: Nat, c: Nat, d: Nat) -> Nat:
    return 32 * a + 8 * b + 2 * c + d
@table(4096, 37, 2, 2)
def hem(a: Nat, y: Nat, s: Nat, t: Nat) -> Nat:
    return sum(1 if hG(a, 36 * y + x, s, t) % 3 != 2 else 0 for x in range(36))
@table(4096, 37, 2, 2, 20)
def hen(a: Nat, y: Nat, s: Nat, t: Nat, j: Nat) -> Nat:
    return 0 if hem(a, y, s, t) == 0 else sum(1 if hG(a, 36 * y + x, s, t) % 3 != 2 and ps0(hG(a, 36 * y + x, s, t) // 3) // 20 == j else 0 for x in range(36))
def hmk(a: Nat, j: Nat, y: Nat) -> Nat:
    return sum(0 if hen(a, y, s, t, j // 20) == 0 else sum(1 if ps0(hG(a, 36 * y + x, s, t) // 3) == j and hG(a, 36 * y + x, s, t) % 3 != 2 else 0 for x in range(36)) for s in range(2) for t in range(2))

def cNu(e: Nat) -> Nat: ...
def cNd(e: Nat) -> Nat: ...
def cNt(e: Nat) -> Nat: ...
def cE(e: Nat) -> Real: ...
def mU(k: Nat) -> Nat: ...
def mY(k: Nat) -> Real: ...
def yof(i: Nat) -> Nat: ...
def yv(i: Nat, g: Nat) -> Real: ...
def nlow(i: Nat) -> Nat: ...
def nE(i: Nat) -> Nat: ...
def eg(i: Nat, e: Nat) -> Nat: ...
def ec(i: Nat, e: Nat) -> Nat: ...
def un(i: Nat) -> Real: ...
def zz(k: Nat, e: Nat) -> Real: ...
def thd(i: Nat, e: Nat) -> Real: ...
def tht(i: Nat, e: Nat) -> Real:
    return 1 if e < sz0(i % 64) else thd(i, e - sz0(i % 64))
def rof(t: Nat, i: Nat) -> Nat: ...
def dI(t: Nat, k: Nat) -> Nat: ...
def actv(i: Nat) -> Nat:
    return 1 if i % 64 // 8 <= cNu(i // 64) and i % 64 % 8 <= cNd(i // 64) and i % 64 // 8 + i % 64 % 8 <= cNt(i // 64) else 0
def lev(i: Nat) -> Nat:
    return i % 64 // 8 + i % 64 % 8 - 1
def abk(i: Nat) -> Nat:
    return 1 if i == 35 else 0
def ne(i: Nat) -> Nat:
    return sz0(i % 64) + nE(i)
def rcn(t: Nat, i: Nat) -> Nat:
    return sz1(i % 64) if t == 0 else nlow(i) if t == 1 else sz0(i % 64) if t == 2 else ne(i)
def ro(t: Nat, i: Nat, a: Nat) -> Nat:
    return rof(t, i) + sz1(i % 64) * a
def dA(t: Nat, k: Nat) -> Nat:
    return (k - rof(t, dI(t, k))) // sz1(dI(t, k) % 64)
def dB(t: Nat, k: Nat) -> Nat:
    return (k - rof(t, dI(t, k))) % sz1(dI(t, k) % 64)
def evd0(g: Nat, j: Nat) -> Real:
    return sgn(g) if ps0(g // 3) == j else 0
def evd1(g: Nat, j: Nat) -> Real:
    return sgn(g) if ps1(g // 3) == j else 0
def Hm(a: Nat, j: Nat) -> Real:
    return sum(0 if hmk(a, j, y) == 0
        else sum(mH(36 * y + x) * sum(evd0(hG(a, 36 * y + x, s, t), j) for s in range(2) for t in range(2)) for x in range(36)) for y in range(37))
@table(sz0(42), sz0(35))
def T0(r: Nat, j: Nat) -> Real:
    return sum(evd0(sG0(ls0(42, r), t), j) for t in range(6))
@table(sz1(42), sz1(35))
def T1(r: Nat, j: Nat) -> Real:
    return sum(evd1(sG1(ls1(42, r), t), j) for t in range(7))
def Yl(i: Nat, a: Nat, b: Nat) -> Real:
    return mY(yof(i) + min(a, b) * sz0(i % 64) + max(a, b)) / 8192
def Yf(e: Nat, J: Nat, K: Nat) -> Real:
    return Yl(64 * e + bk0(J // 2), ps0(J // 2), ps0(K // 2)) if J % 2 == K % 2 else 0
def Zm(i: Nat, a: Nat, b: Nat) -> Real:
    return (Hm(ls0(i % 64, a), b) - (cE(i // 64) if a == b else 0) - (real(cNt(i // 64)) - (i % 64 // 8 + i % 64 % 8)) * Yl(i, a, b)
        + sum(T0(r, a) * T0(r, b) for r in range(abk(i) * sz0(42))))
def YP(i: Nat, j: Nat, k: Nat) -> Real:
    return (Yf(i // 64, ls1(i % 64, j), ls1(i % 64, k)) - sum(epr(ccl(lev(i)), L) * sum(evd1(dG(ls1(i % 64, j), L, t), k) for t in range(2)) for L in range(73))
        + 0.25 * sum(T1(r, j) * T1(r, k) for r in range(abk(i) * sz1(42))))
@table(rof(0, 192))
def Ur(k: Nat) -> Real:
    return (real(mU(k)) - 16500) / 16384
@table(rof(0, 192))
def YPt(k: Nat) -> Real:
    return YP(dI(0, k), dA(0, k), dB(0, k))
def rUU(k: Nat, l: Nat, n: Nat) -> Real:
    return 0 if n == 0 else rUU(k, l, n - 1) if mU(k + (n - 1)) == 16500 else rUU(k, l, n - 1) + Ur(k + (n - 1)) * Ur(l + (n - 1))
def rUY(k: Nat, l: Nat, n: Nat) -> Real:
    return 0 if n == 0 else rUY(k, l, n - 1) if mU(k + (n - 1)) == 16500 else rUY(k, l, n - 1) + Ur(k + (n - 1)) * YPt(l + (n - 1))
@table(rof(0, 192))
def UYt(k: Nat) -> Real:
    return rUY(ro(0, dI(0, k), dA(0, k)), ro(0, dI(0, k), dB(0, k)), sz1(dI(0, k) % 64))
def rUYU(k: Nat, l: Nat, n: Nat) -> Real:
    return 0 if n == 0 else rUYU(k, l, n - 1) if mU(k + (n - 1)) == 16500 else rUYU(k, l, n - 1) + Ur(k + (n - 1)) * UYt(l + (n - 1))
def evN(k: Nat, g: Nat) -> Nat:
    return mU(k + ps1(g // 3)) if g % 3 == 0 else 33000 - mU(k + ps1(g // 3)) if g % 3 == 1 else 16500
@table(73, rof(1, 192))
def Du(L: Nat, k: Nat) -> Nat:
    return sum(evN(ro(0, dI(1, k), dA(1, k)), dG(ls1(dI(1, k) % 64, dB(1, k)), L, t)) for t in range(2))
@table(192, 700)
def Usm(i: Nat, g: Nat) -> Nat:
    return sum(33000 * mU(ro(0, i, g) + j) for j in range(sz1(i % 64))) if actv(i) == 1 and g < sz1(i % 64) else 0
@table(192, 330, 73)
def Dsm(i: Nat, k: Nat, L: Nat) -> Nat:
    return sum(16500 * Du(L, ro(1, i, k) + j) for j in range(sz1(i % 64))) if k < nlow(i) else 0
def DtF(n: Nat, k: Nat, l: Nat, L: Nat) -> Nat:
    return sum(mU(k + j) * Du(L, l + j) + 544500000 for j in range(n)) + 553648128
@table(rof(1, 192), 73)
def Dt(k: Nat, L: Nat) -> Nat:
    return DtF(sz1(dI(1, k) % 64), ro(0, dI(1, k), dB(1, k)), ro(1, dI(1, k), dA(1, k)), L) - (Usm(dI(1, k), dB(1, k)) + Dsm(dI(1, k), dA(1, k), L))
def OtF(k: Nat, a: Nat, x: Nat) -> Nat:
    return sum(evN(k, oG(a, x, s, t)) for s in range(2) for t in range(2))
def Ot(k: Nat, x: Nat) -> Nat:
    return OtF(ro(0, dI(2, k), dB(2, k)), ls0(dI(2, k) % 64, dA(2, k)), x)
@table(rof(1, 192))
def Dsum(k: Nat) -> Nat:
    return sum(Dt(k, L) for L in range(73))
@table(2, mC() )
def Ssum(v: Nat, c: Nat) -> Nat:
    return sum(mS(v, c, x) for x in range(222))
def OtW(k: Nat, a: Nat, w: Nat) -> Nat:
    return pak(OtF(k, a, 2 * w), OtF(k, a, 2 * w + 1))
@table(rof(2, 192))
def Ork(k: Nat) -> Nat:
    return ro(0, dI(2, k), dB(2, k))
@table(rof(2, 192))
def Ora(k: Nat) -> Nat:
    return ls0(dI(2, k) % 64, dA(2, k))
@table(111 * rof(2, 192))
def OtP(z: Nat) -> Nat:
    return OtW(Ork(z // 111), Ora(z // 111), z % 111)
@table(rof(2, 192))
def Obad(k: Nat) -> Nat:
    return sum(1 if OtP(111 * k + w) == 0 else 0 for w in range(111))
@table(rof(2, 192))
def Onz(k: Nat) -> Nat:
    return sum(0 if OtP(111 * k + w) == 283467841602000 else 1 for w in range(111))
@table(rof(2, 192))
def Osum(k: Nat) -> Nat:
    return sum(psum(OtP(111 * k + w)) for w in range(111)) if Obad(k) == 0 else sum(Ot(k, x) for x in range(222))
@table(222 * mC())
def mSP(z: Nat) -> Nat:
    return pak(mS(z // 111 % 2, z // 111 // 2, 2 * (z % 111)), mS(z // 111 % 2, z // 111 // 2, 2 * (z % 111) + 1))
@table(2 * mC())
def Sbad(k: Nat) -> Nat:
    return sum(1 if mSP(111 * k + w) == 0 else 0 for w in range(111))
@table(36 * rof(1, 192))
def DtP(z: Nat) -> Nat:
    return pak(Dt(z // 36, 2 * (z % 36)), Dt(z // 36, 2 * (z % 36) + 1))
@table(rof(1, 192))
def Dbad(k: Nat) -> Nat:
    return sum(1 if DtP(36 * k + w) == 0 else 0 for w in range(36))
def F2f(k: Nat, L: Nat) -> Nat:
    return F2(k // mC() % 9, k // mC() // 9, k % mC(), L)
@table(324 * mC() * mC())
def F2P(z: Nat) -> Nat:
    return pak(F2f(z // 36, 2 * (z % 36)), F2f(z // 36, 2 * (z % 36) + 1))
@table(9 * mC() * mC())
def Fbad(k: Nat) -> Nat:
    return sum(1 if F2P(36 * k + w) == 0 else 0 for w in range(36))
def Odot(y: Nat, z: Nat) -> Nat:
    return sum(pdot(OtP(y + w), mSP(z + w)) for w in range(111))
def Ddot(y: Nat, z: Nat) -> Nat:
    return sum(pdot(DtP(y + w), F2P(z + w)) for w in range(36))
def OS(k: Nat, v: Nat, c: Nat) -> Nat:
    return ((66000 * Ssum(v, c) if Onz(k) == 0 else Odot(111 * k, 111 * (2 * c + v))) if Obad(k) == 0 and Sbad(2 * c + v) == 0 and v < 2
        else sum(Ot(k, x) * mS(v, c, x) for x in range(222)))
def DF(k: Nat, v: Nat, d: Nat, c: Nat) -> Nat:
    return (Ddot(36 * k, 36 * (mC() * (9 * d + v) + c)) + Dt(k, 72) * F2(v, d, c, 72) if Dbad(k) == 0 and Fbad(mC() * (9 * d + v) + c) == 0 and v < 9 and c < mC()
        else sum(Dt(k, L) * F2(v, d, c, L) for L in range(73)))
@table(9, mC(), mC())
def Fsum(v: Nat, d: Nat, c: Nat) -> Nat:
    return sum(F2(v, d, c, L) for L in range(73))
def CP0(k: Nat, v: Nat, c: Nat) -> Nat:
    return (OS(k, v, c) + 222 * 66000 * 16777216) * 32768
def CP1(k: Nat, v: Nat, d: Nat, c: Nat) -> Nat:
    return DF(k, v, d, c) + 73 * 553648128 * 134217728
def CP(i: Nat, e: Nat, g: Nat, c: Nat) -> Nat:
    return CP0(ro(2, i, e) + g, abk(i), c) if e < sz0(i % 64) else CP1(ro(1, i, eg(i, e - sz0(i % 64))) + g, lev(i), ec(i, e - sz0(i % 64)), c)
def CQ(i: Nat, e: Nat, g: Nat, c: Nat) -> Nat:
    return ((16777216 * Osum(ro(2, i, e) + g) + 66000 * Ssum(abk(i), c)) * 32768 if e < sz0(i % 64) else
        134217728 * Dsum(ro(1, i, eg(i, e - sz0(i % 64))) + g) + 553648128 * Fsum(lev(i), ec(i, e - sz0(i % 64)), c))
def Cm(i: Nat, e: Nat, g: Nat, c: Nat) -> Real:
    return (real(CP(i, e, g, c)) - CQ(i, e, g, c)) / 4503599627370496
def kk(i: Nat, c: Nat) -> Real:
    return kap(lev(i), c) / 16777216 + abk(i) * mK(c)
def dd(i: Nat, g: Nat, c: Nat) -> Real:
    return yv(i, g) + kk(i, c)
def flo(n: Nat, x: Real, lo: Nat) -> Nat:
    return lo if n == 0 else flo(n - 1, x, lo + 2 ** (n + 11) if lo + 2 ** (n + 11) < x else lo)
def isE(i: Nat, g: Nat, c: Nat) -> Nat:
    return sum(1 if eg(i, e) == g and ec(i, e) == c else 0 for e in range(nE(i)))
@table(192, 700, mC())
def dvs(i: Nat, g: Nat, c: Nat) -> Nat:
    return flo(24, un(i) * 4503599627370496 * sqrt(dd(i, g, c)), 1) if actv(i) == 1 and g < sz1(i % 64) and isE(i, g, c) == 0 else 68719476736
def wt(i: Nat, g: Nat, c: Nat) -> Real:
    return un(i) * 4503599627370496 / dvs(i, g, c)
def CtF(i: Nat, e: Nat, g: Nat, c: Nat) -> Nat:
    return (CP(i, e, g, c) + 8388608 * dvs(i, g, c) - CQ(i, e, g, c)) // dvs(i, g, c)
def CtW(i: Nat, e: Nat, g: Nat, w: Nat) -> Nat:
    return pak(CtF(i, e, g, 2 * w), CtF(i, e, g, 2 * w + 1))
@table(rof(3, 192))
def Cre(k: Nat) -> Nat:
    return dA(3, k)
@table(rof(3, 192))
def Crg(k: Nat) -> Nat:
    return dB(3, k)
def CtV(k: Nat, w: Nat) -> Nat:
    return CtW(dI(3, k), Cre(k), Crg(k), w)
@table((hA + hB) * rof(3, 192))
def CtP(z: Nat) -> Nat:
    return CtV(z // (hA + hB), z % (hA + hB))
def Cun(z: Nat, c: Nat) -> Nat:
    return unpak(CtP(z + c // 2), c % 2)
def Ct(k: Nat, c: Nat) -> Nat:
    return Cun((hA + hB) * k, c)
def Cseg(z: Nat, n: Nat) -> Nat:
    return 2 * sum(psum(CtP(z + w)) for w in range(n)) + (0 if sum(0 if CtP(z + w) == 36028797027352576 else 1 for w in range(n)) == 0 else 1)
@table(rof(3, 192))
def CsA(k: Nat) -> Nat:
    return Cseg((hA + hB) * k, hA)
@table(rof(3, 192))
def CsB(k: Nat) -> Nat:
    return Cseg((hA + hB) * k + hA, hB)
def Cdot(s: Nat, t: Nat, y: Nat, z: Nat, n: Nat) -> Nat:
    return 8388608 * (t // 2) if s % 2 == 0 else 8388608 * (s // 2) if t % 2 == 0 else sum(pdot(CtP(y + w), CtP(z + w)) for w in range(n))
def Crow(k: Nat, l: Nat) -> Nat:
    return Cdot(CsA(k), CsA(l), (hA + hB) * k, (hA + hB) * l, hA) + Cdot(CsB(k), CsB(l), (hA + hB) * k + hA, (hA + hB) * l + hA, hB)
def Crows(k: Nat, l: Nat, n: Nat) -> Nat:
    return sum(Crow(k + g, l + g) for g in range(n))
def Crs(k: Nat) -> Nat:
    return sum(Ct(k, c) for c in range(mC()))
@table(192, 3000)
def Csum(i: Nat, e: Nat) -> Nat:
    return sum(Crs(ro(3, i, e) + g) for g in range(sz1(i % 64))) if actv(i) == 1 and e < ne(i) else 0
def CG(i: Nat, e: Nat, f: Nat) -> Real:
    return (real(Crows(ro(3, i, e), ro(3, i, f), sz1(i % 64))) - 8388608 * (real(Csum(i, e)) + Csum(i, f))
        + real(sz1(i % 64)) * mC() * 70368744177664)
def MEE(i: Nat, e: Nat, f: Nat) -> Real:
    return ((Zm(i, e, f) if e < sz0(i % 64) else 0) if f < sz0(i % 64) else
        (real(2) if e < sz0(i % 64) else tht(i, e) * (2 - tht(i, f))) * Cm(i, e, eg(i, f - sz0(i % 64)), ec(i, f - sz0(i % 64))) + (dd(i, eg(i, f - sz0(i % 64)), ec(i, f - sz0(i % 64))) if e == f else 0))
assert all(0 < mK(c) for c in range(mC()))
assert all(lev(ix4(i0, i1, i2, i3)) < 9 and 0 < un(ix4(i0, i1, i2, i3)) and nlow(ix4(i0, i1, i2, i3)) <= sz1(ix4(i0, i1, i2, i3) % 64)
    and all(dI(t, ro(t, ix4(i0, i1, i2, i3), a) + g) == ix4(i0, i1, i2, i3) for t in range(4) for a in range(rcn(t, ix4(i0, i1, i2, i3))) for g in range(sz1(ix4(i0, i1, i2, i3) % 64)))
    and all(mU(ro(0, ix4(i0, i1, i2, i3), g) + j) <= 33000 for g in range(sz1(ix4(i0, i1, i2, i3) % 64)) for j in range(sz1(ix4(i0, i1, i2, i3) % 64)))
    and all(0 < Dt(ro(1, ix4(i0, i1, i2, i3), h) + g, L) for h in range(nlow(ix4(i0, i1, i2, i3))) for g in range(sz1(ix4(i0, i1, i2, i3) % 64)) for L in range(73))
    and all(0 < Ct(ro(3, ix4(i0, i1, i2, i3), e) + g, c) for e in range(ne(ix4(i0, i1, i2, i3))) for g in range(sz1(ix4(i0, i1, i2, i3) % 64)) for c in range(mC()))
    and all(eg(ix4(i0, i1, i2, i3), e) < nlow(ix4(i0, i1, i2, i3)) and ec(ix4(i0, i1, i2, i3), e) < mC() and all(eg(ix4(i0, i1, i2, i3), e) != eg(ix4(i0, i1, i2, i3), f) or ec(ix4(i0, i1, i2, i3), e) != ec(ix4(i0, i1, i2, i3), f) or e == f for f in range(nE(ix4(i0, i1, i2, i3)))) for e in range(nE(ix4(i0, i1, i2, i3))))
    and all(isE(ix4(i0, i1, i2, i3), g, c) != 0 or 1 <= wt(ix4(i0, i1, i2, i3), g, c) ** 2 * dd(ix4(i0, i1, i2, i3), g, c) for g in range(sz1(ix4(i0, i1, i2, i3) % 64)) for c in range(mC()))
    and psd(sz0(ix4(i0, i1, i2, i3) % 64), lambda a, b: Yl(ix4(i0, i1, i2, i3), a, b))
    and psd(sz1(ix4(i0, i1, i2, i3) % 64), lambda g, h: rUU(ro(0, ix4(i0, i1, i2, i3), g), ro(0, ix4(i0, i1, i2, i3), h), sz1(ix4(i0, i1, i2, i3) % 64)) - (real(1) if g == h else 0))
    and psd(sz1(ix4(i0, i1, i2, i3) % 64), lambda g, h: rUYU(ro(0, ix4(i0, i1, i2, i3), g), ro(0, ix4(i0, i1, i2, i3), h), sz1(ix4(i0, i1, i2, i3) % 64)) - (yv(ix4(i0, i1, i2, i3), g) if g == h else 0))
    for i0 in range(6) for i1 in range(4) for i2 in range(4) for i3 in range(2) for o in range(actv(ix4(i0, i1, i2, i3))))
assert all(psd(ne(ix4(i0, i1, i2, i3)), lambda e, f: MEE(ix4(i0, i1, i2, i3), e, f) + sum(zz(k, e) * zz(k, f) for k in range(abk(ix4(i0, i1, i2, i3)) * 99))
    - tht(ix4(i0, i1, i2, i3), e) * (257 / 256 * un(ix4(i0, i1, i2, i3)) ** 2 * (0 if e < f else (real(1) if e == f else 2) * CG(ix4(i0, i1, i2, i3), e, f)) + (257 * un(ix4(i0, i1, i2, i3)) ** 2 * (sz1(ix4(i0, i1, i2, i3) % 64) * mC()) * ne(ix4(i0, i1, i2, i3)) if e == f else 0)) * tht(ix4(i0, i1, i2, i3), f))
    for i0 in range(6) for i1 in range(4) for i2 in range(4) for i3 in range(2) for o in range(actv(ix4(i0, i1, i2, i3))))
assert mC() == 2 * hA + 2 * hB

def epP_q(k: Nat, L: Nat) -> Nat: ...
def epM_q(k: Nat, L: Nat) -> Nat: ...
def kap_q(v: Nat, c: Nat) -> Nat: ...
def ccl_q(v: Nat) -> Nat: ...
def cgn_q(k: Nat) -> Nat: ...
def cgd_q(k: Nat, t: Nat, x: Nat, r: Nat) -> Nat: ...
def cgs_q(k: Nat, x: Nat) -> Real: ...
def cnu_q(k: Nat, c: Nat, d: Nat) -> Real: ...
@table(4, 73)
def epr_q(k: Nat, L: Nat) -> Real:
    return (real(epP_q(k, L)) - epM_q(k, L)) / 16777216
def cF_q(k: Nat, L: Nat, c: Nat, d: Nat) -> Real:
    return mFr_q(L, c, d) + (epr_q(k, L) if c == d else 0)
@table(9, mC(), mC(), 73)
def F2_q(v: Nat, d: Nat, c: Nat, L: Nat) -> Nat:
    return mF_q(L, c, d) + (epP_q(ccl_q(v), L) if c == d else 0) - (epM_q(ccl_q(v), L) + (kap_q(v, c) if L == 72 else 0) if c == d else 0)
@table(4, 2, mC() * 6, mC() * 6)
def cG_q(k: Nat, t: Nat, x: Nat, y: Nat) -> Real:
    return cgs_q(k, x) * cgs_q(k, y) * (real(sum(cgd_q(k, t, x, r) * cgd_q(k, t, y, r) + 16384 for r in range(cgn_q(k))))
        - sum(128 * (cgd_q(k, t, x, r) + cgd_q(k, t, y, r)) for r in range(cgn_q(k))))
def cD_q(k: Nat, c: Nat, p: Nat, d: Nat, q: Nat) -> Real:
    return cF_q(k, 6 * p + q, c, d) - (cnu_q(k, c, d) if p == q else 0) + 2 * cG_q(k, 1, 6 * c + q, 6 * d + p)
def cX_q(k: Nat, c: Nat, p: Nat, d: Nat, q: Nat) -> Real:
    return cF_q(k, 36 + (6 * p + q), c, d) + cG_q(k, 1, 6 * c + q, 6 * d + p) - cG_q(k, 0, 6 * c + q, 6 * d + p)
assert all(ccl_q(v) < 4 and all(0 < F2_q(v, d, c, L) and F2_q(v, d, c, L) == F2_q(v, c, d, trL_q(L)) for d in range(mC()) for c in range(mC()) for L in range(73)) for v in range(9))
assert all(psd(mC() * 6, lambda x, y: cD_q(k, x // 6, x % 6, y // 6, y % 6) + cX_q(k, x // 6, x % 6, y // 6, y % 6)) and
    psd(mC() * 6, lambda x, y: cD_q(k, x // 6, x % 6, y // 6, y % 6) - cX_q(k, x // 6, x % 6, y // 6, y % 6)) for k in range(4))
assert all(psd(mC(), lambda c, d: cF_q(ccl_q(v), 72, c, d) - (kap_q(v, c) / 16777216 if c == d else 0) + v * cnu_q(ccl_q(v), c, d)
    - sum(cG_q(ccl_q(v), 0, 6 * c + p, 6 * d + p) + 3 * cG_q(ccl_q(v), 1, 6 * c + p, 6 * d + p) for p in range(6))) for v in range(9))

def cNu_q(e: Nat) -> Nat: ...
def cNd_q(e: Nat) -> Nat: ...
def cNt_q(e: Nat) -> Nat: ...
def cE_q(e: Nat) -> Real: ...
def mU_q(k: Nat) -> Nat: ...
def mY_q(k: Nat) -> Real: ...
def yof_q(i: Nat) -> Nat: ...
def yv_q(i: Nat, g: Nat) -> Real: ...
def nlow_q(i: Nat) -> Nat: ...
def nE_q(i: Nat) -> Nat: ...
def eg_q(i: Nat, e: Nat) -> Nat: ...
def ec_q(i: Nat, e: Nat) -> Nat: ...
def un_q(i: Nat) -> Real: ...
def zz_q(k: Nat, e: Nat) -> Real: ...
def thd_q(i: Nat, e: Nat) -> Real: ...
def tht_q(i: Nat, e: Nat) -> Real:
    return 1 if e < sz0(i % 64) else thd_q(i, e - sz0(i % 64))
def rof_q(t: Nat, i: Nat) -> Nat: ...
def dI_q(t: Nat, k: Nat) -> Nat: ...
def actv_q(i: Nat) -> Nat:
    return 1 if i % 64 // 8 <= cNu_q(i // 64) and i % 64 % 8 <= cNd_q(i // 64) and i % 64 // 8 + i % 64 % 8 <= cNt_q(i // 64) else 0
def lev_q(i: Nat) -> Nat:
    return i % 64 // 8 + i % 64 % 8 - 1
def abk_q(i: Nat) -> Nat:
    return 1 if i == 35 else 0
def ne_q(i: Nat) -> Nat:
    return sz0(i % 64) + nE_q(i)
def rcn_q(t: Nat, i: Nat) -> Nat:
    return sz1(i % 64) if t == 0 else nlow_q(i) if t == 1 else sz0(i % 64) if t == 2 else ne_q(i)
def ro_q(t: Nat, i: Nat, a: Nat) -> Nat:
    return rof_q(t, i) + sz1(i % 64) * a
def dA_q(t: Nat, k: Nat) -> Nat:
    return (k - rof_q(t, dI_q(t, k))) // sz1(dI_q(t, k) % 64)
def dB_q(t: Nat, k: Nat) -> Nat:
    return (k - rof_q(t, dI_q(t, k))) % sz1(dI_q(t, k) % 64)
def evd0_q(g: Nat, j: Nat) -> Real:
    return sgn(g) if ps0(g // 3) == j else 0
def evd1_q(g: Nat, j: Nat) -> Real:
    return sgn(g) if ps1(g // 3) == j else 0
def Hm_q(a: Nat, j: Nat) -> Real:
    return sum(0 if hmk(a, j, y) == 0
        else sum(mH_q(36 * y + x) * sum(evd0_q(hG(a, 36 * y + x, s, t), j) for s in range(2) for t in range(2)) for x in range(36)) for y in range(37))
@table(sz0(42), sz0(35))
def T0_q(r: Nat, j: Nat) -> Real:
    return sum(evd0_q(sG0(ls0(42, r), t), j) for t in range(6))
@table(sz1(42), sz1(35))
def T1_q(r: Nat, j: Nat) -> Real:
    return sum(evd1_q(sG1(ls1(42, r), t), j) for t in range(7))
def Yl_q(i: Nat, a: Nat, b: Nat) -> Real:
    return mY_q(yof_q(i) + min(a, b) * sz0(i % 64) + max(a, b)) / 8192
def Yf_q(e: Nat, J: Nat, K: Nat) -> Real:
    return Yl_q(64 * e + bk0(J // 2), ps0(J // 2), ps0(K // 2)) if J % 2 == K % 2 else 0
def Zm_q(i: Nat, a: Nat, b: Nat) -> Real:
    return (Hm_q(ls0(i % 64, a), b) - (cE_q(i // 64) if a == b else 0) - (real(cNt_q(i // 64)) - (i % 64 // 8 + i % 64 % 8)) * Yl_q(i, a, b)
        + sum(T0_q(r, a) * T0_q(r, b) for r in range(abk_q(i) * sz0(42))))
def YP_q(i: Nat, j: Nat, k: Nat) -> Real:
    return (Yf_q(i // 64, ls1(i % 64, j), ls1(i % 64, k)) - sum(epr_q(ccl_q(lev_q(i)), L) * sum(evd1_q(dG(ls1(i % 64, j), L, t), k) for t in range(2)) for L in range(73))
        + 0.25 * sum(T1_q(r, j) * T1_q(r, k) for r in range(abk_q(i) * sz1(42))))
@table(rof_q(0, 192))
def Ur_q(k: Nat) -> Real:
    return (real(mU_q(k)) - 16500) / 16384
@table(rof_q(0, 192))
def YPt_q(k: Nat) -> Real:
    return YP_q(dI_q(0, k), dA_q(0, k), dB_q(0, k))
def rUU_q(k: Nat, l: Nat, n: Nat) -> Real:
    return 0 if n == 0 else rUU_q(k, l, n - 1) if mU_q(k + (n - 1)) == 16500 else rUU_q(k, l, n - 1) + Ur_q(k + (n - 1)) * Ur_q(l + (n - 1))
def rUY_q(k: Nat, l: Nat, n: Nat) -> Real:
    return 0 if n == 0 else rUY_q(k, l, n - 1) if mU_q(k + (n - 1)) == 16500 else rUY_q(k, l, n - 1) + Ur_q(k + (n - 1)) * YPt_q(l + (n - 1))
@table(rof_q(0, 192))
def UYt_q(k: Nat) -> Real:
    return rUY_q(ro_q(0, dI_q(0, k), dA_q(0, k)), ro_q(0, dI_q(0, k), dB_q(0, k)), sz1(dI_q(0, k) % 64))
def rUYU_q(k: Nat, l: Nat, n: Nat) -> Real:
    return 0 if n == 0 else rUYU_q(k, l, n - 1) if mU_q(k + (n - 1)) == 16500 else rUYU_q(k, l, n - 1) + Ur_q(k + (n - 1)) * UYt_q(l + (n - 1))
def evN_q(k: Nat, g: Nat) -> Nat:
    return mU_q(k + ps1(g // 3)) if g % 3 == 0 else 33000 - mU_q(k + ps1(g // 3)) if g % 3 == 1 else 16500
@table(73, rof_q(1, 192))
def Du_q(L: Nat, k: Nat) -> Nat:
    return sum(evN_q(ro_q(0, dI_q(1, k), dA_q(1, k)), dG(ls1(dI_q(1, k) % 64, dB_q(1, k)), L, t)) for t in range(2))
@table(192, 700)
def Usm_q(i: Nat, g: Nat) -> Nat:
    return sum(33000 * mU_q(ro_q(0, i, g) + j) for j in range(sz1(i % 64))) if actv_q(i) == 1 and g < sz1(i % 64) else 0
@table(192, 330, 73)
def Dsm_q(i: Nat, k: Nat, L: Nat) -> Nat:
    return sum(16500 * Du_q(L, ro_q(1, i, k) + j) for j in range(sz1(i % 64))) if k < nlow_q(i) else 0
def DtF_q(n: Nat, k: Nat, l: Nat, L: Nat) -> Nat:
    return sum(mU_q(k + j) * Du_q(L, l + j) + 544500000 for j in range(n)) + 553648128
@table(rof_q(1, 192), 73)
def Dt_q(k: Nat, L: Nat) -> Nat:
    return DtF_q(sz1(dI_q(1, k) % 64), ro_q(0, dI_q(1, k), dB_q(1, k)), ro_q(1, dI_q(1, k), dA_q(1, k)), L) - (Usm_q(dI_q(1, k), dB_q(1, k)) + Dsm_q(dI_q(1, k), dA_q(1, k), L))
def OtF_q(k: Nat, a: Nat, x: Nat) -> Nat:
    return sum(evN_q(k, oG(a, x, s, t)) for s in range(2) for t in range(2))
def Ot_q(k: Nat, x: Nat) -> Nat:
    return OtF_q(ro_q(0, dI_q(2, k), dB_q(2, k)), ls0(dI_q(2, k) % 64, dA_q(2, k)), x)
@table(rof_q(1, 192))
def Dsum_q(k: Nat) -> Nat:
    return sum(Dt_q(k, L) for L in range(73))
@table(2, mC() )
def Ssum_q(v: Nat, c: Nat) -> Nat:
    return sum(mS_q(v, c, x) for x in range(222))
def OtW_q(k: Nat, a: Nat, w: Nat) -> Nat:
    return pak(OtF_q(k, a, 2 * w), OtF_q(k, a, 2 * w + 1))
@table(rof_q(2, 192))
def Ork_q(k: Nat) -> Nat:
    return ro_q(0, dI_q(2, k), dB_q(2, k))
@table(rof_q(2, 192))
def Ora_q(k: Nat) -> Nat:
    return ls0(dI_q(2, k) % 64, dA_q(2, k))
@table(111 * rof_q(2, 192))
def OtP_q(z: Nat) -> Nat:
    return OtW_q(Ork_q(z // 111), Ora_q(z // 111), z % 111)
@table(rof_q(2, 192))
def Obad_q(k: Nat) -> Nat:
    return sum(1 if OtP_q(111 * k + w) == 0 else 0 for w in range(111))
@table(rof_q(2, 192))
def Onz_q(k: Nat) -> Nat:
    return sum(0 if OtP_q(111 * k + w) == 283467841602000 else 1 for w in range(111))
@table(rof_q(2, 192))
def Osum_q(k: Nat) -> Nat:
    return sum(psum(OtP_q(111 * k + w)) for w in range(111)) if Obad_q(k) == 0 else sum(Ot_q(k, x) for x in range(222))
@table(222 * mC())
def mSP_q(z: Nat) -> Nat:
    return pak(mS_q(z // 111 % 2, z // 111 // 2, 2 * (z % 111)), mS_q(z // 111 % 2, z // 111 // 2, 2 * (z % 111) + 1))
@table(2 * mC())
def Sbad_q(k: Nat) -> Nat:
    return sum(1 if mSP_q(111 * k + w) == 0 else 0 for w in range(111))
@table(36 * rof_q(1, 192))
def DtP_q(z: Nat) -> Nat:
    return pak(Dt_q(z // 36, 2 * (z % 36)), Dt_q(z // 36, 2 * (z % 36) + 1))
@table(rof_q(1, 192))
def Dbad_q(k: Nat) -> Nat:
    return sum(1 if DtP_q(36 * k + w) == 0 else 0 for w in range(36))
def F2f_q(k: Nat, L: Nat) -> Nat:
    return F2_q(k // mC() % 9, k // mC() // 9, k % mC(), L)
@table(324 * mC() * mC())
def F2P_q(z: Nat) -> Nat:
    return pak(F2f_q(z // 36, 2 * (z % 36)), F2f_q(z // 36, 2 * (z % 36) + 1))
@table(9 * mC() * mC())
def Fbad_q(k: Nat) -> Nat:
    return sum(1 if F2P_q(36 * k + w) == 0 else 0 for w in range(36))
def Odot_q(y: Nat, z: Nat) -> Nat:
    return sum(pdot(OtP_q(y + w), mSP_q(z + w)) for w in range(111))
def Ddot_q(y: Nat, z: Nat) -> Nat:
    return sum(pdot(DtP_q(y + w), F2P_q(z + w)) for w in range(36))
def OS_q(k: Nat, v: Nat, c: Nat) -> Nat:
    return ((66000 * Ssum_q(v, c) if Onz_q(k) == 0 else Odot_q(111 * k, 111 * (2 * c + v))) if Obad_q(k) == 0 and Sbad_q(2 * c + v) == 0 and v < 2
        else sum(Ot_q(k, x) * mS_q(v, c, x) for x in range(222)))
def DF_q(k: Nat, v: Nat, d: Nat, c: Nat) -> Nat:
    return (Ddot_q(36 * k, 36 * (mC() * (9 * d + v) + c)) + Dt_q(k, 72) * F2_q(v, d, c, 72) if Dbad_q(k) == 0 and Fbad_q(mC() * (9 * d + v) + c) == 0 and v < 9 and c < mC()
        else sum(Dt_q(k, L) * F2_q(v, d, c, L) for L in range(73)))
@table(9, mC(), mC())
def Fsum_q(v: Nat, d: Nat, c: Nat) -> Nat:
    return sum(F2_q(v, d, c, L) for L in range(73))
def CP0_q(k: Nat, v: Nat, c: Nat) -> Nat:
    return (OS_q(k, v, c) + 222 * 66000 * 16777216) * 32768
def CP1_q(k: Nat, v: Nat, d: Nat, c: Nat) -> Nat:
    return DF_q(k, v, d, c) + 73 * 553648128 * 134217728
def CP_q(i: Nat, e: Nat, g: Nat, c: Nat) -> Nat:
    return CP0_q(ro_q(2, i, e) + g, abk_q(i), c) if e < sz0(i % 64) else CP1_q(ro_q(1, i, eg_q(i, e - sz0(i % 64))) + g, lev_q(i), ec_q(i, e - sz0(i % 64)), c)
def CQ_q(i: Nat, e: Nat, g: Nat, c: Nat) -> Nat:
    return ((16777216 * Osum_q(ro_q(2, i, e) + g) + 66000 * Ssum_q(abk_q(i), c)) * 32768 if e < sz0(i % 64) else
        134217728 * Dsum_q(ro_q(1, i, eg_q(i, e - sz0(i % 64))) + g) + 553648128 * Fsum_q(lev_q(i), ec_q(i, e - sz0(i % 64)), c))
def Cm_q(i: Nat, e: Nat, g: Nat, c: Nat) -> Real:
    return (real(CP_q(i, e, g, c)) - CQ_q(i, e, g, c)) / 4503599627370496
def kk_q(i: Nat, c: Nat) -> Real:
    return kap_q(lev_q(i), c) / 16777216 + abk_q(i) * mK_q(c)
def dd_q(i: Nat, g: Nat, c: Nat) -> Real:
    return yv_q(i, g) + kk_q(i, c)
def flo_q(n: Nat, x: Real, lo: Nat) -> Nat:
    return lo if n == 0 else flo_q(n - 1, x, lo + 2 ** (n + 11) if lo + 2 ** (n + 11) < x else lo)
def isE_q(i: Nat, g: Nat, c: Nat) -> Nat:
    return sum(1 if eg_q(i, e) == g and ec_q(i, e) == c else 0 for e in range(nE_q(i)))
@table(192, 700, mC())
def dvs_q(i: Nat, g: Nat, c: Nat) -> Nat:
    return flo_q(24, un_q(i) * 4503599627370496 * sqrt(dd_q(i, g, c)), 1) if actv_q(i) == 1 and g < sz1(i % 64) and isE_q(i, g, c) == 0 else 68719476736
def wt_q(i: Nat, g: Nat, c: Nat) -> Real:
    return un_q(i) * 4503599627370496 / dvs_q(i, g, c)
def CtF_q(i: Nat, e: Nat, g: Nat, c: Nat) -> Nat:
    return (CP_q(i, e, g, c) + 8388608 * dvs_q(i, g, c) - CQ_q(i, e, g, c)) // dvs_q(i, g, c)
def CtW_q(i: Nat, e: Nat, g: Nat, w: Nat) -> Nat:
    return pak(CtF_q(i, e, g, 2 * w), CtF_q(i, e, g, 2 * w + 1))
@table(rof_q(3, 192))
def Cre_q(k: Nat) -> Nat:
    return dA_q(3, k)
@table(rof_q(3, 192))
def Crg_q(k: Nat) -> Nat:
    return dB_q(3, k)
def CtV_q(k: Nat, w: Nat) -> Nat:
    return CtW_q(dI_q(3, k), Cre_q(k), Crg_q(k), w)
@table((hA + hB) * rof_q(3, 192))
def CtP_q(z: Nat) -> Nat:
    return CtV_q(z // (hA + hB), z % (hA + hB))
def Cun_q(z: Nat, c: Nat) -> Nat:
    return unpak(CtP_q(z + c // 2), c % 2)
def Ct_q(k: Nat, c: Nat) -> Nat:
    return Cun_q((hA + hB) * k, c)
def Cseg_q(z: Nat, n: Nat) -> Nat:
    return 2 * sum(psum(CtP_q(z + w)) for w in range(n)) + (0 if sum(0 if CtP_q(z + w) == 36028797027352576 else 1 for w in range(n)) == 0 else 1)
@table(rof_q(3, 192))
def CsA_q(k: Nat) -> Nat:
    return Cseg_q((hA + hB) * k, hA)
@table(rof_q(3, 192))
def CsB_q(k: Nat) -> Nat:
    return Cseg_q((hA + hB) * k + hA, hB)
def Cdot_q(s: Nat, t: Nat, y: Nat, z: Nat, n: Nat) -> Nat:
    return 8388608 * (t // 2) if s % 2 == 0 else 8388608 * (s // 2) if t % 2 == 0 else sum(pdot(CtP_q(y + w), CtP_q(z + w)) for w in range(n))
def Crow_q(k: Nat, l: Nat) -> Nat:
    return Cdot_q(CsA_q(k), CsA_q(l), (hA + hB) * k, (hA + hB) * l, hA) + Cdot_q(CsB_q(k), CsB_q(l), (hA + hB) * k + hA, (hA + hB) * l + hA, hB)
def Crows_q(k: Nat, l: Nat, n: Nat) -> Nat:
    return sum(Crow_q(k + g, l + g) for g in range(n))
def Crs_q(k: Nat) -> Nat:
    return sum(Ct_q(k, c) for c in range(mC()))
@table(192, 3000)
def Csum_q(i: Nat, e: Nat) -> Nat:
    return sum(Crs_q(ro_q(3, i, e) + g) for g in range(sz1(i % 64))) if actv_q(i) == 1 and e < ne_q(i) else 0
def CG_q(i: Nat, e: Nat, f: Nat) -> Real:
    return (real(Crows_q(ro_q(3, i, e), ro_q(3, i, f), sz1(i % 64))) - 8388608 * (real(Csum_q(i, e)) + Csum_q(i, f))
        + real(sz1(i % 64)) * mC() * 70368744177664)
def MEE_q(i: Nat, e: Nat, f: Nat) -> Real:
    return ((Zm_q(i, e, f) if e < sz0(i % 64) else 0) if f < sz0(i % 64) else
        (real(2) if e < sz0(i % 64) else tht_q(i, e) * (2 - tht_q(i, f))) * Cm_q(i, e, eg_q(i, f - sz0(i % 64)), ec_q(i, f - sz0(i % 64))) + (dd_q(i, eg_q(i, f - sz0(i % 64)), ec_q(i, f - sz0(i % 64))) if e == f else 0))
assert all(0 < mK_q(c) for c in range(mC()))
assert all(lev_q(ix4(i0, i1, i2, i3)) < 9 and 0 < un_q(ix4(i0, i1, i2, i3)) and nlow_q(ix4(i0, i1, i2, i3)) <= sz1(ix4(i0, i1, i2, i3) % 64)
    and all(dI_q(t, ro_q(t, ix4(i0, i1, i2, i3), a) + g) == ix4(i0, i1, i2, i3) for t in range(4) for a in range(rcn_q(t, ix4(i0, i1, i2, i3))) for g in range(sz1(ix4(i0, i1, i2, i3) % 64)))
    and all(mU_q(ro_q(0, ix4(i0, i1, i2, i3), g) + j) <= 33000 for g in range(sz1(ix4(i0, i1, i2, i3) % 64)) for j in range(sz1(ix4(i0, i1, i2, i3) % 64)))
    and all(0 < Dt_q(ro_q(1, ix4(i0, i1, i2, i3), h) + g, L) for h in range(nlow_q(ix4(i0, i1, i2, i3))) for g in range(sz1(ix4(i0, i1, i2, i3) % 64)) for L in range(73))
    and all(0 < Ct_q(ro_q(3, ix4(i0, i1, i2, i3), e) + g, c) for e in range(ne_q(ix4(i0, i1, i2, i3))) for g in range(sz1(ix4(i0, i1, i2, i3) % 64)) for c in range(mC()))
    and all(eg_q(ix4(i0, i1, i2, i3), e) < nlow_q(ix4(i0, i1, i2, i3)) and ec_q(ix4(i0, i1, i2, i3), e) < mC() and all(eg_q(ix4(i0, i1, i2, i3), e) != eg_q(ix4(i0, i1, i2, i3), f) or ec_q(ix4(i0, i1, i2, i3), e) != ec_q(ix4(i0, i1, i2, i3), f) or e == f for f in range(nE_q(ix4(i0, i1, i2, i3)))) for e in range(nE_q(ix4(i0, i1, i2, i3))))
    and all(isE_q(ix4(i0, i1, i2, i3), g, c) != 0 or 1 <= wt_q(ix4(i0, i1, i2, i3), g, c) ** 2 * dd_q(ix4(i0, i1, i2, i3), g, c) for g in range(sz1(ix4(i0, i1, i2, i3) % 64)) for c in range(mC()))
    and psd(sz0(ix4(i0, i1, i2, i3) % 64), lambda a, b: Yl_q(ix4(i0, i1, i2, i3), a, b))
    and psd(sz1(ix4(i0, i1, i2, i3) % 64), lambda g, h: rUU_q(ro_q(0, ix4(i0, i1, i2, i3), g), ro_q(0, ix4(i0, i1, i2, i3), h), sz1(ix4(i0, i1, i2, i3) % 64)) - (real(1) if g == h else 0))
    and psd(sz1(ix4(i0, i1, i2, i3) % 64), lambda g, h: rUYU_q(ro_q(0, ix4(i0, i1, i2, i3), g), ro_q(0, ix4(i0, i1, i2, i3), h), sz1(ix4(i0, i1, i2, i3) % 64)) - (yv_q(ix4(i0, i1, i2, i3), g) if g == h else 0))
    for i0 in range(6) for i1 in range(4) for i2 in range(4) for i3 in range(2) for o in range(actv_q(ix4(i0, i1, i2, i3))))
assert all(psd(ne_q(ix4(i0, i1, i2, i3)), lambda e, f: MEE_q(ix4(i0, i1, i2, i3), e, f) + sum(zz_q(k, e) * zz_q(k, f) for k in range(abk_q(ix4(i0, i1, i2, i3)) * 99))
    - tht_q(ix4(i0, i1, i2, i3), e) * (257 / 256 * un_q(ix4(i0, i1, i2, i3)) ** 2 * (0 if e < f else (real(1) if e == f else 2) * CG_q(ix4(i0, i1, i2, i3), e, f)) + (257 * un_q(ix4(i0, i1, i2, i3)) ** 2 * (sz1(ix4(i0, i1, i2, i3) % 64) * mC()) * ne_q(ix4(i0, i1, i2, i3)) if e == f else 0)) * tht_q(ix4(i0, i1, i2, i3), f))
    for i0 in range(6) for i1 in range(4) for i2 in range(4) for i3 in range(2) for o in range(actv_q(ix4(i0, i1, i2, i3))))
assert mC() == 2 * hA + 2 * hB

def xn(p: Nat) -> Nat: ...
def xs(p: Nat, i: Nat) -> Nat: ...
def xl(p: Nat, i: Nat, k: Nat) -> Nat: ...
def xnS() -> Nat: ...
def xnF() -> Nat: ...
def xa(s: Nat) -> Real: ...
def xc(s: Nat) -> Nat: ...
def xo(s: Nat) -> Nat: ...
def xd(s: Nat) -> Nat: ...
def xfs(f: Nat) -> Nat: ...
def okap() -> Real: ...
def odl() -> Real: ...
def oeta(A: Nat) -> Real: ...
def xlab(p: Nat, i: Nat) -> Nat: ...
def xLd(b: Nat, A: Nat, p: Nat, k: Nat, i: Nat) -> Nat: ...
def xLr(A: Nat, p: Nat, k: Nat) -> Real: ...
def xLc(A: Nat, p: Nat, i: Nat) -> Real: ...
def xV(A: Nat, p: Nat, k: Nat, i: Nat) -> Real: ...
def xLa(p: Nat, a: Nat, b: Nat) -> Real: ...
def bsz(p: Nat) -> Nat: ...
def bls(p: Nat, i: Nat) -> Nat: ...
def bps(i: Nat) -> Nat: ...
def msz(p: Nat) -> Nat: ...
def mls(p: Nat, i: Nat) -> Nat: ...
def xe(A: Nat, m: Nat) -> Real:
    return pa(A, m) if m < 13 else pa(4 + A, m - 13)
def xKf(a: Real, A: Real, b: Real, B: Real, c: Real, C: Real) -> Real:
    return exp(-(a * b * (A - B) ** 2 + a * c * (A - C) ** 2 + b * c * (B - C) ** 2) / (a + b + c)) * sqrt(pi / (a + b + c))
def xmf(a: Real, A: Real, b: Real, B: Real, c: Real, C: Real, n: Nat) -> Real:
    return hrec(n, 0, (a * A + b * B + c * C) / (a + b + c) - B, 1 / (2 * (a + b + c)), 1, 1)
@table(3, 3, xnS(), xnS(), 13 + pn(4))
def xK(A: Nat, k: Nat, s: Nat, t: Nat, m: Nat) -> Real:
    return xKf(xe(A, m), ncX(A, k), xa(s), ncX(xc(s), k), xa(t), ncX(xc(t), k))
@table(3, 3, xnS(), xnS(), 13 + pn(4), 15)
def xmo(A: Nat, k: Nat, s: Nat, t: Nat, m: Nat, n: Nat) -> Real:
    return xmf(xe(A, m), ncX(A, k), xa(s), ncX(xc(s), k), xa(t), ncX(xc(t), k), n) if n <= xd(s) + xd(t) else 0
@table(3, 3, 3, 8, 8)
def xbi(k: Nat, s: Nat, t: Nat, l: Nat, n: Nat) -> Real:
    return choose(l, n) * (ncX(s, k) - ncX(t, k)) ** (l - n)
def X1f(A: Nat, k: Nat, s: Nat, i: Nat, t: Nat, j: Nat, m: Nat) -> Real:
    return xK(A, k, s, t, m) * sum(xbi(k, xc(s), xc(t), j, n) * xmo(A, k, s, t, m, i + n) for n in range(j + 1))
@table(3, 3, xnF(), xnF(), 13 + pn(4))
def X1(A: Nat, k: Nat, f: Nat, g: Nat, m: Nat) -> Real:
    return X1f(A, k, xfs(f), f - xo(xfs(f)), xfs(g), g - xo(xfs(g)), m)
def xnl(p: Nat, i: Nat, u: Nat, k: Nat) -> Nat:
    return xl(p, i, k) + 2 if u == k + 1 else xl(p, i, k) - 2 if u == k + 4 else xl(p, i, k)
@table(2, xn(0), 7, 3)
def xf(p: Nat, i: Nat, u: Nat, k: Nat) -> Nat:
    return xo(xs(p, i)) + xnl(p, i, u, k)
@table(2, 2, xn(0), 7)
def xcf(v: Nat, p: Nat, i: Nat, u: Nat) -> Real:
    return (1 if v == 0 else okap() + xa(xs(p, i)) * (2 * (real(xl(p, i, 0)) + xl(p, i, 1) + xl(p, i, 2)) + 3) if u == 0 else
        -2 * xa(xs(p, i)) ** 2 if u < 4 else -real(xl(p, i, u - 4)) * (real(xl(p, i, u - 4)) - 1) / 2)
def X3(A: Nat, p: Nat, i: Nat, u: Nat, q: Nat, j: Nat, w: Nat, m: Nat) -> Real:
    return X1(A, 0, xf(p, i, u, 0), xf(q, j, w, 0), m) * X1(A, 1, xf(p, i, u, 1), xf(q, j, w, 1), m) * X1(A, 2, xf(p, i, u, 2), xf(q, j, w, 2), m)
def xG(t: Nat, A: Nat, p: Nat, i: Nat, u: Nat, q: Nat, j: Nat, w: Nat) -> Real:
    return X3(A, p, i, u, q, j, w, 12) if t == 3 else sum(pdc(4 * t + A, m) * X3(A, p, i, u, q, j, w, 13 * min(t, 1) + m) for m in range(pn(4 * t + A)))
def xMat(t: Nat, A: Nat, v: Nat, p: Nat, i: Nat, v2: Nat, q: Nat, j: Nat) -> Real:
    return sum(0 if 4 <= u and xl(p, i, u - 4) < 2 or 4 <= w and xl(q, j, w - 4) < 2 else xcf(v, p, i, u) * xG(t, A, p, i, u, q, j, w) * xcf(v2, q, j, w)
        for u in range(1 + 6 * v) for w in range(1 + 6 * v2))
@table(2, xn(0), xn(0))
def xS(p: Nat, i: Nat, j: Nat) -> Real:
    return xMat(3, 0, 0, p, i, 0, p, j)
@table(2, xn(0), xn(0))
def xN(p: Nat, i: Nat, j: Nat) -> Real:
    return xMat(3, 0, 1, p, i, 0, p, j)
@table(3, 2, xn(0), xn(0))
def xU(A: Nat, p: Nat, i: Nat, j: Nat) -> Real:
    return xMat(0, A, 0, p, i, 0, p, j) + ncZ(A) * (xMat(2, A, 0, p, i, 0, p, j) + 8 * pyd(A) * xN(p, i, j))
@table(3, 2, xn(0), xn(0))
def xO1(A: Nat, p: Nat, j: Nat, i: Nat) -> Real:
    return xMat(1, A, 1, p, i, 0, p, j) if i < xn(p) and j < xn(p) else 0
@table(3, 2, xn(0), xn(0))
def xO2(A: Nat, p: Nat, j: Nat, i: Nat) -> Real:
    return (0 if i < j else (real(1) if i == j else 2) * xMat(1, A, 1, p, i, 1, p, j)) if i < xn(p) else 0
@table(3, 2, xn(0), xn(0))
def xL(A: Nat, p: Nat, k: Nat, i: Nat) -> Real:
    return xLr(A, p, k) * xLc(A, p, i) * (1 - 2 * real(xLd(0, A, p, k, i) % 2)) * (sum(xLd(b, A, p, k, i) * 256 ** b for b in range(7)) // 2) if i < k + 1 else 0
@table(3, 2, xn(0), xn(0))
def xLN(A: Nat, p: Nat, j: Nat, k: Nat) -> Real:
    return sum(xL(A, p, k, i) * xN(p, i, j) for i in range(k + 1)) if k < xn(p) and j < xn(p) else 0
@table(3, 2, xn(0), xn(0))
def xLO(A: Nat, p: Nat, j: Nat, k: Nat) -> Real:
    return sum(xL(A, p, k, i) * xO1(A, p, j, i) for i in range(k + 1)) if k < xn(p) and j < xn(p) else 0
@table(3, 2, xn(0), xn(0))
def xL2(A: Nat, p: Nat, k: Nat, j: Nat) -> Real:
    return sum(xL(A, p, k, j + i) * xO2(A, p, j, j + i) for i in range(k + 1 - j)) if k < xn(p) else 0
def xRcc(A: Nat, p: Nat, i: Nat, j: Nat) -> Real:
    return xU(A, p, i, j) - (0 if i < j else (real(1) if i == j else 2) * sum(xLN(A, p, i, k) * xLN(A, p, j, k) for k in range(xn(p))))
def xRcw(A: Nat, p: Nat, i: Nat, j: Nat) -> Real:
    return xS(p, i, j) - sum(xLN(A, p, i, k) * xLO(A, p, j, k) for k in range(xn(p)))
def xRww(A: Nat, p: Nat, i: Nat, j: Nat) -> Real:
    return xMat(1, A, 0, p, i, 0, p, j) - (0 if i < j else (real(1) if i == j else 2) * sum(xLO(A, p, i, k) * xLO(A, p, j, k) for k in range(xn(p))))
@table(3, 3, 2, xn(0), xn(0))
def xR(t: Nat, A: Nat, p: Nat, i: Nat, j: Nat) -> Real:
    return (xRcc(A, p, i, j) if t == 0 else xRcw(A, p, i, j) if t == 1 else xRww(A, p, i, j)) if i < xn(p) and j < xn(p) else 0
def okp(A: Nat) -> Real:
    return okA(A) - oth(A) * okap()
@table(3, 2, xn(0), xn(0))
def xKc(A: Nat, p: Nat, i: Nat, j: Nat) -> Real:
    return xU(A, p, i, j) - oth(A) * xN(p, i, j) - okp(A) * xS(p, i, j) - 1 / oeta(A) * (xR(0, A, p, i, j) - 2 * okp(A) * xR(1, A, p, i, j) + okp(A) ** 2 * xR(2, A, p, i, j))
@table(3, 2, rn(0), xn(0))
def xKV(A: Nat, p: Nat, k: Nat, i: Nat) -> Real:
    return sum(xKc(A, p, i, j) * xV(A, p, k, j) for j in range(xn(p)))
@table(2, xn(0) + msz(0), msz(0))
def xBm(p: Nat, e: Nat, a: Nat) -> Real:
    return -sum(bU(mls(p, a), bls(p, i)) * xS(p, i, e) for i in range(bsz(p))) if e < xn(p) else (real(1) if e == xn(p) + a else 0)
@table(2, xn(0) + msz(0), msz(0))
def xLm(p: Nat, e: Nat, a: Nat) -> Real:
    return sum(xLa(p, a, b) * xBm(p, e, b) for b in range(msz(p))) + (bhs(p, a, e - xn(p)) if xn(p) <= e and e < xn(p) + msz(p) else 0)
@table(2, xn(0) + msz(0), bsz(0))
def xWm(p: Nat, e: Nat, i: Nat) -> Real:
    return sum(xLm(p, e, a) * bU(mls(p, a), bls(p, i)) for a in range(msz(p)))
@table(2, xn(0) + msz(0), bsz(0))
def xT(p: Nat, e: Nat, j: Nat) -> Real:
    return (2 * xR(1, xlab(p, j), p, e, j) if e < xn(p) else 0) + sum(xWm(p, e, i) * xR(2, xlab(p, j), p, i, j) if xlab(p, i) == xlab(p, j) else 0 for i in range(bsz(p)))
assert all(pn(8 + A) == pn(4 + A) and all(pa(8 + A, m) == pa(4 + A, m) for m in range(pn(4 + A))) for A in range(3))
assert all(0 < xa(xs(p, i)) and xl(p, i, 2) % 2 == p and all(xfs(xf(p, i, u, k)) == xs(p, i) and xnl(p, i, u, k) <= xd(xs(p, i)) for u in range(7) for k in range(3)) for p in range(2) for i in range(xn(p)))
assert (all(bpar(a) < 64 and bps(a) < bsz(bpar(a)) and bls(bpar(a), bps(a)) == a for a in range(bM())) and all(
    bls(b, i) < bM() and bpar(bls(b, i)) == b and bps(bls(b, i)) == i for b in range(64) for i in range(bsz(b))))
assert (all(bpc(a) < 64 and mps(a) < msz(bpc(a)) and mls(bpc(a), mps(a)) == a for a in range(bM())) and all(
    mls(b, i) < bM() and bpc(mls(b, i)) == b and mps(mls(b, i)) == i for b in range(64) for i in range(msz(b))))
assert all(bpc(a) < 2 and all(bpar(i) == bpc(a) or bU(a, i) == 0 for i in range(bM())) for a in range(bM()))
assert all(bsz(p) <= xn(p) and all(xlab(p, i) < 3 and xa(xs(p, i)) == bsa(bfs(bpf(bls(p, i), 0))) and xc(xs(p, i)) == bsc(bfs(bpf(bls(p, i), 0)))
    and all(xl(p, i, k) == bfl(bpf(bls(p, i), k)) for k in range(3)) for i in range(bsz(p))) for p in range(2))
assert (0 <= okap() and 0 < odl() and all(0 < oeta(A) and oeta(A) < 1 for A in range(3)) and sum((1 + odl()) / (1 - oeta(A)) * oth(A) for A in range(3)) <= 1
    and sum((1 + odl()) / (1 - oeta(A)) * okA(A) for A in range(3)) <= okap())
assert all(psd(xn(p), lambda i, j: xN(p, i, j) - (0.00000000000000000000000000000000000000001 if i == j else 0)) for p in range(2))
assert all(psd(xn(p), lambda k, l: (real(1) if k == l else 0) - sum(xL2(A, p, k, j) * xL(A, p, l, j) for j in range(min(k, l) + 1))) for A in range(3) for p in range(2))
assert all(psd(rn(A), lambda k, l: sum(xV(A, p, k, i) * xKV(A, p, l, i) for p in range(2) for i in range(xn(p))) - (0.000001 if k == l else 0)) for A in range(3))
assert all(psd(xn(p) + msz(p), lambda e, f: ((xN(p, e, f) - sum(xU(A, p, e, f) + 1 / odl() * xR(0, A, p, e, f) for A in range(3)) if f < xn(p) else 0) if e < xn(p) else
    (0 if f < xn(p) else -bhs(p, e - xn(p), f - xn(p)))) + 2 * sum(xLm(p, e, a) * xBm(p, f, a) for a in range(msz(p)))
    - 1 / odl() * sum(xT(p, e, j) * xWm(p, f, j) for j in range(bsz(p)))) for p in range(2))

def Elo() -> Real: ...
def Eqt() -> Real: ...
kself = sum(kcf(i, 0) for i in range(6)) / 2
Econ = (sum(ncZ(a) * ncZ(b) / sqrt(sum((ncX(a, k) - ncX(b, k)) ** 2 for k in range(3))) for a in range(3) for b in range(a))
    - sum(rq(a, j) * sum(kcf(i, rwd(a, j) + rwd(b, l)) * exp(-(1 / (kw(i) + (rwd(a, j) + rwd(b, l)))) * sum((ncX(a, k) - ncX(b, k)) ** 2 for k in range(3))) for i in range(6)) * rq(b, l)
    for a in range(3) for j in range(2) for b in range(3) for l in range(2)) / 2)
def Ezero(n: Nat) -> Real:
    return Econ - n * (kself + okap() - sum(pcs(a) for a in range(3))) - sum(i * pcs(3) for i in range(n))
assert bnG() == pn(7) and all(bga(m) == pa(7, m) and bgd(m) == pdc(7, m) for m in range(bnG()))
assert (Elo() - Ezero(9) + scst() <= min(2 * sh0() + 2 * sX0() + cE(0), min(sh0() + cE(2), cE(2)))
    and Eqt() - Ezero(8) + scst_q() <= min(2 * sh0_q() + 2 * sX0_q() + cE_q(1), min(sh0_q() + cE_q(2), cE_q(2))))
assert (cNu(0) == 4 and cNd(0) == 3 and cNt(0) == 7 and cNu(2) == 5 and cNd(2) == 4 and cNt(2) == 9
    and cNu_q(1) == 7 and cNd_q(1) == 1 and cNt_q(1) == 6 and cNu_q(2) == 8 and cNd_q(2) == 2 and cNt_q(2) == 8)

assert Elo() <= 0 and -0.385421 <= Eqt() - Eup() and Eup() - Elo() <= 1.180421
```

The certificate's arrays, by value or by size: kw = [944466.0976348321, 65501.98366296572, 10260.710223865019, 1857.097323296334, 305.4415084292821, 49.590230300584075]; kA = [2170141.289668279, 74612.05452859821, 9800.912971088192, 1755.8132868540329, 314.82726754524936, 49.88169562120107]; rq = [[5.6, 0.0], [0.42, 0.58], [2.0, 0.0]]; rwd = [[0.72, 0.0], [0.4, 20.0], [0.8, 0.0]]; pcs = [0.003, 0.008, 0.016, 0.001]; pnd = [0, 0, 0, 0, 48, 38, 41, 12, 48, 38, 41, 23, 64]; pdd: 13 × 64; pad: 13 × 64; pyd = [1e-08, 5e-08, 3e-08, 3e-07]; oth = [0.5898349294685814, 0.09285486265351843, 0.15370955871700126]; okA = [0.0703, 0.0108, 0.0202]; bnS = 24; bnF = 69; bM = 279; bnG = 12; bsa: 24; bsc = [0, 0, 0, 0, 0, 0, 0, 0, 0, 2, 2, 2, 2, 2, 1, 1, 1, 1, 2, 0, 0, 0, 0, 2]; bsl = [0, 1, 3, 2, 2, 3, 4, 3, 4, 0, 1, 2, 2, 2, 0, 1, 2, 1, 2, 4, 4, 2, 0, 0]; bfs: 69; bfl: 69; bpf: 279 × 3; bga: 12; bgd: 12; bC0: 279 × 279; bpc: 280; msz: 64; mls: 2 × 183; mps: 279; bsz: 64; bls: 2 × 183; bps: 279; bhd: 2 × 183 × 183; sz0: 64; sz1: 64; ls0: 64 × 400; ls1: 64 × 625; ps0: 4096; ps1: 8192; mC = 124; mhA = 38; xnS = 50; xnF = 257; xa: 50; xc: 50; xd: 50; xo: 51; xfs: 257; okap = 0.122; odl = 0.17171938755765695; oeta = [0.015100000000000113, 0.025150000000000117, 0.03520000000000012]; xn = [444, 264]; xs: 2 × 444; xl: 2 × 444 × 3; xlab: 2 × 444; xLd: 7 × 3 × 2 × 444 × 444; xLr: 3 × 2 × 444; xLc: 3 × 2 × 444; xV: 3 × 2 × 96 × 444; xLa: 2 × 183 × 183; bKx = [5556, 3639]; bnl = 56; bnc = 196; bK = [9216, 5803]; bli: 2 × 9216; blj: 2 × 9216; bix: 279 × 279; bnr: 279; bxd: 49 × 5556; xsz: 64; xls: 2 × 541; xps: 917; bZd: 2 × 868 × 917; jsz: 64; jls: 2 × 1163; jps: 1911; sWd: 273; sRd: 273 × 7; sR2: 273 × 7; sTd: 273 × 7 × 7 × 7; smu = [2.9, 0.0, 0.15, 0.0, 0.0, 0.0, 0.0]; ….

The calls to `show` printed:

```text
[8.408851565275430575229028e-11 +/- 1.61e-30]
[8.440624227211712855000513e-11 +/- 1.61e-30]
[1.477241140142284260660527e-12 +/- 9.30e-34]
[3.373487827451525840396638e-11 +/- 4.18e-33]
[39.71928886173859276533790 +/- 3.84e-24]
[-0.0002814656132986609148088025 +/- 1.61e-23]
[8.408678967544101212759102e-11 +/- 1.61e-30]
[8.449831132658834976486386e-11 +/- 1.62e-30]
[3.680862435428167509112306e-12 +/- 1.08e-33]
[3.396104491937479001296856e-11 +/- 4.65e-33]
[40.13908225851910256307044 +/- 1.14e-24]
[-0.0002688649582079919081254532 +/- 1.62e-23]
96.00000000000000000000000
55.00000000000000000000000
55.00000000000000000000000
[-7.558396263641400911034672e-5 +/- 7.31e-27]
```

## Proof

Comments that start with `-->` or `/->` are Lean's own output: what is new in the first goal and its hypotheses before the next tactic, apart from very long entries. In them, … is a subterm that hasn't changed since that goal or hypothesis was last shown.

```lean
-- Left out here: 1428 repetitive declarations (Config, unit, unitOf, …, sz).
section
noncomputable section
namespace Ry
open Finset QM Numerics
theorem snn {n : ℕ} {f : ℕ → ℝ} (h : ∀ i < n, 0 ≤ f i) :
    0 ≤ ∑ i ∈ range n, f i := sum_nonneg fun i hi => h i (mem_range.1 hi)
theorem s2 {M : Type*} [AddCommMonoid M] (f : ℕ → M) : ∑ i ∈ range 2, f i = f 0 + f 1 := by
  simp [sum_range_succ]
theorem s3 {M : Type*} [AddCommMonoid M] (f : ℕ → M) : ∑ i ∈ range 3, f i = f 0 + f 1 + f 2 := by
  simp [sum_range_succ]
theorem smul' (n m : ℕ) (f : ℕ → ℝ) : ∑ x ∈ range (n * m), f x = ∑ i ∈ range n, ∑ j ∈ range m, f (m * i + j) := by
  rw [← sum_range_div_mod n m fun i j => f (m * i + j)]; simp only [Nat.div_add_mod]
theorem dv' {m j : ℕ} (h : j < m) (i : ℕ) : (m * i + j) / m = i := by
  rw [Nat.mul_add_div (by omega), Nat.div_eq_of_lt h]; rfl
theorem md' {m j : ℕ} (h : j < m) (i : ℕ) : (m * i + j) % m = j := by
  rw [Nat.mul_add_mod, Nat.mod_eq_of_lt h]
theorem scut {n m : ℕ} (h : m ≤ n) (f : ℕ → ℝ) : ∑ i ∈ range n, (if i < m then f i else 0) = ∑ i ∈ range m, f i := by
  rw [← sum_filter]; congr 1; ext i; simp; omega
theorem scut' {n m : ℕ} (h : m ≤ n) {f : ℕ → ℝ} (h0 : ∀ i < n, m ≤ i → f i = 0) :
    ∑ i ∈ range n, f i = ∑ i ∈ range m, f i := by
  rw [← scut h]; exact sc fun i hi => by split; rfl; exact h0 i hi (by omega)
theorem sdl {n k : ℕ} (h : k < n) (f : ℕ → ℝ) : ∑ i ∈ range n, (if k = i then f i else 0) = f k := by simp [h]
theorem sdl' {n k : ℕ} (h : k < n) (f : ℕ → ℝ) : ∑ i ∈ range n, (if i = k then f i else 0) = f k := by simp [h]

/-- Moves the outermost sum inside the next two. -/
theorem sin2 {α β γ M : Type*} [AddCommMonoid M] (s : Finset α) (t : Finset β) (u : Finset γ) (f : α → β → γ → M) :
    ∑ a ∈ s, ∑ b ∈ t, ∑ c ∈ u, f a b c = ∑ b ∈ t, ∑ c ∈ u, ∑ a ∈ s, f a b c := by
  rw [sum_comm]; exact sum_congr rfl fun _ _ => sum_comm
theorem sin3 {α β γ δ M : Type*} [AddCommMonoid M] (s : Finset α) (t : Finset β) (u : Finset γ) (v : Finset δ) (f : α → β → γ → δ → M) :
    ∑ a ∈ s, ∑ b ∈ t, ∑ c ∈ u, ∑ d ∈ v, f a b c d = ∑ b ∈ t, ∑ c ∈ u, ∑ d ∈ v, ∑ a ∈ s, f a b c d := by
  rw [sum_comm]; exact sum_congr rfl fun _ _ => sin2 ..
theorem sin4 {α β γ δ ε M : Type*} [AddCommMonoid M] (s : Finset α) (t : Finset β) (u : Finset γ) (v : Finset δ) (w : Finset ε) (f : α → β → γ → δ → ε → M) :
    ∑ a ∈ s, ∑ b ∈ t, ∑ c ∈ u, ∑ d ∈ v, ∑ e ∈ w, f a b c d e = ∑ b ∈ t, ∑ c ∈ u, ∑ d ∈ v, ∑ e ∈ w, ∑ a ∈ s, f a b c d e := by
  rw [sum_comm]; exact sum_congr rfl fun _ _ => sin3 ..

theorem pk_trace {n : ℕ} {A K K' : ℕ → ℕ → ℝ} (hA : psd n A) (hK : PosKernel K)
    (h : ∀ i < n, ∀ j < n, K i j = K' i j) : 0 ≤ ∑ i ∈ range n, ∑ j ∈ range n, A i j * K' i j :=
  (psd_trace hA (fun x => hK.sum_nonneg (range n) x id) fun i _ j _ => hK.symm i j).trans_eq
    (sc fun i hi => sc fun j hj => by rw [← h i hi j hj]; /-> ⊢ A i j * K (id i) (id j) = A i j * K i j -/ rfl)

/-- A symmetric matrix, folded onto its lower triangle. -/
theorem quad_tri {n : ℕ} {G : ℕ → ℕ → ℝ} (h : ∀ i < n, ∀ j < n, G i j = G j i) (x : ℕ → ℝ) :
    quad n (fun i j => if i < j then 0 else (if i = j then 1 else 2) * G i j) x = quad n G x := …  -- left out, as it's proved elsewhere

theorem quad_gram {ι : Type*} (n : ℕ) (s : Finset ι) (L : ι → ℕ → ℝ) (x : ℕ → ℝ) :
    quad n (fun i j => ∑ k ∈ s, L k i * L k j) x = ∑ k ∈ s, (∑ i ∈ range n, L k i * x i) ^ 2 := by
  rw [quad_sum]; /-> ⊢ ∑ a ∈ s, quad n (fun i j => L a i * L a j) x = ∑ k ∈ s, (∑ i ∈ range n, L k i * x i) ^ 2 -/ simp only [quad_outer, sq]

theorem ssum {f g : ℕ → ℝ} (h0 : f 0 = 0) (h : ∀ n, f (n + 1) = f n + g n) (n : ℕ) : f n = ∑ i ∈ range n, g i := by
  induction n with
  --> ⊢ f 0 = ∑ i ∈ range 0, g i
  | zero => simpa
  --> ih : f n = ∑ i ∈ range n, g i  ⊢ f (n + 1) = ∑ i ∈ range (n + 1), g i
  | succ n ih => rw [h, ih, sum_range_succ]

theorem sdot (n : ℕ) (a b : ℕ → ℝ) (A B : ℝ) : ∑ i ∈ range n, (a i - A) * (b i - B) =
    ∑ i ∈ range n, a i * b i + n * A * B - (B * ∑ i ∈ range n, a i + A * ∑ i ∈ range n, b i) := by
  induction n with
  | zero => simp
  | succ n ih => simp only [sum_range_succ, ih]; push_cast; ring

theorem csub {a b : ℕ} (h : 0 < a - b) : ((a - b : ℕ) : ℝ) = a - b := Nat.cast_sub (by omega)

/-- A square matrix with trivial kernel is onto. -/
theorem onto {n : ℕ} (U : ℕ → ℕ → ℝ) (h : ∀ z : ℕ → ℝ, (∀ j < n, ∑ g ∈ range n, z g * U g j = 0) → ∀ g < n, z g = 0) :
    ∃ V : ℕ → ℕ → ℝ, ∀ x : ℕ → ℝ, ∀ j < n, ∑ g ∈ range n, (∑ k ∈ range n, x k * V k g) * U g j = x j := by
  let A : Matrix (Fin n) (Fin n) ℝ := .of fun i j => U i j
  have : IsUnit A := Matrix.vecMul_injective_iff_isUnit.1 <| (injective_iff_map_eq_zero A.vecMulLinear).2 fun z hz => by
    --> z : Fin n → ℝ;  hz : A.vecMulLinear z = 0  ⊢ z = 0
    funext g
    --> g : Fin n  ⊢ z g = 0 g
    simpa using h (fun i => if h : i < n then z ⟨i, h⟩ else 0) (fun j hj => by
      --> j : ℕ;  hj : j < n  ⊢ ∑ g ∈ range n, (if h : g < n then z ⟨g, h⟩ else 0) * U g j = 0
      simpa [sum_range, Matrix.vecMul, dotProduct, A] using congrFun hz ⟨j, hj⟩) g g.2
  obtain ⟨B, hB⟩ := this.exists_left_inv
  --> B : Matrix (Fin n) (Fin n) ℝ;  hB : B * A = 1
  refine ⟨fun i j => if h : i < n ∧ j < n then B ⟨i, h.1⟩ ⟨j, h.2⟩ else 0, fun x j hj => ?_⟩
  --> x : ℕ → ℝ;  j : ℕ;  hj : j < n
  --> ⊢ ∑ g ∈ range n, (∑ k ∈ range n, x k * (fun i j => if h : i < n ∧ j < n then B ⟨i, ⋯⟩ ⟨j, ⋯⟩ else 0) k g) * U g j = x j
  have : Matrix.vecMul (Matrix.vecMul (fun i : Fin n => x i) B) A = fun i : Fin n => x i := by
    rw [Matrix.vecMul_vecMul, hB, Matrix.vecMul_one]
  have := congrFun this ⟨j, hj⟩
  --> this : Matrix.vecMul (Matrix.vecMul (fun i => x ↑i) B) A ⟨j, hj⟩ = x ↑⟨j, hj⟩
  simp only [Matrix.vecMul, dotProduct] at this
  --> this : ∑ x_1, (∑ x_2, x ↑x_2 * B x_2 x_1) * A x_1 ⟨j, hj⟩ = x j
  simpa [sum_range, A] using this
end Ry
end
end

-- Module Gem
section
set_option maxHeartbeats 200000
set_option maxRecDepth 600
noncomputable section
namespace Ry
open Finset QM Numerics
open Real QM.Gaussian QM.HermiteGaussian

theorem pk_spec {n i j : ℕ} (hi : i < n) (hj : j < n) : pk n i j < npk n ∧
    (pu n (pk n i j) = i ∧ pv n (pk n i j) = j ∨ pu n (pk n i j) = j ∧ pv n (pk n i j) = i) := by
  have lt {a b : ℕ} (ha : a < n) (hb : b < n / 2 + 1) : (n / 2 + 1) * a + b < npk n := by unfold npk; /-> ⊢ (n / 2 + 1) * a + b < n * (n / 2 + 1) -/ nlinarith
  have (i j : ℕ) (h : i ≤ j) (hj : j < n) : pkk n i j < npk n ∧
      (pu n (pkk n i j) = i ∧ pv n (pkk n i j) = j ∨ pu n (pkk n i j) = j ∧ pv n (pkk n i j) = i) := by
    unfold pkk pu pv; split
    --> h✝ : j - i ≤ n / 2
    --> ⊢ (n / 2 + 1) * i + (j - i) < npk n ∧ (((n / 2 + 1) * i + (j - i)) / (n / 2 + 1) = i ∧ (((n / 2 + 1) * i + (j - i)) / (n / 2 + 1) + ((n / 2 + 1) * i + (j - i)) % (n / 2 + 1)) % n = j ∨ ((n / 2 + 1) * i + (j - i)) / (n / 2 + 1) = j ∧ (((n / 2 + 1) * i + (j - i)) / (n / 2 + 1) + ((n / 2 + 1) * i + (j - i)) % (n / 2 + 1)) % n = i)
    · have e : j - i < n / 2 + 1 := by omega
      rw [dv' e, md' e, Nat.add_sub_cancel' h, Nat.mod_eq_of_lt hj]; /-> ⊢ (n / 2 + 1) * i + (j - i) < npk n ∧ (i = i ∧ j = j ∨ i = j ∧ j = i) -/ exact ⟨lt (by omega) e, .inl ⟨rfl, rfl⟩⟩
    --> h✝ : ¬j - i ≤ n / 2
    --> ⊢ (n / 2 + 1) * j + (n - (j - i)) < npk n ∧ (((n / 2 + 1) * j + (n - (j - i))) / (n / 2 + 1) = i ∧ (((n / 2 + 1) * j + (n - (j - i))) / (n / 2 + 1) + ((n / 2 + 1) * j + (n - (j - i))) % (n / 2 + 1)) % n = j ∨ ((n / 2 + 1) * j + (n - (j - i))) / (n / 2 + 1) = j ∧ (((n / 2 + 1) * j + (n - (j - i))) / (n / 2 + 1) + ((n / 2 + 1) * j + (n - (j - i))) % (n / 2 + 1)) % n = i)
    · have e : n - (j - i) < n / 2 + 1 := by omega
      rw [dv' e, md' e, show j + (n - (j - i)) = n + i by omega, Nat.add_mod_left, Nat.mod_eq_of_lt (h.trans_lt hj)]
      --> ⊢ (n / 2 + 1) * j + (n - (j - i)) < npk n ∧ (j = i ∧ i = j ∨ j = j ∧ i = i)
      exact ⟨lt hj e, .inr ⟨rfl, rfl⟩⟩
  unfold pk; split
  --> h✝ : i ≤ j
  --> ⊢ pkk n i j < npk n ∧ (pu n (pkk n i j) = i ∧ pv n (pkk n i j) = j ∨ pu n (pkk n i j) = j ∧ pv n (pkk n i j) = i)
  · exact this i j ‹_› hj
  --> h✝ : ¬i ≤ j
  --> ⊢ pkk n j i < npk n ∧ (pu n (pkk n j i) = i ∧ pv n (pkk n j i) = j ∨ pu n (pkk n j i) = j ∧ pv n (pkk n j i) = i)
  · exact (this j i (by omega) hi).imp_right Or.symm
theorem pk_sym {α : Type*} {n i j : ℕ} (hi : i < n) (hj : j < n) (f : ℕ → ℕ → α) (h : f j i = f i j) :
    f (pu n (pk n i j)) (pv n (pk n i j)) = f i j := by
  rcases (pk_spec hi hj).2 with e | e <;> rw [e.1, e.2]; /-> e : pu n (pk n i j) = j ∧ pv n (pk n i j) = i  ⊢ f j i = f i j -/ exact h
theorem pk_lt {n i j : ℕ} (hi : i < n) (hj : j < n) : pu n (pk n i j) < n ∧ pv n (pk n i j) < n := by
  have := (pk_spec hi hj).2; /-> this : pu n (pk n i j) = i ∧ pv n (pk n i j) = j ∨ pu n (pk n i j) = j ∧ pv n (pk n i j) = i -/ omega

theorem hrec_eq {a b : ℝ} {f : ℕ → ℝ} (h : ∀ t, f (t + 1) = a * f t + b * t * f (t - 1)) (n t) :
    hrec n t a b (f (t - 1)) (f t) = f (n + t) := by
  induction n generalizing t with
  --> ⊢ hrec 0 t a b (f (t - 1)) (f t) = f (0 + t)
  | zero => rw [hrec]; /-> ⊢ (if 0 = 0 then f t else hrec (0 - 1) (t + 1) a b (f t) (a * f t + b * ↑t * f (t - 1))) = f (0 + t) -/ simp
  --> ih : ∀ (t : ℕ), hrec n t a b (f (t - 1)) (f t) = f (n + t)
  --> ⊢ hrec (n + 1) t a b (f (t - 1)) (f t) = f (n + 1 + t)
  | succ n ih => rw [hrec, if_neg (by omega), ← h, add_assoc, add_comm 1]; /-> ⊢ hrec (n + 1 - 1) (t + 1) a b (f t) (f (t + 1)) = f (n + (t + 1)) -/ exact ih (t + 1)
theorem gemD_eq (t a x) : gemD t a x = D t a x := by
  have z : qm_gauss_derivative 0 a x = 1 := by rw [qm_gauss_derivative]; /-> ⊢ (if 0 = 0 then 1 else -2 * a * if 0 = 1 then x else x * qm_gauss_derivative (0 - 1) a x + ↑(0 - 1) * qm_gauss_derivative (0 - 2) a x) = 1 -/ simp
  have := hrec_eq (a := -2 * a * x) (b := -2 * a) (f := fun t => qm_gauss_derivative t a x) (fun t => by
    --> ⊢ qm_gauss_derivative (t + 1) a x = -2 * a * x * qm_gauss_derivative t a x + -2 * a * ↑t * qm_gauss_derivative (t - 1) a x
    have := D_succ t a x
    --> this : D (t + 1) a x = -2 * a * (x * D t a x + ↑t * D (t - 1) a x)
    simp only [D] at this
    --> this : qm_gauss_derivative (t + 1) a x * rexp (-a * x ^ 2) = -2 * a * (x * (qm_gauss_derivative t a x * rexp (-a * x ^ 2)) + ↑t * (qm_gauss_derivative (t - 1) a x * rexp (-a * x ^ 2)))
    exact mul_right_cancel₀ (exp_pos (-a * x ^ 2)).ne' (by linarith)) t 0
  --> this : hrec t 0 (-2 * a * x) (-2 * a) (qm_gauss_derivative (0 - 1) a x) (qm_gauss_derivative 0 a x) = qm_gauss_derivative (t + 0) a x
  simp only [Nat.zero_sub, z] at this
  --> this : hrec t 0 (-2 * a * x) (-2 * a) 1 1 = qm_gauss_derivative (t + 0) a x
  rw [gemD, this]; /-> ⊢ qm_gauss_derivative (t + 0) a x * rexp (-a * x ^ 2) = D t a x -/ rfl

def JJ (g : ℝ) (f h : ℝ → ℝ) : ℝ := ∫ x, f x * ∫ y, h y * exp (-g * (y - x) ^ 2)
theorem JJ_eq {g p q : ℝ} (hg : 0 ≤ g) (hp : 0 < p) (hq : 0 < q) (P Q : ℝ) (n k : ℕ) (e f : ℕ → ℝ) :
    JJ g (fun x => ∑ t ∈ range n, e t * D t p (P - x)) (fun x => ∑ t ∈ range k, f t * D t q (Q - x)) =
      ∑ t ∈ range n, e t * ∑ s ∈ range k, (-1) ^ s * f s * gemR p P q Q g (t + s) := by
  have I {p r : ℝ} (hp : 0 < p) (hr : 0 ≤ r) (t s : ℕ) (P Q : ℝ) : Integrable fun x => D t p (P - x) * D s r (x - Q) :=
    (((trial_D hp t).comp (A := fun x : ℝ => P - x) (by fun_prop)).mul_tempered ((tempered_D hr s).comp (by fun_prop : Tempered fun x : ℝ => x - Q))).integrable
  have hr : 0 ≤ q * g / (q + g) := by positivity
  have (x : ℝ) : ∫ y, (∑ t ∈ range k, f t * D t q (Q - y)) * exp (-g * (y - x) ^ 2) =
      ∑ s ∈ range k, (-1) ^ s * f s * √(π / (q + g)) * D s (q * g / (q + g)) (x - Q) := by
    simp only [← D_zero]
    --> ⊢ ∫ (y : ℝ), … * D 0 g (y - x) = …
    rw [Calculus.integral_sum_mul _ _ fun t _ => I hq hg ..]
    --> ⊢ ∑ i ∈ range k, f i * ∫ (x_1 : ℝ), D i q (Q - x_1) * D 0 g (x_1 - x) = …
    exact sc fun s _ => by rw [integral_D_mul_D hq hg, ← neg_sub x Q, D_neg, add_zero]; /-> s : ℕ;  x✝ : s < k  ⊢ f s * (√(π / (q + g)) * ((-1) ^ s * D s (q * g / (q + g)) (x - Q))) = … -/ ring
  simp only [JJ, this]
  --> ⊢ ∫ (x : ℝ), (∑ t ∈ range n, e t * D t p (P - x)) * ∑ s ∈ range k, (-1) ^ s * f s * √(π / (q + g)) * D s (q * g / (q + g)) (x - Q) = …
  rw [integral_sum_mul_sum _ _ _ _ fun _ _ _ _ => I hp hr ..]
  --> ⊢ ∑ i ∈ range n, ∑ j ∈ range k, (e i * ∫ (x : ℝ), D i p (P - x) * D j (q * g / (q + g)) (x - Q)) * ((-1) ^ j * f j * √(π / (q + g))) = …
  refine sc fun t _ => ?_
  --> t : ℕ;  x✝ : t < n
  --> ⊢ ∑ j ∈ range k, (e t * ∫ (x : ℝ), D t p (P - x) * D j (q * g / (q + g)) (x - Q)) * ((-1) ^ j * f j * √(π / (q + g))) = …
  rw [mul_sum]; /-> ⊢ … = ∑ i ∈ range k, e t * ((-1) ^ i * f i * gemR p P q Q g (t + i)) -/ exact sc fun s _ => by simp only [integral_D_mul_D hp hr, gemR, gemD_eq]; /-> s : ℕ;  x✝ : s < k  ⊢ e t * (√(π / (p + q * g / (q + g))) * D (t + s) (p * (q * g / (q + g)) / (p + q * g / (q + g))) (P - Q)) * ((-1) ^ s * f s * √(π / (q + g))) = e t * ((-1) ^ s * f s * (√(π / (q + g)) * (√(π / (p + q * g / (q + g))) * D (t + s) (p * (q * g / (q + g)) / (p + q * g / (q + g))) (P - Q)))) -/ ring
theorem JJ_comm {g : ℝ} (hg : 0 ≤ g) {f h : ℝ → ℝ} (hf : Integrable f) (hh : Integrable h) : JJ g f h = JJ g h f := by
  simp only [JJ, ← integral_const_mul]
  --> ⊢ ∫ (x : ℝ) (a : ℝ), f x * (h a * rexp (-g * (a - x) ^ 2)) = ∫ (x : ℝ) (a : ℝ), h x * (f a * rexp (-g * (a - x) ^ 2))
  rw [integral_integral_swap]
  --> ⊢ ∫ (y : ℝ) (x : ℝ), f x * (h y * rexp (-g * (y - x) ^ 2)) = …
  · congr 1; funext y; congr 1; funext x; rw [← neg_sub x y, neg_sq]; /-> y x : ℝ  ⊢ f x * (h y * rexp (-g * (x - y) ^ 2)) = h y * (f x * rexp (-g * (x - y) ^ 2)) -/ ring
  --> ⊢ Integrable (Function.uncurry fun x a => f x * (h a * rexp (-g * (a - x) ^ 2))) (volume.prod volume)
  simp only [Function.uncurry_def, ← mul_assoc]
  --> ⊢ Integrable (fun p => f p.1 * h p.2 * rexp (-g * (p.2 - p.1) ^ 2)) (volume.prod volume)
  exact (hf.mul_prod hh).mul_bdd (c := 1) (Continuous.aestronglyMeasurable (by fun_prop)) (.of_forall fun z => by
    --> z : ℝ × ℝ  ⊢ ‖rexp (-g * (z.2 - z.1) ^ 2)‖ ≤ 1
    simp; /-> ⊢ 0 ≤ g * (z.2 - z.1) ^ 2 -/ positivity)

def ctr (a : ℕ) : Space := !₂[ncX a 0, ncX a 1, ncX a 2]
theorem ctr_apply (a) (k : Fin 3) : ctr a k = ncX a k := by fin_cases k <;> rfl
theorem nuclei_eq : nuclei = nucleiOf 3 ncZ ncX := rfl
def gs (n : ℕ) (d a : ℕ → ℝ) (t : ℝ) : ℝ := ∑ m ∈ range n, d m * exp (-a m * t)

structure GB where
  (nS nF M nG : ℕ) (sa : ℕ → ℝ) (sc sl fs fl : ℕ → ℕ) (pf : ℕ → ℕ → ℕ) (ga gd : ℕ → ℝ)
namespace GB
variable (B : GB)
def Good : Prop := (∀ s < B.nS, 0 < B.sa s) ∧ (∀ f < B.nF, B.fs f < B.nS ∧ B.fl f ≤ B.sl (B.fs f)) ∧
  (∀ i < B.M, ∀ k < 3, B.pf i k < B.nF ∧ B.fs (B.pf i k) = B.fs (B.pf i 0)) ∧ ∀ m < B.nG, 0 ≤ B.ga m
def sp (z : ℕ) := B.sa (pu B.nS z) + B.sa (pv B.nS z)
def sP (z k : ℕ) := (B.sa (pu B.nS z) * ncX (B.sc (pu B.nS z)) k + B.sa (pv B.nS z) * ncX (B.sc (pv B.nS z)) k) / B.sp z
def sL (z : ℕ) := B.sl (pu B.nS z) + B.sl (pv B.nS z)
def fS (z : ℕ) := pk B.nS (B.fs (pu B.nF z)) (B.fs (pv B.nF z))
def fL (z : ℕ) := B.fl (pu B.nF z) + B.fl (pv B.nF z)
def fE (k z t : ℕ) := qm_product (B.sa (B.fs (pu B.nF z))) (ncX (B.sc (B.fs (pu B.nF z))) k) (B.fl (pu B.nF z))
  (B.sa (B.fs (pv B.nF z))) (ncX (B.sc (B.fs (pv B.nF z))) k) (B.fl (pv B.nF z)) t
def R (k z m t : ℕ) : ℝ := if t ≤ B.sL (pu (npk B.nS) z) + B.sL (pv (npk B.nS) z) then (if k = 0 then B.gd m else 1) *
  gemR (B.sp (pu (npk B.nS) z)) (B.sP (pu (npk B.nS) z) k) (B.sp (pv (npk B.nS) z)) (B.sP (pv (npk B.nS) z) k) (B.ga m) t else 0
def I0 (k u v z m : ℕ) : ℝ := ∑ t ∈ range (B.fL u + 1), B.fE k u t * ∑ s ∈ range (B.fL v + 1), (-1) ^ s * B.fE k v s * B.R k z m (t + s)
def I1 (k u v m : ℕ) : ℝ := if pu (npk B.nS) (pk (npk B.nS) (B.fS u) (B.fS v)) = B.fS u then B.I0 k u v (pk (npk B.nS) (B.fS u) (B.fS v)) m
  else B.I0 k v u (pk (npk B.nS) (B.fS u) (B.fS v)) m
def I (k z m : ℕ) := B.I1 k (pu (npk B.nF) z) (pv (npk B.nF) z) m
def pp (i j k : ℕ) := pk B.nF (B.pf i k) (B.pf j k)
def eri (i j k l : ℕ) : ℝ := ∑ m ∈ range B.nG, B.I 0 (pk (npk B.nF) (B.pp i j 0) (B.pp k l 0)) m *
  B.I 1 (pk (npk B.nF) (B.pp i j 1) (B.pp k l 1)) m * B.I 2 (pk (npk B.nF) (B.pp i j 2) (B.pp k l 2)) m
def ln (k f : ℕ) := line (B.sa (B.fs f)) (ncX (B.sc (B.fs f)) k) (B.fl f)
def ll (k z : ℕ) (x : ℝ) := B.ln k (pu B.nF z) x * B.ln k (pv B.nF z) x
def chi (i : ℕ) : Space → ℝ := gto (B.sa (B.fs (B.pf i 0))) (ctr (B.sc (B.fs (B.pf i 0)))) fun k => B.fl (B.pf i k)
def ker (x : Space) : ℝ := gs B.nG B.gd B.ga (‖x‖ ^ 2)
variable {B} (h : B.Good)
include h
theorem pos {i} (hi : i < B.M) : 0 < B.sa (B.fs (B.pf i 0)) := h.1 _ (h.2.1 _ (h.2.2.1 i hi 0 (by omega)).1).1
theorem trial {i} (hi : i < B.M) : Trial (B.chi i) := trial_gto (pos h hi)
theorem ll_eq {z} (hz : z < npk B.nF) (k) : B.fS z < npk B.nS ∧ 0 < B.sp (B.fS z) ∧ B.fL z ≤ B.sL (B.fS z) ∧ Integrable (B.ll k z) ∧
    B.ll k z = fun x => ∑ t ∈ range (B.fL z + 1), B.fE k z t * D t (B.sp (B.fS z)) (B.sP (B.fS z) k - x) := by
  have hu : pu B.nF z < B.nF := Nat.div_lt_of_lt_mul (by rwa [mul_comm])
  obtain ⟨a1, a2⟩ := h.2.1 _ hu
  --> a1 : B.fs (pu B.nF z) < B.nS;  a2 : B.fl (pu B.nF z) ≤ B.sl (B.fs (pu B.nF z))
  obtain ⟨b1, b2⟩ := h.2.1 (pv B.nF z) (Nat.mod_lt _ (by omega))
  --> b1 : B.fs (pv B.nF z) < B.nS;  b2 : B.fl (pv B.nF z) ≤ B.sl (B.fs (pv B.nF z))
  have p := add_pos (h.1 _ a1) (h.1 _ b1)
  --> p : 0 < B.sa (B.fs (pu B.nF z)) + B.sa (B.fs (pv B.nF z))
  have e1 : B.sp (B.fS z) = _ := pk_sym a1 b1 (fun a b => B.sa a + B.sa b) (add_comm _ _)
  --> e1 : B.sp (B.fS z) = B.sa (B.fs (pu B.nF z)) + B.sa (B.fs (pv B.nF z))
  have e2 : B.sL (B.fS z) = _ := pk_sym a1 b1 (fun a b => B.sl a + B.sl b) (add_comm _ _)
  --> e2 : B.sL (B.fS z) = B.sl (B.fs (pu B.nF z)) + B.sl (B.fs (pv B.nF z))
  have e3 : B.sP (B.fS z) k = _ := pk_sym a1 b1 (fun a b => (B.sa a * ncX (B.sc a) k + B.sa b * ncX (B.sc b) k) / (B.sa a + B.sa b)) (by simp only [add_comm])
  --> e3 : B.sP (B.fS z) k = (B.sa (B.fs (pu B.nF z)) * ncX (B.sc (B.fs (pu B.nF z))) k + B.sa (B.fs (pv B.nF z)) * ncX (B.sc (B.fs (pv B.nF z))) k) / (B.sa (B.fs (pu B.nF z)) + B.sa (B.fs (pv B.nF z)))
  rw [e1, e2, e3]
  exact ⟨(pk_spec a1 b1).1, p, Nat.add_le_add a2 b2, integrable_line_mul p, funext (line_mul p.ne')⟩
theorem I1_eq {u v m} (hu : u < npk B.nF) (hv : v < npk B.nF) (hm : m < B.nG) (k) :
    B.I1 k u v m = (if k = 0 then B.gd m else 1) * JJ (B.ga m) (B.ll k u) (B.ll k v) := by
  have key {u v z} (hu : u < npk B.nF) (hv : v < npk B.nF) (e1 : pu (npk B.nS) z = B.fS u) (e2 : pv (npk B.nS) z = B.fS v) :
      B.I0 k u v z m = (if k = 0 then B.gd m else 1) * JJ (B.ga m) (B.ll k u) (B.ll k v) := by
    obtain ⟨-, a1, a2, -, a3⟩ := ll_eq h hu k
    --> a1 : 0 < B.sp (B.fS u);  a2 : B.fL u ≤ B.sL (B.fS u)
    --> a3 : B.ll k u = fun x => ∑ t ∈ range (B.fL u + 1), B.fE k u t * D t (B.sp (B.fS u)) (B.sP (B.fS u) k - x)
    obtain ⟨-, b1, b2, -, b3⟩ := ll_eq h hv k
    --> b1 : 0 < B.sp (B.fS v);  b2 : B.fL v ≤ B.sL (B.fS v)
    --> b3 : B.ll k v = fun x => ∑ t ∈ range (B.fL v + 1), B.fE k v t * D t (B.sp (B.fS v)) (B.sP (B.fS v) k - x)
    rw [a3, b3, JJ_eq (h.2.2.2 m hm) a1 b1]; simp only [I0, mul_sum]
    --> ⊢ ∑ x ∈ range (B.fL u + 1), ∑ i ∈ range (B.fL v + 1), B.fE k u x * ((-1) ^ i * B.fE k v i * B.R k z m (x + i)) = ∑ x ∈ range (B.fL u + 1), ∑ i ∈ range (B.fL v + 1), (if k = 0 then B.gd m else 1) * (B.fE k u x * ((-1) ^ i * B.fE k v i * gemR (B.sp (B.fS u)) (B.sP (B.fS u) k) (B.sp (B.fS v)) (B.sP (B.fS v) k) (B.ga m) (x + i)))
    exact Ry.sc fun t ht => Ry.sc fun s hs => by rw [R, e1, e2, if_pos (by omega)]; /-> t : ℕ;  ht : t < B.fL u + 1;  s : ℕ;  hs : s < B.fL v + 1  ⊢ B.fE k u t * ((-1) ^ s * B.fE k v s * ((if k = 0 then B.gd m else 1) * gemR (B.sp (B.fS u)) (B.sP (B.fS u) k) (B.sp (B.fS v)) (B.sP (B.fS v) k) (B.ga m) (t + s))) = (if k = 0 then B.gd m else 1) * (B.fE k u t * ((-1) ^ s * B.fE k v s * gemR (B.sp (B.fS u)) (B.sP (B.fS u) k) (B.sp (B.fS v)) (B.sP (B.fS v) k) (B.ga m) (t + s))) -/ ring
  have := (pk_spec (ll_eq h hu k).1 (ll_eq h hv k).1).2
  --> this : pu (npk B.nS) (pk (npk B.nS) (B.fS u) (B.fS v)) = B.fS u ∧ pv (npk B.nS) (pk (npk B.nS) (B.fS u) (B.fS v)) = B.fS v ∨ pu (npk B.nS) (pk (npk B.nS) (B.fS u) (B.fS v)) = B.fS v ∧ pv (npk B.nS) (pk (npk B.nS) (B.fS u) (B.fS v)) = B.fS u
  rw [I1]; by_cases e : pu (npk B.nS) (pk (npk B.nS) (B.fS u) (B.fS v)) = B.fS u
  --> e : pu (npk B.nS) (pk (npk B.nS) (B.fS u) (B.fS v)) = B.fS u
  --> ⊢ (if pu (npk B.nS) (pk (npk B.nS) (B.fS u) (B.fS v)) = B.fS u then B.I0 k u v (pk (npk B.nS) (B.fS u) (B.fS v)) m else B.I0 k v u (pk (npk B.nS) (B.fS u) (B.fS v)) m) = …
  · rw [if_pos e, key hu hv e (by omega)]
  --> e : ¬pu (npk B.nS) (pk (npk B.nS) (B.fS u) (B.fS v)) = B.fS u
  --> ⊢ (if pu (npk B.nS) (pk (npk B.nS) (B.fS u) (B.fS v)) = B.fS u then B.I0 k u v (pk (npk B.nS) (B.fS u) (B.fS v)) m else B.I0 k v u (pk (npk B.nS) (B.fS u) (B.fS v)) m) = …
  · rw [if_neg e, key hv hu (by omega) (by omega), JJ_comm (h.2.2.2 m hm) (ll_eq h hv k).2.2.2.1 (ll_eq h hu k).2.2.2.1]
theorem I_eq {i j k l d m} (hi : i < B.M) (hj : j < B.M) (hk : k < B.M) (hl : l < B.M) (hm : m < B.nG) (hd : d < 3) :
    B.I d (pk (npk B.nF) (B.pp i j d) (B.pp k l d)) m = (if d = 0 then B.gd m else 1) *
      JJ (B.ga m) (fun x => B.ln d (B.pf i d) x * B.ln d (B.pf j d) x) fun x => B.ln d (B.pf k d) x * B.ln d (B.pf l d) x := by
  have q {i j} (hi : i < B.M) (hj : j < B.M) : B.pp i j d < npk B.nF ∧ B.ll d (B.pp i j d) = fun x => B.ln d (B.pf i d) x * B.ln d (B.pf j d) x :=
    ⟨(pk_spec (h.2.2.1 i hi d hd).1 (h.2.2.1 j hj d hd).1).1,
      pk_sym (h.2.2.1 i hi d hd).1 (h.2.2.1 j hj d hd).1 (fun a b x => B.ln d a x * B.ln d b x) (by simp only [mul_comm])⟩
  obtain ⟨a1, a2⟩ := q hi hj; obtain ⟨b1, b2⟩ := q hk hl
  --> a1 : B.pp i j d < npk B.nF
  --> a2 : B.ll d (B.pp i j d) = fun x => B.ln d (B.pf i d) x * B.ln d (B.pf j d) x
  --> b1 : B.pp k l d < npk B.nF
  --> b2 : B.ll d (B.pp k l d) = fun x => B.ln d (B.pf k d) x * B.ln d (B.pf l d) x
  rw [← a2, ← b2, I]
  --> ⊢ B.I1 d (pu (npk B.nF) …) (pv (npk B.nF) (pk (npk B.nF) (B.pp i j d) (B.pp k l d))) m = (if d = 0 then B.gd m else 1) * JJ (B.ga m) (B.ll d (B.pp i j d)) (B.ll d (B.pp k l d))
  rcases (pk_spec a1 b1).2 with e | e <;> rw [e.1, e.2]
  --> e : pu (npk B.nF) (pk (npk B.nF) (B.pp i j d) (B.pp k l d)) = B.pp i j d ∧ pv (npk B.nF) (pk (npk B.nF) (B.pp i j d) (B.pp k l d)) = B.pp k l d
  --> ⊢ B.I1 d (B.pp i j d) (B.pp k l d) m = …
  · exact I1_eq h a1 b1 hm d
  --> e : pu (npk B.nF) (pk (npk B.nF) (B.pp i j d) (B.pp k l d)) = B.pp k l d ∧ pv (npk B.nF) (pk (npk B.nF) (B.pp i j d) (B.pp k l d)) = B.pp i j d
  --> ⊢ B.I1 d (B.pp k l d) (B.pp i j d) m = …
  · rw [I1_eq h b1 a1 hm, JJ_comm (h.2.2.2 m hm) (ll_eq h b1 d).2.2.2.1 (ll_eq h a1 d).2.2.2.1]
theorem eri_odd {i j k l} (hi : i < B.M) (hj : j < B.M) (hk : k < B.M) (hl : l < B.M)
    (o : (B.fl (B.pf i 2) + B.fl (B.pf j 2) + B.fl (B.pf k 2) + B.fl (B.pf l 2)) % 2 = 1) : B.eri i j k l = 0 := by
  refine sz fun m hm => mul_eq_zero_of_right _ ?_
  --> m : ℕ;  hm : m < B.nG  ⊢ B.I 2 (pk (npk B.nF) (B.pp i j 2) (B.pp k l 2)) m = 0
  rw [I_eq h hi hj hk hl hm (by omega)]; refine mul_eq_zero_of_right _ (CharZero.eq_neg_self_iff.1 ?_)
  --> ⊢ (JJ (B.ga m) (fun x => B.ln 2 (B.pf i 2) x * B.ln 2 (B.pf j 2) x) fun x => B.ln 2 (B.pf k 2) x * B.ln 2 (B.pf l 2) x) = -JJ (B.ga m) (fun x => B.ln 2 (B.pf i 2) x * B.ln 2 (B.pf j 2) x) fun x => B.ln 2 (B.pf k 2) x * B.ln 2 (B.pf l 2) x
  have e (f x) : B.ln 2 f (-x) = (-1) ^ B.fl f * B.ln 2 f x := by
    have z (a : ℕ) : ncX a 2 = 0 := by simp [ncX]
    simp only [ln, line, z, sub_zero, neg_sq]; rw [neg_pow]; /-> ⊢ (-1) ^ B.fl f * x ^ B.fl f * rexp (-B.sa (B.fs f) * x ^ 2) = (-1) ^ B.fl f * (x ^ B.fl f * rexp (-B.sa (B.fs f) * x ^ 2)) -/ ring
  rw [neg_eq_neg_one_mul, ← (Nat.odd_iff.2 o).neg_one_pow (α := ℝ)]
  --> ⊢ … = (-1) ^ (B.fl (B.pf i 2) + B.fl (B.pf j 2) + B.fl (B.pf k 2) + B.fl (B.pf l 2)) * …
  simp only [JJ, ← integral_const_mul]
  --> ⊢ ∫ (x : ℝ) (a : ℝ), … * (B.ln 2 (B.pf k 2) a * B.ln 2 (B.pf l 2) a * rexp (-B.ga m * (a - x) ^ 2)) = ∫ (a : ℝ) (a_1 : ℝ), … * (B.ln 2 (B.pf i 2) a * B.ln 2 (B.pf j 2) a * (B.ln 2 (B.pf k 2) a_1 * B.ln 2 (B.pf l 2) a_1 * rexp (-B.ga m * (a_1 - a) ^ 2)))
  rw [← integral_neg_eq_self]; congr 1; funext x
  --> x : ℝ
  --> ⊢ ∫ (a : ℝ), B.ln 2 (B.pf i 2) (-x) * B.ln 2 (B.pf j 2) (-x) * (… * rexp (-B.ga m * (a - -x) ^ 2)) = ∫ (a : ℝ), … * (B.ln 2 (B.pf i 2) x * B.ln 2 (B.pf j 2) x * (B.ln 2 (B.pf k 2) a * B.ln 2 (B.pf l 2) a * rexp (-B.ga m * (a - x) ^ 2)))
  rw [← integral_neg_eq_self]; congr 1; funext y
  --> y : ℝ
  --> ⊢ … * (B.ln 2 (B.pf k 2) (-y) * B.ln 2 (B.pf l 2) (-y) * rexp (-B.ga m * (-y - -x) ^ 2)) = … * (… * (B.ln 2 (B.pf k 2) y * B.ln 2 (B.pf l 2) y * rexp (-B.ga m * (y - x) ^ 2)))
  simp only [e, show (-y - -x) ^ 2 = (y - x) ^ 2 by ring]; /-> ⊢ (-1) ^ B.fl (B.pf i 2) * B.ln 2 (B.pf i 2) x * ((-1) ^ B.fl (B.pf j 2) * B.ln 2 (B.pf j 2) x) * ((-1) ^ B.fl (B.pf k 2) * B.ln 2 (B.pf k 2) y * ((-1) ^ B.fl (B.pf l 2) * B.ln 2 (B.pf l 2) y) * rexp (-B.ga m * (y - x) ^ 2)) = … -/ ring
theorem eri_eq {i j k l} (hi : i < B.M) (hj : j < B.M) (hk : k < B.M) (hl : l < B.M) :
    ∫ x, ∫ y, B.chi i x * B.chi j x * (B.chi k y * B.chi l y) * B.ker (x - y) = B.eri i j k l := by
  have ti := trial h hi; have tj := trial h hj; have tk := trial h hk; have tl := trial h hl
  --> ti : Trial (B.chi i);  tj : Trial (B.chi j);  tk : Trial (B.chi k);  tl : Trial (B.chi l)
  have I (m) (hm : m ∈ range B.nG) : Integrable (fun z : Space × Space => B.chi i z.1 * B.chi j z.1 * (B.chi k z.2 * B.chi l z.2) *
      (B.gd m * exp (-B.ga m * ‖z.1 - z.2‖ ^ 2))) (volume.prod volume) := by
    have := h.2.2.2 m (mem_range.1 hm)
    --> this : 0 ≤ B.ga m
    refine (((ti.mul_tempered tj.tempered).integrable.mul_prod (tk.mul_tempered tl.tempered).integrable)).mul_bdd (c := |B.gd m|)
      (Continuous.aestronglyMeasurable (by fun_prop)) (.of_forall fun z => ?_)
    --> z : Space × Space  ⊢ ‖B.gd m * rexp (-B.ga m * ‖z.1 - z.2‖ ^ 2)‖ ≤ |B.gd m|
    rw [norm_mul]; /-> ⊢ ‖B.gd m‖ * ‖rexp (-B.ga m * ‖z.1 - z.2‖ ^ 2)‖ ≤ |B.gd m| -/ exact mul_le_of_le_one_right (abs_nonneg _) (by simp; /-> ⊢ 0 ≤ B.ga m * ‖z.1 - z.2‖ ^ 2 -/ positivity)
  simp only [ker, gs, mul_sum]
  --> ⊢ ∫ (x : Space) (y : Space), ∑ i_1 ∈ range B.nG, … * (B.gd i_1 * rexp (-B.ga i_1 * ‖x - y‖ ^ 2)) = B.eri i j k l
  rw [← integral_prod _ (integrable_finsetSum _ I), integral_finsetSum _ I]
  --> ⊢ ∑ i_1 ∈ range B.nG, ∫ (a : Space × Space), B.chi i a.1 * B.chi j a.1 * (B.chi k a.2 * B.chi l a.2) * (B.gd i_1 * rexp (-B.ga i_1 * ‖a.1 - a.2‖ ^ 2)) ∂volume.prod volume = B.eri i j k l
  refine sum_congr rfl fun m hm => ?_
  --> m : ℕ;  hm : m ∈ range B.nG
  --> ⊢ ∫ (a : Space × Space), … * (B.gd m * rexp (-B.ga m * ‖a.1 - a.2‖ ^ 2)) ∂volume.prod volume = B.I 0 (pk (npk B.nF) (B.pp i j 0) (B.pp k l 0)) m * B.I 1 (pk (npk B.nF) (B.pp i j 1) (B.pp k l 1)) m * B.I 2 (pk (npk B.nF) (B.pp i j 2) (B.pp k l 2)) m
  rw [integral_prod _ (I m hm)]
  --> ⊢ ∫ (x : Space) (y : Space), B.chi i (x, y).1 * B.chi j (x, y).1 * (B.chi k (x, y).2 * B.chi l (x, y).2) * (B.gd m * rexp (-B.ga m * ‖(x, y).1 - (x, y).2‖ ^ 2)) = …
  have hm := mem_range.1 hm
  --> hm : m < B.nG
  have c {i} (hi : i < B.M) (x : Space) : B.chi i x = ∏ d : Fin 3, B.ln d (B.pf i d) (x d) := by
    rw [chi, gto_eq_prod]; /-> ⊢ (fun x => ∏ k, line (B.sa (B.fs (B.pf i 0))) ((ctr (B.sc (B.fs (B.pf i 0)))).ofLp k) (B.fl (B.pf i ↑k)) (x.ofLp k)) x = … -/ exact prod_congr rfl fun d _ => by rw [ln, (h.2.2.1 i hi d d.2).2, ctr_apply]
  let F (d : Fin 3) (x y : ℝ) := B.ln d (B.pf i d) x * B.ln d (B.pf j d) x * (B.ln d (B.pf k d) y * B.ln d (B.pf l d) y * exp (-B.ga m * (y - x) ^ 2))
  trans ∫ x : Space, ∫ y : Space, B.gd m * ∏ d, F d (x d) (y d)
  --> ⊢ … = ∫ (x : Space) (y : Space), B.gd m * ∏ d, F d (x.ofLp d) (y.ofLp d)
  · congr 1; funext x; congr 1; funext y
    --> x y : Space
    --> ⊢ B.chi i (x, y).1 * B.chi j (x, y).1 * (B.chi k (x, y).2 * B.chi l (x, y).2) * (B.gd m * rexp (-B.ga m * ‖(x, y).1 - (x, y).2‖ ^ 2)) = B.gd m * ∏ d, F d (x.ofLp d) (y.ofLp d)
    simp only [norm_sub_rev x, exp_norm_sq, c hi, c hj, c hk, c hl, F, prod_mul_distrib, PiLp.sub_apply]; ring
  --> ⊢ ∫ (x : Space) (y : Space), B.gd m * ∏ d, F d (x.ofLp d) (y.ofLp d) = …
  simp only [integral_const_mul, fun x : Space => integral_prod_coord fun d => F d (x d)]
  --> ⊢ B.gd m * ∫ (a : Space), ∏ x, ∫ (x_1 : ℝ), F x (a.ofLp x) x_1 = …
  rw [integral_prod_coord fun d x => ∫ y, F d x y, Fin.prod_univ_three, I_eq h hi hj hk hl hm (by omega), I_eq h hi hj hk hl hm (by omega),
    I_eq h hi hj hk hl hm (by omega)]
  simp only [F, integral_const_mul, JJ, Fin.val_zero, Fin.val_one, Fin.val_two, if_true, one_ne_zero, OfNat.ofNat_ne_zero, if_false]; ring
end GB
theorem slow_gs {n d a} (h : ∀ m < n, 0 ≤ a m) {E : Type*} [NormedAddCommGroup E] [NormedSpace ℝ E] [MeasurableSpace E] [BorelSpace E]
    {A : E → Space} (hA : Continuous A) : Slow fun x => gs n d a (‖A x‖ ^ 2) := by
  refine Slow.sum _ fun m hm => Slow.const_mul (Slow.of_bounded (by fun_prop) 1 fun x => ?_) _
  --> m : ℕ;  hm : m ∈ range n;  x : E  ⊢ |rexp (-a m * ‖A x‖ ^ 2)| ≤ 1
  have := h m (mem_range.1 hm); simp; /-> this : 0 ≤ a m  ⊢ 0 ≤ a m * ‖A x‖ ^ 2 -/ positivity
end Ry
end
end

-- Module Orb
def Orb.Facts : Prop :=
  ((∀ «s» : ℕ, «s» < (Numerics.«bnS») → ((0 : ℝ) < (Numerics.«bsa» «s»))) ∧ ((∀ «f» : ℕ, «f» < (Numerics.«bnF») → (((Numerics.«bfs» «f») < (Numerics.«bnS»)) ∧ ((Numerics.«bfl» «f») ≤ (Numerics.«bsl» (Numerics.«bfs» «f»))))) ∧ ((∀ «i» : ℕ, «i» < (Numerics.«bM») → (∀ «k» : ℕ, «k» < (3 : ℕ) → (((Numerics.«bpf» «i» «k») < (Numerics.«bnF»)) ∧ ((Numerics.«bfs» (Numerics.«bpf» «i» «k»)) = (Numerics.«bfs» (Numerics.«bpf» «i» (0 : ℕ))))))) ∧ (∀ «m» : ℕ, «m» < (Numerics.«bnG») → ((0 : ℝ) ≤ (Numerics.«bga» «m»)))))) ∧
  (∀ «i» : ℕ, «i» < (Numerics.«bM») → ((0 : ℝ) < (Numerics.«bW» «i» «i»))) ∧
  True
section
set_option maxHeartbeats 200000
set_option maxRecDepth 600
noncomputable section
namespace Ry
open Finset QM Numerics
def BB : GB := ⟨bnS, bnF, bM, bnG, bsa, bsc, bsl, bfs, bfl, bpf, bga, bgd⟩
theorem beri_eq : beri = BB.eri := rfl
theorem BB_good (h : Orb.Facts) : BB.Good := h.1
def phi : ℕ → Orbital := combine bM BB.chi bU
theorem bS_eq (h : Orb.Facts) {i j} (hi : i < bM) (hj : j < bM) : ∫ y, BB.chi i y * BB.chi j y = bS i j := by
  rw [GB.chi, GB.chi, gto_overlap (add_pos (GB.pos (BB_good h) hi) (GB.pos (BB_good h) hj)), bS, prod_range]
  --> ⊢ ∏ k, qm_overlap (BB.sa (BB.fs (BB.pf i 0))) ((ctr (BB.sc (BB.fs (BB.pf i 0)))).ofLp k) (BB.fl (BB.pf i ↑k)) (BB.sa (BB.fs (BB.pf j 0))) ((ctr (BB.sc (BB.fs (BB.pf j 0)))).ofLp k) (BB.fl (BB.pf j ↑k)) = ∏ i_1, bS1 (↑i_1) (bpf i ↑i_1) (bpf j ↑i_1)
  exact prod_congr rfl fun k _ => by rw [bS1, (h.1.2.2.1 i hi k k.2).2, (h.1.2.2.1 j hj k k.2).2, ctr_apply, ctr_apply]; /-> k : Fin 3;  x✝ : k ∈ univ  ⊢ qm_overlap (BB.sa (BB.fs (BB.pf i 0))) (ncX (BB.sc (BB.fs (BB.pf i 0))) ↑k) (BB.fl (BB.pf i ↑k)) (BB.sa (BB.fs (BB.pf j 0))) (ncX (BB.sc (BB.fs (BB.pf j 0))) ↑k) (BB.fl (BB.pf j ↑k)) = qm_overlap (bsa (bfs (bpf i 0))) (ncX (bsc (bfs (bpf i 0))) ↑k) (bfl (bpf i ↑k)) (bsa (bfs (bpf j 0))) (ncX (bsc (bfs (bpf j 0))) ↑k) (bfl (bpf j ↑k)) -/ rfl
theorem phi_orb (h : Orb.Facts) : Orbitals bM phi :=
  orbitals_of_gramSchmidt (fun _ hp => GB.trial (BB_good h) hp) bS bC0 bW (fun _ hi _ hj => bS_eq h hi hj)
    (fun j _ i hi => by rw [bW, if_pos hi]; rfl) (fun i p => by rw [bU]; rfl) h.2.1
theorem bO_inv (h : Orb.Facts) {i} (hi : i < bM) (z : ℕ → ℝ) : ∑ a ∈ range bM, bO a i * ∑ j ∈ range bM, bU a j * z j = z i := by
  have e : (Matrix.of fun a i : Fin bM => bU a i) * (Matrix.of fun i a : Fin bM => bO a i) = 1 := by
    ext a b
    --> a b : Fin bM  ⊢ ((Matrix.of fun a i => bU ↑a ↑i) * Matrix.of fun i a => bO ↑a ↑i) a b = 1 a b
    have := (phi_orb h).overlap a a.2 b b.2
    --> this : ∫ (y : Space), phi (↑a) y * phi (↑b) y = if ↑a = ↑b then 1 else 0
    simp only [phi, combine] at this
    --> this : ∫ (y : Space), (∑ p ∈ range bM, bU (↑a) p * BB.chi p y) * ∑ p ∈ range bM, bU (↑b) p * BB.chi p y = if ↑a = ↑b then 1 else 0
    rw [integral_sum_mul_sum (range bM) (range bM) _ _ fun i hi j hj => ((GB.trial (BB_good h) (mem_range.1 hi)).mul_tempered (GB.trial (BB_good h) (mem_range.1 hj)).tempered).integrable] at this
    --> this : ∑ i ∈ range bM, ∑ j ∈ range bM, (bU (↑a) i * ∫ (x : Space), BB.chi i x * BB.chi j x) * bU (↑b) j = if ↑a = ↑b then 1 else 0
    simp only [Matrix.mul_apply, Matrix.of_apply, Matrix.one_apply, Fin.ext_iff, ← this]
    --> ⊢ ∑ j, bU ↑a ↑j * bO ↑b ↑j = ∑ i ∈ range bM, ∑ j ∈ range bM, (bU (↑a) i * ∫ (x : Space), BB.chi i x * BB.chi j x) * bU (↑b) j
    rw [← sum_range fun i => bU a i * bO b i]
    --> ⊢ ∑ i ∈ range bM, bU (↑a) i * bO (↑b) i = …
    exact sc fun i hi => by rw [bO, mul_sum]; /-> hi✝ : i✝ < bM  ⊢ ∑ i_1 ∈ range bM, bU (↑a) i * (bS i i_1 * bU (↑b) i_1) = … -/ exact sc fun j hj => by rw [bS_eq h hi hj, mul_assoc]
  have := congrArg (fun A : Matrix (Fin bM) (Fin bM) ℝ => A.mulVec (fun j => z j) ⟨i, hi⟩) (mul_eq_one_comm.1 e)
  --> this : ((Matrix.of fun i a => bO ↑a ↑i) * Matrix.of fun a i => bU ↑a ↑i).mulVec (fun j => z ↑j) ⟨i, hi⟩ = Matrix.mulVec 1 (fun j => z ↑j) ⟨i, hi⟩
  simp only [← Matrix.mulVec_mulVec, Matrix.one_mulVec] at this
  --> this : (Matrix.of fun i a => bO ↑a ↑i).mulVec ((Matrix.of fun a i => bU ↑a ↑i).mulVec fun j => z ↑j) ⟨i, hi⟩ = z i
  simp only [sum_range]; /-> ⊢ ∑ i_1, bO (↑i_1) i * ∑ i, bU ↑i_1 ↑i * z ↑i = z i -/ exact this
end Ry
end
end

-- Module Car
section
/-! Orthonormal modes in Fock space, with the spin-raising operator. -/
set_option maxHeartbeats 200000
set_option maxRecDepth 600
noncomputable section
namespace Ry
open Finset QM QM.FockSpace Function
open scoped RealInnerProductSpace

def dl (p q : ℕ) : ℝ := if p = q then 1 else 0
theorem dl_comm (p q) : dl p q = dl q p := by simp [dl, eq_comm]

abbrev Pt := Label × Space
def flipL (l : Label) : Label := ⟨if l.spin = 0 then 1 else if l.spin = 1 then 0 else l.spin, l.copy⟩
theorem flipL_inv : Involutive flipL := by
  rintro ⟨s, k⟩; simp only [flipL]; congr 1; /-> s k : ℕ  ⊢ (if (if s = 0 then 1 else if s = 1 then 0 else s) = 0 then 1 else if (if s = 0 then 1 else if s = 1 then 0 else s) = 1 then 0 else if s = 0 then 1 else if s = 1 then 0 else s) = s -/ grind
def flipP (z : Pt) : Pt := (flipL z.1, z.2)
theorem flipP_mp : MeasurePreserving flipP := by
  have h : MeasurePreserving flipL := ⟨Measurable.of_discrete, Measure.ext_of_singleton fun l => by
    --> l : Label  ⊢ (Measure.map flipL volume) {l} = volume {l}
    rw [Measure.map_apply Measurable.of_discrete (measurableSet_singleton l)]
    --> ⊢ volume (flipL ⁻¹' {l}) = volume {l}
    have : flipL ⁻¹' {l} = {flipL l} := by ext k; /-> k : Label  ⊢ k ∈ flipL ⁻¹' {l} ↔ k ∈ {flipL l} -/ simp [flipL_inv.eq_iff]
    rw [this, volume_label, volume_label]⟩
  exact h.prod (MeasurePreserving.id volume)
def isS (s : ℕ) (z : Pt) : ℝ := if min z.1.spin 1 = s then 1 else 0
theorem isS_nonneg (s z) : 0 ≤ isS s z := by unfold isS; /-> ⊢ 0 ≤ if min z.1.spin 1 = s then 1 else 0 -/ positivity
theorem isS_bdd (s) : Bounded (isS s) :=
  ⟨(Measurable.of_discrete (f := fun l : Label => if min l.spin 1 = s then (1:ℝ) else 0)).comp measurable_fst,
    1, fun z => by unfold isS; /-> ⊢ ‖if min z.1.spin 1 = s then 1 else 0‖ ≤ 1 -/ split <;> simp⟩

def upF {n : ℕ} (u : (Fin n → Pt) → ℝ) (z : Fin n → Pt) : ℝ :=
  ∑ j, isS 0 (z j) * u (update z j (flipP (z j)))

theorem upF_tame {n : ℕ} {u : (Fin n → Pt) → ℝ} (h : Tame u) : Tame (upF u) := by
  refine Tame.sum fun j _ => ((isS_bdd 0).comp (measurable_pi_apply j)).mul_tame (h.comp ?_)
  --> j : Fin n;  x✝ : j ∈ univ  ⊢ MeasurePreserving (fun x => update x j (flipP (x j))) volume volume
  have := volume_preserving_pi (f := fun i : Fin n => if i = j then flipP else id) fun i => by
    --> i : Fin n  ⊢ MeasurePreserving (if i = j then flipP else id) volume volume
    split; /-> h✝ : i = j  ⊢ MeasurePreserving flipP volume volume -/ exacts [flipP_mp, .id _]
  --> this : MeasurePreserving (fun a i => (if i = j then flipP else id) (a i)) volume volume
  have e : (fun z : Fin n → Pt => update z j (flipP (z j))) = fun a i => (if i = j then flipP else id) (a i) := by
    funext z i; /-> z : Fin n → Pt;  i : Fin n  ⊢ update z j (flipP (z j)) i = (if i = j then flipP else id) (z i) -/ by_cases h : i = j <;> simp [h]
  rw [e]; /-> ⊢ MeasurePreserving (fun a i => (if i = j then flipP else id) (a i)) volume volume -/ exact this

theorem upF_perm {n : ℕ} (u : (Fin n → Pt) → ℝ) (σ : Equiv.Perm (Fin n)) (z) :
    upF u (z ∘ σ) = upF (fun z => u (z ∘ σ)) z := by
  unfold upF
  --> ⊢ ∑ j, isS 0 ((z ∘ ⇑σ) j) * u (update (z ∘ ⇑σ) j (flipP ((z ∘ ⇑σ) j))) = ∑ j, isS 0 (z j) * (fun z => u (z ∘ ⇑σ)) (update z j (flipP (z j)))
  rw [← Equiv.sum_comp σ (fun j => isS 0 (z j) * u (update z j (flipP (z j)) ∘ σ))]
  --> ⊢ … = ∑ i, isS 0 (z (σ i)) * u (update z (σ i) (flipP (z (σ i))) ∘ ⇑σ)
  simp [update_comp_equiv]

def Sp : Module.End ℝ Fock where
  toFun Φ := .mk (fun n => upF (Φ.part n))
    (fun n => ⟨upF_tame (Φ.tame n), fun σ z => by
      --> ⊢ upF (Vec.part Φ n) (z ∘ ⇑σ) = parity σ * upF (Vec.part Φ n) z
      rw [upF_perm]; /-> ⊢ upF (fun z => Vec.part Φ n (z ∘ ⇑σ)) z = parity σ * upF (Vec.part Φ n) z -/ simp only [upF, Φ.anti n σ, mul_sum, mul_left_comm]⟩)
    (Φ.finite.imp fun m h n hn => by ext; /-> x✝ : Fin n → Pt  ⊢ upF (Vec.part Φ n) x✝ = 0 x✝ -/ simp [upF, h n hn])
  map_add' Φ Ψ := by ext; /-> n✝ : ℕ;  z✝ : Fin n✝ → Label × Space  ⊢ (Vec.mk (fun n => upF (Vec.part (Φ + Ψ) n)) ⋯ ⋯).part n✝ z✝ = Vec.part (Vec.mk (fun n => upF (Vec.part Φ n)) ⋯ ⋯ + Vec.mk (fun n => upF (Vec.part Ψ n)) ⋯ ⋯) n✝ z✝ -/ simp [upF, mul_add, sum_add_distrib]
  map_smul' c Φ := by ext; /-> n✝ : ℕ;  z✝ : Fin n✝ → Label × Space  ⊢ (Vec.mk (fun n => upF (Vec.part (c • Φ) n)) ⋯ ⋯).part n✝ z✝ = Vec.part ((RingHom.id ℝ) c • Vec.mk (fun n => upF (Vec.part Φ n)) ⋯ ⋯) n✝ z✝ -/ simp [upF, mul_sum, mul_left_comm]
theorem part_Sp (Φ : Fock) (n) : (Sp Φ).part n = upF (Φ.part n) := rfl

theorem upF_cons {n : ℕ} (w : (Fin (n+1) → Pt) → ℝ) (y z) :
    upF w (Fin.cons y z) = isS 0 y * w (Fin.cons (flipP y) z) + upF (fun z => w (Fin.cons y z)) z := by
  simp [upF, Fin.sum_univ_succ, Fin.cons_update]

theorem remove_Sp {f : Space → ℝ} (hf : Rapid f) (s k) (Φ : Fock) :
    remove (tag ⟨s, k⟩ f) (Sp Φ) = Sp (remove (tag ⟨s, k⟩ f) Φ) + dl s 0 • remove (tag ⟨1, k⟩ f) Φ := by
  have T := fun l => tame_orbital l hf
  --> T : ∀ (l : Label), Tame (tag l f)
  ext n z
  --> n : ℕ;  z : Fin n → Label × Space  ⊢ (… (Sp Φ)).part n z = Vec.part (… + …) n z
  simp only [part_add, part_smul, part_Sp, part_remove _ (T _), lower, upF_cons, mul_add]
  --> ⊢ ∫ (y : Label × Space), tag { spin := s, copy := k } f y * (isS 0 y * Vec.part Φ (n + 1) (Fin.cons (flipP y) z)) + tag { spin := s, copy := k } f y * upF (fun z => Vec.part Φ (n + 1) (Fin.cons y z)) z = upF (lower (tag { spin := s, copy := k } f) (Vec.part Φ (n + 1))) z + dl s 0 * ∫ (y : Label × Space), tag { spin := 1, copy := k } f y * Vec.part Φ (n + 1) (Fin.cons y z)
  have I (z) := ((T ⟨s, k⟩).mul ((Φ.tame (n+1)).slice z)).2
  --> I : ∀ (z : Fin n → Label × Space), Integrable (fun x => tag { spin := s, copy := k } f x * Vec.part Φ (n + 1) (Fin.cons x z)) volume
  rw [integral_add, add_comm]
  --> ⊢ (∫ (a : Label × Space), tag { spin := s, copy := k } f a * upF (fun z => Vec.part Φ (n + 1) (Fin.cons a z)) z) + ∫ (a : Label × Space), tag { spin := s, copy := k } f a * (isS 0 a * Vec.part Φ (n + 1) (Fin.cons (flipP a) z)) = …
  · congr 1
    --> ⊢ ∫ (a : Label × Space), … = …
    · simp only [upF, lower, mul_sum, mul_left_comm (tag _ _ _)]
      --> ⊢ ∫ (a : Label × Space), ∑ x, isS 0 (z x) * (tag { spin := s, copy := k } f a * Vec.part Φ (n + 1) (Fin.cons a (update z x (flipP (z x))))) = ∑ j, isS 0 (z j) * ∫ (y : Label × Space), tag { spin := s, copy := k } f y * Vec.part Φ (n + 1) (Fin.cons y (update z j (flipP (z j))))
      rw [integral_finsetSum _ fun j _ => (I _).const_mul _]; /-> ⊢ ∑ i, ∫ (a : Label × Space), isS 0 (z i) * (tag { spin := s, copy := k } f a * Vec.part Φ (n + 1) (Fin.cons a (update z i (flipP (z i))))) = … -/ simp only [integral_const_mul]
    --> ⊢ ∫ (a : Label × Space), tag { spin := s, copy := k } f a * (isS 0 a * Vec.part Φ (n + 1) (Fin.cons (flipP a) z)) = dl s 0 * ∫ (y : Label × Space), tag { spin := 1, copy := k } f y * Vec.part Φ (n + 1) (Fin.cons y z)
    · simp only [integral_tag (volume_label _)]
      --> ⊢ ∫ (y : Space), f y * (isS 0 ({ spin := s, copy := k }, y) * Vec.part Φ (n + 1) (Fin.cons (flipP ({ spin := s, copy := k }, y)) z)) = dl s 0 * ∫ (y : Space), f y * Vec.part Φ (n + 1) (Fin.cons ({ spin := 1, copy := k }, y) z)
      by_cases h : s = 0 <;> simp [isS, dl, h, flipP, flipL]
  --> ⊢ Integrable (fun y => …) volume
  · exact ((T _).mul ((isS_bdd 0).mul (((Φ.tame (n+1)).slice z).comp flipP_mp.measurable))).2
  --> ⊢ Integrable (fun y => …) volume
  · simp only [upF, mul_sum, mul_left_comm (tag _ _ _)]
    --> ⊢ Integrable (fun y => ∑ x, isS 0 (z x) * (tag { spin := s, copy := k } f y * Vec.part Φ (n + 1) (Fin.cons y (update z x (flipP (z x)))))) volume
    exact integrable_finsetSum _ fun j _ => (I _).const_mul _

theorem Sp_add {f : Space → ℝ} (hf : Rapid f) (s k) (Φ : Fock) :
    Sp (add (tag ⟨s, k⟩ f) Φ) = add (tag ⟨s, k⟩ f) (Sp Φ) + dl s 1 • add (tag ⟨0, k⟩ f) Φ := by
  have T := fun l => tame_orbital l hf
  --> T : ∀ (l : Label), Tame (tag l f)
  ext (_ | n) z
  --> z : Fin 0 → Label × Space  ⊢ Vec.part (Sp …) 0 z = (… + …).part 0 z
  · simp [part_Sp, part_add_zero _ (T _), upF]
  --> n : ℕ;  z : Fin (n + 1) → Label × Space  ⊢ Vec.part (Sp …) (n + 1) z = (… + …).part (n + 1) z
  simp only [part_add, part_smul, part_Sp, part_add_succ _ (T _)]
  --> ⊢ upF (raise (tag { spin := s, copy := k } f) (Vec.part Φ n)) z = raise (tag { spin := s, copy := k } f) (upF (Vec.part Φ n)) z + dl s 1 * raise (tag { spin := 0, copy := k } f) (Vec.part Φ n) z
  have key (z : Fin (n+1) → Pt) : upF (tensor (tag ⟨s, k⟩ f) (Φ.part n)) z =
      tensor (tag ⟨s, k⟩ f) (upF (Φ.part n)) z + dl s 1 * tensor (tag ⟨0, k⟩ f) (Φ.part n) z := by
    induction z using Fin.consCases with | _ y z
    --> y : Pt;  z : Fin n → Pt
    --> ⊢ upF … (Fin.cons y z) = tensor (tag { spin := s, copy := k } f) (upF (Vec.part Φ n)) (Fin.cons y z) + dl s 1 * tensor (tag { spin := 0, copy := k } f) (Vec.part Φ n) (Fin.cons y z)
    rw [upF_cons]
    --> ⊢ isS 0 y * tensor (tag { spin := s, copy := k } f) (Vec.part Φ n) (Fin.cons (flipP y) z) + upF (fun z => tensor (tag { spin := s, copy := k } f) (Vec.part Φ n) (Fin.cons y z)) z = …
    have : isS 0 y * tag ⟨s, k⟩ f (flipP y) = dl s 1 * tag ⟨0, k⟩ f y := by
      obtain ⟨⟨t, l⟩, x⟩ := y
      --> x : Space;  t l : ℕ
      --> ⊢ isS 0 ({ spin := t, copy := l }, x) * tag { spin := s, copy := k } f (flipP ({ spin := t, copy := l }, x)) = dl s 1 * tag { spin := 0, copy := k } f ({ spin := t, copy := l }, x)
      by_cases h : t = 0 <;> by_cases h' : s = 1 <;> simp [isS, tag, flipP, flipL, dl, h, h', eq_comm] <;> grind
    simp only [tensor, Fin.cons_zero, Fin.tail_cons, ← mul_assoc, this]
    --> ⊢ dl s 1 * tag { spin := 0, copy := k } f y * Vec.part Φ n z + upF (fun z => tag { spin := s, copy := k } f y * Vec.part Φ n z) z = tag { spin := s, copy := k } f y * upF (Vec.part Φ n) z + dl s 1 * tag { spin := 0, copy := k } f y * Vec.part Φ n z
    simp only [upF, mul_sum, mul_left_comm (isS _ _), add_comm]
  calc _ = ∑ p, parity (Equiv.swap 0 p) * upF (tensor (tag ⟨s, k⟩ f) (Φ.part n)) (z ∘ Equiv.swap 0 p) := by
        simp only [upF_perm]; simp only [upF, raise, mul_sum]; rw [sum_comm]; /-> ⊢ ∑ y, ∑ x, isS 0 (z x) * (parity (Equiv.swap 0 y) * tensor (tag { spin := s, copy := k } f) (Vec.part Φ n) (update z x (flipP (z x)) ∘ ⇑(Equiv.swap 0 y))) = ∑ x, ∑ i, parity (Equiv.swap 0 x) * (isS 0 (z i) * tensor (tag { spin := s, copy := k } f) (Vec.part Φ n) (update z i (flipP (z i)) ∘ ⇑(Equiv.swap 0 x))) -/ simp only [mul_left_comm]
    _ = _ := by simp only [key, raise, mul_add, sum_add_distrib, mul_sum, mul_left_comm]

theorem Sp_embed {N up : ℕ} {ψ : Config N → ℝ} (hψ : Rapid ψ) (hS : PureSpin up ψ) :
    Sp (Fock.embed up ψ) = 0 := by
  suffices Sp (place up ψ) = 0 by simp [Fock.embed, this]
  ext n z
  --> n : ℕ;  z : Fin n → Label × Space  ⊢ Vec.part (Sp (place up ψ)) n z = Vec.part 0 n z
  rw [part_Sp, part_place (tame hψ)]
  --> ⊢ upF (Pi.single N (alt (withSpin up ψ)) n) z = Vec.part 0 n z
  rcases ne_or_eq n N with h | rfl
  --> h : n ≠ N
  · simp [h, upF]
  --> ψ : Config n → ℝ  ⊢ upF (Pi.single n (alt (withSpin up ψ)) n) z = Vec.part 0 n z
  rw [Pi.single_eq_same]
  --> ⊢ upF (alt (withSpin up ψ)) z = Vec.part 0 n z
  have h1 : upF (alt (withSpin up ψ)) z = alt (upF (withSpin up ψ)) z := by
    simp only [alt, upF_perm]; simp only [upF, alt, mul_sum]; rw [sum_comm]; /-> ⊢ ∑ y, ∑ x, isS 0 (z x) * (parity y * withSpin up ψ (update z x (flipP (z x)) ∘ ⇑y)) = ∑ x, ∑ i, parity x * (isS 0 (z i) * withSpin up ψ (update z i (flipP (z i)) ∘ ⇑x)) -/ simp only [mul_left_comm]
  rw [h1]; simp only [alt, upF, mul_sum, part_zero]; rw [sum_comm]
  --> ⊢ ∑ y, ∑ x, parity x * (isS 0 ((z ∘ ⇑x) y) * withSpin up ψ (update (z ∘ ⇑x) y (flipP ((z ∘ ⇑x) y)))) = 0
  refine sum_eq_zero fun j _ => ?_
  --> j : Fin n;  x✝ : j ∈ univ
  --> ⊢ ∑ x, parity x * (isS 0 ((z ∘ ⇑x) j) * withSpin up ψ (update (z ∘ ⇑x) j (flipP ((z ∘ ⇑x) j)))) = 0
  let L : Fin n → Label := update (labels up) j ⟨0, 0⟩
  let u (z : Fin n → Pt) : ℝ := (if Prod.fst ∘ z = L then 1 else 0) * ψ (Prod.snd ∘ z)
  have h2 (z : Fin n → Pt) : isS 0 (z j) * withSpin up ψ (update z j (flipP (z j))) =
      if up ≤ j.val then u z else 0 := by
    have : Prod.snd ∘ update z j (flipP (z j)) = Prod.snd ∘ z := by
      funext i; /-> i : Fin n  ⊢ (Prod.snd ∘ update z j (flipP (z j))) i = (Prod.snd ∘ z) i -/ by_cases h : i = j <;> simp [h, flipP]
    simp only [withSpin, tag, this]
    --> ⊢ isS 0 (z j) * ((if Prod.fst ∘ update z j (flipP (z j)) = labels up then 1 else 0) * ψ (Prod.snd ∘ z)) = if up ≤ ↑j then u z else 0
    simp only [u, L, comp_update, update_eq_iff, eq_update_iff, comp_apply]
    --> ⊢ isS 0 (z j) * ((if (flipP (z j)).1 = labels up j ∧ ∀ (x : Fin n), x ≠ j → (z x).1 = labels up x then 1 else 0) * ψ (Prod.snd ∘ z)) = if up ≤ ↑j then (if (z j).1 = { spin := 0, copy := 0 } ∧ ∀ (x : Fin n), x ≠ j → (z x).1 = labels up x then 1 else 0) * ψ (Prod.snd ∘ z) else 0
    rcases z j with ⟨⟨t, l⟩, x⟩
    --> x : Space;  t l : ℕ
    --> ⊢ isS 0 ({ spin := t, copy := l }, x) * ((if (flipP ({ spin := t, copy := l }, x)).1 = labels up j ∧ … then 1 else 0) * ψ (Prod.snd ∘ z)) = if up ≤ ↑j then (if ({ spin := t, copy := l }, x).1 = { spin := 0, copy := 0 } ∧ … then 1 else 0) * ψ (Prod.snd ∘ z) else 0
    have : labels up j = ⟨if up ≤ j.val then 1 else 0, 0⟩ := by simp [labels, spin]; /-> ⊢ (if ↑j < up then 0 else 1) = if up ≤ ↑j then 1 else 0 -/ grind
    rw [this]
    --> ⊢ isS 0 ({ spin := t, copy := l }, x) * ((if … = { spin := if up ≤ ↑j then 1 else 0, copy := 0 } ∧ … then 1 else 0) * ψ (Prod.snd ∘ z)) = …
    by_cases h : t = 0 <;> by_cases h' : up ≤ j.val <;> simp [isS, flipP, flipL, h, h']
  simp only [h2]
  --> ⊢ (∑ x, parity x * if up ≤ ↑j then u (z ∘ ⇑x) else 0) = 0
  split_ifs with hj
  swap; /-> hj : ¬up ≤ ↑j  ⊢ ∑ x, parity x * 0 = 0 -/ · simp
  --> hj : up ≤ ↑j  ⊢ ∑ x, parity x * u (z ∘ ⇑x) = 0
  have h3 (z : Fin n → Pt) : u z = ∑ i : Fin n with i.val < up, u (z ∘ Equiv.swap i j) := by
    simp only [u]; rw [hS j hj, mul_sum]
    --> ⊢ ∑ i with ↑i < up, (if Prod.fst ∘ z = L then 1 else 0) * ψ ((Prod.snd ∘ z) ∘ ⇑(Equiv.swap i j)) = ∑ x with ↑x < up, (if Prod.fst ∘ z ∘ ⇑(Equiv.swap x j) = L then 1 else 0) * ψ (Prod.snd ∘ z ∘ ⇑(Equiv.swap x j))
    refine sum_congr rfl fun i hi => ?_
    --> i : Fin n;  hi : i ∈ {i | ↑i < up}
    --> ⊢ … = (if Prod.fst ∘ z ∘ ⇑(Equiv.swap i j) = L then 1 else 0) * ψ (Prod.snd ∘ z ∘ ⇑(Equiv.swap i j))
    rw [mem_filter_univ] at hi
    --> hi : ↑i < up
    have ne : i ≠ j := by rintro rfl; /-> x✝ : i ∈ univ;  h2 : ∀ (z : Fin n → Pt), isS 0 (z i) * withSpin up ψ (update z i (flipP (z i))) = if up ≤ ↑i then u z else 0;  hj : up ≤ ↑i  ⊢ False -/ omega
    have hL : L ∘ Equiv.swap i j = L := funext (Equiv.apply_swap_eq_self (by simp [L, ne, labels, spin, hi]))
    have : Prod.fst ∘ z ∘ Equiv.swap i j = L ↔ Prod.fst ∘ z = L := by
      conv_lhs => rw [← hL]
      --> ⊢ Prod.fst ∘ z ∘ ⇑(Equiv.swap i j) = L ∘ ⇑(Equiv.swap i j) ↔ Prod.fst ∘ z = L
      exact (Equiv.swap i j).surjective.injective_comp_right.eq_iff (a := Prod.fst ∘ z)
    simp only [this]; /-> ⊢ … = (if Prod.fst ∘ z = L then 1 else 0) * … -/ rfl
  have h4 (i : Fin n) (hi : i.val < up) : ∑ σ : Equiv.Perm (Fin n), parity σ * u ((z ∘ σ) ∘ Equiv.swap i j) = -alt u z := by
    have ne : i ≠ j := by rintro rfl; /-> x✝ : i ∈ univ;  h2 : ∀ (z : Fin n → Pt), isS 0 (z i) * withSpin up ψ (update z i (flipP (z i))) = if up ≤ ↑i then u z else 0;  hj : up ≤ ↑i;  h3 : ∀ (z : Fin n → Pt), u z = ∑ i_1 with ↑i_1 < up, u (z ∘ ⇑(Equiv.swap i_1 i))  ⊢ False -/ omega
    rw [alt, ← Equiv.sum_comp (Equiv.mulRight (Equiv.swap i j)) (fun σ => parity σ * u (z ∘ σ))]
    --> ⊢ … = -∑ i_1, parity ((Equiv.mulRight (Equiv.swap i j)) i_1) * u (z ∘ ⇑((Equiv.mulRight (Equiv.swap i j)) i_1))
    simp [parity_mul, parity_swap, ne, comp_assoc]
  have h5 : alt u z = ∑ i : Fin n with i.val < up, -alt u z := by
    refine Eq.trans ?_ (sum_congr rfl fun i hi => h4 i (by simpa using hi))
    --> ⊢ alt u z = ∑ i with ↑i < up, ∑ σ, parity σ * u ((z ∘ ⇑σ) ∘ ⇑(Equiv.swap i j))
    rw [sum_comm]
    --> ⊢ alt u z = ∑ y, ∑ x with ↑x < up, parity y * u ((z ∘ ⇑y) ∘ ⇑(Equiv.swap x j))
    exact sum_congr rfl fun σ _ => by rw [← mul_sum, ← h3]
  rw [sum_const, nsmul_eq_mul] at h5
  --> h5 : alt u z = ↑(#{i | ↑i < up}) * -alt u z
  change alt u z = 0
  have : (1 + (#{i : Fin n | i.val < up} : ℝ)) * alt u z = 0 := by
    generalize alt u z = y at h5; generalize (#{i : Fin n | i.val < up} : ℝ) = w at h5
    --> y w : ℝ;  h5 : y = w * -y  ⊢ (1 + w) * y = 0
    linear_combination h5
  exact (mul_eq_zero.1 this).resolve_left (add_pos_of_pos_of_nonneg one_pos (Nat.cast_nonneg _)).ne'

def tot (s : ℕ) : Module.End ℝ Fock := total (isS s)
def Cnt (u d : ℝ) (Φ : Fock) : Prop := tot 0 Φ = u • Φ ∧ tot 1 Φ = d • Φ

theorem tot_neg {s : ℕ} {t : ℝ} {Φ : Fock} (h : tot s Φ = t • Φ) (ht : t < 0) : Φ = 0 := by
  ext n z
  --> n : ℕ;  z : Fin n → Label × Space  ⊢ Vec.part Φ n z = Vec.part 0 n z
  have := congrArg (fun Φ : Fock => Φ.part n z) h
  --> this : Vec.part ((tot s) Φ) n z = Vec.part (t • Φ) n z
  simp only [tot, part_total _ (isS_bdd s), part_smul] at this
  --> this : (∑ j, isS s (z j)) * Vec.part Φ n z = t * Vec.part Φ n z
  have h0 : 0 ≤ ∑ j, isS s (z j) := sum_nonneg fun _ _ => isS_nonneg _ _
  exact (mul_eq_mul_right_iff.1 this).resolve_left (by linarith)

def vc : Fock →ₗ[ℝ] ℝ where
  toFun Φ := Φ.part 0 Fin.elim0
  map_add' _ _ := by simp
  map_smul' _ _ := by simp

theorem Cnt.vacuum {u d : ℝ} {Φ : Fock} (h : Cnt u d Φ) (h0 : u + d ≤ 0) (hv : vc Φ = 0) : Φ = 0 := by
  ext (_ | n) z
  --> z : Fin 0 → Label × Space  ⊢ Vec.part Φ 0 z = Vec.part 0 0 z
  · rw [Subsingleton.elim z Fin.elim0]; /-> ⊢ Vec.part Φ 0 Fin.elim0 = Vec.part 0 0 Fin.elim0 -/ exact hv
  --> n : ℕ;  z : Fin (n + 1) → Label × Space  ⊢ Vec.part Φ (n + 1) z = Vec.part 0 (n + 1) z
  have a := congrArg (fun Φ : Fock => Φ.part _ z) h.1
  --> a : Vec.part ((tot 0) Φ) (n + 1) z = Vec.part (u • Φ) (n + 1) z
  have b := congrArg (fun Φ : Fock => Φ.part _ z) h.2
  --> b : Vec.part ((tot 1) Φ) (n + 1) z = Vec.part (d • Φ) (n + 1) z
  simp only [tot, part_total _ (isS_bdd _), part_smul] at a b
  --> a : (∑ j, isS 0 (z j)) * Vec.part Φ (n + 1) z = u * Vec.part Φ (n + 1) z
  --> b : (∑ j, isS 1 (z j)) * Vec.part Φ (n + 1) z = d * Vec.part Φ (n + 1) z
  have c : ∑ j, isS 0 (z j) + ∑ j, isS 1 (z j) = n + 1 := by
    have : ∀ y, isS 0 y + isS 1 y = 1 := by intro y; unfold isS; /-> y : Pt  ⊢ ((if min y.1.spin 1 = 0 then 1 else 0) + if min y.1.spin 1 = 1 then 1 else 0) = 1 -/ grind
    simp [← sum_add_distrib, this]
  have : (n + 1 - (u + d)) * Φ.part _ z = 0 := by rw [← c]; /-> ⊢ (∑ j, isS 0 (z j) + ∑ j, isS 1 (z j) - (u + d)) * Vec.part Φ (n + 1) z = 0 -/ linarith
  --> this : (↑n + 1 - (u + d)) * Vec.part Φ (n + 1) z = 0
  exact (mul_eq_zero.1 this).resolve_left (by have : (0:ℝ) ≤ n := n.cast_nonneg; /-> ⊢ ¬↑n + 1 - (u + d) = 0 -/ linarith)

theorem cnt_embed {N up : ℕ} {ψ : Config N → ℝ} (hψ : Rapid ψ) (hup : up ≤ N) :
    Cnt up (N - up : ℕ) (Fock.embed up ψ) := by
  suffices ∀ s, tot s (place up ψ) = (spinCount N up s : ℝ) • place up ψ by
    --> this : ∀ (s : ℕ), (tot s) (place up ψ) = ↑(spinCount N up s) • place up ψ
    constructor <;> simp only [Fock.embed, map_smul, this] <;> rw [smul_comm] <;> rfl
  intro s
  --> s : ℕ
  ext n z
  --> n : ℕ;  z : Fin n → Label × Space
  --> ⊢ Vec.part ((tot s) (place up ψ)) n z = (↑(spinCount N up s) • place up ψ).part n z
  simp only [tot, part_total _ (isS_bdd _), part_smul, part_place (tame hψ)]
  --> ⊢ (∑ j, isS s (z j)) * Pi.single N (alt (withSpin up ψ)) n z = ↑(spinCount N up s) * Pi.single N (alt (withSpin up ψ)) n z
  rcases ne_or_eq n N with h | rfl
  --> h : n ≠ N
  · simp [h]
  --> ψ : Config n → ℝ;  hup : up ≤ n
  --> ⊢ (∑ j, isS s (z j)) * Pi.single n (alt (withSpin up ψ)) n z = ↑(spinCount n up s) * Pi.single n (alt (withSpin up ψ)) n z
  rw [Pi.single_eq_same, alt, mul_sum, mul_sum]
  --> ⊢ ∑ i, (∑ j, isS s (z j)) * (parity i * withSpin up ψ (z ∘ ⇑i)) = ∑ i, ↑(spinCount n up s) * (parity i * withSpin up ψ (z ∘ ⇑i))
  refine sum_congr rfl fun σ _ => ?_
  --> σ : Equiv.Perm (Fin n);  x✝ : σ ∈ univ
  --> ⊢ (∑ j, isS s (z j)) * (parity σ * withSpin up ψ (z ∘ ⇑σ)) = ↑(spinCount n up s) * (parity σ * withSpin up ψ (z ∘ ⇑σ))
  by_cases h : Prod.fst ∘ z ∘ σ = labels up
  --> h : Prod.fst ∘ z ∘ ⇑σ = labels up
  · congr 1
    --> ⊢ ∑ j, isS s (z j) = ↑(spinCount n up s)
    rw [← Equiv.sum_comp σ, ← card_spin hup, ← sum_boole]
    --> ⊢ ∑ i, isS s (z (σ i)) = ∑ x, if spin up x = s then 1 else 0
    refine sum_congr rfl fun i _ => ?_
    --> i : Fin n;  x✝ : i ∈ univ  ⊢ isS s (z (σ i)) = if spin up i = s then 1 else 0
    have : (z (σ i)).1 = labels up i := congrFun h i
    have e : min (spin up i) 1 = spin up i := by unfold spin; /-> ⊢ min (if ↑i < up then 0 else 1) 1 = if ↑i < up then 0 else 1 -/ split <;> rfl
    simp only [isS, this, labels, e]
  --> h : ¬Prod.fst ∘ z ∘ ⇑σ = labels up
  · simp [withSpin, tag, h]

theorem embed_lin {N up : ℕ} {ψ φ : Config N → ℝ} (hψ : Rapid ψ) (hφ : Rapid φ) (t : ℝ) :
    Fock.embed up (t • ψ + φ) = t • Fock.embed up ψ + Fock.embed up φ := …  -- left out, as it's proved elsewhere

structure Car where
  (a c : ℕ → ℕ → Module.End ℝ Fock)
  adj s p u w : ⟪c s p u, w⟫ = ⟪u, a s p w⟫
  aa s p t q u : a s p (a t q u) = -a t q (a s p u)
  cc s p t q u : c s p (c t q u) = -c t q (c s p u)
  ac s p t q u : a s p (c t q u) = (dl s t * dl p q) • u - c t q (a s p u)
  tot_a s t p u : tot s (a t p u) = a t p (tot s u) - dl (min t 1) s • a t p u
  tot_c s t p u : tot s (c t p u) = c t p (tot s u) + dl (min t 1) s • c t p u
  le_tot s (I : Finset ℕ) u : ∑ p ∈ I, ⟪a s p u, a s p u⟫ ≤ ⟪u, tot (min s 1) u⟫
  a_Sp s p u : a s p (Sp u) = Sp (a s p u) + dl s 0 • a 1 p u
  Sp_c s p u : Sp (c s p u) = c s p (Sp u) + dl s 1 • c 0 p u

theorem exists_car {M : ℕ} {φ : ℕ → Orbital} (h : Orbitals M φ) (hM : 0 < M) :
    ∃ m : Car, ∀ s, ∀ p < M, m.a s p = Fock.destroy s (φ p) := by
  let f p := φ (if p < M then p else 0)
  have hf p : Rapid (f p) := (h.trial _ (by split <;> assumption)).rapid
  let F s p : Pt → ℝ := tag ⟨s, if p < M then 0 else p⟩ (f p)
  have hF s p : Tame (F s p) := tame_orbital _ (hf p)
  have orth s p t q : ∫ z, F s p z * F t q z = dl s t * dl p q := by
    simp only [F]; rw [integral_tag (volume_label _)]
    --> ⊢ ∫ (y : Space), f p y * tag { spin := t, copy := if q < M then 0 else q } (f q) ({ spin := s, copy := if p < M then 0 else p }, y) = dl s t * dl p q
    by_cases e : s = t
    swap; /-> e : ¬s = t -/ · simp [tag, dl, e]
    --> e : s = t
    by_cases hp : p < M <;> by_cases hq : q < M
    --> hp : p < M;  hq : q < M
    · simp [tag, dl, e, f, hp, hq, h.overlap]
    --> hp : p < M;  hq : ¬q < M
    · simp [tag, dl, e, f, hp, hq, show p ≠ q by omega, show 0 ≠ q by omega]
    --> hp : ¬p < M;  hq : q < M
    · simp [tag, dl, e, f, hp, hq, show p ≠ q by omega, show p ≠ 0 by omega]
    --> hp : ¬p < M;  hq : ¬q < M
    · by_cases e' : p = q <;> simp [tag, dl, e, f, hp, hq, e', h.overlap 0 hM 0 hM]
  have pr s t p : (fun z => isS s z * F t p z) = if min t 1 = s then F t p else 0 := by
    funext z
    --> z : Pt  ⊢ isS s z * F t p z = (if min t 1 = s then F t p else 0) z
    by_cases e : z.1 = ⟨t, if p < M then 0 else p⟩ <;> by_cases e' : min t 1 = s <;> simp [isS, F, tag, e, e']
  refine ⟨{
    a s p := remove (F s p), c s p := add (F s p)
    adj _ _ _ _ := inner_add ..
    aa _ _ _ _ _ := remove_remove ..
    cc _ _ _ _ _ := add_add ..
    ac s p t q u := by rw [remove_add u (hF _ _) (hF _ _), orth]
    tot_a s t p u := by
      --> s t p : ℕ;  u : Fock
      --> ⊢ (tot s) ((remove (F t p)) u) = (remove (F t p)) ((tot s) u) - dl (min t 1) s • (remove (F t p)) u
      rw [tot, total_remove u (isS_bdd s) (hF _ _), pr, dl]; /-> ⊢ (remove (F t p)) ((total (isS s)) u) - (remove (if min t 1 = s then F t p else 0)) u = (remove (F t p)) ((total (isS s)) u) - (if min t 1 = s then 1 else 0) • (remove (F t p)) u -/ split <;> simp [remove_zero]
    tot_c s t p u := by
      --> s t p : ℕ;  u : Fock
      --> ⊢ (tot s) ((add (F t p)) u) = (add (F t p)) ((tot s) u) + dl (min t 1) s • (add (F t p)) u
      rw [tot, total_add u (isS_bdd s) (hF _ _), pr, dl]; /-> ⊢ (add (F t p)) ((total (isS s)) u) + (add (if min t 1 = s then F t p else 0)) u = (add (F t p)) ((total (isS s)) u) + (if min t 1 = s then 1 else 0) • (add (F t p)) u -/ split <;> simp [add_zero']
    le_tot s I u := sum_remove_le u (fun p _ => hF s p) (isS_bdd _) fun w hw => by
      --> s : ℕ;  I : Finset ℕ;  u : Fock;  w : Label × Space → ℝ;  hw : Tame w
      --> ⊢ ∑ i ∈ I, (∫ (y : Label × Space), F s i y * w y) ^ 2 ≤ ∫ (y : Label × Space), isS (min s 1) y * w y * w y
      refine le_of_eq_of_le (sum_congr rfl fun p hp => ?_) ((bessel I (fun p _ => (hF s p).memLp)
        (fun p _ q _ => by simpa [dl] using orth s p s q) ((isS_bdd (min s 1)).mul_tame hw).memLp).trans_eq ?_)
      --> p : ℕ;  hp : p ∈ I
      --> ⊢ (∫ (y : Label × Space), F s p y * w y) ^ 2 = (∫ (x : Pt), F s p x * (isS (min s 1) x * w x)) ^ 2
      · congr 2; ext z
        --> z : Label × Space  ⊢ F s p z * w z = F s p z * (isS (min s 1) z * w z)
        rw [← mul_assoc, mul_comm _ (isS ..), congrFun (pr _ s p) z, if_pos rfl]
      --> ⊢ ∫ (x : Pt), (isS (min s 1) x * w x) ^ 2 = ∫ (y : Label × Space), isS (min s 1) y * w y * w y
      · simp +contextual [isS, sq]
    a_Sp s p u := remove_Sp (hf p) ..
    Sp_c s p u := Sp_add (hf p) .. }, fun s p hp => by simp [F, f, hp, Fock.destroy]⟩

theorem pk_inner {X : Type*} (v : X → Fock) : PosKernel fun x y => ⟪v x, v y⟫ :=
  ⟨fun _ _ => real_inner_comm _ _, fun n c x => by
    have := real_inner_self_nonneg (x := ∑ i, c i • v (x i))
    rw [sum_inner] at this
    simp only [inner_sum, real_inner_smul_left, real_inner_smul_right] at this
    exact this.trans_eq (sum_congr rfl fun _ _ => sum_congr rfl fun _ _ => by ring)⟩

namespace Car
variable (m : Car) (Φ : Fock)
def g (p q : ℕ) : ℝ := ∑ s ∈ range 2, ⟪m.a s p Φ, m.a s q Φ⟫
def G (p q r u : ℕ) : ℝ := ∑ s ∈ range 2, ∑ t ∈ range 2, ⟪m.a t q (m.a s p Φ), m.a t u (m.a s r Φ)⟫
theorem adj' (s p u w) : ⟪u, m.c s p w⟫ = ⟪m.a s p u, w⟫ := by rw [real_inner_comm, m.adj, real_inner_comm]
theorem g_comm (p q) : m.g Φ p q = m.g Φ q p := by simp only [g, real_inner_comm]
theorem G_comm (p q r u) : m.G Φ p q r u = m.G Φ r u p q := by simp only [G, real_inner_comm]
theorem G_swap (p q r u) : m.G Φ p q r u = m.G Φ q p u r := by
  rw [G, sum_comm]
  --> ⊢ ∑ y ∈ range 2, ∑ x ∈ range 2, ⟪(m.a y q) ((m.a x p) Φ), (m.a y u) ((m.a x r) Φ)⟫ = m.G Φ q p u r
  exact sum_congr rfl fun s _ => sum_congr rfl fun t _ => by rw [m.aa s q, m.aa s u, inner_neg_neg]
theorem inner_cc (s p t q u w) : ⟪m.c s p u, m.c t q w⟫ = dl s t * dl p q * ⟪u, w⟫ - ⟪m.a t q u, m.a s p w⟫ := by
  rw [m.adj, m.ac, inner_sub_right, real_inner_smul_right, m.adj']
theorem aa_self (s p u) : m.a s p (m.a s p u) = 0 := by
  have := m.aa s p s p u
  --> this : (m.a s p) ((m.a s p) u) = -(m.a s p) ((m.a s p) u)
  have h : (2:ℝ) • m.a s p (m.a s p u) = 0 := by rw [two_smul]; /-> ⊢ (m.a s p) ((m.a s p) u) + (m.a s p) ((m.a s p) u) = 0 -/ exact eq_neg_iff_add_eq_zero.1 this
  exact (smul_eq_zero.1 h).resolve_left two_ne_zero
theorem cc_self (s p u) : m.c s p (m.c s p u) = 0 := by
  have := m.cc s p s p u
  --> this : (m.c s p) ((m.c s p) u) = -(m.c s p) ((m.c s p) u)
  have h : (2:ℝ) • m.c s p (m.c s p u) = 0 := by rw [two_smul]; /-> ⊢ (m.c s p) ((m.c s p) u) + (m.c s p) ((m.c s p) u) = 0 -/ exact eq_neg_iff_add_eq_zero.1 this
  exact (smul_eq_zero.1 h).resolve_left two_ne_zero
theorem split (s p u w) : ⟪u, w⟫ = ⟪m.a s p u, m.a s p w⟫ + ⟪m.a s p (m.c s p u), m.a s p (m.c s p w)⟫ := by
  have h1 := m.inner_cc s p s p u w
  --> h1 : ⟪(m.c s p) u, (m.c s p) w⟫ = dl s s * dl p p * ⟪u, w⟫ - ⟪(m.a s p) u, (m.a s p) w⟫
  have h2 := m.inner_cc s p s p (m.c s p u) (m.c s p w)
  --> h2 : ⟪(m.c s p) ((m.c s p) u), (m.c s p) ((m.c s p) w)⟫ = dl s s * dl p p * ⟪(m.c s p) u, (m.c s p) w⟫ - ⟪(m.a s p) ((m.c s p) u), (m.a s p) ((m.c s p) w)⟫
  simp [cc_self, dl] at h1 h2
  --> h1 : ⟪(m.c s p) u, (m.c s p) w⟫ = ⟪u, w⟫ - ⟪(m.a s p) u, (m.a s p) w⟫
  --> h2 : 0 = ⟪(m.c s p) u, (m.c s p) w⟫ - ⟪(m.a s p) ((m.c s p) u), (m.a s p) ((m.c s p) w)⟫
  linarith
variable {Φ}
theorem cnt_a {u d : ℝ} (h : Cnt u d Φ) {s : ℕ} (hs : s < 2) (p) : Cnt (u - dl s 0) (d - dl s 1) (m.a s p Φ) := by
  constructor <;> simp [m.tot_a, h.1, h.2, show min s 1 = s by omega, sub_smul]
theorem cnt_c {u d : ℝ} (h : Cnt u d Φ) {s : ℕ} (hs : s < 2) (p) : Cnt (u + dl s 0) (d + dl s 1) (m.c s p Φ) := by
  constructor <;> simp [m.tot_c, h.1, h.2, show min s 1 = s by omega, add_smul]
theorem trace {u d : ℝ} (h : Cnt u d Φ) (I : Finset ℕ) : ∑ p ∈ I, m.g Φ p p ≤ (u + d) * ⟪Φ, Φ⟫ := by
  have a := m.le_tot 0 I Φ
  --> a : ∑ p ∈ I, ⟪(m.a 0 p) Φ, (m.a 0 p) Φ⟫ ≤ ⟪Φ, (tot (min 0 1)) Φ⟫
  have b := m.le_tot 1 I Φ
  --> b : ∑ p ∈ I, ⟪(m.a 1 p) Φ, (m.a 1 p) Φ⟫ ≤ ⟪Φ, (tot (min 1 1)) Φ⟫
  simp only [Nat.zero_min, min_self, h.1, h.2, real_inner_smul_right] at a b
  --> a : ∑ p ∈ I, ⟪(m.a 0 p) Φ, (m.a 0 p) Φ⟫ ≤ u * ⟪Φ, Φ⟫
  --> b : ∑ p ∈ I, ⟪(m.a 1 p) Φ, (m.a 1 p) Φ⟫ ≤ d * ⟪Φ, Φ⟫
  simp only [g, sum_range_succ, range_zero, sum_empty, zero_add, sum_add_distrib]
  --> ⊢ ∑ x ∈ I, ⟪(m.a 0 x) Φ, (m.a 0 x) Φ⟫ + ∑ x ∈ I, ⟪(m.a 1 x) Φ, (m.a 1 x) Φ⟫ ≤ (u + d) * ⟪Φ, Φ⟫
  linarith
end Car
end Ry
end
end

-- Module Sos0
section
set_option maxHeartbeats 200000
set_option maxRecDepth 600
noncomputable section
namespace Ry
open Finset QM Numerics
open scoped RealInnerProductSpace

macro "pk0 " a:ident h:ident : tactic => `(tactic| refine sc fun $a $h => ?_)
macro "pk1 " a:ident h:ident : tactic => `(tactic| refine sum_comm.trans (sc fun $a $h => ?_))
macro "pk2 " a:ident h:ident : tactic => `(tactic| refine (sin2 _ _ _ _).symm.trans (sc fun $a $h => ?_))
macro "pk3 " a:ident h:ident : tactic => `(tactic| refine (sin3 _ _ _ _ _).symm.trans (sc fun $a $h => ?_))
macro "pk4 " a:ident h:ident : tactic => `(tactic| refine (sin4 _ _ _ _ _ _).symm.trans (sc fun $a $h => ?_))
theorem dl_self (p) : dl p p = 1 := if_pos rfl
theorem dl01 : dl 0 1 = 0 := if_neg (by omega)
theorem dl10 : dl 1 0 = 0 := if_neg (by omega)
theorem sdl1 {n k : ℕ} (h : k < n) (f : ℕ → ℝ) : ∑ i ∈ range n, dl k i * f i = f k := by simp [dl, h]
theorem sdl2 {n k : ℕ} (h : k < n) (f : ℕ → ℝ) : ∑ i ∈ range n, dl i k * f i = f k := by simp [dl, h]

def gr (N : ℕ) (w : ℕ → ℝ) (y : ℕ → ℕ → ℕ → ℝ) (b q c p : ℕ) : ℝ := ∑ j ∈ range N, w j * y b q j * y c p j
theorem gr_comm (N w y b q c p) : gr N w y b q c p = gr N w y c p b q := sc fun _ _ => by ring
def PK (K : ℕ → ℕ → ℕ → ℕ → ℝ) : Prop := ∃ K' : ℕ × ℕ → ℕ × ℕ → ℝ, PosKernel K' ∧ ∀ b c, ∀ q < 7, ∀ p < 7, K' (b, q) (c, p) = K b q c p
theorem PK.lin {K L K'} (hK : PK K) (hL : PK L) (s t : ℝ) (hs : 0 ≤ s) (ht : 0 ≤ t)
    (h : ∀ b q c p, s * K b q c p + t * L b q c p = K' b q c p) : PK K' := by
  obtain ⟨A, hA, eA⟩ := hK; obtain ⟨B, hB, eB⟩ := hL
  --> A : ℕ × ℕ → ℕ × ℕ → ℝ;  hA : PosKernel A
  --> eA : ∀ (b c q : ℕ), q < 7 → ∀ p < 7, A (b, q) (c, p) = K b q c p;  B : ℕ × ℕ → ℕ × ℕ → ℝ
  --> hB : PosKernel B;  eB : ∀ (b c q : ℕ), q < 7 → ∀ p < 7, B (b, q) (c, p) = L b q c p
  exact ⟨_, (hA.const_mul hs).add (hB.const_mul ht), fun b c q hq p hp => by rw [← h, ← eA b c q hq p hp, ← eB b c q hq p hp]⟩
theorem PK.gr {K} (hK : PK K) {N} {w : ℕ → ℝ} (hw : ∀ j < N, 0 ≤ w j) (y n) (x : ℕ → ℝ) :
    0 ≤ ∑ b ∈ range n, ∑ c ∈ range n, x b * x c * ∑ q ∈ range 7, ∑ p ∈ range 7, gr N w y b q c p * K b q c p := by
  obtain ⟨A, hA, eA⟩ := hK
  --> A : ℕ × ℕ → ℕ × ℕ → ℝ;  hA : PosKernel A
  --> eA : ∀ (b c q : ℕ), q < 7 → ∀ p < 7, A (b, q) (c, p) = K b q c p
  refine (snn fun j hj => mul_nonneg (hw j hj) (hA.sum_nonneg (range n ×ˢ range 7) (fun i => x i.1 * y i.1 i.2 j) id)).trans_eq ?_
  --> ⊢ ∑ i ∈ range N, w i * ∑ i_1 ∈ range n ×ˢ range 7, ∑ j ∈ range n ×ˢ range 7, x i_1.1 * y i_1.1 i_1.2 i * A (id i_1) (id j) * (x j.1 * y j.1 j.2 i) = …
  simp only [sum_product, Ry.gr, mul_sum, sum_mul]
  --> ⊢ ∑ x_1 ∈ range N, ∑ x_2 ∈ range n, ∑ x_3 ∈ range 7, ∑ x_4 ∈ range n, ∑ i ∈ range 7, w x_1 * (x x_2 * y x_2 x_3 x_1 * A (id (x_2, x_3)) (id (x_4, i)) * (x x_4 * y x_4 i x_1)) = ∑ x_1 ∈ range n, ∑ x_2 ∈ range n, ∑ x_3 ∈ range 7, ∑ x_4 ∈ range 7, ∑ i ∈ range N, x x_1 * x x_2 * (w i * y x_1 x_3 i * y x_2 x_4 i * K x_1 x_3 x_2 x_4)
  pk1 b hb; pk2 c hc; pk1 q hq; pk1 p hp; pk0 j hj
  --> b : ℕ;  hb : b < n;  c : ℕ;  hc : c < n;  q : ℕ;  hq : q < 7;  p : ℕ;  hp : p < 7;  j : ℕ;  hj : j < N
  --> ⊢ w j * (x b * y b q j * A (id (b, q)) (id (c, p)) * (x c * y c p j)) = x b * x c * (w j * y b q j * y c p j * K b q c p)
  rw [← eA b c q hq p hp]; simp only [id]; /-> ⊢ w j * (x b * y b q j * A (b, q) (c, p) * (x c * y c p j)) = x b * x c * (w j * y b q j * y c p j * A (b, q) (c, p)) -/ ring

theorem wsum {ι κ : Type} (n : ℕ) (w : ℕ → ℝ) (I : Finset ι) (J : Finset κ) (x : ℕ → ι → ℝ) (y : ℕ → κ → ℝ) (v : ℕ → ι → Fock) (u : ℕ → κ → Fock) :
    ∑ k ∈ range n, w k * ∑ s ∈ range 2, ⟪∑ i ∈ I, x k i • v s i, ∑ j ∈ J, y k j • u s j⟫ =
      ∑ i ∈ I, ∑ j ∈ J, (∑ k ∈ range n, w k * x k i * y k j) * ∑ s ∈ range 2, ⟪v s i, u s j⟫ := by
  simp only [sum_inner]; simp only [inner_sum, real_inner_smul_left, real_inner_smul_right, sum_mul]; simp only [mul_sum]
  --> ⊢ ∑ x_1 ∈ range n, ∑ x_2 ∈ range 2, ∑ x_3 ∈ I, ∑ i ∈ J, w x_1 * (y x_1 i * (x x_1 x_3 * ⟪v x_2 x_3, u x_2 i⟫)) = ∑ x_1 ∈ I, ∑ x_2 ∈ J, ∑ x_3 ∈ range n, ∑ i ∈ range 2, w x_3 * x x_3 x_1 * y x_3 x_2 * ⟪v i x_1, u i x_2⟫
  refine (sin2 _ _ _ _).symm.trans (sum_congr rfl fun i _ => (sin2 _ _ _ _).symm.trans (sum_congr rfl fun j _ => ?_))
  --> i : ι;  x✝¹ : i ∈ I;  j : κ;  x✝ : j ∈ J
  --> ⊢ ∑ b ∈ range n, ∑ c ∈ range 2, w b * (y b j * (x b i * ⟪v c i, u c j⟫)) = ∑ x_1 ∈ range n, ∑ i_1 ∈ range 2, w x_1 * x x_1 i * y x_1 j * ⟪v i_1 i, u i_1 j⟫
  exact sc fun _ _ => sc fun _ _ => by ring

namespace Car
variable (m : Car) (Ψ : Fock)
def Sk (b q c p : ℕ) : ℝ := dl q p * m.g Ψ b c + m.G Ψ b p q c
def Tk (b q c p : ℕ) : ℝ := 3 * dl q p * m.g Ψ b c - 2 * m.G Ψ b p c q - m.G Ψ b p q c
def Fk (b q c p : ℕ) : ℝ := 2 * dl q p * m.g Ψ b c - m.G Ψ b p c q
theorem G_x (b p q c) : m.G Ψ b p q c = ∑ s ∈ range 2, ∑ t ∈ range 2, -⟪m.a t p (m.a s b Ψ), m.a s q (m.a t c Ψ)⟫ :=
  sc fun s _ => sc fun t _ => by rw [m.aa t c, inner_neg_right]
theorem pk_S : PK (m.Sk Ψ) := ⟨_, pk_inner fun x : ℕ × ℕ => m.c 0 x.2 (m.a 0 x.1 Ψ) + m.c 1 x.2 (m.a 1 x.1 Ψ), fun b c q _ p _ => by
  --> ⊢ ⟪(m.c 0 (b, q).2) ((m.a 0 (b, q).1) Ψ) + (m.c 1 (b, q).2) ((m.a 1 (b, q).1) Ψ), (m.c 0 (c, p).2) ((m.a 0 (c, p).1) Ψ) + (m.c 1 (c, p).2) ((m.a 1 (c, p).1) Ψ)⟫ = m.Sk Ψ b q c p
  rw [Sk, G_x]; simp only [g, s2, inner_add_left, inner_add_right, inner_cc, dl_self, dl01, dl10]; ring⟩
theorem pk_T : PK (m.Tk Ψ) := ⟨_, (pk_inner fun x : ℕ × ℕ => m.c 0 x.2 (m.a 0 x.1 Ψ) - m.c 1 x.2 (m.a 1 x.1 Ψ)).add
    (((pk_inner fun x : ℕ × ℕ => m.c 0 x.2 (m.a 1 x.1 Ψ)).add (pk_inner fun x : ℕ × ℕ => m.c 1 x.2 (m.a 0 x.1 Ψ))).const_mul zero_le_two), fun b c q _ p _ => by
  --> ⊢ ⟪(m.c 0 (b, q).2) ((m.a 0 (b, q).1) Ψ) - (m.c 1 (b, q).2) ((m.a 1 (b, q).1) Ψ), (m.c 0 (c, p).2) ((m.a 0 (c, p).1) Ψ) - (m.c 1 (c, p).2) ((m.a 1 (c, p).1) Ψ)⟫ + 2 * (⟪(m.c 0 (b, q).2) ((m.a 1 (b, q).1) Ψ), (m.c 0 (c, p).2) ((m.a 1 (c, p).1) Ψ)⟫ + ⟪(m.c 1 (b, q).2) ((m.a 0 (b, q).1) Ψ), (m.c 1 (c, p).2) ((m.a 0 (c, p).1) Ψ)⟫) = m.Tk Ψ b q c p
  rw [Tk, G_x _ _ b p q c]; simp only [g, G, s2, inner_sub_left, inner_sub_right, inner_cc, dl_self, dl01, dl10]; ring⟩
theorem pk_F : PK fun b q c p => 14 * dl q p * m.g Ψ b c - m.Fk Ψ b q c p := by
  have hF := PosKernel.sum (s := range 2) fun s _ => PosKernel.sum (s := range 2) fun t _ => pk_inner fun x : ℕ × ℕ => m.c t x.2 (m.a s x.1 Ψ)
  --> hF : PosKernel fun x y => ∑ a ∈ range 2, ∑ a_1 ∈ range 2, ⟪(m.c a_1 x.2) ((m.a a x.1) Ψ), (m.c a_1 y.2) ((m.a a y.1) Ψ)⟫
  have hG := PosKernel.sum (s := range 2) fun s _ => PosKernel.sum (s := range 2) fun t _ => pk_inner fun x : ℕ × ℕ => m.a t x.2 (m.a s x.1 Ψ)
  --> hG : PosKernel fun x y => ∑ a ∈ range 2, ∑ a_1 ∈ range 2, ⟪(m.a a_1 x.2) ((m.a a x.1) Ψ), (m.a a_1 y.2) ((m.a a y.1) Ψ)⟫
  have h1 := PosKernel.sum (s := range 7) fun j _ => posKernel_rank_one fun x : ℕ × ℕ => dl x.2 j - 1 / 7
  --> h1 : PosKernel fun x y => ∑ a ∈ range 7, (dl x.2 a - 1 / 7) * (dl y.2 a - 1 / 7)
  have h2 := PosKernel.sum (s := range 7) fun j _ => posKernel_rank_one fun x : ℕ × ℕ => dl x.2 j
  --> h2 : PosKernel fun x y => ∑ a ∈ range 7, dl x.2 a * dl y.2 a
  refine ⟨_, ((h1.mul hF).add (h2.mul hG)).const_mul (by norm_num : (0:ℝ) ≤ 7), fun b c q hq p hp => ?_⟩
  --> b c q : ℕ;  hq : q < 7;  p : ℕ;  hp : p < 7
  --> ⊢ 7 * ((∑ a ∈ range 7, (dl (b, q).2 a - 1 / 7) * (dl (c, p).2 a - 1 / 7)) * ∑ a ∈ range 2, ∑ a_1 ∈ range 2, ⟪(m.c a_1 (b, q).2) ((m.a a (b, q).1) Ψ), (m.c a_1 (c, p).2) ((m.a a (c, p).1) Ψ)⟫ + (∑ a ∈ range 7, dl (b, q).2 a * dl (c, p).2 a) * ∑ a ∈ range 2, ∑ a_1 ∈ range 2, ⟪(m.a a_1 (b, q).2) ((m.a a (b, q).1) Ψ), (m.a a_1 (c, p).2) ((m.a a (c, p).1) Ψ)⟫) = (fun b q c p => …) b q c p
  have e {q} (hq : q < 7) : ∑ j ∈ range 7, dl q j = 1 := by simp [dl, hq]
  simp only [sdot, sdl1 hq, e hq, e hp, Fk, g, G, s2, inner_cc, dl_self, dl01, dl10]
  by_cases h : q = p
  --> h : q = p  ⊢ (long)
  · subst h; simp only [dl_self]; push_cast; /-> hp : q < 7  ⊢ (long) -/ ring
  --> h : ¬q = p  ⊢ (long)
  · simp only [dl, if_neg h, if_neg (Ne.symm h)]; push_cast; ring
def KB (U T : ℕ → ℕ → ℕ → ℕ → ℝ) (b c : ℕ) : ℝ :=
  ∑ q ∈ range 7, ∑ p ∈ range 7, U b q c p * m.Sk Ψ b q c p + ∑ q ∈ range 7, ∑ p ∈ range 7, T b q c p * m.Tk Ψ b q c p
theorem KB_comm {U T : ℕ → ℕ → ℕ → ℕ → ℝ} (hU : ∀ b q c p, U b q c p = U c p b q) (hT : ∀ b q c p, T b q c p = T c p b q) (b c) :
    m.KB Ψ U T b c = m.KB Ψ U T c b := by
  unfold KB; refine congrArg₂ _ ?_ ?_ <;> (pk1 p hp; pk0 q hq)
  --> p : ℕ;  hp : p < 7;  q : ℕ;  hq : q < 7  ⊢ U b q c p * m.Sk Ψ b q c p = U c p b q * m.Sk Ψ c p b q
  · rw [hU, Sk, Sk, dl_comm, g_comm, G_comm, G_swap]
  --> p : ℕ;  hp : p < 7;  q : ℕ;  hq : q < 7  ⊢ T b q c p * m.Tk Ψ b q c p = T c p b q * m.Tk Ψ c p b q
  · rw [hT, Tk, Tk, dl_comm, g_comm, G_comm, G_comm _ _ b p q c, G_swap _ _ q c]
theorem KB_pos {N} {w : ℕ → ℝ} (hw : ∀ j < N, 0 ≤ w j) (y z n) (x : ℕ → ℝ) :
    0 ≤ ∑ b ∈ range n, ∑ c ∈ range n, x b * x c * m.KB Ψ (gr N w y) (gr N w z) b c := by
  simp only [KB, mul_add, sum_add_distrib]; exact add_nonneg ((m.pk_S Ψ).gr hw ..) ((m.pk_T Ψ).gr hw ..)
theorem KB_le {N} {w : ℕ → ℝ} (hw : ∀ j < N, 0 ≤ w j) (y z n) (x : ℕ → ℝ) :
    0 ≤ ∑ b ∈ range n, ∑ c ∈ range n, x b * x c *
      (28 * (∑ q ∈ range 7, gr N w y b q c q + ∑ q ∈ range 7, gr N w z b q c q) * m.g Ψ b c - m.KB Ψ (gr N w y) (gr N w z) b c) := by
  have h1 : PK fun b q c p => dl q p * (28 * m.g Ψ b c) - m.Sk Ψ b q c p :=
    (m.pk_F Ψ).lin (m.pk_T Ψ) 2 1 zero_le_two zero_le_one fun _ _ _ _ => by simp only [Sk, Tk, Fk]; /-> ⊢ 2 * (14 * dl x✝² x✝ * m.g Ψ x✝³ x✝¹ - (2 * dl x✝² x✝ * m.g Ψ x✝³ x✝¹ - m.G Ψ x✝³ x✝ x✝¹ x✝²)) + 1 * (3 * dl x✝² x✝ * m.g Ψ x✝³ x✝¹ - 2 * m.G Ψ x✝³ x✝ x✝¹ x✝² - m.G Ψ x✝³ x✝ x✝² x✝¹) = dl x✝² x✝ * (28 * m.g Ψ x✝³ x✝¹) - (dl x✝² x✝ * m.g Ψ x✝³ x✝¹ + m.G Ψ x✝³ x✝ x✝² x✝¹) -/ ring
  have h2 : PK fun b q c p => dl q p * (28 * m.g Ψ b c) - m.Tk Ψ b q c p :=
    (m.pk_F Ψ).lin (m.pk_S Ψ) 2 1 zero_le_two zero_le_one fun _ _ _ _ => by simp only [Sk, Tk, Fk]; /-> ⊢ 2 * (14 * dl x✝² x✝ * m.g Ψ x✝³ x✝¹ - (2 * dl x✝² x✝ * m.g Ψ x✝³ x✝¹ - m.G Ψ x✝³ x✝ x✝¹ x✝²)) + 1 * (dl x✝² x✝ * m.g Ψ x✝³ x✝¹ + m.G Ψ x✝³ x✝ x✝² x✝¹) = dl x✝² x✝ * (28 * m.g Ψ x✝³ x✝¹) - (3 * dl x✝² x✝ * m.g Ψ x✝³ x✝¹ - 2 * m.G Ψ x✝³ x✝ x✝¹ x✝² - m.G Ψ x✝³ x✝ x✝² x✝¹) -/ ring
  refine (add_nonneg (h1.gr hw y n x) (h2.gr hw z n x)).trans_eq ?_
  --> ⊢ ∑ b ∈ range n, ∑ c ∈ range n, x b * x c * ∑ q ∈ range 7, ∑ p ∈ range 7, gr N w y b q c p * (dl q p * (28 * m.g Ψ b c) - m.Sk Ψ b q c p) + ∑ b ∈ range n, ∑ c ∈ range n, x b * x c * ∑ q ∈ range 7, ∑ p ∈ range 7, gr N w z b q c p * (dl q p * (28 * m.g Ψ b c) - m.Tk Ψ b q c p) = …
  rw [← sum_add_distrib]; pk0 b hb; rw [← sum_add_distrib]; pk0 c hc
  --> b : ℕ;  hb : b < n;  c : ℕ;  hc : c < n
  --> ⊢ x b * x c * ∑ q ∈ range 7, ∑ p ∈ range 7, gr N w y b q c p * (dl q p * (28 * m.g Ψ b c) - m.Sk Ψ b q c p) + x b * x c * ∑ q ∈ range 7, ∑ p ∈ range 7, gr N w z b q c p * (dl q p * (28 * m.g Ψ b c) - m.Tk Ψ b q c p) = x b * x c * (28 * (∑ q ∈ range 7, gr N w y b q c q + ∑ q ∈ range 7, gr N w z b q c q) * m.g Ψ b c - m.KB Ψ (gr N w y) (gr N w z) b c)
  have e (U : ℕ → ℕ → ℝ) (r : ℝ) : ∑ q ∈ range 7, ∑ p ∈ range 7, U q p * (dl q p * r) = (∑ q ∈ range 7, U q q) * r := by
    rw [sum_mul]; /-> ⊢ ∑ q ∈ range 7, ∑ p ∈ range 7, U q p * (dl q p * r) = ∑ i ∈ range 7, U i i * r -/ exact sc fun q hq => by simp [dl, hq]
  simp only [mul_sub (gr ..), sum_sub_distrib, e, KB]; ring

def Jv (s b q p : ℕ) : Fock := ∑ t ∈ range 2, m.c t b (m.a t q (m.a s p Ψ))
def Jd (s b q p : ℕ) : Fock := ∑ t ∈ range 2, m.c s p (m.c t q (m.a t b Ψ))
theorem E1 (a b q p) : ∑ s ∈ range 2, ⟪m.a s a Ψ, m.Jv Ψ s b q p⟫ = m.G Ψ a b p q := by simp only [Jv, G, inner_sum, adj']
theorem E0 (a b) : ∑ s ∈ range 2, ⟪m.c s a Ψ, m.c s b Ψ⟫ = dl a b * (2 * ⟪Ψ, Ψ⟫) - m.g Ψ a b := by
  rw [g_comm]; simp only [g, s2, inner_cc, dl_self]; /-> ⊢ 1 * dl a b * ⟪Ψ, Ψ⟫ - ⟪(m.a 0 b) Ψ, (m.a 0 a) Ψ⟫ + (1 * dl a b * ⟪Ψ, Ψ⟫ - ⟪(m.a 1 b) Ψ, (m.a 1 a) Ψ⟫) = dl a b * (2 * ⟪Ψ, Ψ⟫) - (⟪(m.a 0 b) Ψ, (m.a 0 a) Ψ⟫ + ⟪(m.a 1 b) Ψ, (m.a 1 a) Ψ⟫) -/ ring
theorem E2 (a b q p) : ∑ s ∈ range 2, ⟪m.c s a Ψ, m.Jd Ψ s b q p⟫ = dl a p * (2 * m.g Ψ b q) - dl a q * m.g Ψ b p - m.G Ψ a b p q := by
  rw [g_comm _ _ b, g_comm _ _ b, G_comm, G_x]
  --> ⊢ … = dl a p * (2 * m.g Ψ q b) - dl a q * m.g Ψ p b - ∑ s ∈ range 2, ∑ t ∈ range 2, -⟪(m.a t q) ((m.a s p) Ψ), (m.a s a) ((m.a t b) Ψ)⟫
  simp only [Jd, inner_sum, inner_cc]
  --> ⊢ ∑ s ∈ range 2, ∑ x ∈ range 2, (dl s s * dl a p * ⟪Ψ, (m.c x q) ((m.a x b) Ψ)⟫ - ⟪(m.a s p) Ψ, (m.a s a) ((m.c x q) ((m.a x b) Ψ))⟫) = …
  simp only [m.ac, inner_sub_right, real_inner_smul_right, adj', g, s2, dl_self, dl01, dl10]; ring
theorem inner_cccc (s p t q s' p' t' q' u w) : ⟪m.c s p (m.c t q u), m.c s' p' (m.c t' q' w)⟫ =
    dl s s' * dl p p' * (dl t t' * dl q q' * ⟪u, w⟫ - ⟪m.a t' q' u, m.a t q w⟫) -
    dl s' t * dl p' q * (dl s t' * dl p q' * ⟪u, w⟫ - ⟪m.a t' q' u, m.a s p w⟫) + dl s t' * dl p q' * ⟪m.a s' p' u, m.a t q w⟫ -
    dl t t' * dl q q' * ⟪m.a s' p' u, m.a s p w⟫ + ⟪m.a t' q' (m.a s' p' u), m.a t q (m.a s p w)⟫ := by
  rw [inner_cc, inner_cc, m.ac, m.ac]
  --> ⊢ … - ⟪(dl s' t * dl p' q) • u - (m.c t q) ((m.a s' p') u), (dl s t' * dl p q') • w - (m.c t' q') ((m.a s p) w)⟫ = dl s s' * dl p p' * (dl t t' * dl q q' * ⟪u, w⟫ - ⟪(m.a t' q') u, (m.a t q) w⟫) - … + … - … + …
  simp only [inner_sub_left, inner_sub_right, real_inner_smul_left, real_inner_smul_right, inner_cc]
  simp only [m.adj, adj']; ring
theorem E3 (b q p c q' p') : ∑ s ∈ range 2, ⟪m.Jv Ψ s b q p, m.Jv Ψ s c q' p'⟫ + ∑ s ∈ range 2, ⟪m.Jd Ψ s b q p, m.Jd Ψ s c q' p'⟫ =
    dl b c * m.G Ψ p q p' q' + (dl p p' * (2 * m.Sk Ψ b q c q' - dl q q' * m.g Ψ b c) - dl p q' * (m.Sk Ψ b q c p' - dl q p' * m.g Ψ b c / 2) -
      dl q p' * (m.Sk Ψ b p c q' - dl p q' * m.g Ψ b c / 2) + dl q q' * (m.Fk Ψ b p c p' - dl p p' * m.g Ψ b c)) := by
  have mv (r x t q s p u) : m.a r x (m.a t q (m.a s p u)) = m.a t q (m.a s p (m.a r x u)) := by
    rw [m.aa r x, m.aa r x, map_neg, neg_neg]
  have e (s t t' : ℕ) : ⟪m.c t b (m.a t q (m.a s p Ψ)), m.c t' c (m.a t' q' (m.a s p' Ψ))⟫ =
      dl t t' * dl b c * ⟪m.a t q (m.a s p Ψ), m.a t' q' (m.a s p' Ψ)⟫ - ⟪m.a t' q' (m.a s p' (m.a t b Ψ)), m.a t q (m.a s p (m.a t' c Ψ))⟫ := by
    rw [inner_cc, mv t' c, mv t b, real_inner_comm (m.a t q (m.a s p (m.a t' c Ψ)))]
  rw [Sk, Sk, Sk, Fk, G_x _ _ b q' q c, G_x _ _ b p' q c, G_x _ _ b q' p c]
  simp only [Jv, Jd, sum_inner, inner_sum, e, inner_cccc]
  simp only [g, G, s2, dl_self, dl01, dl10, dl_comm p' q]; ring

theorem contract (T : ℕ → ℕ → ℕ → ℕ → ℝ) (A B C D : ℕ → ℕ → ℝ) :
    ∑ q ∈ range 7, ∑ p ∈ range 7, ∑ q' ∈ range 7, ∑ p' ∈ range 7, T q p q' p' *
      (dl p p' * A q q' - dl p q' * B q p' - dl q p' * C p q' + dl q q' * D p p') =
    ∑ q ∈ range 7, ∑ p ∈ range 7, ∑ r ∈ range 7, (T q r p r * A q p - T q r r p * B q p - T r q p r * C q p + T r q r p * D q p) := by
  simp only [mul_add, mul_sub, sum_add_distrib, sum_sub_distrib, mul_left_comm (T _ _ _ _)]
  refine congrArg₂ _ (congrArg₂ _ (congrArg₂ _ ?_ ?_) ?_) ?_
  --> ⊢ ∑ x ∈ range 7, ∑ x_1 ∈ range 7, ∑ x_2 ∈ range 7, ∑ x_3 ∈ range 7, dl x_1 x_3 * (T x x_1 x_2 x_3 * A x x_2) = ∑ x ∈ range 7, ∑ x_1 ∈ range 7, ∑ x_2 ∈ range 7, T x x_2 x_1 x_2 * A x x_1
  · pk0 q h; pk1 p h; pk0 r h; /-> q : ℕ;  h✝¹ : q < 7;  p : ℕ;  h✝ : p < 7;  r : ℕ;  h : r < 7  ⊢ ∑ x ∈ range 7, dl r x * (T q r p x * A q p) = T q r p r * A q p -/ exact sdl1 h _
  --> ⊢ ∑ x ∈ range 7, ∑ x_1 ∈ range 7, ∑ x_2 ∈ range 7, ∑ x_3 ∈ range 7, dl x_1 x_2 * (T x x_1 x_2 x_3 * B x x_3) = ∑ x ∈ range 7, ∑ x_1 ∈ range 7, ∑ x_2 ∈ range 7, T x x_2 x_2 x_1 * B x x_1
  · pk0 q h; pk2 p h; pk0 r h; /-> q : ℕ;  h✝¹ : q < 7;  p : ℕ;  h✝ : p < 7;  r : ℕ;  h : r < 7  ⊢ ∑ c ∈ range 7, dl r c * (T q r c p * B q p) = T q r r p * B q p -/ exact sdl1 h _
  --> ⊢ ∑ x ∈ range 7, ∑ x_1 ∈ range 7, ∑ x_2 ∈ range 7, ∑ x_3 ∈ range 7, dl x x_3 * (T x x_1 x_2 x_3 * C x_1 x_2) = ∑ x ∈ range 7, ∑ x_1 ∈ range 7, ∑ x_2 ∈ range 7, T x_2 x x_1 x_2 * C x x_1
  · pk1 q h; pk1 p h; pk0 r h; /-> q : ℕ;  h✝¹ : q < 7;  p : ℕ;  h✝ : p < 7;  r : ℕ;  h : r < 7  ⊢ ∑ x ∈ range 7, dl r x * (T r q p x * C q p) = T r q p r * C q p -/ exact sdl1 h _
  --> ⊢ ∑ x ∈ range 7, ∑ x_1 ∈ range 7, ∑ x_2 ∈ range 7, ∑ x_3 ∈ range 7, dl x x_2 * (T x x_1 x_2 x_3 * D x_1 x_3) = ∑ x ∈ range 7, ∑ x_1 ∈ range 7, ∑ x_2 ∈ range 7, T x_2 x x_2 x_1 * D x x_1
  · pk1 q h; pk2 p h; pk0 r h; /-> q : ℕ;  h✝¹ : q < 7;  p : ℕ;  h✝ : p < 7;  r : ℕ;  h : r < 7  ⊢ ∑ c ∈ range 7, dl r c * (T r q c p * D q p) = T r q r p * D q p -/ exact sdl1 h _

def Ov (M : ℕ) (R : ℕ → ℝ) (t : ℕ → ℕ → ℕ → ℝ) (s : ℕ) : Fock :=
  ∑ a ∈ range M, R a • m.a s a Ψ + ∑ i ∈ range M ×ˢ range 7 ×ˢ range 7, t i.1 i.2.1 i.2.2 • m.Jv Ψ s i.1 i.2.1 i.2.2

theorem T2 (M n : ℕ) (w : ℕ → ℝ) (hw : ∀ k < n, 0 ≤ w k) (R r : ℕ → ℕ → ℝ) (t : ℕ → ℕ → ℕ → ℕ → ℝ) {U T}
    (hU : U = gr (n * 7) (fun j => w (j / 7) / 2) fun b q j => 2 * t (j / 7) b q (j % 7) - t (j / 7) b (j % 7) q)
    (hT : T = gr (n * 7) (fun j => w (j / 7) / 2) fun b q j => t (j / 7) b (j % 7) q) :
    ∑ k ∈ range n, w k * ∑ s ∈ range 2, ⟪m.Ov Ψ M (R k) (t k) s, m.Ov Ψ M (R k) (t k) s⟫ ≤
      ∑ a ∈ range M, ∑ b ∈ range M, (∑ k ∈ range n, w k * R k a * R k b) * m.g Ψ a b +
      2 * ∑ a ∈ range M, ∑ b ∈ range M, ∑ p ∈ range 7, ∑ q ∈ range 7, (∑ k ∈ range n, w k * R k a * t k b q p) * m.G Ψ a b p q +
      (∑ a ∈ range 7, ∑ k ∈ range n, w k * r k a * r k a) * (2 * ⟪Ψ, Ψ⟫) -
      ∑ a ∈ range 7, ∑ b ∈ range 7, (∑ k ∈ range n, w k * r k a * r k b) * m.g Ψ a b -
      2 * ∑ a ∈ range 7, ∑ b ∈ range M, ∑ p ∈ range 7, ∑ q ∈ range 7, (∑ k ∈ range n, w k * r k a * t k b q p) * m.G Ψ a b p q +
      2 * ∑ a ∈ range M, ∑ b ∈ range 7, (∑ p ∈ range 7, (2 * ∑ k ∈ range n, w k * r k p * t k a b p - ∑ k ∈ range n, w k * r k p * t k a p b)) * m.g Ψ a b +
      ∑ a ∈ range 7, ∑ b ∈ range 7, ∑ p ∈ range 7, ∑ q ∈ range 7, (∑ c ∈ range M, ∑ k ∈ range n, w k * t k c b a * t k c q p) * m.G Ψ a b p q +
      ∑ b ∈ range M, ∑ c ∈ range M, (m.KB Ψ U T b c - (∑ q ∈ range 7, U b q c q + 3 * ∑ q ∈ range 7, T b q c q) / 2 * m.g Ψ b c) := by
  let I := range M ×ˢ range 7 ×ˢ range 7
  have pos := snn fun k (hk : k < n) => mul_nonneg (hw k hk) (snn fun s (_ : s < 2) => real_inner_self_nonneg
    (x := ∑ a ∈ range 7, r k a • m.c s a Ψ + ∑ i ∈ I, t k i.1 i.2.1 i.2.2 • m.Jd Ψ s i.1 i.2.1 i.2.2))
  --> pos : 0 ≤ ∑ i ∈ range n, w i * ∑ i_1 ∈ range 2, ⟪∑ a ∈ range 7, r i a • (m.c i_1 a) Ψ + ∑ i_2 ∈ I, t i i_2.1 i_2.2.1 i_2.2.2 • m.Jd Ψ i_1 i_2.1 i_2.2.1 i_2.2.2, ∑ a ∈ range 7, r i a • (m.c i_1 a) Ψ + ∑ i_2 ∈ I, t i i_2.1 i_2.2.1 i_2.2.2 • m.Jd Ψ i_1 i_2.1 i_2.2.1 i_2.2.2⟫
  have ex (u v : ℕ → ℕ → Fock) : ∑ k ∈ range n, w k * ∑ s ∈ range 2, ⟪u k s + v k s, u k s + v k s⟫ =
      ∑ k ∈ range n, w k * ∑ s ∈ range 2, ⟪u k s, u k s⟫ + 2 * ∑ k ∈ range n, w k * ∑ s ∈ range 2, ⟪u k s, v k s⟫ +
      ∑ k ∈ range n, w k * ∑ s ∈ range 2, ⟪v k s, v k s⟫ := by
    rw [mul_sum, ← sum_add_distrib, ← sum_add_distrib]; /-> ⊢ … = ∑ x ∈ range n, (w x * ∑ s ∈ range 2, ⟪u x s, u x s⟫ + 2 * (w x * ∑ s ∈ range 2, ⟪u x s, v x s⟫) + w x * ∑ s ∈ range 2, ⟪v x s, v x s⟫) -/ exact sc fun k _ => by simp only [real_inner_add_add_self, s2]; /-> k : ℕ;  x✝ : k < n  ⊢ w k * (⟪u k 0, u k 0⟫ + 2 * ⟪u k 0, v k 0⟫ + ⟪v k 0, v k 0⟫ + (⟪u k 1, u k 1⟫ + 2 * ⟪u k 1, v k 1⟫ + ⟪v k 1, v k 1⟫)) = w k * (⟪u k 0, u k 0⟫ + ⟪u k 1, u k 1⟫) + 2 * (w k * (⟪u k 0, v k 0⟫ + ⟪u k 1, v k 1⟫)) + w k * (⟪v k 0, v k 0⟫ + ⟪v k 1, v k 1⟫) -/ ring
  unfold Ov
  --> ⊢ ∑ k ∈ range n, w k * ∑ s ∈ range 2, ⟪∑ a ∈ range M, R k a • (m.a s a) Ψ + ∑ i ∈ range M ×ˢ range 7 ×ˢ range 7, t k i.1 i.2.1 i.2.2 • m.Jv Ψ s i.1 i.2.1 i.2.2, ∑ a ∈ range M, R k a • (m.a s a) Ψ + ∑ i ∈ range M ×ˢ range 7 ×ˢ range 7, t k i.1 i.2.1 i.2.2 • m.Jv Ψ s i.1 i.2.1 i.2.2⟫ ≤ …
  rw [ex, wsum, wsum, wsum] at pos ⊢
  --> pos : 0 ≤ ∑ i ∈ range 7, ∑ j ∈ range 7, (∑ k ∈ range n, w k * r k i * r k j) * ∑ s ∈ range 2, ⟪(m.c s i) Ψ, (m.c s j) Ψ⟫ + 2 * ∑ i ∈ range 7, ∑ j ∈ I, (∑ k ∈ range n, w k * r k i * t k j.1 j.2.1 j.2.2) * ∑ s ∈ range 2, ⟪(m.c s i) Ψ, m.Jd Ψ s j.1 j.2.1 j.2.2⟫ + ∑ i ∈ I, ∑ j ∈ I, (∑ k ∈ range n, w k * t k i.1 i.2.1 i.2.2 * t k j.1 j.2.1 j.2.2) * ∑ s ∈ range 2, ⟪m.Jd Ψ s i.1 i.2.1 i.2.2, m.Jd Ψ s j.1 j.2.1 j.2.2⟫
  --> ⊢ (long)
  simp only [E0, E1, E2] at pos ⊢
  --> pos : 0 ≤ ∑ x ∈ range 7, ∑ x_1 ∈ range 7, (∑ k ∈ range n, w k * r k x * r k x_1) * (dl x x_1 * (2 * ⟪Ψ, Ψ⟫) - m.g Ψ x x_1) + 2 * ∑ x ∈ range 7, ∑ x_1 ∈ I, (∑ k ∈ range n, w k * r k x * t k x_1.1 x_1.2.1 x_1.2.2) * (dl x x_1.2.2 * (2 * m.g Ψ x_1.1 x_1.2.1) - dl x x_1.2.1 * m.g Ψ x_1.1 x_1.2.2 - m.G Ψ x x_1.1 x_1.2.2 x_1.2.1) + …
  --> ⊢ (long)
  have a1 : ∑ a ∈ range M, ∑ j ∈ I, (∑ k ∈ range n, w k * R k a * t k j.1 j.2.1 j.2.2) * m.G Ψ a j.1 j.2.2 j.2.1 =
      ∑ a ∈ range M, ∑ b ∈ range M, ∑ p ∈ range 7, ∑ q ∈ range 7, (∑ k ∈ range n, w k * R k a * t k b q p) * m.G Ψ a b p q := by
    simp only [I, sum_product]; pk0 a h; pk0 b h; /-> a : ℕ;  h✝ : a < M;  b : ℕ;  h : b < M  ⊢ ∑ x ∈ range 7, ∑ x_1 ∈ range 7, (∑ x_2 ∈ range n, w x_2 * R x_2 a * t x_2 b x x_1) * m.G Ψ a b x_1 x = … -/ exact sum_comm
  have a2 (A : ℕ → ℕ → ℝ) : ∑ a ∈ range 7, ∑ b ∈ range 7, A a b * (dl a b * (2 * ⟪Ψ, Ψ⟫) - m.g Ψ a b) =
      (∑ a ∈ range 7, A a a) * (2 * ⟪Ψ, Ψ⟫) - ∑ a ∈ range 7, ∑ b ∈ range 7, A a b * m.g Ψ a b := by
    rw [sum_mul, ← sum_sub_distrib]; /-> ⊢ … = ∑ x ∈ range 7, (A x x * (2 * ⟪Ψ, Ψ⟫) - ∑ b ∈ range 7, A x b * m.g Ψ x b) -/ exact sc fun a ha => by simp only [mul_sub, sum_sub_distrib, mul_left_comm (A _ _) (dl _ _), sdl1 ha]
  have a3 (A : ℕ → ℕ → ℕ → ℕ → ℝ) : ∑ a ∈ range 7, ∑ j ∈ I, A a j.1 j.2.1 j.2.2 *
      (dl a j.2.2 * (2 * m.g Ψ j.1 j.2.1) - dl a j.2.1 * m.g Ψ j.1 j.2.2 - m.G Ψ a j.1 j.2.2 j.2.1) =
      ∑ a ∈ range M, ∑ b ∈ range 7, (∑ p ∈ range 7, (2 * A p a b p - A p a p b)) * m.g Ψ a b -
      ∑ a ∈ range 7, ∑ b ∈ range M, ∑ p ∈ range 7, ∑ q ∈ range 7, A a b q p * m.G Ψ a b p q := by
    simp only [I, sum_product, mul_sub, sub_mul, sum_sub_distrib, sum_mul, mul_left_comm (A _ _ _ _) (dl _ _)]
    refine congrArg₂ _ (congrArg₂ _ ?_ ?_) ?_
    --> ⊢ ∑ x ∈ range 7, ∑ x_1 ∈ range M, ∑ x_2 ∈ range 7, ∑ x_3 ∈ range 7, dl x x_3 * (A x x_1 x_2 x_3 * (2 * m.g Ψ x_1 x_2)) = ∑ x ∈ range M, ∑ x_1 ∈ range 7, ∑ i ∈ range 7, 2 * A i x x_1 i * m.g Ψ x x_1
    · pk1 b h; pk1 q h; pk1 p h; rw [sdl2 h]; /-> b : ℕ;  h✝¹ : b < M;  q : ℕ;  h✝ : q < 7;  p : ℕ;  h : p < 7  ⊢ A p b q p * (2 * m.g Ψ b q) = 2 * A p b q p * m.g Ψ b q -/ ring
    --> ⊢ ∑ x ∈ range 7, ∑ x_1 ∈ range M, ∑ x_2 ∈ range 7, ∑ x_3 ∈ range 7, dl x x_2 * (A x x_1 x_2 x_3 * m.g Ψ x_1 x_3) = ∑ x ∈ range M, ∑ x_1 ∈ range 7, ∑ i ∈ range 7, A i x i x_1 * m.g Ψ x x_1
    · pk1 b h; pk2 q h; pk1 p h; /-> b : ℕ;  h✝¹ : b < M;  q : ℕ;  h✝ : q < 7;  p : ℕ;  h : p < 7  ⊢ ∑ x ∈ range 7, dl x p * (A x b p q * m.g Ψ b q) = A p b p q * m.g Ψ b q -/ rw [sdl2 h]
    --> ⊢ ∑ x ∈ range 7, ∑ x_1 ∈ range M, ∑ x_2 ∈ range 7, ∑ x_3 ∈ range 7, A x x_1 x_2 x_3 * m.G Ψ x x_1 x_3 x_2 = …
    · pk0 a h; pk0 b h; /-> a : ℕ;  h✝ : a < 7;  b : ℕ;  h : b < M  ⊢ ∑ x ∈ range 7, ∑ x_1 ∈ range 7, A a b x x_1 * m.G Ψ a b x_1 x = … -/ exact sum_comm
  have a4 : ∑ i ∈ I, ∑ j ∈ I, (∑ k ∈ range n, w k * t k i.1 i.2.1 i.2.2 * t k j.1 j.2.1 j.2.2) * ∑ s ∈ range 2, ⟪m.Jv Ψ s i.1 i.2.1 i.2.2, m.Jv Ψ s j.1 j.2.1 j.2.2⟫ +
      ∑ i ∈ I, ∑ j ∈ I, (∑ k ∈ range n, w k * t k i.1 i.2.1 i.2.2 * t k j.1 j.2.1 j.2.2) * ∑ s ∈ range 2, ⟪m.Jd Ψ s i.1 i.2.1 i.2.2, m.Jd Ψ s j.1 j.2.1 j.2.2⟫ =
      ∑ a ∈ range 7, ∑ b ∈ range 7, ∑ p ∈ range 7, ∑ q ∈ range 7, (∑ c ∈ range M, ∑ k ∈ range n, w k * t k c b a * t k c q p) * m.G Ψ a b p q +
      ∑ b ∈ range M, ∑ c ∈ range M, (m.KB Ψ U T b c - (∑ q ∈ range 7, U b q c q + 3 * ∑ q ∈ range 7, T b q c q) / 2 * m.g Ψ b c) := by
    simp only [← sum_add_distrib (s := I), ← mul_add, E3]
    simp only [mul_add _ (dl _ _ * m.G _ _ _ _ _), sum_add_distrib (s := I)]
    refine congrArg₂ _ ?_ ?_ <;> simp only [I, sum_product]
    --> ⊢ ∑ x ∈ range M, ∑ x_1 ∈ range 7, ∑ x_2 ∈ range 7, ∑ x_3 ∈ range M, ∑ x_4 ∈ range 7, ∑ x_5 ∈ range 7, (∑ x_6 ∈ range n, w x_6 * t x_6 x x_1 x_2 * t x_6 x_3 x_4 x_5) * (dl x x_3 * m.G Ψ x_2 x_1 x_5 x_4) = …
    · pk2 a h; pk1 b h; pk3 p h; pk2 q h; rw [sum_mul]; pk0 c h; /-> a : ℕ;  h✝³ : a < 7;  b : ℕ;  h✝² : b < 7;  p : ℕ;  h✝¹ : p < 7;  q : ℕ;  h✝ : q < 7;  c : ℕ;  h : c < M  ⊢ ∑ c_1 ∈ range M, (∑ x ∈ range n, w x * t x c b a * t x c_1 q p) * (dl c c_1 * m.G Ψ a b p q) = (∑ k ∈ range n, w k * t k c b a * t k c q p) * m.G Ψ a b p q -/ simp only [mul_left_comm _ (dl _ _), sdl1 h]
    pk0 b h; pk2 c h
    --> b : ℕ;  h✝ : b < M;  c : ℕ;  h : c < M
    --> ⊢ ∑ b_1 ∈ range 7, ∑ c_1 ∈ range 7, ∑ x ∈ range 7, ∑ x_1 ∈ range 7, (∑ x_2 ∈ range n, w x_2 * t x_2 b b_1 c_1 * t x_2 c x x_1) * (dl c_1 x_1 * (2 * m.Sk Ψ b b_1 c x - dl b_1 x * m.g Ψ b c) - dl c_1 x * (m.Sk Ψ b b_1 c x_1 - dl b_1 x_1 * m.g Ψ b c / 2) - dl b_1 x_1 * (m.Sk Ψ b c_1 c x - dl c_1 x * m.g Ψ b c / 2) + dl b_1 x * (m.Fk Ψ b c_1 c x_1 - dl c_1 x_1 * m.g Ψ b c)) = m.KB Ψ U T b c - …
    refine (contract (fun q p q' p' => ∑ k ∈ range n, w k * t k b q p * t k c q' p') (fun q p => 2 * m.Sk Ψ b q c p - dl q p * m.g Ψ b c)
      (fun q p => m.Sk Ψ b q c p - dl q p * m.g Ψ b c / 2) (fun q p => m.Sk Ψ b q c p - dl q p * m.g Ψ b c / 2)
      (fun q p => m.Fk Ψ b q c p - dl q p * m.g Ψ b c)).trans ?_
    --> ⊢ ∑ q ∈ range 7, ∑ p ∈ range 7, ∑ r ∈ range 7, ((∑ k ∈ range n, w k * t k b q r * t k c p r) * (2 * m.Sk Ψ b q c p - dl q p * m.g Ψ b c) - (∑ k ∈ range n, w k * t k b q r * t k c r p) * (m.Sk Ψ b q c p - dl q p * m.g Ψ b c / 2) - (∑ k ∈ range n, w k * t k b r q * t k c p r) * (m.Sk Ψ b q c p - dl q p * m.g Ψ b c / 2) + (∑ k ∈ range n, w k * t k b r q * t k c r p) * (m.Fk Ψ b q c p - dl q p * m.g Ψ b c)) = …
    trans ∑ q ∈ range 7, ∑ p ∈ range 7, (U b q c p * m.Sk Ψ b q c p + T b q c p * m.Tk Ψ b q c p - dl q p * ((U b q c p + 3 * T b q c p) / 2 * m.g Ψ b c))
    --> ⊢ … = ∑ q ∈ range 7, ∑ p ∈ range 7, (U b q c p * m.Sk Ψ b q c p + T b q c p * m.Tk Ψ b q c p - dl q p * ((U b q c p + 3 * T b q c p) / 2 * m.g Ψ b c))
    · pk0 q h; pk0 p h
      --> q : ℕ;  h✝ : q < 7;  p : ℕ;  h : p < 7  ⊢ (long)
      subst hU hT
      simp only [gr, sum_mul, mul_sum, sum_div, ← sum_add_distrib, ← sum_sub_distrib]
      rw [smul']; pk1 k h; pk0 r h; simp only [dv' h, md' h, Sk, Tk, Fk]; /-> pos : 0 ≤ ∑ x ∈ range 7, ∑ x_1 ∈ range 7, (∑ k ∈ range n, w k * r✝ k x * r✝ k x_1) * … + 2 * ∑ x ∈ range 7, ∑ x_1 ∈ I, (∑ k ∈ range n, w k * r✝ k x * t k x_1.1 x_1.2.1 x_1.2.2) * … + …;  k : ℕ;  h✝ : k < n;  r : ℕ;  h : r < 7  ⊢ (long) -/ ring
    --> ⊢ ∑ q ∈ range 7, ∑ p ∈ range 7, (U b q c p * m.Sk Ψ b q c p + T b q c p * m.Tk Ψ b q c p - dl q p * ((U b q c p + 3 * T b q c p) / 2 * m.g Ψ b c)) = …
    · simp only [sum_sub_distrib, sum_add_distrib, KB]; refine congrArg _ ?_
      --> ⊢ ∑ x ∈ range 7, ∑ x_1 ∈ range 7, dl x x_1 * ((U b x c x_1 + 3 * T b x c x_1) / 2 * m.g Ψ b c) = …
      rw [mul_sum, ← sum_add_distrib, sum_div, sum_mul]; /-> ⊢ … = ∑ i ∈ range 7, (U b i c i + 3 * T b i c i) / 2 * m.g Ψ b c -/ exact sc fun q h => sdl1 h _
  rw [a2, a3 fun a b q p => ∑ k ∈ range n, w k * r k a * t k b q p] at pos
  have a0 (a b : ℕ) : ∑ s ∈ range 2, ⟪m.a s a Ψ, m.a s b Ψ⟫ = m.g Ψ a b := rfl
  simp only [a0]
  linarith

theorem Qc (hΨ : ⟪Ψ, Ψ⟫ = 1) (n : ℕ) {p : ℕ} (hp : p < 7) (t : ℕ → ℕ → ℝ) {w : ℕ → ℝ} (hw : ∀ c < n, 0 < w c) :
    0 ≤ 2 + 2 * ∑ c ∈ range n, ∑ d ∈ range n, t c d ^ 2 - 2 * m.g Ψ p p + m.G Ψ p p p p +
      2 * ∑ c ∈ range n, ∑ d ∈ range n, t c d * m.G Ψ (7 + c) (7 + d) p p +
      (∑ c ∈ range n, ∑ d ∈ range n, t c d ^ 2 / w c) * ∑ c ∈ range n, w c * ∑ d ∈ range n, m.G Ψ (7 + c) (7 + d) (7 + c) (7 + d) := by
  let I := range n ×ˢ range n
  have one (s r : ℕ) (ne : s ≠ r) : 0 ≤ 1 + ∑ i ∈ I, t i.1 i.2 ^ 2 - ⟪m.a s p Ψ, m.a s p Ψ⟫ - ⟪m.a r p Ψ, m.a r p Ψ⟫ + ⟪m.a r p (m.a s p Ψ), m.a r p (m.a s p Ψ)⟫ +
      2 * ∑ i ∈ I, t i.1 i.2 * ⟪m.a r (7 + i.2) (m.a s (7 + i.1) Ψ), m.a r p (m.a s p Ψ)⟫ +
      (∑ i ∈ I, t i.1 i.2 ^ 2 / w i.1) * ∑ i ∈ I, w i.1 * ‖m.a r (7 + i.2) (m.a s (7 + i.1) Ψ)‖ ^ 2 := by
    have z1 : dl s r = 0 := if_neg ne
    have z2 : dl r s = 0 := if_neg ne.symm
    have z3 (c : ℕ) : dl p (7 + c) = 0 := if_neg (by omega)
    have z4 (c d : ℕ) : dl (7 + c) (7 + d) = dl c d := by simp [dl]
    have h0 := real_inner_self_nonneg (x := m.c s p (m.c r p Ψ) + ∑ i ∈ I, t i.1 i.2 • m.c s (7 + i.1) (m.c r (7 + i.2) Ψ))
    --> h0 : 0 ≤ ⟪(m.c s p) ((m.c r p) Ψ) + ∑ i ∈ I, t i.1 i.2 • (m.c s (7 + i.1)) ((m.c r (7 + i.2)) Ψ), (m.c s p) ((m.c r p) Ψ) + ∑ i ∈ I, t i.1 i.2 • (m.c s (7 + i.1)) ((m.c r (7 + i.2)) Ψ)⟫
    rw [real_inner_add_add_self, inner_cccc, inner_sum (x := m.c s p _)] at h0
    --> h0 : 0 ≤ dl s s * dl p p * (dl r r * dl p p * ⟪Ψ, Ψ⟫ - ⟪(m.a r p) Ψ, (m.a r p) Ψ⟫) - dl s r * dl p p * (dl s r * dl p p * ⟪Ψ, Ψ⟫ - ⟪(m.a r p) Ψ, (m.a s p) Ψ⟫) + dl s r * dl p p * ⟪(m.a s p) Ψ, (m.a r p) Ψ⟫ - dl r r * dl p p * ⟪(m.a s p) Ψ, (m.a s p) Ψ⟫ + ⟪(m.a r p) ((m.a s p) Ψ), (m.a r p) ((m.a s p) Ψ)⟫ + 2 * ∑ i ∈ I, ⟪(m.c s p) ((m.c r p) Ψ), …⟫ + ⟪…, ∑ i ∈ I, t i.1 i.2 • (m.c s (7 + i.1)) ((m.c r (7 + i.2)) Ψ)⟫
    simp only [real_inner_smul_right, inner_cccc, z1, z2, z3, dl_self, zero_mul, mul_zero, one_mul, sub_zero, zero_add, add_zero, hΨ] at h0
    --> h0 : 0 ≤ 1 - ⟪(m.a r p) Ψ, (m.a r p) Ψ⟫ - ⟪(m.a s p) Ψ, (m.a s p) Ψ⟫ + … + 2 * ∑ x ∈ I, t x.1 x.2 * ⟪(m.a r (7 + x.2)) ((m.a s (7 + x.1)) Ψ), (m.a r p) ((m.a s p) Ψ)⟫ + …
    have h1 : ‖∑ i ∈ I, t i.1 i.2 • m.a r (7 + i.2) (m.a s (7 + i.1) Ψ)‖ ^ 2 ≤
        (∑ i ∈ I, t i.1 i.2 ^ 2 / w i.1) * ∑ i ∈ I, w i.1 * ‖m.a r (7 + i.2) (m.a s (7 + i.1) Ψ)‖ ^ 2 := by
      refine (pow_le_pow_left₀ (norm_nonneg _) (norm_sum_le _ _) 2).trans (sum_sq_le_sum_mul_sum_of_sq_le_mul _ ?_ ?_ ?_) <;> intro i hi <;>
        have := hw _ (mem_range.1 (mem_product.1 hi).1)
      --> i : ℕ × ℕ;  hi : i ∈ I;  this : 0 < w i.1  ⊢ 0 ≤ t i.1 i.2 ^ 2 / w i.1
      · positivity
      --> i : ℕ × ℕ;  hi : i ∈ I;  this : 0 < w i.1
      --> ⊢ 0 ≤ w i.1 * ‖(m.a r (7 + i.2)) ((m.a s (7 + i.1)) Ψ)‖ ^ 2
      · positivity
      --> i : ℕ × ℕ;  hi : i ∈ I;  this : 0 < w i.1  ⊢ ‖…‖ ^ 2 ≤ t i.1 i.2 ^ 2 / w i.1 * (w i.1 * …)
      · rw [norm_smul, mul_pow, Real.norm_eq_abs, sq_abs]; apply le_of_eq; /-> ⊢ t i.1 i.2 ^ 2 * … = t i.1 i.2 ^ 2 / w i.1 * (w i.1 * ‖(m.a r (7 + i.2)) ((m.a s (7 + i.1)) Ψ)‖ ^ 2) -/ field_simp
    have hd := PosKernel.sum (s := range n) fun j _ => posKernel_rank_one fun x : ℕ => dl x j
    --> hd : PosKernel fun x y => ∑ a ∈ range n, dl x a * dl y a
    have h2 := (((hd.comp Prod.fst).mul (pk_inner fun x : ℕ × ℕ => m.a r (7 + x.2) Ψ)).add
      ((hd.comp Prod.snd).mul (pk_inner fun x : ℕ × ℕ => m.a s (7 + x.1) Ψ))).sum_nonneg I (fun i => t i.1 i.2) id
    --> h2 : 0 ≤ ∑ i ∈ I, ∑ j ∈ I, t i.1 i.2 * ((∑ a ∈ range n, dl (id i).1 a * dl (id j).1 a) * ⟪(m.a r (7 + (id i).2)) Ψ, (m.a r (7 + (id j).2)) Ψ⟫ + (∑ a ∈ range n, dl (id i).2 a * dl (id j).2 a) * ⟪(m.a s (7 + (id i).1)) Ψ, (m.a s (7 + (id j).1)) Ψ⟫) * t j.1 j.2
    have h3 : 0 ≤ ∑ i ∈ I, t i.1 i.2 ^ 2 + ‖∑ i ∈ I, t i.1 i.2 • m.a r (7 + i.2) (m.a s (7 + i.1) Ψ)‖ ^ 2 -
        ⟪∑ i ∈ I, t i.1 i.2 • m.c s (7 + i.1) (m.c r (7 + i.2) Ψ), ∑ i ∈ I, t i.1 i.2 • m.c s (7 + i.1) (m.c r (7 + i.2) Ψ)⟫ := by
      refine h2.trans_eq ?_
      --> ⊢ ∑ i ∈ I, ∑ j ∈ I, t i.1 i.2 * ((∑ a ∈ range n, dl (id i).1 a * dl (id j).1 a) * ⟪(m.a r (7 + (id i).2)) Ψ, (m.a r (7 + (id j).2)) Ψ⟫ + (∑ a ∈ range n, dl (id i).2 a * dl (id j).2 a) * ⟪(m.a s (7 + (id i).1)) Ψ, (m.a s (7 + (id j).1)) Ψ⟫) * t j.1 j.2 = …
      rw [← real_inner_self_eq_norm_sq, sum_inner, sum_inner, ← sum_add_distrib, ← sum_sub_distrib]
      --> ⊢ … = ∑ x ∈ I, (t x.1 x.2 ^ 2 + ⟪t x.1 x.2 • (m.a r (7 + x.2)) ((m.a s (7 + x.1)) Ψ), …⟫ - ⟪t x.1 x.2 • (m.c s (7 + x.1)) ((m.c r (7 + x.2)) Ψ), …⟫)
      refine sum_congr rfl fun i hi => ?_
      --> i : ℕ × ℕ;  hi : i ∈ I
      --> ⊢ … = t i.1 i.2 ^ 2 + ⟪…, ∑ i ∈ I, t i.1 i.2 • (m.a r (7 + i.2)) ((m.a s (7 + i.1)) Ψ)⟫ - ⟪…, ∑ i ∈ I, t i.1 i.2 • (m.c s (7 + i.1)) ((m.c r (7 + i.2)) Ψ)⟫
      have ⟨i1, i2⟩ : i.1 < n ∧ i.2 < n := by simpa [I] using hi
      have : t i.1 i.2 ^ 2 = ∑ j ∈ I, dl i.1 j.1 * (dl i.2 j.2 * (t i.1 i.2 * t j.1 j.2)) := by
        simp only [I, sum_product, ← mul_sum, sdl1 i1, sdl1 i2, sq]
      rw [this, inner_sum, inner_sum, ← sum_add_distrib, ← sum_sub_distrib]
      --> ⊢ … = ∑ x ∈ I, (dl i.1 x.1 * (dl i.2 x.2 * (t i.1 i.2 * t x.1 x.2)) + ⟪…, t x.1 x.2 • (m.a r (7 + x.2)) ((m.a s (7 + x.1)) Ψ)⟫ - ⟪…, t x.1 x.2 • (m.c s (7 + x.1)) ((m.c r (7 + x.2)) Ψ)⟫)
      refine sum_congr rfl fun j _ => ?_
      --> j : ℕ × ℕ;  x✝ : j ∈ I
      --> ⊢ … = dl i.1 j.1 * (dl i.2 j.2 * (t i.1 i.2 * t j.1 j.2)) + ⟪…, t j.1 j.2 • (m.a r (7 + j.2)) ((m.a s (7 + j.1)) Ψ)⟫ - ⟪…, t j.1 j.2 • (m.c s (7 + j.1)) ((m.c r (7 + j.2)) Ψ)⟫
      simp only [id, sdl1 i1, sdl1 i2, real_inner_smul_left, real_inner_smul_right, inner_cccc, z1, z2, z4, dl_self, hΨ,
        dl_comm j.1, dl_comm j.2, real_inner_comm (m.a _ (7 + j.1) Ψ), real_inner_comm (m.a _ (7 + j.2) Ψ), real_inner_comm (m.a r (7 + j.2) (m.a s (7 + j.1) Ψ))]
      ring
    linarith
  have a := one 0 1 (by omega)
  --> a : 0 ≤ 1 + ∑ i ∈ I, t i.1 i.2 ^ 2 - ⟪(m.a 0 p) Ψ, (m.a 0 p) Ψ⟫ - ⟪(m.a 1 p) Ψ, (m.a 1 p) Ψ⟫ + ⟪(m.a 1 p) ((m.a 0 p) Ψ), (m.a 1 p) ((m.a 0 p) Ψ)⟫ + 2 * ∑ i ∈ I, t i.1 i.2 * ⟪(m.a 1 (7 + i.2)) ((m.a 0 (7 + i.1)) Ψ), (m.a 1 p) ((m.a 0 p) Ψ)⟫ + (∑ i ∈ I, t i.1 i.2 ^ 2 / w i.1) * ∑ i ∈ I, w i.1 * ‖(m.a 1 (7 + i.2)) ((m.a 0 (7 + i.1)) Ψ)‖ ^ 2
  have b := one 1 0 (by omega)
  --> b : 0 ≤ 1 + ∑ i ∈ I, t i.1 i.2 ^ 2 - ⟪(m.a 1 p) Ψ, (m.a 1 p) Ψ⟫ - ⟪(m.a 0 p) Ψ, (m.a 0 p) Ψ⟫ + ⟪(m.a 0 p) ((m.a 1 p) Ψ), (m.a 0 p) ((m.a 1 p) Ψ)⟫ + 2 * ∑ i ∈ I, t i.1 i.2 * ⟪(m.a 0 (7 + i.2)) ((m.a 1 (7 + i.1)) Ψ), (m.a 0 p) ((m.a 1 p) Ψ)⟫ + (∑ i ∈ I, t i.1 i.2 ^ 2 / w i.1) * ∑ i ∈ I, w i.1 * ‖(m.a 0 (7 + i.2)) ((m.a 1 (7 + i.1)) Ψ)‖ ^ 2
  have c : ∑ i ∈ I, w i.1 * ‖m.a 1 (7 + i.2) (m.a 0 (7 + i.1) Ψ)‖ ^ 2 + ∑ i ∈ I, w i.1 * ‖m.a 0 (7 + i.2) (m.a 1 (7 + i.1) Ψ)‖ ^ 2 ≤
      ∑ c ∈ range n, w c * ∑ d ∈ range n, m.G Ψ (7 + c) (7 + d) (7 + c) (7 + d) := by
    rw [← sum_add_distrib, sum_product]; refine sle fun c hc => ?_
    --> c : ℕ;  hc : c < n
    --> ⊢ ∑ y ∈ range n, (w (c, y).1 * ‖(m.a 1 (7 + (c, y).2)) ((m.a 0 (7 + (c, y).1)) Ψ)‖ ^ 2 + w (c, y).1 * ‖(m.a 0 (7 + (c, y).2)) ((m.a 1 (7 + (c, y).1)) Ψ)‖ ^ 2) ≤ …
    rw [mul_sum]; refine sle fun d _ => ?_
    --> d : ℕ;  x✝ : d < n
    --> ⊢ w (c, d).1 * ‖(m.a 1 (7 + (c, d).2)) ((m.a 0 (7 + (c, d).1)) Ψ)‖ ^ 2 + w (c, d).1 * ‖(m.a 0 (7 + (c, d).2)) ((m.a 1 (7 + (c, d).1)) Ψ)‖ ^ 2 ≤ w c * …
    rw [← mul_add]; refine mul_le_mul_of_nonneg_left ?_ (hw c hc).le
    --> ⊢ ‖(m.a 1 (7 + (c, d).2)) ((m.a 0 (7 + (c, d).1)) Ψ)‖ ^ 2 + ‖(m.a 0 (7 + (c, d).2)) ((m.a 1 (7 + (c, d).1)) Ψ)‖ ^ 2 ≤ m.G Ψ (7 + c) (7 + d) (7 + c) (7 + d)
    simp only [G, s2, real_inner_self_eq_norm_sq]
    --> ⊢ ‖(m.a 1 (7 + d)) ((m.a 0 (7 + c)) Ψ)‖ ^ 2 + ‖(m.a 0 (7 + d)) ((m.a 1 (7 + c)) Ψ)‖ ^ 2 ≤ ‖(m.a 0 (7 + d)) ((m.a 0 (7 + c)) Ψ)‖ ^ 2 + ‖(m.a 1 (7 + d)) ((m.a 0 (7 + c)) Ψ)‖ ^ 2 + (‖(m.a 0 (7 + d)) ((m.a 1 (7 + c)) Ψ)‖ ^ 2 + ‖(m.a 1 (7 + d)) ((m.a 1 (7 + c)) Ψ)‖ ^ 2)
    linarith [sq_nonneg ‖m.a 0 (7 + d) (m.a 0 (7 + c) Ψ)‖, sq_nonneg ‖m.a 1 (7 + d) (m.a 1 (7 + c) Ψ)‖]
  have d := mul_le_mul_of_nonneg_left c (snn fun c hc => snn fun d (_ : d < n) => div_nonneg (sq_nonneg (t c d)) (hw c hc).le)
  --> d : (∑ i ∈ range n, ∑ i_1 ∈ range n, t i i_1 ^ 2 / w i) * (∑ i ∈ I, w i.1 * ‖(m.a 1 (7 + i.2)) ((m.a 0 (7 + i.1)) Ψ)‖ ^ 2 + ∑ i ∈ I, w i.1 * ‖(m.a 0 (7 + i.2)) ((m.a 1 (7 + i.1)) Ψ)‖ ^ 2) ≤ (∑ i ∈ range n, ∑ i_1 ∈ range n, t i i_1 ^ 2 / w i) * ∑ c ∈ range n, w c * ∑ d ∈ range n, m.G Ψ (7 + c) (7 + d) (7 + c) (7 + d)
  have e (c d : ℕ) : m.G Ψ c d p p = ⟪m.a 1 d (m.a 0 c Ψ), m.a 1 p (m.a 0 p Ψ)⟫ + ⟪m.a 0 d (m.a 1 c Ψ), m.a 0 p (m.a 1 p Ψ)⟫ := by
    simp only [G, s2, aa_self, inner_zero_right, zero_add, add_zero]
  simp only [e, g, s2, mul_add (t _ _), sum_add_distrib]
  --> ⊢ 0 ≤ … - 2 * (⟪(m.a 0 p) Ψ, (m.a 0 p) Ψ⟫ + ⟪(m.a 1 p) Ψ, (m.a 1 p) Ψ⟫) + (⟪(m.a 1 p) ((m.a 0 p) Ψ), (m.a 1 p) ((m.a 0 p) Ψ)⟫ + ⟪(m.a 0 p) ((m.a 1 p) Ψ), (m.a 0 p) ((m.a 1 p) Ψ)⟫) + 2 * (∑ x ∈ range n, ∑ x_1 ∈ range n, t x x_1 * ⟪(m.a 1 (7 + x_1)) ((m.a 0 (7 + x)) Ψ), (m.a 1 p) ((m.a 0 p) Ψ)⟫ + ∑ x ∈ range n, ∑ x_1 ∈ range n, t x x_1 * ⟪(m.a 0 (7 + x_1)) ((m.a 1 (7 + x)) Ψ), (m.a 0 p) ((m.a 1 p) Ψ)⟫) + …
  simp only [I, sum_product] at a b d
  --> a : 0 ≤ 1 + ∑ x ∈ range n, ∑ x_1 ∈ range n, t x x_1 ^ 2 - ⟪(m.a 0 p) Ψ, (m.a 0 p) Ψ⟫ - ⟪(m.a 1 p) Ψ, (m.a 1 p) Ψ⟫ + … + 2 * ∑ x ∈ range n, ∑ x_1 ∈ range n, t x x_1 * ⟪(m.a 1 (7 + x_1)) ((m.a 0 (7 + x)) Ψ), (m.a 1 p) ((m.a 0 p) Ψ)⟫ + (∑ x ∈ range n, ∑ x_1 ∈ range n, t x x_1 ^ 2 / w x) * ∑ x ∈ range n, ∑ x_1 ∈ range n, w x * ‖(m.a 1 (7 + x_1)) ((m.a 0 (7 + x)) Ψ)‖ ^ 2
  --> b : 0 ≤ 1 + ∑ x ∈ range n, ∑ x_1 ∈ range n, t x x_1 ^ 2 - ⟪(m.a 1 p) Ψ, (m.a 1 p) Ψ⟫ - ⟪(m.a 0 p) Ψ, (m.a 0 p) Ψ⟫ + … + 2 * ∑ x ∈ range n, ∑ x_1 ∈ range n, t x x_1 * ⟪(m.a 0 (7 + x_1)) ((m.a 1 (7 + x)) Ψ), (m.a 0 p) ((m.a 1 p) Ψ)⟫ + (∑ x ∈ range n, ∑ x_1 ∈ range n, t x x_1 ^ 2 / w x) * ∑ x ∈ range n, ∑ x_1 ∈ range n, w x * ‖(m.a 0 (7 + x_1)) ((m.a 1 (7 + x)) Ψ)‖ ^ 2
  --> d : … * (∑ x ∈ range n, ∑ x_1 ∈ range n, w x * ‖(m.a 1 (7 + x_1)) ((m.a 0 (7 + x)) Ψ)‖ ^ 2 + ∑ x ∈ range n, ∑ x_1 ∈ range n, w x * ‖(m.a 0 (7 + x_1)) ((m.a 1 (7 + x)) Ψ)‖ ^ 2) ≤ …
  linarith

theorem trace2 {Ψ} {u d : ℝ} (h : Cnt u d Ψ) (hN : u + d ≤ 9) (a n) : ∑ b ∈ range n, m.G Ψ a b a b ≤ 8 * m.g Ψ a a := by
  unfold G g; rw [sum_comm, mul_sum]; refine sle fun s hs => ?_
  --> s : ℕ;  hs : s < 2
  --> ⊢ ∑ x ∈ range n, ∑ t ∈ range 2, ⟪(m.a t x) ((m.a s a) Ψ), (m.a t x) ((m.a s a) Ψ)⟫ ≤ 8 * ⟪(m.a s a) Ψ, (m.a s a) Ψ⟫
  refine (m.trace (m.cnt_a h hs a) (range n)).trans (mul_le_mul_of_nonneg_right ?_ real_inner_self_nonneg)
  --> ⊢ u - dl s 0 + (d - dl s 1) ≤ 8
  interval_cases s <;> simp only [dl_self, dl01, dl10] <;> linarith
theorem traceh {Ψ} {u d : ℝ} (h : Cnt u d Ψ) (hN : u + d ≤ 9) (hΨ : ⟪Ψ, Ψ⟫ = 1) {n} (hn : 0 < n) :
    ∑ b ∈ range n, m.Fk Ψ b 0 b 0 ≤ 18 - 8 * m.g Ψ 0 0 := by
  have a := sle fun s (hs : s < 2) => (m.trace (m.cnt_c h hs 0) (range n)).trans (mul_le_mul_of_nonneg_right
    (show _ ≤ (10:ℝ) by interval_cases s <;> simp only [dl_self, dl01, dl10] <;> linarith) real_inner_self_nonneg)
  --> a : ∑ i ∈ range 2, ∑ p ∈ range n, m.g ((m.c i 0) Ψ) p p ≤ ∑ i ∈ range 2, 10 * ⟪(m.c i 0) Ψ, (m.c i 0) Ψ⟫
  have b (b : ℕ) : ∑ s ∈ range 2, m.g (m.c s 0 Ψ) b b = m.Fk Ψ b 0 b 0 + dl b 0 * (2 - 2 * m.g Ψ 0 0) := by
    simp only [g, Fk, G, m.ac, inner_sub_left, inner_sub_right, real_inner_smul_left, real_inner_smul_right, inner_cc]
    simp only [m.adj, adj', s2, dl_self, dl01, dl10, hΨ]
    by_cases e : b = 0
    --> e : b = 0  ⊢ (long)
    · subst e; rw [dl_self]; ring
    --> e : ¬b = 0  ⊢ (long)
    · rw [dl, if_neg e]; ring
  rw [sum_comm, ← mul_sum, E0, hΨ, dl_self] at a
  --> a : ∑ y ∈ range n, ∑ x ∈ range 2, m.g ((m.c x 0) Ψ) y y ≤ 10 * (1 * (2 * 1) - m.g Ψ 0 0)
  simp only [b, sum_add_distrib, sdl2 hn] at a
  --> a : ∑ x ∈ range n, m.Fk Ψ x 0 x 0 + (2 - 2 * m.g Ψ 0 0) ≤ 10 * (1 * (2 * 1) - m.g Ψ 0 0)
  linarith
end Car

theorem pk_sq {X : Type*} {K : X → X → ℝ} (h : PosKernel K) (x y) : K x y ^ 2 ≤ K x x * K y y := by
  have := discrim_le_zero (a := K x x) (b := 2 * K x y) (c := K y y) fun t => by
    --> t : ℝ  ⊢ 0 ≤ K x x * (t * t) + 2 * K x y * t + K y y
    have := h.nonneg 2 ![t, 1] ![x, y]
    --> this : 0 ≤ ∑ i, ∑ j, ![t, 1] i * K (![x, y] i) (![x, y] j) * ![t, 1] j
    simp [h.symm y x] at this; /-> this : 0 ≤ t * K x x * t + t * K x y + (K x y * t + K y y) -/ linarith
  --> this : discrim (K x x) (2 * K x y) (K y y) ≤ 0
  rw [discrim] at this; /-> this : (2 * K x y) ^ 2 - 4 * K x x * K y y ≤ 0 -/ linarith
theorem Car.g_sq (m : Car) (Ψ a b) : m.g Ψ a b ^ 2 ≤ m.g Ψ a a * m.g Ψ b b :=
  pk_sq (PosKernel.sum (s := range 2) fun s _ => pk_inner fun a => m.a s a Ψ) a b
theorem Car.G_sq (m : Car) (Ψ a b c d) : m.G Ψ a b c d ^ 2 ≤ m.G Ψ a b a b * m.G Ψ c d c d :=
  pk_sq (PosKernel.sum (s := range 2) fun s _ => PosKernel.sum (s := range 2) fun t _ => pk_inner fun x : ℕ × ℕ => m.a t x.2 (m.a s x.1 Ψ)) (a, b) (c, d)
theorem Car.g_nn (m : Car) (Ψ a) : 0 ≤ m.g Ψ a a := snn fun _ _ => real_inner_self_nonneg
theorem Car.G_nn (m : Car) (Ψ a b) : 0 ≤ m.G Ψ a b a b := snn fun _ _ => snn fun _ _ => real_inner_self_nonneg
theorem frob {n k n' k' : ℕ} {A B : ℕ → ℕ → ℝ} {N : ℝ} (R G : ℕ → ℕ → ℕ → ℕ → ℝ) (h : ∀ a b c d, G a b c d ^ 2 ≤ A a b * B c d)
    (h0 : ∀ c d, 0 ≤ B c d) (hA : ∑ a ∈ range n, ∑ b ∈ range k, A a b ≤ N) (hB : ∑ a ∈ range n', ∑ b ∈ range k', B a b ≤ N) :
    0 ≤ ∑ a ∈ range n, ∑ b ∈ range k, ∑ c ∈ range n', ∑ d ∈ range k', R a b c d * G a b c d +
      5000000 * ∑ a ∈ range n, ∑ b ∈ range k, ∑ c ∈ range n', ∑ d ∈ range k', R a b c d ^ 2 + N ^ 2 / 20000000 := by
  have p := snn fun c (_ : c < n') => snn fun d (_ : d < k') => h0 c d
  --> p : 0 ≤ ∑ i ∈ range n', ∑ i_1 ∈ range k', B i i_1
  have h1 := mul_le_mul hA hB p (p.trans hB)
  --> h1 : (∑ a ∈ range n, ∑ b ∈ range k, A a b) * ∑ a ∈ range n', ∑ b ∈ range k', B a b ≤ N * N
  have h2 := snn fun a (_ : a < n) => snn fun b (_ : b < k) => snn fun c (_ : c < n') => snn fun d (_ : d < k') =>
    show 0 ≤ R a b c d * G a b c d + 5000000 * R a b c d ^ 2 + A a b * B c d / 20000000 by
      nlinarith [h a b c d, sq_nonneg (10000000 * R a b c d + G a b c d)]
  --> h2 : 0 ≤ ∑ i ∈ range n, ∑ i_1 ∈ range k, ∑ i_2 ∈ range n', ∑ i_3 ∈ range k', (R i i_1 i_2 i_3 * G i i_1 i_2 i_3 + 5000000 * R i i_1 i_2 i_3 ^ 2 + A i i_1 * B i_2 i_3 / 20000000)
  simp only [sum_add_distrib, ← mul_sum, ← sum_div, ← sum_mul] at h2
  --> h2 : 0 ≤ ∑ x ∈ range n, ∑ x_1 ∈ range k, ∑ x_2 ∈ range n', ∑ x_3 ∈ range k', R x x_1 x_2 x_3 * G x x_1 x_2 x_3 + 5000000 * ∑ i ∈ range n, ∑ i_1 ∈ range k, ∑ i_2 ∈ range n', ∑ i_3 ∈ range k', R i i_1 i_2 i_3 ^ 2 + ((∑ i ∈ range n, ∑ i_1 ∈ range k, A i i_1) * ∑ i ∈ range n', ∑ i_1 ∈ range k', B i i_1) / 20000000
  linarith
end Ry
end
end

-- Module Occ
def Occ.Facts : Prop :=
  (∀ «a» : ℕ, «a» < (4096 : ℕ) → (((Numerics.«nsp» (0 : ℕ) «a») < (7 : ℕ)) ∧ ((Numerics.«nsp» (1 : ℕ) «a») < (7 : ℕ)))) ∧
  (∀ «j» : ℕ, «j» < (12 : ℕ) → (∀ «a» : ℕ, «a» < (4096 : ℕ) → (((Numerics.«flp» «j» «a») < (4096 : ℕ)) ∧ (((Numerics.«flp» «j» (Numerics.«flp» «j» «a»)) … (the rest restates the numerics in Lean)
section
set_option maxHeartbeats 200000
set_option maxRecDepth 600
noncomputable section
namespace Ry
open Finset QM Numerics
open scoped RealInnerProductSpace

def ev (u : ℕ → ℝ) (s : ℕ) : ℝ := sgn s * u (s / 3)
def op (j g : ℕ) (u : ℕ → ℝ) (a : ℕ) : ℝ := sgn (scd j g a) * u (flp j a)
theorem sgn_def (s) : sgn s = if s % 3 = 0 then 1 else if s % 3 = 1 then -1 else 0 := by simp [sgn]
theorem mulc_lt (a b) : mulc a b < 3 := by unfold mulc; /-> ⊢ (if a % 3 = 2 ∨ b % 3 = 2 then 2 else (a % 3 + b % 3) % 2) < 3 -/ split <;> omega
theorem sgn_mulc (a b) : sgn (mulc a b) = sgn a * sgn b := by
  have ha : a % 3 = 0 ∨ a % 3 = 1 ∨ a % 3 = 2 := by omega
  have hb : b % 3 = 0 ∨ b % 3 = 1 ∨ b % 3 = 2 := by omega
  rcases ha with ha | ha | ha <;> rcases hb with hb | hb | hb <;> simp [sgn, mulc, ha, hb]
theorem ev_mk (u a) {k : ℕ} (h : k < 3) : ev u (3 * a + k) = sgn k * u a := by
  simp only [ev, dv' h, sgn_def, Nat.mul_add_mod]
@[simp] theorem ev_zero (u a) : ev u (3 * a) = u a := by simp [ev, sgn]
@[simp] theorem ev_one (u a) : ev u (3 * a + 1) = -u a := by rw [ev_mk _ _ (by omega)]; /-> ⊢ sgn 1 * u a = -u a -/ simp [sgn]
@[simp] theorem ev_two (u a) : ev u (3 * a + 2) = 0 := by rw [ev_mk _ _ (by omega)]; /-> ⊢ sgn 2 * u a = 0 -/ simp [sgn]
theorem ev_act (u j g s) : ev u (act j g s) = ev (op j g u) s := by
  rw [act, ev_mk _ _ (mulc_lt _ _), sgn_mulc, ev, op, mul_assoc]
theorem ev_g1 (X t s) : ev X (g1 t s) = ev (fun a => X (2 * a + t)) s := by
  rw [g1, ev_mk _ _ (by omega)]; /-> ⊢ sgn (s % 3) * X (2 * (s / 3) + t) = ev (fun a => X (2 * a + t)) s -/ simp [ev, sgn]
theorem sgn_null {s} (h : s % 3 = 2) : sgn s = 0 := by simp [sgn, h]

def xx : ℕ → (ℕ → ℕ → Module.End ℝ Fock) → ℕ → Module.End ℝ Fock
  | 0, _, _ => 1
  | n + 1, o, a => xx n (fun j => o (j + 1)) (a / 2) * (if a % 2 = 1 then o 0 0 else o 0 0 * o 0 1)

theorem xx_inner (n : ℕ) (o : ℕ → ℕ → Module.End ℝ Fock)
    (h : ∀ j u w, ⟪u, w⟫ = ⟪o j 0 u, o j 0 w⟫ + ⟪o j 0 (o j 1 u), o j 0 (o j 1 w)⟫) (u w : Fock) :
    ∑ a ∈ range (2 ^ n), ⟪xx n o a u, xx n o a w⟫ = ⟪u, w⟫ := by
  induction n generalizing o u w with
  --> ⊢ ∑ a ∈ range (2 ^ 0), ⟪(xx 0 o a) u, (xx 0 o a) w⟫ = ⟪u, w⟫
  | zero => simp [xx]
  | succ n ih =>
    --> ih : ∀ (o : ℕ → ℕ → Module.End ℝ Fock), (∀ (j : ℕ) (u w : Fock), ⟪u, w⟫ = ⟪(o j 0) u, (o j 0) w⟫ + ⟪(o j 0) ((o j 1) u), (o j 0) ((o j 1) w)⟫) → ∀ (u w : Fock), ∑ a ∈ range (2 ^ n), ⟪(xx n o a) u, (xx n o a) w⟫ = ⟪u, w⟫
    --> ⊢ ∑ a ∈ range (2 ^ (n + 1)), ⟪(xx (n + 1) o a) u, (xx (n + 1) o a) w⟫ = ⟪u, w⟫
    have ih := ih (fun j => o (j + 1)) fun j => h (j + 1)
    --> ih : ∀ (u w : Fock), ∑ a ∈ range (2 ^ n), ⟪(xx n (fun j => o (j + 1)) a) u, (xx n (fun j => o (j + 1)) a) w⟫ = ⟪u, w⟫
    rw [pow_succ, smul', h 0 u w, ← ih (o 0 0 u), ← ih (o 0 0 (o 0 1 u)), ← sum_add_distrib]
    --> ⊢ ∑ i ∈ range (2 ^ n), ∑ j ∈ range 2, ⟪(xx (n + 1) o (2 * i + j)) u, (xx (n + 1) o (2 * i + j)) w⟫ = ∑ x ∈ range (2 ^ n), (⟪(xx n (fun j => o (j + 1)) x) ((o 0 0) u), (xx n (fun j => o (j + 1)) x) ((o 0 0) w)⟫ + ⟪(xx n (fun j => o (j + 1)) x) ((o 0 0) ((o 0 1) u)), (xx n (fun j => o (j + 1)) x) ((o 0 0) ((o 0 1) w))⟫)
    exact sc fun a _ => by simp [s2, xx, show (2 * a + 1) / 2 = a by omega]; /-> a : ℕ;  x✝ : a < 2 ^ n  ⊢ ⟪(xx n (fun j => o (j + 1)) a) ((o 0 0) ((o 0 1) u)), (xx n (fun j => o (j + 1)) a) ((o 0 0) ((o 0 1) w))⟫ + ⟪(xx n (fun j => o (j + 1)) a) ((o 0 0) u), (xx n (fun j => o (j + 1)) a) ((o 0 0) w)⟫ = ⟪(xx n (fun j => o (j + 1)) a) ((o 0 0) u), (xx n (fun j => o (j + 1)) a) ((o 0 0) w)⟫ + ⟪(xx n (fun j => o (j + 1)) a) ((o 0 0) ((o 0 1) u)), (xx n (fun j => o (j + 1)) a) ((o 0 0) ((o 0 1) w))⟫ -/ exact add_comm _ _

theorem xx_comm (n : ℕ) (o : ℕ → ℕ → Module.End ℝ Fock) (T : Module.End ℝ Fock) (e : ℝ) (he : e * e = 1)
    (h : ∀ j < n, ∀ g u, T (o j g u) = e • o j g (T u)) (a u) :
    T (xx n o a u) = e ^ (∑ j ∈ range n, a / 2 ^ j % 2) • xx n o a (T u) := by
  induction n generalizing o u a with
  --> h : ∀ j < 0, ∀ (g : ℕ) (u : Fock), T ((o j g) u) = e • (o j g) (T u)
  --> ⊢ T ((xx 0 o a) u) = (e ^ ∑ j ∈ range 0, a / 2 ^ j % 2) • (xx 0 o a) (T u)
  | zero => simp [xx]
  | succ n ih =>
    --> ih : ∀ (o : ℕ → ℕ → Module.End ℝ Fock), (∀ j < n, ∀ (g : ℕ) (u : Fock), T ((o j g) u) = e • (o j g) (T u)) → ∀ (a : ℕ) (u : Fock), T ((xx n o a) u) = (e ^ ∑ j ∈ range n, a / 2 ^ j % 2) • (xx n o a) (T u)
    --> h : ∀ j < n + 1, ∀ (g : ℕ) (u : Fock), T ((o j g) u) = e • (o j g) (T u)
    --> ⊢ T ((xx (n + 1) o a) u) = (e ^ ∑ j ∈ range (n + 1), a / 2 ^ j % 2) • (xx (n + 1) o a) (T u)
    have ih := ih (fun j => o (j + 1)) fun j hj => h (j + 1) (by omega)
    --> ih : ∀ (a : ℕ) (u : Fock), T ((xx n (fun j => o (j + 1)) a) u) = (e ^ ∑ j ∈ range n, a / 2 ^ j % 2) • (xx n (fun j => o (j + 1)) a) (T u)
    simp only [sum_range_succ', pow_succ', ← Nat.div_div_eq_div_mul]
    --> ⊢ T ((xx (n + 1) o a) u) = e ^ (∑ x ∈ range n, a / 2 / 2 ^ x % 2 + a / 2 ^ 0 % 2) • (xx (n + 1) o a) (T u)
    rcases Nat.mod_two_eq_zero_or_one a with ha | ha <;>
      simp [xx, ih, ha, h 0 (by omega), smul_smul, he, pow_succ]

theorem xx_tot (n : ℕ) (o : ℕ → ℕ → Module.End ℝ Fock) (T : Module.End ℝ Fock) (w : ℕ → ℝ)
    (h : ∀ j < n, ∀ u, T (o j 0 u) = o j 0 (T u) - w j • o j 0 u ∧ T (o j 1 u) = o j 1 (T u) + w j • o j 1 u) (a u) :
    T (xx n o a u) = xx n o a (T u) - (∑ j ∈ range n, w j * (a / 2 ^ j % 2 : ℕ)) • xx n o a u := by
  induction n generalizing o u a w with
  --> h : ∀ j < 0, ∀ (u : Fock), T ((o j 0) u) = (o j 0) (T u) - w j • (o j 0) u ∧ T ((o j 1) u) = (o j 1) (T u) + w j • (o j 1) u
  --> ⊢ T ((xx 0 o a) u) = (xx 0 o a) (T u) - (∑ j ∈ range 0, w j * ↑(a / 2 ^ j % 2)) • (xx 0 o a) u
  | zero => simp [xx]
  | succ n ih =>
    --> ih : ∀ (o : ℕ → ℕ → Module.End ℝ Fock) (w : ℕ → ℝ), (∀ j < n, ∀ (u : Fock), T ((o j 0) u) = (o j 0) (T u) - w j • (o j 0) u ∧ T ((o j 1) u) = (o j 1) (T u) + w j • (o j 1) u) → ∀ (a : ℕ) (u : Fock), T ((xx n o a) u) = (xx n o a) (T u) - (∑ j ∈ range n, w j * ↑(a / 2 ^ j % 2)) • (xx n o a) u
    --> h : ∀ j < n + 1, …
    --> ⊢ T ((xx (n + 1) o a) u) = (xx (n + 1) o a) (T u) - (∑ j ∈ range (n + 1), w j * ↑(a / 2 ^ j % 2)) • (xx (n + 1) o a) u
    have ih := ih (fun j => o (j + 1)) (fun j => w (j + 1)) fun j hj => h (j + 1) (by omega)
    --> ih : ∀ (a : ℕ) (u : Fock), T ((xx n (fun j => o (j + 1)) a) u) = (xx n (fun j => o (j + 1)) a) (T u) - (∑ j ∈ range n, w (j + 1) * ↑(a / 2 ^ j % 2)) • (xx n (fun j => o (j + 1)) a) u
    simp only [sum_range_succ', pow_succ', ← Nat.div_div_eq_div_mul]
    --> ⊢ T ((xx (n + 1) o a) u) = (xx (n + 1) o a) (T u) - (∑ x ∈ range n, w (x + 1) * ↑(a / 2 / 2 ^ x % 2) + w 0 * ↑(a / 2 ^ 0 % 2)) • (xx (n + 1) o a) u
    rcases Nat.mod_two_eq_zero_or_one a with ha | ha <;>
      simp [xx, ih, ha, h 0 (by omega)]
    --> ha : a % 2 = 1
    --> ⊢ (xx n (fun j => o (j + 1)) (a / 2)) ((o 0 0) (T u)) - w 0 • (xx n (fun j => o (j + 1)) (a / 2)) ((o 0 0) u) - (∑ j ∈ range n, w (j + 1) * ↑(a / 2 / 2 ^ j % 2)) • (xx n (fun j => o (j + 1)) (a / 2)) ((o 0 0) u) = (xx n (fun j => o (j + 1)) (a / 2)) ((o 0 0) (T u)) - (∑ j ∈ range n, w (j + 1) * ↑(a / 2 / 2 ^ j % 2) + w 0) • (xx n (fun j => o (j + 1)) (a / 2)) ((o 0 0) u)
    module

theorem xx_op (n : ℕ) (o : ℕ → ℕ → Module.End ℝ Fock)
    (h : ∀ j l, j ≠ l → ∀ g f u, o j g (o l f u) = -o l f (o j g u))
    (h0 : ∀ j g u, o j g (o j g u) = 0) (h1 : ∀ j u, o j 0 (o j 1 (o j 0 u)) = o j 0 u)
    (j) (hj : j < n) (g) (hg : g < 2) (a u) : xx n o a (o j g u) = sgn (scd j g a) • xx n o (flp j a) u := by
  induction n generalizing o u a j with
  --> hj : j < 0  ⊢ (xx 0 o a) ((o j g) u) = sgn (scd j g a) • (xx 0 o (flp j a)) u
  | zero => omega
  | succ n ih =>
    --> ih : ∀ (o : ℕ → ℕ → Module.End ℝ Fock), (∀ (j l : ℕ), j ≠ l → ∀ (g f : ℕ) (u : Fock), (o j g) ((o l f) u) = -(o l f) ((o j g) u)) → (∀ (j g : ℕ) (u : Fock), (o j g) ((o j g) u) = 0) → (∀ (j : ℕ) (u : Fock), (o j 0) ((o j 1) ((o j 0) u)) = (o j 0) u) → ∀ j < n, ∀ (a : ℕ) (u : Fock), (xx n o a) ((o j g) u) = sgn (scd j g a) • (xx n o (flp j a)) u
    --> hj : j < n + 1  ⊢ (xx (n + 1) o a) ((o j g) u) = sgn (scd j g a) • (xx (n + 1) o (flp j a)) u
    rw [scd, flp]
    --> ⊢ (xx (n + 1) o a) ((o j g) u) = sgn (if j = 0 then if a % 2 = g then 0 else 2 else mulc (a % 2) (scd (j - 1) g (a / 2))) • (xx (n + 1) o (if j = 0 then 2 * (a / 2) + (1 - a % 2) else 2 * flp (j - 1) (a / 2) + a % 2)) u
    have e (b : ℕ) : (2 * b + 1) / 2 = b := by omega
    rcases j with _ | j
    --> hj : 0 < n + 1
    --> ⊢ (xx (n + 1) o a) ((o 0 g) u) = sgn (if 0 = 0 then if a % 2 = g then 0 else 2 else mulc (a % 2) (scd (0 - 1) g (a / 2))) • (xx (n + 1) o (if 0 = 0 then 2 * (a / 2) + (1 - a % 2) else 2 * flp (0 - 1) (a / 2) + a % 2)) u
    · rcases Nat.mod_two_eq_zero_or_one a with ha | ha <;> interval_cases g <;> simp [xx, ha, sgn, h0, h1, e]
    --> hj : j + 1 < n + 1
    --> ⊢ (xx (n + 1) o a) ((o (j + 1) g) u) = sgn (if j + 1 = 0 then if a % 2 = g then 0 else 2 else mulc (a % 2) (scd (j + 1 - 1) g (a / 2))) • (xx (n + 1) o (if j + 1 = 0 then 2 * (a / 2) + (1 - a % 2) else 2 * flp (j + 1 - 1) (a / 2) + a % 2)) u
    have ih := ih (fun j => o (j + 1)) (fun j l ne => h _ _ (by omega)) (fun j => h0 _) (fun j => h1 _) j (by omega)
    --> ih : ∀ (a : ℕ) (u : Fock), (xx n (fun j => o (j + 1)) a) ((o (j + 1) g) u) = sgn (scd j g a) • (xx n (fun j => o (j + 1)) (flp j a)) u
    have s0 : sgn 0 = 1 := by simp [sgn]
    have s1 : sgn 1 = -1 := by simp [sgn]
    rcases Nat.mod_two_eq_zero_or_one a with ha | ha <;> simp [xx, ha, sgn_mulc, s0, s1, h 0 (j + 1) (by omega), ih, e]

namespace Car
variable (m : Car)
def o (j g : ℕ) : Module.End ℝ Fock := if g = 0 then m.a (j / 6) (j % 6 + 1) else m.c (j / 6) (j % 6 + 1)
def x (a : ℕ) : Module.End ℝ Fock := xx 12 m.o a
theorem x_inner (u w) : ∑ a ∈ range 4096, ⟪m.x a u, m.x a w⟫ = ⟪u, w⟫ :=
  xx_inner 12 m.o (fun j u w => m.split _ _ u w) u w
theorem x_op {j g : ℕ} (hj : j < 12) (hg : g < 2) (a u) : m.x a (m.o j g u) = sgn (scd j g a) • m.x (flp j a) u := by
  refine xx_op 12 m.o (fun j l ne g f u => ?_) (fun j g u => ?_) (fun j u => ?_) j hj g hg a u
  --> hj : j✝ < 12;  hg : g✝ < 2;  l : ℕ;  ne : j ≠ l;  f : ℕ
  --> ⊢ (m.o j g) ((m.o l f) u) = -(m.o l f) ((m.o j g) u)
  · have (j l : ℕ) (ne : j ≠ l) : dl (j / 6) (l / 6) * dl (j % 6 + 1) (l % 6 + 1) = 0 := by
      unfold dl; /-> ⊢ ((if j / 6 = l / 6 then 1 else 0) * if j % 6 + 1 = l % 6 + 1 then 1 else 0) = 0 -/ split_ifs <;> first | omega | simp
    unfold o; split_ifs
    --> h✝¹ : g = 0;  h✝ : f = 0
    --> ⊢ (m.a (j / 6) (j % 6 + 1)) ((m.a (l / 6) (l % 6 + 1)) u) = -(m.a (l / 6) (l % 6 + 1)) ((m.a (j / 6) (j % 6 + 1)) u)
    · exact m.aa ..
    --> h✝¹ : g = 0;  h✝ : ¬f = 0
    --> ⊢ (m.a (j / 6) (j % 6 + 1)) ((m.c (l / 6) (l % 6 + 1)) u) = -(m.c (l / 6) (l % 6 + 1)) ((m.a (j / 6) (j % 6 + 1)) u)
    · rw [m.ac, this _ _ ne]; /-> ⊢ 0 • u - … = -(m.c (l / 6) (l % 6 + 1)) ((m.a (j / 6) (j % 6 + 1)) u) -/ simp
    --> h✝¹ : ¬g = 0;  h✝ : f = 0
    --> ⊢ (m.c (j / 6) (j % 6 + 1)) ((m.a (l / 6) (l % 6 + 1)) u) = -(m.a (l / 6) (l % 6 + 1)) ((m.c (j / 6) (j % 6 + 1)) u)
    · rw [m.ac, this _ _ ne.symm]; /-> ⊢ … = -(0 • u - (m.c (j / 6) (j % 6 + 1)) ((m.a (l / 6) (l % 6 + 1)) u)) -/ simp
    --> h✝¹ : ¬g = 0;  h✝ : ¬f = 0
    --> ⊢ (m.c (j / 6) (j % 6 + 1)) ((m.c (l / 6) (l % 6 + 1)) u) = -(m.c (l / 6) (l % 6 + 1)) ((m.c (j / 6) (j % 6 + 1)) u)
    · exact m.cc ..
  --> hj : j✝ < 12;  hg : g✝ < 2  ⊢ (m.o j g) ((m.o j g) u) = 0
  · unfold o; split_ifs; /-> h✝ : g = 0  ⊢ (m.a (j / 6) (j % 6 + 1)) ((m.a (j / 6) (j % 6 + 1)) u) = 0 -/ exacts [m.aa_self .., m.cc_self ..]
  --> hj : j✝ < 12  ⊢ (m.o j 0) ((m.o j 1) ((m.o j 0) u)) = (m.o j 0) u
  · simp [o, m.ac, dl, aa_self]
theorem x_cnt {u d : ℝ} {Φ : Fock} (h : Cnt u d Φ) (a) : Cnt (u - nsp 0 a) (d - nsp 1 a) (m.x a Φ) := by
  have (s : ℕ) : tot s (m.x a Φ) = m.x a (tot s Φ) - (nsp s a : ℝ) • m.x a Φ := by
    rw [x, xx_tot 12 m.o (tot s) (fun j => dl (j / 6) s) fun j hj u => by
      --> h : Cnt u✝ d Φ;  j : ℕ;  hj : j < 12;  u : Fock
      --> ⊢ (tot s) ((m.o j 0) u) = (m.o j 0) ((tot s) u) - dl (j / 6) s • (m.o j 0) u ∧ (tot s) ((m.o j 1) u) = (m.o j 1) ((tot s) u) + dl (j / 6) s • (m.o j 1) u
      simp [o, m.tot_a, m.tot_c, show min (j / 6) 1 = j / 6 by omega]]
    --> ⊢ (xx 12 m.o a) ((tot s) Φ) - (∑ j ∈ range 12, dl (j / 6) s * ↑(a / 2 ^ j % 2)) • (xx 12 m.o a) Φ = (xx 12 m.o a) ((tot s) Φ) - ↑(nsp s a) • (xx 12 m.o a) Φ
    congr 2
    --> ⊢ ∑ j ∈ range 12, dl (j / 6) s * ↑(a / 2 ^ j % 2) = ↑(nsp s a)
    rw [nsp, Nat.cast_sum]; /-> ⊢ ∑ j ∈ range 12, dl (j / 6) s * ↑(a / 2 ^ j % 2) = ∑ x ∈ range 12, ↑(if x / 6 = s then a / 2 ^ x % 2 else 0) -/ exact sc fun j _ => by unfold dl; /-> j : ℕ;  x✝ : j < 12  ⊢ (if j / 6 = s then 1 else 0) * ↑(a / 2 ^ j % 2) = ↑(if j / 6 = s then a / 2 ^ j % 2 else 0) -/ split <;> simp
  constructor <;> simp [this, h.1, h.2, sub_smul]
theorem x_a (s c a u) : m.a s (7 + c) (m.x a u) = (-1 : ℝ) ^ (nsp 0 a + nsp 1 a) • m.x a (m.a s (7 + c) u) := by
  rw [x, xx_comm 12 m.o (m.a s (7 + c)) (-1) (by simp)]
  --> ⊢ ((-1) ^ ∑ j ∈ range 12, a / 2 ^ j % 2) • (xx 12 m.o a) ((m.a s (7 + c)) u) = (-1) ^ (nsp 0 a + nsp 1 a) • (xx 12 m.o a) ((m.a s (7 + c)) u)
  · congr 2; rw [nsp, nsp, ← sum_add_distrib]; /-> ⊢ ∑ j ∈ range 12, a / 2 ^ j % 2 = ∑ x ∈ range 12, ((if x / 6 = 0 then a / 2 ^ x % 2 else 0) + if x / 6 = 1 then a / 2 ^ x % 2 else 0) -/ exact sc fun j hj => by split_ifs <;> omega
  --> ⊢ ∀ j < 12, ∀ (g : ℕ) (u : Fock), (m.a s (7 + c)) ((m.o j g) u) = -1 • (m.o j g) ((m.a s (7 + c)) u)
  intro j _ g u
  --> j : ℕ;  a✝ : j < 12;  g : ℕ
  unfold o; split
  --> h✝ : g = 0
  --> ⊢ (m.a s (7 + c)) ((m.a (j / 6) (j % 6 + 1)) u) = -1 • (m.a (j / 6) (j % 6 + 1)) ((m.a s (7 + c)) u)
  · rw [m.aa]; /-> ⊢ -(m.a (j / 6) (j % 6 + 1)) ((m.a s (7 + c)) u) = -1 • (m.a (j / 6) (j % 6 + 1)) ((m.a s (7 + c)) u) -/ simp
  --> h✝ : ¬g = 0
  --> ⊢ (m.a s (7 + c)) ((m.c (j / 6) (j % 6 + 1)) u) = -1 • (m.c (j / 6) (j % 6 + 1)) ((m.a s (7 + c)) u)
  · simp [m.ac, dl, show 7 + c ≠ j % 6 + 1 by omega]
theorem x_c (s c a u) (h : m.x a u = 0) : m.x a (m.c s (7 + c) u) = 0 := by
  have := xx_comm 12 m.o (m.c s (7 + c)) (-1) (by simp) (fun j _ g u => by
    --> h : (m.x a) u✝ = 0;  j : ℕ;  x✝ : j < 12;  g : ℕ
    --> ⊢ (m.c s (7 + c)) ((m.o j g) u) = -1 • (m.o j g) ((m.c s (7 + c)) u)
    unfold o; split
    --> h✝ : g = 0
    --> ⊢ (m.c s (7 + c)) ((m.a (j / 6) (j % 6 + 1)) u) = -1 • (m.a (j / 6) (j % 6 + 1)) ((m.c s (7 + c)) u)
    · simp [m.ac, dl, show j % 6 + 1 ≠ 7 + c by omega]
    --> h✝ : ¬g = 0
    --> ⊢ (m.c s (7 + c)) ((m.c (j / 6) (j % 6 + 1)) u) = -1 • (m.c (j / 6) (j % 6 + 1)) ((m.c s (7 + c)) u)
    · rw [m.cc]; simp) a u
  --> this : (m.c s (7 + c)) ((xx 12 m.o a) u) = ((-1) ^ ∑ j ∈ range 12, a / 2 ^ j % 2) • (xx 12 m.o a) ((m.c s (7 + c)) u)
  rw [← x, h, map_zero] at this
  --> this : 0 = ((-1) ^ ∑ j ∈ range 12, a / 2 ^ j % 2) • (m.x a) ((m.c s (7 + c)) u)
  exact (smul_eq_zero.1 this.symm).resolve_left (by simp)
theorem x_Sp (a u) (h : m.x a u = 0) : m.x a (Sp u) = ∑ t ∈ range 6, m.x a (m.c 0 (t + 1) (m.a 1 (t + 1) u)) := by
  have := xx_comm 12 m.o (Sp - ∑ t ∈ range 6, m.c 0 (t + 1) * m.a 1 (t + 1)) 1 (by simp) (fun j hj g u => by
    --> h : (m.x a) u✝ = 0;  j : ℕ;  hj : j < 12;  g : ℕ
    --> ⊢ (Sp - ∑ t ∈ range 6, m.c 0 (t + 1) * m.a 1 (t + 1)) ((m.o j g) u) = 1 • (m.o j g) ((Sp - ∑ t ∈ range 6, m.c 0 (t + 1) * m.a 1 (t + 1)) u)
    have hp : j % 6 < 6 := by omega
    unfold o; generalize j % 6 = p at hp; generalize j / 6 = s
    --> p : ℕ;  hp : p < 6;  s : ℕ
    --> ⊢ … ((if g = 0 then m.a s (p + 1) else m.c s (p + 1)) u) = 1 • (if g = 0 then m.a s (p + 1) else m.c s (p + 1)) …
    split
    --> h✝ : g = 0  ⊢ … ((m.a s (p + 1)) u) = 1 • (m.a s (p + 1)) …
    · simp only [LinearMap.sub_apply, LinearMap.sum_apply, Module.End.mul_apply, one_smul, map_sub, map_sum, m.a_Sp, m.ac,
        m.aa 1 _ s (p + 1), map_neg, sum_sub_distrib, sum_neg_distrib]
      --> ⊢ Sp ((m.a s (p + 1)) u) - -∑ x ∈ range 6, (m.c 0 (x + 1)) ((m.a s (p + 1)) ((m.a 1 (x + 1)) u)) = Sp ((m.a s (p + 1)) u) + dl s 0 • (m.a 1 (p + 1)) u - (∑ x ∈ range 6, (dl s 0 * dl (p + 1) (x + 1)) • (m.a 1 (x + 1)) u - ∑ x ∈ range 6, (m.c 0 (x + 1)) ((m.a s (p + 1)) ((m.a 1 (x + 1)) u)))
      simp [dl, hp]; /-> ⊢ Sp ((m.a s (p + 1)) u) + … = (Sp ((m.a s (p + 1)) u) + if s = 0 then (m.a 1 (p + 1)) u else 0) - ((if s = 0 then (m.a 1 (p + 1)) u else 0) - …) -/ abel
    --> h✝ : ¬g = 0  ⊢ … ((m.c s (p + 1)) u) = 1 • (m.c s (p + 1)) …
    · simp only [LinearMap.sub_apply, LinearMap.sum_apply, Module.End.mul_apply, one_smul, map_sub, map_sum, m.Sp_c, m.ac,
        m.cc 0 _ s (p + 1), map_neg, sum_sub_distrib, sum_neg_distrib, map_smul, dl_comm 1 s]
      --> ⊢ (m.c s (p + 1)) (Sp u) + dl s 1 • (m.c 0 (p + 1)) u - (∑ x ∈ range 6, (dl s 1 * dl (x + 1) (p + 1)) • (m.c 0 (x + 1)) u - -∑ x ∈ range 6, (m.c s (p + 1)) ((m.c 0 (x + 1)) ((m.a 1 (x + 1)) u))) = (m.c s (p + 1)) (Sp u) - ∑ x ∈ range 6, (m.c s (p + 1)) ((m.c 0 (x + 1)) ((m.a 1 (x + 1)) u))
      simp [dl, hp]; abel) a u
  --> this : (Sp - ∑ t ∈ range 6, m.c 0 (t + 1) * m.a 1 (t + 1)) ((xx 12 m.o a) u) = (1 ^ ∑ j ∈ range 12, a / 2 ^ j % 2) • (xx 12 m.o a) ((Sp - ∑ t ∈ range 6, m.c 0 (t + 1) * m.a 1 (t + 1)) u)
  rw [← x, h, map_zero] at this
  --> this : 0 = (1 ^ ∑ j ∈ range 12, a / 2 ^ j % 2) • (m.x a) ((Sp - ∑ t ∈ range 6, m.c 0 (t + 1) * m.a 1 (t + 1)) u)
  simpa [sub_eq_zero] using this.symm
end Car
attribute [irreducible] Car.x

/-- Finitely many functionals that give the inner products with finitely many vectors. -/
theorem coords {ι : Type} (s : Finset ι) (v : ι → Fock) :
    ∃ (n : ℕ) (f : Fin n → Fock →ₗ[ℝ] ℝ), ∀ i ∈ s, ∀ w, ⟪v i, w⟫ = ∑ t, f t (v i) * f t w := by
  classical
  let q : Fock →ₗ[ℝ] SeparationQuotient Fock := (SeparationQuotient.mkCLM ℝ Fock).toLinearMap
  let K := Submodule.span ℝ ((s.image fun i => q (v i) : Finset _) : Set (SeparationQuotient Fock))
  let b := stdOrthonormalBasis ℝ K
  refine ⟨_, fun t => (innerₗ _ (b t : SeparationQuotient Fock)) ∘ₗ q, fun i hi w => ?_⟩
  --> i : ι;  hi : i ∈ s;  w : Fock
  --> ⊢ ⟪v i, w⟫ = ∑ t, ((fun t => (innerₗ (SeparationQuotient Fock)) ↑(b t) ∘ₗ q) t) (v i) * ((fun t => (innerₗ (SeparationQuotient Fock)) ↑(b t) ∘ₗ q) t) w
  have := congrArg (fun y : K => ⟪(y : SeparationQuotient Fock), q w⟫)
    (b.sum_repr' ⟨q (v i), Submodule.subset_span (mem_coe.2 (mem_image_of_mem _ hi))⟩)
  --> this : ⟪↑(∑ i_1, ⟪b i_1, ⟨q (v i), ⋯⟩⟫ • b i_1), q w⟫ = ⟪↑⟨q (v i), ⋯⟩, q w⟫
  simp only [Submodule.coe_sum, sum_inner, Submodule.coe_smul, real_inner_smul_left] at this
  --> this : ∑ x, ⟪b x, ⟨q (v i), ⋯⟩⟫ * ⟪↑(b x), q w⟫ = ⟪q (v i), q w⟫
  exact this.symm

/-- A partition of `range n` into listed blocks. -/
def Part (n : ℕ) (bk sz : ℕ → ℕ) (ls : ℕ → ℕ → ℕ) (ps : ℕ → ℕ) : Prop :=
  (∀ a < n, bk a < 64 ∧ ps a < sz (bk a) ∧ ls (bk a) (ps a) = a) ∧
    ∀ b < 64, ∀ i < sz b, ls b i < n ∧ bk (ls b i) = b ∧ ps (ls b i) = i
def Ok (n : ℕ) (bk : ℕ → ℕ) (b g : ℕ) : Prop := g % 3 = 2 ∨ g / 3 < n ∧ bk (g / 3) = b
def evd (ps : ℕ → ℕ) (g j : ℕ) : ℝ := if ps (g / 3) = j then sgn g else 0

namespace Part
variable {n b g : ℕ} {bk S ps : ℕ → ℕ} {ls : ℕ → ℕ → ℕ} (h : Part n bk S ls ps)
include h
theorem one (hb : b < 64) (f : ℕ → ℝ) : ∑ a ∈ range n, (if bk a = b then f a else 0) = ∑ i ∈ range (S b), f (ls b i) := by
  rw [← sum_filter]; symm
  --> ⊢ ∑ i ∈ range (S b), f (ls b i) = ∑ a ∈ range n with bk a = b, f a
  have h1 := h.1; have h2 := h.2 b hb
  --> h1 : ∀ a < n, bk a < 64 ∧ ps a < S (bk a) ∧ ls (bk a) (ps a) = a
  --> h2 : ∀ i < S b, ls b i < n ∧ bk (ls b i) = b ∧ ps (ls b i) = i
  refine sum_nbij' (ls b) ps ?_ ?_ ?_ ?_ fun _ _ => rfl <;> simp only [mem_filter, mem_range] <;> grind
theorem all (f : ℕ → ℝ) : ∑ a ∈ range n, f a = ∑ b ∈ range 64, ∑ i ∈ range (S b), f (ls b i) := by
  rw [← sc fun b hb => h.one hb f, sum_comm]
  --> ⊢ ∑ a ∈ range n, f a = ∑ y ∈ range n, ∑ x ∈ range 64, if bk y = x then f y else 0
  exact sc fun a ha => (sdl (h.1 a ha).1 fun _ => f a).symm
theorem ev (o : Ok n bk b g) (X : ℕ → ℝ) : ev X g = ∑ j ∈ range (S b), evd ps g j * X (ls b j) := by
  rcases o with o | ⟨o, rfl⟩
  --> o : g % 3 = 2
  · simp [Ry.ev, evd, sgn_null o]
  --> o : g / 3 < n  ⊢ Ry.ev X g = ∑ j ∈ range (S (bk (g / 3))), evd ps g j * X (ls (bk (g / 3)) j)
  · simp [Ry.ev, evd, h.1 _ o]
theorem ev' (o : Ok n bk b g) (u : ℕ → ℝ) : sgn g * u (ps (g / 3)) = ∑ j ∈ range (S b), evd ps g j * u j := by
  rcases o with o | ⟨o, rfl⟩
  --> o : g % 3 = 2
  · simp [evd, sgn_null o]
  --> o : g / 3 < n  ⊢ sgn g * u (ps (g / 3)) = ∑ j ∈ range (S (bk (g / 3))), evd ps g j * u j
  · simp [evd, h.1 _ o]
end Part

structure OccF : Prop where
  ns : ∀ a < 4096, nsp 0 a < 7 ∧ nsp 1 a < 7
  fl : ∀ j < 12, ∀ a < 4096, flp j a < 4096 ∧ flp j (flp j a) = a ∧ scd j 0 a = scd j 1 (flp j a)
  car : ∀ j < 12, ∀ l < 12, ∀ a < 4096, flp j (flp l a) = flp l (flp j a) ∧
    sgn (scd j 0 a) * sgn (scd l 1 (flp j a)) + sgn (scd l 1 a) * sgn (scd j 0 (flp l a)) = dl j l
  p0 : Part 4096 bk0 sz0 ls0 ps0
  p1 : Part 8192 bk1 sz1 ls1 ps1
  d : ∀ j < 8192, ∀ L < 73, ∀ t < 2, Ok 8192 bk1 (bk1 j) (dG j L t)
  o : ∀ a < 4096, ∀ x < 222, ∀ s < 2, ∀ t < 2, Ok 8192 bk1 (bk0 a) (oG a x s t)
  h : ∀ a < 4096, ∀ x < 1332, ∀ s < 2, ∀ t < 2, Ok 4096 bk0 (bk0 a) (hG a x s t)
  s0 : ∀ r < sz0 42, ∀ t < 6, Ok 4096 bk0 35 (sG0 (ls0 42 r) t)
  s1 : ∀ r < sz1 42, ∀ t < 7, Ok 8192 bk1 35 (sG1 (ls1 42 r) t)
  tr : ∀ j < 8192, (∀ p < 6, ∀ t < 2, dG j (6 * p + p) t / 3 = j) ∧
    ∑ p ∈ range 6, ∑ t ∈ range 2, sgn (dG j (6 * p + p) t) = (bk1 j / 8 + bk1 j % 8 - 1 : ℕ)
theorem occF (h : Occ.Facts) : OccF := by
  obtain ⟨a, b, c, d, e, f, g, i, j, k, l, -⟩ := h
  --> a : ∀ a < 4096, nsp 0 a < 7 ∧ nsp 1 a < 7
  --> b : ∀ j < 12, ∀ a < 4096, flp j a < 4096 ∧ flp j (flp j a) = a ∧ scd j 0 a = scd j 1 (flp j a)
  --> c : ∀ j < 12, ∀ l < 12, ∀ a < 4096, flp j (flp l a) = flp l (flp j a) ∧ sgn (scd j 0 a) * sgn (scd l 1 (flp j a)) + sgn (scd l 1 a) * sgn (scd j 0 (flp l a)) = if j = l then 1 else 0
  --> d : (∀ a < 4096, bk0 a < 64 ∧ ps0 a < sz0 (bk0 a) ∧ ls0 (bk0 a) (ps0 a) = a) ∧ ∀ b < 64, ∀ i < sz0 b, ls0 b i < 4096 ∧ bk0 (ls0 b i) = b ∧ ps0 (ls0 b i) = i
  --> e : (∀ a < 8192, bk1 a < 64 ∧ ps1 a < sz1 (bk1 a) ∧ ls1 (bk1 a) (ps1 a) = a) ∧ ∀ b < 64, ∀ i < sz1 b, ls1 b i < 8192 ∧ bk1 (ls1 b i) = b ∧ ps1 (ls1 b i) = i
  --> f : ∀ j < 8192, ∀ L < 73, ∀ t < 2, dG j L t % 3 = 2 ∨ dG j L t / 3 < 8192 ∧ bk1 (dG j L t / 3) = bk1 j
  --> g : ∀ a < 4096, ∀ x < 222, ∀ s < 2, ∀ t < 2, oG a x s t % 3 = 2 ∨ oG a x s t / 3 < 8192 ∧ bk1 (oG a x s t / 3) = bk0 a
  --> i : ∀ a < 4096, ∀ x < 1332, ∀ s < 2, ∀ t < 2, hG a x s t % 3 = 2 ∨ hG a x s t / 3 < 4096 ∧ bk0 (hG a x s t / 3) = bk0 a
  --> j : ∀ r < sz0 42, ∀ t < 6, sG0 (ls0 42 r) t % 3 = 2 ∨ sG0 (ls0 42 r) t / 3 < 4096 ∧ bk0 (sG0 (ls0 42 r) t / 3) = 35
  --> k : ∀ r < sz1 42, ∀ t < 7, sG1 (ls1 42 r) t % 3 = 2 ∨ sG1 (ls1 42 r) t / 3 < 8192 ∧ bk1 (sG1 (ls1 42 r) t / 3) = 35
  --> l : ∀ j < 8192, (∀ p < 6, ∀ t < 2, dG j (6 * p + p) t / 3 = j) ∧ ∑ p ∈ range 6, ∑ t ∈ range 2, sgn (dG j (6 * p + p) t) = ↑(bk1 j / 8 + bk1 j % 8 - 1)
  exact ⟨a, b, c, d, e, f, g, i, j, k, l⟩

def ip (u w : ℕ → ℝ) : ℝ := ∑ a ∈ range 4096, u a * w a
theorem ip_comm (u w) : ip u w = ip w u := sc fun _ _ => mul_comm _ _
theorem ip_lin (t : ℝ) (u v w : ℕ → ℝ) : ip (u + t • v) w = ip u w + t * ip v w := by
  simp only [ip, mul_sum, ← sum_add_distrib]; /-> ⊢ ∑ a ∈ range 4096, (u + t • v) a * w a = ∑ x ∈ range 4096, (u x * w x + t * (v x * w x)) -/ exact sc fun _ _ => by simp; /-> x✝¹ : ℕ;  x✝ : x✝¹ < 4096  ⊢ (u x✝¹ + t * v x✝¹) * w x✝¹ = u x✝¹ * w x✝¹ + t * (v x✝¹ * w x✝¹) -/ ring
theorem ip_lin' (t : ℝ) (u v w : ℕ → ℝ) : ip w (u + t • v) = ip w u + t * ip w v := by
  simp only [ip_comm w, ip_lin]
theorem pk_ip {X : Type*} (v : X → ℕ → ℝ) : PosKernel fun x y => ip (v x) (v y) :=
  PosKernel.sum fun a _ => posKernel_rank_one fun x => v x a
theorem OccF.adj (F : OccF) {j} (hj : j < 12) (u w) : ip u (op j 1 w) = ip (op j 0 u) w := by
  have h := F.fl j hj
  --> h : ∀ a < 4096, flp j a < 4096 ∧ flp j (flp j a) = a ∧ scd j 0 a = scd j 1 (flp j a)
  symm
  --> ⊢ ip (op j 0 u) w = ip u (op j 1 w)
  refine sum_nbij' (flp j) (flp j) ?_ ?_ ?_ ?_ ?_ <;> intro a ha <;> obtain ⟨h1, h2, h3⟩ := h a (mem_range.1 ha)
  --> a : ℕ;  ha : a ∈ range 4096;  h1 : flp j a < 4096;  h2 : flp j (flp j a) = a
  --> h3 : scd j 0 a = scd j 1 (flp j a)  ⊢ flp j a ∈ range 4096
  exacts [mem_range.2 h1, mem_range.2 h1, h2, h2, by simp only [op, h2, h3]; /-> ⊢ sgn (scd j 1 (flp j a)) * u (flp j a) * w a = u (flp j a) * (sgn (scd j 1 (flp j a)) * w a) -/ ring]
theorem OccF.cc (F : OccF) {j l} (hj : j < 12) (hl : l < 12) (u w) :
    ip (op j 1 u) (op l 1 w) = dl j l * ip u w - ip (op l 0 u) (op j 0 w) := by
  rw [ip_comm, F.adj hj, ip_comm, ← F.adj hl]
  --> ⊢ ip u (op j 0 (op l 1 w)) = dl j l * ip u w - ip u (op l 1 (op j 0 w))
  simp only [ip, mul_sum, ← sum_sub_distrib]
  --> ⊢ ∑ a ∈ range 4096, u a * op j 0 (op l 1 w) a = ∑ x ∈ range 4096, (dl j l * (u x * w x) - u x * op l 1 (op j 0 w) x)
  refine sc fun a ha => ?_
  --> a : ℕ;  ha : a < 4096  ⊢ u a * op j 0 (op l 1 w) a = dl j l * (u a * w a) - u a * op l 1 (op j 0 w) a
  obtain ⟨h1, h2⟩ := F.car j hj l hl a ha
  --> h1 : flp j (flp l a) = flp l (flp j a)
  --> h2 : sgn (scd j 0 a) * sgn (scd l 1 (flp j a)) + sgn (scd l 1 a) * sgn (scd j 0 (flp l a)) = dl j l
  have : dl j l * w a = dl j l * w (flp l (flp j a)) := by
    by_cases e : j = l
    --> e : j = l
    · rw [← e, (F.fl j hj a ha).2.1]
    --> e : ¬j = l
    · simp [dl, e]
  simp only [op, h1]
  --> ⊢ u a * (sgn (scd j 0 a) * (sgn (scd l 1 (flp j a)) * w (flp l (flp j a)))) = dl j l * (u a * w a) - u a * (sgn (scd l 1 a) * (sgn (scd j 0 (flp l a)) * w (flp l (flp j a))))
  linear_combination (u a * w (flp l (flp j a))) * h2 - u a * this
end Ry
end
end

-- Module Siz
section

end

-- Module Baz
def Baz.Facts : Prop :=
  ((((7 : ℕ) + (Numerics.«mC»)) ≤ (Numerics.«bM»)) ∧ (((Numerics.«bnl») ≤ (Numerics.«bM»)) ∧ ((Numerics.«bnc») ≤ (Numerics.«bM»)))) ∧
  (∀ «a» : ℕ, «a» < ((7 : ℕ) + (Numerics.«mC»)) → (∀ «i» : ℕ, «i» < (Numerics.«bM») → ((((Numerics.«bpar» «i») = ((Numerics.«bpc» «a») % (2 : … (the rest restates the numerics in Lean)
section
set_option maxHeartbeats 200000
set_option maxRecDepth 600
noncomputable section
namespace Ry
open Finset QM Numerics

abbrev T4 := ℕ → ℕ → ℕ → ℕ → ℝ
def S4 (n k n' : ℕ) (Γ X : T4) : ℝ := ∑ a ∈ range n, ∑ b ∈ range k, ∑ p ∈ range n', ∑ q ∈ range 7, X a b p q * Γ a b p q
theorem smid {n k l : ℕ} (h : k + l ≤ n) (f : ℕ → ℝ) : ∑ i ∈ range n, (if k ≤ i ∧ i < k + l then f i else 0) = ∑ i ∈ range l, f (k + i) := by
  rw [scut' h fun i _ _ => if_neg (by omega), sum_range_add, sz fun i _ => if_neg (by omega), zero_add]
  exact sc fun i _ => if_pos (by omega)
section
variable {n k n' l o : ℕ} {Γ : T4} (X Y : T4)
theorem S4_add : S4 n k n' Γ (fun a b p q => X a b p q + Y a b p q) = S4 n k n' Γ X + S4 n k n' Γ Y := by simp only [S4, add_mul, sum_add_distrib]
theorem S4_sub : S4 n k n' Γ (fun a b p q => X a b p q - Y a b p q) = S4 n k n' Γ X - S4 n k n' Γ Y := by simp only [S4, sub_mul, sum_sub_distrib]
theorem S4_mul (c : ℝ) : S4 n k n' Γ (fun a b p q => c * X a b p q) = c * S4 n k n' Γ X := by simp only [S4, mul_assoc, mul_sum]
theorem S4_div (c : ℝ) : S4 n k n' Γ (fun a b p q => X a b p q / c) = S4 n k n' Γ X / c := by simp only [div_eq_inv_mul, S4_mul]
theorem S4_a (h : l ≤ n) : S4 n k n' Γ (fun a b p q => if a < l then X a b p q else 0) = S4 l k n' Γ X := by
  simp only [S4, ite_mul, zero_mul, sum_ite_irrel, sum_const_zero, scut h]
theorem S4_b (h : l ≤ k) : S4 n k n' Γ (fun a b p q => if b < l then X a b p q else 0) = S4 n l n' Γ X := by
  simp only [S4, ite_mul, zero_mul, sum_ite_irrel, sum_const_zero, scut h]
end
def LB (Γ : T4) : ℝ := S4 bM bM 7 Γ (fun a b p q => BX p q b a) + S4 mC 7 mC (fun c p d q => Γ (7 + c) p (7 + d) q) (BD 0) +
  S4 mC 7 mC (fun c p d q => Γ (7 + c) p q (7 + d)) (BD 1)

theorem half_sum (n : ℕ) (A : ℕ → ℕ → ℝ) (h : ∀ l < n, ∀ k < n, A l k = A k l) (x y : ℕ → ℝ) :
    ∑ l ∈ range n, x l * ∑ k ∈ range n, y k * A l k =
      ∑ l ∈ range n, (x l * (∑ k ∈ range l, y k * A l k + y l * A l l / 2) + y l * (∑ k ∈ range l, x k * A l k + x l * A l l / 2)) := by
  induction n with
  --> h : ∀ l < 0, ∀ k < 0, A l k = A k l
  --> ⊢ ∑ l ∈ range 0, x l * ∑ k ∈ range 0, y k * A l k = ∑ l ∈ range 0, …
  | zero => simp
  | succ n ih =>
    --> ih : (∀ l < n, ∀ k < n, A l k = A k l) → ∑ l ∈ range n, x l * ∑ k ∈ range n, y k * A l k = ∑ l ∈ range n, (x l * (∑ k ∈ range l, y k * A l k + y l * A l l / 2) + y l * (∑ k ∈ range l, x k * A l k + x l * A l l / 2))
    --> h : ∀ l < n + 1, ∀ k < n + 1, A l k = A k l
    --> ⊢ ∑ l ∈ range (n + 1), x l * ∑ k ∈ range (n + 1), y k * A l k = ∑ l ∈ range (n + 1), …
    conv_rhs => rw [sum_range_succ, ← ih fun l _ k _ => h l (by omega) k (by omega)]
    --> ⊢ … = ∑ l ∈ range n, x l * ∑ k ∈ range n, y k * A l k + (x n * (∑ k ∈ range n, y k * A n k + y n * A n n / 2) + y n * (∑ k ∈ range n, x k * A n k + x n * A n n / 2))
    have : ∑ l ∈ range n, x l * (y n * A l n) = y n * ∑ k ∈ range n, x k * A n k := by
      rw [mul_sum]; /-> ⊢ ∑ l ∈ range n, x l * (y n * A l n) = ∑ i ∈ range n, y n * (x i * A n i) -/ exact sc fun l _ => by rw [h l (by omega) n (by omega)]; /-> l : ℕ;  x✝ : l < n  ⊢ x l * (y n * A n l) = y n * (x l * A n l) -/ ring
    simp only [sum_range_succ, mul_add, sum_add_distrib, this]; /-> ⊢ ∑ x_1 ∈ range n, x x_1 * ∑ k ∈ range n, y k * A x_1 k + x n * ∑ k ∈ range n, y k * A n k + (y n * ∑ k ∈ range n, x k * A n k + x n * (y n * A n n)) = ∑ x_1 ∈ range n, x x_1 * ∑ k ∈ range n, y k * A x_1 k + (x n * ∑ k ∈ range n, y k * A n k + x n * (y n * A n n / 2) + (y n * ∑ k ∈ range n, x k * A n k + y n * (x n * A n n / 2))) -/ ring

theorem xp_lt (x) : xp x < 2 := Nat.mod_lt _ two_pos
theorem bpar_lt (x) : bpar x < 2 := Nat.mod_lt _ two_pos

section
variable {W : Type*} [AddCommGroup W] [Module ℝ W] (X : ℕ → ℕ → ℕ → W) (Ω : W →ₗ[ℝ] W →ₗ[ℝ] ℝ)
def fA (e r j : ℕ) : W := ∑ i ∈ range bnl, bU r i • X e i j
def fF (e x : ℕ) : W := ∑ j ∈ range bnc, bU (x / 7) j • fA X e (x % 7) j
def fP (e u : ℕ) : W := ∑ l ∈ range (bKx (xp u)), bxx u l • X e (bli (xp u) l) (blj (xp u) l)
def fC (e i : ℕ) : W := ∑ x ∈ range bX, (bZ 0 i x • fF X e x + bZ 1 i x • fF X (1 - e) x)
theorem oL (n) (c : ℕ → ℝ) (v : ℕ → W) (w) : Ω (∑ i ∈ range n, c i • v i) w = ∑ i ∈ range n, c i * Ω (v i) w := by simp
theorem oR (f : W →ₗ[ℝ] ℝ) (n) (c : ℕ → ℝ) (v : ℕ → W) : f (∑ i ∈ range n, c i • v i) = ∑ i ∈ range n, c i * f (v i) := by simp

theorem gram (ho : Orb.Facts) (h : Baz.Facts) (hs : ∀ u w, Ω u w = Ω w u)
    (hΩ : ∀ e < 2, ∀ f < 2, ∀ i < bM, ∀ j < bM, ∀ k < bM, ∀ l < bM, Ω (X e i j) (X f k l) = bOi ((e + f) % 2) i j k l) :
    ∀ e < 2, ∀ f < 2, (∀ u v, Ω (fP X e u) (fP X f v) = bPP ((e + f) % 2) u v) ∧ (∀ i u, Ω (fC X e i) (fP X f u) = bCR ((e + f) % 2) i u) ∧
      ∀ i k, Ω (fC X e i) (fC X f k) = (bCs 0 i k + (-1) ^ ((e + f) % 2) * bCs 1 i k) / 2 := by
  obtain ⟨⟨m1, nl, nc⟩, hU, hL, hI, hP, -⟩ := h
  --> m1 : 7 + mC ≤ bM;  nl : bnl ≤ bM;  nc : bnc ≤ bM
  --> hU : ∀ a < 7 + mC, ∀ i < bM, bpar i = bpc a % 2 ∧ (7 ≤ a ∨ i < bnl) ∧ i < bnc ∨ bU a i = 0
  --> hL : ∀ p < 2, bKx p ≤ bK p ∧ ∀ l < bK p, bli p l < bM ∧ blj p l < bM ∧ (bpar (bli p l) + bpar (blj p l)) % 2 = p ∧ bix (bli p l) (blj p l) = l
  --> hI : ∀ i < bnl, ∀ j < bnc, bix i j < bK ((bpar i + bpar j) % 2) ∧ bli ((bpar i + bpar j) % 2) (bix i j) = i ∧ blj ((bpar i + bpar j) % 2) (bix i j) = j
  --> hP : (∀ a < bX, xp a < 64 ∧ xps a < xsz (xp a) ∧ xls (xp a) (xps a) = a) ∧ ∀ b < 64, ∀ i < xsz b, xls b i < bX ∧ xp (xls b i) = b ∧ xps (xls b i) = i
  have hP : Part bX xp xsz xls xps := hP
  have two (n : ℕ) : n % 2 < 2 := by omega
  have U0 {a i : ℕ} (ha : a < 7 + mC) (hi : i < bM) {t : ℝ} (e : bpar i = bpc a % 2 → t = 0) : bU a i * t = 0 :=
    (hU a ha i hi).elim (fun q => mul_eq_zero_of_right _ (e q.1)) fun q => mul_eq_zero_of_left q _
  have z0 {e f i j k l : ℕ} (he : e < 2) (hf : f < 2) (hi : i < bM) (hj : j < bM) (hk : k < bM) (hl : l < bM)
      (ne : (bpar i + bpar j) % 2 ≠ (bpar k + bpar l) % 2) : Ω (X e i j) (X f k l) = 0 := by
    rw [hΩ e he f hf i hi j hj k hk l hl, bOi, beri_eq]; unfold bpar at ne
    --> ne : (bfl (bpf i 2) % 2 + bfl (bpf j 2) % 2) % 2 ≠ (bfl (bpf k 2) % 2 + bfl (bpf l 2) % 2) % 2
    --> ⊢ (if (e + f) % 2 = 0 then BB.eri i k j l else BB.eri i l j k) = 0
    split <;> refine GB.eri_odd (BB_good ho) ‹_› ‹_› ‹_› ‹_› ?_ <;> simp only [BB] <;> omega
  have z1 {e f r j k l : ℕ} (he : e < 2) (hf : f < 2) (hr : r < 7) (hj : j < bM) (hk : k < bM) (hl : l < bM)
      (ne : (bpc r + bpar j) % 2 ≠ (bpar k + bpar l) % 2) : Ω (fA X e r j) (X f k l) = 0 := by
    rw [fA, oL]; /-> ⊢ ∑ i ∈ range bnl, bU r i * (Ω (X e i j)) (X f k l) = 0 -/ exact sz fun i hi => U0 (by omega) (by omega) fun q => z0 he hf (by omega) hj hk hl (by omega)
  have lst {p e f l k : ℕ} (hp : p < 2) (he : e < 2) (hf : f < 2) (hl : l < bK p) (hk : k < bK p) :
      Ω (X e (bli p l) (blj p l)) (X f (bli p k) (blj p k)) = bOl p ((e + f) % 2) l k :=
    hΩ e he f hf _ ((hL p hp).2 l hl).1 _ ((hL p hp).2 l hl).2.1 _ ((hL p hp).2 k hk).1 _ ((hL p hp).2 k hk).2.1
  have sym {p e f l k : ℕ} (hp : p < 2) (he : e < 2) (hf : f < 2) (hl : l < bK p) (hk : k < bK p) : bOl p ((e + f) % 2) l k = bOl p ((e + f) % 2) k l := by
    rw [← lst hp he hf hl hk, hs, lst hp hf he hk hl, add_comm]
  have om {p e f l k : ℕ} (hp : p < 2) (he : e < 2) (hf : f < 2) (hl : l < bK p) (hk : k < bK p) (c : ℝ) :
      bOm c p ((e + f) % 2) l k = c * bOl p ((e + f) % 2) l k := by
    have a : bK p - 1 - (bK p - 1 - l) = l := by omega
    have b : bK p - 1 - (bK p - 1 - k) = k := by omega
    have := pk_sym (n := bK p) (i := bK p - 1 - l) (j := bK p - 1 - k) (by omega) (by omega)
      (fun l k => bOl p ((e + f) % 2) (bK p - 1 - l) (bK p - 1 - k)) (by simp only [a, b]; /-> ⊢ bOl p ((e + f) % 2) k l = bOl p ((e + f) % 2) l k -/ exact sym hp he hf hk hl)
    --> this : bOl p ((e + f) % 2) (bK p - 1 - pu (bK p) (pk (bK p) (bK p - 1 - l) (bK p - 1 - k))) (bK p - 1 - pv (bK p) (pk (bK p) (bK p - 1 - l) (bK p - 1 - k))) = bOl p ((e + f) % 2) (bK p - 1 - (bK p - 1 - l)) (bK p - 1 - (bK p - 1 - k))
    simp only [a, b] at this
    --> this : … = bOl p ((e + f) % 2) l k
    rw [← this]; obtain rfl | rfl : p = 0 ∨ p = 1 := by omega
    --> ⊢ bOm c 0 ((e + f) % 2) l k = c * bOl 0 ((e + f) % 2) (bK 0 - 1 - pu (bK 0) (pk (bK 0) (bK 0 - 1 - l) (bK 0 - 1 - k))) (bK 0 - 1 - pv (bK 0) (pk (bK 0) (bK 0 - 1 - l) (bK 0 - 1 - k)))
    · rw [bOm, if_pos rfl]; /-> ⊢ c * bOm0 ((e + f) % 2) (bOz (bK 0) l k) = … -/ rfl
    --> ⊢ bOm c 1 ((e + f) % 2) l k = c * bOl 1 ((e + f) % 2) (bK 1 - 1 - pu (bK 1) (pk (bK 1) (bK 1 - 1 - l) (bK 1 - 1 - k))) (bK 1 - 1 - pv (bK 1) (pk (bK 1) (bK 1 - 1 - l) (bK 1 - 1 - k)))
    · rw [bOm, if_neg (by omega)]; /-> ⊢ c * bOm1 ((e + f) % 2) (bOz (bK 1) l k) = … -/ rfl
  have t1 {e f r j l p : ℕ} (he : e < 2) (hf : f < 2) (hr : r < 7) (hj : j < bnc) (hp : (bpc r + bpar j) % 2 = p) (hl : l < bK p) :
      Ω (fA X e r j) (X f (bli p l) (blj p l)) = bT1 ((e + f) % 2) j l r := by
    rw [fA, oL, bT1, hp, if_pos hl]; pk0 i hi
    --> i : ℕ;  hi : i < bnl
    --> ⊢ bU r i * (Ω (X e i j)) (X f (bli p l) (blj p l)) = if bpar i = bpc r % 2 then bOm (bU r i) p ((e + f) % 2) (bix i j) l else 0
    split_ifs with q
    --> q : bpar i = bpc r % 2
    --> ⊢ bU r i * (Ω (X e i j)) (X f (bli p l) (blj p l)) = bOm (bU r i) p ((e + f) % 2) (bix i j) l
    · obtain ⟨a, b, c⟩ := hI i hi j hj
      --> a : bix i j < bK ((bpar i + bpar j) % 2);  b : bli ((bpar i + bpar j) % 2) (bix i j) = i
      --> c : blj ((bpar i + bpar j) % 2) (bix i j) = j
      rw [show (bpar i + bpar j) % 2 = p by omega] at a b c
      --> a : bix i j < bK p;  b : bli p (bix i j) = i;  c : blj p (bix i j) = j
      rw [om (by omega) he hf a hl, ← lst (by omega) he hf a hl, b, c]
    --> q : ¬bpar i = bpc r % 2  ⊢ bU r i * (Ω (X e i j)) (X f (bli p l) (blj p l)) = 0
    · exact U0 (by omega) (by omega) fun q' => (q q').elim
  have t3 {e f r j y : ℕ} (he : e < 2) (hf : f < 2) (hr : r < 7) (hj : j < bnc) (hy : y < bX) : Ω (fA X e r j) (fF X f y) = bT3 ((e + f) % 2) j r y := by
    rw [bX] at hy
    --> hy : y < 49 + mC * 7
    rw [fF, oR, bT3]; split_ifs with q
    --> q : (bpc r + bpar j) % 2 = xp y
    --> ⊢ ∑ i ∈ range bnc, bU (y / 7) i * (Ω (fA X e r j)) (fA X f (y % 7) i) = ∑ l ∈ range bnc, bU (y / 7) l * bT2 ((e + f) % 2) j l r (y % 7)
    · refine sc fun l hl => congrArg _ ?_
      --> l : ℕ;  hl : l < bnc  ⊢ (Ω (fA X e r j)) (fA X f (y % 7) l) = bT2 ((e + f) % 2) j l r (y % 7)
      rw [fA.eq_1 X f, oR, bT2]; pk0 k hk
      --> k : ℕ;  hk : k < bnl
      --> ⊢ bU (y % 7) k * (Ω (fA X e r j)) (X f k l) = if (bpar k + bpar l) % 2 = (bpc r + bpar j) % 2 then bU (y % 7) k * bT1 ((e + f) % 2) j (bix k l) r else 0
      split_ifs with q
      --> q : (bpar k + bpar l) % 2 = (bpc r + bpar j) % 2
      --> ⊢ bU (y % 7) k * (Ω (fA X e r j)) (X f k l) = bU (y % 7) k * bT1 ((e + f) % 2) j (bix k l) r
      · obtain ⟨a, b, c⟩ := hI k hk l hl
        --> a : bix k l < bK ((bpar k + bpar l) % 2);  b : bli ((bpar k + bpar l) % 2) (bix k l) = k
        --> c : blj ((bpar k + bpar l) % 2) (bix k l) = l
        rw [← t1 he hf hr hj q.symm a, b, c]
      --> q : ¬(bpar k + bpar l) % 2 = (bpc r + bpar j) % 2  ⊢ bU (y % 7) k * (Ω (fA X e r j)) (X f k l) = 0
      · rw [z1 he hf hr (by omega) (by omega) (by omega) (Ne.symm q), mul_zero]
    --> q : ¬(bpc r + bpar j) % 2 = xp y
    --> ⊢ ∑ i ∈ range bnc, bU (y / 7) i * (Ω (fA X e r j)) (fA X f (y % 7) i) = 0
    · refine sz fun l hl => U0 (by omega) (by omega) fun a => ?_
      --> l : ℕ;  hl : l < bnc;  a : bpar l = bpc (y / 7) % 2  ⊢ (Ω (fA X e r j)) (fA X f (y % 7) l) = 0
      rw [fA.eq_1 X f, oR]; rw [xp] at q
      --> q : ¬(bpc r + bpar j) % 2 = (bpc (y % 7) + bpc (y / 7)) % 2
      --> ⊢ ∑ i ∈ range bnl, bU (y % 7) i * (Ω (fA X e r j)) (X f i l) = 0
      exact sz fun k hk => U0 (by omega) (by omega) fun b => z1 he hf hr (by omega) (by omega) (by omega) (by omega)
  have ol {e f x y : ℕ} (he : e < 2) (hf : f < 2) (hx : x < bX) (hy : y < bX) : Ω (fF X e x) (fF X f y) = bOL ((e + f) % 2) y x := by
    rw [fF, oL, sc fun j hj => by rw [t3 he hf (by omega) hj hy], bOL]; split_ifs with q
    --> q : xp x = xp y
    --> ⊢ ∑ i ∈ range bnc, bU (x / 7) i * bT3 ((e + f) % 2) i (x % 7) y = ∑ i ∈ range bnc, bU (x / 7) i * bT3 ((e + f) % 2) i (x % 7) y
    · rfl
    --> q : ¬xp x = xp y  ⊢ ∑ i ∈ range bnc, bU (x / 7) i * bT3 ((e + f) % 2) i (x % 7) y = 0
    rw [bX] at hx; rw [xp] at q
    --> hx : x < 49 + mC * 7;  q : ¬(bpc (x % 7) + bpc (x / 7)) % 2 = xp y
    exact sz fun j hj => U0 (by omega) (by omega) fun a => if_neg (by omega)
  have fp {e f x : ℕ} (he : e < 2) (hf : f < 2) (u : ℕ) : Ω (fF X e x) (fP X f u) = bFP ((e + f) % 2) u x := by
    rw [fF, oL, bFP]; refine sc fun j hj => congrArg _ ?_
    --> j : ℕ;  hj : j < bnc  ⊢ (Ω (fA X e (x % 7) j)) (fP X f u) = bT4 ((e + f) % 2) j (x % 7) u
    obtain ⟨a, b⟩ := hL _ (xp_lt u)
    --> a : bKx (xp u) ≤ bK (xp u)
    --> b : ∀ l < bK (xp u), bli (xp u) l < bM ∧ blj (xp u) l < bM ∧ (bpar (bli (xp u) l) + bpar (blj (xp u) l)) % 2 = xp u ∧ bix (bli (xp u) l) (blj (xp u) l) = l
    rw [fP, oR, bT4]; split_ifs with q
    --> q : (bpc (x % 7) + bpar j) % 2 = xp u
    --> ⊢ ∑ i ∈ range (bKx (xp u)), bxx u i * (Ω (fA X e (x % 7) j)) (X f (bli (xp u) i) (blj (xp u) i)) = ∑ l ∈ range (bKx (xp u)), bxx u l * bT1 ((e + f) % 2) j l (x % 7)
    · exact sc fun l hl => by rw [t1 he hf (by omega) hj q (by omega)]
    --> q : ¬(bpc (x % 7) + bpar j) % 2 = xp u
    --> ⊢ ∑ i ∈ range (bKx (xp u)), bxx u i * (Ω (fA X e (x % 7) j)) (X f (bli (xp u) i) (blj (xp u) i)) = 0
    · refine sz fun l hl => ?_
      --> l : ℕ;  hl : l < bKx (xp u)
      --> ⊢ bxx u l * (Ω (fA X e (x % 7) j)) (X f (bli (xp u) l) (blj (xp u) l)) = 0
      have := b l (by omega)
      --> this : bli (xp u) l < bM ∧ blj (xp u) l < bM ∧ (bpar (bli (xp u) l) + bpar (blj (xp u) l)) % 2 = xp u ∧ bix (bli (xp u) l) (blj (xp u) l) = l
      rw [z1 he hf (by omega) (by omega) this.1 this.2.1 (by omega), mul_zero]
  intro e he f hf
  --> e : ℕ;  he : e < 2;  f : ℕ;  hf : f < 2
  refine ⟨fun u v => ?_, fun i u => ?_, fun i k => ?_⟩
  --> u v : ℕ  ⊢ (Ω (fP X e u)) (fP X f v) = bPP ((e + f) % 2) u v
  · obtain ⟨a, b⟩ := hL _ (xp_lt u)
    --> a : bKx (xp u) ≤ bK (xp u)
    --> b : ∀ l < bK (xp u), bli (xp u) l < bM ∧ blj (xp u) l < bM ∧ (bpar (bli (xp u) l) + bpar (blj (xp u) l)) % 2 = xp u ∧ bix (bli (xp u) l) (blj (xp u) l) = l
    rw [fP, oL, bPP]; simp only [fP, oR]; split_ifs with q
    --> q : xp v = xp u
    --> ⊢ ∑ x ∈ range (bKx (xp u)), bxx u x * ∑ i ∈ range (bKx (xp v)), bxx v i * (Ω (X e (bli (xp u) x) (blj (xp u) x))) (X f (bli (xp v) i) (blj (xp v) i)) = ∑ l ∈ range (bKx (xp u)), (bxx u l * bYh ((e + f) % 2) l v + bxx v l * bYh ((e + f) % 2) l u)
    · rw [q, sc fun l hl => by rw [sc fun k hk => by rw [lst (xp_lt u) he hf (hl.trans_le a) (hk.trans_le a)]],
        half_sum _ _ fun l hl k hk => sym (xp_lt u) he hf (hl.trans_le a) (hk.trans_le a)]
      --> ⊢ ∑ l ∈ range (bKx (xp u)), (bxx u l * (∑ k ∈ range l, bxx v k * bOl (xp u) ((e + f) % 2) l k + bxx v l * bOl (xp u) ((e + f) % 2) l l / 2) + bxx v l * (∑ k ∈ range l, bxx u k * bOl (xp u) ((e + f) % 2) l k + bxx u l * bOl (xp u) ((e + f) % 2) l l / 2)) = …
      pk0 l hl
      --> l : ℕ;  hl : l < bKx (xp u)
      --> ⊢ … + … = bxx u l * bYh ((e + f) % 2) l v + bxx v l * bYh ((e + f) % 2) l u
      simp only [bYh, q, if_pos hl, bYf, om (xp_lt u) he hf (hl.trans_le a) (hl.trans_le a),
        fun u' => sc fun k (hk : k < l) => om (xp_lt u) he hf (hl.trans_le a) ((hk.trans hl).trans_le a) (bxx u' k)]
    --> q : ¬xp v = xp u
    --> ⊢ ∑ x ∈ range (bKx (xp u)), bxx u x * ∑ i ∈ range (bKx (xp v)), bxx v i * (Ω (X e (bli (xp u) x) (blj (xp u) x))) (X f (bli (xp v) i) (blj (xp v) i)) = 0
    · refine sz fun l hl => mul_eq_zero_of_right _ (sz fun k hk => ?_)
      --> l : ℕ;  hl : l < bKx (xp u);  k : ℕ;  hk : k < bKx (xp v)
      --> ⊢ bxx v k * (Ω (X e (bli (xp u) l) (blj (xp u) l))) (X f (bli (xp v) k) (blj (xp v) k)) = 0
      have b := b l (by omega)
      --> b : bli (xp u) l < bM ∧ blj (xp u) l < bM ∧ (bpar (bli (xp u) l) + bpar (blj (xp u) l)) % 2 = xp u ∧ bix (bli (xp u) l) (blj (xp u) l) = l
      have c := (hL _ (xp_lt v)).2 k (hk.trans_le (hL _ (xp_lt v)).1)
      --> c : bli (xp v) k < bM ∧ blj (xp v) k < bM ∧ (bpar (bli (xp v) k) + bpar (blj (xp v) k)) % 2 = xp v ∧ bix (bli (xp v) k) (blj (xp v) k) = k
      rw [z0 he hf b.1 b.2.1 c.1 c.2.1 (by omega), mul_zero]
  --> i u : ℕ  ⊢ (Ω (fC X e i)) (fP X f u) = bCR ((e + f) % 2) i u
  · simp only [fC, map_sum, LinearMap.sum_apply, map_add, map_smul, LinearMap.add_apply, LinearMap.smul_apply, smul_eq_mul, fp he hf,
      fp (by omega : 1 - e < 2) hf, bCR, show (1 - e + f) % 2 = 1 - (e + f) % 2 by omega]
  --> i k : ℕ
  have zs (s i : ℕ) (g : ℕ → ℝ) : ∑ l ∈ range (xsz (xp (49 + i))), bZs s i (xls (xp (49 + i)) l) * g (xls (xp (49 + i)) l) = ∑ x ∈ range bX, bZs s i x * g x := by
    rw [← hP.one ((xp_lt _).trans (by omega)) fun x => bZs s i x * g x]
    --> ⊢ (∑ a ∈ range bX, if xp a = xp (49 + i) then bZs s i a * g a else 0) = ∑ x ∈ range bX, bZs s i x * g x
    pk0 x hx; split_ifs with q; rfl; /-> x : ℕ;  hx : x < bX;  q : ¬xp x = xp (49 + i)  ⊢ 0 = bZs s i x * g x -/ simp [bZs, bZ, q]
  have oz (s i y : ℕ) : bOZ s i y = ∑ x ∈ range bX, bZs s i x * bOs s y x := by
    rw [bOZ]; split_ifs with q
    --> q : xp y = xp (49 + i)
    --> ⊢ ∑ l ∈ range (xsz (xp y)), bZs s i (xls (xp y) l) * bOs s y (xls (xp y) l) = …
    · rw [q, zs]
    --> q : ¬xp y = xp (49 + i)  ⊢ 0 = ∑ x ∈ range bX, bZs s i x * bOs s y x
    refine (sz fun x _ => ?_).symm
    --> x : ℕ;  x✝ : x < bX  ⊢ bZs s i x * bOs s y x = 0
    by_cases q' : xp x = xp y
    --> q' : xp x = xp y
    · simp [bZs, bZ, q', q]
    --> q' : ¬xp x = xp y
    · simp [bOs, bOL, q']
  have cs (s : ℕ) : bCs s i k = ∑ y ∈ range bX, bZs s k y * bOZ s i y := by
    rw [bCs]; split_ifs with q
    --> q : xp (49 + k) = xp (49 + i)
    --> ⊢ ∑ l ∈ range (xsz (xp (49 + k))), bZs s k (xls (xp (49 + k)) l) * bOZ s i (xls (xp (49 + k)) l) = …
    · rw [zs]
    --> q : ¬xp (49 + k) = xp (49 + i)  ⊢ 0 = ∑ y ∈ range bX, bZs s k y * bOZ s i y
    refine (sz fun x _ => ?_).symm
    --> x : ℕ;  x✝ : x < bX  ⊢ bZs s k x * bOZ s i x = 0
    by_cases q' : xp x = xp (49 + k)
    --> q' : xp x = xp (49 + k)
    · simp [bOZ, q', q]
    --> q' : ¬xp x = xp (49 + k)
    · simp [bZs, bZ, q']
  simp only [cs, oz, mul_sum, ← sum_add_distrib, sum_div]
  --> ⊢ (Ω (fC X e i)) (fC X f k) = ∑ x ∈ range bX, ∑ i_1 ∈ range bX, (bZs 0 k x * (bZs 0 i i_1 * bOs 0 x i_1) + (-1) ^ ((e + f) % 2) * (bZs 1 k x * (bZs 1 i i_1 * bOs 1 x i_1))) / 2
  rw [fC.eq_1 X f, map_sum]; pk0 y hy; rw [fC, map_sum, LinearMap.sum_apply]; pk0 x hx
  --> y : ℕ;  hy : y < bX;  x : ℕ;  hx : x < bX
  --> ⊢ (Ω (bZ 0 i x • fF X e x + bZ 1 i x • fF X (1 - e) x)) (bZ 0 k y • fF X f y + bZ 1 k y • fF X (1 - f) y) = (bZs 0 k y * (bZs 0 i x * bOs 0 y x) + (-1) ^ ((e + f) % 2) * (bZs 1 k y * (bZs 1 i x * bOs 1 y x))) / 2
  have he' : 1 - e < 2 := by omega
  have hf' : 1 - f < 2 := by omega
  simp only [map_add, map_smul, LinearMap.add_apply, LinearMap.smul_apply, smul_eq_mul, ol he hf hx hy, ol he' hf hx hy, ol he hf' hx hy, ol he' hf' hx hy, bZs, bOs]
  clear * - he hf
  interval_cases e <;> interval_cases f <;> simp only [Nat.reduceAdd, Nat.reduceSub, Nat.reduceMod] <;> ring

theorem bazley_alg (ho : Orb.Facts) (h : Baz.Facts) (hs : ∀ u w, Ω u w = Ω w u)
    (hΩ : ∀ e < 2, ∀ f < 2, ∀ i < bM, ∀ j < bM, ∀ k < bM, ∀ l < bM, Ω (X e i j) (X f k l) = bOi ((e + f) % 2) i j k l)
    (ℓ : W →ₗ[ℝ] ℝ) (hX : ∀ i j, X 1 i j = X 0 j i) (y : ℕ → ℕ → ℝ)
    (hy : ∀ a b, y a b = ∑ j ∈ range bM, bU b j * ∑ i ∈ range bM, bU a i * ℓ (X 0 i j)) :
    ∃ g, 2 * ℓ g - Ω g g = LB fun a b c d => y a b * y c d + y b a * y d c := by
  have G := gram X Ω ho h hs hΩ
  --> G : ∀ e < 2, ∀ f < 2, (∀ (u v : ℕ), (Ω (fP X e u)) (fP X f v) = bPP ((e + f) % 2) u v) ∧ (∀ (i u : ℕ), (Ω (fC X e i)) (fP X f u) = bCR ((e + f) % 2) i u) ∧ ∀ (i k : ℕ), (Ω (fC X e i)) (fC X f k) = (bCs 0 i k + (-1) ^ ((e + f) % 2) * bCs 1 i k) / 2
  obtain ⟨⟨m1, nl, nc⟩, hU, hL, -⟩ := h
  --> m1 : 7 + mC ≤ bM;  nl : bnl ≤ bM;  nc : bnc ≤ bM
  --> hU : ∀ a < 7 + mC, ∀ i < bM, bpar i = bpc a % 2 ∧ (7 ≤ a ∨ i < bnl) ∧ i < bnc ∨ bU a i = 0
  --> hL : ∀ p < 2, bKx p ≤ bK p ∧ ∀ l < bK p, bli p l < bM ∧ blj p l < bM ∧ (bpar (bli p l) + bpar (blj p l)) % 2 = p ∧ bix (bli p l) (blj p l) = l
  let Y (e a b : ℕ) := if e = 0 then y a b else y b a
  have hY {e : ℕ} (he : e < 2) (a b : ℕ) : Y e a b = ∑ j ∈ range bM, bU b j * ∑ i ∈ range bM, bU a i * ℓ (X e i j) := by
    interval_cases e
    --> he : 0 < 2  ⊢ Y 0 a b = ∑ j ∈ range bM, bU b j * ∑ i ∈ range bM, bU a i * ℓ (X 0 i j)
    · exact hy a b
    --> he : 1 < 2  ⊢ Y 1 a b = ∑ j ∈ range bM, bU b j * ∑ i ∈ range bM, bU a i * ℓ (X 1 i j)
    · simp only [Y, one_ne_zero, if_false, hy, hX, mul_sum]; pk1 j h; pk0 i h; /-> j : ℕ;  h✝ : j < bM;  i : ℕ;  h : i < bM  ⊢ bU a i * (bU b j * ℓ (X 0 j i)) = bU b j * (bU a i * ℓ (X 0 j i)) -/ ring
  have lF {e x : ℕ} (he : e < 2) (hx : x < 49 + mC * 7) : ℓ (fF X e x) = Y e (x % 7) (x / 7) := by
    rw [hY he, scut' nc fun j hj _ => mul_eq_zero_of_left ((hU _ (by omega) j hj).resolve_left (by omega)) _, fF, oR]
    --> ⊢ ∑ i ∈ range bnc, bU (x / 7) i * ℓ (fA X e (x % 7) i) = ∑ i ∈ range bnc, bU (x / 7) i * ∑ i_1 ∈ range bM, bU (x % 7) i_1 * ℓ (X e i_1 i)
    refine sc fun j _ => congrArg _ ?_
    --> j : ℕ;  x✝ : j < bnc  ⊢ ℓ (fA X e (x % 7) j) = ∑ i ∈ range bM, bU (x % 7) i * ℓ (X e i j)
    rw [scut' nl fun j hj _ => mul_eq_zero_of_left ((hU _ (by omega) j hj).resolve_left (by omega)) _, fA, oR]
  have lP {e : ℕ} (he : e < 2) (u : ℕ) : ℓ (fP X e u) = ∑ a ∈ range bM, ∑ b ∈ range bM, (∑ i ∈ range bM, bO a i * bHA u b i) * Y e a b := by
    trans ∑ i ∈ range bM, ∑ j ∈ range bM, if bxin u i j = 1 then bxx u (bix i j) * ℓ (X e i j) else 0
    --> ⊢ ℓ (fP X e u) = ∑ i ∈ range bM, ∑ j ∈ range bM, if bxin u i j = 1 then bxx u (bix i j) * ℓ (X e i j) else 0
    · obtain ⟨a, b⟩ := hL _ (xp_lt u)
      --> a : bKx (xp u) ≤ bK (xp u)
      --> b : ∀ l < bK (xp u), bli (xp u) l < bM ∧ blj (xp u) l < bM ∧ (bpar (bli (xp u) l) + bpar (blj (xp u) l)) % 2 = xp u ∧ bix (bli (xp u) l) (blj (xp u) l) = l
      have b (l : ℕ) (hl : l < bKx (xp u)) := b l (by omega)
      --> b : ∀ l < bKx (xp u), …
      rw [fP, oR, ← sum_product', ← sum_filter]
      --> ⊢ ∑ i ∈ range (bKx (xp u)), bxx u i * ℓ (X e (bli (xp u) i) (blj (xp u) i)) = ∑ a ∈ range bM ×ˢ range bM with bxin u a.1 a.2 = 1, bxx u (bix a.1 a.2) * ℓ (X e a.1 a.2)
      refine sum_nbij' (fun l => (bli (xp u) l, blj (xp u) l)) (fun i => bix i.1 i.2) ?_ ?_ ?_ ?_ ?_ <;> simp +contextual [bxin, b]
    --> ⊢ (∑ i ∈ range bM, ∑ j ∈ range bM, if bxin u i j = 1 then bxx u (bix i j) * ℓ (X e i j) else 0) = …
    trans ∑ i ∈ range bM, ∑ j ∈ range bM, (if bxin u i j = 1 then bxx u (bix i j) else 0) * ∑ a ∈ range bM, bO a i * ∑ b ∈ range bM, bO b j * Y e a b
    --> ⊢ … = ∑ i ∈ range bM, ∑ j ∈ range bM, (if bxin u i j = 1 then bxx u (bix i j) else 0) * ∑ a ∈ range bM, bO a i * ∑ b ∈ range bM, bO b j * Y e a b
    · pk0 i hi; pk0 j hj; /-> i : ℕ;  hi : i < bM;  j : ℕ;  hj : j < bM  ⊢ (if bxin u i j = 1 then bxx u (bix i j) * ℓ (X e i j) else 0) = … -/ simp only [hY he, bO_inv ho hj, bO_inv ho hi, ite_mul, zero_mul]
    --> ⊢ ∑ i ∈ range bM, ∑ j ∈ range bM, (if bxin u i j = 1 then bxx u (bix i j) else 0) * ∑ a ∈ range bM, bO a i * ∑ b ∈ range bM, bO b j * Y e a b = …
    simp only [bHA, mul_sum, sum_mul]
    --> ⊢ ∑ x ∈ range bM, ∑ x_1 ∈ range bM, ∑ x_2 ∈ range bM, ∑ i ∈ range bM, (if bxin u x x_1 = 1 then bxx u (bix x x_1) else 0) * (bO x_2 x * (bO i x_1 * Y e x_2 i)) = ∑ x ∈ range bM, ∑ x_1 ∈ range bM, ∑ x_2 ∈ range bM, ∑ i ∈ range bM, (bO x x_2 * if bxin u x_2 i = 1 then bxx u (bix x_2 i) * bO x_1 i else 0) * Y e x x_1
    pk2 a h; pk2 b h; pk0 i h; pk0 j h; /-> a : ℕ;  h✝² : a < bM;  b : ℕ;  h✝¹ : b < bM;  i : ℕ;  h✝ : i < bM;  j : ℕ;  h : j < bM  ⊢ (if bxin u i j = 1 then bxx u (bix i j) else 0) * (bO a i * (bO b j * Y e a b)) = (bO a i * if bxin u i j = 1 then bxx u (bix i j) * bO b j else 0) * Y e a b -/ split <;> ring
  let cb (n o : ℕ) (A : ℕ → ℕ → W) : W := ∑ i ∈ range n, (y ((o + i) % 7) ((o + i) / 7) • A 0 i + y ((o + i) / 7) ((o + i) % 7) • A 1 i)
  let Γ : T4 := fun a b c d => y a b * y c d + y b a * y d c
  let T (n o n' o' : ℕ) (K : ℕ → ℕ → ℕ → ℝ) := ∑ i ∈ range n, ∑ k ∈ range n',
    (K 0 i k * Γ ((o + i) % 7) ((o + i) / 7) ((o' + k) % 7) ((o' + k) / 7) + K 1 i k * Γ ((o + i) % 7) ((o + i) / 7) ((o' + k) / 7) ((o' + k) % 7))
  have oc {A B : ℕ → ℕ → W} (K : ℕ → ℕ → ℕ → ℝ) (hK : ∀ e < 2, ∀ f < 2, ∀ i k, Ω (A e i) (B f k) = K ((e + f) % 2) i k) (n o n' o' : ℕ) :
      Ω (cb n o A) (cb n' o' B) = T n o n' o' K := by
    simp only [cb, T]; rw [map_sum Ω, LinearMap.sum_apply]; pk0 i h; rw [map_sum]; pk0 k h
    --> i : ℕ;  h✝ : i < n;  k : ℕ;  h : k < n'
    --> ⊢ (Ω (y ((o + i) % 7) ((o + i) / 7) • A 0 i + y ((o + i) / 7) ((o + i) % 7) • A 1 i)) (y ((o' + k) % 7) ((o' + k) / 7) • B 0 k + y ((o' + k) / 7) ((o' + k) % 7) • B 1 k) = K 0 i k * Γ ((o + i) % 7) ((o + i) / 7) ((o' + k) % 7) ((o' + k) / 7) + K 1 i k * Γ ((o + i) % 7) ((o + i) / 7) ((o' + k) / 7) ((o' + k) % 7)
    simp only [map_add, map_smul, LinearMap.add_apply, LinearMap.smul_apply, smul_eq_mul, hK, Nat.zero_lt_two, Nat.one_lt_two, Nat.reduceAdd, Nat.reduceMod, Γ]; ring
  have TT (n o n' o' : ℕ) (K : ℕ → ℕ → ℕ → ℝ) : T (n * 7) (7 * o) (n' * 7) (7 * o') K =
      S4 n 7 n' (fun c p d q => Γ p (o + c) q (o' + d)) (fun c p d q => K 0 (7 * c + p) (7 * d + q)) +
      S4 n 7 n' (fun c p d q => Γ p (o + c) (o' + d) q) (fun c p d q => K 1 (7 * c + p) (7 * d + q)) := by
    simp only [T, S4, smul', ← sum_add_distrib]; pk0 c h; pk0 p hp; pk0 d h; pk0 q hq
    --> c : ℕ;  h✝ : c < n;  p : ℕ;  hp : p < 7;  d : ℕ;  h : d < n';  q : ℕ;  hq : q < 7
    --> ⊢ K 0 (7 * c + p) (7 * d + q) * Γ ((7 * o + (7 * c + p)) % 7) ((7 * o + (7 * c + p)) / 7) ((7 * o' + (7 * d + q)) % 7) ((7 * o' + (7 * d + q)) / 7) + K 1 (7 * c + p) (7 * d + q) * Γ ((7 * o + (7 * c + p)) % 7) ((7 * o + (7 * c + p)) / 7) ((7 * o' + (7 * d + q)) / 7) ((7 * o' + (7 * d + q)) % 7) = K 0 (7 * c + p) (7 * d + q) * Γ p (o + c) q (o' + d) + K 1 (7 * c + p) (7 * d + q) * Γ p (o + c) (o' + d) q
    simp only [← add_assoc, ← mul_add, dv' hp, md' hp, dv' hq, md' hq]
  have l1 : ℓ (cb 49 0 (fP X)) = S4 bM bM 7 Γ fun a b p q => ∑ i ∈ range bM, bO a i * bHA (7 * q + p) b i := by
    simp only [cb, map_sum, map_add, map_smul, smul_eq_mul, lP two_pos, lP one_lt_two, zero_add, mul_sum (a := y _ _), ← sum_add_distrib]
    --> ⊢ ∑ x ∈ range 49, (y (x % 7) (x / 7) * ∑ a ∈ range bM, ∑ b ∈ range bM, (∑ i ∈ range bM, bO a i * bHA x b i) * Y 0 a b + y (x / 7) (x % 7) * ∑ a ∈ range bM, ∑ b ∈ range bM, (∑ i ∈ range bM, bO a i * bHA x b i) * Y 1 a b) = …
    rw [show 49 = 7 * 7 from rfl, smul', S4]; simp only [Y, one_ne_zero, if_true, if_false, mul_sum, ← sum_add_distrib]; pk2 a h; pk2 b h; pk1 p hp; pk0 q h
    --> a : ℕ;  h✝¹ : a < bM;  b : ℕ;  h✝ : b < bM;  p : ℕ;  hp : p < 7;  q : ℕ;  h : q < 7
    --> ⊢ y ((7 * q + p) % 7) ((7 * q + p) / 7) * ((∑ i ∈ range bM, bO a i * bHA (7 * q + p) b i) * y a b) + y ((7 * q + p) / 7) ((7 * q + p) % 7) * ((∑ i ∈ range bM, bO a i * bHA (7 * q + p) b i) * y b a) = (∑ i ∈ range bM, bO a i * bHA (7 * q + p) b i) * Γ a b p q
    simp only [dv' hp, md' hp, Γ]; /-> ⊢ y p q * … + y q p * … = … * (y a b * y p q + y b a * y q p) -/ ring
  have l2 : ℓ (cb (mC * 7) 49 (fC X)) = T (mC * 7) 49 49 0 bZ + T (mC * 7) 49 (mC * 7) 49 fun e i k => bZ e i (49 + k) := by
    simp only [cb, T, map_sum, map_add, map_smul, smul_eq_mul, fC, mul_sum, ← sum_add_distrib]; pk0 i h
    --> i : ℕ;  h : i < mC * 7  ⊢ (long)
    rw [bX, sum_range_add]; refine congrArg₂ _ ?_ ?_ <;> (pk0 k hk; rw [Nat.sub_zero, Nat.sub_self, lF two_pos (by omega), lF one_lt_two (by omega)]) <;>
      simp only [Y, Γ, zero_add, one_ne_zero, if_false, if_true] <;> ring
  refine ⟨cb 49 0 (fP X) + cb (mC * 7) 49 (fC X), ?_⟩
  --> ⊢ 2 * ℓ (cb 49 0 (fP X) + cb (mC * 7) 49 (fC X)) - (Ω (cb 49 0 (fP X) + cb (mC * 7) 49 (fC X))) (cb 49 0 (fP X) + cb (mC * 7) 49 (fC X)) = …
  rw [map_add, map_add, map_add, LinearMap.add_apply, LinearMap.add_apply, hs (cb 49 0 _) (cb (mC * 7) 49 _), l1, l2,
    oc bPP fun e he f hf => (G e he f hf).1, oc bCR fun e he f hf => (G e he f hf).2.1,
    oc (fun e i k => (bCs 0 i k + (-1) ^ e * bCs 1 i k) / 2) fun e he f hf => (G e he f hf).2.2]
  --> ⊢ 2 * ((S4 bM bM 7 Γ fun a b p q => ∑ i ∈ range bM, bO a i * bHA (7 * q + p) b i) + (T (mC * 7) 49 49 0 bZ + T (mC * 7) 49 (mC * 7) 49 fun e i k => bZ e i (49 + k))) - (T 49 0 49 0 bPP + T (mC * 7) 49 49 0 bCR + (T (mC * 7) 49 49 0 bCR + T (mC * 7) 49 (mC * 7) 49 fun e i k => (bCs 0 i k + (-1) ^ e * bCs 1 i k) / 2)) = …
  have sw (a b c d : ℕ) : Γ a b c d = Γ b a d c := add_comm _ _
  change _ = LB Γ
  --> ⊢ 2 * ((S4 bM bM 7 Γ fun a b p q => ∑ i ∈ range bM, bO a i * bHA (7 * q + p) b i) + (T (mC * 7) 49 49 0 bZ + T (mC * 7) 49 (mC * 7) 49 fun e i k => bZ e i (49 + k))) - (T 49 0 49 0 bPP + T (mC * 7) 49 49 0 bCR + (T (mC * 7) 49 49 0 bCR + T (mC * 7) 49 (mC * 7) 49 fun e i k => (bCs 0 i k + (-1) ^ e * bCs 1 i k) / 2)) = LB Γ
  clear_value Γ T cb
  have TP (n o : ℕ) (K : ℕ → ℕ → ℕ → ℝ) : T (n * 7) (7 * o) 49 0 K =
      S4 7 n 7 (fun a b p q => Γ a (o + b) p q) fun a b p q => K 0 (7 * b + a) (7 * q + p) + K 1 (7 * b + a) (7 * p + q) := by
    rw [S4_add]; refine (TT n o 7 0 K).trans (congrArg₂ _ ?_ ?_) <;> simp only [S4, zero_add]
    --> ⊢ ∑ x ∈ range n, ∑ x_1 ∈ range 7, ∑ x_2 ∈ range 7, ∑ x_3 ∈ range 7, K 0 (7 * x + x_1) (7 * x_2 + x_3) * Γ x_1 (o + x) x_3 x_2 = ∑ x ∈ range 7, ∑ x_1 ∈ range n, ∑ x_2 ∈ range 7, ∑ x_3 ∈ range 7, K 0 (7 * x_1 + x) (7 * x_3 + x_2) * Γ x (o + x_1) x_2 x_3
    · pk1 a h; pk0 b h; /-> a : ℕ;  h✝ : a < 7;  b : ℕ;  h : b < n  ⊢ ∑ x ∈ range 7, ∑ x_1 ∈ range 7, K 0 (7 * b + a) (7 * x + x_1) * Γ a (o + b) x_1 x = ∑ x ∈ range 7, ∑ x_1 ∈ range 7, K 0 (7 * b + a) (7 * x_1 + x) * Γ a (o + b) x x_1 -/ exact sum_comm
    --> ⊢ ∑ x ∈ range n, ∑ x_1 ∈ range 7, ∑ x_2 ∈ range 7, ∑ x_3 ∈ range 7, K 1 (7 * x + x_1) (7 * x_2 + x_3) * Γ x_1 (o + x) x_2 x_3 = ∑ x ∈ range 7, ∑ x_1 ∈ range n, ∑ x_2 ∈ range 7, ∑ x_3 ∈ range 7, K 1 (7 * x_1 + x) (7 * x_2 + x_3) * Γ x (o + x_1) x_2 x_3
    · exact sum_comm
  have TQ (K : ℕ → ℕ → ℕ → ℝ) : T (mC * 7) 49 (mC * 7) 49 K = S4 mC 7 mC (fun c p d q => Γ (7 + c) p (7 + d) q) (fun c p d q => K 0 (7 * c + p) (7 * d + q)) +
      S4 mC 7 mC (fun c p d q => Γ (7 + c) p q (7 + d)) (fun c p d q => K 1 (7 * c + p) (7 * d + q)) := by
    refine (TT mC 7 mC 7 K).trans (congrArg₂ _ ?_ ?_) <;> (pk0 a h; pk0 b h; pk0 c h; pk0 d h; exact congrArg _ (sw ..))
  have mid (F : T4) : S4 7 bM 7 Γ (fun a b p q => if 7 ≤ b ∧ b < 7 + mC then F a b p q else 0) =
      S4 7 mC 7 (fun a b p q => Γ a (7 + b) p q) fun a b p q => F a (7 + b) p q := by
    simp only [S4, ite_mul, zero_mul, sum_ite_irrel, sum_const_zero, smid m1]
  have a := TP 7 0 bPP; have b := TP mC 7 bZ; have c := TP mC 7 bCR
  --> a : T (7 * 7) (7 * 0) 49 0 bPP = S4 7 7 7 (fun a b p q => Γ a (0 + b) p q) fun a b p q => bPP 0 (7 * b + a) (7 * q + p) + bPP 1 (7 * b + a) (7 * p + q)
  --> b : T (mC * 7) (7 * 7) 49 0 bZ = S4 7 mC 7 (fun a b p q => Γ a (7 + b) p q) fun a b p q => bZ 0 (7 * b + a) (7 * q + p) + bZ 1 (7 * b + a) (7 * p + q)
  --> c : T (mC * 7) (7 * 7) 49 0 bCR = S4 7 mC 7 (fun a b p q => Γ a (7 + b) p q) fun a b p q => bCR 0 (7 * b + a) (7 * q + p) + bCR 1 (7 * b + a) (7 * p + q)
  simp only [Nat.reduceMul, zero_add] at a b c
  --> b : T (mC * 7) 49 49 0 bZ = …;  c : T (mC * 7) 49 49 0 bCR = …
  --> a : T 49 0 49 0 bPP = S4 7 7 7 (fun a b p q => Γ a b p q) …
  rw [a, b, c, TQ, TQ, LB]; unfold BX BD
  simp only [S4_add, S4_sub, S4_mul, S4_div, S4_a _ (by omega : 7 ≤ bM), S4_b _ (by omega : 7 ≤ bM), mid, Nat.add_sub_cancel_left]
  ring
end

def RS : Submodule ℝ (Config 2 → ℝ) where
  carrier := {f | Rapid f}
  zero_mem' := Rapid.zero
  add_mem' := Rapid.add
  smul_mem' c _ h := Rapid.const_mul h c

theorem bazley_pair (ho : Orb.Facts) (h : Baz.Facts) {w : Config 2 → ℝ} (hw : Weight w)
    (hk : ∀ x : Config 2, x 0 ≠ x 1 → 0 < BB.ker (x 0 - x 1) ∧ 1 ≤ w x * BB.ker (x 0 - x 1)) {u : Config 2 → ℝ} (hu : Test u)
    (y : ℕ → ℕ → ℝ) (hy : ∀ a b, y a b = ∫ x : Config 2, phi a (x 0) * phi b (x 1) * u x) :
    LB (fun a b c d => y a b * y c d + y b a * y d c) ≤ ∫ x, w x * u x ^ 2 := by
  have sk : Slow fun x : Config 2 => BB.ker (x 0 - x 1) := slow_gs (BB_good ho).2.2.2 (by fun_prop)
  have I1 (f g : RS) : Integrable fun x => f.1 x * g.1 x * BB.ker (x 0 - x 1) := ((Rapid.mul_slow f.2 (Rapid.slow g.2)).mul_slow sk).integrable
  have I2 (f : RS) : Integrable fun x => f.1 x * u x := (Rapid.mul_slow f.2 hu.slow).integrable
  let Ω : RS →ₗ[ℝ] RS →ₗ[ℝ] ℝ := LinearMap.mk₂ ℝ (fun f g => ∫ x, f.1 x * g.1 x * BB.ker (x 0 - x 1))
    (fun f f' g => by simp only [Submodule.coe_add, Pi.add_apply, add_mul]; /-> f f' g : ↥RS  ⊢ ∫ (x : Config 2), ↑f x * ↑g x * BB.ker (x 0 - x 1) + ↑f' x * ↑g x * BB.ker (x 0 - x 1) = (∫ (x : Config 2), ↑f x * ↑g x * BB.ker (x 0 - x 1)) + ∫ (x : Config 2), ↑f' x * ↑g x * BB.ker (x 0 - x 1) -/ exact integral_add (I1 _ _) (I1 _ _))
    (fun c f g => by simp only [Submodule.coe_smul, Pi.smul_apply, smul_eq_mul, mul_assoc, integral_const_mul])
    (fun f f' g => by simp only [Submodule.coe_add, Pi.add_apply, add_mul, mul_add]; /-> f f' g : ↥RS  ⊢ ∫ (x : Config 2), ↑f x * ↑f' x * BB.ker (x 0 - x 1) + ↑f x * ↑g x * BB.ker (x 0 - x 1) = (∫ (x : Config 2), ↑f x * ↑f' x * BB.ker (x 0 - x 1)) + ∫ (x : Config 2), ↑f x * ↑g x * BB.ker (x 0 - x 1) -/ exact integral_add (I1 _ _) (I1 _ _))
    (fun c f g => by simp only [Submodule.coe_smul, Pi.smul_apply, smul_eq_mul, ← integral_const_mul]; congr 1; funext x; /-> c : ℝ;  f g : ↥RS;  x : Config 2  ⊢ ↑f x * (c * ↑g x) * BB.ker (x 0 - x 1) = c * (↑f x * ↑g x * BB.ker (x 0 - x 1)) -/ ring)
  let ℓ : RS →ₗ[ℝ] ℝ := ⟨⟨fun f => ∫ x, f.1 x * u x, fun f g => by simp only [Submodule.coe_add, Pi.add_apply, add_mul]; /-> f g : ↥RS  ⊢ ∫ (x : Config 2), ↑f x * u x + ↑g x * u x = (∫ (x : Config 2), ↑f x * u x) + ∫ (x : Config 2), ↑g x * u x -/ exact integral_add (I2 _) (I2 _)⟩,
    fun c f => by simp only [Submodule.coe_smul, Pi.smul_apply, smul_eq_mul, mul_assoc, integral_const_mul]; /-> c : ℝ;  f : ↥RS  ⊢ c * ∫ (a : Config 2), ↑f a * u a = (RingHom.id ℝ) c * ∫ (x : Config 2), ↑f x * u x -/ rfl⟩
  let c (i : ℕ) (x : Space) := if i < bM then BB.chi i x else 0
  have hc (i : ℕ) : Rapid (c i) := by
    by_cases hi : i < bM <;> simp only [c, hi, if_true, if_false]
    --> hi : i < bM  ⊢ Rapid fun x => BB.chi i x
    exacts [(GB.trial (BB_good ho) hi).rapid, .zero]
  let P (i j : ℕ) : RS := ⟨fun x => c i (x 0) * c j (x 1), (hc i).pair (hc j)⟩
  have hP {i j k l : ℕ} (hi : i < bM) (hj : j < bM) (hk : k < bM) (hl : l < bM) : Ω (P i j) (P k l) = beri i k j l ∧ Ω (P j i) (P l k) = beri i k j l := by
    rw [beri_eq, ← GB.eri_eq (BB_good ho) hi hk hj hl]
    --> ⊢ (Ω (P i j)) (P k l) = ∫ (x : Space) (y : Space), BB.chi i x * BB.chi k x * (BB.chi j y * BB.chi l y) * BB.ker (x - y) ∧ (Ω (P j i)) (P l k) = ∫ (x : Space) (y : Space), BB.chi i x * BB.chi k x * (BB.chi j y * BB.chi l y) * BB.ker (x - y)
    refine ⟨(integral_two_particles (I1 _ _)).1.trans ?_, (integral_two_particles (I1 _ _)).2.trans ?_⟩ <;>
      (congr 1; funext x; congr 1; funext y; simp only [P, c, hi, hj, hk, hl, if_true, Matrix.cons_val_zero, Matrix.cons_val_one, GB.ker, norm_sub_rev y x]; ring)
  obtain ⟨g, hg⟩ := bazley_alg (fun e i j => if e = 0 then P i j else P j i) Ω ho h
    (fun f g => by simp only [Ω, LinearMap.mk₂_apply, mul_comm (f.1 _)])
    (fun e he f hf i hi j hj k hk l hl => by
      --> e : ℕ;  he : e < 2;  f : ℕ;  hf : f < 2;  i : ℕ;  hi : i < bM;  j : ℕ;  hj : j < bM;  k : ℕ
      --> hk : k < bM;  l : ℕ;  hl : l < bM
      --> ⊢ (Ω (if e = 0 then P i j else P j i)) (if f = 0 then P k l else P l k) = bOi ((e + f) % 2) i j k l
      interval_cases e <;> interval_cases f <;> simp only [bOi, Nat.reduceAdd, Nat.reduceMod, if_true, one_ne_zero, if_false]
      --> he hf : 0 < 2  ⊢ (Ω (P i j)) (P k l) = beri i k j l
      exacts [(hP hi hj hk hl).1, (hP hi hj hl hk).1, (hP hi hj hl hk).2, (hP hi hj hk hl).2]) ℓ (fun _ _ => rfl) y (fun a b => by
      --> a b : ℕ
      --> ⊢ y a b = ∑ j ∈ range bM, bU b j * ∑ i ∈ range bM, bU a i * ℓ (if 0 = 0 then P i j else P j i)
      simp only [if_true, ← oR]
      --> ⊢ y a b = ℓ (∑ i ∈ range bM, bU b i • ∑ i_1 ∈ range bM, bU a i_1 • P i_1 i)
      rw [hy]; simp only [ℓ, LinearMap.coe_mk, AddHom.coe_mk]; congr 1; funext x; congr 1
      --> x : Config 2
      --> ⊢ phi a (x 0) * phi b (x 1) = ↑(∑ i ∈ range bM, bU b i • ∑ i_1 ∈ range bM, bU a i_1 • P i_1 i) x
      simp only [Submodule.coe_sum, Submodule.coe_smul, Finset.sum_apply, Pi.smul_apply, smul_eq_mul, phi, combine, mul_sum, sum_mul, P]
      --> ⊢ ∑ x_1 ∈ range bM, ∑ i ∈ range bM, bU a i * BB.chi i (x 0) * (bU b x_1 * BB.chi x_1 (x 1)) = ∑ x_1 ∈ range bM, ∑ i ∈ range bM, bU b x_1 * (bU a i * (c i (x 0) * c x_1 (x 1)))
      pk0 j hj; pk0 i hi; simp only [c, hi, hj, if_true]; /-> j : ℕ;  hj : j < bM;  i : ℕ;  hi : i < bM  ⊢ bU a i * BB.chi i (x 0) * (bU b j * BB.chi j (x 1)) = bU b j * (bU a i * (BB.chi i (x 0) * BB.chi j (x 1))) -/ ring)
  --> g : ↥RS;  hg : 2 * ℓ g - (Ω g) g = LB fun a b c d => y a b * y c d + y b a * y d c
  rw [← hg]
  --> ⊢ 2 * ℓ g - (Ω g) g ≤ ∫ (x : Config 2), w x * u x ^ 2
  change 2 * (∫ x, g.1 x * u x) - ∫ x, g.1 x * g.1 x * BB.ker (x 0 - x 1) ≤ _
  --> ⊢ (2 * ∫ (x : Config 2), ↑g x * u x) - ∫ (x : Config 2), ↑g x * ↑g x * BB.ker (x 0 - x 1) ≤ ∫ (x : Config 2), w x * u x ^ 2
  rw [← integral_const_mul, ← integral_sub ((I2 g).const_mul 2) (I1 g g)]
  --> ⊢ ∫ (a : Config 2), 2 * (↑g a * u a) - ↑g a * ↑g a * BB.ker (a 0 - a 1) ≤ ∫ (x : Config 2), w x * u x ^ 2
  refine integral_mono_ae (((I2 g).const_mul 2).sub (I1 g g)) (Energy.integrable hw hu.trial) ?_
  --> ⊢ (fun a => 2 * (↑g a * u a) - ↑g a * ↑g a * BB.ker (a 0 - a 1)) ≤ᵐ[volume] fun x => w x * u x ^ 2
  filter_upwards [ae_distinct] with x hx
  --> x : Config 2;  hx : ∀ (i j : Fin 2), i ≠ j → x i ≠ x j
  --> ⊢ 2 * (↑g x * u x) - ↑g x * ↑g x * BB.ker (x 0 - x 1) ≤ w x * u x ^ 2
  obtain ⟨a, b⟩ := hk x (hx 0 1 (by simp))
  --> a : 0 < BB.ker (x 0 - x 1);  b : 1 ≤ w x * BB.ker (x 0 - x 1)
  refine le_of_mul_le_mul_left ?_ a
  --> ⊢ BB.ker (x 0 - x 1) * (2 * (↑g x * u x) - ↑g x * ↑g x * BB.ker (x 0 - x 1)) ≤ BB.ker (x 0 - x 1) * (w x * u x ^ 2)
  nlinarith [sq_nonneg (u x - g.1 x * BB.ker (x 0 - x 1)), mul_le_mul_of_nonneg_right b (sq_nonneg (u x))]

def LBh : T4 →+ ℝ where
  toFun := LB
  map_zero' := by simp [LB, S4]
  map_add' A B := by simp only [LB, S4, Pi.add_apply, mul_add, sum_add_distrib]; ring

theorem bazley_all (ho : Orb.Facts) (h : Baz.Facts) {w : Space → ℝ} (hw : Weight w) (he : ∀ x y, w (x - y) = w (y - x))
    (hk : ∀ x, x ≠ 0 → 0 < BB.ker x ∧ 1 ≤ w x * BB.ker x) (m : Car) (hm : ∀ s, ∀ p < bM, m.a s p = Fock.destroy s (phi p))
    {N up} {ψ : Config N → ℝ} (hψ : Test ψ) (hP : Pauli up ψ) :
    LB (m.G (Fock.embed up ψ)) ≤ ∑ i, ∑ j ∈ Iio i, ∫ x, w (x i - x j) * ψ x ^ 2 := by
  have rp (a : ℕ) : Rapid (phi a) := Rapid.sum _ fun i hi => (GB.trial (BB_good ho) (mem_range.1 hi)).rapid.const_mul _
  let D (i j : Fin N) : T4 := fun a b c d => rdm₂ ψ i j (fun y => phi a (y 0) * phi b (y 1)) fun y => phi c (y 0) * phi d (y 1)
  have one (i j : Fin N) (ne : i ≠ j) : LBh (fun a b c d => D i j a b c d + D i j b a d c) ≤ ∫ x, w (x i - x j) * ψ x ^ 2 := by
    let s := Slice.several ![i, j] (Slice.injective_pair ne)
    have hw2 : Weight fun y : Config 2 => w (y 0 - y 1) := hw.comp (Onto.pair 0 1)
    have L (a b c d : ℕ) := s.lifts_overlaps hψ.rapid ((rp a).pair (rp b)).weight ((rp c).pair (rp d)).weight
    --> L : ∀ (a b c d : ℕ), s.Lifts ψ (fun u => (∫ (y : Config (Nat.succ 0).succ), phi a (y 0) * phi b (y 1) * u y) * ∫ (y : Config (Nat.succ 0).succ), phi c (y 0) * phi d (y 1) * u y) (s.rdm ψ (fun x => phi a (x 0) * phi b (x 1)) fun x => phi c (x 0) * phi d (x 1))
    have L2 (a b c d : ℕ) := (L a b c d).add (L b a d c)
    have LS {q : (Config 2 → ℝ) → T4} {Q : T4} (h : ∀ a b c d, s.Lifts ψ (fun u => q u a b c d) (Q a b c d)) (n k n' : ℕ) (X : T4) :
        s.Lifts ψ (fun u => S4 n k n' (q u) X) (S4 n k n' Q X) :=
      .sum _ fun a _ => .sum _ fun b _ => .sum _ fun c _ => .sum _ fun d _ => (h a b c d).const_mul _
    have := (((LS L2 bM bM 7 fun a b p q => BX p q b a).add (LS (fun c p d q => L2 (7 + c) p (7 + d) q) mC 7 mC (BD 0))).add
      (LS (fun c p d q => L2 (7 + c) p q (7 + d)) mC 7 mC (BD 1))).le (s.lifts_mean hψ.rapid hw2) fun x =>
        bazley_pair ho h hw2 (fun x ne => hk _ (sub_ne_zero.2 ne)) (s.test hψ x) _ fun _ _ => rfl
    simp only [s, Slice.pair_rdm] at this
    exact this
  have tot := sle fun s (_ : s < 2) => sle fun t (_ : t < 2) => sum_le_sum fun i (_ : i ∈ ({i | spin up i = s} : Finset (Fin N))) =>
    sum_le_sum fun j (hj : j ∈ ({j | spin up j = t ∧ j ≠ i} : Finset (Fin N))) => one i j (mem_filter.1 hj).2.2.symm
  --> tot : (∑ i ∈ range 2, ∑ i_1 ∈ range 2, ∑ i with spin up i = i, ∑ i_2 with spin up i_2 = i_1 ∧ i_2 ≠ i, LBh fun a b c d => D i i_2 a b c d + D i i_2 b a d c) ≤ ∑ i ∈ range 2, ∑ i_1 ∈ range 2, ∑ i with spin up i = i, ∑ i_2 with spin up i_2 = i_1 ∧ i_2 ≠ i, ∫ (x : Config N), w (x i - x i_2) * ψ x ^ 2
  rw [← sum_pairs_by_spin up fun i j => ∫ x, w (x i - x j) * ψ x ^ 2] at tot
  --> tot : … ≤ ∑ i, ∑ j < i, ((∫ (x : Config N), w (x i - x j) * ψ x ^ 2) + ∫ (x : Config N), w (x j - x i) * ψ x ^ 2)
  simp only [← map_sum] at tot
  --> tot : LBh (∑ x ∈ range 2, ∑ x_1 ∈ range 2, ∑ x with spin up x = x, ∑ x_2 with spin up x_2 = x_1 ∧ x_2 ≠ x, fun a b c d => D x x_2 a b c d + D x x_2 b a d c) ≤ …
  have G {a b c d : ℕ} (ha : a < bM) (hb : b < bM) (hc : c < bM) (hd : d < bM) : m.G (Fock.embed up ψ) a b c d =
      ∑ s ∈ range 2, ∑ t ∈ range 2, ∑ i with spin up i = s, ∑ j with spin up j = t ∧ j ≠ i, D i j a b c d :=
    sc fun s _ => sc fun t _ => by rw [hm s a ha, hm t b hb, hm s c hc, hm t d hd]; /-> a b c d : ℕ;  ha : a < bM;  hb : b < bM;  hc : c < bM;  hd : d < bM;  s : ℕ;  x✝¹ : s < 2;  t : ℕ;  x✝ : t < 2  ⊢ inner ℝ ((Fock.destroy t (phi b)) ((Fock.destroy s (phi a)) (Fock.embed up ψ))) ((Fock.destroy t (phi d)) ((Fock.destroy s (phi c)) (Fock.embed up ψ))) = ∑ i with spin up i = s, ∑ j with spin up j = t ∧ j ≠ i, D i j a b c d -/ exact Fock.inner_destroy₂ s t hP hψ.rapid (rp a) (rp b) (rp c) (rp d)
  have cg {A B : T4} (e : ∀ a < bM, ∀ b < bM, ∀ c < bM, ∀ d < bM, A a b c d = B a b c d) : LBh A = LBh B := by
    have := h.1.1
    --> this : 7 + mC ≤ bM
    change LB A = LB B; unfold LB
    --> ⊢ (S4 bM bM 7 A fun a b p q => BX p q b a) + S4 mC 7 mC (fun c p d q => A (7 + c) p (7 + d) q) (BD 0) + S4 mC 7 mC (fun c p d q => A (7 + c) p q (7 + d)) (BD 1) = (S4 bM bM 7 B fun a b p q => BX p q b a) + S4 mC 7 mC (fun c p d q => B (7 + c) p (7 + d) q) (BD 0) + S4 mC 7 mC (fun c p d q => B (7 + c) p q (7 + d)) (BD 1)
    refine congrArg₂ _ (congrArg₂ _ ?_ ?_) ?_ <;> (pk0 a h1; pk0 b h2; pk0 c h3; pk0 d h4; refine congrArg _ (e _ ?_ _ ?_ _ ?_ _ ?_) <;> omega)
  rw [cg (B := m.G (Fock.embed up ψ) + m.G (Fock.embed up ψ)) fun a ha b hb c hc d hd => by
    --> a : ℕ;  ha : a < bM;  b : ℕ;  hb : b < bM;  c : ℕ;  hc : c < bM;  d : ℕ;  hd : d < bM
    --> ⊢ (∑ x ∈ range 2, ∑ x_1 ∈ range 2, ∑ x with spin up x = x, ∑ x_2 with spin up x_2 = x_1 ∧ x_2 ≠ x, fun a b c d => D x x_2 a b c d + D x x_2 b a d c) a b c d = (m.G (Fock.embed up ψ) + m.G (Fock.embed up ψ)) a b c d
    simp only [Finset.sum_apply, Pi.add_apply, sum_add_distrib, ← G ha hb hc hd, ← G hb ha hd hc, m.G_swap _ b a d c], map_add] at tot
  --> tot : LBh (m.G (Fock.embed up ψ)) + LBh (m.G (Fock.embed up ψ)) ≤ …
  have e (i j : Fin N) : (∫ x, w (x i - x j) * ψ x ^ 2) + ∫ x, w (x j - x i) * ψ x ^ 2 = 2 * ∫ x, w (x i - x j) * ψ x ^ 2 := by
    rw [two_mul]; congr 2; funext x; /-> x : Config N  ⊢ w (x j - x i) * ψ x ^ 2 = w (x i - x j) * ψ x ^ 2 -/ rw [he]
  simp only [e, ← mul_sum] at tot
  --> tot : … ≤ 2 * ∑ i, ∑ i_1 < i, ∫ (x : Config N), w (x i - x i_1) * ψ x ^ 2
  change LB _ + LB _ ≤ _ at tot
  --> tot : LB (m.G (Fock.embed up ψ)) + LB (m.G (Fock.embed up ψ)) ≤ …
  linarith
end Ry
end
end

-- Module Dat
section

end

-- Module SosN
def SosN.Facts : Prop :=
  ((∀ «k» : ℕ, «k» < (Numerics.«nC» + (1 : ℕ)) → ((0 : ℝ) ≤ (Numerics.«sW» «k»))) ∧ ((∀ «p» : ℕ, «p» < (7 : ℕ) → ((0 : ℝ) ≤ (Numerics.«smu» «p»))) ∧ ((∀ «c» : ℕ, «c» < Numerics.«nC» → ((0 : ℝ) < (Numerics.«swq» «c»))) ∧ ((0 : ℝ) ≤ (Numerics.«sJ»))))) ∧
  ((∀ «a» : ℕ, «a» < ((Numerics.«nC» + (1 : ℕ)) * (7 : ℕ)) → (((Numerics.«jp» «a») < (64 : ℕ)) ∧ (((Numerics.«jps» «a») < (Numerics.«jsz» (Numerics.«jp» «a»))) ∧ ((Numerics.«jls» (Numerics.«jp» «a») (Numerics.«jps» «a»)) = «a»)))) ∧ (∀ «b» : ℕ, «b» < (64 : ℕ) → (∀ «i» : ℕ, «i» < (Numerics.«jsz» «b») → (((Numerics.«jls» «b» «i») < ((Numerics.«nC» + (1 : ℕ)) * (7 : ℕ))) ∧ (((Numerics.«jp» (Numerics.«jls» «b» «i»)) = «b») ∧ ((Numerics.«jps» (Numerics.«jls» «b» «i»)) = «i»)))))) ∧
  True
section
theorem sosAll_eq : Numerics.sosAll 0 = Numerics.sos 0 := by
  delta Numerics.sosAll
  extract_lets +onlyGivenNames -merge x; have h : x = Numerics.stC := rfl; clear_value x; subst h
  extract_lets +onlyGivenNames -merge x; have h : x = Numerics.sT := rfl; clear_value x; subst h
  extract_lets +onlyGivenNames -merge x; have h : x = Numerics.sy := rfl; clear_value x; subst h
  extract_lets +onlyGivenNames -merge x; have h : x = Numerics.swy := rfl; clear_value x; subst h
  extract_lets +onlyGivenNames -merge x; have h : x = Numerics.sBl := rfl; clear_value x; subst h
  extract_lets +onlyGivenNames -merge x; have h : x = Numerics.sB := rfl; clear_value x; subst h
  extract_lets +onlyGivenNames -merge x; have h : x = Numerics.sG := rfl; clear_value x; subst h
  extract_lets +onlyGivenNames -merge x; have h : x = Numerics.soT := rfl; clear_value x; subst h
  extract_lets +onlyGivenNames -merge x; have h : x = Numerics.soG := rfl; clear_value x; subst h
  extract_lets +onlyGivenNames -merge x; have h : x = Numerics.sA := rfl; clear_value x; subst h
  extract_lets +onlyGivenNames -merge x; have h : x = Numerics.sAP := rfl; clear_value x; subst h
  extract_lets +onlyGivenNames -merge x; have h : x = Numerics.sAH := rfl; clear_value x; subst h
  extract_lets +onlyGivenNames -merge x; have h : x = Numerics.sAC := rfl; clear_value x; subst h
  extract_lets +onlyGivenNames -merge x; have h : x = Numerics.sBt := rfl; clear_value x; subst h
  extract_lets +onlyGivenNames -merge x; have h : x = Numerics.sqn := rfl; clear_value x; subst h
  extract_lets +onlyGivenNames -merge x; have h : x = Numerics.sMX := rfl; clear_value x; subst h
  extract_lets +onlyGivenNames -merge x; have h : x = Numerics.sMh := rfl; clear_value x; subst h
  extract_lets +onlyGivenNames -merge x; have h : x = Numerics.sAA := rfl; clear_value x; subst h
  extract_lets +onlyGivenNames -merge x; have h : x = Numerics.sRX := rfl; clear_value x; subst h
  extract_lets +onlyGivenNames -merge x; have h : x = Numerics.sRh := rfl; clear_value x; subst h
  extract_lets +onlyGivenNames -merge x; have h : x = Numerics.sRD0 := rfl; clear_value x; subst h
  extract_lets +onlyGivenNames -merge x; have h : x = Numerics.sRD1 := rfl; clear_value x; subst h
  extract_lets +onlyGivenNames -merge x; have h : x = Numerics.sos := rfl; clear_value x; subst h
  --> ⊢ Numerics.sos 0 = Numerics.sos 0
  rfl
end

-- Module Datq
section

end

-- Module SosNq
def SosNq.Facts : Prop :=
  ((∀ «k» : ℕ, «k» < (Numerics.«nC» + (1 : ℕ)) → ((0 : ℝ) ≤ (Numerics.«sW_q» «k»))) ∧ ((∀ «p» : ℕ, «p» < (7 : ℕ) → ((0 : ℝ) ≤ (Numerics.«smu_q» «p»))) ∧ ((∀ «c» : ℕ, «c» < Numerics.«nC» → ((0 : ℝ) < (Numerics.«swq_q» «c»))) ∧ ((0 : ℝ) ≤ (Numerics.«sJ_q»))))) ∧
  ((∀ «a» : ℕ, «a» < ((Numerics.«nC» + (1 : ℕ)) * (7 : ℕ)) → (((Numerics.«jp_q» «a») < (64 : ℕ)) ∧ (((Numerics.«jps_q» «a») < (Numerics.«jsz_q» (Numerics.«jp_q» «a»))) ∧ ((Numerics.«jls_q» (Numerics.«jp_q» «a») (Numerics.«jps_q» «a»)) = «a»)))) ∧ (∀ «b» : ℕ, «b» < (64 : ℕ) → (∀ «i» : ℕ, «i» < (Numerics.«jsz_q» «b») → (((Numerics.«jls_q» «b» «i») < ((Numerics.«nC» + (1 : ℕ)) * (7 : ℕ))) ∧ (((Numerics.«jp_q» (Numerics.«jls_q» «b» «i»)) = «b») ∧ ((Numerics.«jps_q» (Numerics.«jls_q» «b» «i»)) = «i»)))))) ∧
  True
section
theorem sosAll_eq_q : Numerics.sosAll_q 0 = Numerics.sos_q 0 := by
  delta Numerics.sosAll_q
  extract_lets +onlyGivenNames -merge x; have h : x = Numerics.stC_q := rfl; clear_value x; subst h
  extract_lets +onlyGivenNames -merge x; have h : x = Numerics.sT_q := rfl; clear_value x; subst h
  extract_lets +onlyGivenNames -merge x; have h : x = Numerics.sy_q := rfl; clear_value x; subst h
  extract_lets +onlyGivenNames -merge x; have h : x = Numerics.swy_q := rfl; clear_value x; subst h
  extract_lets +onlyGivenNames -merge x; have h : x = Numerics.sBl_q := rfl; clear_value x; subst h
  extract_lets +onlyGivenNames -merge x; have h : x = Numerics.sB_q := rfl; clear_value x; subst h
  extract_lets +onlyGivenNames -merge x; have h : x = Numerics.sG_q := rfl; clear_value x; subst h
  extract_lets +onlyGivenNames -merge x; have h : x = Numerics.soT_q := rfl; clear_value x; subst h
  extract_lets +onlyGivenNames -merge x; have h : x = Numerics.soG_q := rfl; clear_value x; subst h
  extract_lets +onlyGivenNames -merge x; have h : x = Numerics.sA_q := rfl; clear_value x; subst h
  extract_lets +onlyGivenNames -merge x; have h : x = Numerics.sAP_q := rfl; clear_value x; subst h
  extract_lets +onlyGivenNames -merge x; have h : x = Numerics.sAH_q := rfl; clear_value x; subst h
  extract_lets +onlyGivenNames -merge x; have h : x = Numerics.sAC_q := rfl; clear_value x; subst h
  extract_lets +onlyGivenNames -merge x; have h : x = Numerics.sBt_q := rfl; clear_value x; subst h
  extract_lets +onlyGivenNames -merge x; have h : x = Numerics.sqn_q := rfl; clear_value x; subst h
  extract_lets +onlyGivenNames -merge x; have h : x = Numerics.sMX_q := rfl; clear_value x; subst h
  extract_lets +onlyGivenNames -merge x; have h : x = Numerics.sMh_q := rfl; clear_value x; subst h
  extract_lets +onlyGivenNames -merge x; have h : x = Numerics.sAA_q := rfl; clear_value x; subst h
  extract_lets +onlyGivenNames -merge x; have h : x = Numerics.sRX_q := rfl; clear_value x; subst h
  extract_lets +onlyGivenNames -merge x; have h : x = Numerics.sRh_q := rfl; clear_value x; subst h
  extract_lets +onlyGivenNames -merge x; have h : x = Numerics.sRD0_q := rfl; clear_value x; subst h
  extract_lets +onlyGivenNames -merge x; have h : x = Numerics.sRD1_q := rfl; clear_value x; subst h
  extract_lets +onlyGivenNames -merge x; have h : x = Numerics.sos_q := rfl; clear_value x; subst h
  --> ⊢ Numerics.sos_q 0 = Numerics.sos_q 0
  rfl
end

-- Module SosW
def SosW.Facts : Prop :=
  ((Numerics.«bothAll» (0 : ℕ)) ≤ (0 : ℝ)) ∧
  True
section
theorem bothAll_eq : Numerics.bothAll 0 = Numerics.both 0 := by
  delta Numerics.bothAll
  extract_lets +onlyGivenNames -merge -underBinder x; have h : x = Numerics.bR := rfl; clear_value x; subst h
  extract_lets +onlyGivenNames -merge -underBinder x; have h : x = Numerics.bI0 := rfl; clear_value x; subst h
  extract_lets +onlyGivenNames -merge -underBinder x; have h : x = Numerics.bI1 := rfl; clear_value x; subst h
  extract_lets +onlyGivenNames -merge -underBinder x; have h : x = Numerics.bI := rfl; clear_value x; subst h
  extract_lets +onlyGivenNames -merge -underBinder x; have h : x = Numerics.bI3 := rfl; clear_value x; subst h
  extract_lets +onlyGivenNames -merge -underBinder x; have h : x = Numerics.beri := rfl; clear_value x; subst h
  extract_lets +onlyGivenNames -merge -underBinder x; have h : x = Numerics.bOi := rfl; clear_value x; subst h
  extract_lets +onlyGivenNames -merge -underBinder x; have h : x = Numerics.bOl := rfl; clear_value x; subst h
  extract_lets +onlyGivenNames -merge -underBinder x; have h : x = Numerics.bOm0 := rfl; clear_value x; subst h
  extract_lets +onlyGivenNames -merge -underBinder x; have h : x = Numerics.bOm1 := rfl; clear_value x; subst h
  extract_lets +onlyGivenNames -merge -underBinder x; have h : x = Numerics.bOz := rfl; clear_value x; subst h
  extract_lets +onlyGivenNames -merge -underBinder x; have h : x = Numerics.bOm := rfl; clear_value x; subst h
  extract_lets +onlyGivenNames -merge -underBinder x; have h : x = Numerics.bxx := rfl; clear_value x; subst h
  extract_lets +onlyGivenNames -merge -underBinder x; have h : x = Numerics.bT1 := rfl; clear_value x; subst h
  extract_lets +onlyGivenNames -merge -underBinder x; have h : x = Numerics.bT2 := rfl; clear_value x; subst h
  extract_lets +onlyGivenNames -merge -underBinder x; have h : x = Numerics.bT3 := rfl; clear_value x; subst h
  extract_lets +onlyGivenNames -merge -underBinder x; have h : x = Numerics.bOL := rfl; clear_value x; subst h
  extract_lets +onlyGivenNames -merge -underBinder x; have h : x = Numerics.bT4 := rfl; clear_value x; subst h
  extract_lets +onlyGivenNames -merge -underBinder x; have h : x = Numerics.bFP := rfl; clear_value x; subst h
  extract_lets +onlyGivenNames -merge -underBinder x; have h : x = Numerics.bYf := rfl; clear_value x; subst h
  extract_lets +onlyGivenNames -merge -underBinder x; have h : x = Numerics.bYh := rfl; clear_value x; subst h
  extract_lets +onlyGivenNames -merge -underBinder x; have h : x = Numerics.bPP := rfl; clear_value x; subst h
  extract_lets +onlyGivenNames -merge -underBinder x; have h : x = Numerics.bZ := rfl; clear_value x; subst h
  extract_lets +onlyGivenNames -merge -underBinder x; have h : x = Numerics.bZs := rfl; clear_value x; subst h
  extract_lets +onlyGivenNames -merge -underBinder x; have h : x = Numerics.bOs := rfl; clear_value x; subst h
  extract_lets +onlyGivenNames -merge -underBinder x; have h : x = Numerics.bOZ := rfl; clear_value x; subst h
  extract_lets +onlyGivenNames -merge -underBinder x; have h : x = Numerics.bCs := rfl; clear_value x; subst h
  extract_lets +onlyGivenNames -merge -underBinder x; have h : x = Numerics.bCR := rfl; clear_value x; subst h
  extract_lets +onlyGivenNames -merge -underBinder x; have h : x = Numerics.bxin := rfl; clear_value x; subst h
  extract_lets +onlyGivenNames -merge -underBinder x; have h : x = Numerics.bHA := rfl; clear_value x; subst h
  extract_lets +onlyGivenNames -merge -underBinder x; have h : x = Numerics.BX := rfl; clear_value x; subst h
  extract_lets +onlyGivenNames -merge -underBinder x; have h : x = Numerics.BD := rfl; clear_value x; subst h
  extract_lets +onlyGivenNames -merge -underBinder x; have h : x = Numerics.sosAll := rfl; clear_value x; subst h
  extract_lets +onlyGivenNames -merge -underBinder x; have h : x = Numerics.sosAll_q := rfl; clear_value x; subst h
  --> ⊢ (have bothW := fun o => max (Numerics.sosAll 0 - Numerics.scst) (Numerics.sosAll_q 0 - Numerics.scst_q); bothW 0) = Numerics.both 0
  extract_lets +onlyGivenNames -merge -underBinder x; have h : x = Numerics.both := rfl; clear_value x; subst h
  --> ⊢ Numerics.both 0 = Numerics.both 0
  rfl
end

-- Module Rad
def Rad.Facts : Prop :=
  ((∀ «w» : ℕ, «w» < (13 : ℕ) → (∀ «m» : ℕ, «m» < (Numerics.«pn» «w») → ((0 : ℝ) ≤ (Numerics.«pa» «w» «m»)))) ∧ ((∀ «i» : ℕ, «i» < (6 : ℕ) → (((0 : ℝ) ≤ (Numerics.«kA» «i»)) ∧ ((0 : ℝ) < (Numerics.«kw» «i»)))) ∧ (∀ «a» : ℕ, «a» < (3 : ℕ) → (∀ «j» : ℕ, «j» < (2 : ℕ) → ((0 : … (the rest restates the numerics in Lean)
section
set_option maxHeartbeats 200000
set_option maxRecDepth 600
noncomputable section
namespace Ry
open Finset QM Numerics
open Real

def GG (w : ℕ) (t : ℝ) : ℝ := gs (pn w) (pdc w) (pa w) t
theorem pok_eq {a b} (h : pok a b = 1) : 0 < b ∧ 1 ≤ a * b := by
  rw [pok] at h; split_ifs at h with e; /-> e : 0 < b ∧ 1 ≤ a * b;  h : 1 = 1 -/ exact e
theorem pok_le {a b a' b' : ℝ} (h : 0 < b ∧ 1 ≤ a * b) (ha : a ≤ a') (hb : b ≤ b') : 0 < b' ∧ 1 ≤ a' * b' := by
  have : 0 < a := by by_contra! e; /-> e : a ≤ 0  ⊢ False -/ nlinarith [h.1, h.2]
  exact ⟨h.1.trans_le hb, h.2.trans (mul_le_mul ha hb h.1.le (by linarith))⟩
theorem exp_cubic {x : ℝ} (hx : 0 ≤ x) : |exp (-x) - (1 - x + x ^ 2 / 2)| ≤ x ^ 3 := …  -- left out, as it's proved elsewhere
theorem cell_lin {w} (hw : ∀ m < pn w, 0 ≤ pa w m) {x y z r s q θ : ℝ} (hx : 0 ≤ x) (hy : 0 ≤ y) (hz : 0 ≤ z) (hr : 0 < r) (hs : r < s) (hq : 0 < q)
    (h0 : 0 ≤ θ) (h1 : θ ≤ 1) (e : q ^ 2 = r ^ 2 + θ * (s ^ 2 - r ^ 2)) : (1 - θ) * pL0 w x y z r + θ * pL1 w x y z r s ≤ pL0 w x y z q := by
  have a : (1 - θ) * r + θ * s ≤ q := le_of_abs_le (abs_le_of_sq_le_sq (by nlinarith [mul_nonneg (mul_nonneg h0 (sub_nonneg.2 h1)) (sq_nonneg (s - r))]) hq.le)
  have b : (1 - θ) * (y / r ^ 2) + θ * (y * (2 * r ^ 2 - s ^ 2) / r ^ 4) ≤ y / q ^ 2 := by
    trans y * (2 * r ^ 2 - q ^ 2) / r ^ 4
    --> ⊢ (1 - θ) * (y / r ^ 2) + θ * (y * (2 * r ^ 2 - s ^ 2) / r ^ 4) ≤ y * (2 * r ^ 2 - q ^ 2) / r ^ 4
    · rw [e]; apply le_of_eq; field_simp; /-> ⊢ y * ((1 - θ) * r ^ 2 + θ * (r ^ 2 * 2 - s ^ 2)) = y * (r ^ 2 * 2 - (r ^ 2 + θ * (s ^ 2 - r ^ 2))) -/ ring
    --> ⊢ y * (2 * r ^ 2 - q ^ 2) / r ^ 4 ≤ y / q ^ 2
    · rw [div_le_div_iff₀ (by positivity) (by positivity)]; /-> ⊢ y * (2 * r ^ 2 - q ^ 2) * q ^ 2 ≤ y * r ^ 4 -/ nlinarith [mul_nonneg hy (sq_nonneg (r ^ 2 - q ^ 2))]
  have c : (1 - θ) * (z / r) + θ * (z * (3 * r ^ 2 - s ^ 2) / (2 * r ^ 3)) ≤ z / q := by
    trans z * (3 * r ^ 2 - q ^ 2) / (2 * r ^ 3)
    --> ⊢ (1 - θ) * (z / r) + θ * (z * (3 * r ^ 2 - s ^ 2) / (2 * r ^ 3)) ≤ z * (3 * r ^ 2 - q ^ 2) / (2 * r ^ 3)
    · rw [e]; apply le_of_eq; field_simp; /-> ⊢ z * ((1 - θ) * r ^ 2 * 2 + θ * (r ^ 2 * 3 - s ^ 2)) = z * (r ^ 2 * 3 - (r ^ 2 + θ * (s ^ 2 - r ^ 2))) -/ ring
    --> ⊢ z * (3 * r ^ 2 - q ^ 2) / (2 * r ^ 3) ≤ z / q
    · rw [div_le_div_iff₀ (by positivity) (by positivity)]
      --> ⊢ z * (3 * r ^ 2 - q ^ 2) * q ≤ z * (2 * r ^ 3)
      have : 0 ≤ z * (q - r) ^ 2 * (q + 2 * r) := by positivity
      linarith
  have hh : 0 ≤ s ^ 2 - r ^ 2 := by nlinarith
  have d : (1 - θ) * ∑ m ∈ range (pn w), pdc w m * exp (-pa w m * r ^ 2) + θ * pG1 w (r ^ 2) (s ^ 2 - r ^ 2) ≤ ∑ m ∈ range (pn w), pdc w m * exp (-pa w m * q ^ 2) := by
    rw [e]; clear a b c e; generalize s ^ 2 - r ^ 2 = h at *; generalize r ^ 2 = t
    --> h : ℝ;  hh : 0 ≤ h;  t : ℝ
    --> ⊢ (1 - θ) * ∑ m ∈ range (pn w), pdc w m * rexp (-pa w m * t) + θ * pG1 w t h ≤ ∑ m ∈ range (pn w), pdc w m * rexp (-pa w m * (t + θ * h))
    have mn (u : ℝ) : θ * min 0 u ≤ θ ^ 2 * u := by
      rcases le_total 0 u with k | k
      --> k : 0 ≤ u
      · rw [min_eq_left k, mul_zero]; /-> ⊢ 0 ≤ θ ^ 2 * u -/ positivity
      --> k : u ≤ 0
      · rw [min_eq_right k]; /-> ⊢ θ * u ≤ θ ^ 2 * u -/ nlinarith [mul_nonneg h0 (sub_nonneg.2 h1)]
    simp only [pG1]; rw [mul_add, ← add_assoc]
    --> ⊢ … + θ * ∑ x ∈ range (pn w), pdc w x * rexp (-pa w x * t) * (1 - pa w x * h) + θ * min 0 (∑ x ∈ range (pn w), (pa w x * h) ^ 2 * (pdc w x * rexp (-pa w x * t) / 2 - |pdc w x * rexp (-pa w x * t)| * (pa w x * h))) ≤ …
    refine (add_le_add le_rfl (mn _)).trans ?_
    --> ⊢ … + θ ^ 2 * ∑ x ∈ range (pn w), … ≤ …
    simp only [mul_sum, ← sum_add_distrib]; refine sle fun m hm => ?_
    --> m : ℕ;  hm : m < pn w
    --> ⊢ (1 - θ) * (pdc w m * rexp (-pa w m * t)) + θ * (pdc w m * rexp (-pa w m * t) * (1 - pa w m * h)) + θ ^ 2 * ((pa w m * h) ^ 2 * (pdc w m * rexp (-pa w m * t) / 2 - |pdc w m * rexp (-pa w m * t)| * (pa w m * h))) ≤ …
    rw [show -pa w m * (t + θ * h) = -pa w m * t + -(θ * (pa w m * h)) by ring, exp_add, ← mul_assoc (pdc w m)]
    --> ⊢ … ≤ pdc w m * rexp (-pa w m * t) * rexp (-(θ * (pa w m * h)))
    have hu := mul_nonneg (hw m hm) hh
    --> hu : 0 ≤ pa w m * h
    generalize pdc w m * exp _ = E; generalize pa w m * h = u at hu ⊢
    --> E u : ℝ;  hu : 0 ≤ u
    --> ⊢ (1 - θ) * E + θ * (E * (1 - u)) + θ ^ 2 * (u ^ 2 * (E / 2 - |E| * u)) ≤ E * rexp (-(θ * u))
    have k := mul_le_mul_of_nonneg_left (exp_cubic (mul_nonneg h0 hu)) (abs_nonneg E)
    --> k : |E| * |rexp (-(θ * u)) - (1 - θ * u + (θ * u) ^ 2 / 2)| ≤ |E| * (θ * u) ^ 3
    rw [← abs_mul] at k
    --> k : |E * (rexp (-(θ * u)) - (1 - θ * u + (θ * u) ^ 2 / 2))| ≤ |E| * (θ * u) ^ 3
    have : 0 ≤ |E| * u ^ 3 * θ ^ 2 * (1 - θ) := mul_nonneg (by positivity) (by linarith)
    linarith [(abs_le.1 k).1]
  simp only [pL0, pL1]; /-> ⊢ (1 - θ) * (x * r + y / r ^ 2 + z / r + ∑ m ∈ range (pn w), pdc w m * rexp (-pa w m * r ^ 2)) + θ * (x * s + y * (2 * r ^ 2 - s ^ 2) / r ^ 4 + z * (3 * r ^ 2 - s ^ 2) / (2 * r ^ 3) + pG1 w (r ^ 2) (s ^ 2 - r ^ 2)) ≤ x * q + y / q ^ 2 + z / q + ∑ m ∈ range (pn w), pdc w m * rexp (-pa w m * q ^ 2) -/ linarith [mul_le_mul_of_nonneg_left a hx]
theorem pg_pos (i) : 0 < pg i := exp_pos _
theorem cells {w v} (hw : ∀ m < pn w, 0 ≤ pa w m) (hv : ∀ m < pn v, 0 ≤ pa v m) {x y z q : ℝ} (hx : 0 ≤ x) (hy : 0 ≤ y) (hz : 0 ≤ z)
    (h : ∀ i < 175000, pok (pL0 w 0 y z (pg i)) (pL0 v x 0 0 (pg i)) = 1 ∧ pok (pL1 w 0 y z (pg i) (pg (i + 1))) (pL1 v x 0 0 (pg i) (pg (i + 1))) = 1)
    (a : pg 0 ≤ q) (b : q ≤ pg 175000) : 0 < pL0 v x 0 0 q ∧ 1 ≤ pL0 w 0 y z q * pL0 v x 0 0 q := by
  obtain ⟨i, hi, a, b⟩ := exists_mesh_cell pg (by omega : 0 < 175000) ⟨a, b⟩
  --> i : ℕ;  hi : i < 175000;  a : pg i ≤ q;  b : q ≤ pg (i + 1)
  have lt : pg i < pg (i + 1) := exp_lt_exp.2 (by push_cast; /-> ⊢ ↑i / 5000 - 23 < (↑i + 1) / 5000 - 23 -/ linarith)
  have p := pg_pos i
  --> p : 0 < pg i
  have d : 0 < pg (i + 1) ^ 2 - pg i ^ 2 := by nlinarith
  obtain ⟨θ, h0, h1, e⟩ : ∃ θ : ℝ, 0 ≤ θ ∧ θ ≤ 1 ∧ q ^ 2 = pg i ^ 2 + θ * (pg (i + 1) ^ 2 - pg i ^ 2) :=
    ⟨(q ^ 2 - pg i ^ 2) / _, div_nonneg (by nlinarith) d.le, (div_le_one d).2 (by nlinarith), by rw [div_mul_cancel₀ _ d.ne']; /-> ⊢ q ^ 2 = pg i ^ 2 + (q ^ 2 - pg i ^ 2) -/ ring⟩
  refine pok_le ?_ (cell_lin hw le_rfl hy hz p lt (p.trans_le a) h0 h1 e) (cell_lin hv hx le_rfl le_rfl p lt (p.trans_le a) h0 h1 e)
  --> ⊢ 0 < (1 - θ) * pL0 v x 0 0 (pg i) + θ * pL1 v x 0 0 (pg i) (pg (i + 1)) ∧ 1 ≤ ((1 - θ) * pL0 w 0 y z (pg i) + θ * pL1 w 0 y z (pg i) (pg (i + 1))) * ((1 - θ) * pL0 v x 0 0 (pg i) + θ * pL1 v x 0 0 (pg i) (pg (i + 1)))
  have u := pok_eq (h i hi).1; have u' := pok_eq (h i hi).2
  --> u : 0 < pL0 v x 0 0 (pg i) ∧ 1 ≤ pL0 w 0 y z (pg i) * pL0 v x 0 0 (pg i)
  --> u' : 0 < pL1 v x 0 0 (pg i) (pg (i + 1)) ∧ 1 ≤ pL1 w 0 y z (pg i) (pg (i + 1)) * pL1 v x 0 0 (pg i) (pg (i + 1))
  clear * - u u' h0 h1
  generalize pL0 w _ _ _ _ = A at *; generalize pL0 v _ _ _ _ = B at *; generalize pL1 w _ _ _ _ _ = C at *; generalize pL1 v _ _ _ _ _ = D at *
  --> A B : ℝ;  u : 0 < B ∧ 1 ≤ A * B;  C D : ℝ;  u' : 0 < D ∧ 1 ≤ C * D
  --> ⊢ 0 < (1 - θ) * B + θ * D ∧ 1 ≤ ((1 - θ) * A + θ * C) * ((1 - θ) * B + θ * D)
  have k : 2 ≤ A * D + C * B := le_of_mul_le_mul_right (by
    --> ⊢ 2 * (B * D) ≤ (A * D + C * B) * (B * D)
    nlinarith [mul_le_mul_of_nonneg_right u.2 (sq_nonneg D), mul_le_mul_of_nonneg_right u'.2 (sq_nonneg B), sq_nonneg (B - D)]) (mul_pos u.1 u'.1)
  constructor
  --> ⊢ 0 < (1 - θ) * B + θ * D
  · rcases le_total B D with k | k <;> nlinarith [u.1, u'.1]
  --> ⊢ 1 ≤ ((1 - θ) * A + θ * C) * ((1 - θ) * B + θ * D)
  · nlinarith [mul_le_mul_of_nonneg_right u.2 (sq_nonneg (1 - θ)), mul_le_mul_of_nonneg_right u'.2 (sq_nonneg θ), mul_le_mul_of_nonneg_right k (mul_nonneg h0 (sub_nonneg.2 h1))]
theorem between {a t s u : ℝ} (d : ℝ) (ha : 0 ≤ a) (h : s ≤ t) (h' : t ≤ u) :
    min (d * exp (-a * s)) (d * exp (-a * u)) ≤ d * exp (-a * t) ∧ d * exp (-a * t) ≤ max (d * exp (-a * s)) (d * exp (-a * u)) := by
  have x : exp (-a * t) ≤ exp (-a * s) := exp_le_exp.2 (by nlinarith)
  have y : exp (-a * u) ≤ exp (-a * t) := exp_le_exp.2 (by nlinarith)
  rcases le_total 0 d with k | k
  --> k : 0 ≤ d
  · exact ⟨min_le_of_right_le (by nlinarith), le_max_of_le_left (by nlinarith)⟩
  --> k : d ≤ 0
  · exact ⟨min_le_of_left_le (by nlinarith), le_max_of_le_right (by nlinarith)⟩
theorem pLo_le {w} (hw : ∀ m < pn w, 0 ≤ pa w m) {q : ℝ} (a : 0 < q) (b : q ≤ pg 0) : pLo w ≤ GG w (q ^ 2) :=
  sle fun m hm => by simpa only [mul_zero, exp_zero, mul_one] using (between (pdc w m) (hw m hm) (sq_nonneg q) (pow_le_pow_left₀ a.le b 2)).1
theorem pHi_le {w} (hw : ∀ m < pn w, 0 ≤ pa w m) {q : ℝ} (b : pg 175000 ≤ q) : pHi w ≤ GG w (q ^ 2) := sle fun m hm => by
  --> ⊢ (if pa w m = 0 then pdc w m else min 0 (pdc w m * rexp (-pa w m * pg 175000 ^ 2))) ≤ pdc w m * rexp (-pa w m * q ^ 2)
  split_ifs with e
  --> e : pa w m = 0  ⊢ pdc w m ≤ pdc w m * rexp (-pa w m * q ^ 2)
  · simp [e]
  --> e : ¬pa w m = 0
  --> ⊢ min 0 (pdc w m * rexp (-pa w m * pg 175000 ^ 2)) ≤ pdc w m * rexp (-pa w m * q ^ 2)
  rcases le_total 0 (pdc w m) with k | k
  --> k : 0 ≤ pdc w m
  · exact min_le_of_left_le (by positivity)
  --> k : pdc w m ≤ 0
  · exact min_le_of_right_le (mul_le_mul_of_nonpos_left (exp_le_exp.2 (mul_le_mul_of_nonpos_left (pow_le_pow_left₀ (pg_pos _).le b 2) (neg_nonpos.2 (hw m hm)))) k)
theorem ncZ_pos (a) : 0 < ncZ a := by unfold ncZ; /-> ⊢ 0 < if a = 0 then 7 else if a = 1 then 1 else 2 -/ split_ifs <;> norm_num
theorem recip (h : Rad.Facts) {w} (hw : w < 4) {q : ℝ} (hq : 0 < q) : 0 < GG (4 + w) (q ^ 2) ∧ 1 ≤ (pZ w / q + GG w (q ^ 2)) * GG (4 + w) (q ^ 2) := by
  obtain ⟨a, b, c⟩ := h.2.1 w hw
  --> a : pok (pZ w / pg 0 + pLo w) (pLo (4 + w)) = 1;  b : pok (pHi w) (pHi (4 + w)) = 1
  --> c : ∀ i < 175000, pok (pL0 w 0 0 (pZ w) (pg i)) (pL0 (4 + w) 0 0 0 (pg i)) = 1 ∧ pok (pL1 w 0 0 (pZ w) (pg i) (pg (i + 1))) (pL1 (4 + w) 0 0 0 (pg i) (pg (i + 1))) = 1
  have w1 := h.1.1 w (by omega); have w2 := h.1.1 (4 + w) (by omega)
  --> w1 : ∀ m < pn w, 0 ≤ pa w m;  w2 : ∀ m < pn (4 + w), 0 ≤ pa (4 + w) m
  have z : 0 ≤ pZ w := by unfold pZ; split; /-> h✝ : w < 3  ⊢ 0 ≤ ncZ w -/ exacts [(ncZ_pos _).le, zero_le_one]
  rcases le_total q (pg 0) with l | l
  --> l : q ≤ pg 0
  · exact pok_le (pok_eq a) (add_le_add (div_le_div_of_nonneg_left z hq l) (pLo_le w1 hq l)) (pLo_le w2 hq l)
  --> l : pg 0 ≤ q
  rcases le_total q (pg 175000) with u | u
  --> u : q ≤ pg 175000
  · simpa only [pL0, zero_mul, zero_div, zero_add, GG, gs] using cells w1 w2 le_rfl le_rfl z c l u
  --> u : pg 175000 ≤ q
  · exact pok_le (pok_eq b) (le_add_of_nonneg_of_le (by positivity) (pHi_le w1 u)) (pHi_le w2 u)
theorem pyd_pos (h : Rad.Facts) {w} (hw : w < 4) : 0 < pyd w := (pg_pos 0).trans_le (h.2.2.1 w hw).1
theorem above (h : Rad.Facts) {w} (hw : w < 4) {q : ℝ} (hq : 0 < q) : 1 / q ≤ pyd w * (1 / q ^ 2) + GG (8 + w) (q ^ 2) := by
  obtain ⟨e, a, b, c⟩ := h.2.2.1 w hw
  --> e : pg 0 ≤ pyd w;  a : 0 ≤ pLo (8 + w);  b : 1 / pg 175000 ≤ pHi (8 + w)
  --> c : ∀ i < 175000, pok (pL0 (8 + w) 0 (pyd w) 0 (pg i)) (pL0 12 1 0 0 (pg i)) = 1 ∧ pok (pL1 (8 + w) 0 (pyd w) 0 (pg i) (pg (i + 1))) (pL1 12 1 0 0 (pg i) (pg (i + 1))) = 1
  have w1 := h.1.1 (8 + w) (by omega); have z := pyd_pos h hw
  --> w1 : ∀ m < pn (8 + w), 0 ≤ pa (8 + w) m;  z : 0 < pyd w
  rw [mul_one_div]
  --> ⊢ 1 / q ≤ pyd w / q ^ 2 + GG (8 + w) (q ^ 2)
  rcases le_total q (pg 0) with l | l
  --> l : q ≤ pg 0
  · exact le_add_of_le_of_nonneg (by rw [div_le_div_iff₀ hq (by positivity)]; nlinarith) (a.trans (pLo_le w1 hq l))
  --> l : pg 0 ≤ q
  rcases le_total q (pg 175000) with u | u
  --> u : q ≤ pg 175000
  · rw [div_le_iff₀ hq]
    --> ⊢ 1 ≤ (pyd w / q ^ 2 + GG (8 + w) (q ^ 2)) * q
    simpa only [pL0, zero_mul, zero_div, zero_add, GG, gs, show pn 12 = 0 by simp [pn], range_zero, sum_empty, add_zero, one_mul]
      using (cells w1 (h.1.1 12 (by omega)) zero_le_one z.le le_rfl c l u).2
  --> u : pg 175000 ≤ q
  · exact le_add_of_nonneg_of_le (by positivity) ((one_div_le_one_div_of_le (pg_pos _) u).trans (b.trans (pHi_le w1 u)))

def rV (A : ℕ) (r : ℝ) : ℝ := okA A - (ncZ A / r + GG A (r ^ 2))
theorem rV_eq (A r) : r ^ 2 * rV A r = -(ncZ A * r + r ^ 2 * (GG A (r ^ 2) - okA A)) := by
  by_cases h : r = 0; simp [h]; rw [rV]; field_simp; /-> h : ¬r = 0  ⊢ r * okA A - (ncZ A + r * GG A (r ^ 2)) = -(ncZ A + r * (GG A (r ^ 2) - okA A)) -/ ring
@[fun_prop] theorem GG_cont (w) : Continuous (GG w) := by unfold GG gs; /-> ⊢ Continuous fun t => ∑ m ∈ range (pn w), pdc w m * rexp (-pa w m * t) -/ fun_prop
theorem rg_nn (i) : 0 ≤ rg i := by unfold rg; /-> ⊢ 0 ≤ if i = 0 then 0 else rexp (↑i / 10000 - 9) -/ positivity

theorem radial_pos (h : Rad.Facts) {n} (hn : 160000 = n) {A l} (hA : A < 3) (hl : l < 8) {R : ℝ → ℝ} (hR : Test R)
    (hz : ∀ i < n, rv A l i < ru A l (i + 1) → R (rg (i + 1)) = 0) : 0 ≤ radialEnergy (fun _ => oth A) (rV A) l R := by
  obtain ⟨th, -, -, tail, c⟩ := h.2.2.2.1 A hA
  --> th : 0 < oth A;  tail : ncZ A / rg 160000 + ∑ m ∈ range (pn A), max (pdc A m) 0 ≤ okA A
  --> c : ∀ l < 8, 0 ≤ ru A l 160000 ∧ ∀ i < 160000, rg i < rg (i + 1) ∧ |ru A l i| ≤ rB A l i (ru A l i) ∧ |rv A l i| ≤ rB A l i (ru A l i) ∧ (rg (i + 1) * rv A l i - rg i * ru A l i) / (rg (i + 1) - rg i) + rB A l i (ru A l i) ^ 2 ≤ rP A l i
  obtain ⟨last, c⟩ := c l hl
  --> last : 0 ≤ ru A l 160000
  --> c : ∀ i < 160000, rg i < rg (i + 1) ∧ |ru A l i| ≤ rB A l i (ru A l i) ∧ |rv A l i| ≤ rB A l i (ru A l i) ∧ (rg (i + 1) * rv A l i - rg i * ru A l i) / (rg (i + 1) - rg i) + rB A l i (ru A l i) ^ 2 ≤ rP A l i
  have pa := h.1.1 A (by omega)
  --> pa : ∀ m < pn A, 0 ≤ Numerics.pa A m
  have gp : 0 < rg 160000 := by rw [rg, if_neg (by omega)]; /-> ⊢ 0 < rexp (↑160000 / 10000 - 9) -/ exact exp_pos _
  rw [hn] at gp last c tail; clear hn
  --> tail : ncZ A / rg n + ∑ m ∈ range (pn A), max (pdc A m) 0 ≤ okA A;  last : 0 ≤ ru A l n
  --> c : ∀ i < n, rg i < rg (i + 1) ∧ |ru A l i| ≤ rB A l i (ru A l i) ∧ |rv A l i| ≤ rB A l i (ru A l i) ∧ (rg (i + 1) * rv A l i - rg i * ru A l i) / (rg (i + 1) - rg i) + rB A l i (ru A l i) ^ 2 ≤ rP A l i
  --> gp : 0 < rg n
  let I (r : ℝ) := oth A * ((r ^ 2 * deriv R r ^ 2 + l * (l + 1) * R r ^ 2) / 2) + r ^ 2 * rV A r * R r ^ 2
  have c0 := hR.continuous
  --> c0 : Continuous R
  have c1 : Continuous (deriv R) := hR.smooth.continuous_deriv (by simp)
  have cI : Continuous I := by simp only [I, rV_eq]; /-> ⊢ Continuous fun r => oth A * ((r ^ 2 * deriv R r ^ 2 + ↑l * (↑l + 1) * R r ^ 2) / 2) + -(ncZ A * r + r ^ 2 * (GG A (r ^ 2) - okA A)) * R r ^ 2 -/ fun_prop
  have iI : Integrable I := cI.integrable_of_hasCompactSupport (hR.compact.mono' fun x hx => by
    --> x : ℝ;  hx : x ∈ Function.support I  ⊢ x ∈ tsupport R
    by_contra e; /-> e : x ∉ tsupport R  ⊢ False -/ exact hx (by simp [I, image_eq_zero_of_notMem_tsupport e, deriv_of_notMem_tsupport e]))
  have step (k : ℕ) (hk : k ≤ n) : oth A / 2 * (rg k * ru A l k * R (rg k) ^ 2) ≤ ∫ r in (0:ℝ)..rg k, I r := by
    induction k with
    --> hk : 0 ≤ n  ⊢ oth A / 2 * (rg 0 * ru A l 0 * R (rg 0) ^ 2) ≤ ∫ (r : ℝ) in 0..rg 0, I r
    | zero => simp [rg]
    | succ k ih =>
      --> ih : k ≤ n → oth A / 2 * (rg k * ru A l k * R (rg k) ^ 2) ≤ ∫ (r : ℝ) in 0..rg k, I r;  hk : k + 1 ≤ n
      --> ⊢ oth A / 2 * (rg (k + 1) * ru A l (k + 1) * R (rg (k + 1)) ^ 2) ≤ ∫ (r : ℝ) in 0..rg (k + 1), I r
      rw [← intervalIntegral.integral_add_adjacent_intervals (b := rg k) (cI.intervalIntegrable ..) (cI.intervalIntegrable ..)]
      --> ⊢ … ≤ (∫ (x : ℝ) in 0..rg k, I x) + ∫ (x : ℝ) in rg k..rg (k + 1), I x
      obtain ⟨lt, b0, b1, ric⟩ := c k hk
      --> lt : rg k < rg (k + 1);  b0 : |ru A l k| ≤ rB A l k (ru A l k);  b1 : |rv A l k| ≤ rB A l k (ru A l k)
      --> ric : (rg (k + 1) * rv A l k - rg k * ru A l k) / (rg (k + 1) - rg k) + rB A l k (ru A l k) ^ 2 ≤ rP A l k
      have nd : rg (k + 1) * ru A l (k + 1) * R (rg (k + 1)) ^ 2 ≤ rg (k + 1) * rv A l k * R (rg (k + 1)) ^ 2 := by
        rcases lt_or_ge (rv A l k) (ru A l (k + 1)) with e | e
        --> e : rv A l k < ru A l (k + 1)
        · simp [hz k hk e]
        --> e : ru A l (k + 1) ≤ rv A l k
        · have := rg_nn (k + 1); /-> this : 0 ≤ rg (k + 1) -/ gcongr
      have a0 := rg_nn k
      --> a0 : 0 ≤ rg k
      have Q (r : ℝ) (hr : r ∈ Set.Icc (rg k) (rg (k + 1))) : oth A / 2 * rP A l k ≤ oth A / 2 * (l * (l + 1)) + r ^ 2 * rV A r := by
        have x := pow_le_pow_left₀ a0 hr.1 2; have y := pow_le_pow_left₀ (a0.trans hr.1) hr.2 2
        --> x : rg k ^ 2 ≤ r ^ 2;  y : r ^ 2 ≤ rg (k + 1) ^ 2
        have g : GG A (r ^ 2) ≤ _ := sle fun m hm => (between (pdc A m) (pa m hm) x y).2
        --> g : GG A (r ^ 2) ≤ ∑ i ∈ range (pn A), max (pdc A i * rexp (-Numerics.pa A i * rg k ^ 2)) (pdc A i * rexp (-Numerics.pa A i * rg (k + 1) ^ 2))
        have : oth A / 2 * rP A l k = oth A / 2 * (l * (l + 1)) - rQ A k := by rw [rP]; /-> ⊢ oth A / 2 * (↑l * (↑l + 1) - 2 * rQ A k / oth A) = oth A / 2 * (↑l * (↑l + 1)) - rQ A k -/ field_simp
        rw [this, rV_eq, rQ, rQ1]
        have mx (w : ℝ) : r ^ 2 * w ≤ max (rg k ^ 2 * w) (rg (k + 1) ^ 2 * w) :=
          (le_total 0 w).elim (fun k => le_max_of_le_right (mul_le_mul_of_nonneg_right y k)) fun k => le_max_of_le_left (mul_le_mul_of_nonpos_right x k)
        linarith [(mul_le_mul_of_nonneg_left (sub_le_sub_right g (okA A)) (sq_nonneg r)).trans (mx _), mul_le_mul_of_nonneg_left hr.2 (ncZ_pos A).le]
      suffices oth A / 2 * (rg (k + 1) * rv A l k * R (rg (k + 1)) ^ 2) - oth A / 2 * (rg k * ru A l k * R (rg k) ^ 2) ≤ ∫ r in rg k..rg (k + 1), I r by
        --> this : oth A / 2 * (rg (k + 1) * rv A l k * R (rg (k + 1)) ^ 2) - oth A / 2 * (rg k * ru A l k * R (rg k) ^ 2) ≤ ∫ (r : ℝ) in rg k..rg (k + 1), I r
        linarith [ih (by omega), mul_le_mul_of_nonneg_left nd (half_pos th).le]
      clear ih nd
      generalize rB A l k _ = B at *; generalize rg (k + 1) = b at *; generalize rg k = a at *; generalize ru A l k = u at *; generalize rv A l k = v at *
      --> B b a : ℝ;  a0 : 0 ≤ a;  lt : a < b
      --> Q : ∀ r ∈ Set.Icc a b, oth A / 2 * rP A l k ≤ oth A / 2 * (↑l * (↑l + 1)) + r ^ 2 * rV A r;  u : ℝ
      --> b0 : |u| ≤ B;  v : ℝ;  b1 : |v| ≤ B;  ric : (b * v - a * u) / (b - a) + B ^ 2 ≤ rP A l k
      --> ⊢ oth A / 2 * (b * v * R b ^ 2) - oth A / 2 * (a * u * R a ^ 2) ≤ ∫ (r : ℝ) in a..b, I r
      have es := div_mul_cancel₀ (b * v - a * u) (sub_pos.2 lt).ne'
      --> es : (b * v - a * u) / (b - a) * (b - a) = b * v - a * u
      generalize (b * v - a * u) / (b - a) = s at *
      --> s : ℝ;  ric : s + B ^ 2 ≤ rP A l k;  es : s * (b - a) = b * v - a * u
      have ftc := intervalIntegral.integral_eq_sub_of_hasDerivAt (a := a) (b := b) (f := fun r => oth A / 2 * ((a * u + s * (r - a)) * R r ^ 2))
        (f' := fun r => oth A / 2 * (s * R r ^ 2 + (a * u + s * (r - a)) * (2 * R r * deriv R r)))
        (fun r _ => HasDerivAt.congr_deriv ((((((hasDerivAt_id' r).sub_const a).const_mul s).const_add (a * u)).fun_mul (hR.differentiableAt.hasDerivAt.fun_pow 2)).const_mul _) (by simp))
        (Continuous.intervalIntegrable (by fun_prop) ..)
      --> ftc : ∫ (y : ℝ) in a..b, oth A / 2 * (s * R y ^ 2 + (a * u + s * (y - a)) * (2 * R y * deriv R y)) = oth A / 2 * ((a * u + s * (b - a)) * R b ^ 2) - oth A / 2 * ((a * u + s * (a - a)) * R a ^ 2)
      simp only [es, add_sub_cancel, sub_self, mul_zero, add_zero] at ftc
      --> ftc : … = oth A / 2 * (b * v * R b ^ 2) - oth A / 2 * (a * u * R a ^ 2)
      rw [← ftc]; refine intervalIntegral.integral_mono_on lt.le (Continuous.intervalIntegrable (by fun_prop) ..) (cI.intervalIntegrable ..) fun r hr => ?_
      --> r : ℝ;  hr : r ∈ Set.Icc a b
      --> ⊢ oth A / 2 * (s * R r ^ 2 + (a * u + s * (r - a)) * (2 * R r * deriv R r)) ≤ I r
      have fb : (a * u + s * (r - a)) ^ 2 ≤ (B * r) ^ 2 := by
        have x := mul_nonneg a0 (sub_nonneg.2 hr.2); have y := mul_nonneg (a0.trans lt.le) (sub_nonneg.2 hr.1)
        --> x : 0 ≤ a * (b - r);  y : 0 ≤ b * (r - a)
        have e : (a * u + s * (r - a)) * (b - a) = a * (b - r) * u + b * (r - a) * v := by linear_combination (r - a) * es
        rw [abs_le] at b0 b1
        --> b0 : -B ≤ u ∧ u ≤ B;  b1 : -B ≤ v ∧ v ≤ B
        refine sq_le_sq' ?_ ?_ <;> refine le_of_mul_le_mul_right ?_ (sub_pos.2 lt) <;> rw [e]
        --> ⊢ -(B * r) * (b - a) ≤ a * (b - r) * u + b * (r - a) * v
        · linarith [mul_le_mul_of_nonneg_left b0.1 x, mul_le_mul_of_nonneg_left b1.1 y]
        --> ⊢ a * (b - r) * u + b * (r - a) * v ≤ B * r * (b - a)
        · linarith [mul_le_mul_of_nonneg_left b0.2 x, mul_le_mul_of_nonneg_left b1.2 y]
      generalize a * u + s * (r - a) = f at fb ⊢
      --> f : ℝ;  fb : f ^ 2 ≤ (B * r) ^ 2  ⊢ oth A / 2 * (s * R r ^ 2 + f * (2 * R r * deriv R r)) ≤ I r
      have am : f * (2 * R r * deriv R r) ≤ r ^ 2 * deriv R r ^ 2 + B ^ 2 * R r ^ 2 := le_of_abs_le (abs_le_of_sq_le_sq (by
        --> ⊢ (f * (2 * R r * deriv R r)) ^ 2 ≤ (r ^ 2 * deriv R r ^ 2 + B ^ 2 * R r ^ 2) ^ 2
        linarith [mul_le_mul_of_nonneg_right fb (sq_nonneg (R r * deriv R r)), sq_nonneg (r ^ 2 * deriv R r ^ 2 - B ^ 2 * R r ^ 2)]) (by positivity))
      simp only [I]
      --> ⊢ … ≤ oth A * ((r ^ 2 * deriv R r ^ 2 + ↑l * (↑l + 1) * R r ^ 2) / 2) + r ^ 2 * rV A r * R r ^ 2
      linarith [mul_le_mul_of_nonneg_left am (half_pos th).le, mul_le_mul_of_nonneg_right ((mul_le_mul_of_nonneg_left ric (half_pos th).le).trans (Q r hr)) (sq_nonneg (R r))]
  change 0 ≤ ∫ r in Set.Ioi 0, I r
  rw [← intervalIntegral.integral_interval_add_Ioi (b := rg n) iI.integrableOn iI.integrableOn]
  --> ⊢ 0 ≤ (∫ (x : ℝ) in 0..rg n, I x) + ∫ (x : ℝ) in Set.Ioi (rg n), I x ∂volume
  refine add_nonneg (le_trans (by positivity) (step n le_rfl)) (setIntegral_nonneg measurableSet_Ioi fun r hr => ?_)
  --> r : ℝ;  hr : r ∈ Set.Ioi (rg n)  ⊢ 0 ≤ I r
  have : 0 ≤ rV A r := sub_nonneg.2 (le_trans (add_le_add (div_le_div_of_nonneg_left (ncZ_pos A).le gp (le_of_lt hr)) (sle fun m hm => by
    --> m : ℕ;  hm : m < pn A  ⊢ pdc A m * rexp (-Numerics.pa A m * r ^ 2) ≤ max (pdc A m) 0
    have x : exp (-Numerics.pa A m * r ^ 2) ≤ 1 := by have := pa m hm; simp; /-> this : 0 ≤ Numerics.pa A m  ⊢ 0 ≤ Numerics.pa A m * r ^ 2 -/ positivity
    rcases le_total 0 (pdc A m) with k | k
    --> k : 0 ≤ pdc A m
    exacts [le_max_of_le_left (mul_le_of_le_one_right k x), le_max_of_le_right (mul_nonpos_of_nonpos_of_nonneg k (exp_pos _).le)])) tail)
  simp only [I]; /-> ⊢ 0 ≤ oth A * ((r ^ 2 * deriv R r ^ 2 + ↑l * (↑l + 1) * R r ^ 2) / 2) + r ^ 2 * rV A r * R r ^ 2 -/ positivity

def UA (A : ℕ) (x : Space) : ℝ := ncZ A / ‖x - ctr A‖ + GG A (‖x - ctr A‖ ^ 2)
theorem slow_GG (h : Rad.Facts) {w} (hw : w < 13) (c : Space) : Slow fun x : Space => GG w (‖x - c‖ ^ 2) := slow_gs (h.1.1 w hw) (by fun_prop)
theorem UA_weight (h : Rad.Facts) {A} (hA : A < 3) : Weight (UA A) := Weight.add (by fun_prop) (slow_GG h (by omega) _).weight

theorem radial_count (h : Rad.Facts) {A} (hA : A < 3) : FewBelow Trial (form₁ fun x => (okA A - UA A x) / oth A) 0 (rn A) := by
  obtain ⟨th, z7, -⟩ := h.2.2.2.1 A hA
  --> th : 0 < oth A;  z7 : rcnt A 7 = 0
  refine fewBelow_trial (((Weight.const _).sub (UA_weight h hA)).div_const _) ?_
  --> ⊢ FewBelow Test (form₁ fun x => (okA A - UA A x) / oth A) 0 (rn A)
  obtain ⟨n, hn⟩ : ∃ n, 160000 = n := ⟨_, rfl⟩
  have rc (l : ℕ) : rcnt A l = ∑ i ∈ range n, if rv A l i < ru A l (i + 1) then 1 else 0 := by delta rcnt; /-> ⊢ (∑ i ∈ range 160000, …) = ∑ i ∈ range n, if rv A l i < ru A l (i + 1) then 1 else 0 -/ rw [hn]
  rw [rc] at z7
  --> z7 : (∑ i ∈ range n, if rv A 7 i < ru A 7 (i + 1) then 1 else 0) = 0
  let S := (range 7).sigma fun l => Icc (-l : ℤ) l ×ˢ {i ∈ range n | rv A l i < ru A l (i + 1)}
  refine IndexLE.of_conditions (isL2Form_form₁ (Weight.const 0)).test.toIsSubspace S (fun i f => partialWave (ctr A) i.1 i.2.1 f (rg (i.2.2 + 1))) ?_ ?_ ?_
  --> ⊢ ∀ a ∈ S, LinearOn Test fun f => partialWave (ctr A) a.fst a.snd.1 f (rg (a.snd.2 + 1))
  · intro i _ t f g hf hg
    --> i : (_ : ℕ) × ℤ × ℕ;  a✝ : i ∈ S;  t : ℝ;  f g : Space → ℝ;  hf : Test f;  hg : Test g
    --> ⊢ (fun f => partialWave (ctr A) i.fst i.snd.1 f (rg (i.snd.2 + 1))) (t • f + g) = t * (fun f => partialWave (ctr A) i.fst i.snd.1 f (rg (i.snd.2 + 1))) f + (fun f => partialWave (ctr A) i.fst i.snd.1 f (rg (i.snd.2 + 1))) g
    have I {f : Space → ℝ} (hf : Test f) : Integrable (fun ω => solidHarmonic i.1 i.2.1 ω * f (ctr A + rg (i.2.2 + 1) • ω)) solidAngle := by
      have := hf.continuous; /-> this : Continuous f -/ exact integrable_solidAngle (by fun_prop)
    simp only [partialWave]; rw [← integral_const_mul, ← integral_add ((I hf).const_mul t) (I hg)]
    --> ⊢ ∫ (ω : Space), solidHarmonic i.fst i.snd.1 ω * (t • f + g) (ctr A + rg (i.snd.2 + 1) • ω) ∂solidAngle = ∫ (a : Space), t * (solidHarmonic i.fst i.snd.1 a * f (ctr A + rg (i.snd.2 + 1) • a)) + solidHarmonic i.fst i.snd.1 a * g (ctr A + rg (i.snd.2 + 1) • a) ∂solidAngle
    congr 1; funext x; simp only [Pi.add_apply, Pi.smul_apply, smul_eq_mul]; /-> x : Space  ⊢ solidHarmonic i.fst i.snd.1 x * (t * f (ctr A + rg (i.snd.2 + 1) • x) + g (ctr A + rg (i.snd.2 + 1) • x)) = t * (solidHarmonic i.fst i.snd.1 x * f (ctr A + rg (i.snd.2 + 1) • x)) + solidHarmonic i.fst i.snd.1 x * g (ctr A + rg (i.snd.2 + 1) • x) -/ ring
  --> ⊢ #S ≤ rn A
  · rw [card_sigma]; delta rn; refine le_of_eq (sc fun l _ => ?_)
    --> l : ℕ;  x✝ : l < 7
    --> ⊢ #(Icc (-↑l) ↑l ×ˢ {i ∈ range n | rv A l i < ru A l (i + 1)}) = (2 * l + 1) * rcnt A l
    rw [card_product, card_filter, rc, Int.card_Icc]; congr 1; /-> ⊢ (↑l + 1 - -↑l).toNat = 2 * l + 1 -/ omega
  --> ⊢ ∀ (f : Space → ℝ), Test f → (∀ a ∈ S, partialWave (ctr A) a.fst a.snd.1 f (rg (a.snd.2 + 1)) = 0) → 0 ≤ form₁ (fun x => (okA A - UA A x) / oth A) f f - 0 * ∫ (x : Space), f x ^ 2
  intro f hf hz
  --> f : Space → ℝ;  hf : Test f;  hz : ∀ a ∈ S, partialWave (ctr A) a.fst a.snd.1 f (rg (a.snd.2 + 1)) = 0
  have := sum_radialEnergy_le (w := fun _ => oth A) (v := rV A) (ctr A) 7 hf (fun _ _ => th.le) (locallyIntegrable_const _)
    (Continuous.locallyIntegrable (by simp only [rV_eq]; fun_prop)) measurable_const (by unfold rV; /-> ⊢ Measurable fun r => okA A - (ncZ A / r + GG A (r ^ 2)) -/ fun_prop)
    fun R hR => radial_pos h hn hA (by omega) hR fun i hi lt => by
      --> R : ℝ → ℝ;  hR : Test R;  i : ℕ;  hi : i < n;  lt : rv A 7 i < ru A 7 (i + 1)  ⊢ R (rg (i + 1)) = 0
      have := sum_eq_zero_iff.1 z7 i (mem_range.2 hi); rw [if_pos lt] at this; /-> this : 1 = 0 -/ omega
  --> this : ∑ l ∈ range 7, ∑ m ∈ Icc (-↑l) ↑l, radialEnergy (fun x => oth A) (rV A) l (partialWave (ctr A) l m f) ≤ ∫ (x : Space), oth A * (gradSq f x / 2) + rV A ‖x - ctr A‖ * f x ^ 2
  rw [zero_mul, sub_zero]
  --> ⊢ 0 ≤ form₁ (fun x => (okA A - UA A x) / oth A) f f
  refine le_of_mul_le_mul_left ?_ th
  --> ⊢ oth A * 0 ≤ oth A * form₁ (fun x => (okA A - UA A x) / oth A) f f
  rw [mul_zero, form₁, ← integral_const_mul]
  --> ⊢ 0 ≤ ∫ (a : Space), oth A * (∑ k, pd (unit k) f a * pd (unit k) f a / 2 + (okA A - UA A a) / oth A * (f a * f a))
  refine le_trans (snn fun l hl => sum_nonneg fun m hm => radial_pos h hn hA (by omega) (test_partialWave hf ..) fun i hi lt =>
    hz ⟨l, m, i⟩ (mem_sigma.2 ⟨mem_range.2 hl, mem_product.2 ⟨hm, mem_filter.2 ⟨mem_range.2 hi, lt⟩⟩⟩)) (this.trans_eq ?_)
  --> ⊢ ∫ (x : Space), oth A * (gradSq f x / 2) + rV A ‖x - ctr A‖ * f x ^ 2 = …
  congr 1; funext x; simp only [gradSq, rV, UA, ← sum_div, sq]; /-> x : Space  ⊢ oth A * ((∑ x_1, pd (unit x_1) f x * pd (unit x_1) f x) / 2) + (okA A - (ncZ A / ‖x - ctr A‖ + GG A (‖x - ctr A‖ * ‖x - ctr A‖))) * (f x * f x) = oth A * ((∑ i, pd (unit i) f x * pd (unit i) f x) / 2 + (okA A - (ncZ A / ‖x - ctr A‖ + GG A (‖x - ctr A‖ * ‖x - ctr A‖))) / oth A * (f x * f x)) -/ field_simp
end Ry
end
end

-- Module Up
def Up.Facts : Prop :=
  ((∀ «s» : ℕ, «s» < (Numerics.«unS») → ((0 : ℝ) < (Numerics.«usa» «s»))) ∧ ((∀ «f» : ℕ, «f» < (Numerics.«unF») → (((Numerics.«ufs» «f») < (Numerics.«unS»)) ∧ ((Numerics.«ufl» «f») ≤ (Numerics.«usl» (Numerics.«ufs» «f»))))) ∧ ((∀ «i» : ℕ, «i» < (Numerics.«uM») → (∀ «k» : ℕ, «k» < (3 : ℕ) → (((Numerics.«upf» «i» «k») < (Numerics.«unF»)) ∧ ((Numerics.«ufs» (Numerics.«upf» «i» «k»)) = (Numerics.«ufs» (Numerics.«upf» «i» (0 : ℕ))))))) ∧ (∀ «m» : ℕ, «m» < (Numerics.«unG») → ((0 : ℝ) ≤ (Numerics.«uga» «m»)))))) ∧
  ((∀ «i» : ℕ, «i» < (Numerics.«uM») → ((0 : ℝ) < (Numerics.«uW» «i» «i»))) ∧ (((4 : ℕ) ≤ (Numerics.«uM»)) ∧ (((Numerics.«unG») = (Numerics.«pn» (11 : ℕ))) ∧ (∀ «m» : ℕ, «m» < (Numerics.«unG») → (((Numerics.«uga» «m») = (Numerics.«pa» (11 : ℕ) «m»)) ∧ ((Numerics.«ugd» «m») = (Numerics.«pdc» (11 : ℕ) «m»))))))) ∧
  True
section
set_option maxHeartbeats 200000
set_option maxRecDepth 600
noncomputable section
namespace Ry
open Finset QM Numerics
open QM.CI
namespace CID
def P0 : CI.Vec := basis (range 8)
def al (p : ℕ) : Module.End ℝ CI.Vec := if p < 8 then cre p else ann p
def be (p : ℕ) : Module.End ℝ CI.Vec := if p < 8 then ann p else cre p
theorem al_be (p q v) : al p (be q v) = dl p q • v - be q (al p v) := by
  unfold al be; split_ifs
  --> h✝¹ : p < 8;  h✝ : q < 8  ⊢ (cre p) ((ann q) v) = dl p q • v - (ann q) ((cre p) v)
  · rw [ann_cre, dl_comm]; /-> ⊢ (cre p) ((ann q) v) = dl q p • v - ((if q = p then v else 0) - (cre p) ((ann q) v)) -/ simp [dl]
  --> h✝¹ : p < 8;  h✝ : ¬q < 8  ⊢ (cre p) ((cre q) v) = dl p q • v - (cre q) ((cre p) v)
  · rw [cre_cre]; /-> ⊢ -(cre q) ((cre p) v) = dl p q • v - (cre q) ((cre p) v) -/ simp [dl, show p ≠ q by omega]
  --> h✝¹ : ¬p < 8;  h✝ : q < 8  ⊢ (ann p) ((ann q) v) = dl p q • v - (ann q) ((ann p) v)
  · rw [ann_ann]; /-> ⊢ -(ann q) ((ann p) v) = dl p q • v - (ann q) ((ann p) v) -/ simp [dl, show p ≠ q by omega]
  --> h✝¹ : ¬p < 8;  h✝ : ¬q < 8  ⊢ (ann p) ((cre q) v) = dl p q • v - (cre q) ((ann p) v)
  · rw [ann_cre]; /-> ⊢ (if p = q then v else 0) - (cre q) ((ann p) v) = dl p q • v - (cre q) ((ann p) v) -/ simp [dl]
theorem al0 (p) : al p P0 = 0 := by unfold al P0; /-> ⊢ (if p < 8 then cre p else ann p) (basis (range 8)) = 0 -/ split <;> simp [cre_basis, ann_basis, *]
def dt := dot (2 * uM)
theorem dt_comm (u v) : dt u v = dt v u := dot_comm u v
theorem adj {p} (hp : p < 2 * uM) (u v) : dt (be p u) v = dt u (al p v) := by
  unfold al be dt; split
  --> h✝ : p < 8  ⊢ ((dot (2 * uM)) ((ann p) u)) v = ((dot (2 * uM)) u) ((cre p) v)
  · rw [dot_comm, ← dot_cre hp, dot_comm]
  --> h✝ : ¬p < 8  ⊢ ((dot (2 * uM)) ((cre p) u)) v = ((dot (2 * uM)) u) ((ann p) v)
  · exact dot_cre hp u v
theorem adj' {p} (hp : p < 2 * uM) (u v) : dt u (be p v) = dt (al p u) v := by rw [dt_comm, adj hp, dt_comm]
theorem uTz_zero {i j a b} (h : uTz i j a b = 0) : uT i j a b = 0 := by by_contra c; rw [uTz, if_neg c] at h; /-> h : 1 = 0;  c : ¬uT i j a b = 0  ⊢ False -/ omega
theorem uPm_eq (p r q s) : uPm p r q s = ∑ x ∈ range 8, ∑ y ∈ range (2 * uM), uT p x r y * uT q x s y :=
  sc fun x _ => ssum (f := fun n => udm n p r q s x) (by rw [udm]; simp) (fun n => by
    --> ⊢ udm (n + 1) p r q s x = udm n p r q s x + uT p x r n * uT q x s n
    rw [udm, if_neg (by omega), Nat.add_sub_cancel]; split_ifs with h
    --> h : uTz p x r n = 0 ∨ uTz q x s n = 0  ⊢ udm n p r q s x = udm n p r q s x + uT p x r n * uT q x s n
    · rcases h with h | h <;> simp [uTz_zero h]
    --> h : ¬(uTz p x r n = 0 ∨ uTz q x s n = 0)
    --> ⊢ udm n p r q s x + uT p x r n * uT q x s n = udm n p r q s x + uT p x r n * uT q x s n
    · rfl) _
theorem uPv_eq (p r q s) : uPv p r q s = (∑ x ∈ range 8, ∑ y ∈ range 8, uT x y p r * uT x y q s) / 2 :=
  congrArg (· / 2) <| sc fun x _ => ssum (f := fun n => udv n p r q s x) (by rw [udv]; simp) (fun n => by
    --> ⊢ udv (n + 1) p r q s x = udv n p r q s x + uT x n p r * uT x n q s
    rw [udv, if_neg (by omega), Nat.add_sub_cancel]; split_ifs with h
    --> h : uTz x n p r = 0 ∨ uTz x n q s = 0  ⊢ udv n p r q s x = udv n p r q s x + uT x n p r * uT x n q s
    · rcases h with h | h <;> simp [uTz_zero h]
    --> h : ¬(uTz x n p r = 0 ∨ uTz x n q s = 0)
    --> ⊢ udv n p r q s x + uT x n p r * uT x n q s = udv n p r q s x + uT x n p r * uT x n q s
    · rfl) _
theorem uZr_eq (y c i j b) : uZr y c i j b = ∑ d ∈ range uM, uet y (upk c d) * uD i j b d := by
  rw [uZr]; refine sc fun d _ => ite_eq_right_iff.2 fun h => (mul_eq_zero.2 (h.imp (fun h => ?_) fun h => ?_)).symm
  --> d : ℕ;  x✝ : d < uM;  h✝ : uez y c d = 0 ∨ uDz i j b d = 0;  h : uez y c d = 0  ⊢ uet y (upk c d) = 0
  · by_contra z; rw [uez, if_neg fun x => z x.2] at h; /-> h : 1 = 0;  z : ¬uet y (upk c d) = 0  ⊢ False -/ omega
  --> d : ℕ;  x✝ : d < uM;  h✝ : uez y c d = 0 ∨ uDz i j b d = 0;  h : uDz i j b d = 0  ⊢ uD i j b d = 0
  · by_contra z; rw [uDz, if_neg fun x => z x.2] at h; /-> h : 1 = 0;  z : ¬uD i j b d = 0  ⊢ False -/ omega
theorem ut_sym (i j a b) : ut j i b a = ut i j a b := by unfold ut ut0; /-> ⊢ (if j < 4 ∧ i < 4 ∧ 4 ≤ b ∧ 4 ≤ a then utd j i b a + utd i j a b else 0) = if i < 4 ∧ j < 4 ∧ 4 ≤ a ∧ 4 ≤ b then utd i j a b + utd j i b a else 0 -/ exact if_congr (by omega) (add_comm _ _) rfl
theorem uT1 (i j a b) : uT j i a b = -uT i j a b := by unfold uT; /-> ⊢ ((if j % 2 = a % 2 ∧ i % 2 = b % 2 then ut (j / 2) (i / 2) (a / 2) (b / 2) else 0) - if i % 2 = a % 2 ∧ j % 2 = b % 2 then ut (i / 2) (j / 2) (a / 2) (b / 2) else 0) = -((if i % 2 = a % 2 ∧ j % 2 = b % 2 then ut (i / 2) (j / 2) (a / 2) (b / 2) else 0) - if j % 2 = a % 2 ∧ i % 2 = b % 2 then ut (j / 2) (i / 2) (a / 2) (b / 2) else 0) -/ ring
theorem uT2 (i j a b) : uT i j b a = -uT i j a b := by
  simp only [uT, ut_sym _ _ (a / 2) (b / 2), and_comm (a := _ = b % 2)]; ring
theorem uT0 {i j a b} (h : ¬(i < 8 ∧ j < 8 ∧ 8 ≤ a ∧ 8 ≤ b)) : uT i j a b = 0 := by
  have x : ut (i / 2) (j / 2) (a / 2) (b / 2) = 0 := if_neg (by omega)
  have y : ut (j / 2) (i / 2) (a / 2) (b / 2) = 0 := if_neg (by omega)
  simp [uT, x, y]
def T (p q r s : ℕ) : ℝ := uT p q r s - uT p r q s + uT p s q r + uT q r p s - uT q s p r + uT r s p q
theorem Ta (p q r s) : T q p r s = -T p q r s := by unfold T; rw [uT1 p q, uT2 r s p q]; /-> ⊢ -uT p q r s - uT q r p s + uT q s p r + uT p r q s - uT p s q r + -uT r s p q = -(uT p q r s - uT p r q s + uT p s q r + uT q r p s - uT q s p r + uT r s p q) -/ ring
theorem Tb (p q r s) : T p r q s = -T p q r s := by unfold T; rw [uT1 q r, uT2 p s q r]; /-> ⊢ uT p r q s - uT p q r s + -uT p s q r + -uT q r p s - uT r s p q + uT q s p r = -(uT p q r s - uT p r q s + uT p s q r + uT q r p s - uT q s p r + uT r s p q) -/ ring
theorem Tc (p q r s) : T p q s r = -T p q r s := by unfold T; rw [uT1 r s, uT2 p q r s]; /-> ⊢ -uT p q r s - uT p s q r + uT p r q s + uT q s p r - uT q r p s + -uT r s p q = -(uT p q r s - uT p r q s + uT p s q r + uT q r p s - uT q s p r + uT r s p q) -/ ring
def W1 (p q r : ℕ) := ∑ s ∈ range (2 * uM), be s (T p q r s • P0)
def W2 (p q : ℕ) := (2⁻¹ : ℝ) • ∑ r ∈ range (2 * uM), be r (W1 p q r)
def W3 (p : ℕ) := (3⁻¹ : ℝ) • ∑ q ∈ range (2 * uM), be q (W2 p q)
def PS := P0 + (4⁻¹ : ℝ) • ∑ p ∈ range (2 * uM), be p (W3 p)
theorem al_sum {x} (hx : x < 2 * uM) (w : ℕ → CI.Vec) : al x (∑ p ∈ range (2 * uM), be p (w p)) = w x - ∑ p ∈ range (2 * uM), be p (al x (w p)) := by
  simp [al_be, dl, hx]
theorem W1b (p q r) : W1 p r q = -W1 p q r := by simp [W1, Tb p q r]
theorem W2a (p q) : W2 q p = -W2 p q := by simp [W2, W1, Ta p q]
theorem al1 {x} (hx : x < 2 * uM) (p q r) : al x (W1 p q r) = T p q r x • P0 := by rw [W1, al_sum hx]; /-> ⊢ T p q r x • P0 - ∑ p_1 ∈ range (2 * uM), (be p_1) ((al x) (T p q r p_1 • P0)) = T p q r x • P0 -/ simp [al0]
theorem al2 {x} (hx : x < 2 * uM) (p q) : al x (W2 p q) = W1 p q x := by
  rw [W2, map_smul, al_sum hx]; simp only [al1 hx, Tc p q x, neg_smul, map_neg, sum_neg_distrib]; rw [← W1]; /-> ⊢ 2⁻¹ • (W1 p q x - -W1 p q x) = W1 p q x -/ module
theorem al3 {x} (hx : x < 2 * uM) (p) : al x (W3 p) = W2 p x := by
  rw [W3, map_smul, al_sum hx]; simp only [al2 hx, W1b p x, map_neg, sum_neg_distrib]; rw [W2]; /-> ⊢ 3⁻¹ • (2⁻¹ • ∑ r ∈ range (2 * uM), (be r) (W1 p x r) - -∑ x_1 ∈ range (2 * uM), (be x_1) (W1 p x x_1)) = 2⁻¹ • ∑ r ∈ range (2 * uM), (be r) (W1 p x r) -/ module
theorem al4 {x} (hx : x < 2 * uM) : al x PS = W3 x := by
  rw [PS, map_add, al0, map_smul, al_sum hx]; simp only [al3 hx, W2a x, map_neg, sum_neg_distrib]; rw [W3]; /-> ⊢ 0 + 4⁻¹ • (3⁻¹ • ∑ q ∈ range (2 * uM), (be q) (W2 x q) - -∑ x_1 ∈ range (2 * uM), (be x_1) (W2 x x_1)) = 3⁻¹ • ∑ q ∈ range (2 * uM), (be q) (W2 x q) -/ module
theorem dt_sum (w : ℕ → CI.Vec) (v) : dt (∑ p ∈ range (2 * uM), be p (w p)) v = ∑ p ∈ range (2 * uM), dt (w p) (al p v) := by
  rw [map_sum, LinearMap.sum_apply]; /-> ⊢ ∑ d ∈ range (2 * uM), (dt ((be d) (w d))) v = ∑ p ∈ range (2 * uM), (dt (w p)) ((al p) v) -/ exact sc fun p hp => adj hp _ _
theorem dt_smul (c : ℝ) (u v) : dt (c • u) v = c * dt u v := by simp
theorem dt_smul' (c : ℝ) (u v) : dt u (c • v) = c * dt u v := by simp
theorem dt_neg (u v) : dt (-u) v = -dt u v := by simp
theorem dt_sub (u w v) : dt (u - w) v = dt u v - dt w v := by simp

section
variable (h4 : 4 ≤ uM)
include h4
theorem d00 : dt P0 P0 = 1 := by rw [dt, P0, dot_basis (range_subset_range.2 (by omega))]; /-> ⊢ basis (range 8) (range 8) = 1 -/ simp [basis]
theorem d22 (p r q s) : dt (W2 p r) (W2 q s) = (∑ x ∈ range (2 * uM), ∑ y ∈ range (2 * uM), T p r x y * T q s x y) / 2 := by
  rw [W2, dt_smul, dt_sum, inv_mul_eq_div]; congr 1; pk0 x hx; rw [al2 hx, W1, dt_sum]; pk0 y hy
  --> x : ℕ;  hx : x < 2 * uM;  y : ℕ;  hy : y < 2 * uM
  --> ⊢ (dt (T p r x y • P0)) ((al y) (W1 q s x)) = T p r x y * T q s x y
  rw [al1 hy, dt_smul, dt_smul', d00 h4, mul_one]
theorem dvv {p r q s} (a : ¬p < 8) (b : ¬r < 8) (c : ¬q < 8) (d : ¬s < 8) : dt (W2 p r) (W2 q s) = uPv p r q s := by
  have e {p r : ℕ} (a : ¬p < 8) (b : ¬r < 8) (x y : ℕ) : T p r x y = uT x y p r := by simp (disch := omega) [T, uT0]
  rw [d22 h4, uPv_eq]; simp only [e a b, e c d]; congr 1
  --> ⊢ ∑ x ∈ range (2 * uM), ∑ x_1 ∈ range (2 * uM), uT x x_1 p r * uT x x_1 q s = ∑ x ∈ range 8, ∑ y ∈ range 8, uT x y p r * uT x y q s
  rw [scut' (m := 8) (by omega) fun x _ _ => sz fun y _ => by rw [uT0 (by omega), zero_mul]]
  --> ⊢ ∑ i ∈ range 8, ∑ i_1 ∈ range (2 * uM), uT i i_1 p r * uT i i_1 q s = …
  exact sc fun x _ => scut' (by omega) fun y _ _ => by rw [uT0 (by omega), zero_mul]
theorem doo {p r q s} (a : p < 8) (b : r < 8) (c : q < 8) (d : s < 8) : dt (W2 p r) (W2 q s) = uPo p r q s := by
  have e {p r : ℕ} (a : p < 8) (b : r < 8) (x y : ℕ) : T p r x y = uT p r x y := by simp (disch := omega) [T, uT0]
  rw [d22 h4, uPo]; /-> ⊢ (∑ x ∈ range (2 * uM), ∑ y ∈ range (2 * uM), T p r x y * T q s x y) / 2 = (∑ x ∈ range (2 * uM), ∑ y ∈ range (2 * uM), uT p r x y * uT q s x y) / 2 -/ simp only [e a b, e c d]
theorem dov {p r q s} (a : p < 8) (b : ¬r < 8) (c : q < 8) (d : ¬s < 8) : dt (W2 p r) (W2 q s) = uPm p r q s := by
  have e (x y : ℕ) : T p r x y * T q s x y = uT p x r y * uT q x s y + uT p y r x * uT q y s x := by
    by_cases x < 8 <;> simp (disch := omega) [T, uT0]
  rw [d22 h4, uPm_eq]; simp only [e, sum_add_distrib]
  --> ⊢ (∑ x ∈ range (2 * uM), ∑ x_1 ∈ range (2 * uM), uT p x r x_1 * uT q x s x_1 + ∑ x ∈ range (2 * uM), ∑ x_1 ∈ range (2 * uM), uT p x_1 r x * uT q x_1 s x) / 2 = ∑ x ∈ range 8, ∑ x_1 ∈ range (2 * uM), uT p x r x_1 * uT q x s x_1
  rw [sum_comm (f := fun x y => uT p y r x * uT q y s x), add_self_div_two]
  --> ⊢ ∑ x ∈ range (2 * uM), ∑ x_1 ∈ range (2 * uM), uT p x r x_1 * uT q x s x_1 = ∑ x ∈ range 8, ∑ x_1 ∈ range (2 * uM), uT p x r x_1 * uT q x s x_1
  exact scut' (by omega) fun x _ _ => sz fun y _ => by rw [uT0 (by omega), zero_mul]
theorem d33 {p q} (e : p < 8 ↔ q < 8) : dt (W3 p) (W3 q) = uP3 p q := by
  rw [W3, dt_smul, dt_sum, inv_mul_eq_div, uP3]
  --> ⊢ (∑ p_1 ∈ range (2 * uM), (dt (W2 p p_1)) ((al p_1) (W3 q))) / 3 = if p < 8 then if q < 8 then (∑ r ∈ range (2 * uM), if r < 8 then uPo p r q r else uPm p r q r) / 3 else 0 else if q < 8 then 0 else (∑ r ∈ range (2 * uM), if r < 8 then uPm r p r q else uPv p r q r) / 3
  by_cases a : p < 8
  --> a : p < 8
  · rw [if_pos a, if_pos (e.1 a)]; congr 1; pk0 r hr; rw [al3 hr]; split_ifs with b
    --> r : ℕ;  hr : r < 2 * uM;  b : r < 8  ⊢ (dt (W2 p r)) (W2 q r) = uPo p r q r
    exacts [doo h4 a b (e.1 a) b, dov h4 a b (e.1 a) b]
  --> a : ¬p < 8
  · rw [if_neg a, if_neg (e.not.1 a)]; congr 1; pk0 r hr; rw [al3 hr]; split_ifs with b
    --> r : ℕ;  hr : r < 2 * uM;  b : r < 8  ⊢ (dt (W2 p r)) (W2 q r) = uPm r p r q
    · rw [W2a r p, W2a r q, dt_neg, map_neg, neg_neg, dov h4 b a b (e.not.1 a)]
    --> r : ℕ;  hr : r < 2 * uM;  b : ¬r < 8  ⊢ (dt (W2 p r)) (W2 q r) = uPv p r q r
    · exact dvv h4 a b (e.not.1 a) b
omit h4 in
theorem d20 (p q) : dt (W2 p q) P0 = 0 := by rw [W2, dt_smul, dt_sum]; /-> ⊢ 2⁻¹ * ∑ p_1 ∈ range (2 * uM), (dt (W1 p q p_1)) ((al p_1) P0) = 0 -/ simp [al0]
omit h4 in
theorem d31 (x p q r) : dt (W3 x) (W1 p q r) = 0 := by rw [W3, dt_smul, dt_sum, sz fun y hy => by simp [al1 hy, d20], mul_zero]
omit h4 in
theorem dP (v) : dt PS v = dt P0 v + (∑ p ∈ range (2 * uM), dt (W3 p) (al p v)) / 4 := by
  rw [PS, map_add, LinearMap.add_apply, dt_smul, dt_sum, inv_mul_eq_div]
theorem d40 : dt PS P0 = 1 := by simp [dP, al0, d00 h4]
omit h4 in
theorem d42 (p q) : dt PS (W2 p q) = 0 := by rw [dP, dt_comm, d20, sz fun y hy => by rw [al2 hy, d31]]; /-> ⊢ 0 + 0 / 4 = 0 -/ simp
theorem d44 : dt PS PS = uN := by rw [dP, dt_comm, d40 h4, sc fun y hy => by rw [al4 hy, d33 h4 Iff.rfl], uN]

theorem rdm1 {p q} (hp : p < 2 * uM) (hq : q < 2 * uM) : dt (ann p PS) (ann q PS) = uga1 p q + if p < 8 ∧ p = q then uN / 2 else 0 := by
  have o {p : ℕ} (h : p < 8) : ann p = be p := (if_pos h).symm
  have v {p : ℕ} (h : ¬p < 8) : ann p = al p := (if_neg h).symm
  by_cases a : p < 8 <;> by_cases b : q < 8
  --> a : p < 8;  b : q < 8
  · rw [o a, o b, adj hp, al_be, map_sub, dt_smul', adj' hq, al4 hp, al4 hq, d44 h4, dt_comm, d33 h4 (by omega), uga1, dl]
    --> ⊢ (if p = q then 1 else 0) * uN - uP3 p q = (if p < 8 then (if p = q then uN / 2 else 0) - uP3 p q else uP3 p q) + if p < 8 ∧ p = q then uN / 2 else 0
    simp only [a, true_and, if_true]; /-> ⊢ … = … + if p = q then uN / 2 else 0 -/ split <;> ring
  --> a : p < 8;  b : ¬q < 8
  · rw [o a, v b, adj hp, al4 hq, al3 hp, d42]; /-> ⊢ 0 = uga1 p q + if p < 8 ∧ p = q then uN / 2 else 0 -/ simp [uga1, uP3, a, b, show p ≠ q by omega]
  --> a : ¬p < 8;  b : q < 8
  · rw [v a, o b, dt_comm, adj hq, al4 hp, al3 hq, d42]; simp [uga1, uP3, a, b]
  --> a : ¬p < 8;  b : ¬q < 8
  · rw [v a, v b, al4 hp, al4 hq, d33 h4 (by omega)]; /-> ⊢ uP3 p q = uga1 p q + if p < 8 ∧ p = q then uN / 2 else 0 -/ simp [uga1, a]

def GQ (p r q s : ℕ) : ℝ := uPv p r q s / 4 + (if p < 8 then if q < 8 then if r < 8 then if s < 8 then uPo p r q s else 0 else 0 else 0 else 0) / 4 -
  uT p r q s / 2 - uPm q r p s / 2 + uPm s r p q / 2 + (if p < 8 then dl p q * uga1 r s - dl p s * uga1 r q else 0) / 2
set_option maxHeartbeats 1000000 in
theorem rdm2 {p r q s} (hp : p < 2 * uM) (hr : r < 2 * uM) (hq : q < 2 * uM) (hs : s < 2 * uM) :
    dt (ann r (ann p PS)) (ann s (ann q PS)) = GQ p r q s + GQ r p s q + GQ q s p r + GQ s q r p := by
  have an (p : ℕ) : ann p = if p < 8 then be p else al p := by unfold al be; /-> ⊢ ann p = if p < 8 then if p < 8 then ann p else cre p else if p < 8 then cre p else ann p -/ split <;> rfl
  have z1 {i j a b : ℕ} (h : ¬i < 8 ∨ ¬j < 8 ∨ a < 8 ∨ b < 8) : uT i j a b = 0 := uT0 (by omega)
  have z2 {p r q s : ℕ} (h : p < 8 ∨ r < 8 ∨ q < 8 ∨ s < 8) : uPv p r q s = 0 := by rcases h with h | h | h | h <;> simp [uPv_eq, z1, h]
  have z3 {p r q s : ℕ} (h : ¬p < 8 ∨ r < 8 ∨ ¬q < 8 ∨ s < 8) : uPm p r q s = 0 := by rcases h with h | h | h | h <;> simp [uPm_eq, z1, h]
  have z4 {p q : ℕ} (h : ¬(p < 8 ↔ q < 8)) : dl p q = 0 := if_neg (by omega)
  have z5 {p q : ℕ} (h : ¬(p < 8 ↔ q < 8)) : uP3 p q = 0 := by unfold uP3; /-> ⊢ (if p < 8 then if q < 8 then (∑ r ∈ range (2 * uM), if r < 8 then uPo p r q r else uPm p r q r) / 3 else 0 else if q < 8 then 0 else (∑ r ∈ range (2 * uM), if r < 8 then uPm r p r q else uPv p r q r) / 3) = 0 -/ split_ifs <;> first | rfl | omega
  have ga (p q : ℕ) : uga1 p q = if p < 8 then dl p q * uN / 2 - uP3 p q else uP3 p q := by unfold uga1 dl; /-> ⊢ (if p < 8 then (if p = q then uN / 2 else 0) - uP3 p q else uP3 p q) = if p < 8 then (if p = q then 1 else 0) * uN / 2 - uP3 p q else uP3 p q -/ split_ifs <;> ring
  have s3 (p q : ℕ) : uP3 p q = uP3 q p := by
    by_cases e : p < 8 ↔ q < 8
    --> e : p < 8 ↔ q < 8
    · rw [← d33 h4 e, dt_comm, d33 h4 e.symm]
    --> e : ¬(p < 8 ↔ q < 8)
    · rw [z5 e, z5 (mt Iff.symm e)]
  have sv (p r q s : ℕ) : uPv p r q s = uPv q s p r ∧ uPv p r q s = uPv r p s q := by
    simp only [uPv_eq, uT2 _ _ p r, uT2 _ _ q s, neg_mul_neg, mul_comm (uT _ _ q s), and_self]
  have so (p r q s : ℕ) : uPo p r q s = uPo q s p r ∧ uPo p r q s = uPo r p s q := by
    simp only [uPo, uT1 p r, uT1 q s, neg_mul_neg, mul_comm (uT q s _ _), and_self]
  have sm (p r q s : ℕ) : uPm p r q s = uPm q s p r := by simp only [uPm_eq, mul_comm (uT q _ s _)]
  have w {p q : ℕ} (_ : p < 8) (_ : ¬q < 8) := W2a p q
  --> w : ∀ {p q : ℕ}, p < 8 → ¬q < 8 → W2 q p = -W2 p q
  have d13 (x p q r : ℕ) := (dt_comm _ _).trans (d31 x p q r)
  --> d13 : ∀ (x p q r : ℕ), (dt (W1 p q r)) (W3 x) = 0
  have d24 (p q : ℕ) := (dt_comm _ _).trans (d42 p q)
  --> d24 : ∀ (p q : ℕ), (dt (W2 p q)) PS = 0
  have d04 := (dt_comm _ _).trans (d40 h4)
  --> d04 : (dt P0) PS = 1
  by_cases a : p < 8 <;> by_cases b : r < 8 <;> by_cases c : q < 8 <;> by_cases d : s < 8 <;>
  · simp only [an, a, b, c, d, if_true, if_false, adj hp, adj hr]
    simp only [al_be, map_sub, map_smul, al4, al3, al2, al1, hp, hq, hr, hs, LinearMap.sub_apply, LinearMap.smul_apply, adj hp]
    try simp only [adj', al_be, map_sub, map_smul, al4, al3, al2, al1, hp, hq, hr, hs, LinearMap.sub_apply, LinearMap.smul_apply]
    simp only [adj', dt_smul, al4, al3, al2, al1, hp, hq, hr, hs, smul_eq_mul, GQ, ga, T, a, b, c, d, if_true, if_false, z1, z2, z3, z4, z5, w, dt_neg, LinearMap.map_neg (dt _),
      d13, d24, d04, d31, d42, d40 h4, d44 h4, d33 h4, dvv h4, doo h4, dov h4, not_false_eq_true, not_true_eq_false, or_true, true_or, iff_self, iff_true, iff_false]
    simp only [dl_comm q p, dl_comm s p, dl_comm q r, dl_comm s r, s3 q p, s3 s p, s3 q r, s3 s r, (sv q s p r).1, (sv s q r p).1, (sv r p s q).2,
      (so q s p r).1, (so s q r p).1, (so r p s q).2, sm q, sm s, uT1 p r, uT1 q s, uT2 _ _ p r, uT2 _ _ q s, add_zero, zero_div]
    try ring
end

def Su : Module.End ℝ CI.Vec := ∑ q ∈ range uM, cre (2 * q) * ann (2 * q + 1)
def mu (p : ℕ) : ℝ := if p / 2 < 4 then (if p % 2 = 0 then 0 else -1) else (if p % 2 = 0 then 1 else 0)
def fl (p : ℕ) : ℕ := 2 * (p / 2) + (1 - p % 2)
theorem sp2 {M : Type*} [AddCommMonoid M] (f : ℕ → M) : ∑ p ∈ range (2 * uM), f p = ∑ q ∈ range uM, (f (2 * q) + f (2 * q + 1)) := by
  generalize uM = n; induction n with
  --> ⊢ ∑ p ∈ range (2 * 0), f p = ∑ q ∈ range 0, (f (2 * q) + f (2 * q + 1))
  | zero => simp
  --> n : ℕ;  ih : ∑ p ∈ range (2 * n), f p = ∑ q ∈ range n, (f (2 * q) + f (2 * q + 1))
  --> ⊢ ∑ p ∈ range (2 * (n + 1)), f p = ∑ q ∈ range (n + 1), (f (2 * q) + f (2 * q + 1))
  | succ n ih => rw [Nat.mul_succ, sum_range_succ, sum_range_succ, ih, sum_range_succ, add_assoc]
theorem ne1 (p q : ℕ) : 2 * p + 1 ≠ 2 * q := by omega
theorem hf1 (p : ℕ) : (2 * p + 1) / 2 = p := by omega
theorem Su_sum (w : ℕ → CI.Vec) : Su (∑ p ∈ range (2 * uM), be p (w p)) = ∑ p ∈ range (2 * uM), be p (Su (w p) + mu p • w (fl p)) := by
  rw [map_sum, sp2, sp2]; pk0 p hp
  --> p : ℕ;  hp : p < uM
  --> ⊢ Su ((be (2 * p)) (w (2 * p))) + Su ((be (2 * p + 1)) (w (2 * p + 1))) = (be (2 * p)) (Su (w (2 * p)) + mu (2 * p) • w (fl (2 * p))) + (be (2 * p + 1)) (Su (w (2 * p + 1)) + mu (2 * p + 1) • w (fl (2 * p + 1)))
  by_cases e : p < 4
  --> e : p < 4
  · simp [be, mu, fl, hf1, e, show 2 * p < 8 by omega, show 2 * p + 1 < 8 by omega, Su, ann_cre, ne1, hp, ann_ann _ (2 * p), ann_ann _ (2 * p + 1)]; /-> ⊢ -∑ x ∈ range uM, (cre (2 * x)) ((ann (2 * p)) ((ann (2 * x + 1)) (w (2 * p)))) + -∑ x ∈ range uM, (cre (2 * x)) ((ann (2 * p + 1)) ((ann (2 * x + 1)) (w (2 * p + 1)))) = (ann (2 * p + 1)) (w (2 * p)) - ∑ x ∈ range uM, (cre (2 * x)) ((ann (2 * p)) ((ann (2 * x + 1)) (w (2 * p)))) + (-∑ x ∈ range uM, (cre (2 * x)) ((ann (2 * p + 1)) ((ann (2 * x + 1)) (w (2 * p + 1)))) + -(ann (2 * p + 1)) (w (2 * p))) -/ abel
  --> e : ¬p < 4
  · simp [be, mu, fl, hf1, e, show ¬2 * p < 8 by omega, show ¬2 * p + 1 < 8 by omega, Su, ann_cre, ne1, hp, cre_cre _ (2 * p), cre_cre _ (2 * p + 1), apply_ite (cre _), sum_add_distrib]; /-> ⊢ ∑ x ∈ range uM, (cre (2 * p)) ((cre (2 * x)) ((ann (2 * x + 1)) (w (2 * p)))) + ((cre (2 * p)) (w (2 * p + 1)) + ∑ x ∈ range uM, (cre (2 * p + 1)) ((cre (2 * x)) ((ann (2 * x + 1)) (w (2 * p + 1))))) = ∑ x ∈ range uM, (cre (2 * p)) ((cre (2 * x)) ((ann (2 * x + 1)) (w (2 * p)))) + (cre (2 * p)) (w (2 * p + 1)) + ∑ x ∈ range uM, (cre (2 * p + 1)) ((cre (2 * x)) ((ann (2 * x + 1)) (w (2 * p + 1)))) -/ abel
theorem Su_PS : Su PS = 0 := by
  have z : Su P0 = 0 := by
    rw [Su, LinearMap.sum_apply]; refine sz fun q _ => ?_
    --> q : ℕ;  x✝ : q < uM  ⊢ (cre (2 * q) * ann (2 * q + 1)) P0 = 0
    by_cases e : 2 * q + 1 < 8
    --> e : 2 * q + 1 < 8
    · simp [P0, ann_basis, cre_basis, e, show 2 * q < 8 by omega]
    --> e : ¬2 * q + 1 < 8
    · simp [P0, ann_basis, e]
  have k (i j a b : ℕ) : mu i * uT (fl i) j a b + mu j * uT i (fl j) a b + mu a * uT i j (fl a) b + mu b * uT i j a (fl b) = 0 := by
    have f1 (p : ℕ) : fl p / 2 = p / 2 := by unfold fl; /-> ⊢ (2 * (p / 2) + (1 - p % 2)) / 2 = p / 2 -/ omega
    have f2 (p : ℕ) : fl p % 2 = 1 - p % 2 := by unfold fl; /-> ⊢ (2 * (p / 2) + (1 - p % 2)) % 2 = 1 - p % 2 -/ omega
    simp only [uT, f1, f2, mu]
    by_cases e : i / 2 < 4 ∧ j / 2 < 4 ∧ ¬a / 2 < 4 ∧ ¬b / 2 < 4
    --> e : i / 2 < 4 ∧ j / 2 < 4 ∧ ¬a / 2 < 4 ∧ ¬b / 2 < 4  ⊢ (long)
    · simp only [e, if_true, if_false]
      rcases Nat.mod_two_eq_zero_or_one i with h1 | h1 <;> rcases Nat.mod_two_eq_zero_or_one j with h2 | h2 <;>
        rcases Nat.mod_two_eq_zero_or_one a with h3 | h3 <;> rcases Nat.mod_two_eq_zero_or_one b with h4 | h4 <;> rw [h1, h2, h3, h4] <;> simp <;> ring
    --> e : ¬(i / 2 < 4 ∧ j / 2 < 4 ∧ ¬a / 2 < 4 ∧ ¬b / 2 < 4)  ⊢ (long)
    · rw [show ut (i / 2) (j / 2) (a / 2) (b / 2) = 0 from if_neg (by omega), show ut (j / 2) (i / 2) (a / 2) (b / 2) = 0 from if_neg (by omega)]
      simp only [ite_self, sub_zero, mul_zero, add_zero]
  have s1 (p q r : ℕ) : Su (W1 p q r) + mu r • W1 p q (fl r) = -(mu p • W1 (fl p) q r + mu q • W1 p (fl q) r) := by
    rw [W1, Su_sum]; simp only [W1, smul_sum, ← sum_add_distrib, ← sum_neg_distrib]; pk0 s h
    --> s : ℕ;  h : s < 2 * uM
    --> ⊢ (be s) (Su (T p q r s • P0) + mu s • T p q r (fl s) • P0) + mu r • (be s) (T p q (fl r) s • P0) = -(mu p • (be s) (T (fl p) q r s • P0) + mu q • (be s) (T p (fl q) r s • P0))
    simp only [map_smul, z, map_add, map_zero, T]
    linear_combination (norm := module) (k p q r s - k p r q s + k p s q r + k q r p s - k q s p r + k r s p q) • be s P0
  have s2 (p q : ℕ) : Su (W2 p q) + mu q • W2 p (fl q) = -(mu p • W2 (fl p) q) := by
    rw [W2, map_smul, Su_sum]; simp only [s1]; simp only [W2, map_neg, map_add, map_smul, sum_neg_distrib, sum_add_distrib, ← smul_sum]; /-> ⊢ 2⁻¹ • -(mu p • ∑ x ∈ range (2 * uM), (be x) (W1 (fl p) q x) + mu q • ∑ x ∈ range (2 * uM), (be x) (W1 p (fl q) x)) + mu q • 2⁻¹ • ∑ x ∈ range (2 * uM), (be x) (W1 p (fl q) x) = -(mu p • 2⁻¹ • ∑ x ∈ range (2 * uM), (be x) (W1 (fl p) q x)) -/ module
  have s3 (p : ℕ) : Su (W3 p) + mu p • W3 (fl p) = 0 := by
    rw [W3, map_smul, Su_sum]; simp only [s2]; simp only [W3, map_neg, map_smul, sum_neg_distrib, ← smul_sum]; /-> ⊢ 3⁻¹ • -(mu p • ∑ x ∈ range (2 * uM), (be x) (W2 (fl p) x)) + mu p • 3⁻¹ • ∑ x ∈ range (2 * uM), (be x) (W2 (fl p) x) = 0 -/ module
  rw [PS, map_add, map_smul, Su_sum]; simp only [s3]; /-> ⊢ Su P0 + 4⁻¹ • ∑ x ∈ range (2 * uM), (be x) 0 = 0 -/ simp [z]

theorem PS_mem (h4 : 4 ≤ uM) : PS ∈ sector (2 * uM) (· % 2) 4 4 := by
  have m0 : P0 ∈ sector (2 * uM) (· % 2) 4 4 := basis_mem ⟨range_subset_range.2 (by omega), by decide⟩
  have bb (p q : ℕ) (v : CI.Vec) : be p (be q v) = -be q (be p v) := by
    unfold be; split_ifs
    --> h✝¹ : p < 8;  h✝ : q < 8  ⊢ (ann p) ((ann q) v) = -(ann q) ((ann p) v)
    · exact ann_ann ..
    --> h✝¹ : p < 8;  h✝ : ¬q < 8  ⊢ (ann p) ((cre q) v) = -(cre q) ((ann p) v)
    · rw [ann_cre, if_neg (by omega), zero_sub]
    --> h✝¹ : ¬p < 8;  h✝ : q < 8  ⊢ (cre p) ((ann q) v) = -(ann q) ((cre p) v)
    · rw [ann_cre, if_neg (by omega)]; /-> ⊢ (cre p) ((ann q) v) = -(0 - (cre p) ((ann q) v)) -/ simp
    --> h✝¹ : ¬p < 8;  h✝ : ¬q < 8  ⊢ (cre p) ((cre q) v) = -(cre q) ((cre p) v)
    · exact cre_cre ..
  have k (i j : ℕ) {a b : ℕ} (ha : a ∈ range (2 * uM)) (hb : b ∈ range (2 * uM)) : uT i j a b • be i (be j (be a (be b P0))) ∈ sector (2 * uM) (· % 2) 4 4 := by
    by_cases e : i < 8 ∧ j < 8 ∧ 8 ≤ a ∧ 8 ≤ b
    swap; /-> e : ¬(i < 8 ∧ j < 8 ∧ 8 ≤ a ∧ 8 ≤ b) -/ · simp [uT0 e]
    --> e : i < 8 ∧ j < 8 ∧ 8 ≤ a ∧ 8 ≤ b
    have ex {i a : ℕ} (ha : a ∈ range (2 * uM)) (x : i < 8) (y : 8 ≤ a) (z : i % 2 = a % 2) {v} (hv : v ∈ sector (2 * uM) (· % 2) 4 4) : be i (be a v) ∈ sector (2 * uM) (· % 2) 4 4 := by
      rw [bb, be, be, if_neg (by omega), if_pos x]; /-> ⊢ -(cre a) ((ann i) v) ∈ sector (2 * uM) (fun x => x % 2) 4 4 -/ exact neg_mem (excite_mem hv (mem_range.1 ha) z.symm)
    by_cases x : i % 2 = a % 2 ∧ j % 2 = b % 2
    --> x : i % 2 = a % 2 ∧ j % 2 = b % 2
    · rw [bb j a, map_neg]; /-> ⊢ uT i j a b • -(be i) ((be a) ((be j) ((be b) P0))) ∈ sector (2 * uM) (fun x => x % 2) 4 4 -/ exact Submodule.smul_mem _ _ (neg_mem (ex ha e.1 e.2.2.1 x.1 (ex hb e.2.1 e.2.2.2 x.2 m0)))
    --> x : ¬(i % 2 = a % 2 ∧ j % 2 = b % 2)
    by_cases y : j % 2 = a % 2 ∧ i % 2 = b % 2
    --> y : j % 2 = a % 2 ∧ i % 2 = b % 2
    · rw [bb i j, bb i a, map_neg, neg_neg]; /-> ⊢ uT i j a b • (be j) ((be a) ((be i) ((be b) P0))) ∈ sector (2 * uM) (fun x => x % 2) 4 4 -/ exact Submodule.smul_mem _ _ (ex ha e.2.1 e.2.2.1 y.1 (ex hb e.1 e.2.2.2 y.2 m0))
    --> y : ¬(j % 2 = a % 2 ∧ i % 2 = b % 2)
    · simp [uT, x, y]
  simp only [PS, W3, W2, W1, map_smul, map_sum]
  --> ⊢ P0 + 4⁻¹ • ∑ x ∈ range (2 * uM), 3⁻¹ • ∑ x_1 ∈ range (2 * uM), 2⁻¹ • ∑ x_2 ∈ range (2 * uM), ∑ x_3 ∈ range (2 * uM), T x x_1 x_2 x_3 • (be x) ((be x_1) ((be x_2) ((be x_3) P0))) ∈ …
  refine add_mem m0 (Submodule.smul_mem _ _ (sum_mem fun p hp => Submodule.smul_mem _ _ (sum_mem fun q hq => Submodule.smul_mem _ _ (sum_mem fun r hr => sum_mem fun s hs => ?_))))
  --> p : ℕ;  hp : p ∈ range (2 * uM);  q : ℕ;  hq : q ∈ range (2 * uM);  r : ℕ;  hr : r ∈ range (2 * uM)
  --> s : ℕ;  hs : s ∈ range (2 * uM)
  --> ⊢ T p q r s • (be p) ((be q) ((be r) ((be s) P0))) ∈ sector (2 * uM) (fun x => x % 2) 4 4
  have := add_mem (add_mem (add_mem (add_mem (add_mem (k p q hr hs) (k p r hq hs)) (k p s hq hr)) (k q r hp hs)) (k q s hp hr)) (k r s hp hq)
  --> this : uT p q r s • (be p) ((be q) ((be r) ((be s) P0))) + uT p r q s • (be p) ((be r) ((be q) ((be s) P0))) + uT p s q r • (be p) ((be s) ((be q) ((be r) P0))) + uT q r p s • (be q) ((be r) ((be p) ((be s) P0))) + uT q s p r • (be q) ((be s) ((be p) ((be r) P0))) + uT r s p q • (be r) ((be s) ((be p) ((be q) P0))) ∈ sector (2 * uM) (fun x => x % 2) 4 4
  simp only [bb q p, bb r p, bb s p, bb r q, bb s q, bb s r, map_neg, neg_neg] at this
  --> this : … + uT p r q s • -(be p) ((be q) ((be r) ((be s) P0))) + uT p s q r • (be p) ((be q) ((be r) ((be s) P0))) + uT q r p s • (be p) ((be q) ((be r) ((be s) P0))) + uT q s p r • -(be p) ((be q) ((be r) ((be s) P0))) + uT r s p q • (be p) ((be q) ((be r) ((be s) P0))) ∈ …
  convert this using 1; rw [T]; /-> ⊢ (uT p q r s - uT p r q s + uT p s q r + uT q r p s - uT q s p r + uT r s p q) • … = uT p q r s • (be p) ((be q) ((be r) ((be s) P0))) + uT p r q s • -(be p) ((be q) ((be r) ((be s) P0))) + uT p s q r • (be p) ((be q) ((be r) ((be s) P0))) + uT q r p s • (be p) ((be q) ((be r) ((be s) P0))) + uT q s p r • -(be p) ((be q) ((be r) ((be s) P0))) + uT r s p q • (be p) ((be q) ((be r) ((be s) P0))) -/ module

def Fd (f : ℕ → ℝ) : Module.End ℝ CI.Vec := ∑ p ∈ range (2 * uM), f p • cre p
def chain : {n : ℕ} → (Fin n → ℕ → ℝ) → CI.Vec
  | 0, _ => basis ∅
  | _ + 1, f => Fd (f 0) (chain fun i => f i.succ)
theorem dot_chain {n} (f : Fin n → ℕ → ℝ) {e : Fin n → ℕ} (he : ∀ i, e i < 2 * uM) : dt (chain f) (ket e) = (Matrix.of fun i k => f i (e k)).det := by
  induction n with
  --> f : Fin 0 → ℕ → ℝ;  e : Fin 0 → ℕ;  he : ∀ (i : Fin 0), e i < 2 * uM
  | zero => rw [chain, dt, dot_basis (empty_subset _)]; /-> ⊢ ket e ∅ = (Matrix.of fun i k => f i (e k)).det -/ simp [ket, basis]
  | succ n ih =>
    --> ih : ∀ (f : Fin n → ℕ → ℝ) {e : Fin n → ℕ}, (∀ (i : Fin n), e i < 2 * uM) → (dt (chain f)) (ket e) = (Matrix.of fun i k => f i (e k)).det
    --> f : Fin (n + 1) → ℕ → ℝ;  e : Fin (n + 1) → ℕ;  he : ∀ (i : Fin (n + 1)), e i < 2 * uM
    rw [chain, Fd, Matrix.det_succ_row_zero, LinearMap.sum_apply, map_sum, LinearMap.sum_apply,
      sc fun p hp => by rw [LinearMap.smul_apply, dt_smul, dt, dot_cre hp, ann_ket, map_sum, mul_sum], sum_comm]
    --> ⊢ ∑ y, ∑ x ∈ range (2 * uM), f 0 x * ((dot (2 * uM)) (chain fun i => f i.succ)) (if x = e y then (-1) ^ ↑y • ket (e ∘ y.succAbove) else 0) = ∑ j, (-1) ^ ↑j * Matrix.of (fun i k => f i (e k)) 0 j * ((Matrix.of fun i k => f i (e k)).submatrix Fin.succ j.succAbove).det
    refine sum_congr rfl fun k _ => ?_
    --> k : Fin (n + 1);  x✝ : k ∈ univ
    --> ⊢ ∑ x ∈ range (2 * uM), f 0 x * … (if x = e k then (-1) ^ ↑k • ket (e ∘ k.succAbove) else 0) = (-1) ^ ↑k * Matrix.of (fun i k => f i (e k)) 0 k * (… Fin.succ k.succAbove).det
    rw [sum_eq_single_of_mem (e k) (mem_range.2 (he k)) fun p _ ne => by simp [ne], if_pos rfl, ← dt, dt_smul', ih _ (e := e ∘ k.succAbove) fun i => he _, mul_left_comm]
    --> ⊢ (-1) ^ ↑k * (f 0 (e k) * (Matrix.of fun i k_1 => f i.succ ((e ∘ k.succAbove) k_1)).det) = …
    exact (mul_assoc ..).symm
end CID

def UB : GB := ⟨unS, unF, uM, unG, usa, usc, usl, ufs, ufl, upf, uga, ugd⟩
theorem ueri_eq : ueri = UB.eri := rfl
def uphi : ℕ → Orbital := combine uM UB.chi uU
def upsi : Config 8 → ℝ := wave 8 4 (2 * uM) (· % 2) (fun p => uphi (p / 2)) CID.PS
open CID
theorem upsi_spin (h4 : 4 ≤ uM) : PureSpin 4 upsi := by
  let f (s : ℕ) (y : Space) (p : ℕ) := if p % 2 = s then uphi (p / 2) y else 0
  have w (x : Config 8) : upsi x = dt (chain fun i : Fin 8 => f (if i.val < 4 then 0 else 1) (x i)) PS / √(Slater.count 8 4) := by
    conv_rhs => rw [← sum_ket (N := 8) (PS_mem h4) rfl]
    --> ⊢ upsi x = … (∑ A, (PS ↑A * ket ⋯.choose ↑A) • ket ⋯.choose) / √(Slater.count 8 4)
    rw [upsi, wave, map_sum, sum_div]; refine sum_congr rfl fun A _ => ?_
    --> A : Listed 8 4 (2 * uM) fun x => x % 2;  x✝ : A ∈ univ
    --> ⊢ PS ↑A * ket ⋯.choose ↑A * slater 4 (fun i => uphi (⋯.choose i / 2)) x = … ((PS ↑A * ket ⋯.choose ↑A) • ket ⋯.choose) / √(Slater.count 8 4)
    obtain ⟨⟨a, b⟩, -⟩ := A.2.choose_spec
    --> a : ∀ (i : Fin 8), ⋯.choose i < 2 * uM
    --> b : ∀ (i : Fin 8), (fun x => x % 2) (⋯.choose i) = if ↑i < 4 then 0 else 1
    rw [dt_smul', dot_chain _ a, slater, mul_div_assoc]; congr 3; ext i k
    --> i k : Fin 8
    --> ⊢ Matrix.of (fun i k => sameSpin 4 i k * uphi (⋯.choose k / 2) (x i)) i k = Matrix.of (fun i k => f (if ↑i < 4 then 0 else 1) (x i) (⋯.choose k)) i k
    simp only at b
    --> b : ∀ (i : Fin 8), ⋯.choose i % 2 = if ↑i < 4 then 0 else 1
    simp only [Matrix.of_apply, f, b, sameSpin]; /-> ⊢ (if ↑i < 4 ↔ ↑k < 4 then 1 else 0) * uphi (⋯.choose k / 2) (x i) = if (if ↑k < 4 then 0 else 1) = if ↑i < 4 then 0 else 1 then uphi (⋯.choose k / 2) (x i) else 0 -/ by_cases x : i.val < 4 <;> by_cases y : k.val < 4 <;> simp [x, y]
  let Sd : Module.End ℝ CI.Vec := ∑ q ∈ range uM, cre (2 * q + 1) * ann (2 * q)
  have z (v : CI.Vec) : dt (Sd v) PS = 0 := by
    rw [← (dt v).map_zero, ← Su_PS]; simp only [Sd, Su, LinearMap.sum_apply, map_sum]; pk0 q hq
    --> q : ℕ;  hq : q < uM
    --> ⊢ (dt ((cre (2 * q + 1) * ann (2 * q)) v)) PS = (dt v) ((cre (2 * q) * ann (2 * q + 1)) PS)
    simp only [Module.End.mul_apply, dt]; /-> ⊢ ((dot (2 * uM)) ((cre (2 * q + 1)) ((ann (2 * q)) v))) PS = ((dot (2 * uM)) v) ((cre (2 * q)) ((ann (2 * q + 1)) PS)) -/ rw [dot_cre (by omega), dot_comm, ← dot_cre (by omega), dot_comm]
  have F0 (y : Space) : Fd (f 0 y) = ∑ q ∈ range uM, uphi q y • cre (2 * q) := by simp [Fd, sp2, f]
  have F1 (y : Space) : Fd (f 1 y) = ∑ q ∈ range uM, uphi q y • cre (2 * q + 1) := by simp [Fd, sp2, f, hf1]
  have c0 (y : Space) (v : CI.Vec) : Sd (Fd (f 0 y) v) = Fd (f 0 y) (Sd v) + Fd (f 1 y) v := by
    simp only [F0, F1, LinearMap.sum_apply, map_sum, ← sum_add_distrib, LinearMap.smul_apply, map_smul, ← smul_add]; refine sc fun p hp => congrArg _ ?_
    --> p : ℕ;  hp : p < uM  ⊢ Sd ((cre (2 * p)) v) = (cre (2 * p)) (Sd v) + (cre (2 * p + 1)) v
    simp [Sd, ann_cre, hp, cre_cre _ (2 * p), apply_ite (cre _), sum_add_distrib]; /-> ⊢ (cre (2 * p + 1)) v + ∑ x ∈ range uM, (cre (2 * p)) ((cre (2 * x + 1)) ((ann (2 * x)) v)) = ∑ x ∈ range uM, (cre (2 * p)) ((cre (2 * x + 1)) ((ann (2 * x)) v)) + (cre (2 * p + 1)) v -/ abel
  have c1 (y : Space) (v : CI.Vec) : Sd (Fd (f 1 y) v) = Fd (f 1 y) (Sd v) := by
    simp only [F1, LinearMap.sum_apply, map_sum, LinearMap.smul_apply, map_smul]; refine sc fun p hp => congrArg _ ?_
    --> p : ℕ;  hp : p < uM  ⊢ Sd ((cre (2 * p + 1)) v) = (cre (2 * p + 1)) (Sd v)
    simp [Sd, ann_cre, (ne1 _ _).symm, cre_cre _ (2 * p + 1)]
  have c2 : Sd (basis ∅) = 0 := by simp [Sd, ann_basis]
  have ac (g k : ℕ → ℝ) (v : CI.Vec) : Fd g (Fd k v) = -Fd k (Fd g v) := by
    simp only [Fd, LinearMap.sum_apply, LinearMap.smul_apply]; simp only [map_sum, map_smul, smul_sum, ← sum_neg_distrib]; pk1 p h; pk0 q h
    --> p : ℕ;  h✝ : p < 2 * uM;  q : ℕ;  h : q < 2 * uM
    --> ⊢ g q • k p • (cre q) ((cre p) v) = -(k p • g q • (cre p) ((cre q) v))
    rw [cre_cre]; /-> ⊢ g q • k p • -(cre p) ((cre q) v) = -(k p • g q • (cre p) ((cre q) v)) -/ module
  clear_value f Sd
  intro j hj x
  --> j : Fin 8;  hj : 4 ≤ ↑j;  x : Fin 8 → Space  ⊢ upsi x = ∑ i with ↑i < 4, upsi (x ∘ ⇑(Equiv.swap i j))
  have ac (s t : ℕ) (i k : Fin 8) (v : CI.Vec) (_ : k < i) := ac (f s (x i)) (f t (x k)) v
  --> ac : ∀ (s t : ℕ) (i k : Fin 8) (v : Vec), k < i → (Fd (f s (x i))) ((Fd (f t (x k))) v) = -(Fd (f t (x k))) ((Fd (f s (x i))) v)
  have := z (chain fun i : Fin 8 => f (if i.val < 4 ∨ i = j then 0 else 1) (x i))
  --> this : (dt (Sd (chain fun i => f (if ↑i < 4 ∨ i = j then 0 else 1) (x i)))) PS = 0
  rw [show ({i : Fin 8 | i.val < 4} : Finset _) = {0, 1, 2, 3} by decide]
  --> ⊢ upsi x = ∑ i ∈ {0, 1, 2, 3}, upsi (x ∘ ⇑(Equiv.swap i j))
  simp only [w, ← sum_div]; congr 1
  --> ⊢ (dt (chain fun i => f (if ↑i < 4 then 0 else 1) (x i))) PS = ∑ i ∈ {0, 1, 2, 3}, (dt (chain fun i_1 => f (if ↑i_1 < 4 then 0 else 1) ((x ∘ ⇑(Equiv.swap i j)) i_1))) PS
  obtain rfl | rfl | rfl | rfl : j = 4 ∨ j = 5 ∨ j = 6 ∨ j = 7 := by omega
  --> ⊢ … = ∑ i ∈ {0, 1, 2, 3}, (dt (chain fun i_1 => f (if ↑i_1 < 4 then 0 else 1) ((x ∘ ⇑(Equiv.swap i 4)) i_1))) PS
  all_goals
    simp [chain, c0, c1, c2] at this
    simp [chain, Equiv.swap_apply_def, ac]
    linarith

section
variable (hr : Rad.Facts) (h : Up.Facts)
include h
theorem UB_good : UB.Good := h.1
theorem uchi {i} (hi : i < uM) : Trial (UB.chi i) := GB.trial (UB_good h) hi
theorem uphi_orb : Orbitals uM uphi :=
  orbitals_of_gramSchmidt (fun _ hp => uchi h hp) uS uC0 uW (fun i hi j hj => by
    --> ⊢ ∫ (y : Space), UB.chi i y * UB.chi j y = uS i j
    rw [GB.chi, GB.chi, gto_overlap (add_pos (GB.pos (UB_good h) hi) (GB.pos (UB_good h) hj)), uS, prod_range]
    --> ⊢ ∏ k, qm_overlap (UB.sa (UB.fs (UB.pf i 0))) ((ctr (UB.sc (UB.fs (UB.pf i 0)))).ofLp k) (UB.fl (UB.pf i ↑k)) (UB.sa (UB.fs (UB.pf j 0))) ((ctr (UB.sc (UB.fs (UB.pf j 0)))).ofLp k) (UB.fl (UB.pf j ↑k)) = ∏ i_1, uS1 (↑i_1) (upf i ↑i_1) (upf j ↑i_1)
    exact prod_congr rfl fun k _ => by rw [uS1, (h.1.2.2.1 i hi k k.2).2, (h.1.2.2.1 j hj k k.2).2, ctr_apply, ctr_apply]; /-> k : Fin 3;  x✝ : k ∈ univ  ⊢ qm_overlap (UB.sa (UB.fs (UB.pf i 0))) (ncX (UB.sc (UB.fs (UB.pf i 0))) ↑k) (UB.fl (UB.pf i ↑k)) (UB.sa (UB.fs (UB.pf j 0))) (ncX (UB.sc (UB.fs (UB.pf j 0))) ↑k) (UB.fl (UB.pf j ↑k)) = qm_overlap (usa (ufs (upf i 0))) (ncX (usc (ufs (upf i 0))) ↑k) (ufl (upf i ↑k)) (usa (ufs (upf j 0))) (ncX (usc (ufs (upf j 0))) ↑k) (ufl (upf j ↑k)) -/ rfl)
    (fun j _ i hi => by rw [uW, if_pos hi]; rfl) (fun i p => by rw [uU]; rfl) h.2.1.1
def uv (y : Space) : ℝ := ∑ C ∈ range 3, -uk * ncZ C * (1 / ‖y - ctr C‖)
theorem uh0_eq {i j} (hi : i < uM) (hj : j < uM) : form₁ uv (UB.chi i) (UB.chi j) = uh0 i j := by
  have p := add_pos (GB.pos (UB_good h) hi) (GB.pos (UB_good h) hj)
  --> p : 0 < UB.sa (UB.fs (UB.pf i 0)) + UB.sa (UB.fs (UB.pf j 0))
  have ti := uchi h hi; have tj := uchi h hj
  --> ti : Trial (UB.chi i);  tj : Trial (UB.chi j)
  rw [form₁_eq (by unfold uv; fun_prop) ti tj, uh0, sum_range]; refine congrArg₂ _ (sum_congr rfl fun k _ => ?_) ?_
  --> k : Fin 3;  x✝ : k ∈ univ
  --> ⊢ (∫ (x : Space), pd (unit k) (UB.chi i) x * pd (unit k) (UB.chi j) x) / 2 = (∏ l ∈ range 3, if l = ↑k then uD1 l (upf i l) (upf j l) else uS1 l (upf i l) (upf j l)) / 2
  · rw [GB.chi, GB.chi, gto_slopes p, prod_range]; congr 1
    refine prod_congr rfl fun l _ => ?_
    --> l : Fin 3;  x✝ : l ∈ univ  ⊢ (long)
    simp only [uS1, uD1, (h.1.2.2.1 i hi l l.2).2, (h.1.2.2.1 j hj l l.2).2, ctr_apply, Fin.ext_iff]; rfl
  --> ⊢ ∫ (x : Space), uv x * (UB.chi i x * UB.chi j x) = ∑ C ∈ range 3, -uk * ncZ C * uV (usa (ufs (upf i 0))) (usc (ufs (upf i 0))) i (usa (ufs (upf j 0))) (usc (ufs (upf j 0))) j C
  refine (Calculus.integral_sum_mul _ _ fun C _ => by fun_prop).trans (sc fun C _ => congrArg _ ?_)
  --> C : ℕ;  x✝ : C < 3  ⊢ ∫ (x : Space), 1 / ‖x - ctr C‖ * (UB.chi i x * UB.chi j x) = …
  rw [GB.chi, GB.chi, gto_coulomb p]
  simp only [hermiteSum, hermiteCoulomb_eq, productCentre, PiLp.sub_apply, ctr_apply]; rfl

include hr
set_option maxHeartbeats 1000000 in
theorem upper (neg : uE 0 < 0) : Trial upsi ∧ (molecule 8 4 nuclei).energy upsi < Eup * ∫ x, upsi x ^ 2 := by
  obtain ⟨-, h4, nG, same⟩ := h.2.1
  --> h4 : 4 ≤ uM;  nG : unG = pn 11;  same : ∀ m < unG, uga m = pa 11 m ∧ ugd m = pdc 11 m
  have G := UB_good h
  --> G : UB.Good
  have so : CI.SpinOrbitals (2 * uM) (· % 2) fun p => uphi (p / 2) := .interleave (φ := fun _ => uphi) fun _ _ => uphi_orb h
  have tr : Trial upsi := trial_wave so
  refine ⟨tr, ?_⟩
  --> ⊢ (molecule 8 4 nuclei).energy upsi < Eup * ∫ (x : Config 8), upsi x ^ 2
  have ε := pyd_pos hr (w := 3) (by omega)
  --> ε : 0 < pyd 3
  have k0 : 0 < uk := by unfold uk; /-> ⊢ 0 < 1 / (1 + 64 * pyd 3) -/ positivity
  have sk {n : ℕ} (i j : Fin n) : Slow fun x : Config n => UB.ker (x i - x j) := slow_gs G.2.2.2 (by fun_prop)
  let S : Particles 8 := ⟨fun _ => 1, fun x => uk * nuclearRepulsion nuclei + ∑ i, uv (x i) + ∑ i, ∑ j ∈ Iio i, uk * UB.ker (x i - x j), Pauli 4⟩
  have wv : Weight uv := by unfold uv; /-> ⊢ Weight fun y => ∑ C ∈ range 3, -uk * ncZ C * (1 / ‖y - ctr C‖) -/ fun_prop
  have E := elements_form (S := S) (c := uk * nuclearRepulsion nuclei) (v := uv) (w := fun y z => uk * UB.ker (y - z)) (fun _ => rfl)
    ⟨fun _ => rfl, fun y z => by simp only [GB.ker, norm_sub_rev], wv, fun n i j => ((sk i j).const_mul _).weight⟩
  --> E : Elements (form S) (uk * nuclearRepulsion nuclei) (form₁ uv) fun ρ σ => ∫ (y : Space) (z : Space), ρ y * σ z * (uk * UB.ker (y - z))
  have le : uk * (molecule 8 4 nuclei).energy upsi ≤ form S upsi upsi := by
    have wS : Weight S.potential := ((Weight.const _).add (.sum _ fun i _ => wv.comp (.apply i))).add (.sum _ fun i _ => .sum _ fun j _ => ((sk i j).const_mul _).weight)
    have wM := (regular_molecule 8 4 nuclei).weight
    --> wM : Weight (molecule 8 4 nuclei).potential
    have wH (i j : Fin 8) : Weight fun x : Config 8 => 1 / ‖x i - x j‖ ^ 2 := by fun_prop
    have I {V : Config 8 → ℝ} (hV : Weight V) := Energy.integrable hV tr
    --> I : ∀ {V : Config 8 → ℝ}, Weight V → Integrable (fun x => V x * upsi x ^ 2) volume
    have a : ∫ x, uk * ((molecule 8 4 nuclei).potential x * upsi x ^ 2) ≤ ∫ x, (S.potential x * upsi x ^ 2 + uk * pyd 3 * ∑ i, ∑ j ∈ Iio i, 1 / ‖x i - x j‖ ^ 2 * upsi x ^ 2) := by
      refine integral_mono_ae ((I wM).const_mul _) ((I wS).add ((integrable_finsetSum _ fun i _ => integrable_finsetSum _ fun j _ => I (wH i j)).const_mul _)) ?_
      --> ⊢ (fun x => …) ≤ᵐ[volume] fun x => …
      filter_upwards [ae_distinct] with x hx
      --> x : Fin 8 → Space;  hx : ∀ (i j : Fin 8), i ≠ j → x i ≠ x j
      --> ⊢ uk * ((molecule 8 4 nuclei).potential x * upsi x ^ 2) ≤ S.potential x * upsi x ^ 2 + uk * pyd 3 * ∑ i, ∑ j < i, 1 / ‖x i - x j‖ ^ 2 * upsi x ^ 2
      have a := sum_le_sum fun i (_ : i ∈ univ) => sum_le_sum fun j (hj : j ∈ Iio i) => above hr (w := 3) (by omega) (norm_sub_pos_iff.2 (hx i j (mem_Iio.1 hj).ne'))
      --> a : ∑ i, ∑ i_1 < i, 1 / ‖x i - x i_1‖ ≤ ∑ i, ∑ i_1 < i, (pyd 3 * (1 / ‖x i - x i_1‖ ^ 2) + GG (8 + 3) (‖x i - x i_1‖ ^ 2))
      have b (y : Space) : GG (8 + 3) (‖y‖ ^ 2) = UB.ker y := by
        change gs (pn 11) _ _ _ = gs unG ugd uga _
        --> ⊢ gs (pn 11) (pdc (8 + 3)) (pa (8 + 3)) (‖y‖ ^ 2) = gs unG ugd uga (‖y‖ ^ 2)
        rw [← nG]; /-> ⊢ gs unG (pdc (8 + 3)) (pa (8 + 3)) (‖y‖ ^ 2) = gs unG ugd uga (‖y‖ ^ 2) -/ exact sc fun m hm => by rw [(same m hm).1, (same m hm).2]
      have c (y : Space) : uv y = -uk * (nuclei.map fun n => n.1 / ‖y - n.2‖).sum := by
        rw [nuclei_eq, sum_nucleiOf, mul_sum]; pk0 C h; rw [ctr]; /-> C : ℕ;  h : C < 3  ⊢ -uk * ncZ C * (1 / ‖y - !₂[ncX C 0, ncX C 1, ncX C 2]‖) = -uk * ((ncZ C, !₂[ncX C 0, ncX C 1, ncX C 2]).1 / ‖y - (ncZ C, !₂[ncX C 0, ncX C 1, ncX C 2]).2‖) -/ ring
      simp only [b, sum_add_distrib, ← mul_sum] at a
      --> a : ∑ i, ∑ i_1 < i, 1 / ‖x i - x i_1‖ ≤ pyd 3 * ∑ i, ∑ i_1 < i, 1 / ‖x i - x i_1‖ ^ 2 + ∑ x_1, ∑ x_2 < x_1, UB.ker (x x_1 - x x_2)
      simp only [S, molecule, coulomb, c, sum_sub_distrib, ← mul_sum, ← sum_mul]
      --> ⊢ uk * ((∑ x_1, ∑ j < x_1, 1 / ‖x x_1 - x j‖ - ∑ x_1, (List.map (fun n => n.1 / ‖x x_1 - n.2‖) nuclei).sum + nuclearRepulsion nuclei) * upsi x ^ 2) ≤ (uk * nuclearRepulsion nuclei + -uk * ∑ x_1, (List.map (fun n => n.1 / ‖x x_1 - n.2‖) nuclei).sum + uk * ∑ i, ∑ i_1 < i, UB.ker (x i - x i_1)) * upsi x ^ 2 + uk * pyd 3 * ((∑ i, ∑ i_1 < i, 1 / ‖x i - x i_1‖ ^ 2) * upsi x ^ 2)
      linarith [mul_le_mul_of_nonneg_left a (mul_nonneg k0.le (sq_nonneg (upsi x)))]
    rw [integral_const_mul, integral_add (I wS) ((integrable_finsetSum _ fun i _ => integrable_finsetSum _ fun j _ => I (wH i j)).const_mul _), integral_const_mul,
      integral_finsetSum _ fun i _ => integrable_finsetSum _ fun j _ => I (wH i j)] at a
    --> a : uk * ∫ (a : Fin 8 → Space), (molecule 8 4 nuclei).potential a * upsi a ^ 2 ≤ (∫ (a : Config 8), S.potential a * upsi a ^ 2) + uk * pyd 3 * ∑ i, ∫ (a : Config 8), ∑ i_1 < i, 1 / ‖a i - a i_1‖ ^ 2 * upsi a ^ 2
    have b : ∑ i, ∫ x, ∑ j ∈ Iio i, 1 / ‖x i - x j‖ ^ 2 * upsi x ^ 2 ≤ ∑ i, (8 : ℕ) • (4 * ∫ x, gradSqOf i upsi x) := sum_le_sum fun i _ => by
      --> i : Fin 8;  x✝ : i ∈ univ
      --> ⊢ ∫ (x : Config 8), ∑ j < i, 1 / ‖x i - x j‖ ^ 2 * upsi x ^ 2 ≤ 8 • (4 * ∫ (x : Config 8), gradSqOf i upsi x)
      rw [integral_finsetSum _ fun j _ => I (wH i j)]
      --> ⊢ ∑ i_1 < i, ∫ (a : Config 8), 1 / ‖a i - a i_1‖ ^ 2 * upsi a ^ 2 ≤ …
      refine (sum_le_card_nsmul _ _ _ fun j hj => ?_).trans (nsmul_le_nsmul_left (mul_nonneg zero_le_four (Energy.gradient_nonneg i upsi)) (by simp))
      --> j : Fin 8;  hj : j ∈ Iio i
      --> ⊢ ∫ (a : Config 8), 1 / ‖a i - a j‖ ^ 2 * upsi a ^ 2 ≤ 4 * ∫ (x : Config 8), gradSqOf i upsi x
      obtain ⟨F, hF⟩ := tr.exists_approximates
      --> F : ℕ → Config 8 → ℝ;  hF : Approximates F upsi
      exact le_of_tendsto_of_tendsto' (hF.value.sq.integral_mul (wH i j)) ((hF.gradSqOf i).integral.const_mul 4) fun n => hardy_pair (hF.test n) (mem_Iio.1 hj).ne'
    rw [form_self, energy_eq wM tr, energy_eq wS tr]
    --> ⊢ uk * (∑ i, (∫ (x : Config 8), gradSqOf i upsi x) / (2 * (molecule 8 4 nuclei).mass i) + ∫ (x : Fin 8 → Space), (molecule 8 4 nuclei).potential x * upsi x ^ 2) ≤ ∑ i, (∫ (x : Config 8), gradSqOf i upsi x) / (2 * S.mass i) + ∫ (x : Fin 8 → Space), S.potential x * upsi x ^ 2
    simp only [show ∀ i, S.mass i = 1 from fun _ => rfl, show ∀ i, (molecule 8 4 nuclei).mass i = 1 from fun _ => rfl, ← sum_div, nsmul_eq_mul, ← mul_sum] at b ⊢
    --> b : … ≤ ↑8 * (4 * ∑ i, ∫ (x : Config 8), gradSqOf i upsi x)
    --> ⊢ uk * ((∑ i, ∫ (x : Config 8), gradSqOf i upsi x) / (2 * 1) + …) ≤ (∑ i, ∫ (x : Config 8), gradSqOf i upsi x) / (2 * 1) + …
    have c : uk * (1 + 64 * pyd 3) = 1 := one_div_mul_cancel (by positivity)
    push_cast at b
    --> b : ∑ i, ∫ (x : Config 8), ∑ j < i, 1 / ‖x i - x j‖ ^ 2 * upsi x ^ 2 ≤ 8 * (4 * ∑ i, ∫ (x : Config 8), gradSqOf i upsi x)
    linarith [mul_le_mul_of_nonneg_left b (mul_pos k0 ε).le, congrArg (· * ∑ i, ∫ x, gradSqOf i upsi x) c]
  refine lt_of_mul_lt_mul_left (le.trans_lt ?_) k0.le
  --> ⊢ form S upsi upsi < uk * (Eup * ∫ (x : Config 8), upsi x ^ 2)
  simp only [sq]; rw [upsi, overlap_wave so rfl (PS_mem h4) (PS_mem h4), element_wave E so rfl (PS_mem h4) (PS_mem h4)]
  --> ⊢ element (2 * uM) (fun x => x % 2) (uk * nuclearRepulsion nuclei) (fun p q => form₁ uv (uphi (p / 2)) (uphi (q / 2))) (fun p q r s => ∫ (y : Space) (z : Space), (uphi (p / 2) * uphi (q / 2)) y * (uphi (r / 2) * uphi (s / 2)) z * (uk * UB.ker (y - z))) PS PS < uk * (Eup * ((dot (2 * uM)) PS) PS)
  let gs (p q r s : ℕ) := ∫ y, ∫ z, uphi p y * uphi q y * (uphi r z * uphi s z) * UB.ker (y - z)
  let g (p q r s : ℕ) := if p % 2 = q % 2 ∧ r % 2 = s % 2 then gs (p / 2) (q / 2) (r / 2) (s / 2) else 0
  have sc' (a b c d : Orbital) : (∫ y, ∫ z, (a * b) y * (c * d) z * (uk * UB.ker (y - z))) = uk * ∫ y, ∫ z, a y * b y * (c z * d z) * UB.ker (y - z) := by
    simp only [Pi.mul_apply, mul_left_comm _ uk, integral_const_mul]
  have et {a b c d : ℕ} (ha : a < uM) (hb : b < uM) (hc : c < uM) (hd : d < uM) :
      uet (upk a b) (upk c d) = ∫ y, ∫ z, UB.chi a y * UB.chi b y * (UB.chi c z * UB.chi d z) * UB.ker (y - z) := by
    have e {a b c d : ℕ} (ha : a < uM) (hb : b < uM) (hc : c < uM) (hd : d < uM) : uer a b c d = _ :=
      (ite_eq_right_iff.2 fun o => (GB.eri_odd G ha hb hc hd o).symm).trans (GB.eri_eq G ha hb hc hd).symm
    --> e : ∀ {a b c d : ℕ}, a < uM → b < uM → c < uM → d < uM → uer a b c d = ∫ (x : Space) (y : Space), UB.chi a x * UB.chi b x * (UB.chi c y * UB.chi d y) * UB.ker (x - y)
    rw [uet, upk, upk]
    --> ⊢ uer (pu uM (pk uM a b)) (pv uM (pk uM a b)) (pu uM (pk uM c d)) (pv uM (pk uM c d)) = …
    rcases (pk_spec ha hb).2 with x | x <;> rcases (pk_spec hc hd).2 with y | y <;> rw [x.1, x.2, y.1, y.2, e ‹_› ‹_› ‹_› ‹_›] <;>
      (congr 1; funext y; congr 1; funext z; ring)
  have es {a b c d : ℕ} (ha : a < uM) (hb : b < uM) (hc : c < uM) (hd : d < uM) : uet (upk a b) (upk c d) = uet (upk c d) (upk a b) := by
    rw [et ha hb hc hd, et hc hd ha hb, integral_integral_swap]
    --> ⊢ ∫ (y : Space) (x : Space), UB.chi a x * UB.chi b x * (UB.chi c y * UB.chi d y) * UB.ker (x - y) = ∫ (y : Space) (z : Space), UB.chi c y * UB.chi d y * (UB.chi a z * UB.chi b z) * UB.ker (y - z)
    · congr 1; funext y; congr 1; funext z; simp only [GB.ker, norm_sub_rev y]; /-> y z : Space  ⊢ UB.chi a z * UB.chi b z * (UB.chi c y * UB.chi d y) * Ry.gs UB.nG UB.gd UB.ga (‖z - y‖ ^ 2) = … * Ry.gs UB.nG UB.gd UB.ga (‖z - y‖ ^ 2) -/ ring
    --> ⊢ Integrable (Function.uncurry fun y z => UB.chi a y * UB.chi b y * (UB.chi c z * UB.chi d z) * UB.ker (y - z)) (volume.prod volume)
    have wk : Slow UB.ker := slow_gs G.2.2.2 continuous_id
    exact (HermiteGaussian.integrable_pair wk.weight ((uchi h ha).rapid.mul_slow (uchi h hb).slow) ((uchi h hc).rapid.mul_slow (uchi h hd).slow)).congr (.of_forall fun _ => mul_comm _ _)
  have ge (p q r s : ℕ) : gs p q r s = ∑ a ∈ range uM, ∑ b ∈ range uM, ∑ c ∈ range uM, ∑ d ∈ range uM, uU p a * uU q b * uet (upk a b) (upk c d) * (uU r c * uU s d) := by
    have := E.two_combine (U := uU) (V := uU) (fun _ hp => uchi h hp) p q r s
    simp only [sc'] at this
    refine mul_left_cancel₀ k0.ne' (this.trans ?_)
    --> ⊢ ∑ x ∈ range uM, ∑ x_1 ∈ range uM, ∑ x_2 ∈ range uM, ∑ x_3 ∈ range uM, uU p x * uU q x_1 * (uk * ∫ (y : Space) (z : Space), UB.chi x y * UB.chi x_1 y * (UB.chi x_2 z * UB.chi x_3 z) * UB.ker (y - z)) * (uU r x_2 * uU s x_3) = uk * …
    simp only [mul_sum]; pk0 a ha; pk0 b hb; pk0 c hc; pk0 d hd; rw [et ha hb hc hd]; /-> a : ℕ;  ha : a < uM;  b : ℕ;  hb : b < uM;  c : ℕ;  hc : c < uM;  d : ℕ;  hd : d < uM  ⊢ uU p a * uU q b * (uk * ∫ (y : Space) (z : Space), UB.chi a y * UB.chi b y * (UB.chi c z * UB.chi d z) * UB.ker (y - z)) * (uU r c * uU s d) = uk * ((uU p a * uU q b * ∫ (y : Space) (z : Space), UB.chi a y * UB.chi b y * (UB.chi c z * UB.chi d z) * UB.ker (y - z)) * (uU r c * uU s d)) -/ ring
  have g1 (p q r s : ℕ) : gs p q r s = gs r s p q := by rw [ge, ge]; pk2 a ha; pk2 b hb; pk0 c hc; pk0 d hd; rw [es ha hb hc hd]; /-> a : ℕ;  ha : a < uM;  b : ℕ;  hb : b < uM;  c : ℕ;  hc : c < uM;  d : ℕ;  hd : d < uM  ⊢ uU p c * uU q d * uet (upk c d) (upk a b) * (uU r a * uU s b) = uU r a * uU s b * uet (upk c d) (upk a b) * (uU p c * uU q d) -/ ring
  have g2 (p q r s : ℕ) : gs p q r s = gs q p r s := by simp only [gs, mul_comm (uphi p _)]
  have hh (p q : ℕ) : form₁ uv (uphi p) (uphi q) = uh p q := by
    refine (E.one_combine (fun _ hp => uchi h hp) p q).trans ?_
    --> ⊢ ∑ p_1 ∈ range uM, ∑ q_1 ∈ range uM, uU p p_1 * form₁ uv (UB.chi p_1) (UB.chi q_1) * uU q q_1 = uh p q
    simp only [uh, uh1, mul_sum]; pk0 a ha; pk0 b hb; /-> a : ℕ;  ha : a < uM;  b : ℕ;  hb : b < uM  ⊢ uU p a * form₁ uv (UB.chi a) (UB.chi b) * uU q b = uU p a * (uh0 a b * uU q b) -/ rw [uh0_eq h ha hb, mul_assoc]
  have gJ (p q r s : ℕ) : uJ p q r s = g p q r s := by
    refine if_congr Iff.rfl (Eq.symm ?_) rfl
    --> ⊢ gs (p / 2) (q / 2) (r / 2) (s / 2) = uK 2 (p / 2) (q / 2) (r / 2) (s / 2)
    rw [g1, ge]; simp only [uK, uZ1, uZ, uH, Nat.reduceEqDiff, if_false, mul_sum]; pk0 a h; pk0 b h; pk0 c h; pk0 d h; /-> a : ℕ;  h✝² : a < uM;  b : ℕ;  h✝¹ : b < uM;  c : ℕ;  h✝ : c < uM;  d : ℕ;  h : d < uM  ⊢ uU (r / 2) a * uU (s / 2) b * uet (upk a b) (upk c d) * (uU (p / 2) c * uU (q / 2) d) = uU (r / 2) a * (uU (s / 2) b * (uU (p / 2) c * (uet (upk a b) (upk c d) * uU (q / 2) d))) -/ ring
  have gX (p q r s : ℕ) : uX p q r s = g p q r s := by
    refine if_congr Iff.rfl (Eq.symm ?_) rfl
    --> ⊢ gs (p / 2) (q / 2) (r / 2) (s / 2) = uK 1 (p / 2) (s / 2) (q / 2) (r / 2)
    rw [g2, ge]; simp only [uK, uZ1, uZ, uH, one_ne_zero, if_true, if_false, mul_sum]; pk0 a h; pk1 c h; pk0 b h; pk0 d h; /-> a : ℕ;  h✝² : a < uM;  c : ℕ;  h✝¹ : c < uM;  b : ℕ;  h✝ : b < uM;  d : ℕ;  h : d < uM  ⊢ uU (q / 2) a * uU (p / 2) b * uet (upk a b) (upk c d) * (uU (r / 2) c * uU (s / 2) d) = uU (q / 2) a * (uU (r / 2) c * (uU (p / 2) b * (uet (upk a b) (upk c d) * uU (s / 2) d))) -/ ring
  have gK (i j p r : ℕ) : uK 0 i j p r = ∑ q ∈ range uM, ∑ s ∈ range uM, gs p q r s * ut i j q s := by
    simp only [uK, uZ1, uZ, uZr_eq, uD, uDh, if_true, mul_sum, ge, sum_mul]; pk4 q h; pk4 s h; pk0 a h; pk1 b h; pk0 c h; pk0 d h; /-> q : ℕ;  h✝⁴ : q < uM;  s : ℕ;  h✝³ : s < uM;  a : ℕ;  h✝² : a < uM;  b : ℕ;  h✝¹ : b < uM;  c : ℕ;  h✝ : c < uM;  d : ℕ;  h : d < uM  ⊢ uU p a * (uU r c * (uet (upk a b) (upk c d) * (uU q b * (ut i j q s * uU s d)))) = uU p a * uU q b * uet (upk a b) (upk c d) * (uU r c * uU s d) * ut i j q s -/ ring
  have gL (i j p r : ℕ) : uL i j p r = ∑ q ∈ range (2 * uM), ∑ s ∈ range (2 * uM), g p q r s * uT i j q s := by
    have e (f : ℕ → ℝ) (p : ℕ) : ∑ q ∈ range (2 * uM), (if p % 2 = q % 2 then f q else 0) = ∑ q ∈ range uM, f (2 * q + p % 2) := by
      rw [sp2]; pk0 q h; /-> q : ℕ;  h : q < uM  ⊢ ((if p % 2 = 2 * q % 2 then f (2 * q) else 0) + if p % 2 = (2 * q + 1) % 2 then f (2 * q + 1) else 0) = f (2 * q + p % 2) -/ rcases Nat.mod_two_eq_zero_or_one p with e | e <;> simp [e]
    simp only [g, ite_and, ite_mul, zero_mul, sum_ite_irrel, sum_const_zero, e]
    --> ⊢ uL i j p r = ∑ q ∈ range uM, ∑ q_1 ∈ range uM, gs (p / 2) ((2 * q + p % 2) / 2) (r / 2) ((2 * q_1 + r % 2) / 2) * uT i j (2 * q + p % 2) (2 * q_1 + r % 2)
    simp only [uT, dv' (Nat.mod_lt _ two_pos), md' (Nat.mod_lt _ two_pos), mul_sub, sum_sub_distrib, mul_ite, mul_zero, sum_ite_irrel, sum_const_zero, uL, gK]
  have el : CI.element (2 * uM) (· % 2) (uk * nuclearRepulsion nuclei) (fun p q => uh (p / 2) (q / 2)) (fun p q r s => uk * gs (p / 2) (q / 2) (r / 2) (s / 2)) PS PS = uE 0 + uk * (Eup * uN) := by
    have ga (p q r s : ℕ) : g p q r s = g r s p q := if_congr and_comm (g1 ..) rfl
    have gb (p q r s : ℕ) : g p q r s = g q p s r := if_congr (by omega) (by rw [g2, g1, g2, g1]) rfl
    have gc (p q r s : ℕ) : (if p % 2 = q % 2 ∧ r % 2 = s % 2 then uk * gs (p / 2) (q / 2) (r / 2) (s / 2) else 0) = uk * g p q r s := by simp only [g, mul_ite, mul_zero]
    have gd (p q r s : ℕ) (t : ℝ) : (if p % 2 = s % 2 ∧ r % 2 = q % 2 ∨ p % 2 = q % 2 ∧ r % 2 = s % 2 then (g p s r q - g p q r s) * t else 0) = g p s r q * t - g p q r s * t := by
      split_ifs with e; ring; simp only [g, if_neg (not_or.1 e).1, if_neg (not_or.1 e).2]; /-> e : ¬(p % 2 = s % 2 ∧ r % 2 = q % 2 ∨ p % 2 = q % 2 ∧ r % 2 = s % 2)  ⊢ 0 = 0 * t - 0 * t -/ ring
    clear_value g
    let SS (f : ℕ → ℕ → ℕ → ℕ → ℝ) := ∑ p ∈ range (2 * uM), ∑ q ∈ range (2 * uM), ∑ r ∈ range (2 * uM), ∑ s ∈ range (2 * uM), g p q r s * f p r q s
    have sa (f : ℕ → ℕ → ℕ → ℕ → ℝ) : SS (fun p r q s => f r p s q) = SS f := by simp only [SS]; pk2 p h; pk2 q h; pk0 r h; pk0 s h; /-> p : ℕ;  h✝² : p < 2 * uM;  q : ℕ;  h✝¹ : q < 2 * uM;  r : ℕ;  h✝ : r < 2 * uM;  s : ℕ;  h : s < 2 * uM  ⊢ g r s p q * f p r q s = g p q r s * f p r q s -/ rw [ga]
    have sb (f : ℕ → ℕ → ℕ → ℕ → ℝ) : SS (fun p r q s => f q s p r) = SS f := by simp only [SS]; pk1 p h; pk0 q h; pk1 r h; pk0 s h; /-> p : ℕ;  h✝² : p < 2 * uM;  q : ℕ;  h✝¹ : q < 2 * uM;  r : ℕ;  h✝ : r < 2 * uM;  s : ℕ;  h : s < 2 * uM  ⊢ g q p s r * f p r q s = g p q r s * f p r q s -/ rw [gb]
    have s4 : SS (fun p r q s => dt (ann r (ann p PS)) (ann s (ann q PS))) = 4 * SS GQ := by
      trans SS GQ + SS (fun p r q s => GQ r p s q) + SS (fun p r q s => GQ q s p r) + SS fun p r q s => GQ s q r p
      --> ⊢ … = ((SS GQ + SS fun p r q s => GQ r p s q) + SS fun p r q s => GQ q s p r) + SS fun p r q s => GQ s q r p
      · simp only [SS, ← sum_add_distrib]; pk0 p hp; pk0 q hq; pk0 r hr; pk0 s hs; rw [rdm2 h4 hp hr hq hs]; /-> p : ℕ;  hp : p < 2 * uM;  q : ℕ;  hq : q < 2 * uM;  r : ℕ;  hr : r < 2 * uM;  s : ℕ;  hs : s < 2 * uM  ⊢ g p q r s * (GQ p r q s + GQ r p s q + GQ q s p r + GQ s q r p) = g p q r s * GQ p r q s + g p q r s * GQ r p s q + g p q r s * GQ q s p r + g p q r s * GQ s q r p -/ ring
      --> ⊢ (((SS GQ + SS fun p r q s => GQ r p s q) + SS fun p r q s => GQ q s p r) + SS fun p r q s => GQ s q r p) = 4 * SS GQ
      · rw [sa GQ, sb GQ, sb fun p r q s => GQ r p s q, sa GQ]; /-> ⊢ SS GQ + SS GQ + SS GQ + SS GQ = 4 * SS GQ -/ ring
    have l8 : 8 ≤ 2 * uM := by omega
    have t1 : SS uPv = (∑ x ∈ range 8, ∑ y ∈ range 8, ∑ p ∈ range (2 * uM), ∑ r ∈ range (2 * uM), uT x y p r * uL x y p r) / 2 := by
      simp only [SS, uPv_eq, gL, sum_div, mul_sum]; pk4 x h; pk4 y h; pk0 p h; pk1 r h; pk0 q h; pk0 s h; /-> x : ℕ;  h✝⁴ : x < 8;  y : ℕ;  h✝³ : y < 8;  p : ℕ;  h✝² : p < 2 * uM;  r : ℕ;  h✝¹ : r < 2 * uM;  q : ℕ;  h✝ : q < 2 * uM;  s : ℕ;  h : s < 2 * uM  ⊢ g p q r s * (uT x y p r * uT x y q s / 2) = uT x y p r * (g p q r s * uT x y q s) / 2 -/ ring
    have t2 : SS uT = ∑ p ∈ range 8, ∑ r ∈ range 8, uL p r p r := by
      rw [← scut l8]; pk0 p h; rw [sum_comm, ← scut l8]; split_ifs
      --> p : ℕ;  h : p < 2 * uM;  h✝ : p < 8
      --> ⊢ ∑ y ∈ range (2 * uM), ∑ x ∈ range (2 * uM), ∑ s ∈ range (2 * uM), g p x y s * uT p y x s = ∑ i ∈ range (2 * uM), if i < 8 then uL p i p i else 0
      · pk0 r h; split_ifs; rw [gL]; /-> r : ℕ;  h : r < 2 * uM;  h✝ : ¬r < 8  ⊢ ∑ x ∈ range (2 * uM), ∑ s ∈ range (2 * uM), g p x r s * uT p r x s = 0 -/ exact sz fun _ _ => sz fun _ _ => by rw [uT0 (by omega), mul_zero]
      --> p : ℕ;  h : p < 2 * uM;  h✝ : ¬p < 8
      --> ⊢ ∑ y ∈ range (2 * uM), ∑ x ∈ range (2 * uM), ∑ s ∈ range (2 * uM), g p x y s * uT p y x s = 0
      · exact sz fun _ _ => sz fun _ _ => sz fun _ _ => by rw [uT0 (by omega), mul_zero]
    have t3 (f : ℕ → ℕ → ℕ → ℕ → ℝ) : ∑ p ∈ range (2 * uM), ∑ q ∈ range (2 * uM), ∑ r ∈ range (2 * uM), ∑ s ∈ range (2 * uM), f p q r s * uPm q r p s =
        ∑ p ∈ range 8, ∑ q ∈ range 8, ∑ r ∈ range (2 * uM), ∑ s ∈ range (2 * uM), f p q r s * uPm q r p s := by
      rw [scut' l8]
      swap; /-> ⊢ ∀ i < 2 * uM, 8 ≤ i → ∑ q ∈ range (2 * uM), ∑ r ∈ range (2 * uM), ∑ s ∈ range (2 * uM), f i q r s * uPm q r i s = 0 -/ · exact fun p _ hp => sz fun _ _ => sz fun _ _ => sz fun _ _ => mul_eq_zero_of_right _ ((uPm_eq ..).trans <| sz fun _ _ => sz fun _ _ => mul_eq_zero_of_right _ (uT0 (by omega)))
      --> ⊢ ∑ i ∈ range 8, ∑ q ∈ range (2 * uM), ∑ r ∈ range (2 * uM), ∑ s ∈ range (2 * uM), f i q r s * uPm q r i s = …
      exact sc fun p _ => scut' l8 fun q _ hq => sz fun _ _ => sz fun _ _ => mul_eq_zero_of_right _ ((uPm_eq ..).trans <| sz fun _ _ => sz fun _ _ => mul_eq_zero_of_left (uT0 (by omega)) _)
    have t4 : SS (fun p r q s => uPm s r p q) = _ := Eq.trans (by simp only [SS]; pk0 p h; pk2 q h; pk1 r h; pk0 s h; rfl) (t3 fun p q r s => g p s r q)
    --> t4 : (SS fun p r q s => uPm s r p q) = ∑ p ∈ range 8, ∑ q ∈ range 8, ∑ r ∈ range (2 * uM), ∑ s ∈ range (2 * uM), g p s r q * uPm q r p s
    have t5 : SS (fun p r q s => if p < 8 then dl p q * uga1 r s - dl p s * uga1 r q else 0) =
        ∑ p ∈ range 8, ∑ r ∈ range (2 * uM), ∑ s ∈ range (2 * uM), (g p p r s - g p s r p) * uga1 r s := by
      simp only [SS, mul_ite, mul_zero, sum_ite_irrel, sum_const_zero, scut l8]; pk0 p hp
      --> p : ℕ;  hp : p < 8
      --> ⊢ ∑ x ∈ range (2 * uM), ∑ x_1 ∈ range (2 * uM), ∑ x_2 ∈ range (2 * uM), g p x x_1 x_2 * (dl p x * uga1 x_1 x_2 - dl p x_2 * uga1 x_1 x) = …
      simp only [mul_sub, sub_mul, sum_sub_distrib, mul_left_comm _ (dl _ _), ← mul_sum, sdl1 (hp.trans_le l8)]; /-> ⊢ ∑ i ∈ range (2 * uM), ∑ i_1 ∈ range (2 * uM), g p p i i_1 * uga1 i i_1 - ∑ x ∈ range (2 * uM), ∑ x_1 ∈ range (2 * uM), g p x x_1 p * uga1 x_1 x = ∑ x ∈ range (2 * uM), ∑ x_1 ∈ range (2 * uM), g p p x x_1 * uga1 x x_1 - ∑ x ∈ range (2 * uM), ∑ x_1 ∈ range (2 * uM), g p x_1 x p * uga1 x x_1 -/ exact congrArg _ sum_comm
    have t6 : SS (fun p r q s => if p < 8 then if q < 8 then if r < 8 then if s < 8 then uPo p r q s else 0 else 0 else 0 else 0) =
        ∑ p ∈ range 8, ∑ q ∈ range 8, ∑ r ∈ range 8, ∑ s ∈ range 8, g p q r s * uPo p r q s := by
      simp only [SS, mul_ite, mul_zero, sum_ite_irrel, sum_const_zero, scut l8]
    have t3 := t3 g
    --> t3 : ∑ p ∈ range (2 * uM), ∑ q ∈ range (2 * uM), ∑ r ∈ range (2 * uM), ∑ s ∈ range (2 * uM), g p q r s * uPm q r p s = ∑ p ∈ range 8, ∑ q ∈ range 8, ∑ r ∈ range (2 * uM), ∑ s ∈ range (2 * uM), g p q r s * uPm q r p s
    simp only [SS, GQ, mul_add, mul_sub, ← mul_div_assoc, sum_add_distrib, sum_sub_distrib, ← sum_div] at s4
    simp only [SS] at t1 t2 t4 t5 t6
    --> t1 : ∑ p ∈ range (2 * uM), ∑ q ∈ range (2 * uM), ∑ r ∈ range (2 * uM), ∑ s ∈ range (2 * uM), g p q r s * uPv p r q s = …
    --> t2 : ∑ p ∈ range (2 * uM), ∑ q ∈ range (2 * uM), ∑ r ∈ range (2 * uM), ∑ s ∈ range (2 * uM), g p q r s * uT p r q s = …
    --> t4 : ∑ x ∈ range (2 * uM), ∑ x_1 ∈ range (2 * uM), ∑ x_2 ∈ range (2 * uM), ∑ x_3 ∈ range (2 * uM), g x x_1 x_2 x_3 * uPm x_3 x_2 x x_1 = …
    --> t5 : (∑ x ∈ range (2 * uM), ∑ x_1 ∈ range (2 * uM), ∑ x_2 ∈ range (2 * uM), ∑ x_3 ∈ range (2 * uM), g x x_1 x_2 x_3 * if x < 8 then dl x x_1 * uga1 x_2 x_3 - dl x x_3 * uga1 x_2 x_1 else 0) = …
    --> t6 : (∑ x ∈ range (2 * uM), ∑ x_1 ∈ range (2 * uM), ∑ x_2 ∈ range (2 * uM), ∑ x_3 ∈ range (2 * uM), g x x_1 x_2 x_3 * if x < 8 then if x_1 < 8 then if x_2 < 8 then if x_3 < 8 then uPo x x_2 x_1 x_3 else 0 else 0 else 0 else 0) = …
    rw [t1, t2, t3, t4, t5, t6] at s4
    rw [CI.element, uE, ← nuclearRepulsion_nucleiOf, ← nuclei_eq, ← dt, d44 h4]
    simp only [gc, mul_assoc uk, ← mul_sum _ _ uk, s4, gJ, gX, gd, sum_sub_distrib]
    rw [sc (n := 2 * uM) fun p hp => sc fun q (hq : q < 2 * uM) => congrArg ((if p % 2 = q % 2 then uh (p / 2) (q / 2) else 0) * ·) (rdm1 h4 hp hq)]; ring
  simp only [sc', hh]; rw [el, ← dt, d44 h4]; /-> ⊢ uE 0 + uk * (Eup * uN) < uk * (Eup * uN) -/ linarith
end
end Ry
end
end

-- Module UpW
def UpW.Facts : Prop :=
  (((Numerics.«uEAll» (0 : ℕ))) < (0 : ℝ)) ∧
  True
section
theorem uEAll_eq : Numerics.uEAll 0 = Numerics.uE 0 := by
  delta Numerics.uEAll
  extract_lets +onlyGivenNames -merge x; have h : x = Numerics.uR := rfl; clear_value x; subst h
  extract_lets +onlyGivenNames -merge x; have h : x = Numerics.uI0 := rfl; clear_value x; subst h
  extract_lets +onlyGivenNames -merge x; have h : x = Numerics.uI1 := rfl; clear_value x; subst h
  extract_lets +onlyGivenNames -merge x; have h : x = Numerics.uI := rfl; clear_value x; subst h
  extract_lets +onlyGivenNames -merge x; have h : x = Numerics.uI3 := rfl; clear_value x; subst h
  extract_lets +onlyGivenNames -merge x; have h : x = Numerics.ueri := rfl; clear_value x; subst h
  extract_lets +onlyGivenNames -merge x; have h : x = Numerics.uer := rfl; clear_value x; subst h
  extract_lets +onlyGivenNames -merge x; have h : x = Numerics.uet := rfl; clear_value x; subst h
  extract_lets +onlyGivenNames -merge x; have h : x = Numerics.uDh := rfl; clear_value x; subst h
  extract_lets +onlyGivenNames -merge x; have h : x = Numerics.uD := rfl; clear_value x; subst h
  extract_lets +onlyGivenNames -merge x; have h : x = Numerics.uH := rfl; clear_value x; subst h
  extract_lets +onlyGivenNames -merge x; have h : x = Numerics.uDz := rfl; clear_value x; subst h
  extract_lets +onlyGivenNames -merge x; have h : x = Numerics.uez := rfl; clear_value x; subst h
  extract_lets +onlyGivenNames -merge x; have h : x = Numerics.uZr := rfl; clear_value x; subst h
  extract_lets +onlyGivenNames -merge x; have h : x = Numerics.uZ := rfl; clear_value x; subst h
  extract_lets +onlyGivenNames -merge x; have h : x = Numerics.uZ1 := rfl; clear_value x; subst h
  extract_lets +onlyGivenNames -merge x; have h : x = Numerics.uK := rfl; clear_value x; subst h
  extract_lets +onlyGivenNames -merge x; have h : x = Numerics.uL := rfl; clear_value x; subst h
  extract_lets +onlyGivenNames -merge x; have h : x = Numerics.uJ := rfl; clear_value x; subst h
  extract_lets +onlyGivenNames -merge x; have h : x = Numerics.uX := rfl; clear_value x; subst h
  extract_lets +onlyGivenNames -merge x; have h : x = Numerics.uE := rfl; clear_value x; subst h
  --> ⊢ Numerics.uE 0 = Numerics.uE 0
  rfl
end

-- Module Cone
def Cone.Facts : Prop :=
  (∀ «v» : ℕ, «v» < (9 : ℕ) → (((Numerics.«ccl» «v») < (4 : ℕ)) ∧ (∀ «d» : ℕ, «d» < (Numerics.«mC») → (∀ «c» : ℕ, «c» < (Numerics.«mC») → (∀ «L» : ℕ, «L» < (73 : ℕ) → (((0 : ℕ) < (Numerics.«F2» «v» «d» «c» «L»)) ∧ ((Numerics.«F2» «v» «d» «c» «L») = (Numerics.«F2» «v» «c» … (the rest restates the numerics in Lean)
section
set_option maxHeartbeats 200000
set_option maxRecDepth 600
noncomputable section
namespace Ry
open Finset QM Numerics

def sp (X : ℕ → ℝ) (s : ℕ) (a : ℕ) : ℝ := X (2 * a + s)
def KF (L : ℕ) (X Y : ℕ → ℝ) : ℝ := ∑ j ∈ range 8192, X j * ∑ t ∈ range 2, ev Y (dG j L t)
theorem ev_g1' (X t s) : ev X (g1 t s) = ev (sp X t) s := ev_g1 X t s
theorem s8192 (f : ℕ → ℝ) : ∑ j ∈ range 8192, f j = ∑ s ∈ range 2, ∑ a ∈ range 4096, f (2 * a + s) := by
  rw [show 8192 = 4096 * 2 by norm_num, smul', sum_comm]
theorem KF_eq (L X Y) : KF L X Y = ∑ s ∈ range 2, ∑ t ∈ range 2, ip (sp X s) fun a => ev Y (dG (2 * a + s) L t) := by
  rw [KF, s8192]; refine sc fun s _ => ?_
  --> s : ℕ;  x✝ : s < 2  ⊢ ∑ a ∈ range 4096, X (2 * a + s) * ∑ t ∈ range 2, ev Y (dG (2 * a + s) L t) = …
  simp only [ip, mul_sum]; /-> ⊢ ∑ x ∈ range 4096, ∑ i ∈ range 2, X (2 * x + s) * ev Y (dG (2 * x + s) L i) = ∑ t ∈ range 2, ∑ x ∈ range 4096, sp X s x * ev Y (dG (2 * x + s) L t) -/ exact sum_comm
theorem KF_id (X Y) : KF 72 X Y = ∑ s ∈ range 2, ip (sp X s) (sp Y s) := by
  rw [KF_eq]; refine sc fun s hs => ?_
  --> s : ℕ;  hs : s < 2
  --> ⊢ (∑ t ∈ range 2, ip (sp X s) fun a => ev Y (dG (2 * a + s) 72 t)) = ip (sp X s) (sp Y s)
  simp only [dG, dv' hs, md' hs, s2]; simp [ev_g1', ip]
theorem KF_d (F : OccF) {p q} (hp : p < 6) (hq : q < 6) (X Y) : KF (6 * p + q) X Y =
    ∑ s ∈ range 2, ∑ t ∈ range 2, ip (op (p + 6 * t) 0 (sp X s)) (op (q + 6 * t) 0 (sp Y s)) := by
  rw [KF_eq]; refine sc fun s hs => sc fun t ht => ?_
  --> s : ℕ;  hs : s < 2;  t : ℕ;  ht : t < 2
  --> ⊢ (ip (sp X s) fun a => ev Y (dG (2 * a + s) (6 * p + q) t)) = …
  simp only [dG, dv' hs, md' hs, dv' hq, md' hq, show 6 * p + q < 36 by omega, if_true, ev_g1', ev_act, ev_zero]
  --> ⊢ (ip (sp X s) fun a => op (p + 6 * t) 1 (op (q + 6 * t) 0 (sp Y s)) a) = …
  exact F.adj (by omega) _ _
theorem KF_x (F : OccF) {p q} (hp : p < 6) (hq : q < 6) (X Y) : KF (36 + (6 * p + q)) X Y =
    ∑ s ∈ range 2, ∑ t ∈ range 2, -ip (op (p + 6 * t) 0 (sp X s)) (op (q + 6 * s) 0 (sp Y t)) := by
  rw [KF_eq]; refine sc fun s hs => sc fun t ht => ?_
  --> s : ℕ;  hs : s < 2;  t : ℕ;  ht : t < 2
  --> ⊢ (ip (sp X s) fun a => ev Y (dG (2 * a + s) (36 + (6 * p + q)) t)) = …
  simp only [dG, dv' hs, md' hs, show ¬36 + (6 * p + q) < 36 by omega, show 36 + (6 * p + q) < 72 by omega,
    show (36 + (6 * p + q)) % 6 = q by omega, show (36 + (6 * p + q)) / 6 - 6 = p by omega, if_true, if_false, ev_g1', ev_act, ev_one]
  --> ⊢ (ip (sp X s) fun a => -op (p + 6 * t) 1 (op (q + 6 * s) 0 (sp Y t)) a) = …
  rw [← F.adj (by omega)]; /-> ⊢ … = -ip (sp X s) (op (p + 6 * t) 1 (op (q + 6 * s) 0 (sp Y t))) -/ simp only [ip, mul_neg, sum_neg_distrib]
theorem s73 (f : ℕ → ℝ) : ∑ L ∈ range 73, f L =
    ∑ p ∈ range 6, ∑ q ∈ range 6, (f (6 * p + q) + f (36 + (6 * p + q))) + f 72 := by
  rw [sum_range_succ, show 72 = 6 * 6 + 6 * 6 from rfl, sum_range_add, smul', smul']; /-> ⊢ ∑ i ∈ range 6, ∑ j ∈ range 6, f (6 * i + j) + ∑ i ∈ range 6, ∑ j ∈ range 6, f (6 * 6 + (6 * i + j)) + f (6 * 6 + 6 * 6) = … + f (6 * 6 + 6 * 6) -/ simp only [sum_add_distrib]
theorem KF_tr (F : OccF) {L} (hL : L < 73) (X Y) : KF (trL L) Y X = KF L X Y := by
  obtain rfl | ⟨p, hp, q, hq, rfl | rfl⟩ : L = 72 ∨ ∃ p < 6, ∃ q < 6, L = 6 * p + q ∨ L = 36 + (6 * p + q) := by
    by_cases h : L = 72; /-> h : L = 72 -/ exact .inl h
    --> h : ¬L = 72
    exact .inr ⟨L % 36 / 6, by omega, L % 6, by omega, by omega⟩
  --> ⊢ KF (trL 72) Y X = KF 72 X Y
  · simp only [show trL 72 = 72 by simp [trL], KF_id, ip_comm]
  --> ⊢ KF (trL (6 * p + q)) Y X = KF (6 * p + q) X Y
  · rw [show trL (6 * p + q) = 6 * q + p by unfold trL; omega, KF_d F hp hq, KF_d F hq hp]; /-> ⊢ ∑ s ∈ range 2, ∑ t ∈ range 2, ip (op (q + 6 * t) 0 (sp Y s)) (op (p + 6 * t) 0 (sp X s)) = ∑ s ∈ range 2, ∑ t ∈ range 2, ip (op (p + 6 * t) 0 (sp X s)) (op (q + 6 * t) 0 (sp Y s)) -/ simp only [ip_comm]
  --> ⊢ KF (trL (36 + (6 * p + q))) Y X = KF (36 + (6 * p + q)) X Y
  · rw [show trL (36 + (6 * p + q)) = 36 + (6 * q + p) by unfold trL; omega, KF_x F hp hq, KF_x F hq hp, sum_comm]
    --> ⊢ ∑ y ∈ range 2, ∑ x ∈ range 2, -ip (op (q + 6 * y) 0 (sp Y x)) (op (p + 6 * x) 0 (sp X y)) = ∑ s ∈ range 2, ∑ t ∈ range 2, -ip (op (p + 6 * t) 0 (sp X s)) (op (q + 6 * s) 0 (sp Y t))
    simp only [ip_comm]
theorem KF_trace (F : OccF) (v : ℕ) (X Y : ℕ → ℝ) (h : ∀ j < 8192, X j = 0 ∨ bk1 j / 8 + bk1 j % 8 - 1 = v) :
    ∑ p ∈ range 6, KF (6 * p + p) X Y = v * KF 72 X Y := by
  have : KF 72 X Y = ∑ j ∈ range 8192, X j * Y j := by rw [KF_id, s8192]; /-> ⊢ ∑ s ∈ range 2, ip (sp X s) (sp Y s) = ∑ s ∈ range 2, ∑ a ∈ range 4096, X (2 * a + s) * Y (2 * a + s) -/ rfl
  rw [this, mul_sum]; unfold KF; rw [sum_comm]; refine sc fun j hj => ?_
  --> j : ℕ;  hj : j < 8192
  --> ⊢ ∑ x ∈ range 6, X j * ∑ t ∈ range 2, ev Y (dG j (6 * x + x) t) = ↑v * (X j * Y j)
  rcases h j hj with h | h
  --> h : X j = 0
  · simp [h]
  --> h : bk1 j / 8 + bk1 j % 8 - 1 = v
  rw [← h, ← (F.tr j hj).2, sum_mul]; refine sc fun p hp => ?_
  --> p : ℕ;  hp : p < 6
  --> ⊢ X j * ∑ t ∈ range 2, ev Y (dG j (6 * p + p) t) = (∑ t ∈ range 2, sgn (dG j (6 * p + p) t)) * (X j * Y j)
  rw [sum_mul, mul_sum]; refine sc fun t ht => ?_
  --> t : ℕ;  ht : t < 2  ⊢ X j * ev Y (dG j (6 * p + p) t) = sgn (dG j (6 * p + p) t) * (X j * Y j)
  rw [ev, (F.tr j hj).1 p hp t ht]; /-> ⊢ X j * (sgn (dG j (6 * p + p) t) * Y j) = sgn (dG j (6 * p + p) t) * (X j * Y j) -/ ring

def F2r (v L c d : ℕ) : ℝ := (F2 v d c L - 134217728) / 16777216
theorem F2r_eq (h : Cone.Facts) {v L c d} (hv : v < 9) (hc : c < mC) (hd : d < mC) (hL : L < 73) :
    F2r v L c d = cF (ccl v) L c d - if L = 72 then (if c = d then (kap v c : ℝ) / 16777216 else 0) else 0 := by
  have := ((h.1 v hv).2 d hd c hc L hL).1
  --> this : 0 < F2 v d c L
  rw [F2] at this
  --> this : 0 < (mF L c d + if c = d then epP (ccl v) L else 0) - if c = d then epM (ccl v) L + if L = 72 then kap v c else 0 else 0
  rw [F2r, F2, csub this, cF, mFr, epr]; /-> ⊢ (↑(mF L c d + if c = d then epP (ccl v) L else 0) - ↑(if c = d then epM (ccl v) L + if L = 72 then kap v c else 0 else 0) - 134217728) / 16777216 = ((↑(mF L c d) - 134217728) / 16777216 + if c = d then (↑(epP (ccl v) L) - ↑(epM (ccl v) L)) / 16777216 else 0) - … -/ split_ifs <;> push_cast <;> ring
def NF (v : ℕ) (X : ℕ → ℕ → ℝ) : ℝ := ∑ c ∈ range mC, ∑ d ∈ range mC, ∑ L ∈ range 73, F2r v L c d * KF L (X c) (X d)

theorem pk6 {A K : ℕ → ℕ → ℝ} (K' : ℕ → ℕ → ℕ → ℕ → ℝ) (hA : psd (mC * 6) A) (hK : PosKernel K)
    (h : ∀ x y, K x y = K' (x / 6) (x % 6) (y / 6) (y % 6)) :
    0 ≤ ∑ c ∈ range mC, ∑ d ∈ range mC, ∑ p ∈ range 6, ∑ q ∈ range 6, A (6 * c + p) (6 * d + q) * K' c p d q := by
  refine (pk_trace hA hK fun x _ y _ => h x y).trans_eq ?_
  --> ⊢ ∑ i ∈ range (mC * 6), ∑ j ∈ range (mC * 6), A i j * K' (i / 6) (i % 6) (j / 6) (j % 6) = …
  simp only [smul']; refine sc fun c _ => ?_
  --> c : ℕ;  x✝ : c < mC
  --> ⊢ ∑ j ∈ range 6, ∑ i ∈ range mC, ∑ j_1 ∈ range 6, A (6 * c + j) (6 * i + j_1) * K' ((6 * c + j) / 6) ((6 * c + j) % 6) ((6 * i + j_1) / 6) ((6 * i + j_1) % 6) = …
  rw [sum_comm]; /-> ⊢ ∑ y ∈ range mC, ∑ x ∈ range 6, ∑ j ∈ range 6, A (6 * c + x) (6 * y + j) * K' ((6 * c + x) / 6) ((6 * c + x) % 6) ((6 * y + j) / 6) ((6 * y + j) % 6) = … -/ exact sc fun d _ => sc fun p hp => sc fun q hq => by simp only [dv' hp, md' hp, dv' hq, md' hq]

theorem cone_id (f K : ℕ → ℝ) (G : ℕ → ℕ → ℕ → ℝ) (n v k : ℝ) (tr : ∑ p ∈ range 6, K (6 * p + p) = v * K 72) :
    ∑ p ∈ range 6, ∑ q ∈ range 6, ((f (6 * p + q) * K (6 * p + q) + f (36 + (6 * p + q)) * K (36 + (6 * p + q))) +
      (2 * G 1 q p * K (6 * p + q) + (G 1 q p - G 0 q p) * K (36 + (6 * p + q))) -
      (2 * G 1 p q * K (6 * q + p) + (G 1 p q - G 0 p q) * K (36 + (6 * q + p))) -
      (if p = q then n else 0) * K (6 * p + q) + dl p q * ((G 0 p q + 3 * G 1 p q) * K 72)) +
      (f 72 - k + v * n - ∑ p ∈ range 6, (G 0 p p + 3 * G 1 p p)) * K 72 =
    ∑ p ∈ range 6, ∑ q ∈ range 6, (f (6 * p + q) * K (6 * p + q) + f (36 + (6 * p + q)) * K (36 + (6 * p + q))) + (f 72 - k) * K 72 := by
  have h1 := sum_comm (s := range 6) (t := range 6) (f := fun p q => 2 * G 1 q p * K (6 * p + q) + (G 1 q p - G 0 q p) * K (36 + (6 * p + q)))
  --> h1 : ∑ x ∈ range 6, ∑ y ∈ range 6, (2 * G 1 y x * K (6 * x + y) + (G 1 y x - G 0 y x) * K (36 + (6 * x + y))) = ∑ y ∈ range 6, ∑ x ∈ range 6, (2 * G 1 y x * K (6 * x + y) + (G 1 y x - G 0 y x) * K (36 + (6 * x + y)))
  have h2 : ∑ p ∈ range 6, ∑ q ∈ range 6, (if p = q then n else 0) * K (6 * p + q) = n * (v * K 72) := by
    rw [← tr, mul_sum]; /-> ⊢ ∑ p ∈ range 6, ∑ q ∈ range 6, (if p = q then n else 0) * K (6 * p + q) = ∑ i ∈ range 6, n * K (6 * i + i) -/ exact sc fun p hp => by simp [hp]
  have h3 : ∑ p ∈ range 6, ∑ q ∈ range 6, dl p q * ((G 0 p q + 3 * G 1 p q) * K 72) = (∑ p ∈ range 6, (G 0 p p + 3 * G 1 p p)) * K 72 := by
    rw [sum_mul]; /-> ⊢ … = ∑ i ∈ range 6, (G 0 i i + 3 * G 1 i i) * K 72 -/ exact sc fun p hp => by simp [hp, dl]
  simp only [sum_add_distrib, sum_sub_distrib] at h1 h2 h3 ⊢
  --> h1 : ∑ x ∈ range 6, ∑ x_1 ∈ range 6, 2 * G 1 x_1 x * K (6 * x + x_1) + ∑ x ∈ range 6, ∑ x_1 ∈ range 6, (G 1 x_1 x - G 0 x_1 x) * K (36 + (6 * x + x_1)) = ∑ x ∈ range 6, ∑ x_1 ∈ range 6, 2 * G 1 x x_1 * K (6 * x_1 + x) + ∑ x ∈ range 6, ∑ x_1 ∈ range 6, (G 1 x x_1 - G 0 x x_1) * K (36 + (6 * x_1 + x))
  --> h3 : … = (∑ x ∈ range 6, G 0 x x + ∑ x ∈ range 6, 3 * G 1 x x) * K 72  ⊢ (long)
  linarith

theorem NF_nonneg (F : OccF) (h : Cone.Facts) {v} (hv : v < 9) (X : ℕ → ℕ → ℝ)
    (hX : ∀ c, ∀ j < 8192, X c j = 0 ∨ bk1 j / 8 + bk1 j % 8 - 1 = v) : 0 ≤ NF v X := by
  have m6 (x : ℕ) : x % 6 < 6 := by omega
  have hG (t) : psd (mC * 6) (cG (ccl v) t) :=
    psd_congr (psd_gram _ (range (cgn (ccl v))) fun x r => cgs (ccl v) x * (cgd (ccl v) t x r - 128)) fun x _ y _ => by
      --> t x : ℕ;  x✝¹ : x < mC * 6;  y : ℕ;  x✝ : y < mC * 6
      --> ⊢ ∑ a ∈ range (cgn (ccl v)), cgs (ccl v) x * (↑(cgd (ccl v) t x a) - 128) * (cgs (ccl v) y * (↑(cgd (ccl v) t y a) - 128)) = cG (ccl v) t x y
      rw [cG]; simp only [Nat.cast_sum]; rw [← sum_sub_distrib, mul_sum]; /-> ⊢ … = ∑ i ∈ range (cgn (ccl v)), cgs (ccl v) x * cgs (ccl v) y * (↑(cgd (ccl v) t x i * cgd (ccl v) t y i + 16384) - ↑(128 * (cgd (ccl v) t x i + cgd (ccl v) t y i))) -/ exact sc fun r _ => by push_cast; /-> r : ℕ;  x✝ : r < cgn (ccl v)  ⊢ cgs (ccl v) x * (↑(cgd (ccl v) t x r) - 128) * (cgs (ccl v) y * (↑(cgd (ccl v) t y r) - 128)) = cgs (ccl v) x * cgs (ccl v) y * (↑(cgd (ccl v) t x r) * ↑(cgd (ccl v) t y r) + 16384 - 128 * (↑(cgd (ccl v) t x r) + ↑(cgd (ccl v) t y r))) -/ ring
  obtain ⟨hP, hM⟩ := h.2.1 _ (h.1 v hv).1
  --> hP : psd (mC * 6) fun x y => cD (ccl v) (x / 6) (x % 6) (y / 6) (y % 6) + cX (ccl v) (x / 6) (x % 6) (y / 6) (y % 6)
  --> hM : psd (mC * 6) fun x y => cD (ccl v) (x / 6) (x % 6) (y / 6) (y % 6) - cX (ccl v) (x / 6) (x % 6) (y / 6) (y % 6)
  let A (g s t x : ℕ) := op (x % 6 + 6 * t) g (sp (X (x / 6)) s)
  have P (e : ℝ) (he : e = 1 ∨ e = -1) {B} (hB : psd (mC * 6) B) :=
    pk6 (fun c p d q => 2 * (KF (6 * p + q) (X c) (X d) - e * KF (36 + (6 * p + q)) (X c) (X d))) hB
      (PosKernel.sum (s := range 2) fun s _ => PosKernel.sum (s := range 2) fun t _ => pk_ip fun x => A 0 s t x + e • A 0 t s x)
      fun x y => by
        --> e : ℝ;  he : e = 1 ∨ e = -1;  B : ℕ → ℕ → ℝ;  hB : psd (mC * 6) B;  x y : ℕ
        --> ⊢ ∑ a ∈ range 2, ∑ a_1 ∈ range 2, ip (A 0 a a_1 x + e • A 0 a_1 a x) (A 0 a a_1 y + e • A 0 a_1 a y) = 2 * (KF (6 * (x % 6) + y % 6) (X (x / 6)) (X (y / 6)) - e * KF (36 + (6 * (x % 6) + y % 6)) (X (x / 6)) (X (y / 6)))
        simp only [KF_d F (m6 _) (m6 _), KF_x F (m6 _) (m6 _), ip_lin, ip_lin', s2, A]; rcases he with rfl | rfl <;> ring
  --> P : ∀ (e : ℝ), e = 1 ∨ e = -1 → ∀ {B : ℕ → ℕ → ℝ}, psd (mC * 6) B → 0 ≤ ∑ c ∈ range mC, ∑ d ∈ range mC, ∑ p ∈ range 6, ∑ q ∈ range 6, B (6 * c + p) (6 * d + q) * (2 * (KF (6 * p + q) (X c) (X d) - e * KF (36 + (6 * p + q)) (X c) (X d)))
  have h1 := P (-1) (.inr rfl) hP
  --> h1 : 0 ≤ ∑ c ∈ range mC, ∑ d ∈ range mC, ∑ p ∈ range 6, ∑ q ∈ range 6, (cD (ccl v) ((6 * c + p) / 6) ((6 * c + p) % 6) ((6 * d + q) / 6) ((6 * d + q) % 6) + cX (ccl v) ((6 * c + p) / 6) ((6 * c + p) % 6) ((6 * d + q) / 6) ((6 * d + q) % 6)) * (2 * (KF (6 * p + q) (X c) (X d) - -1 * KF (36 + (6 * p + q)) (X c) (X d)))
  have h2 := P 1 (.inl rfl) hM
  --> h2 : 0 ≤ ∑ c ∈ range mC, ∑ d ∈ range mC, ∑ p ∈ range 6, ∑ q ∈ range 6, (cD (ccl v) ((6 * c + p) / 6) ((6 * c + p) % 6) ((6 * d + q) / 6) ((6 * d + q) % 6) - cX (ccl v) ((6 * c + p) / 6) ((6 * c + p) % 6) ((6 * d + q) / 6) ((6 * d + q) % 6)) * (2 * (KF (6 * p + q) (X c) (X d) - 1 * KF (36 + (6 * p + q)) (X c) (X d)))
  have CC (s s' x y) {t t'} (ht : t < 2) (ht' : t' < 2) : ip (A 1 s t x) (A 1 s' t' y) =
      dl t t' * dl (x % 6) (y % 6) * ip (sp (X (x / 6)) s) (sp (X (y / 6)) s') -
      ip (op (y % 6 + 6 * t') 0 (sp (X (x / 6)) s)) (op (x % 6 + 6 * t) 0 (sp (X (y / 6)) s')) := by
    simp only [A]; rw [F.cc (by omega) (by omega)]; congr 2; unfold dl; /-> ⊢ (if x % 6 + 6 * t = y % 6 + 6 * t' then 1 else 0) = (if t = t' then 1 else 0) * if x % 6 = y % 6 then 1 else 0 -/ split_ifs <;> first | omega | simp
  have d00 : dl 0 0 = 1 := if_pos rfl
  have d11 : dl 1 1 = 1 := if_pos rfl
  have d01 : dl 0 1 = 0 := if_neg (by omega)
  have d10 : dl 1 0 = 0 := if_neg (by omega)
  have h3 := pk6 (fun c q d p => dl q p * KF 72 (X c) (X d) + KF (36 + (6 * p + q)) (X c) (X d)) (hG 0)
    (pk_ip fun x => A 1 0 0 x + (1:ℝ) • A 1 1 1 x) fun x y => by
      --> x y : ℕ
      --> ⊢ ip (A 1 0 0 x + 1 • A 1 1 1 x) (A 1 0 0 y + 1 • A 1 1 1 y) = dl (x % 6) (y % 6) * KF 72 (X (x / 6)) (X (y / 6)) + KF (36 + (6 * (y % 6) + x % 6)) (X (x / 6)) (X (y / 6))
      simp only [KF_id, KF_x F (m6 _) (m6 _), ip_lin, ip_lin', s2, CC, Nat.zero_lt_two, Nat.one_lt_two, d00, d01, d10, d11]; ring
  --> h3 : 0 ≤ ∑ c ∈ range mC, ∑ d ∈ range mC, ∑ p ∈ range 6, ∑ q ∈ range 6, cG (ccl v) 0 (6 * c + p) (6 * d + q) * (dl p q * KF 72 (X c) (X d) + KF (36 + (6 * q + p)) (X c) (X d))
  have h4 := pk6 (fun c q d p => 3 * dl q p * KF 72 (X c) (X d) - 2 * KF (6 * p + q) (X c) (X d) - KF (36 + (6 * p + q)) (X c) (X d)) (hG 1)
    ((pk_ip fun x => A 1 0 0 x + (-1:ℝ) • A 1 1 1 x).add (((pk_ip (A 1 0 1)).add (pk_ip (A 1 1 0))).add ((pk_ip (A 1 0 1)).add (pk_ip (A 1 1 0))))) fun x y => by
      --> x y : ℕ
      --> ⊢ ip (A 1 0 0 x + -1 • A 1 1 1 x) (A 1 0 0 y + -1 • A 1 1 1 y) + (ip (A 1 0 1 x) (A 1 0 1 y) + ip (A 1 1 0 x) (A 1 1 0 y) + (ip (A 1 0 1 x) (A 1 0 1 y) + ip (A 1 1 0 x) (A 1 1 0 y))) = 3 * dl (x % 6) (y % 6) * KF 72 (X (x / 6)) (X (y / 6)) - 2 * KF (6 * (y % 6) + x % 6) (X (x / 6)) (X (y / 6)) - KF (36 + (6 * (y % 6) + x % 6)) (X (x / 6)) (X (y / 6))
      simp only [KF_id, KF_d F (m6 _) (m6 _), KF_x F (m6 _) (m6 _), ip_lin, ip_lin', s2, CC, Nat.zero_lt_two, Nat.one_lt_two, d00, d01, d10, d11]; ring
  --> h4 : 0 ≤ ∑ c ∈ range mC, ∑ d ∈ range mC, ∑ p ∈ range 6, ∑ q ∈ range 6, cG (ccl v) 1 (6 * c + p) (6 * d + q) * (3 * dl p q * KF 72 (X c) (X d) - 2 * KF (6 * q + p) (X c) (X d) - KF (36 + (6 * q + p)) (X c) (X d))
  have h5 := pk_trace (K' := fun c d => KF 72 (X c) (X d)) (h.2.2.1 v hv)
    (PosKernel.sum (s := range 2) fun s _ => pk_ip fun c => sp (X c) s) fun c _ d _ => (KF_id _ _).symm
  --> h5 : 0 ≤ ∑ i ∈ range mC, ∑ j ∈ range mC, ((cF (ccl v) 72 i j - if i = j then ↑(kap v i) / 16777216 else 0) + ↑v * cnu (ccl v) i j - ∑ p ∈ range 6, (cG (ccl v) 0 (6 * i + p) (6 * j + p) + 3 * cG (ccl v) 1 (6 * i + p) (6 * j + p))) * KF 72 (X i) (X j)
  have h6 := add_nonneg (add_nonneg (div_nonneg (add_nonneg h1 h2) zero_le_four) (add_nonneg h3 h4)) h5
  refine h6.trans_eq ?_
  simp only [← sum_add_distrib, sum_div]
  refine sc fun c hc => sc fun d hd => ?_
  --> c : ℕ;  hc : c < mC;  d : ℕ;  hd : d < mC  ⊢ (long)
  rw [sc (n := 73) fun L hL => by rw [F2r_eq h hv hc hd hL], s73]
  have tr := KF_trace F v (X c) (X d) (hX c)
  --> tr : ∑ p ∈ range 6, KF (6 * p + p) (X c) (X d) = ↑v * KF 72 (X c) (X d)  ⊢ (long)
  refine Eq.trans ?_ ((cone_id (fun L => cF (ccl v) L c d) (fun L => KF L (X c) (X d)) (fun t p q => cG (ccl v) t (6 * c + p) (6 * d + q))
    (cnu (ccl v) c d) v (if c = d then (kap v c : ℝ) / 16777216 else 0) tr).trans ?_) <;> refine congrArg₂ (· + ·) ?_ (by simp only [if_true]) <;> refine sc fun p hp => sc fun q hq => ?_
  --> p : ℕ;  hp : p < 6;  q : ℕ;  hq : q < 6  ⊢ (long)
  · simp only [dv' hp, md' hp, dv' hq, md' hq, cD, cX]; ring
  --> p : ℕ;  hp : p < 6;  q : ℕ;  hq : q < 6
  --> ⊢ cF (ccl v) (6 * p + q) c d * KF (6 * p + q) (X c) (X d) + cF (ccl v) (36 + (6 * p + q)) c d * KF (36 + (6 * p + q)) (X c) (X d) = (cF (ccl v) (6 * p + q) c d - if 6 * p + q = 72 then if c = d then ↑(kap v c) / 16777216 else 0 else 0) * KF (6 * p + q) (X c) (X d) + (cF (ccl v) (36 + (6 * p + q)) c d - if 36 + (6 * p + q) = 72 then if c = d then ↑(kap v c) / 16777216 else 0 else 0) * KF (36 + (6 * p + q)) (X c) (X d)
  · rw [if_neg (by clear * - hp hq; omega), if_neg (by clear * - hp hq; omega)]; /-> ⊢ … = (cF (ccl v) (6 * p + q) c d - 0) * KF (6 * p + q) (X c) (X d) + (cF (ccl v) (36 + (6 * p + q)) c d - 0) * KF (36 + (6 * p + q)) (X c) (X d) -/ ring
end Ry
end
end

-- Module Pak
section
set_option maxHeartbeats 200000
set_option maxRecDepth 600
noncomputable section
namespace Ry
open Finset QM Numerics
theorem ix4_eq (i) : ix4 (i / 32) (i / 8 % 4) (i / 2 % 4) (i % 2) = i := by unfold ix4; /-> ⊢ 32 * (i / 32) + 8 * (i / 8 % 4) + 2 * (i / 2 % 4) + i % 2 = i -/ omega
theorem hmk_zero {a j y} (h : hmk a j y = 0) : ∀ x < 36, ∀ s < 2, ∀ t < 2,
    (if ps0 (hG a (36 * y + x) s t / 3) = j ∧ hG a (36 * y + x) s t % 3 ≠ 2 then 1 else 0) = 0 := by
  intro x hx s hs t ht
  --> x : ℕ;  hx : x < 36;  s : ℕ;  hs : s < 2;  t : ℕ;  ht : t < 2
  have h := sum_eq_zero_iff.1 (sum_eq_zero_iff.1 h s (mem_range.2 hs)) t (mem_range.2 ht)
  --> h : (if hen a y s t (j / 20) = 0 then 0 else ∑ x ∈ range 36, if ps0 (hG a (36 * y + x) s t / 3) = j ∧ hG a (36 * y + x) s t % 3 ≠ 2 then 1 else 0) = 0
  split at h
  --> h✝ : hen a y s t (j / 20) = 0;  h : 0 = 0
  · rename_i h1
    --> h1 : hen a y s t (j / 20) = 0
    refine if_neg fun c => ?_
    --> c : ps0 (hG a (36 * y + x) s t / 3) = j ∧ hG a (36 * y + x) s t % 3 ≠ 2  ⊢ False
    rw [hen] at h1
    --> h1 : (if hem a y s t = 0 then 0 else ∑ x ∈ range 36, if hG a (36 * y + x) s t % 3 ≠ 2 ∧ ps0 (hG a (36 * y + x) s t / 3) / 20 = j / 20 then 1 else 0) = 0
    split at h1
    --> h✝ : hem a y s t = 0;  h1 : 0 = 0
    · rename_i h2
      --> h2 : hem a y s t = 0
      have := sum_eq_zero_iff.1 h2 x (mem_range.2 hx)
      --> this : (if hG a (36 * y + x) s t % 3 ≠ 2 then 1 else 0) = 0
      rw [if_pos c.2] at this; omega
    --> h✝ : ¬hem a y s t = 0;  h1 : (∑ x ∈ range 36, …) = 0
    · have := sum_eq_zero_iff.1 h1 x (mem_range.2 hx)
      --> this : (if hG a (36 * y + x) s t % 3 ≠ 2 ∧ ps0 (hG a (36 * y + x) s t / 3) / 20 = j / 20 then 1 else 0) = 0
      rw [if_pos ⟨c.2, by rw [c.1]⟩] at this; omega
  --> h✝ : ¬hen a y s t (j / 20) = 0
  --> h : (∑ x ∈ range 36, if ps0 (hG a (36 * y + x) s t / 3) = j ∧ hG a (36 * y + x) s t % 3 ≠ 2 then 1 else 0) = 0
  · exact sum_eq_zero_iff.1 h x (mem_range.2 hx)
theorem pak_ne {a b} (h : pak a b ≠ 0) : pak a b % 4294967296 = a ∧ pak a b / 4294967296 = b := by
  unfold pak at *; /-> h : (if a < 4294967296 then a + 4294967296 * b else 0) ≠ 0  ⊢ (if a < 4294967296 then a + 4294967296 * b else 0) % 4294967296 = a ∧ (if a < 4294967296 then a + 4294967296 * b else 0) / 4294967296 = b -/ split_ifs at * <;> omega
theorem nat2 (n) (f : ℕ → ℕ) : ∑ x ∈ range (2 * n), f x = ∑ w ∈ range n, (f (2 * w) + f (2 * w + 1)) := by
  induction n with
  --> ⊢ ∑ x ∈ range (2 * 0), f x = ∑ w ∈ range 0, (f (2 * w) + f (2 * w + 1))
  | zero => rfl
  --> ih : ∑ x ∈ range (2 * n), f x = ∑ w ∈ range n, (f (2 * w) + f (2 * w + 1))
  --> ⊢ ∑ x ∈ range (2 * (n + 1)), f x = ∑ w ∈ range (n + 1), (f (2 * w) + f (2 * w + 1))
  | succ n ih => rw [mul_add_one 2 n, sum_range_succ, sum_range_succ, sum_range_succ, ih, add_assoc]
def Pkd (n : ℕ) (P a : ℕ → ℕ) : Prop := ∀ w < n, P w % 4294967296 = a (2 * w) ∧ P w / 4294967296 = a (2 * w + 1)
theorem pkd {n} {P : ℕ → ℕ} (a : ℕ → ℕ) (h : ∑ w ∈ range n, (if P w = 0 then 1 else 0) = 0)
    (e : ∀ w < n, P w = pak (a (2 * w)) (a (2 * w + 1))) : Pkd n P a := fun w hw => by
  --> ⊢ P w % 4294967296 = a (2 * w) ∧ P w / 4294967296 = a (2 * w + 1)
  have := sum_eq_zero_iff.1 h w (mem_range.2 hw)
  --> this : (if P w = 0 then 1 else 0) = 0
  rw [e w hw] at this ⊢
  --> this : (if pak (a (2 * w)) (a (2 * w + 1)) = 0 then 1 else 0) = 0
  --> ⊢ pak (a (2 * w)) (a (2 * w + 1)) % 4294967296 = a (2 * w) ∧ pak (a (2 * w)) (a (2 * w + 1)) / 4294967296 = a (2 * w + 1)
  exact pak_ne fun c => by rw [if_pos c] at this; /-> this : 1 = 0;  c : pak (a (2 * w)) (a (2 * w + 1)) = 0  ⊢ False -/ omega
theorem pkdot {n P Q a b} (h : Pkd n P a) (g : Pkd n Q b) : ∑ w ∈ range n, pdot (P w) (Q w) = ∑ x ∈ range (2 * n), a x * b x := by
  rw [nat2]; /-> ⊢ ∑ w ∈ range n, pdot (P w) (Q w) = ∑ w ∈ range n, (a (2 * w) * b (2 * w) + a (2 * w + 1) * b (2 * w + 1)) -/ exact sc fun w hw => by rw [pdot, (h w hw).1, (h w hw).2, (g w hw).1, (g w hw).2]
theorem pksum {n P a} (h : Pkd n P a) : ∑ w ∈ range n, psum (P w) = ∑ x ∈ range (2 * n), a x := by
  rw [nat2]; /-> ⊢ ∑ w ∈ range n, psum (P w) = ∑ w ∈ range n, (a (2 * w) + a (2 * w + 1)) -/ exact sc fun w hw => by rw [psum, (h w hw).1, (h w hw).2]
theorem pkzero {n P a Z} (h : Pkd n P a) (z : ∑ w ∈ range n, (if P w = Z then 0 else 1) = 0) (o : ℕ) (ho : Z % 4294967296 = o ∧ Z / 4294967296 = o) (b : ℕ → ℕ) :
    ∑ x ∈ range (2 * n), a x * b x = o * ∑ x ∈ range (2 * n), b x := by
  rw [mul_sum, nat2, nat2]; refine sc fun w hw => ?_
  --> w : ℕ;  hw : w < n
  --> ⊢ a (2 * w) * b (2 * w) + a (2 * w + 1) * b (2 * w + 1) = o * b (2 * w) + o * b (2 * w + 1)
  have := sum_eq_zero_iff.1 z w (mem_range.2 hw)
  --> this : (if P w = Z then 0 else 1) = 0
  have e : P w = Z := by by_contra c; rw [if_neg c] at this; /-> this : 1 = 0;  c : ¬P w = Z  ⊢ False -/ omega
  rw [← (h w hw).1, ← (h w hw).2, e, ho.1, ho.2]
end Ry
end
end

-- Module Blk
def Blk.Facts : Prop :=
  (∀ «c» : ℕ, «c» < (Numerics.«mC») → ((0 : ℝ) < (Numerics.«mK» «c»))) ∧
  (∀ «i0» : ℕ, «i0» < (6 : ℕ) → (∀ «i1» : ℕ, «i1» < (4 : ℕ) → (∀ «i2» : ℕ, «i2» < (4 : ℕ) → (∀ «i3» : ℕ, «i3» < (2 : ℕ) → (∀ «o» : ℕ, «o» < (Numerics.«actv» (Numerics.«ix4» «i0» «i1» «i2» «i3»)) → … (the rest restates the numerics in Lean)
section
set_option maxHeartbeats 200000
set_option maxRecDepth 600
noncomputable section
namespace Ry
open Finset QM Numerics

theorem schur {ρ : Type} [DecidableEq ρ] (R : Finset ρ) (N : ρ → ρ → ℝ) (hs : ∀ r ∈ R, ∀ s ∈ R, N r s = N s r)
    (hp : ∀ z : ρ → ℝ, 0 ≤ ∑ r ∈ R, z r * ∑ s ∈ R, z s * N r s) (n0 n : ℕ) (er : ℕ → ρ) (her : ∀ e < n, er e ∈ R)
    (inj : ∀ e < n, ∀ f < n, er e = er f → e = f) (C : ℕ → ρ → ℝ) (hC : ∀ e < n, ∀ r ∈ R, C (n0 + e) r = N r (er e))
    (d w : ρ → ℝ) (hw : ∀ r ∈ R, (∃ e < n, er e = r) ∨ 1 ≤ w r ^ 2 * d r) (z : ρ → ℝ) (v : ℕ → ℝ)
    (hv : ∀ e, v (n0 + e) = z (er e)) (Z : ℕ → ℕ → ℝ) (th : ℕ → ℝ) (th0 : ∀ e < n0, th e = 1) :
    quad (n0 + n) (fun e f => if f < n0 then (if e < n0 then Z e f else 0) else
      (if e < n0 then 2 else th e * (2 - th f)) * C e (er (f - n0)) + if e = f then d (er (f - n0)) else 0) v -
      ∑ r ∈ R, (∑ e ∈ range (n0 + n), w r * C e r * (th e * v e)) ^ 2 ≤
    quad n0 Z v + 2 * ∑ r ∈ R, z r * (∑ a ∈ range n0, v a * C a r) + ∑ r ∈ R, z r * (∑ s ∈ R, z s * N r s) + ∑ r ∈ R, d r * z r ^ 2 := by
  let t r := ∑ e ∈ range n, if er e = r then th (n0 + e) * z (er e) else 0
  have ht (f : ρ → ℝ) : ∑ r ∈ R, t r * f r = ∑ e ∈ range n, th (n0 + e) * z (er e) * f (er e) := by
    simp only [t, sum_mul, ite_mul, zero_mul]; rw [sum_comm]; /-> ⊢ (∑ y ∈ range n, ∑ x ∈ R, if er y = x then th (n0 + y) * z (er y) * f x else 0) = … -/ exact sc fun e he => by rw [sum_ite_eq, if_pos (her e he)]
  let u r := if r ∈ (range n).image er then z r else 0
  have hu (f : ρ → ℝ) : ∑ r ∈ R, u r * f r = ∑ e ∈ range n, z (er e) * f (er e) := by
    simp only [u, ite_mul, zero_mul]
    --> ⊢ (∑ x ∈ R, if x ∈ image er (range n) then z x * f x else 0) = ∑ e ∈ range n, z (er e) * f (er e)
    rw [sum_ite_mem, inter_eq_right.2 (image_subset_iff.2 fun e he => her e (mem_range.1 he)),
      sum_image fun e he f hf => inj e (mem_range.1 he) f (mem_range.1 hf)]
  let S r := ∑ a ∈ range n0, v a * C a r
  let T r := ∑ s ∈ R, t s * N r s
  have hT (r) (hr : r ∈ R) : T r = ∑ e ∈ range n, th (n0 + e) * v (n0 + e) * C (n0 + e) r :=
    (ht _).trans (sc fun e he => by rw [hv, hC e he r hr])
  have h1 : quad (n0 + n) (fun e f => if f < n0 then (if e < n0 then Z e f else 0) else
      (if e < n0 then 2 else th e * (2 - th f)) * C e (er (f - n0)) + if e = f then d (er (f - n0)) else 0) v =
      quad n0 Z v + (∑ r ∈ R, u r * (2 * S r + 2 * T r + d r * z r) - ∑ r ∈ R, t r * T r) := by
    rw [ht, hu, ← sum_sub_distrib, quad, quad, sum_comm, sum_range_add, sum_comm (s := range n0) (t := range n0)]
    congr 1 <;> refine sc fun f hf => ?_
    --> f : ℕ;  hf : f < n0
    --> ⊢ ∑ x ∈ range (n0 + n), (v x * if f < n0 then if x < n0 then Z x f else 0 else (if x < n0 then 2 else th x * (2 - th f)) * C x (er (f - n0)) + if x = f then d (er (f - n0)) else 0) * v f = ∑ x ∈ range n0, v x * Z x f * v f
    · simp only [hf, if_true, mul_ite, ite_mul, mul_zero, zero_mul]; /-> ⊢ (∑ x ∈ range (n0 + n), if x < n0 then v x * Z x f * v f else 0) = ∑ x ∈ range n0, v x * Z x f * v f -/ exact scut (by omega) _
    --> f : ℕ;  hf : f < n
    --> ⊢ ∑ x ∈ range (n0 + n), (v x * if n0 + f < n0 then if x < n0 then Z x (n0 + f) else 0 else (if x < n0 then 2 else th x * (2 - th (n0 + f))) * C x (er (n0 + f - n0)) + if x = n0 + f then d (er (n0 + f - n0)) else 0) * v (n0 + f) = z (er f) * (2 * S (er f) + 2 * T (er f) + d (er f) * z (er f)) - th (n0 + f) * z (er f) * T (er f)
    · refine Eq.trans ?_ (by ring : z (er f) * (2 * S (er f)) + z (er f) * (2 - th (n0 + f)) * T (er f) + z (er f) * (d (er f) * z (er f)) = _)
      --> ⊢ … = z (er f) * (2 * S (er f)) + z (er f) * (2 - th (n0 + f)) * T (er f) + z (er f) * (d (er f) * z (er f))
      rw [hT _ (her f hf)]
      --> ⊢ … = z (er f) * (2 * S (er f)) + z (er f) * (2 - th (n0 + f)) * ∑ e ∈ range n, th (n0 + e) * v (n0 + e) * C (n0 + e) (er f) + z (er f) * (d (er f) * z (er f))
      simp only [show ¬n0 + f < n0 by omega, if_false, Nat.add_sub_cancel_left, mul_add, add_mul, sum_add_distrib]
      --> ⊢ ∑ x ∈ range (n0 + n), v x * (… * C x (er f)) * v (n0 + f) + ∑ x ∈ range (n0 + n), (v x * if x = n0 + f then d (er f) else 0) * v (n0 + f) = …
      rw [sum_range_add]; congr 1; congr 1
      --> ⊢ ∑ x ∈ range n0, … = z (er f) * (2 * S (er f))
      · simp only [S, mul_sum]; /-> ⊢ … = ∑ i ∈ range n0, z (er f) * (2 * (v i * C i (er f))) -/ exact sc fun a ha => by rw [if_pos ha, hv]; /-> a : ℕ;  ha : a < n0  ⊢ v a * (2 * C a (er f)) * z (er f) = z (er f) * (2 * (v a * C a (er f))) -/ ring
      --> ⊢ ∑ x ∈ range n, v (n0 + x) * ((if n0 + x < n0 then 2 else th (n0 + x) * (2 - th (n0 + f))) * C (n0 + x) (er f)) * v (n0 + f) = …
      · rw [mul_sum]; /-> ⊢ … = ∑ i ∈ range n, z (er f) * (2 - th (n0 + f)) * (th (n0 + i) * v (n0 + i) * C (n0 + i) (er f)) -/ exact sc fun a ha => by rw [if_neg (by omega), hv f]; /-> a : ℕ;  ha : a < n  ⊢ v (n0 + a) * (th (n0 + a) * (2 - th (n0 + f)) * C (n0 + a) (er f)) * z (er f) = z (er f) * (2 - th (n0 + f)) * (th (n0 + a) * v (n0 + a) * C (n0 + a) (er f)) -/ ring
      --> ⊢ … = z (er f) * (d (er f) * z (er f))
      · simp [hf, hv]; /-> ⊢ z (er f) * d (er f) * z (er f) = z (er f) * (d (er f) * z (er f)) -/ ring
  have h2 := hp fun r => z r - t r
  --> h2 : 0 ≤ ∑ r ∈ R, (z r - t r) * ∑ s ∈ R, (z s - t s) * N r s
  have h3 : ∑ r ∈ R, t r * ∑ s ∈ R, z s * N r s = ∑ r ∈ R, z r * T r := by
    simp only [T, mul_sum]; rw [sum_comm]
    --> ⊢ ∑ y ∈ R, ∑ x ∈ R, t x * (z y * N x y) = ∑ x ∈ R, ∑ i ∈ R, z x * (t i * N x i)
    exact sum_congr rfl fun r hr => sum_congr rfl fun s hs' => by rw [hs r hr s hs']; /-> r : ρ;  hr : r ∈ R;  s : ρ;  hs' : s ∈ R  ⊢ t s * (z r * N s r) = z r * (t s * N s r) -/ ring
  have h4 : ∑ r ∈ R, (u r * (2 * S r + 2 * T r + d r * z r) - (∑ e ∈ range (n0 + n), w r * C e r * (th e * v e)) ^ 2) ≤
      ∑ r ∈ R, (2 * (z r * S r) + 2 * (z r * T r) + d r * z r ^ 2) := sum_le_sum fun r hr => by
    --> r : ρ;  hr : r ∈ R
    --> ⊢ u r * (2 * S r + 2 * T r + d r * z r) - … ≤ 2 * (z r * S r) + 2 * (z r * T r) + d r * z r ^ 2
    have : ∑ e ∈ range (n0 + n), w r * C e r * (th e * v e) = w r * (S r + T r) := by
      rw [hT r hr, sum_range_add, mul_add]; simp only [S, mul_sum]
      --> ⊢ ∑ x ∈ range n0, w r * C x r * (th x * v x) + ∑ x ∈ range n, w r * C (n0 + x) r * (th (n0 + x) * v (n0 + x)) = ∑ i ∈ range n0, w r * (v i * C i r) + ∑ i ∈ range n, w r * (th (n0 + i) * v (n0 + i) * C (n0 + i) r)
      exact congrArg₂ _ (sc fun e he => by rw [th0 e he]; ring) (sc fun _ _ => by ring)
    rw [this]; generalize S r = a; generalize T r = b
    --> a b : ℝ
    --> ⊢ u r * (2 * a + 2 * b + d r * z r) - (w r * (a + b)) ^ 2 ≤ 2 * (z r * a) + 2 * (z r * b) + d r * z r ^ 2
    by_cases h : r ∈ (range n).image er
    --> h : r ∈ image er (range n)
    · simp only [u, if_pos h]; /-> ⊢ z r * (2 * a + 2 * b + d r * z r) - (w r * (a + b)) ^ 2 ≤ 2 * (z r * a) + 2 * (z r * b) + d r * z r ^ 2 -/ nlinarith [sq_nonneg (w r * (a + b))]
    --> h : r ∉ image er (range n)
    simp only [u, if_neg h]
    --> ⊢ 0 * (2 * a + 2 * b + d r * z r) - (w r * (a + b)) ^ 2 ≤ 2 * (z r * a) + 2 * (z r * b) + d r * z r ^ 2
    have h := (hw r hr).resolve_left (by simpa using h)
    --> h : 1 ≤ w r ^ 2 * d r
    have hd : 0 < d r := by by_contra! e; /-> e : d r ≤ 0  ⊢ False -/ nlinarith [sq_nonneg (w r)]
    refine le_of_mul_le_mul_left ?_ hd
    --> ⊢ d r * (0 * (2 * a + 2 * b + d r * z r) - (w r * (a + b)) ^ 2) ≤ d r * (2 * (z r * a) + 2 * (z r * b) + d r * z r ^ 2)
    nlinarith [sq_nonneg (d r * z r + (a + b)), mul_le_mul_of_nonneg_right h (sq_nonneg (a + b))]
  simp only [sub_mul, sum_sub_distrib, mul_sub] at h2
  --> h2 : 0 ≤ ∑ x ∈ R, z x * ∑ x_1 ∈ R, z x_1 * N x x_1 - ∑ x ∈ R, t x * ∑ x_1 ∈ R, z x_1 * N x x_1 - (∑ x ∈ R, z x * ∑ x_1 ∈ R, t x_1 * N x x_1 - ∑ x ∈ R, t x * ∑ x_1 ∈ R, t x_1 * N x x_1)
  simp only [sum_sub_distrib, sum_add_distrib, ← mul_sum] at h4
  --> h4 : ∑ x ∈ R, u x * (2 * S x + 2 * T x + d x * z x) - ∑ x ∈ R, (∑ e ∈ range (n0 + n), w x * C e x * (th e * v e)) ^ 2 ≤ 2 * ∑ i ∈ R, z i * S i + 2 * ∑ i ∈ R, z i * T i + ∑ x ∈ R, d x * z x ^ 2
  rw [h1]; simp only [S, T] at *; linarith

theorem round_sq {n : ℕ} {y c : ℕ → ℝ} {u : ℝ} (h : ∀ e < n, |y e - u * c e| ≤ u) (v : ℕ → ℝ) :
    (∑ e ∈ range n, y e * v e) ^ 2 ≤ 257 / 256 * u ^ 2 * (∑ e ∈ range n, c e * v e) ^ 2 + 257 * u ^ 2 * n * ∑ e ∈ range n, v e ^ 2 := by
  have h1 := sum_mul_sq_le_sq_mul_sq (range n) (fun e => y e - u * c e) v
  --> h1 : (∑ i ∈ range n, (y i - u * c i) * v i) ^ 2 ≤ (∑ i ∈ range n, (y i - u * c i) ^ 2) * ∑ i ∈ range n, v i ^ 2
  have h2 : ∑ e ∈ range n, (y e - u * c e) ^ 2 ≤ n * u ^ 2 :=
    (sle fun e he => sq_le_sq' (abs_le.1 (h e he)).1 (abs_le.1 (h e he)).2).trans_eq (by simp)
  have h3 := h1.trans (mul_le_mul_of_nonneg_right h2 (by positivity))
  --> h3 : (∑ i ∈ range n, (y i - u * c i) * v i) ^ 2 ≤ ↑n * u ^ 2 * ∑ i ∈ range n, v i ^ 2
  simp only [sub_mul, sum_sub_distrib, mul_assoc u, ← mul_sum] at h3
  --> h3 : (∑ x ∈ range n, y x * v x - u * ∑ i ∈ range n, c i * v i) ^ 2 ≤ ↑n * u ^ 2 * ∑ i ∈ range n, v i ^ 2
  nlinarith [sq_nonneg (257 * u * ∑ e ∈ range n, c e * v e - 256 * ∑ e ∈ range n, y e * v e)]

def bil (n k : ℕ) (A : ℕ → ℕ → ℝ) (u w : ℕ → ℝ) : ℝ := ∑ i ∈ range n, u i * ∑ j ∈ range k, A i j * w j
theorem bil_self (n A u) : bil n n A u u = quad n A u := by simp only [bil, quad, mul_sum, mul_assoc]
theorem bil_left {n k l A} {u z : ℕ → ℝ} {U : ℕ → ℕ → ℝ} (h : ∀ i < n, ∑ g ∈ range l, z g * U g i = u i) (w) :
    bil n k A u w = ∑ g ∈ range l, z g * bil n k A (U g) w := by
  simp only [bil, mul_sum (s := range n)]; rw [sum_comm]
  --> ⊢ ∑ i ∈ range n, u i * ∑ j ∈ range k, A i j * w j = ∑ y ∈ range n, ∑ x ∈ range l, z x * (U x y * ∑ j ∈ range k, A y j * w j)
  exact sc fun i hi => by rw [← h i hi, sum_mul]; /-> i : ℕ;  hi : i < n  ⊢ ∑ i_1 ∈ range l, z i_1 * U i_1 i * ∑ j ∈ range k, A i j * w j = ∑ x ∈ range l, z x * (U x i * ∑ j ∈ range k, A i j * w j) -/ simp only [mul_assoc]
theorem bil_flip (n k A u w) : bil n k A u w = bil k n (fun i j => A j i) w u := by
  simp only [bil, mul_sum]; rw [sum_comm]; exact sc fun _ _ => sc fun _ _ => by ring
theorem bil_right {n k l A} {u z : ℕ → ℝ} {U : ℕ → ℕ → ℝ} (h : ∀ i < k, ∑ g ∈ range l, z g * U g i = u i) (w) :
    bil n k A w u = ∑ g ∈ range l, z g * bil n k A w (U g) := by
  rw [bil_flip, bil_left h]; /-> ⊢ ∑ g ∈ range l, z g * bil k n (fun i j => A j i) (U g) w = ∑ g ∈ range l, z g * bil n k A w (U g) -/ exact sc fun g _ => by rw [bil_flip n k]
theorem bil_both {n l A} {u z w y : ℕ → ℝ} {U : ℕ → ℕ → ℝ} (h : ∀ i < n, ∑ g ∈ range l, z g * U g i = u i)
    (h' : ∀ i < n, ∑ g ∈ range l, y g * U g i = w i) :
    bil n n A u w = bil l l (fun g h => bil n n A (U g) (U h)) z y := by
  rw [bil_left h]; refine sc fun g _ => ?_
  --> g : ℕ;  x✝ : g < l
  --> ⊢ z g * bil n n A (U g) w = z g * ∑ j ∈ range l, (fun g h => bil n n A (U g) (U h)) g j * y j
  rw [bil_right h']; /-> ⊢ z g * ∑ g_1 ∈ range l, y g_1 * bil n n A (U g) (U g_1) = … -/ simp only [mul_comm (y _)]
def Dm (b L j k : ℕ) : ℝ := ∑ t ∈ range 2, evd ps1 (dG (ls1 b j) L t) k
def Om (b x a k : ℕ) : ℝ := ∑ s ∈ range 2, ∑ t ∈ range 2, evd ps1 (oG (ls0 b a) x s t) k
def Kb (b L : ℕ) := bil (sz1 b) (sz1 b) (Dm b L)
def Ob (b x : ℕ) := bil (sz0 b) (sz1 b) (Om b x)

section
variable (F : OccF) {b : ℕ}
include F
theorem OccF.d' (hb : b < 64) {j L t} (hj : j < sz1 b) (hL : L < 73) (ht : t < 2) : Ok 8192 bk1 b (dG (ls1 b j) L t) := by
  have := F.d _ (F.p1.2 b hb j hj).1 L hL t ht; /-> this : Ok 8192 bk1 (bk1 (ls1 b j)) (dG (ls1 b j) L t) -/ rwa [(F.p1.2 b hb j hj).2.1] at this
theorem OccF.o' (hb : b < 64) {j x s t} (hj : j < sz0 b) (hL : x < 222) (hs : s < 2) (ht : t < 2) : Ok 8192 bk1 b (oG (ls0 b j) x s t) := by
  have := F.o _ (F.p0.2 b hb j hj).1 x hL s hs t ht; /-> this : Ok 8192 bk1 (bk0 (ls0 b j)) (oG (ls0 b j) x s t) -/ rwa [(F.p0.2 b hb j hj).2.1] at this
theorem KF_blocks {L} (hL : L < 73) (X Y : ℕ → ℝ) :
    KF L X Y = ∑ b ∈ range 64, Kb b L (fun j => X (ls1 b j)) fun j => Y (ls1 b j) := by
  rw [KF, F.p1.all]; refine sc fun b hb => sc fun j hj => ?_
  --> b : ℕ;  hb : b < 64;  j : ℕ;  hj : j < sz1 b
  --> ⊢ X (ls1 b j) * ∑ t ∈ range 2, ev Y (dG (ls1 b j) L t) = (fun j => X (ls1 b j)) j * ∑ j_1 ∈ range (sz1 b), Dm b L j j_1 * (fun j => Y (ls1 b j)) j_1
  simp only [Dm, sum_mul]; /-> ⊢ … = X (ls1 b j) * ∑ j_1 ∈ range (sz1 b), ∑ i ∈ range 2, evd ps1 (dG (ls1 b j) L i) j_1 * Y (ls1 b j_1) -/ rw [sum_comm, sc fun t ht => F.p1.ev (F.d' hb hj hL ht) Y]
def ext1 (b : ℕ) (u : ℕ → ℝ) (j : ℕ) : ℝ := if bk1 j = b then u (ps1 j) else 0
theorem Kb_eq (hb : b < 64) {L} (hL : L < 73) (u w : ℕ → ℝ) : Kb b L u w = KF L (ext1 b u) (ext1 b w) := by
  rw [KF_blocks F hL, sum_eq_single_of_mem b (mem_range.2 hb)]
  --> ⊢ Kb b L u w = Kb b L (fun j => ext1 b u (ls1 b j)) fun j => ext1 b w (ls1 b j)
  · refine sc fun j hj => ?_
    --> j : ℕ;  hj : j < sz1 b
    --> ⊢ u j * ∑ j_1 ∈ range (sz1 b), Dm b L j j_1 * w j_1 = (fun j => ext1 b u (ls1 b j)) j * ∑ j_1 ∈ range (sz1 b), Dm b L j j_1 * (fun j => ext1 b w (ls1 b j)) j_1
    simp only [ext1, F.p1.2 b hb j hj, if_true]; congr 1
    --> ⊢ … = ∑ j_1 ∈ range (sz1 b), Dm b L j j_1 * if bk1 (ls1 b j_1) = b then w (ps1 (ls1 b j_1)) else 0
    exact sc fun j hj => by simp only [F.p1.2 b hb j hj, if_true]
  --> ⊢ ∀ b_1 ∈ range 64, b_1 ≠ b → (Kb b_1 L (fun j => ext1 b u (ls1 b_1 j)) fun j => ext1 b w (ls1 b_1 j)) = 0
  · exact fun c hc ne => sz fun j hj => by simp [ext1, F.p1.2 c (mem_range.1 hc) j hj, ne]
end

def Qi (i : ℕ) (x0 : ℕ → ℝ) (x : ℕ → ℕ → ℝ) : ℝ :=
  quad (sz0 (i % 64)) (Zm i) x0 + 2 * ∑ c ∈ range mC, ∑ y ∈ range 222, mSr (abk i) c y * Ob (i % 64) y x0 (x c) +
    ∑ c ∈ range mC, ∑ d ∈ range mC, ∑ L ∈ range 73, F2r (lev i) L c d * Kb (i % 64) L (x c) (x d) +
    ∑ c ∈ range mC, (quad (sz1 (i % 64)) (YP i) (x c) + kk i c * ∑ j ∈ range (sz1 (i % 64)), x c j ^ 2)

theorem Ur_zero {k} (h : mU k = 16500) : Ur k = 0 := by simp [Ur, h]
theorem rUU_eq (k l n) : rUU k l n = ∑ j ∈ range n, Ur (k + j) * Ur (l + j) :=
  ssum (by rw [rUU]; simp) (fun n => by rw [rUU]; by_cases h : mU (k + n) = 16500 <;> simp [h, Ur_zero]) n
theorem rUY_eq (k l n) : rUY k l n = ∑ j ∈ range n, Ur (k + j) * YPt (l + j) :=
  ssum (by rw [rUY]; simp) (fun n => by rw [rUY]; by_cases h : mU (k + n) = 16500 <;> simp [h, Ur_zero]) n
theorem rUYU_eq (k l n) : rUYU k l n = ∑ j ∈ range n, Ur (k + j) * UYt (l + j) :=
  ssum (by rw [rUYU]; simp) (fun n => by rw [rUYU]; by_cases h : mU (k + n) = 16500 <;> simp [h, Ur_zero]) n
def UU (i g j : ℕ) : ℝ := Ur (ro 0 i g + j)

section
def blk1 (h : Blk.Facts) (i : ℕ) (hi : i < 192) := ix4_eq i ▸ h.2.1 (i / 32) (by omega) (i / 8 % 4) (by omega) (i / 2 % 4) (by omega) (i % 2) (by omega)
def blk2 (h : Blk.Facts) (i : ℕ) (hi : i < 192) := ix4_eq i ▸ h.2.2.1 (i / 32) (by omega) (i / 8 % 4) (by omega) (i / 2 % 4) (by omega) (i % 2) (by omega)
theorem Opk {k} (h : Obad k = 0) : Pkd 111 (fun w => OtP (111 * k + w)) (Ot k) :=
  pkd _ (by rw [Obad] at h; exact h) fun w hw => by rw [OtP, dv' hw, md' hw, OtW, Ot, Ot, Ork, Ora]
theorem Osum_eq (k) : Osum k = ∑ x ∈ range 222, Ot k x := by
  rw [Osum]; split_ifs with h
  --> h : Obad k = 0  ⊢ ∑ w ∈ range 111, psum (OtP (111 * k + w)) = ∑ x ∈ range 222, Ot k x
  exacts [pksum (Opk h), rfl]
theorem OS_eq (k v c) : OS k v c = ∑ x ∈ range 222, Ot k x * mS v c x := by
  rw [OS]; split_ifs with h z
  --> h : Obad k = 0 ∧ Sbad (2 * c + v) = 0 ∧ v < 2;  z : Onz k = 0
  --> ⊢ 66000 * Ssum v c = ∑ x ∈ range 222, Ot k x * mS v c x
  · rw [Onz] at z; rw [Ssum]; /-> z : (∑ w ∈ range 111, if OtP (111 * k + w) = 283467841602000 then 0 else 1) = 0  ⊢ 66000 * ∑ x ∈ range 222, mS v c x = ∑ x ∈ range 222, Ot k x * mS v c x -/ exact (pkzero (Opk h.1) z 66000 (by norm_num) (mS v c)).symm
  --> h : Obad k = 0 ∧ Sbad (2 * c + v) = 0 ∧ v < 2;  z : ¬Onz k = 0
  --> ⊢ Odot (111 * k) (111 * (2 * c + v)) = ∑ x ∈ range 222, Ot k x * mS v c x
  · rw [Odot]; rw [Sbad] at h
    --> h : Obad k = 0 ∧ (∑ w ∈ range 111, if mSP (111 * (2 * c + v) + w) = 0 then 1 else 0) = 0 ∧ v < 2
    --> ⊢ ∑ w ∈ range 111, pdot (OtP (111 * k + w)) (mSP (111 * (2 * c + v) + w)) = ∑ x ∈ range 222, Ot k x * mS v c x
    exact pkdot (Opk h.1) (pkd (mS v c) h.2.1 fun w hw => by rw [mSP, dv' hw, md' hw, dv' h.2.2, md' h.2.2])
  --> h : ¬(Obad k = 0 ∧ Sbad (2 * c + v) = 0 ∧ v < 2)
  --> ⊢ ∑ x ∈ range 222, Ot k x * mS v c x = ∑ x ∈ range 222, Ot k x * mS v c x
  · rfl
theorem DF_eq (k v d c) : DF k v d c = ∑ L ∈ range 73, Dt k L * F2 v d c L := by
  rw [DF]; split_ifs with h
  --> h : Dbad k = 0 ∧ Fbad (mC * (9 * d + v) + c) = 0 ∧ v < 9 ∧ c < mC
  --> ⊢ Ddot (36 * k) (36 * (mC * (9 * d + v) + c)) + Dt k 72 * F2 v d c 72 = ∑ L ∈ range 73, Dt k L * F2 v d c L
  · obtain ⟨a, b, hv, hc⟩ := h
    --> a : Dbad k = 0;  b : Fbad (mC * (9 * d + v) + c) = 0;  hv : v < 9;  hc : c < mC
    rw [Dbad] at a; rw [Fbad] at b
    --> a : (∑ w ∈ range 36, if DtP (36 * k + w) = 0 then 1 else 0) = 0
    --> b : (∑ w ∈ range 36, if F2P (36 * (mC * (9 * d + v) + c) + w) = 0 then 1 else 0) = 0
    rw [Ddot, sum_range_succ _ 72, pkdot (pkd (Dt k) a fun w hw => by rw [DtP, dv' hw, md' hw])
      (pkd (F2 v d c) b fun w hw => by rw [F2P, dv' hw, md' hw, F2f, F2f, dv' hc, md' hc, dv' hv, md' hv])]
  --> h : ¬(Dbad k = 0 ∧ Fbad (mC * (9 * d + v) + c) = 0 ∧ v < 9 ∧ c < mC)
  --> ⊢ ∑ L ∈ range 73, Dt k L * F2 v d c L = ∑ L ∈ range 73, Dt k L * F2 v d c L
  · rfl
theorem Cpk (z n) : Pkd n (fun w => CtP (z + w)) (Cun z) := fun w _ => by
  --> ⊢ (fun w => CtP (z + w)) w % 4294967296 = Cun z (2 * w) ∧ (fun w => CtP (z + w)) w / 4294967296 = Cun z (2 * w + 1)
  rw [Cun, Cun, unpak, unpak, if_pos (by omega), if_neg (by omega), show 2 * w / 2 = w by omega, show (2 * w + 1) / 2 = w by omega]; /-> ⊢ … = CtP (z + w) % 4294967296 ∧ … = CtP (z + w) / 4294967296 -/ exact ⟨rfl, rfl⟩
theorem Cdot_eq (y z n) : Cdot (Cseg y n) (Cseg z n) y z n = ∑ c ∈ range (2 * n), Cun y c * Cun z c := by
  have a (z : ℕ) : Cseg z n / 2 = ∑ c ∈ range (2 * n), Cun z c := by
    rw [Cseg, pksum (Cpk z n)]; /-> ⊢ (2 * ∑ x ∈ range (2 * n), Cun z x + if (∑ w ∈ range n, if CtP (z + w) = 36028797027352576 then 0 else 1) = 0 then 0 else 1) / 2 = ∑ c ∈ range (2 * n), Cun z c -/ exact dv' (by split <;> norm_num) _
  have b (z : ℕ) (h : Cseg z n % 2 = 0) (f : ℕ → ℕ) : ∑ c ∈ range (2 * n), Cun z c * f c = 8388608 * ∑ c ∈ range (2 * n), f c := by
    refine pkzero (Z := 36028797027352576) (Cpk z n) ?_ _ (by norm_num) f
    --> ⊢ (∑ w ∈ range n, if CtP (z + w) = 36028797027352576 then 0 else 1) = 0
    by_contra c; rw [Cseg, if_neg c] at h; /-> h : (2 * ∑ w ∈ range n, psum (CtP (z + w)) + 1) % 2 = 0;  c : ¬(∑ w ∈ range n, if CtP (z + w) = 36028797027352576 then 0 else 1) = 0  ⊢ False -/ omega
  rw [Cdot]; split_ifs with h g
  --> h : Cseg y n % 2 = 0  ⊢ 8388608 * (Cseg z n / 2) = ∑ c ∈ range (2 * n), Cun y c * Cun z c
  · rw [a, b y h]
  --> h : ¬Cseg y n % 2 = 0;  g : Cseg z n % 2 = 0
  --> ⊢ 8388608 * (Cseg y n / 2) = ∑ c ∈ range (2 * n), Cun y c * Cun z c
  · rw [a, ← b z g]; /-> ⊢ ∑ c ∈ range (2 * n), Cun z c * Cun y c = ∑ c ∈ range (2 * n), Cun y c * Cun z c -/ simp only [mul_comm]
  --> h : ¬Cseg y n % 2 = 0;  g : ¬Cseg z n % 2 = 0
  --> ⊢ ∑ w ∈ range n, pdot (CtP (y + w)) (CtP (z + w)) = ∑ c ∈ range (2 * n), Cun y c * Cun z c
  · exact pkdot (Cpk y n) (Cpk z n)
theorem Crow_eq (h : Blk.Facts) (k l) : Crow k l = ∑ c ∈ range mC, Ct k c * Ct l c := by
  have e (z c : ℕ) : Cun z (2 * hA + c) = Cun (z + hA) c := by rw [Cun, Cun, Nat.mul_add_div two_pos, Nat.mul_add_mod, add_assoc]
  rw [Crow, CsA, CsA, CsB, CsB, Cdot_eq, Cdot_eq, h.2.2.2.1, sum_range_add]; /-> ⊢ ∑ c ∈ range (2 * hA), Cun ((hA + hB) * k) c * Cun ((hA + hB) * l) c + ∑ c ∈ range (2 * hB), Cun ((hA + hB) * k + hA) c * Cun ((hA + hB) * l + hA) c = ∑ x ∈ range (2 * hA), Ct k x * Ct l x + ∑ x ∈ range (2 * hB), Ct k (2 * hA + x) * Ct l (2 * hA + x) -/ simp only [Ct, e]
variable (F : OccF) (h : Blk.Facts) {i : ℕ} (hi : i < 192) (ha : actv i = 1)
include h hi ha
theorem dec (t : ℕ) (ht : t < 4) {a g} (h1 : a < rcn t i) (hg : g < sz1 (i % 64)) :
    dI t (ro t i a + g) = i ∧ dA t (ro t i a + g) = a ∧ dB t (ro t i a + g) = g := by
  have e := (blk1 h i hi 0 (by omega)).2.2.2.1 t ht a h1 g hg
  --> e : dI t (ro t i a + g) = i
  rw [dA, dB, e, ro, add_assoc, Nat.add_sub_cancel_left, dv' hg, md' hg]; /-> ⊢ i = i ∧ a = a ∧ g = g -/ simp
theorem Ct_near {e g c} (he : e < ne i) (hg : g < sz1 (i % 64)) (hc : c < mC) :
    |wt i g c * Cm i e g c - un i * (Ct (ro 3 i e + g) c - 8388608)| ≤ un i := by
  obtain ⟨-, hu, -, -, -, -, h1, -⟩ := blk1 h i hi 0 (by omega)
  --> hu : 0 < un i;  h1 : ∀ e < ne i, ∀ g < sz1 (i % 64), ∀ c < mC, 0 < Ct (ro 3 i e + g) c
  have h1 := h1 e he g hg c hc
  --> h1 : 0 < Ct (ro 3 i e + g) c
  have d := dec h hi ha 3 (by omega) (a := e) he hg
  --> d : dI 3 (ro 3 i e + g) = i ∧ dA 3 (ro 3 i e + g) = e ∧ dB 3 (ro 3 i e + g) = g
  have ce : Ct (ro 3 i e + g) c = CtF i e g c := by
    have hw : c / 2 < hA + hB := by have := h.2.2.2.1; /-> this : mC = 2 * hA + 2 * hB -/ omega
    rw [Ct, Cun, CtP, dv' hw, md' hw, CtV, Cre, Crg, d.1, d.2.1, d.2.2, CtW, unpak] at h1 ⊢
    --> h1 : 0 < if c % 2 = 0 then pak (CtF i e g (2 * (c / 2))) (CtF i e g (2 * (c / 2) + 1)) % 4294967296 else pak (CtF i e g (2 * (c / 2))) (CtF i e g (2 * (c / 2) + 1)) / 4294967296
    --> ⊢ (if c % 2 = 0 then pak (CtF i e g (2 * (c / 2))) (CtF i e g (2 * (c / 2) + 1)) % 4294967296 else pak (CtF i e g (2 * (c / 2))) (CtF i e g (2 * (c / 2) + 1)) / 4294967296) = CtF i e g c
    have p := pak_ne (a := CtF i e g (2 * (c / 2))) (b := CtF i e g (2 * (c / 2) + 1)) fun z => by
      --> z : pak (CtF i e g (2 * (c / 2))) (CtF i e g (2 * (c / 2) + 1)) = 0  ⊢ False
      rw [z, Nat.zero_mod, Nat.zero_div, ite_self] at h1; /-> h1 : 0 < 0 -/ exact lt_irrefl _ h1
    --> p : pak (CtF i e g (2 * (c / 2))) (CtF i e g (2 * (c / 2) + 1)) % 4294967296 = CtF i e g (2 * (c / 2)) ∧ pak (CtF i e g (2 * (c / 2))) (CtF i e g (2 * (c / 2) + 1)) / 4294967296 = CtF i e g (2 * (c / 2) + 1)
    rw [p.1, p.2]; clear p h1; /-> h1 : ∀ e < ne i, ∀ g < sz1 (i % 64), ∀ c < mC, 0 < Ct (ro 3 i e + g) c  ⊢ (if c % 2 = 0 then CtF i e g (2 * (c / 2)) else CtF i e g (2 * (c / 2) + 1)) = CtF i e g c -/ split <;> exact congrArg _ (by omega)
  rw [ce, CtF] at h1 ⊢; clear ce
  --> h1 : 0 < (CP i e g c + 8388608 * dvs i g c - CQ i e g c) / dvs i g c
  --> ⊢ |wt i g c * Cm i e g c - un i * (↑((CP i e g c + 8388608 * dvs i g c - CQ i e g c) / dvs i g c) - 8388608)| ≤ un i
  rw [wt, Cm]
  --> ⊢ |un i * 4503599627370496 / ↑(dvs i g c) * ((↑(CP i e g c) - ↑(CQ i e g c)) / 4503599627370496) - …| ≤ un i
  generalize CP i e g c = P at *; generalize CQ i e g c = Q at *; generalize dvs i g c = D at *
  --> P Q D : ℕ;  h1 : 0 < (P + 8388608 * D - Q) / D
  --> ⊢ |un i * 4503599627370496 / ↑D * ((↑P - ↑Q) / 4503599627370496) - un i * (↑((P + 8388608 * D - Q) / D) - 8388608)| ≤ un i
  obtain ⟨hD, h2⟩ := Nat.div_pos_iff.1 h1
  --> hD : 0 < D;  h2 : D ≤ P + 8388608 * D - Q
  have h3 := csub (hD.trans_le h2)
  --> h3 : ↑(P + 8388608 * D - Q) = ↑(P + 8388608 * D) - ↑Q
  generalize P + 8388608 * D - Q = n at *
  --> n : ℕ;  h1 : 0 < n / D;  h2 : D ≤ n;  h3 : ↑n = ↑(P + 8388608 * D) - ↑Q
  --> ⊢ |un i * 4503599627370496 / ↑D * ((↑P - ↑Q) / 4503599627370496) - un i * (↑(n / D) - 8388608)| ≤ un i
  have h4 : (D : ℝ) * (n / D : ℕ) + (n % D : ℕ) = n := by exact_mod_cast Nat.div_add_mod n D
  have h5 : ((n % D : ℕ) : ℝ) ≤ D := by exact_mod_cast (Nat.mod_lt n hD).le
  have hD : (0:ℝ) < D := by exact_mod_cast hD
  push_cast at h3
  --> h3 : ↑n = ↑P + 8388608 * ↑D - ↑Q
  rw [show (P : ℝ) - Q = D * (n / D : ℕ) + (n % D : ℕ) - 8388608 * D by linarith]
  --> ⊢ |un i * 4503599627370496 / ↑D * ((↑D * ↑(n / D) + ↑(n % D) - 8388608 * ↑D) / 4503599627370496) - un i * (↑(n / D) - 8388608)| ≤ un i
  calc _ = |un i * ((n % D : ℕ) / D)| := by congr 1; field_simp; /-> ⊢ ↑D * ↑(n / D) + ↑(n % D) - ↑D * 8388608 - ↑D * (↑(n / D) - 8388608) = ↑(n % D) -/ ring
    _ ≤ _ := by rw [abs_of_nonneg (by positivity)]; /-> ⊢ un i * (↑(n % D) / ↑D) ≤ un i -/ exact mul_le_of_le_one_right hu.le ((div_le_one hD).2 h5)
omit hi in
theorem CG_eq {e f} (he : e < ne i) (hf : f < ne i) : CG i e f = ∑ r ∈ range (sz1 (i % 64)) ×ˢ range mC,
    (Ct (ro 3 i e + r.1) r.2 - 8388608 : ℝ) * (Ct (ro 3 i f + r.1) r.2 - 8388608) := by
  simp only [CG, Csum, Crs, Crows, Crow_eq h, ha, he, hf, and_self, if_true, sum_product, sdot, Nat.cast_sum, sum_sub_distrib, sum_add_distrib,
    ← mul_sum, sum_const, card_range, nsmul_eq_mul, Nat.cast_mul]
  ring
include F
theorem evN_eq {g s} (hg : g < sz1 (i % 64)) (o : Ok 8192 bk1 (i % 64) s) :
    (evN (ro 0 i g) s : ℝ) = 16500 + 16384 * ∑ j ∈ range (sz1 (i % 64)), evd ps1 s j * UU i g j := by
  rw [← F.p1.ev' o, evN, sgn_def, UU, Ur]
  --> ⊢ ↑(if s % 3 = 0 then mU (ro 0 i g + ps1 (s / 3)) else if s % 3 = 1 then 33000 - mU (ro 0 i g + ps1 (s / 3)) else 16500) = 16500 + 16384 * ((if s % 3 = 0 then 1 else if s % 3 = 1 then -1 else 0) * ((↑(mU (ro 0 i g + ps1 (s / 3))) - 16500) / 16384))
  rcases o with o | ⟨o, e⟩
  --> o : s % 3 = 2
  · simp [o]
  --> o : s / 3 < 8192;  e : bk1 (s / 3) = i % 64
  have := (blk1 h i hi 0 (by omega)).2.2.2.2.1 g hg _ (e ▸ (F.p1.1 _ o).2.1)
  --> this : mU (ro 0 i g + ps1 (s / 3)) ≤ 33000
  split_ifs <;> push_cast [this] <;> ring
theorem Dt_eq {g k L} (hg : g < sz1 (i % 64)) (hk : k < nlow i) (hL : L < 73) :
    (Dt (ro 1 i k + g) L : ℝ) - 553648128 = 268435456 * Kb (i % 64) L (UU i g) (UU i k) := by
  obtain ⟨-, -, hl, -, -, h1, -⟩ := blk1 h i hi 0 (by omega)
  --> hl : nlow i ≤ sz1 (i % 64);  h1 : ∀ h < nlow i, ∀ g < sz1 (i % 64), ∀ L < 73, 0 < Dt (ro 1 i h + g) L
  have h1 := h1 k hk g hg L hL
  --> h1 : 0 < Dt (ro 1 i k + g) L
  have d := dec h hi ha 1 (by omega) (a := k) hk hg
  --> d : dI 1 (ro 1 i k + g) = i ∧ dA 1 (ro 1 i k + g) = k ∧ dB 1 (ro 1 i k + g) = g
  rw [Dt, d.1, d.2.1, d.2.2, DtF, Usm, Dsm, if_pos ⟨ha, hg⟩, if_pos hk, ← sum_add_distrib] at h1 ⊢
  --> h1 : 0 < ∑ j ∈ range (sz1 (i % 64)), (mU (ro 0 i g + j) * Du L (ro 1 i k + j) + 544500000) + 553648128 - ∑ x ∈ range (sz1 (i % 64)), (33000 * mU (ro 0 i g + x) + 16500 * Du L (ro 1 i k + x))
  --> ⊢ ↑(∑ j ∈ range (sz1 (i % 64)), (mU (ro 0 i g + j) * Du L (ro 1 i k + j) + 544500000) + 553648128 - ∑ x ∈ range (sz1 (i % 64)), (33000 * mU (ro 0 i g + x) + 16500 * Du L (ro 1 i k + x))) - 553648128 = …
  rw [csub h1, Nat.cast_add, Nat.cast_ofNat, add_sub_right_comm, add_sub_cancel_right, Nat.cast_sum, Nat.cast_sum, ← sum_sub_distrib, Kb, bil, mul_sum]
  --> ⊢ ∑ x ∈ range (sz1 (i % 64)), (↑(mU (ro 0 i g + x) * Du L (ro 1 i k + x) + 544500000) - ↑…) = ∑ i_1 ∈ range (sz1 (i % 64)), 268435456 * (UU i g i_1 * ∑ j ∈ range (sz1 (i % 64)), Dm (i % 64) L i_1 j * UU i k j)
  refine sc fun j hj => ?_
  --> j : ℕ;  hj : j < sz1 (i % 64)
  --> ⊢ ↑(mU (ro 0 i g + j) * Du L (ro 1 i k + j) + 544500000) - ↑(33000 * mU (ro 0 i g + j) + 16500 * Du L (ro 1 i k + j)) = 268435456 * (UU i g j * ∑ j_1 ∈ range (sz1 (i % 64)), Dm (i % 64) L j j_1 * UU i k j_1)
  have d := dec h hi ha 1 (by omega) (a := k) hk hj
  --> d : dI 1 (ro 1 i k + j) = i ∧ dA 1 (ro 1 i k + j) = k ∧ dB 1 (ro 1 i k + j) = j
  have e (t) (ht : t < 2) := evN_eq F h hi ha (hk.trans_le hl) (F.d' (by omega) hj hL ht)
  --> e : ∀ t < 2, ↑(evN (ro 0 i k) (dG (ls1 (i % 64) j) L t)) = 16500 + 16384 * ∑ j_1 ∈ range (sz1 (i % 64)), evd ps1 (dG (ls1 (i % 64) j) L t) j_1 * UU i k j_1
  simp only [Du, d.1, d.2.1, d.2.2, Dm, s2, add_mul, sum_add_distrib]; push_cast
  rw [e 0 (by omega), e 1 (by omega), UU, Ur]; ring
theorem Cm_low {e g c} (he : e < sz0 (i % 64)) (hg : g < sz1 (i % 64)) :
    Cm i e g c = ∑ x ∈ range 222, mSr (abk i) c x * ∑ j ∈ range (sz1 (i % 64)), Om (i % 64) x e j * UU i g j := by
  trans (∑ x ∈ range 222, (Ot (ro 2 i e + g) x - 66000 : ℝ) * (mS (abk i) c x - 16777216)) / 137438953472
  --> ⊢ Cm i e g c = (∑ x ∈ range 222, (↑(Ot (ro 2 i e + g) x) - 66000) * (↑(mS (abk i) c x) - 16777216)) / 137438953472
  · rw [Cm, CP, CQ, if_pos he, if_pos he, CP0, OS_eq, Osum_eq, Ssum, sdot, Nat.cast_mul, Nat.cast_add, Nat.cast_mul (_ + _), Nat.cast_add]; push_cast; ring
  --> ⊢ (∑ x ∈ range 222, (↑(Ot (ro 2 i e + g) x) - 66000) * (↑(mS (abk i) c x) - 16777216)) / 137438953472 = …
  rw [sum_div]; refine sc fun x hx => ?_
  --> x : ℕ;  hx : x < 222  ⊢ … / 137438953472 = …
  have d := dec h hi ha 2 (by omega) (a := e) he hg
  --> d : dI 2 (ro 2 i e + g) = i ∧ dA 2 (ro 2 i e + g) = e ∧ dB 2 (ro 2 i e + g) = g
  have q (s t) (hs : s < 2) (ht : t < 2) := evN_eq F h hi ha hg (F.o' (by omega) he hx hs ht)
  --> q : ∀ (s t : ℕ), s < 2 → t < 2 → ↑(evN (ro 0 i g) (oG (ls0 (i % 64) e) x s t)) = 16500 + 16384 * ∑ j ∈ range (sz1 (i % 64)), evd ps1 (oG (ls0 (i % 64) e) x s t) j * UU i g j
  simp only [Ot, OtF, d.1, d.2.1, d.2.2, Om, s2, add_mul, sum_add_distrib, mSr]; push_cast
  simp only [q, Nat.zero_lt_two, Nat.one_lt_two]; ring
theorem Cm_high {e g c} (he : eg i e < nlow i) (hg : g < sz1 (i % 64)) :
    Cm i (sz0 (i % 64) + e) g c = ∑ L ∈ range 73, F2r (lev i) L c (ec i e) * Kb (i % 64) L (UU i g) (UU i (eg i e)) := by
  trans (∑ L ∈ range 73, (Dt (ro 1 i (eg i e) + g) L - 553648128 : ℝ) * (F2 (lev i) (ec i e) c L - 134217728)) / 4503599627370496
  --> ⊢ Cm i (sz0 (i % 64) + e) g c = (∑ L ∈ range 73, (↑(Dt (ro 1 i (eg i e) + g) L) - 553648128) * (↑(F2 (lev i) (ec i e) c L) - 134217728)) / 4503599627370496
  · rw [Cm, CP, CQ, if_neg (by omega), if_neg (by omega), CP1, DF_eq, Dsum, Fsum, sdot, Nat.add_sub_cancel_left, Nat.cast_add, Nat.cast_add]; push_cast; ring
  --> ⊢ (∑ L ∈ range 73, (↑(Dt (ro 1 i (eg i e) + g) L) - 553648128) * (↑(F2 (lev i) (ec i e) c L) - 134217728)) / 4503599627370496 = …
  rw [sum_div]; /-> ⊢ ∑ i_1 ∈ range 73, (↑(Dt (ro 1 i (eg i e) + g) i_1) - 553648128) * (↑(F2 (lev i) (ec i e) c i_1) - 134217728) / 4503599627370496 = … -/ exact sc fun L hL => by rw [Dt_eq F h hi ha hg he hL, F2r]; /-> L : ℕ;  hL : L < 73  ⊢ 268435456 * … * (↑(F2 (lev i) (ec i e) c L) - 134217728) / 4503599627370496 = (↑(F2 (lev i) (ec i e) c L) - 134217728) / 16777216 * Kb (i % 64) L (UU i g) (UU i (eg i e)) -/ ring

theorem block (hc : Cone.Facts) : ∃ V : ℕ → ℕ → ℝ, ∀ (x0 : ℕ → ℝ) (x : ℕ → ℕ → ℝ), (∀ k < abk i * 99,
    ∑ a ∈ range (sz0 (i % 64)), zz k a * x0 a + ∑ e ∈ range (nE i), zz k (sz0 (i % 64) + e) *
      ∑ j ∈ range (sz1 (i % 64)), x (ec i e) j * V j (eg i e) = 0) → 0 ≤ Qi i x0 x := by
  obtain ⟨hv, hu, hl, -, -, -, -, hE, hw, -, hUU, hY⟩ := blk1 h i hi 0 (by omega)
  --> hv : lev i < 9;  hu : 0 < un i;  hl : nlow i ≤ sz1 (i % 64)
  --> hE : ∀ e < nE i, eg i e < nlow i ∧ ec i e < mC ∧ ∀ f < nE i, eg i e ≠ eg i f ∨ ec i e ≠ ec i f ∨ e = f
  --> hw : ∀ g < sz1 (i % 64), ∀ c < mC, isE i g c ≠ 0 ∨ 1 ≤ wt i g c ^ 2 * dd i g c
  --> hUU : psd (sz1 (i % 64)) fun g h => rUU (ro 0 i g) (ro 0 i h) (sz1 (i % 64)) - if g = h then 1 else 0
  --> hY : psd (sz1 (i % 64)) fun g h => rUYU (ro 0 i g) (ro 0 i h) (sz1 (i % 64)) - if g = h then yv i g else 0
  have hb : i % 64 < 64 := by omega
  have nrm {z u : ℕ → ℝ} (e : ∀ j < sz1 (i % 64), ∑ g ∈ range (sz1 (i % 64)), z g * UU i g j = u j) :
      ∑ g ∈ range (sz1 (i % 64)), z g ^ 2 ≤ ∑ j ∈ range (sz1 (i % 64)), u j ^ 2 := by
    have := quad_le hUU z
    --> this : quad (sz1 (i % 64)) (fun i j => if i = j then 1 else 0) z ≤ quad (sz1 (i % 64)) (fun i_1 j => rUU (ro 0 i i_1) (ro 0 i j) (sz1 (i % 64))) z
    simp only [rUU_eq] at this
    --> this : … ≤ quad (sz1 (i % 64)) (fun i_1 j => ∑ j_1 ∈ range (sz1 (i % 64)), Ur (ro 0 i i_1 + j_1) * Ur (ro 0 i j + j_1)) z
    rw [quad_diagonal (fun _ => 1), quad_gram _ _ fun j g => Ur (ro 0 i g + j)] at this
    --> this : ∑ i ∈ range (sz1 (i % 64)), 1 * z i ^ 2 ≤ ∑ k ∈ range (sz1 (i % 64)), (∑ i_1 ∈ range (sz1 (i % 64)), Ur (ro 0 i i_1 + k) * z i_1) ^ 2
    simp only [one_mul] at this
    --> this : ∑ x ∈ range (sz1 (i % 64)), z x ^ 2 ≤ …
    exact this.trans_eq (sc fun j hj => by rw [← e j hj]; /-> j : ℕ;  hj : j < sz1 (i % 64)  ⊢ (∑ i_1 ∈ range (sz1 (i % 64)), Ur (ro 0 i i_1 + j) * z i_1) ^ 2 = (∑ g ∈ range (sz1 (i % 64)), z g * UU i g j) ^ 2 -/ simp only [UU, mul_comm])
  obtain ⟨V, hV⟩ := onto (n := sz1 (i % 64)) (UU i) fun z hz g hg => by
    --> z : ℕ → ℝ;  hz : ∀ j < sz1 (i % 64), ∑ g ∈ range (sz1 (i % 64)), z g * UU i g j = 0;  g : ℕ
    --> hg : g < sz1 (i % 64)  ⊢ z g = 0
    have := (single_le_sum (f := fun g => z g ^ 2) (fun _ _ => sq_nonneg _) (mem_range.2 hg)).trans (nrm (u := fun _ => 0) hz)
    --> this : z g ^ 2 ≤ ∑ j ∈ range (sz1 (i % 64)), 0 ^ 2
    simpa using this
  --> V : ℕ → ℕ → ℝ
  --> hV : ∀ (x : ℕ → ℝ), ∀ j < sz1 (i % 64), ∑ g ∈ range (sz1 (i % 64)), (∑ k ∈ range (sz1 (i % 64)), x k * V k g) * UU i g j = x j
  refine ⟨V, fun x0 x hz => ?_⟩
  --> x0 : ℕ → ℝ;  x : ℕ → ℕ → ℝ
  --> hz : ∀ k < abk i * 99, ∑ a ∈ range (sz0 (i % 64)), zz k a * x0 a + ∑ e ∈ range (nE i), zz k (sz0 (i % 64) + e) * ∑ j ∈ range (sz1 (i % 64)), x (ec i e) j * V j (eg i e) = 0
  let R := range (sz1 (i % 64)) ×ˢ range mC
  have hR {r} (hr : r ∈ R) : r.1 < sz1 (i % 64) ∧ r.2 < mC := by simpa [R] using hr
  let N (r s : ℕ × ℕ) := ∑ L ∈ range 73, F2r (lev i) L r.2 s.2 * Kb (i % 64) L (UU i r.1) (UU i s.1)
  have hN (z : ℕ × ℕ → ℝ) (x : ℕ → ℕ → ℝ) (e : ∀ c, ∀ j < sz1 (i % 64), ∑ g ∈ range (sz1 (i % 64)), z (g, c) * UU i g j = x c j) :
      ∑ r ∈ R, z r * ∑ s ∈ R, z s * N r s = ∑ c ∈ range mC, ∑ d ∈ range mC, ∑ L ∈ range 73, F2r (lev i) L c d * Kb (i % 64) L (x c) (x d) := by
    simp only [R, sum_product_right, N, mul_sum]
    --> ⊢ ∑ x ∈ range mC, ∑ x_1 ∈ range (sz1 (i % 64)), ∑ x_2 ∈ range mC, ∑ x_3 ∈ range (sz1 (i % 64)), ∑ x_4 ∈ range 73, z (x_1, x) * (z (x_3, x_2) * (F2r (lev i) x_4 x x_2 * Kb (i % 64) x_4 (UU i x_1) (UU i x_3))) = …
    refine sc fun c _ => ?_
    --> hz : ∀ k < abk i * 99, … + ∑ e ∈ range (nE i), zz k (sz0 (i % 64) + e) * ∑ j ∈ range (sz1 (i % 64)), x✝¹ (ec i e) j * V j (eg i e) = 0
    --> c : ℕ;  x✝ : c < mC
    --> ⊢ ∑ x ∈ range (sz1 (i % 64)), ∑ x_1 ∈ range mC, ∑ x_2 ∈ range (sz1 (i % 64)), ∑ x_3 ∈ range 73, z (x, c) * (z (x_2, x_1) * (F2r (lev i) x_3 c x_1 * Kb (i % 64) x_3 (UU i x) (UU i x_2))) = …
    rw [sum_comm]; refine sc fun d _ => ?_
    --> hz : ∀ k < abk i * 99, … + ∑ e ∈ range (nE i), zz k (sz0 (i % 64) + e) * ∑ j ∈ range (sz1 (i % 64)), x✝² (ec i e) j * V j (eg i e) = 0
    --> d : ℕ;  x✝ : d < mC
    --> ⊢ ∑ x ∈ range (sz1 (i % 64)), ∑ x_1 ∈ range (sz1 (i % 64)), ∑ x_2 ∈ range 73, z (x, c) * (z (x_1, d) * (F2r (lev i) x_2 c d * Kb (i % 64) x_2 (UU i x) (UU i x_1))) = …
    rw [← sin2]; refine sc fun L _ => ?_
    --> hz : ∀ k < abk i * 99, … + ∑ e ∈ range (nE i), zz k (sz0 (i % 64) + e) * ∑ j ∈ range (sz1 (i % 64)), x✝³ (ec i e) j * V j (eg i e) = 0
    --> L : ℕ;  x✝ : L < 73
    --> ⊢ ∑ b ∈ range (sz1 (i % 64)), ∑ c_1 ∈ range (sz1 (i % 64)), z (b, c) * (z (c_1, d) * (F2r (lev i) L c d * Kb (i % 64) L (UU i b) (UU i c_1))) = …
    conv_rhs => rw [Kb, bil_both (e c) (e d), bil]
    --> ⊢ … = F2r (lev i) L c d * ∑ i_1 ∈ range (sz1 (i % 64)), z (i_1, c) * ∑ j ∈ range (sz1 (i % 64)), bil (sz1 (i % 64)) (sz1 (i % 64)) (Dm (i % 64) L) (UU i i_1) (UU i j) * z (j, d)
    simp only [mul_sum]; /-> ⊢ … = ∑ x ∈ range (sz1 (i % 64)), ∑ i_1 ∈ range (sz1 (i % 64)), F2r (lev i) L c d * (z (x, c) * (bil (sz1 (i % 64)) (sz1 (i % 64)) (Dm (i % 64) L) (UU i x) (UU i i_1) * z (i_1, d))) -/ exact sc fun _ _ => sc fun _ _ => by rw [Kb]; ring
  let z (r : ℕ × ℕ) := ∑ j ∈ range (sz1 (i % 64)), x r.2 j * V j r.1
  have zx (c) : ∀ j < sz1 (i % 64), ∑ g ∈ range (sz1 (i % 64)), z (g, c) * UU i g j = x c j := hV (x c)
  let v e := if e < sz0 (i % 64) then x0 e else z (eg i (e - sz0 (i % 64)), ec i (e - sz0 (i % 64)))
  have v1 (e) : v (sz0 (i % 64) + e) = z (eg i e, ec i e) := by simp [v]
  have v0 {e} (he : e < sz0 (i % 64)) : v e = x0 e := if_pos he
  have key := schur R N (fun r hr s hs => by
      --> r : ℕ × ℕ;  hr : r ∈ R;  s : ℕ × ℕ;  hs : s ∈ R  ⊢ N r s = N s r
      have e : ∀ L ∈ range 73, trL L ∈ range 73 ∧ trL (trL L) = L := by unfold trL; /-> ⊢ ∀ L ∈ range 73, L / 36 * 36 + L % 6 * 6 + L % 36 / 6 ∈ range 73 ∧ (L / 36 * 36 + L % 6 * 6 + L % 36 / 6) / 36 * 36 + (L / 36 * 36 + L % 6 * 6 + L % 36 / 6) % 6 * 6 + (L / 36 * 36 + L % 6 * 6 + L % 36 / 6) % 36 / 6 = L -/ decide
      refine sum_nbij' trL trL (fun L hL => (e L hL).1) (fun L hL => (e L hL).1) (fun L hL => (e L hL).2) (fun L hL => (e L hL).2) fun L hL => ?_
      --> L : ℕ;  hL : L ∈ range 73
      --> ⊢ F2r (lev i) L r.2 s.2 * Kb (i % 64) L (UU i r.1) (UU i s.1) = F2r (lev i) (trL L) s.2 r.2 * Kb (i % 64) (trL L) (UU i s.1) (UU i r.1)
      have hL' := mem_range.1 hL
      --> hL' : L < 73
      rw [Kb_eq F hb hL', Kb_eq F hb (mem_range.1 (e L hL).1), KF_tr F hL', F2r, F2r, ((hc.1 _ hv).2 _ (hR hs).2 _ (hR hr).2 L hL').2])
    (fun z => by
      --> zx : ∀ (c j : ℕ), j < sz1 (i % 64) → ∑ g ∈ range (sz1 (i % 64)), z✝ (g, c) * UU i g j = x c j
      --> v1 : ∀ (e : ℕ), v (sz0 (i % 64) + e) = z✝ (eg i e, ec i e)  ⊢ 0 ≤ ∑ r ∈ R, z r * ∑ s ∈ R, z s * N r s
      rw [hN z _ fun c j _ => rfl]
      --> ⊢ 0 ≤ ∑ c ∈ range mC, ∑ d ∈ range mC, ∑ L ∈ range 73, F2r (lev i) L c d * Kb (i % 64) L (fun j => ∑ g ∈ range (sz1 (i % 64)), z (g, c) * UU i g j) fun j => ∑ g ∈ range (sz1 (i % 64)), z (g, d) * UU i g j
      refine (NF_nonneg F hc hv (fun c => ext1 (i % 64) fun j => ∑ g ∈ range (sz1 (i % 64)), z (g, c) * UU i g j) fun c j _ => ?_).trans_eq
        (sc fun c _ => sc fun d _ => sc fun L hL => by rw [Kb_eq F hb hL])
      --> c j : ℕ;  x✝ : j < 8192  ⊢ ext1 (i % 64) … j = 0 ∨ bk1 j / 8 + bk1 j % 8 - 1 = lev i
      by_cases e : bk1 j = i % 64
      --> e : bk1 j = i % 64
      · exact .inr (by rw [e, lev])
      --> e : ¬bk1 j = i % 64
      · exact .inl (if_neg e))
    (sz0 (i % 64)) (nE i) (fun e => (eg i e, ec i e))
    (fun e he => mem_product.2 ⟨mem_range.2 ((hE e he).1.trans_le hl), mem_range.2 (hE e he).2.1⟩)
    (fun e he f hf q => by have := (hE e he).2.2 f hf; simp only [Prod.mk.injEq] at q; /-> e : ℕ;  he : e < nE i;  f : ℕ;  hf : f < nE i;  this : eg i e ≠ eg i f ∨ ec i e ≠ ec i f ∨ e = f;  q : eg i e = eg i f ∧ ec i e = ec i f  ⊢ e = f -/ tauto)
    (fun e r => Cm i e r.1 r.2) (fun e he r hr => Cm_high F h hi ha (hE e he).1 (hR hr).1)
    (fun r => dd i r.1 r.2) (fun r => wt i r.1 r.2)
    (fun r hr => (hw _ (hR hr).1 _ (hR hr).2).imp_left fun q => by
      --> r : ℕ × ℕ;  hr : r ∈ R;  q : isE i r.1 r.2 ≠ 0  ⊢ ∃ e < nE i, (eg i e, ec i e) = r
      obtain ⟨e, he, q⟩ := exists_ne_zero_of_sum_ne_zero q
      --> e : ℕ;  he : e ∈ range (nE i);  q : (if eg i e = r.1 ∧ ec i e = r.2 then 1 else 0) ≠ 0
      exact ⟨e, mem_range.1 he, by simpa [Prod.ext_iff] using q⟩) z v v1 (Zm i) (tht i) fun e he => if_pos he
  change quad (ne i) (MEE i) v - ∑ r ∈ R, (∑ e ∈ range (ne i), wt i r.1 r.2 * Cm i e r.1 r.2 * (tht i e * v e)) ^ 2 ≤ _ at key
  --> key : quad (ne i) (MEE i) v - ∑ r ∈ R, (∑ e ∈ range (ne i), wt i r.1 r.2 * Cm i e r.1 r.2 * (tht i e * v e)) ^ 2 ≤ quad (sz0 (i % 64)) (Zm i) v + 2 * ∑ r ∈ R, z r * ∑ a ∈ range (sz0 (i % 64)), v a * Cm i a r.1 r.2 + ∑ r ∈ R, z r * ∑ s ∈ R, z s * N r s + ∑ r ∈ R, dd i r.1 r.2 * z r ^ 2
  have rd := sum_le_sum fun r (hr : r ∈ R) => round_sq (fun e (he : e < ne i) => Ct_near h hi ha he (hR hr).1 (hR hr).2) fun e => tht i e * v e
  --> rd : ∑ i_1 ∈ R, (∑ e ∈ range (ne i), wt i i_1.1 i_1.2 * Cm i e i_1.1 i_1.2 * (tht i e * v e)) ^ 2 ≤ ∑ i_1 ∈ R, (257 / 256 * un i ^ 2 * (∑ e ∈ range (ne i), (↑(Ct (ro 3 i e + i_1.1) i_1.2) - 8388608) * (tht i e * v e)) ^ 2 + 257 * un i ^ 2 * ↑(ne i) * ∑ e ∈ range (ne i), (tht i e * v e) ^ 2)
  have qs (A : ℕ → ℕ → ℝ) : quad (ne i) (fun e f => tht i e * A e f * tht i f) v = quad (ne i) A fun e => tht i e * v e := sc fun _ _ => sc fun _ _ => by ring
  have fin := quad_nonneg (blk2 h i hi 0 (by omega)) v
  --> fin : 0 ≤ quad (ne i) (fun e f => MEE i e f + ∑ k ∈ range (abk i * 99), zz k e * zz k f - tht i e * ((257 / 256 * un i ^ 2 * if e < f then 0 else (if e = f then 1 else 2) * CG i e f) + if e = f then 257 * un i ^ 2 * ↑(sz1 (i % 64) * mC) * ↑(ne i) else 0) * tht i f) v
  rw [quad_sub, qs, quad_add, quad_add, quad_mul, quad_diagonal (fun _ => _), quad_gram, quad_tri fun e he f hf => by
    --> fin : 0 ≤ quad (ne i) (MEE i) v + ∑ k ∈ range (abk i * 99), (∑ i ∈ range (ne i), zz k i * v i) ^ 2 - ((257 / 256 * un i ^ 2 * quad (ne i) (fun e f => …) fun e => tht i e * v e) + ∑ i_1 ∈ range (ne i), … * (tht i i_1 * v i_1) ^ 2)
    --> e : ℕ;  he : e < ne i;  f : ℕ;  hf : f < ne i  ⊢ CG i e f = CG i f e
    rw [CG_eq h ha he hf, CG_eq h ha hf he]; simp only [mul_comm], quad_congr (A := CG i) fun e he f hf => CG_eq h ha he hf, quad_gram,
    sz (n := abk i * 99) fun k hk => by
      --> fin : 0 ≤ quad (ne i) (MEE i) v + ∑ k ∈ range (abk i * 99), (∑ i ∈ range (ne i), zz k i * v i) ^ 2 - (257 / 256 * un i ^ 2 * ∑ k ∈ range (sz1 (i % 64)) ×ˢ range mC, (∑ i_1 ∈ range (ne i), (↑(Ct (ro 3 i i_1 + k.1) k.2) - 8388608) * (tht i i_1 * v i_1)) ^ 2 + ∑ i_1 ∈ range (ne i), … * (tht i i_1 * v i_1) ^ 2)
      --> k : ℕ;  hk : k < abk i * 99  ⊢ (∑ i ∈ range (ne i), zz k i * v i) ^ 2 = 0
      rw [ne, sum_range_add, sc fun e he => by rw [v0 he]]; simp only [v1]; exact sq_eq_zero_iff.2 (hz k hk)] at fin
  --> fin : 0 ≤ quad (ne i) (MEE i) v + 0 - (257 / 256 * un i ^ 2 * ∑ k ∈ range (sz1 (i % 64)) ×ˢ range mC, (∑ i_1 ∈ range (ne i), (↑(Ct (ro 3 i i_1 + k.1) k.2) - 8388608) * (tht i i_1 * v i_1)) ^ 2 + ∑ i_1 ∈ range (ne i), … * (tht i i_1 * v i_1) ^ 2)
  rw [sum_add_distrib, ← mul_sum, sum_const, card_product, card_range, card_range, nsmul_eq_mul] at rd
  --> rd : … ≤ 257 / 256 * un i ^ 2 * ∑ i_1 ∈ R, … + ↑(sz1 (i % 64) * mC) * (257 * un i ^ 2 * ↑(ne i) * …)
  rw [← mul_sum] at fin
  --> fin : 0 ≤ quad (ne i) (MEE i) v + 0 - (… + … * ∑ i_1 ∈ range (ne i), (tht i i_1 * v i_1) ^ 2)
  have e1 : quad (sz0 (i % 64)) (Zm i) v = quad (sz0 (i % 64)) (Zm i) x0 := sc fun a h => sc fun b h' => by rw [v0 h, v0 h']
  have e2 : ∑ r ∈ R, z r * (∑ a ∈ range (sz0 (i % 64)), v a * Cm i a r.1 r.2) =
      ∑ c ∈ range mC, ∑ y ∈ range 222, mSr (abk i) c y * Ob (i % 64) y x0 (x c) := by
    rw [sum_product_right]; refine sc fun c _ => ?_
    --> c : ℕ;  x✝ : c < mC
    --> ⊢ ∑ x ∈ range (sz1 (i % 64)), z (x, c) * ∑ a ∈ range (sz0 (i % 64)), v a * Cm i a (x, c).1 (x, c).2 = …
    simp only [Ob, bil_right (zx c), mul_sum]; rw [sum_comm (s := range 222)]; refine sc fun g hg => ?_
    --> g : ℕ;  hg : g < sz1 (i % 64)
    --> ⊢ ∑ i_1 ∈ range (sz0 (i % 64)), z (g, c) * (v i_1 * Cm i i_1 g c) = ∑ x ∈ range 222, mSr (abk i) c x * (z (g, c) * bil (sz0 (i % 64)) (sz1 (i % 64)) (Om (i % 64) x) x0 (UU i g))
    simp only [bil, mul_sum (s := range (sz0 (i % 64)))]; rw [sum_comm]; refine sc fun a ha' => ?_
    --> a : ℕ;  ha' : a < sz0 (i % 64)
    --> ⊢ z (g, c) * (v a * Cm i a g c) = ∑ x ∈ range 222, mSr (abk i) c x * (z (g, c) * (x0 a * ∑ j ∈ range (sz1 (i % 64)), Om (i % 64) x a j * UU i g j))
    rw [Cm_low F h hi ha ha' hg, v0 ha', mul_sum, mul_sum]; /-> ⊢ ∑ i_1 ∈ range 222, z (g, c) * (x0 a * (mSr (abk i) c i_1 * ∑ j ∈ range (sz1 (i % 64)), Om (i % 64) i_1 a j * UU i g j)) = … -/ exact sc fun _ _ => by ring
  have e3 : ∑ r ∈ R, dd i r.1 r.2 * z r ^ 2 ≤ ∑ c ∈ range mC, (quad (sz1 (i % 64)) (YP i) (x c) + kk i c * ∑ j ∈ range (sz1 (i % 64)), x c j ^ 2) := by
    rw [sum_product_right]; refine sle fun c hc => ?_
    --> c : ℕ;  hc : c < mC
    --> ⊢ ∑ x ∈ range (sz1 (i % 64)), dd i (x, c).1 (x, c).2 * z (x, c) ^ 2 ≤ quad (sz1 (i % 64)) (YP i) (x c) + …
    simp only [dd, add_mul, sum_add_distrib, ← mul_sum]
    --> ⊢ ∑ x ∈ range (sz1 (i % 64)), yv i x * z (x, c) ^ 2 + kk i c * ∑ i ∈ range (sz1 (i % 64)), z (i, c) ^ 2 ≤ …
    refine add_le_add ?_ (mul_le_mul_of_nonneg_left (nrm (zx c)) (by have := h.1 c hc; unfold kk; /-> this : 0 < mK c  ⊢ 0 ≤ ↑(kap (lev i) c) / 16777216 + ↑(abk i) * mK c -/ positivity))
    --> ⊢ ∑ x ∈ range (sz1 (i % 64)), yv i x * z (x, c) ^ 2 ≤ quad (sz1 (i % 64)) (YP i) (x c)
    have := quad_le hY fun g => z (g, c)
    --> this : (quad (sz1 (i % 64)) (fun i_1 j => if i_1 = j then yv i i_1 else 0) fun g => z (g, c)) ≤ quad (sz1 (i % 64)) (fun i_1 j => rUYU (ro 0 i i_1) (ro 0 i j) (sz1 (i % 64))) fun g => z (g, c)
    rw [quad_diagonal] at this
    --> this : ∑ i_1 ∈ range (sz1 (i % 64)), yv i i_1 * z (i_1, c) ^ 2 ≤ …
    rw [← bil_self, bil_both (zx c) (zx c), bil_self]
    --> ⊢ … ≤ quad (sz1 (i % 64)) (fun g h => bil (sz1 (i % 64)) (sz1 (i % 64)) (YP i) (UU i g) (UU i h)) fun g => z (g, c)
    refine this.trans_eq (quad_congr (fun g hg k hk => ?_) _)
    --> g : ℕ;  hg : g < sz1 (i % 64);  k : ℕ;  hk : k < sz1 (i % 64)
    --> ⊢ rUYU (ro 0 i g) (ro 0 i k) (sz1 (i % 64)) = bil (sz1 (i % 64)) (sz1 (i % 64)) (YP i) (UU i g) (UU i k)
    rw [rUYU_eq]; refine sc fun j hj => ?_
    --> j : ℕ;  hj : j < sz1 (i % 64)
    --> ⊢ Ur (ro 0 i g + j) * UYt (ro 0 i k + j) = UU i g j * ∑ j_1 ∈ range (sz1 (i % 64)), YP i j j_1 * UU i k j_1
    have d := dec h hi ha 0 (by omega) (a := k) hk hj
    --> d : dI 0 (ro 0 i k + j) = i ∧ dA 0 (ro 0 i k + j) = k ∧ dB 0 (ro 0 i k + j) = j
    rw [UYt, d.1, d.2.1, d.2.2, rUY_eq, UU]; congr 1; refine sc fun l hl => ?_
    --> l : ℕ;  hl : l < sz1 (i % 64)  ⊢ Ur (ro 0 i k + l) * YPt (ro 0 i j + l) = YP i j l * UU i k l
    have d := dec h hi ha 0 (by omega) (a := j) hj hl
    --> d : dI 0 (ro 0 i j + l) = i ∧ dA 0 (ro 0 i j + l) = j ∧ dB 0 (ro 0 i j + l) = l
    rw [YPt, d.1, d.2.1, d.2.2, UU, mul_comm]
  rw [e1, e2, hN z x zx] at key
  --> key : … ≤ quad (sz0 (i % 64)) (Zm i) x0 + 2 * ∑ c ∈ range mC, ∑ y ∈ range 222, mSr (abk i) c y * Ob (i % 64) y x0 (x c) + ∑ c ∈ range mC, ∑ d ∈ range mC, ∑ L ∈ range 73, F2r (lev i) L c d * Kb (i % 64) L (x c) (x d) + ∑ r ∈ R, dd i r.1 r.2 * z r ^ 2
  unfold Qi; /-> ⊢ 0 ≤ quad (sz0 (i % 64)) (Zm i) x0 + 2 * ∑ c ∈ range mC, ∑ y ∈ range 222, mSr (abk i) c y * Ob (i % 64) y x0 (x c) + ∑ c ∈ range mC, ∑ d ∈ range mC, ∑ L ∈ range 73, F2r (lev i) L c d * Kb (i % 64) L (x c) (x d) + ∑ c ∈ range mC, (quad (sz1 (i % 64)) (YP i) (x c) + kk i c * ∑ j ∈ range (sz1 (i % 64)), x c j ^ 2) -/ linarith
end
end Ry
end
end

-- Module Mod
section
set_option maxHeartbeats 200000
set_option maxRecDepth 600
noncomputable section
namespace Ry
open Finset QM Numerics
open scoped RealInnerProductSpace

def Hop (v : ℕ → ℝ) (a : ℕ) : ℝ := ∑ x ∈ range 1332, mH x * ∑ s ∈ range 2, ∑ t ∈ range 2, ev v (hG a x s t)
def Oop (x : ℕ) (X : ℕ → ℝ) (a : ℕ) : ℝ := ∑ s ∈ range 2, ∑ t ∈ range 2, ev X (oG a x s t)
theorem evd0_eq : evd0 = evd ps0 := rfl
theorem evd1_eq : evd1 = evd ps1 := rfl
theorem Hm_eq (a j) : Hm a j = ∑ x ∈ range 1332, mH x * ∑ s ∈ range 2, ∑ t ∈ range 2, evd ps0 (hG a x s t) j := by
  rw [Hm, show 1332 = 37 * 36 by norm_num, smul']; refine sc fun y _ => ?_
  --> y : ℕ;  x✝ : y < 37
  --> ⊢ (if hmk a j y = 0 then 0 else ∑ x ∈ range 36, mH (36 * y + x) * ∑ s ∈ range 2, ∑ t ∈ range 2, evd0 (hG a (36 * y + x) s t) j) = ∑ j_1 ∈ range 36, mH (36 * y + j_1) * ∑ s ∈ range 2, ∑ t ∈ range 2, evd ps0 (hG a (36 * y + j_1) s t) j
  split_ifs with h
  --> h : hmk a j y = 0
  --> ⊢ 0 = ∑ j_1 ∈ range 36, mH (36 * y + j_1) * ∑ s ∈ range 2, ∑ t ∈ range 2, evd ps0 (hG a (36 * y + j_1) s t) j
  · replace h := hmk_zero h
    --> h : ∀ x < 36, ∀ s < 2, ∀ t < 2, (if ps0 (hG a (36 * y + x) s t / 3) = j ∧ hG a (36 * y + x) s t % 3 ≠ 2 then 1 else 0) = 0
    refine (sz fun x hx => ?_).symm
    --> x : ℕ;  hx : x < 36
    --> ⊢ mH (36 * y + x) * ∑ s ∈ range 2, ∑ t ∈ range 2, evd ps0 (hG a (36 * y + x) s t) j = 0
    rw [sz fun s hs => sz fun t ht => ?_, mul_zero]
    --> s : ℕ;  hs : s < 2;  t : ℕ;  ht : t < 2
    have := h x hx s hs t ht
    --> this : (if ps0 (hG a (36 * y + x) s t / 3) = j ∧ hG a (36 * y + x) s t % 3 ≠ 2 then 1 else 0) = 0
    unfold evd; split
    --> h✝ : ps0 (hG a (36 * y + x) s t / 3) = j  ⊢ sgn (hG a (36 * y + x) s t) = 0
    · exact sgn_null (by simpa [*] using this)
    --> h✝ : ¬ps0 (hG a (36 * y + x) s t / 3) = j  ⊢ 0 = 0
    · rfl
  --> h : ¬hmk a j y = 0
  --> ⊢ ∑ x ∈ range 36, mH (36 * y + x) * ∑ s ∈ range 2, ∑ t ∈ range 2, evd0 (hG a (36 * y + x) s t) j = ∑ j_1 ∈ range 36, mH (36 * y + j_1) * ∑ s ∈ range 2, ∑ t ∈ range 2, evd ps0 (hG a (36 * y + j_1) s t) j
  · rfl
theorem Hop_eq (F : OccF) {b a} (hb : b < 64) (ha : a < sz0 b) (v) :
    Hop v (ls0 b a) = ∑ j ∈ range (sz0 b), Hm (ls0 b a) j * v (ls0 b j) := by
  obtain ⟨h1, h2, -⟩ := F.p0.2 b hb a ha
  --> h1 : ls0 b a < 4096;  h2 : bk0 (ls0 b a) = b
  simp only [Hm_eq, sum_mul, Hop]; rw [sum_comm (s := range (sz0 b))]; refine sc fun x hx => ?_
  --> x : ℕ;  hx : x < 1332
  --> ⊢ mH x * ∑ s ∈ range 2, ∑ t ∈ range 2, ev v (hG (ls0 b a) x s t) = ∑ x_1 ∈ range (sz0 b), (mH x * ∑ s ∈ range 2, ∑ t ∈ range 2, evd ps0 (hG (ls0 b a) x s t) x_1) * v (ls0 b x_1)
  simp only [mul_assoc, ← mul_sum, sum_mul]; rw [sin2 (range (sz0 b))]
  --> ⊢ … = mH x * ∑ b_1 ∈ range 2, ∑ c ∈ range 2, ∑ a_1 ∈ range (sz0 b), evd ps0 (hG (ls0 b a) x b_1 c) a_1 * v (ls0 b a_1)
  refine congrArg _ (sc fun s hs => sc fun t ht => F.p0.ev ?_ v)
  --> s : ℕ;  hs : s < 2;  t : ℕ;  ht : t < 2  ⊢ Ok 4096 bk0 b (hG (ls0 b a) x s t)
  have := F.h _ h1 x hx s hs t ht; /-> this : Ok 4096 bk0 (bk0 (ls0 b a)) (hG (ls0 b a) x s t) -/ rwa [h2] at this
theorem Ob_eq (F : OccF) {b x} (hb : b < 64) (hx : x < 222) (v X : ℕ → ℝ) :
    Ob b x (fun a => v (ls0 b a)) (fun j => X (ls1 b j)) = ∑ a ∈ range (sz0 b), v (ls0 b a) * Oop x X (ls0 b a) := by
  refine sc fun a ha => congrArg _ ?_
  --> a : ℕ;  ha : a < sz0 b
  --> ⊢ ∑ j ∈ range (sz1 b), Om b x a j * (fun j => X (ls1 b j)) j = Oop x X (ls0 b a)
  simp only [Om, sum_mul, Oop]; rw [sin2]; /-> ⊢ ∑ b_1 ∈ range 2, ∑ c ∈ range 2, ∑ a_1 ∈ range (sz1 b), evd ps1 (oG (ls0 b a) x b_1 c) a_1 * X (ls1 b a_1) = ∑ s ∈ range 2, ∑ t ∈ range 2, ev X (oG (ls0 b a) x s t) -/ exact sc fun s hs => sc fun t ht => (F.p1.ev (F.o' hb ha hx hs ht) X).symm
theorem Ob_all (F : OccF) {x} (hx : x < 222) (v X : ℕ → ℝ) :
    ∑ b ∈ range 64, Ob b x (fun a => v (ls0 b a)) (fun j => X (ls1 b j)) = ip v (Oop x X) := by
  rw [ip, F.p0.all]; /-> ⊢ … = ∑ b ∈ range 64, ∑ i ∈ range (sz0 b), v (ls0 b i) * Oop x X (ls0 b i) -/ exact sc fun b hb => Ob_eq F hb hx v X
theorem Part.two {n bk S ls ps} (h : Part n bk S ls ps) (f : ℕ → ℕ → ℝ) :
    ∑ b ∈ range 64, ∑ i ∈ range (S b), ∑ j ∈ range (S b), f (ls b i) (ls b j) =
      ∑ a ∈ range n, ∑ c ∈ range n, if bk c = bk a then f a c else 0 := by
  rw [h.all]; /-> ⊢ … = ∑ b ∈ range 64, ∑ i ∈ range (S b), ∑ c ∈ range n, if bk c = bk (ls b i) then f (ls b i) c else 0 -/ exact sc fun b hb => sc fun i hi => by rw [(h.2 b hb i hi).2.1, h.one hb]
theorem Yf_all (F : OccF) (e) (X : ℕ → ℝ) : ∑ b ∈ range 64, quad (sz1 b) (fun j k => Yf e (ls1 b j) (ls1 b k)) (fun j => X (ls1 b j)) =
    ∑ b ∈ range 64, ∑ s ∈ range 2, quad (sz0 b) (Yl (64 * e + b)) fun a => X (2 * ls0 b a + s) := by
  refine (F.p1.two fun j k => X j * Yf e j k * X k).trans ?_
  --> ⊢ (∑ a ∈ range 8192, ∑ c ∈ range 8192, if bk1 c = bk1 a then X a * Yf e a c * X c else 0) = …
  rw [s8192, sum_comm (s := range 64)]; refine sc fun s hs => ?_
  --> s : ℕ;  hs : s < 2
  --> ⊢ (∑ a ∈ range 4096, ∑ c ∈ range 8192, if bk1 c = bk1 (2 * a + s) then X (2 * a + s) * Yf e (2 * a + s) c * X c else 0) = ∑ x ∈ range 64, quad (sz0 x) (Yl (64 * e + x)) fun a => X (2 * ls0 x a + s)
  refine Eq.trans ?_ ((F.p0.two fun a c => X (2 * a + s) * Yl (64 * e + bk0 a) (ps0 a) (ps0 c) * X (2 * c + s)).symm.trans
    (sc fun b hb => sc fun i hi => sc fun j hj => by simp only [F.p0.2 b hb i hi, F.p0.2 b hb j hj]))
  --> ⊢ … = ∑ a ∈ range 4096, ∑ c ∈ range 4096, if bk0 c = bk0 a then X (2 * a + s) * Yl (64 * e + bk0 a) (ps0 a) (ps0 c) * X (2 * c + s) else 0
  refine sc fun a _ => ?_
  --> a : ℕ;  x✝ : a < 4096  ⊢ (∑ c ∈ range 8192, …) = …
  rw [s8192, sum_eq_single_of_mem s (mem_range.2 hs)]
  --> ⊢ (∑ a_1 ∈ range 4096, if bk1 (2 * a_1 + s) = bk1 (2 * a + s) then X (2 * a + s) * Yf e (2 * a + s) (2 * a_1 + s) * X (2 * a_1 + s) else 0) = …
  · exact sc fun c _ => by simp only [Yf, bk1, dv' hs, md' hs, if_true, Nat.add_right_cancel_iff]
  --> ⊢ ∀ b ∈ range 2, b ≠ s → (∑ a_3 ∈ range 4096, if bk1 (2 * a_3 + b) = bk1 (2 * a + s) then X (2 * a + s) * Yf e (2 * a + s) (2 * a_3 + b) * X (2 * a_3 + b) else 0) = 0
  · exact fun t ht ne => sz fun c _ => by simp only [Yf, md' hs, md' (mem_range.1 ht), if_neg ne.symm]; /-> t : ℕ;  ht : t ∈ range 2;  ne : t ≠ s;  c : ℕ;  x✝ : c < 4096  ⊢ (if bk1 (2 * c + t) = bk1 (2 * a + s) then X (2 * a + s) * 0 * X (2 * c + t) else 0) = 0 -/ simp

def QT (v : ℕ → ℝ) (X : ℕ → ℕ → ℝ) : ℝ := ip v (Hop v) + 2 * ∑ c ∈ range mC, ∑ x ∈ range 222, mSr 0 c x * ip v (Oop x (X c)) +
  ∑ c ∈ range mC, ∑ d ∈ range mC, ∑ L ∈ range 73, mFr L c d * KF L (X c) (X d)
def NT (e b : ℕ) (v : ℕ → ℝ) (X : ℕ → ℕ → ℝ) : ℝ := ∑ c ∈ range mC, ∑ s ∈ range 2, (quad (sz0 b) (Yl (64 * e + b)) fun a => X c (2 * ls0 b a + s)) -
  (cNt e - (b / 8 + b % 8 : ℕ) : ℝ) * quad (sz0 b) (Yl (64 * e + b)) fun a => v (ls0 b a)
def AB (v : ℕ → ℝ) (X : ℕ → ℕ → ℝ) : ℝ := ∑ c ∈ range mC, (mK c * ∑ j ∈ range (sz1 35), X c (ls1 35 j) ^ 2 +
  2 * ∑ x ∈ range 222, (mSr 1 c x - mSr 0 c x) * Ob 35 x (fun a => v (ls0 35 a)) fun j => X c (ls1 35 j))

theorem Qi_all (F : OccF) (hc : Cone.Facts) (e) (v : ℕ → ℝ) (X : ℕ → ℕ → ℝ)
    (hX : ∀ b < 64, lev (64 * e + b) < 9 ∨ ∀ c, ∀ j < sz1 b, X c (ls1 b j) = 0)
    (h0 : e = 0 → ∀ r < sz0 42, ∑ t ∈ range 6, ev v (sG0 (ls0 42 r) t) = 0)
    (h1 : e = 0 → ∀ c, ∀ r < sz1 42, ∑ t ∈ range 7, ev (X c) (sG1 (ls1 42 r) t) = 0) :
    ∑ b ∈ range 64, Qi (64 * e + b) (fun a => v (ls0 b a)) (fun c j => X c (ls1 b j)) =
      QT v X - cE e * ip v v + ∑ b ∈ range 64, NT e b v X + if e = 0 then AB v X else 0 := by
  have key : ∀ b < 64, Qi (64 * e + b) (fun a => v (ls0 b a)) (fun c j => X c (ls1 b j)) =
      ∑ a ∈ range (sz0 b), v (ls0 b a) * Hop v (ls0 b a) +
      2 * ∑ c ∈ range mC, ∑ x ∈ range 222, mSr 0 c x * Ob b x (fun a => v (ls0 b a)) (fun j => X c (ls1 b j)) +
      ∑ c ∈ range mC, ∑ d ∈ range mC, ∑ L ∈ range 73, mFr L c d * Kb b L (fun j => X c (ls1 b j)) (fun j => X d (ls1 b j)) -
      cE e * ∑ a ∈ range (sz0 b), v (ls0 b a) * v (ls0 b a) +
      (∑ c ∈ range mC, quad (sz1 b) (fun j k => Yf e (ls1 b j) (ls1 b k)) (fun j => X c (ls1 b j)) -
        (cNt e - (b / 8 + b % 8 : ℕ) : ℝ) * quad (sz0 b) (Yl (64 * e + b)) fun a => v (ls0 b a)) +
      if 64 * e + b = 35 then AB v X else 0 := by
    intro b hb
    --> b : ℕ;  hb : b < 64
    have hX := hX b hb
    --> hX : lev (64 * e + b) < 9 ∨ ∀ (c j : ℕ), j < sz1 b → X c (ls1 b j) = 0
    have m1 := md' hb e; have m2 := dv' hb e
    --> m1 : (64 * e + b) % 64 = b;  m2 : (64 * e + b) / 64 = e
    have m3 : 64 * e + b = 35 → e = 0 ∧ b = 35 := by omega
    generalize 64 * e + b = i at *
    --> i : ℕ;  hX : lev i < 9 ∨ ∀ (c j : ℕ), j < sz1 b → X c (ls1 b j) = 0;  m1 : i % 64 = b
    --> m2 : i / 64 = e;  m3 : i = 35 → e = 0 ∧ b = 35
    --> ⊢ (Qi i (fun a => v (ls0 b a)) fun c j => X c (ls1 b j)) = … + (… - (↑(cNt e) - ↑(b / 8 + b % 8)) * quad (sz0 b) (Yl i) fun a => v (ls0 b a)) + if i = 35 then AB v X else 0
    have m4 {r n} (h : r < abk i * n) : e = 0 ∧ b = 35 ∧ r < n := by
      unfold abk at h; split_ifs at h with q
      --> q : i = 35;  h : r < 1 * n
      · exact ⟨(m3 q).1, (m3 q).2, by omega⟩
      --> q : ¬i = 35;  h : r < 0 * n
      · omega
    have a1 : quad (sz0 b) (Zm i) (fun a => v (ls0 b a)) = ∑ a ∈ range (sz0 b), v (ls0 b a) * Hop v (ls0 b a) -
        cE e * ∑ a ∈ range (sz0 b), v (ls0 b a) * v (ls0 b a) - (cNt e - (b / 8 + b % 8 : ℕ) : ℝ) * quad (sz0 b) (Yl i) fun a => v (ls0 b a) := by
      unfold Zm
      --> ⊢ (quad (sz0 b) (fun a b => (Hm (ls0 (i % 64) a) b - if a = b then cE (i / 64) else 0) - (↑(cNt (i / 64)) - ↑(i % 64 / 8 + i % 64 % 8)) * Yl i a b + ∑ r ∈ range (abk i * sz0 42), T0 r a * T0 r b) fun a => v (ls0 b a)) = …
      rw [quad_add, quad_sub, quad_sub, quad_mul, quad_gram, quad_diagonal (fun _ => _), m1, m2, sz (n := abk i * _), add_zero, ← bil_self, bil]
      --> ⊢ (∑ i ∈ range (sz0 b), v (ls0 b i) * ∑ j ∈ range (sz0 b), Hm (ls0 b i) j * v (ls0 b j) - ∑ i ∈ range (sz0 b), cE e * v (ls0 b i) ^ 2 - …) = ∑ a ∈ range (sz0 b), v (ls0 b a) * Hop v (ls0 b a) - cE e * ∑ a ∈ range (sz0 b), v (ls0 b a) * v (ls0 b a) - (↑(cNt e) - ↑(b / 8 + b % 8)) * quad (sz0 b) (Yl i) fun a => v (ls0 b a)
      · simp only [← mul_sum, sq, sub_left_inj]; /-> ⊢ ∑ i ∈ range (sz0 b), v (ls0 b i) * ∑ j ∈ range (sz0 b), Hm (ls0 b i) j * v (ls0 b j) = ∑ a ∈ range (sz0 b), v (ls0 b a) * Hop v (ls0 b a) -/ exact sc fun a ha => by rw [Hop_eq F hb ha]
      --> ⊢ ∀ i_1 < abk i * sz0 42, (∑ i ∈ range (sz0 b), T0 i_1 i * v (ls0 b i)) ^ 2 = 0
      intro r hr; obtain ⟨q, rfl, hr⟩ := m4 hr
      --> r : ℕ;  hr✝ : r < abk i * sz0 42;  q : e = 0;  hr : r < sz0 42;  hb : 35 < 64
      --> hX : lev i < 9 ∨ ∀ (c j : ℕ), j < sz1 35 → X c (ls1 35 j) = 0;  m1 : i % 64 = 35
      --> m3 : i = 35 → e = 0 ∧ 35 = 35;  m4 : ∀ {r n : ℕ}, r < abk i * n → e = 0 ∧ 35 = 35 ∧ r < n
      --> ⊢ (∑ i ∈ range (sz0 35), T0 r i * v (ls0 35 i)) ^ 2 = 0
      rw [sq_eq_zero_iff, ← h0 q r hr]; simp only [T0, sum_mul, evd0_eq]; rw [sum_comm]
      --> ⊢ ∑ y ∈ range 6, ∑ x ∈ range (sz0 35), evd ps0 (sG0 (ls0 42 r) y) x * v (ls0 35 x) = ∑ t ∈ range 6, ev v (sG0 (ls0 42 r) t)
      exact sc fun t ht => (F.p0.ev (F.s0 r hr t ht) v).symm
    have a2 (c : ℕ) : quad (sz1 b) (YP i) (fun j => X c (ls1 b j)) = quad (sz1 b) (fun j k => Yf e (ls1 b j) (ls1 b k)) (fun j => X c (ls1 b j)) -
        ∑ L ∈ range 73, epr (ccl (lev i)) L * Kb b L (fun j => X c (ls1 b j)) (fun j => X c (ls1 b j)) := by
      unfold YP
      --> ⊢ (quad (sz1 b) (fun j k => Yf (i / 64) (ls1 (i % 64) j) (ls1 (i % 64) k) - ∑ L ∈ range 73, epr (ccl (lev i)) L * ∑ t ∈ range 2, evd1 (dG (ls1 (i % 64) j) L t) k + 0.25 * ∑ r ∈ range (abk i * sz1 42), T1 r j * T1 r k) fun j => X c (ls1 b j)) = …
      rw [quad_add, quad_sub, quad_mul, quad_gram, quad_sum, m1, m2, sz (n := abk i * _), mul_zero, add_zero]
      --> ⊢ (… - ∑ a ∈ range 73, quad (sz1 b) (fun j k => epr (ccl (lev i)) a * ∑ t ∈ range 2, evd1 (dG (ls1 b j) a t) k) fun j => X c (ls1 b j)) = (quad (sz1 b) (fun j k => Yf e (ls1 b j) (ls1 b k)) fun j => X c (ls1 b j)) - …
      · simp only [quad_mul, Kb, bil_self]; /-> ⊢ (… - ∑ x ∈ range 73, epr (ccl (lev i)) x * quad (sz1 b) (fun i j => ∑ t ∈ range 2, evd1 (dG (ls1 b i) x t) j) fun j => X c (ls1 b j)) = … - ∑ x ∈ range 73, epr (ccl (lev i)) x * quad (sz1 b) (Dm b x) fun j => X c (ls1 b j) -/ rfl
      --> ⊢ ∀ i_1 < abk i * sz1 42, (∑ i ∈ range (sz1 b), T1 i_1 i * X c (ls1 b i)) ^ 2 = 0
      intro r hr; obtain ⟨q, rfl, hr⟩ := m4 hr
      --> r : ℕ;  hr✝ : r < abk i * sz1 42;  q : e = 0;  hr : r < sz1 42;  hb : 35 < 64
      --> hX : lev i < 9 ∨ ∀ (c j : ℕ), j < sz1 35 → X c (ls1 35 j) = 0;  m1 : i % 64 = 35
      --> m3 : i = 35 → e = 0 ∧ 35 = 35;  m4 : ∀ {r n : ℕ}, r < abk i * n → e = 0 ∧ 35 = 35 ∧ r < n
      --> a1 : (quad (sz0 35) (Zm i) fun a => v (ls0 35 a)) = ∑ a ∈ range (sz0 35), v (ls0 35 a) * Hop v (ls0 35 a) - cE e * ∑ a ∈ range (sz0 35), v (ls0 35 a) * v (ls0 35 a) - (↑(cNt e) - ↑(35 / 8 + 35 % 8)) * quad (sz0 35) (Yl i) fun a => v (ls0 35 a)
      --> ⊢ (∑ i ∈ range (sz1 35), T1 r i * X c (ls1 35 i)) ^ 2 = 0
      rw [sq_eq_zero_iff, ← h1 q c r hr]; simp only [T1, sum_mul, evd1_eq]; rw [sum_comm]
      --> ⊢ ∑ y ∈ range 7, ∑ x ∈ range (sz1 35), evd ps1 (sG1 (ls1 42 r) y) x * X c (ls1 35 x) = ∑ t ∈ range 7, ev (X c) (sG1 (ls1 42 r) t)
      exact sc fun t ht => (F.p1.ev (F.s1 r hr t ht) _).symm
    have a3 (u : ℕ → ℝ) : Kb b 72 u u = ∑ j ∈ range (sz1 b), u j ^ 2 := by
      rw [Kb_eq F hb (by omega), KF_id]
      --> ⊢ ∑ s ∈ range 2, ip (sp (ext1 b u) s) (sp (ext1 b u) s) = ∑ j ∈ range (sz1 b), u j ^ 2
      refine (s8192 fun j => ext1 b u j * ext1 b u j).symm.trans ((sc fun j _ => ?_).trans ((F.p1.one hb fun j => u (ps1 j) ^ 2).trans
        (sc fun j hj => by rw [(F.p1.2 b hb j hj).2.2])))
      --> j : ℕ;  x✝ : j < 8192  ⊢ ext1 b u j * ext1 b u j = if bk1 j = b then u (ps1 j) ^ 2 else 0
      unfold ext1; /-> ⊢ ((if bk1 j = b then u (ps1 j) else 0) * if bk1 j = b then u (ps1 j) else 0) = … -/ split <;> ring
    have a4 : ∀ c < mC, ∑ d ∈ range mC, ∑ L ∈ range 73, F2r (lev i) L c d * Kb b L (fun j => X c (ls1 b j)) (fun j => X d (ls1 b j)) =
        ∑ d ∈ range mC, ∑ L ∈ range 73, mFr L c d * Kb b L (fun j => X c (ls1 b j)) (fun j => X d (ls1 b j)) +
        (∑ L ∈ range 73, epr (ccl (lev i)) L * Kb b L (fun j => X c (ls1 b j)) (fun j => X c (ls1 b j)) -
          kap (lev i) c / 16777216 * ∑ j ∈ range (sz1 b), X c (ls1 b j) ^ 2) := by
      intro c hc'
      --> c : ℕ;  hc' : c < mC
      rw [← a3]
      --> ⊢ … = … + (… - ↑(kap (lev i) c) / 16777216 * Kb b 72 (fun j => X c (ls1 b j)) fun j => X c (ls1 b j))
      rcases hX with hv | hX
      swap
      --> hX : ∀ (c j : ℕ), j < sz1 b → X c (ls1 b j) = 0
      · have (L : ℕ) (w : ℕ → ℝ) : Kb b L (fun j => X c (ls1 b j)) w = 0 := sz fun j hj => by simp only [hX c j hj, zero_mul]
        simp only [this, mul_zero, sum_const_zero, sub_zero, add_zero]
      --> hX : ∀ b < 64, lev (64 * e + b) < 9 ∨ ∀ (c j : ℕ), j < sz1 b → X c (ls1 b j) = 0;  hv : lev i < 9
      rw [← sub_eq_iff_eq_add', ← sum_sub_distrib, sum_eq_single_of_mem c (mem_range.2 hc')]
      --> ⊢ ((∑ L ∈ range 73, F2r (lev i) L c c * …) - ∑ L ∈ range 73, mFr L c c * Kb b L (fun j => X c (ls1 b j)) fun j => X c (ls1 b j)) = (∑ L ∈ range 73, epr (ccl (lev i)) L * Kb b L (fun j => X c (ls1 b j)) fun j => X c (ls1 b j)) - …
      · rw [sc (n := 73) fun L hL => by rw [F2r_eq hc hv hc' hc' hL]]
        --> ⊢ ((∑ i_1 ∈ range 73, (cF (ccl (lev i)) i_1 c c - if i_1 = 72 then if c = c then ↑(kap (lev i) c) / 16777216 else 0 else 0) * Kb b i_1 (fun j => X c (ls1 b j)) fun j => X c (ls1 b j)) - …) = …
        simp only [cF, if_true, sub_mul, add_mul, sum_sub_distrib, sum_add_distrib, ite_mul, zero_mul]
        --> ⊢ ((((∑ x ∈ range 73, mFr x c c * Kb b x (fun j => X c (ls1 b j)) fun j => X c (ls1 b j)) + ∑ x ∈ range 73, epr (ccl (lev i)) x * Kb b x (fun j => X c (ls1 b j)) fun j => X c (ls1 b j)) - ∑ x ∈ range 73, if x = 72 then ↑(kap (lev i) c) / 16777216 * Kb b x (fun j => X c (ls1 b j)) fun j => X c (ls1 b j) else 0) - …) = …
        rw [sdl' (by omega : 72 < 73)]; /-> ⊢ ((… - …) - ∑ L ∈ range 73, mFr L c c * Kb b L (fun j => X c (ls1 b j)) fun j => X c (ls1 b j)) = (∑ L ∈ range 73, epr (ccl (lev i)) L * Kb b L (fun j => X c (ls1 b j)) fun j => X c (ls1 b j)) - ↑(kap (lev i) c) / 16777216 * Kb b 72 (fun j => X c (ls1 b j)) fun j => X c (ls1 b j) -/ ring
      --> ⊢ ∀ b_1 ∈ range mC, b_1 ≠ c → ((∑ L ∈ range 73, F2r (lev i) L c b_1 * Kb b L (fun j => X c (ls1 b j)) fun j => X b_1 (ls1 b j)) - ∑ L ∈ range 73, mFr L c b_1 * Kb b L (fun j => X c (ls1 b j)) fun j => X b_1 (ls1 b j)) = 0
      · exact fun d hd ne => sub_eq_zero.2 (sc fun L hL => by simp [F2r_eq hc hv hc' (mem_range.1 hd) hL, cF, ne.symm])
    rw [Qi, m1, a1, sc a4]
    by_cases q : i = 35
    --> q : i = 35  ⊢ (long)
    · obtain ⟨-, rfl⟩ := m3 q
      --> hb : 35 < 64;  hX : lev i < 9 ∨ ∀ (c j : ℕ), j < sz1 35 → X c (ls1 35 j) = 0;  m1 : i % 64 = 35
      --> m3 : i = 35 → e = 0 ∧ 35 = 35;  m4 : ∀ {r n : ℕ}, r < abk i * n → e = 0 ∧ 35 = 35 ∧ r < n
      --> a1 : (quad (sz0 35) (Zm i) fun a => v (ls0 35 a)) = ∑ a ∈ range (sz0 35), v (ls0 35 a) * Hop v (ls0 35 a) - cE e * ∑ a ∈ range (sz0 35), v (ls0 35 a) * v (ls0 35 a) - (↑(cNt e) - ↑(35 / 8 + 35 % 8)) * quad (sz0 35) (Yl i) fun a => v (ls0 35 a)
      --> a2 : ∀ (c : ℕ), (quad (sz1 35) (YP i) fun j => X c (ls1 35 j)) = (quad (sz1 35) (fun j k => Yf e (ls1 35 j) (ls1 35 k)) fun j => X c (ls1 35 j)) - ∑ L ∈ range 73, epr (ccl (lev i)) L * Kb 35 L (fun j => X c (ls1 35 j)) fun j => X c (ls1 35 j)
      --> a3 : ∀ (u : ℕ → ℝ), Kb 35 72 u u = ∑ j ∈ range (sz1 35), u j ^ 2
      --> a4 : ∀ c < mC, (∑ d ∈ range mC, ∑ L ∈ range 73, F2r (lev i) L c d * Kb 35 L (fun j => X c (ls1 35 j)) fun j => X d (ls1 35 j)) = (∑ d ∈ range mC, ∑ L ∈ range 73, mFr L c d * Kb 35 L (fun j => X c (ls1 35 j)) fun j => X d (ls1 35 j)) + ((∑ L ∈ range 73, epr (ccl (lev i)) L * Kb 35 L (fun j => X c (ls1 35 j)) fun j => X c (ls1 35 j)) - ↑(kap (lev i) c) / 16777216 * ∑ j ∈ range (sz1 35), X c (ls1 35 j) ^ 2)
      --> ⊢ (long)
      simp only [a2, kk, abk, if_pos q, AB, add_mul, sub_mul, sum_add_distrib, sum_sub_distrib, ← mul_sum, Nat.cast_one, one_mul]; ring
    --> q : ¬i = 35  ⊢ (long)
    · simp only [a2, kk, abk, if_neg q, sum_add_distrib, sum_sub_distrib, Nat.cast_zero, zero_mul, add_zero]; ring
  rw [sc key, sum_add_distrib, sum_add_distrib, sum_sub_distrib, sum_add_distrib, sum_add_distrib, ← mul_sum, ← mul_sum,
    ← F.p0.all fun a => v a * Hop v a, ← F.p0.all fun a => v a * v a, sin2 (range 64), sin3 (range 64), QT]
  refine congrArg₂ _ (congrArg₂ _ (congrArg₂ _ (congrArg₂ _ (congrArg₂ _ rfl (congrArg _ ?_)) ?_) rfl) ?_) ?_
  --> ⊢ (∑ b ∈ range mC, ∑ c ∈ range 222, ∑ a ∈ range 64, mSr 0 b c * Ob a c (fun a_1 => v (ls0 a a_1)) fun j => X b (ls1 a j)) = ∑ c ∈ range mC, ∑ x ∈ range 222, mSr 0 c x * ip v (Oop x (X c))
  · exact sc fun c _ => sc fun x hx => by rw [← mul_sum, Ob_all F hx]
  --> ⊢ (∑ b ∈ range mC, ∑ c ∈ range mC, ∑ d ∈ range 73, ∑ a ∈ range 64, mFr d b c * Kb a d (fun j => X b (ls1 a j)) fun j => X c (ls1 a j)) = ∑ c ∈ range mC, ∑ d ∈ range mC, ∑ L ∈ range 73, mFr L c d * KF L (X c) (X d)
  · exact sc fun c _ => sc fun d _ => sc fun L hL => by rw [← mul_sum, KF_blocks F hL]
  --> ⊢ ∑ x ∈ range 64, ((∑ c ∈ range mC, quad (sz1 x) (fun j k => Yf e (ls1 x j) (ls1 x k)) fun j => X c (ls1 x j)) - (↑(cNt e) - ↑(x / 8 + x % 8)) * quad (sz0 x) (Yl (64 * e + x)) fun a => v (ls0 x a)) = ∑ b ∈ range 64, NT e b v X
  · simp only [NT, sum_sub_distrib]
    --> ⊢ ((∑ x ∈ range 64, ∑ c ∈ range mC, …) - ∑ x ∈ range 64, …) = (∑ x ∈ range 64, ∑ c ∈ range mC, ∑ s ∈ range 2, quad (sz0 x) (Yl (64 * e + x)) fun a => X c (2 * ls0 x a + s)) - ∑ x ∈ range 64, (↑(cNt e) - ↑(x / 8 + x % 8)) * quad (sz0 x) (Yl (64 * e + x)) fun a => v (ls0 x a)
    rw [sum_comm, sum_comm (s := range 64) (t := range mC), sc fun c _ => Yf_all F e (X c)]
  --> ⊢ (∑ x ∈ range 64, if 64 * e + x = 35 then AB v X else 0) = if e = 0 then AB v X else 0
  · by_cases q : e = 0
    --> q : e = 0
    · simp [q]
    --> q : ¬e = 0
    · rw [if_neg q]; /-> ⊢ (∑ x ∈ range 64, if 64 * e + x = 35 then AB v X else 0) = 0 -/ exact sz fun b _ => if_neg (by omega)

namespace Car
variable (m : Car) (Φ : Fock) (f : Fock →ₗ[ℝ] ℝ)
def ar (a : ℕ) : ℝ := f (m.x a Φ)
def ar1 (W : ℕ → Fock) (j : ℕ) : ℝ := f (m.x (j / 2) (W (j % 2)))
theorem sp_ar1 (W) {s} (hs : s < 2) : sp (m.ar1 f W) s = m.ar (W s) f := by
  funext a; /-> a : ℕ  ⊢ sp (m.ar1 f W) s a = m.ar (W s) f a -/ simp only [sp, ar1, ar, dv' hs, md' hs]
theorem op_a {p t} (hp : p < 6) (ht : t < 2) : op (p + 6 * t) 0 (m.ar Φ f) = m.ar (m.a t (p + 1) Φ) f := by
  funext a
  --> a : ℕ  ⊢ op (p + 6 * t) 0 (m.ar Φ f) a = m.ar ((m.a t (p + 1)) Φ) f a
  have := m.x_op (j := p + 6 * t) (g := 0) (by omega) (by omega) a Φ
  --> this : (m.x a) ((m.o (p + 6 * t) 0) Φ) = sgn (scd (p + 6 * t) 0 a) • (m.x (flp (p + 6 * t) a)) Φ
  rw [o, if_pos rfl, show (p + 6 * t) / 6 = t by omega, show (p + 6 * t) % 6 = p by omega] at this
  --> this : (m.x a) ((m.a t (p + 1)) Φ) = sgn (scd (p + 6 * t) 0 a) • (m.x (flp (p + 6 * t) a)) Φ
  simp only [op, ar, this, map_smul, smul_eq_mul]
theorem op_c {p t} (hp : p < 6) (ht : t < 2) : op (p + 6 * t) 1 (m.ar Φ f) = m.ar (m.c t (p + 1) Φ) f := by
  funext a
  --> a : ℕ  ⊢ op (p + 6 * t) 1 (m.ar Φ f) a = m.ar ((m.c t (p + 1)) Φ) f a
  have := m.x_op (j := p + 6 * t) (g := 1) (by omega) (by omega) a Φ
  --> this : (m.x a) ((m.o (p + 6 * t) 1) Φ) = sgn (scd (p + 6 * t) 1 a) • (m.x (flp (p + 6 * t) a)) Φ
  rw [o, if_neg (by omega), show (p + 6 * t) / 6 = t by omega, show (p + 6 * t) % 6 = p by omega] at this
  --> this : (m.x a) ((m.c t (p + 1)) Φ) = sgn (scd (p + 6 * t) 1 a) • (m.x (flp (p + 6 * t) a)) Φ
  simp only [op, ar, this, map_smul, smul_eq_mul]
def Ox (x s : ℕ) : Fock := if x < 216 then ∑ t ∈ range 2, m.c t (x / 6 % 6 + 1) (m.a t (x % 6 + 1) (m.a s (x / 6 / 6 + 1) Φ))
  else m.a s (x - 216 + 1) Φ
def gH (x : ℕ) : ℝ := if x < 1296 then m.G Φ (x / 6 / 6 / 6 + 1) (x / 6 / 6 % 6 + 1) (x / 6 % 6 + 1) (x % 6 + 1)
  else m.g Φ ((x - 1296) / 6 + 1) ((x - 1296) % 6 + 1)
def gS (c x : ℕ) : ℝ := if x < 216 then m.G Φ (7 + c) (x / 6 % 6 + 1) (x / 6 / 6 + 1) (x % 6 + 1) else m.g Φ (7 + c) (x - 216 + 1)
def gF (L c d : ℕ) : ℝ := if L < 36 then m.G Φ (7 + c) (L / 6 + 1) (7 + d) (L % 6 + 1) else
  if L < 72 then m.G Φ (7 + c) (L / 6 - 6 + 1) (L % 6 + 1) (7 + d) else m.g Φ (7 + c) (7 + d)
def Em : ℝ := ∑ x ∈ range 1332, mH x * m.gH Φ x + 2 * ∑ c ∈ range mC, ∑ x ∈ range 222, mSr 0 c x * m.gS Φ c x +
  ∑ c ∈ range mC, ∑ d ∈ range mC, ∑ L ∈ range 73, mFr L c d * m.gF Φ L c d
def ab (c s : ℕ) : Fock := m.a s (7 + c) Φ + ∑ x ∈ range 222, ((mSr 1 c x - mSr 0 c x) / mK c) • m.Ox Φ x s

theorem ip_Oop (F : OccF) {x} (hx : x < 222) (X) :
    ip (m.ar Φ f) (Oop x X) = ∑ s ∈ range 2, ip (sp X s) (m.ar (m.Ox Φ x s) f) := by
  have : ip (m.ar Φ f) (Oop x X) = ∑ s ∈ range 2, ∑ t ∈ range 2, ip (m.ar Φ f) fun a => ev X (oG a x s t) := by
    simp only [ip, Oop, mul_sum]; /-> ⊢ ∑ a ∈ range 4096, ∑ x_1 ∈ range 2, ∑ i ∈ range 2, m.ar Φ f a * ev X (oG a x x_1 i) = ∑ x_1 ∈ range 2, ∑ t ∈ range 2, ∑ x_2 ∈ range 4096, m.ar Φ f x_2 * ev X (oG x_2 x x_1 t) -/ exact sin2 ..
  rw [this]; refine sc fun s hs => ?_
  --> s : ℕ;  hs : s < 2
  --> ⊢ (∑ t ∈ range 2, ip (m.ar Φ f) fun a => ev X (oG a x s t)) = ip (sp X s) (m.ar (m.Ox Φ x s) f)
  simp only [oG, Ox, ev_g1']; split_ifs with h
  --> h : x < 216
  --> ⊢ (∑ x_1 ∈ range 2, ip (m.ar Φ f) fun a => ev (sp X s) (act (x / 6 % 6 + 6 * x_1) 0 (act (x % 6 + 6 * x_1) 1 (act (x / 6 / 6 + 6 * s) 1 (3 * a))))) = ip (sp X s) (m.ar (∑ t ∈ range 2, (m.c t (x / 6 % 6 + 1)) ((m.a t (x % 6 + 1)) ((m.a s (x / 6 / 6 + 1)) Φ))) f)
  · trans ∑ t ∈ range 2, ip (sp X s) (m.ar (m.c t (x / 6 % 6 + 1) (m.a t (x % 6 + 1) (m.a s (x / 6 / 6 + 1) Φ))) f)
    --> ⊢ … = ∑ t ∈ range 2, ip (sp X s) (m.ar ((m.c t (x / 6 % 6 + 1)) …) f)
    · refine sc fun t ht => ?_
      --> t : ℕ;  ht : t < 2
      --> ⊢ (ip (m.ar Φ f) fun a => ev (sp X s) (act (x / 6 % 6 + 6 * t) 0 (act (x % 6 + 6 * t) 1 (act (x / 6 / 6 + 6 * s) 1 (3 * a))))) = …
      simp only [ev_act, ev_zero]
      --> ⊢ (ip (m.ar Φ f) fun a => op (x / 6 / 6 + 6 * s) 1 (op (x % 6 + 6 * t) 1 (op (x / 6 % 6 + 6 * t) 0 (sp X s))) a) = …
      rw [F.adj (by omega), F.adj (by omega), ip_comm, ← F.adj (by omega), m.op_a _ _ (by omega) hs, m.op_a _ _ (by omega) ht, m.op_c _ _ (by omega) ht]
    --> ⊢ ∑ t ∈ range 2, ip (sp X s) (m.ar ((m.c t (x / 6 % 6 + 1)) …) f) = ip (sp X s) (m.ar (∑ t ∈ range 2, (m.c t (x / 6 % 6 + 1)) ((m.a t (x % 6 + 1)) ((m.a s (x / 6 / 6 + 1)) Φ))) f)
    · simp only [ip, ar, map_sum, mul_sum]; /-> ⊢ ∑ t ∈ range 2, ∑ a ∈ range 4096, sp X s a * f ((m.x a) …) = ∑ x_1 ∈ range 4096, ∑ i ∈ range 2, sp X s x_1 * f ((m.x x_1) ((m.c i (x / 6 % 6 + 1)) ((m.a i (x % 6 + 1)) ((m.a s (x / 6 / 6 + 1)) Φ)))) -/ exact sum_comm
  --> h : ¬x < 216
  --> ⊢ (∑ x_1 ∈ range 2, ip (m.ar Φ f) fun a => ev (sp X s) (act (x - 216 + 6 * s) 1 (3 * a + 2 * x_1))) = ip (sp X s) (m.ar ((m.a s (x - 216 + 1)) Φ) f)
  · simp only [ev_act, s2, mul_zero, add_zero, mul_one, ev_zero, ev_two]
    --> ⊢ ((ip (m.ar Φ f) fun a => op (x - 216 + 6 * s) 1 (sp X s) a) + ip (m.ar Φ f) fun a => 0) = …
    rw [F.adj (by omega), m.op_a _ _ (by omega) hs, ip_comm]; /-> ⊢ (… + ip (m.ar Φ f) fun a => 0) = ip (sp X s) (m.ar ((m.a s (x - 216 + 1)) Φ) f) -/ simp [ip]

theorem Em_eq (F : OccF) {n} (f : Fin n → Fock →ₗ[ℝ] ℝ) (h0 : ∀ w, ∑ t, ip (m.ar Φ (f t)) (m.ar w (f t)) = ⟪Φ, w⟫)
    (h1 : ∀ c < mC, ∀ s < 2, ∀ w, ∑ t, ip (m.ar (m.a s (7 + c) Φ) (f t)) (m.ar w (f t)) = ⟪m.a s (7 + c) Φ, w⟫) :
    ∑ t, QT (m.ar Φ (f t)) (fun c => m.ar1 (f t) fun s => m.a s (7 + c) Φ) = m.Em Φ := by
  simp only [QT, sum_add_distrib, ← mul_sum, Em]
  refine congrArg₂ _ (congrArg₂ _ ?_ (congrArg _ ?_)) ?_
  --> ⊢ ∑ x, ip (m.ar Φ (f x)) (Hop (m.ar Φ (f x))) = ∑ x ∈ range 1332, mH x * m.gH Φ x
  · have (v : ℕ → ℝ) : ip v (Hop v) = ∑ x ∈ range 1332, mH x * ∑ s ∈ range 2, ∑ t ∈ range 2, ip v fun a => ev v (hG a x s t) := by
      simp only [ip, Hop, mul_sum, mul_left_comm (v _)]; /-> ⊢ ∑ x ∈ range 4096, ∑ x_1 ∈ range 1332, ∑ x_2 ∈ range 2, ∑ x_3 ∈ range 2, mH x_1 * (v x * ev v (hG x x_1 x_2 x_3)) = ∑ x ∈ range 1332, ∑ x_1 ∈ range 2, ∑ x_2 ∈ range 2, ∑ i ∈ range 4096, mH x * (v i * ev v (hG i x x_1 x_2)) -/ exact sin3 ..
    simp only [this]; rw [sum_comm]; refine sc fun x hx => ?_
    --> x : ℕ;  hx : x < 1332
    --> ⊢ (∑ x_1, mH x * ∑ s ∈ range 2, ∑ t ∈ range 2, ip (m.ar Φ (f x_1)) fun a => ev (m.ar Φ (f x_1)) (hG a x s t)) = mH x * m.gH Φ x
    rw [← mul_sum, sin2]; refine congrArg _ ?_
    --> ⊢ (∑ b ∈ range 2, ∑ c ∈ range 2, ∑ a, ip (m.ar Φ (f a)) fun a_1 => ev (m.ar Φ (f a)) (hG a_1 x b c)) = m.gH Φ x
    simp only [hG, gH]; split_ifs with h <;> refine sc fun s hs => ?_
    --> h : x < 1296;  s : ℕ;  hs : s < 2
    --> ⊢ (∑ x_1 ∈ range 2, ∑ x_2, ip (m.ar Φ (f x_2)) fun a => ev (m.ar Φ (f x_2)) (act (x / 6 % 6 + 6 * s) 0 (act (x % 6 + 6 * x_1) 0 (act (x / 6 / 6 % 6 + 6 * x_1) 1 (act (x / 6 / 6 / 6 + 6 * s) 1 (3 * a)))))) = ∑ t ∈ range 2, ⟪(m.a t (x / 6 / 6 % 6 + 1)) ((m.a s (x / 6 / 6 / 6 + 1)) Φ), (m.a t (x % 6 + 1)) ((m.a s (x / 6 % 6 + 1)) Φ)⟫
    · refine sc fun t ht => ?_
      --> t : ℕ;  ht : t < 2
      --> ⊢ (∑ x_1, ip (m.ar Φ (f x_1)) fun a => ev (m.ar Φ (f x_1)) (act (x / 6 % 6 + 6 * s) 0 (act (x % 6 + 6 * t) 0 (act (x / 6 / 6 % 6 + 6 * t) 1 …)))) = …
      simp only [ev_act, ev_zero, m.op_a _ _ (Nat.mod_lt _ (by omega : 0 < 6)) hs, m.op_a _ _ (Nat.mod_lt _ (by omega : 0 < 6)) ht,
        m.op_c _ _ (Nat.mod_lt _ (by omega : 0 < 6)) ht, m.op_c _ _ (by omega : x / 6 / 6 / 6 < 6) hs]
      --> ⊢ (∑ x_1, ip (m.ar Φ (f x_1)) fun a => m.ar ((m.c s (x / 6 / 6 / 6 + 1)) ((m.c t (x / 6 / 6 % 6 + 1)) ((m.a t (x % 6 + 1)) ((m.a s (x / 6 % 6 + 1)) Φ)))) (f x_1) a) = …
      rw [h0, m.adj', m.adj']
    --> h : ¬x < 1296;  s : ℕ;  hs : s < 2
    --> ⊢ (∑ x_1 ∈ range 2, ∑ x_2, ip (m.ar Φ (f x_2)) fun a => ev (m.ar Φ (f x_2)) (act ((x - 1296) % 6 + 6 * s) 0 (act ((x - 1296) / 6 + 6 * s) 1 (3 * a + 2 * x_1)))) = ⟪(m.a s ((x - 1296) / 6 + 1)) Φ, (m.a s ((x - 1296) % 6 + 1)) Φ⟫
    · simp only [ev_act, s2, mul_zero, add_zero, mul_one, ev_zero, ev_two, m.op_a _ _ (Nat.mod_lt _ (by omega : 0 < 6)) hs,
        m.op_c _ _ (by omega : (x - 1296) / 6 < 6) hs]
      --> ⊢ ((∑ x_1, ip (m.ar Φ (f x_1)) fun a => m.ar ((m.c s ((x - 1296) / 6 + 1)) ((m.a s ((x - 1296) % 6 + 1)) Φ)) (f x_1) a) + ∑ x, ip (m.ar Φ (f x)) fun a => 0) = …
      rw [h0, m.adj']; /-> ⊢ (… + ∑ x, ip (m.ar Φ (f x)) fun a => 0) = ⟪(m.a s ((x - 1296) / 6 + 1)) Φ, (m.a s ((x - 1296) % 6 + 1)) Φ⟫ -/ simp [ip]
  --> ⊢ ∑ i, ∑ x ∈ range mC, ∑ x_1 ∈ range 222, mSr 0 x x_1 * ip (m.ar Φ (f i)) (Oop x_1 (m.ar1 (f i) fun s => (m.a s (7 + x)) Φ)) = ∑ c ∈ range mC, ∑ x ∈ range 222, mSr 0 c x * m.gS Φ c x
  · rw [sin2]; refine sc fun c hc => sc fun x hx => ?_
    --> c : ℕ;  hc : c < mC;  x : ℕ;  hx : x < 222
    --> ⊢ ∑ a, mSr 0 c x * ip (m.ar Φ (f a)) (Oop x (m.ar1 (f a) fun s => (m.a s (7 + c)) Φ)) = mSr 0 c x * m.gS Φ c x
    rw [← mul_sum]; refine congrArg _ ?_
    --> ⊢ ∑ i, ip (m.ar Φ (f i)) (Oop x (m.ar1 (f i) fun s => (m.a s (7 + c)) Φ)) = m.gS Φ c x
    simp only [m.ip_Oop _ _ F hx]; rw [sum_comm, sc fun s hs => by simp only [m.sp_ar1 _ _ hs]; /-> s : ℕ;  hs : s < 2  ⊢ ∑ x_1, ip (m.ar ((m.a s (7 + c)) Φ) (f x_1)) (m.ar (m.Ox Φ x s) (f x_1)) = ?m.308 s -/ exact h1 c hc s hs _]
    --> ⊢ ∑ i ∈ range 2, ⟪(m.a i (7 + c)) Φ, m.Ox Φ x i⟫ = m.gS Φ c x
    simp only [gS, Ox]; /-> ⊢ ∑ i ∈ range 2, ⟪(m.a i (7 + c)) Φ, if x < 216 then ∑ t ∈ range 2, (m.c t (x / 6 % 6 + 1)) ((m.a t (x % 6 + 1)) ((m.a i (x / 6 / 6 + 1)) Φ)) else (m.a i (x - 216 + 1)) Φ⟫ = if x < 216 then m.G Φ (7 + c) (x / 6 % 6 + 1) (x / 6 / 6 + 1) (x % 6 + 1) else m.g Φ (7 + c) (x - 216 + 1) -/ split_ifs <;> simp only [G, g, inner_sum, m.adj']
  --> ⊢ ∑ x, ∑ x_1 ∈ range mC, ∑ x_2 ∈ range mC, ∑ x_3 ∈ range 73, mFr x_3 x_1 x_2 * KF x_3 (m.ar1 (f x) fun s => (m.a s (7 + x_1)) Φ) (m.ar1 (f x) fun s => (m.a s (7 + x_2)) Φ) = ∑ c ∈ range mC, ∑ d ∈ range mC, ∑ L ∈ range 73, mFr L c d * m.gF Φ L c d
  · rw [sin3]; refine sc fun c hc => sc fun d _ => sc fun L hL => ?_
    --> c : ℕ;  hc : c < mC;  d : ℕ;  x✝ : d < mC;  L : ℕ;  hL : L < 73
    --> ⊢ ∑ a, mFr L c d * KF L (m.ar1 (f a) fun s => (m.a s (7 + c)) Φ) (m.ar1 (f a) fun s => (m.a s (7 + d)) Φ) = mFr L c d * m.gF Φ L c d
    rw [← mul_sum]; refine congrArg _ ?_
    --> ⊢ ∑ i, KF L (m.ar1 (f i) fun s => (m.a s (7 + c)) Φ) (m.ar1 (f i) fun s => (m.a s (7 + d)) Φ) = m.gF Φ L c d
    simp only [KF_eq, gF]; rw [sin2]
    --> ⊢ (∑ b ∈ range 2, ∑ c_1 ∈ range 2, ∑ a, ip (sp (m.ar1 (f a) fun s => (m.a s (7 + c)) Φ) b) fun a_1 => ev (m.ar1 (f a) fun s => (m.a s (7 + d)) Φ) (dG (2 * a_1 + b) L c_1)) = if L < 36 then m.G Φ (7 + c) (L / 6 + 1) (7 + d) (L % 6 + 1) else if L < 72 then m.G Φ (7 + c) (L / 6 - 6 + 1) (L % 6 + 1) (7 + d) else m.g Φ (7 + c) (7 + d)
    have m6 : L % 6 < 6 := by omega
    split_ifs with h h' <;> refine sc fun s hs => ?_
    --> h : L < 36;  s : ℕ;  hs : s < 2
    --> ⊢ (∑ c_1 ∈ range 2, ∑ a, ip (sp … s) fun a_1 => ev … (dG (2 * a_1 + s) L c_1)) = ∑ t ∈ range 2, ⟪(m.a t (L / 6 + 1)) ((m.a s (7 + c)) Φ), (m.a t (L % 6 + 1)) ((m.a s (7 + d)) Φ)⟫
    · refine sc fun t ht => ?_
      --> t : ℕ;  ht : t < 2  ⊢ (∑ a, ip … fun a_1 => ev … (dG (2 * a_1 + s) L t)) = …
      simp only [dG, if_pos h, dv' hs, md' hs, ev_g1', m.sp_ar1 _ _ hs, ev_act, ev_zero, m.op_a _ _ m6 ht, m.op_c _ _ (by omega : L / 6 < 6) ht]
      --> ⊢ (∑ x, ip (m.ar ((m.a s (7 + c)) Φ) (f x)) fun a => m.ar ((m.c t (L / 6 + 1)) ((m.a t (L % 6 + 1)) ((m.a s (7 + d)) Φ))) (f x) a) = …
      rw [h1 c hc s hs, m.adj']
    --> h : ¬L < 36;  h' : L < 72;  s : ℕ;  hs : s < 2
    --> ⊢ (∑ c_1 ∈ range 2, ∑ a, ip (sp … s) fun a_1 => ev … (dG (2 * a_1 + s) L c_1)) = ∑ t ∈ range 2, ⟪(m.a t (L / 6 - 6 + 1)) ((m.a s (7 + c)) Φ), (m.a t (7 + d)) ((m.a s (L % 6 + 1)) Φ)⟫
    · refine sc fun t ht => ?_
      --> t : ℕ;  ht : t < 2  ⊢ (∑ a, ip … fun a_1 => ev … (dG (2 * a_1 + s) L t)) = …
      have (u w : ℕ → ℝ) : ip u (fun a => -w a) = -ip u w := by simp [ip]
      simp only [dG, if_neg h, if_pos h', dv' hs, md' hs, ev_g1', m.sp_ar1 _ _ hs, m.sp_ar1 _ _ ht, ev_act, ev_one, m.op_a _ _ m6 hs,
        m.op_c _ _ (by omega : L / 6 - 6 < 6) ht, this, sum_neg_distrib]
      --> ⊢ -∑ x, ip (m.ar ((m.a s (7 + c)) Φ) (f x)) (m.ar ((m.c t (L / 6 - 6 + 1)) ((m.a s (L % 6 + 1)) ((m.a t (7 + d)) Φ))) (f x)) = …
      rw [h1 c hc s hs, m.adj', m.aa s (L % 6 + 1), inner_neg_right, neg_neg]
    --> h : ¬L < 36;  h' : ¬L < 72;  s : ℕ;  hs : s < 2
    --> ⊢ (∑ c_1 ∈ range 2, ∑ a, ip (sp … s) fun a_1 => ev … (dG (2 * a_1 + s) L c_1)) = ⟪(m.a s (7 + c)) Φ, (m.a s (7 + d)) Φ⟫
    · simp only [dG, if_neg h, if_neg h', dv' hs, md' hs, ev_g1', m.sp_ar1 _ _ hs, s2, mul_zero, add_zero, mul_one, ev_zero, ev_two]
      --> ⊢ ((∑ x, ip (m.ar ((m.a s (7 + c)) Φ) (f x)) fun a => m.ar ((m.a s (7 + d)) Φ) (f x) a) + ∑ x, ip (m.ar ((m.a s (7 + c)) Φ) (f x)) fun a => 0) = …
      rw [h1 c hc s hs]; /-> ⊢ (… + ∑ x, ip (m.ar ((m.a s (7 + c)) Φ) (f x)) fun a => 0) = ⟪(m.a s (7 + c)) Φ, (m.a s (7 + d)) Φ⟫ -/ simp [ip]
end Car

theorem cnt_sum {u d : ℝ} {n : ℕ} {w : ℕ → Fock} (y : ℕ → ℝ) (h : ∀ a < n, Cnt u d (w a)) : Cnt u d (∑ a ∈ range n, y a • w a) := by
  constructor <;> rw [map_sum, smul_sum] <;> refine sc fun a ha => ?_ <;> rw [map_smul, smul_comm]
  --> a : ℕ;  ha : a < n  ⊢ y a • (tot 0) (w a) = y a • u • w a
  exacts [congrArg _ (h a ha).1, congrArg _ (h a ha).2]
theorem Car.cnt0 (m : Car) (F : OccF) {u d : ℝ} {Φ} (h : Cnt u d Φ) {b a} (hb : b < 64) (ha : a < sz0 b) :
    Cnt (u - (b / 8 : ℕ)) (d - (b % 8 : ℕ)) (m.x (ls0 b a) Φ) := by
  obtain ⟨h1, h2, -⟩ := F.p0.2 b hb a ha
  --> h1 : ls0 b a < 4096;  h2 : bk0 (ls0 b a) = b
  have := F.ns _ h1; rw [bk0] at h2
  --> h2 : 8 * nsp 0 (ls0 b a) + nsp 1 (ls0 b a) = b;  this : nsp 0 (ls0 b a) < 7 ∧ nsp 1 (ls0 b a) < 7
  convert m.x_cnt h (ls0 b a) using 3 <;> omega
theorem Car.cnt1 (m : Car) (F : OccF) {u d : ℝ} {Φ} (h : Cnt u d Φ) {b a} (hb : b < 64) (ha : a < sz1 b) (c) :
    Cnt (u - (b / 8 : ℕ)) (d - (b % 8 : ℕ)) (m.x (ls1 b a / 2) (m.a (ls1 b a % 2) c Φ)) := by
  obtain ⟨h1, h2, -⟩ := F.p1.2 b hb a ha
  --> h1 : ls1 b a < 8192;  h2 : bk1 (ls1 b a) = b
  generalize ls1 b a = j at *
  --> j : ℕ;  h1 : j < 8192;  h2 : bk1 j = b
  --> ⊢ Cnt (u - ↑(b / 8)) (d - ↑(b % 8)) ((m.x (j / 2)) ((m.a (j % 2) c) Φ))
  have := F.ns (j / 2) (by omega); rw [bk1, bk0] at h2
  --> h2 : (8 * nsp 0 (j / 2) + nsp 1 (j / 2) + if j % 2 = 0 then 8 else 1) = b
  --> this : nsp 0 (j / 2) < 7 ∧ nsp 1 (j / 2) < 7
  have k := m.x_cnt (m.cnt_a h (s := j % 2) (by omega) c) (j / 2)
  --> k : Cnt (u - dl (j % 2) 0 - ↑(nsp 0 (j / 2))) (d - dl (j % 2) 1 - ↑(nsp 1 (j / 2))) ((m.x (j / 2)) ((m.a (j % 2) c) Φ))
  rcases Nat.mod_two_eq_zero_or_one j with e | e <;> rw [e] at k h2 ⊢ <;> simp at h2
  --> k : Cnt (u - dl 0 0 - ↑(nsp 0 (j / 2))) (d - dl 0 1 - ↑(nsp 1 (j / 2))) ((m.x (j / 2)) ((m.a 0 c) Φ))
  --> e : j % 2 = 0;  h2 : 8 * nsp 0 (j / 2) + nsp 1 (j / 2) + 8 = b
  --> ⊢ Cnt (u - ↑(b / 8)) (d - ↑(b % 8)) ((m.x (j / 2)) ((m.a 0 c) Φ))
  · rw [show b / 8 = nsp 0 (j / 2) + 1 by omega, show b % 8 = nsp 1 (j / 2) by omega]
    --> ⊢ Cnt (u - ↑(nsp 0 (j / 2) + 1)) (d - ↑(nsp 1 (j / 2))) ((m.x (j / 2)) ((m.a 0 c) Φ))
    convert k using 1 <;> simp [dl]; /-> ⊢ u - (↑(nsp 0 (j / 2)) + 1) = u - 1 - ↑(nsp 0 (j / 2)) -/ ring
  --> k : Cnt (u - dl 1 0 - ↑(nsp 0 (j / 2))) (d - dl 1 1 - ↑(nsp 1 (j / 2))) ((m.x (j / 2)) ((m.a 1 c) Φ))
  --> e : j % 2 = 1;  h2 : 8 * nsp 0 (j / 2) + nsp 1 (j / 2) + 1 = b
  --> ⊢ Cnt (u - ↑(b / 8)) (d - ↑(b % 8)) ((m.x (j / 2)) ((m.a 1 c) Φ))
  · rw [show b / 8 = nsp 0 (j / 2) by omega, show b % 8 = nsp 1 (j / 2) + 1 by omega]
    --> ⊢ Cnt (u - ↑(nsp 0 (j / 2))) (d - ↑(nsp 1 (j / 2) + 1)) ((m.x (j / 2)) ((m.a 1 c) Φ))
    convert k using 1 <;> simp [dl]; /-> ⊢ d - (↑(nsp 1 (j / 2)) + 1) = d - 1 - ↑(nsp 1 (j / 2)) -/ ring

theorem number_le (m : Car) (F : OccF) {u d N : ℝ} {Φ} (h : Cnt u d Φ) (hN : u + d ≤ N) {b} (hb : b < 64) {Y} (hY : psd (sz0 b) Y) :
    ∑ c ∈ range mC, ∑ s ∈ range 2, ∑ i ∈ range (sz0 b), ∑ j ∈ range (sz0 b), Y i j * ⟪m.x (ls0 b i) (m.a s (7 + c) Φ), m.x (ls0 b j) (m.a s (7 + c) Φ)⟫ ≤
      (N - (b / 8 + b % 8 : ℕ)) * ∑ i ∈ range (sz0 b), ∑ j ∈ range (sz0 b), Y i j * ⟪m.x (ls0 b i) Φ, m.x (ls0 b j) Φ⟫ := by
  have qi (w : ℕ → Fock) (y) : quad (sz0 b) (fun i j => ⟪w i, w j⟫) y = ⟪∑ i ∈ range (sz0 b), y i • w i, ∑ i ∈ range (sz0 b), y i • w i⟫ := by
    rw [sum_inner]; simp only [inner_sum, real_inner_smul_left, real_inner_smul_right]; /-> ⊢ … = ∑ x ∈ range (sz0 b), ∑ x_1 ∈ range (sz0 b), y x_1 * (y x * ⟪w x, w x_1⟫) -/ exact sc fun _ _ => sc fun _ _ => by ring
  have := psd_trace hY (B := fun i j => (N - (b / 8 + b % 8 : ℕ)) * ⟪m.x (ls0 b i) Φ, m.x (ls0 b j) Φ⟫ -
      ∑ c ∈ range mC, ∑ s ∈ range 2, ⟪m.x (ls0 b i) (m.a s (7 + c) Φ), m.x (ls0 b j) (m.a s (7 + c) Φ)⟫) (fun y => by
    --> y : ℕ → ℝ
    change 0 ≤ quad _ _ y
    --> ⊢ 0 ≤ quad (sz0 b) … y
    simp only [quad_sub, quad_mul, quad_sum, qi, sub_nonneg]
    --> ⊢ ∑ x ∈ range mC, ∑ x_1 ∈ range 2, ⟪∑ i ∈ range (sz0 b), y i • (m.x (ls0 b i)) ((m.a x_1 (7 + x)) Φ), ∑ i ∈ range (sz0 b), y i • (m.x (ls0 b i)) ((m.a x_1 (7 + x)) Φ)⟫ ≤ (N - ↑(b / 8 + b % 8)) * ⟪∑ i ∈ range (sz0 b), y i • (m.x (ls0 b i)) Φ, ∑ i ∈ range (sz0 b), y i • (m.x (ls0 b i)) Φ⟫
    have := m.trace (cnt_sum y fun a (ha : a < sz0 b) => m.cnt0 F h hb ha) ((range mC).image (7 + ·))
    --> this : ∑ p ∈ image (fun x => 7 + x) (range mC), m.g (∑ a ∈ range (sz0 b), y a • (m.x (ls0 b a)) Φ) p p ≤ (u - ↑(b / 8) + (d - ↑(b % 8))) * ⟪∑ a ∈ range (sz0 b), y a • (m.x (ls0 b a)) Φ, ∑ a ∈ range (sz0 b), y a • (m.x (ls0 b a)) Φ⟫
    rw [sum_image (by simp [Set.InjOn])] at this
    --> this : ∑ x ∈ range mC, m.g … (7 + x) (7 + x) ≤ …
    refine le_trans (le_of_eq (sc fun c _ => sc fun s _ => ?_)) (this.trans (mul_le_mul_of_nonneg_right (by rw [Nat.cast_add]; linarith) real_inner_self_nonneg))
    --> c : ℕ;  x✝¹ : c < mC;  s : ℕ;  x✝ : s < 2
    --> ⊢ ⟪∑ i ∈ range (sz0 b), y i • (m.x (ls0 b i)) ((m.a s (7 + c)) Φ), ∑ i ∈ range (sz0 b), y i • (m.x (ls0 b i)) ((m.a s (7 + c)) Φ)⟫ = ⟪(m.a s (7 + c)) (∑ a ∈ range (sz0 b), y a • (m.x (ls0 b a)) Φ), (m.a s (7 + c)) (∑ a ∈ range (sz0 b), y a • (m.x (ls0 b a)) Φ)⟫
    have e : m.a s (7 + c) (∑ a ∈ range (sz0 b), y a • m.x (ls0 b a) Φ) = (-1 : ℝ) ^ (b / 8 + b % 8) • ∑ a ∈ range (sz0 b), y a • m.x (ls0 b a) (m.a s (7 + c) Φ) := by
      rw [map_sum, smul_sum]; refine sc fun a ha => ?_
      --> a : ℕ;  ha : a < sz0 b
      --> ⊢ (m.a s (7 + c)) (y a • (m.x (ls0 b a)) Φ) = (-1) ^ (b / 8 + b % 8) • y a • (m.x (ls0 b a)) ((m.a s (7 + c)) Φ)
      obtain ⟨h1, h2, -⟩ := F.p0.2 b hb a ha
      --> h1 : ls0 b a < 4096;  h2 : bk0 (ls0 b a) = b
      have := F.ns _ h1; rw [bk0] at h2
      --> h2 : 8 * nsp 0 (ls0 b a) + nsp 1 (ls0 b a) = b;  this : nsp 0 (ls0 b a) < 7 ∧ nsp 1 (ls0 b a) < 7
      rw [map_smul, m.x_a, smul_comm]; congr 2; /-> ⊢ nsp 0 (ls0 b a) + nsp 1 (ls0 b a) = b / 8 + b % 8 -/ omega
    rw [e, real_inner_smul_left, real_inner_smul_right, ← mul_assoc, ← mul_pow]; simp) (fun i _ j _ => by simp only [real_inner_comm])
  --> this : 0 ≤ ∑ i ∈ range (sz0 b), ∑ j ∈ range (sz0 b), Y i j * ((N - ↑(b / 8 + b % 8)) * ⟪(m.x (ls0 b i)) Φ, (m.x (ls0 b j)) Φ⟫ - ∑ c ∈ range mC, ∑ s ∈ range 2, ⟪(m.x (ls0 b i)) ((m.a s (7 + c)) Φ), (m.x (ls0 b j)) ((m.a s (7 + c)) Φ)⟫)
  rw [← sub_nonneg]; refine this.trans_eq ?_
  simp only [mul_sub (Y _ _), sum_sub_distrib, mul_sum, mul_left_comm (Y _ _)]
  --> ⊢ ∑ x ∈ range (sz0 b), ∑ x_1 ∈ range (sz0 b), (N - ↑(b / 8 + b % 8)) * (Y x x_1 * ⟪(m.x (ls0 b x)) Φ, (m.x (ls0 b x_1)) Φ⟫) - ∑ x ∈ range (sz0 b), ∑ x_1 ∈ range (sz0 b), ∑ x_2 ∈ range mC, ∑ i ∈ range 2, Y x x_1 * ⟪(m.x (ls0 b x)) ((m.a i (7 + x_2)) Φ), (m.x (ls0 b x_1)) ((m.a i (7 + x_2)) Φ)⟫ = ∑ x ∈ range (sz0 b), ∑ i ∈ range (sz0 b), (N - ↑(b / 8 + b % 8)) * (Y x i * ⟪(m.x (ls0 b x)) Φ, (m.x (ls0 b i)) Φ⟫) - …
  rw [sin3 (range mC), sin3 (range 2)]

theorem model (m : Car) (F : OccF) (hc : Cone.Facts) (h : Blk.Facts) : ∃ l : ℕ → Fock →ₗ[ℝ] ℝ, ∀ e < 3, ∀ (u d : ℝ) Φ, Cnt u d Φ →
    u ≤ cNu e → d ≤ cNd e → u + d ≤ cNt e → (e = 0 → Sp Φ = 0 ∧ ∀ k < 99, l k Φ = 0) → (e = 0 → cNu 0 = 4 ∧ cNd 0 = 3 ∧ cNt 0 = 7) →
    cE e * ⟪Φ, Φ⟫ ≤ m.Em Φ + if e = 0 then ∑ c ∈ range mC, mK c * ∑ j ∈ range (sz1 35), ‖m.x (ls1 35 j / 2) (m.ab Φ c (ls1 35 j % 2))‖ ^ 2 else 0 := by
  have hK := h.1
  --> hK : ∀ c < mC, 0 < mK c
  choose! V hV using fun ha : actv 35 = 1 => block F h (i := 35) (by omega) ha hc
  --> V : ℕ → ℕ → ℝ
  --> hV : actv 35 = 1 → ∀ (x0 : ℕ → ℝ) (x : ℕ → ℕ → ℝ), (∀ k < abk 35 * 99, ∑ a ∈ range (sz0 (35 % 64)), zz k a * x0 a + ∑ e ∈ range (nE 35), zz k (sz0 (35 % 64) + e) * ∑ j ∈ range (sz1 (35 % 64)), x (ec 35 e) j * V j (eg 35 e) = 0) → 0 ≤ Qi 35 x0 x
  let y (k : ℕ) : Module.End ℝ Fock := ∑ a ∈ range (sz0 35), zz k a • m.x (ls0 35 a) + ∑ e ∈ range (nE 35), zz k (sz0 35 + e) •
    ∑ j ∈ range (sz1 35), V j (eg 35 e) • (m.x (ls1 35 j / 2) * m.a (ls1 35 j % 2) (7 + ec 35 e))
  refine ⟨fun k => vc ∘ₗ y k, fun e he u d Φ hΦ hu hd ht hs h0 => ?_⟩
  --> e : ℕ;  he : e < 3;  u d : ℝ;  Φ : Fock;  hΦ : Cnt u d Φ;  hu : u ≤ ↑(cNu e);  hd : d ≤ ↑(cNd e)
  --> ht : u + d ≤ ↑(cNt e);  hs : e = 0 → Sp Φ = 0 ∧ ∀ k < 99, ((fun k => vc ∘ₗ y k) k) Φ = 0
  --> h0 : e = 0 → cNu 0 = 4 ∧ cNd 0 = 3 ∧ cNt 0 = 7
  obtain ⟨n, f, hf⟩ := coords (range 4096 ×ˢ range (mC + 1) ×ˢ range 2) fun i => m.x i.1 (if i.2.1 = mC then Φ else m.a i.2.2 (7 + i.2.1) Φ)
  --> n : ℕ;  f : Fin n → Fock →ₗ[ℝ] ℝ
  --> hf : ∀ i ∈ range 4096 ×ˢ range (mC + 1) ×ˢ range 2, ∀ (w : Fock), ⟪(m.x i.1) (if i.2.1 = mC then Φ else (m.a i.2.2 (7 + i.2.1)) Φ), w⟫ = ∑ t, (f t) ((m.x i.1) (if i.2.1 = mC then Φ else (m.a i.2.2 (7 + i.2.1)) Φ)) * (f t) w
  have f0 {a} (ha : a < 4096) (w) : ∑ t, f t (m.x a Φ) * f t w = ⟪m.x a Φ, w⟫ := by
    simpa using (hf (a, mC, 0) (by simp [ha]) w).symm
  have f1 {a c s} (ha : a < 4096) (hc : c < mC) (hs : s < 2) (w) : ∑ t, f t (m.x a (m.a s (7 + c) Φ)) * f t w = ⟪m.x a (m.a s (7 + c) Φ), w⟫ := by
    simpa [hc.ne] using (hf (a, c, s) (by simp only [mem_product, mem_range]; omega) w).symm
  have I {W : Fock} (h : ∀ a < 4096, ∀ w, ∑ t, f t (m.x a W) * f t w = ⟪m.x a W, w⟫) (w) : ∑ t, ip (m.ar W (f t)) (m.ar w (f t)) = ⟪W, w⟫ := by
    unfold ip; rw [sum_comm, ← m.x_inner]; /-> ⊢ ∑ y ∈ range 4096, ∑ x, m.ar W (f x) y * m.ar w (f x) y = ∑ a ∈ range 4096, ⟪(m.x a) W, (m.x a) w⟫ -/ exact sc fun a ha => h a ha _
  have dead {b w} (hb : b < 64) (ha : actv (64 * e + b) ≠ 1) (hw : Cnt (u - (b / 8 : ℕ)) (d - (b % 8 : ℕ)) w) : w = 0 := by
    by_contra ne
    --> ne : ¬w = 0  ⊢ False
    have a : ((b / 8 : ℕ) : ℝ) ≤ u := by by_contra! q; /-> q : u < ↑(b / 8)  ⊢ False -/ exact ne (tot_neg hw.1 (by linarith))
    have b' : ((b % 8 : ℕ) : ℝ) ≤ d := by by_contra! q; /-> q : d < ↑(b % 8)  ⊢ False -/ exact ne (tot_neg hw.2 (by linarith))
    refine ha (if_pos ?_)
    --> ⊢ (64 * e + b) % 64 / 8 ≤ cNu ((64 * e + b) / 64) ∧ (64 * e + b) % 64 % 8 ≤ cNd ((64 * e + b) / 64) ∧ (64 * e + b) % 64 / 8 + (64 * e + b) % 64 % 8 ≤ cNt ((64 * e + b) / 64)
    rw [md' hb, dv' hb]
    --> ⊢ b / 8 ≤ cNu e ∧ b % 8 ≤ cNd e ∧ b / 8 + b % 8 ≤ cNt e
    exact ⟨Nat.cast_le.1 (a.trans hu), Nat.cast_le.1 (b'.trans hd), (Nat.cast_le (α := ℝ)).1 (by rw [Nat.cast_add]; /-> ⊢ ↑(b / 8) + ↑(b % 8) ≤ ↑(cNt e) -/ linarith)⟩
  have sp0 (W t a) (z : m.x a W = 0) : ∑ p ∈ range 6, ev (m.ar W (f t)) (sG0 a p) = f t (m.x a (Sp W)) := by
    rw [m.x_Sp a W z, map_sum]
    --> ⊢ … = ∑ x ∈ range 6, (f t) ((m.x a) ((m.c 0 (x + 1)) ((m.a 1 (x + 1)) W)))
    exact sc fun p hp => by rw [sG0, ev_act, ev_act, ev_zero, m.op_a _ _ hp (by omega), m.op_c _ _ hp (by omega), Car.ar]
  have real (t : Fin n) := (Qi_all F hc e (m.ar Φ (f t)) (fun c => m.ar1 (f t) fun s => m.a s (7 + c) Φ)
    (fun b hb => by
      --> t : Fin n;  b : ℕ;  hb : b < 64
      --> ⊢ lev (64 * e + b) < 9 ∨ ∀ (c j : ℕ), j < sz1 b → m.ar1 (f t) (fun s => (m.a s (7 + c)) Φ) (ls1 b j) = 0
      by_cases ha : actv (64 * e + b) = 1
      --> ha : actv (64 * e + b) = 1
      · exact .inl (blk1 h _ (by omega) 0 (by omega)).1
      --> ha : ¬actv (64 * e + b) = 1
      · exact .inr fun c j hj => by rw [Car.ar1, dead hb ha (m.cnt1 F hΦ hb hj _), map_zero])
    (fun q r hr => by
      --> t : Fin n;  q : e = 0;  r : ℕ;  hr : r < sz0 42
      --> ⊢ ∑ t_1 ∈ range 6, ev (m.ar Φ (f t)) (sG0 (ls0 42 r) t_1) = 0
      rw [sp0 _ _ _ (tot_neg (m.cnt0 F hΦ (by omega) hr).1 (by rw [q, (h0 q).1] at hu; norm_num at hu ⊢; linarith)), (hs q).1, map_zero, map_zero])
    (fun q c r hr => by
      --> t : Fin n;  q : e = 0;  c r : ℕ;  hr : r < sz1 42
      --> ⊢ ∑ t_1 ∈ range 7, ev (m.ar1 (f t) fun s => (m.a s (7 + c)) Φ) (sG1 (ls1 42 r) t_1) = 0
      have z := tot_neg (m.cnt1 F hΦ (by omega) hr (7 + c)).1 (by rw [q, (h0 q).1] at hu; norm_num at hu ⊢; /-> hu : u ≤ 4  ⊢ u < 5 -/ linarith)
      --> z : (m.x (ls1 42 r / 2)) ((m.a (ls1 42 r % 2) (7 + c)) Φ) = 0
      generalize ls1 42 r = j at z ⊢
      --> j : ℕ;  z : (m.x (j / 2)) ((m.a (j % 2) (7 + c)) Φ) = 0
      --> ⊢ ∑ t_1 ∈ range 7, ev (m.ar1 (f t) fun s => (m.a s (7 + c)) Φ) (sG1 j t_1) = 0
      rw [sum_range_succ, sc (n := 6) fun p hp => by rw [sG1, if_pos hp, ev_g1', m.sp_ar1 _ _ (by omega)], sp0 _ _ _ z, sG1, if_neg (by omega),
        ev_g1', m.sp_ar1 _ _ (by omega)]
      --> ⊢ (f t) ((m.x (j / 2)) (Sp ((m.a (j % 2) (7 + c)) Φ))) + ev (m.ar ((m.a 1 (7 + c)) Φ) (f t)) (3 * (j / 2) + 2 * (j % 2)) = 0
      have := congrArg (fun w => f t (m.x (j / 2) w)) (m.a_Sp (j % 2) (7 + c) Φ).symm
      --> this : (f t) ((m.x (j / 2)) (Sp ((m.a (j % 2) (7 + c)) Φ) + dl (j % 2) 0 • (m.a 1 (7 + c)) Φ)) = (f t) ((m.x (j / 2)) ((m.a (j % 2) (7 + c)) (Sp Φ)))
      rcases Nat.mod_two_eq_zero_or_one j with e | e <;> simpa [e, dl, (hs q).1, Car.ar] using this)).le.trans' (snn fun b hb => by
      --> t : Fin n;  b : ℕ;  hb : b < 64
      --> ⊢ 0 ≤ Qi (64 * e + b) (fun a => m.ar Φ (f t) (ls0 b a)) fun c j => m.ar1 (f t) (fun s => (m.a s (7 + c)) Φ) (ls1 b j)
      by_cases ha : actv (64 * e + b) = 1
      --> ha : actv (64 * e + b) = 1
      · by_cases q : 64 * e + b = 35
        swap
        --> q : ¬64 * e + b = 35
        · obtain ⟨V, hV⟩ := block F h (by omega) ha hc
          --> hV✝ : actv 35 = 1 → ∀ (x0 : ℕ → ℝ) (x : ℕ → ℕ → ℝ), (∀ k < abk 35 * 99, ∑ a ∈ range (sz0 (35 % 64)), zz k a * x0 a + ∑ e ∈ range (nE 35), zz k (sz0 (35 % 64) + e) * ∑ j ∈ range (sz1 (35 % 64)), x (ec 35 e) j * V✝ j (eg 35 e) = 0) → 0 ≤ Qi 35 x0 x
          --> hV : ∀ (x0 : ℕ → ℝ) (x : ℕ → ℕ → ℝ), (∀ k < abk (64 * e + b) * 99, ∑ a ∈ range (sz0 ((64 * e + b) % 64)), zz k a * x0 a + ∑ e_1 ∈ range (nE (64 * e + b)), zz k (sz0 ((64 * e + b) % 64) + e_1) * ∑ j ∈ range (sz1 ((64 * e + b) % 64)), x (ec (64 * e + b) e_1) j * V j (eg (64 * e + b) e_1) = 0) → 0 ≤ Qi (64 * e + b) x0 x
          exact hV _ _ (by simp [abk, q])
        --> q : 64 * e + b = 35
        obtain ⟨rfl, rfl⟩ : e = 0 ∧ b = 35 := by omega
        --> ⊢ 0 ≤ Qi (64 * 0 + 35) (fun a => m.ar Φ (f t) (ls0 35 a)) fun c j => m.ar1 (f t) (fun s => (m.a s (7 + c)) Φ) (ls1 35 j)
        refine hV ha _ _ fun k hk => ?_
        --> k : ℕ;  hk : k < abk 35 * 99
        --> ⊢ ∑ a ∈ range (sz0 (35 % 64)), zz k a * m.ar Φ (f t) (ls0 35 a) + ∑ e ∈ range (nE 35), zz k (sz0 (35 % 64) + e) * ∑ j ∈ range (sz1 (35 % 64)), m.ar1 (f t) (fun s => (m.a s (7 + ec 35 e)) Φ) (ls1 35 j) * V j (eg 35 e) = 0
        have c1 := cnt_sum (zz k) fun a (ha : a < sz0 35) => m.cnt0 F hΦ (by omega) ha
        --> c1 : Cnt (u - ↑(35 / 8)) (d - ↑(35 % 8)) (∑ a ∈ range (sz0 35), zz k a • (m.x (ls0 35 a)) Φ)
        have c2 := cnt_sum (n := nE 35) (fun e => zz k (sz0 35 + e)) fun e _ =>
          cnt_sum (V · (eg 35 e)) fun a (ha : a < sz1 35) => m.cnt1 F hΦ (by omega) ha (7 + ec 35 e)
        --> c2 : Cnt (u - ↑(35 / 8)) (d - ↑(35 % 8)) (∑ a ∈ range (nE 35), zz k (sz0 35 + a) • ∑ a_1 ∈ range (sz1 35), V a_1 (eg 35 a) • (m.x (ls1 35 a_1 / 2)) ((m.a (ls1 35 a_1 % 2) (7 + ec 35 a)) Φ))
        have c3 : Cnt (u - (35 / 8 : ℕ)) (d - (35 % 8 : ℕ)) (y k Φ) := by
          simp only [y, LinearMap.add_apply, LinearMap.sum_apply, LinearMap.smul_apply, Module.End.mul_apply]
          --> ⊢ Cnt (u - ↑(35 / 8)) (d - ↑(35 % 8)) (∑ x ∈ range (sz0 35), zz k x • (m.x (ls0 35 x)) Φ + ∑ x ∈ range (nE 35), zz k (sz0 35 + x) • ∑ x_1 ∈ range (sz1 35), V x_1 (eg 35 x) • (m.x (ls1 35 x_1 / 2)) ((m.a (ls1 35 x_1 % 2) (7 + ec 35 x)) Φ))
          exact ⟨by rw [map_add, c1.1, c2.1, smul_add], by rw [map_add, c1.2, c2.2, smul_add]⟩
        have := congrArg (f t) (c3.vacuum (by rw [(h0 rfl).2.2] at ht; norm_num at ht ⊢; linarith) ((hs rfl).2 k (by simpa [abk] using hk)))
        --> this : (f t) ((y k) Φ) = (f t) 0
        simpa [y, Car.ar, Car.ar1, mul_comm (V _ _)] using this
      --> ha : ¬actv (64 * e + b) = 1
      have z0 (a) (ha' : a < sz0 b) : m.ar Φ (f t) (ls0 b a) = 0 := by rw [Car.ar, dead hb ha (m.cnt0 F hΦ hb ha'), map_zero]
      have z1 (c a) (ha' : a < sz1 b) : m.ar1 (f t) (fun s => m.a s (7 + c) Φ) (ls1 b a) = 0 := by
        rw [Car.ar1, dead hb ha (m.cnt1 F hΦ hb ha' _), map_zero]
      simp only [← mem_range] at z0 z1
      --> z0 : ∀ a ∈ range (sz0 b), m.ar Φ (f t) (ls0 b a) = 0
      --> z1 : ∀ (c a : ℕ), a ∈ range (sz1 b) → m.ar1 (f t) (fun s => (m.a s (7 + c)) Φ) (ls1 b a) = 0
      simp +contextual only [Qi, md' hb, quad, Ob, Kb, bil, z0, z1]; simp)
  --> real : ∀ (t : Fin n), 0 ≤ ((QT (m.ar Φ (f t)) fun c => m.ar1 (f t) fun s => (m.a s (7 + c)) Φ) - cE e * ip (m.ar Φ (f t)) (m.ar Φ (f t)) + ∑ b ∈ range 64, NT e b (m.ar Φ (f t)) fun c => m.ar1 (f t) fun s => (m.a s (7 + c)) Φ) + if e = 0 then AB (m.ar Φ (f t)) fun c => m.ar1 (f t) fun s => (m.a s (7 + c)) Φ else 0
  have tot := sum_nonneg fun t (_ : t ∈ univ) => real t
  --> tot : 0 ≤ ∑ i, (((QT (m.ar Φ (f i)) fun c => m.ar1 (f i) fun s => (m.a s (7 + c)) Φ) - cE e * ip (m.ar Φ (f i)) (m.ar Φ (f i)) + ∑ b ∈ range 64, NT e b (m.ar Φ (f i)) fun c => m.ar1 (f i) fun s => (m.a s (7 + c)) Φ) + if e = 0 then AB (m.ar Φ (f i)) fun c => m.ar1 (f i) fun s => (m.a s (7 + c)) Φ else 0)
  rw [sum_add_distrib, sum_add_distrib, sum_sub_distrib, ← mul_sum, I (fun a ha => f0 ha),
    m.Em_eq Φ F f (I fun a ha => f0 ha) (fun c hc s hs => I fun a ha => f1 ha hc hs), sum_comm] at tot
  --> tot : 0 ≤ (m.Em Φ - cE e * ⟪Φ, Φ⟫ + ∑ y ∈ range 64, ∑ x, NT e y (m.ar Φ (f x)) fun c => m.ar1 (f x) fun s => (m.a s (7 + c)) Φ) + ∑ x, if e = 0 then AB (m.ar Φ (f x)) fun c => m.ar1 (f x) fun s => (m.a s (7 + c)) Φ else 0
  have nt : ∑ b ∈ range 64, ∑ t, NT e b (m.ar Φ (f t)) (fun c => m.ar1 (f t) fun s => m.a s (7 + c) Φ) ≤ 0 := by
    refine sum_nonpos fun b hb => ?_
    --> b : ℕ;  hb : b ∈ range 64
    --> ⊢ (∑ t, NT e b (m.ar Φ (f t)) fun c => m.ar1 (f t) fun s => (m.a s (7 + c)) Φ) ≤ 0
    have hb := mem_range.1 hb
    --> hb : b < 64
    have Q {W : Fock} (h : ∀ a < 4096, ∀ w, ∑ t, f t (m.x a W) * f t w = ⟪m.x a W, w⟫) (Y) :
        ∑ t, (quad (sz0 b) Y fun a => m.ar W (f t) (ls0 b a)) = ∑ i ∈ range (sz0 b), ∑ j ∈ range (sz0 b), Y i j * ⟪m.x (ls0 b i) W, m.x (ls0 b j) W⟫ := by
      unfold quad; rw [sin2]
      --> ⊢ ∑ b_1 ∈ range (sz0 b), ∑ c ∈ range (sz0 b), ∑ a, (fun a_1 => m.ar W (f a) (ls0 b a_1)) b_1 * Y b_1 c * (fun a_1 => m.ar W (f a) (ls0 b a_1)) c = …
      exact sc fun i hi => sc fun j _ => by rw [← h _ (F.p0.2 b hb i hi).1, mul_sum]; /-> i : ℕ;  hi : i < sz0 b;  j : ℕ;  x✝ : j < sz0 b  ⊢ ∑ a, … i * Y i j * … j = ∑ i_1, Y i j * ((f i_1) ((m.x (ls0 b i)) W) * (f i_1) ((m.x (ls0 b j)) W)) -/ exact sum_congr rfl fun _ _ => by simp only [Car.ar]; /-> x✝¹ : Fin n;  x✝ : x✝¹ ∈ univ  ⊢ (f x✝¹) ((m.x (ls0 b i)) W) * Y i j * (f x✝¹) ((m.x (ls0 b j)) W) = Y i j * ((f x✝¹) ((m.x (ls0 b i)) W) * (f x✝¹) ((m.x (ls0 b j)) W)) -/ ring
    simp only [NT, sum_sub_distrib, ← mul_sum]
    --> ⊢ ((∑ x, ∑ x_1 ∈ range mC, ∑ x_2 ∈ range 2, quad (sz0 b) (Yl (64 * e + b)) fun a => m.ar1 (f x) (fun s => (m.a s (7 + x_1)) Φ) (2 * ls0 b a + x_2)) - (↑(cNt e) - ↑(b / 8 + b % 8)) * ∑ i, quad (sz0 b) (Yl (64 * e + b)) fun a => m.ar Φ (f i) (ls0 b a)) ≤ 0
    rw [Q fun a ha => f0 ha, sin2, sc fun c hc => sc fun s hs => (sum_congr rfl fun t _ => by simp only [Car.ar1, Car.ar, dv' hs, md' hs]).trans (Q (fun a ha => f1 ha hc hs) (Yl (64 * e + b))), sub_nonpos]
    --> ⊢ ∑ i ∈ range mC, ∑ i_1 ∈ range 2, ∑ i_2 ∈ range (sz0 b), ∑ j ∈ range (sz0 b), Yl (64 * e + b) i_2 j * ⟪(m.x (ls0 b i_2)) ((m.a i_1 (7 + i)) Φ), (m.x (ls0 b j)) ((m.a i_1 (7 + i)) Φ)⟫ ≤ (↑(cNt e) - ↑(b / 8 + b % 8)) * ∑ i ∈ range (sz0 b), ∑ j ∈ range (sz0 b), Yl (64 * e + b) i j * ⟪(m.x (ls0 b i)) Φ, (m.x (ls0 b j)) Φ⟫
    by_cases ha : actv (64 * e + b) = 1
    --> ha : actv (64 * e + b) = 1
    · have := (blk1 h (64 * e + b) (by omega) 0 (by omega)).2.2.2.2.2.2.2.2.2.1
      --> this : psd (sz0 ((64 * e + b) % 64)) fun a b_1 => Yl (64 * e + b) a b_1
      rw [md' hb] at this
      --> this : psd (sz0 b) fun a b_1 => Yl (64 * e + b) a b_1
      exact number_le m F hΦ ht hb this
    --> ha : ¬actv (64 * e + b) = 1
    have z0 (a) (ha' : a ∈ range (sz0 b)) := dead hb ha (m.cnt0 F hΦ hb (mem_range.1 ha'))
    --> z0 : ∀ a ∈ range (sz0 b), (m.x (ls0 b a)) Φ = 0
    have z1 (s c a) (ha' : a ∈ range (sz0 b)) : m.x (ls0 b a) (m.a s (7 + c) Φ) = 0 := by
      simpa [z0 a ha'] using (m.x_a s c (ls0 b a) Φ).symm
    simp +contextual only [z0, z1]; /-> ⊢ ∑ x ∈ range mC, ∑ x ∈ range 2, ∑ x ∈ range (sz0 b), ∑ x_1 ∈ range (sz0 b), Yl (64 * e + b) x x_1 * ⟪0, 0⟫ ≤ (↑(cNt e) - ↑(b / 8 + b % 8)) * ∑ x ∈ range (sz0 b), ∑ x_1 ∈ range (sz0 b), Yl (64 * e + b) x x_1 * ⟪0, 0⟫ -/ simp
  by_cases q : e = 0
  swap; /-> q : ¬e = 0 -/ · simp only [if_neg q, sum_const_zero] at tot ⊢; /-> tot : 0 ≤ (m.Em Φ - cE e * ⟪Φ, Φ⟫ + ∑ y ∈ range 64, ∑ x, NT e y (m.ar Φ (f x)) fun c => m.ar1 (f x) fun s => (m.a s (7 + c)) Φ) + 0  ⊢ cE e * ⟪Φ, Φ⟫ ≤ m.Em Φ + 0 -/ linarith
  --> q : e = 0
  simp only [if_pos q] at tot ⊢
  --> tot : 0 ≤ … + ∑ x, …  ⊢ cE e * ⟪Φ, Φ⟫ ≤ m.Em Φ + …
  suffices ∑ t, AB (m.ar Φ (f t)) (fun c => m.ar1 (f t) fun s => m.a s (7 + c) Φ) ≤
    ∑ c ∈ range mC, mK c * ∑ j ∈ range (sz1 35), ‖m.x (ls1 35 j / 2) (m.ab Φ c (ls1 35 j % 2))‖ ^ 2 by linarith
  have fw (t : Fin n) {x} (hx : x < 222) (X : ℕ → ℝ) : Ob 35 x (fun a => m.ar Φ (f t) (ls0 35 a)) (fun j => X (ls1 35 j)) =
      ∑ j ∈ range (sz1 35), X (ls1 35 j) * m.ar1 (f t) (m.Ox Φ x) (ls1 35 j) := by
    have := Ob_all F hx (m.ar Φ (f t)) fun j => if bk1 j = 35 then X j else 0
    --> this : (∑ b ∈ range 64, Ob b x (fun a => m.ar Φ (f t) (ls0 b a)) fun j => if bk1 (ls1 b j) = 35 then X (ls1 b j) else 0) = ip (m.ar Φ (f t)) (Oop x fun j => if bk1 j = 35 then X j else 0)
    rw [sum_eq_single_of_mem 35 (by simp), m.ip_Oop _ _ F hx] at this
    swap
    --> ⊢ ∀ b ∈ range 64, b ≠ 35 → (Ob b x (fun a => m.ar Φ (f t) (ls0 b a)) fun j => if bk1 (ls1 b j) = 35 then X (ls1 b j) else 0) = 0
    · exact fun b hb ne => sz fun a _ => mul_eq_zero_of_right _ (sz fun j hj => by simp [F.p1.2 b (mem_range.1 hb) j hj, ne])
    --> this : (Ob 35 x (fun a => m.ar Φ (f t) (ls0 35 a)) fun j => if bk1 (ls1 35 j) = 35 then X (ls1 35 j) else 0) = ∑ s ∈ range 2, ip (sp (fun j => if bk1 j = 35 then X j else 0) s) (m.ar (m.Ox Φ x s) (f t))
    refine Eq.trans (sc fun a _ => congrArg _ (sc fun j hj => by simp [F.p1.2 35 (by omega) j hj])) (this.trans ?_)
    --> ⊢ ∑ s ∈ range 2, ip (sp (fun j => if bk1 j = 35 then X j else 0) s) (m.ar (m.Ox Φ x s) (f t)) = …
    rw [← F.p1.one (by omega) fun j => X j * m.ar1 (f t) (m.Ox Φ x) j, s8192]
    --> ⊢ … = ∑ s ∈ range 2, ∑ a ∈ range 4096, if bk1 (2 * a + s) = 35 then X (2 * a + s) * m.ar1 (f t) (m.Ox Φ x) (2 * a + s) else 0
    exact sc fun s hs => sc fun a _ => by simp only [sp, Car.ar, Car.ar1, dv' hs, md' hs, ite_mul, zero_mul]
  unfold AB; rw [sum_comm]; refine sle fun c hc => ?_
  --> c : ℕ;  hc : c < mC
  --> ⊢ ∑ x, (mK c * ∑ j ∈ range (sz1 35), (fun c => m.ar1 (f x) fun s => (m.a s (7 + c)) Φ) c (ls1 35 j) ^ 2 + 2 * ∑ x_1 ∈ range 222, (mSr 1 c x_1 - mSr 0 c x_1) * Ob 35 x_1 (fun a => m.ar Φ (f x) (ls0 35 a)) fun j => (fun c => m.ar1 (f x) fun s => (m.a s (7 + c)) Φ) c (ls1 35 j)) ≤ …
  calc _ = ∑ t, ∑ j ∈ range (sz1 35), mK c * (f t (m.x (ls1 35 j / 2) (m.a (ls1 35 j % 2) (7 + c) Φ)) *
        f t ((2:ℝ) • m.x (ls1 35 j / 2) (m.ab Φ c (ls1 35 j % 2)) - m.x (ls1 35 j / 2) (m.a (ls1 35 j % 2) (7 + c) Φ))) := by
        refine sum_congr rfl fun t _ => ?_
        --> t : Fin n;  x✝ : t ∈ univ
        --> ⊢ (mK c * ∑ j ∈ range (sz1 35), (fun c => m.ar1 (f t) fun s => (m.a s (7 + c)) Φ) c (ls1 35 j) ^ 2 + 2 * ∑ x ∈ range 222, (mSr 1 c x - mSr 0 c x) * Ob 35 x (fun a => m.ar Φ (f t) (ls0 35 a)) fun j => (fun c => m.ar1 (f t) fun s => (m.a s (7 + c)) Φ) c (ls1 35 j)) = …
        rw [sc (n := 222) fun x hx => by rw [fw t hx, mul_sum], sum_comm, mul_sum, mul_sum, ← sum_add_distrib]
        --> ⊢ ∑ x ∈ range (sz1 35), (mK c * … c (ls1 35 x) ^ 2 + 2 * ∑ x_1 ∈ range 222, (mSr 1 c x_1 - mSr 0 c x_1) * (m.ar1 (f t) (fun s => (m.a s (7 + c)) Φ) (ls1 35 x) * m.ar1 (f t) (m.Ox Φ x_1) (ls1 35 x))) = …
        refine sc fun j _ => ?_
        --> j : ℕ;  x✝ : j < sz1 35
        --> ⊢ mK c * … c (ls1 35 j) ^ 2 + 2 * ∑ x ∈ range 222, (mSr 1 c x - mSr 0 c x) * (m.ar1 (f t) (fun s => (m.a s (7 + c)) Φ) (ls1 35 j) * m.ar1 (f t) (m.Ox Φ x) (ls1 35 j)) = …
        simp only [Car.ab, Car.ar1, map_sub, map_smul, map_add, map_sum, smul_eq_mul, div_mul_eq_mul_div, ← sum_div,
          mul_left_comm (mSr 1 c _ - _), ← mul_sum]
        have := (hK c hc).ne'
        --> this : mK c ≠ 0  ⊢ (long)
        field_simp; ring
    _ ≤ _ := by
      rw [sum_comm, mul_sum]; refine sle fun j hj => ?_
      --> j : ℕ;  hj : j < sz1 35  ⊢ ∑ x, mK c * ((f x) … * (f x) …) ≤ mK c * …
      have := (F.p1.2 35 (by omega) j hj).1
      --> this : ls1 35 j < 8192
      rw [← mul_sum, f1 (by omega) hc (by omega)]; refine mul_le_mul_of_nonneg_left ?_ (hK c hc).le
      --> ⊢ ⟪…, 2 • … - (m.x (ls1 35 j / 2)) ((m.a (ls1 35 j % 2) (7 + c)) Φ)⟫ ≤ ‖(m.x (ls1 35 j / 2)) (m.ab Φ c (ls1 35 j % 2))‖ ^ 2
      generalize m.x _ (m.ab _ _ _) = a; generalize m.x _ _ = b
      --> a b : Fock  ⊢ ⟪b, 2 • a - b⟫ ≤ ‖a‖ ^ 2
      rw [inner_sub_right, real_inner_smul_right, real_inner_self_eq_norm_sq]
      --> ⊢ 2 * ⟪b, a⟫ - ‖b‖ ^ 2 ≤ ‖a‖ ^ 2
      linarith [norm_sub_sq_real b a, sq_nonneg ‖b - a‖]
end Ry
end
end

-- Module Sos
section
set_option maxHeartbeats 200000
set_option maxRecDepth 600
noncomputable section
namespace Ry
open Finset QM Numerics
open scoped RealInnerProductSpace

def S2 (n k : ℕ) (g h : ℕ → ℕ → ℝ) : ℝ := ∑ a ∈ range n, ∑ b ∈ range k, h a b * g a b
section
variable {n k n' l o : ℕ} {g : ℕ → ℕ → ℝ} (X Y : ℕ → ℕ → ℝ)
theorem S2_add : S2 n k g (fun a b => X a b + Y a b) = S2 n k g X + S2 n k g Y := by simp only [S2, add_mul, sum_add_distrib]
theorem S2_sub : S2 n k g (fun a b => X a b - Y a b) = S2 n k g X - S2 n k g Y := by simp only [S2, sub_mul, sum_sub_distrib]
theorem S2_mul (c : ℝ) : S2 n k g (fun a b => c * X a b) = c * S2 n k g X := by simp only [S2, mul_assoc, mul_sum]
theorem S2_a (h : l ≤ n) : S2 n k g (fun a b => if a < l then X a b else 0) = S2 l k g X := by
  simp only [S2, ite_mul, zero_mul, sum_ite_irrel, sum_const_zero, scut h]
theorem S2_b (h : l ≤ k) : S2 n k g (fun a b => if b < l then X a b else 0) = S2 n l g X := by
  simp only [S2, ite_mul, zero_mul, sum_ite_irrel, sum_const_zero, scut h]
theorem S2_sym (hg : ∀ a b, g a b = g b a) (h : ∀ a < n, ∀ b < n, X a b + X b a = Y a b + Y b a) : S2 n n g X = S2 n n g Y := by
  have t (X : ℕ → ℕ → ℝ) : S2 n n g (fun a b => X b a) = S2 n n g X := by unfold S2; pk1 a h; pk0 b h; /-> a : ℕ;  h✝ : a < n;  b : ℕ;  h : b < n  ⊢ (fun a b => X b a) b a * g b a = X a b * g a b -/ rw [hg]
  have : S2 n n g (fun a b => X a b + X b a) = S2 n n g fun a b => Y a b + Y b a := sc fun a ha => sc fun b hb => by simp only [h a ha b hb]
  rw [S2_add, S2_add, t X, t Y] at this; /-> this : S2 n n g X + S2 n n g X = S2 n n g Y + S2 n n g Y -/ linarith
end

theorem sB_eq (h : SosN.Facts) (t) : sB t = gr ((nC + 1) * 7) (fun j => sW (j / 7) / 2) (sy t) := by
  funext b q c p
  --> b q c p : ℕ  ⊢ sB t b q c p = gr ((nC + 1) * 7) (fun j => sW (j / 7) / 2) (sy t) b q c p
  have hP : Part ((nC + 1) * 7) jp jsz jls jps := h.2.1
  have z {b q j : ℕ} (hb : 7 ≤ b) (ne : jp j ≠ (bpc b + bpc q) % 2) : sy t b q j = 0 := by
    rw [jp] at ne
    --> ne : (bpc (7 + j / 7) + bpc (j % 7)) % 2 ≠ (bpc b + bpc q) % 2
    have e : 7 + (b - 7) = b := by omega
    have h1 : stC (j / 7) (b - 7) q (j % 7) = 0 := by rw [stC, e, if_neg (by omega)]
    have h2 : stC (j / 7) (b - 7) (j % 7) q = 0 := by rw [stC, e, if_neg (by omega)]
    simp [sy, sT, not_lt.2 hb, h1, h2]
  rw [sB]; split_ifs with h1 h2
  --> h1 : b < 7  ⊢ ∑ j ∈ range ((nC + 1) * 7), swy t b q j * sy t c p j = …
  · rfl
  --> h1 : ¬b < 7;  h2 : 7 ≤ c ∧ (bpc b + bpc q) % 2 ≠ (bpc c + bpc p) % 2
  --> ⊢ 0 = gr ((nC + 1) * 7) (fun j => sW (j / 7) / 2) (sy t) b q c p
  · refine (sz fun j _ => ?_).symm
    --> j : ℕ;  x✝ : j < (nC + 1) * 7  ⊢ (fun j => sW (j / 7) / 2) j * sy t b q j * sy t c p j = 0
    by_cases e : jp j = (bpc b + bpc q) % 2
    --> e : jp j = (bpc b + bpc q) % 2
    · rw [z h2.1 (by omega), mul_zero]
    --> e : ¬jp j = (bpc b + bpc q) % 2
    · rw [z (by omega) e]; /-> ⊢ (fun j => sW (j / 7) / 2) j * 0 * sy t c p j = 0 -/ simp
  --> h1 : ¬b < 7;  h2 : ¬(7 ≤ c ∧ (bpc b + bpc q) % 2 ≠ (bpc c + bpc p) % 2)
  --> ⊢ sBl t b q c p ((bpc b + bpc q) % 2) = gr ((nC + 1) * 7) (fun j => sW (j / 7) / 2) (sy t) b q c p
  · rw [sBl, ← hP.one (by omega) fun j => swy t b q j * sy t c p j]
    --> ⊢ (∑ a ∈ range ((nC + 1) * 7), if jp a = (bpc b + bpc q) % 2 then swy t b q a * sy t c p a else 0) = …
    pk0 j hj; split_ifs with e; rfl; rw [z (by omega) e]; /-> j : ℕ;  hj : j < (nC + 1) * 7;  e : ¬jp j = (bpc b + bpc q) % 2  ⊢ 0 = (fun j => sW (j / 7) / 2) j * 0 * sy t c p j -/ simp
theorem sG_comm (t b q c p) : sG t b q c p = sG t c p b q := by
  simp only [sG, mul_comm (sgs b q _), mul_comm (sgt b q _), eq_comm (a := b), and_comm (a := q = 0)]
theorem sAC_eq (h : SosN.Facts) (t q p) {b c} (hb : b < mC) (hc : c < mC) : sAC t b q c p = sA t (7 + b) q (7 + c) p := by
  rw [sAC]; split_ifs with e
  --> e : c ≤ b  ⊢ sAH t b q c p = sA t (7 + b) q (7 + c) p
  · exact if_pos e
  --> e : ¬c ≤ b  ⊢ sAH t c p b q = sA t (7 + b) q (7 + c) p
  rw [sAH, if_pos (by omega), sA, sA, sB_eq h, gr_comm, sG_comm]; /-> ⊢ (soT (7 + c) (7 + b) * gr ((nC + 1) * 7) (fun j => sW (j / 7) / 2) (sy t) (7 + b) q (7 + c) p + if 7 + c < 7 + mC ∧ 7 + b < 7 + mC then soG (7 + c) (7 + b) * sG t (7 + b) q (7 + c) p else 0) = soT (7 + b) (7 + c) * gr ((nC + 1) * 7) (fun j => sW (j / 7) / 2) (sy t) (7 + b) q (7 + c) p + if 7 + b < 7 + mC ∧ 7 + c < 7 + mC then soG (7 + b) (7 + c) * sG t (7 + b) q (7 + c) p else 0 -/ simp [soT, soG, hb, hc]

namespace Car
variable (m : Car) (Ψ : Fock)
theorem KB_T (h : SosN.Facts) : ∑ b ∈ range bM, ∑ c ∈ range bM, m.KB Ψ (sB 0) (sB 1) b c ≤ S2 bM bM (m.KB Ψ (sB 0) (sB 1)) soT +
    S2 bM bM (m.g Ψ) fun a b => if 7 + mC ≤ a ∧ 7 + mC ≤ b then 84 * (sBt 0 a b + sBt 1 a b) else 0 := by
  have hw (j : ℕ) (hj : j < (nC + 1) * 7) : 0 ≤ sW (j / 7) / 2 := div_nonneg (h.1.1 _ (by omega)) zero_le_two
  let x (b : ℕ) : ℝ := if b < 7 then 0 else if 7 + mC ≤ b then -2 else 1
  let y (b : ℕ) : ℝ := if 7 + mC ≤ b then 1 else 0
  have a := m.KB_pos Ψ hw (sy 0) (sy 1) bM x
  --> a : 0 ≤ ∑ b ∈ range bM, ∑ c ∈ range bM, x b * x c * m.KB Ψ (gr ((nC + 1) * 7) (fun j => sW (j / 7) / 2) (sy 0)) (gr ((nC + 1) * 7) (fun j => sW (j / 7) / 2) (sy 1)) b c
  have b := m.KB_le Ψ hw (sy 0) (sy 1) bM y
  --> b : 0 ≤ ∑ b ∈ range bM, ∑ c ∈ range bM, y b * y c * (28 * (∑ q ∈ range 7, gr ((nC + 1) * 7) (fun j => sW (j / 7) / 2) (sy 0) b q c q + ∑ q ∈ range 7, gr ((nC + 1) * 7) (fun j => sW (j / 7) / 2) (sy 1) b q c q) * m.g Ψ b c - m.KB Ψ (gr ((nC + 1) * 7) (fun j => sW (j / 7) / 2) (sy 0)) (gr ((nC + 1) * 7) (fun j => sW (j / 7) / 2) (sy 1)) b c)
  rw [← sB_eq h, ← sB_eq h] at a b
  --> a : 0 ≤ ∑ b ∈ range bM, ∑ c ∈ range bM, x b * x c * m.KB Ψ (sB 0) (sB 1) b c
  --> b : 0 ≤ ∑ b ∈ range bM, ∑ c ∈ range bM, y b * y c * (28 * (∑ q ∈ range 7, sB 0 b q c q + ∑ q ∈ range 7, sB 1 b q c q) * m.g Ψ b c - m.KB Ψ (sB 0) (sB 1) b c)
  have c := S2_sym (n := bM) (g := m.KB Ψ (sB 0) (sB 1)) (fun b c => 1 + x b * x c / 2 - 3 * (y b * y c)) soT
    (m.KB_comm Ψ (by rw [sB_eq h]; exact gr_comm _ _ _) (by rw [sB_eq h]; exact gr_comm _ _ _)) fun a _ b _ => by
      --> a : ℕ;  x✝¹ : a < bM;  b : ℕ;  x✝ : b < bM
      --> ⊢ 1 + x a * x b / 2 - 3 * (y a * y b) + (1 + x b * x a / 2 - 3 * (y b * y a)) = soT a b + soT b a
      have t (a : ℕ) : a < 7 ∧ ¬7 ≤ a ∧ a < 7 + mC ∧ ¬7 + mC ≤ a ∨ ¬a < 7 ∧ 7 ≤ a ∧ a < 7 + mC ∧ ¬7 + mC ≤ a ∨ ¬a < 7 ∧ 7 ≤ a ∧ ¬a < 7 + mC ∧ 7 + mC ≤ a := by omega
      rcases t a with ha | ha | ha <;> rcases t b with hb | hb | hb <;> simp only [x, y, soT, ha, hb] <;> norm_num
  --> c : (S2 bM bM (m.KB Ψ (sB 0) (sB 1)) fun b c => 1 + x b * x c / 2 - 3 * (y b * y c)) = S2 bM bM (m.KB Ψ (sB 0) (sB 1)) soT
  rw [← c, ← sub_nonneg]
  --> ⊢ 0 ≤ ((S2 bM bM (m.KB Ψ (sB 0) (sB 1)) fun b c => 1 + x b * x c / 2 - 3 * (y b * y c)) + …) - ∑ b ∈ range bM, ∑ c ∈ range bM, m.KB Ψ (sB 0) (sB 1) b c
  refine (add_nonneg (div_nonneg a zero_le_two) (mul_nonneg zero_le_three b)).trans_eq ?_
  --> ⊢ (∑ b ∈ range bM, ∑ c ∈ range bM, x b * x c * m.KB Ψ (sB 0) (sB 1) b c) / 2 + 3 * ∑ b ∈ range bM, ∑ c ∈ range bM, y b * y c * (28 * (∑ q ∈ range 7, sB 0 b q c q + ∑ q ∈ range 7, sB 1 b q c q) * m.g Ψ b c - m.KB Ψ (sB 0) (sB 1) b c) = …
  simp only [S2, sum_div, mul_sum (s := range bM), ← sum_add_distrib (s := range bM), ← sum_sub_distrib]
  pk0 a h; pk0 b h
  --> a : ℕ;  h✝ : a < bM;  b : ℕ;  h : b < bM
  --> ⊢ x a * x b * m.KB Ψ (sB 0) (sB 1) a b / 2 + 3 * (y a * y b * (28 * (∑ q ∈ range 7, sB 0 a q b q + ∑ q ∈ range 7, sB 1 a q b q) * m.g Ψ a b - m.KB Ψ (sB 0) (sB 1) a b)) = (1 + x a * x b / 2 - 3 * (y a * y b)) * m.KB Ψ (sB 0) (sB 1) a b + (if 7 + mC ≤ a ∧ 7 + mC ≤ b then 84 * (sBt 0 a b + sBt 1 a b) else 0) * m.g Ψ a b - m.KB Ψ (sB 0) (sB 1) a b
  by_cases ha : 7 + mC ≤ a <;> by_cases hb : 7 + mC ≤ b <;> simp only [y, ha, hb, sBt, if_true, if_false, and_self, and_true, and_false] <;> ring

theorem KB_G (h : SosN.Facts) {u d : ℝ} (hc : Cnt u d Ψ) (hN : u + d ≤ 9) (hΨ : ⟪Ψ, Ψ⟫ = 1) :
    0 ≤ ∑ j ∈ range (7 + mC), sg0 j ^ 2 + 18 * sJ - 8 * sJ * m.g Ψ 0 0 +
      2 * S2 (7 + mC) 7 (m.g Ψ) (fun a b => ∑ j ∈ range (7 + mC), sg0 j * sgs a b j) + S2 (7 + mC) (7 + mC) (m.KB Ψ (sG 0) (sG 1)) soG := by
  rw [S2_sym soG (fun _ _ => 1) (m.KB_comm Ψ (sG_comm 0) (sG_comm 1)) fun a _ b _ => by unfold soG; /-> a : ℕ;  x✝¹ : a < 7 + mC;  b : ℕ;  x✝ : b < 7 + mC  ⊢ ((if b < 7 then if a < 7 then 1 else 2 else if a < 7 then 0 else 1) + if a < 7 then if b < 7 then 1 else 2 else if b < 7 then 0 else 1) = 1 + 1 -/ split_ifs <;> norm_num]
  --> ⊢ 0 ≤ … + S2 (7 + mC) (7 + mC) (m.KB Ψ (sG 0) (sG 1)) fun x x_1 => 1
  have pk : PK fun b q c p => m.Sk Ψ b q c p - m.g Ψ b q * m.g Ψ c p :=
    ⟨_, pk_inner fun x : ℕ × ℕ => m.c 0 x.2 (m.a 0 x.1 Ψ) + m.c 1 x.2 (m.a 1 x.1 Ψ) - m.g Ψ x.1 x.2 • Ψ, fun b c q _ p _ => by
      --> b c q : ℕ;  x✝¹ : q < 7;  p : ℕ;  x✝ : p < 7
      --> ⊢ ⟪(m.c 0 (b, q).2) ((m.a 0 (b, q).1) Ψ) + (m.c 1 (b, q).2) ((m.a 1 (b, q).1) Ψ) - m.g Ψ (b, q).1 (b, q).2 • Ψ, (m.c 0 (c, p).2) ((m.a 0 (c, p).1) Ψ) + (m.c 1 (c, p).2) ((m.a 1 (c, p).1) Ψ) - m.g Ψ (c, p).1 (c, p).2 • Ψ⟫ = (fun b q c p => m.Sk Ψ b q c p - m.g Ψ b q * m.g Ψ c p) b q c p
      simp only [inner_add_left, inner_add_right, inner_sub_left, inner_sub_right, inner_cc, real_inner_smul_left, real_inner_smul_right, hΨ]
      rw [Sk, G_x]; simp only [m.adj, adj', g, s2, dl_self, dl01, dl10, real_inner_comm (m.a _ p Ψ) (m.a _ c Ψ)]; ring⟩
  generalize hn : 7 + mC = n
  --> n : ℕ;  hn : 7 + mC = n
  --> ⊢ 0 ≤ (∑ j ∈ range n, sg0 j ^ 2 + 18 * sJ - 8 * sJ * m.g Ψ 0 0 + 2 * S2 n 7 (m.g Ψ) fun a b => ∑ j ∈ range n, sg0 j * sgs a b j) + S2 n n (m.KB Ψ (sG 0) (sG 1)) fun x x_1 => 1
  have a := pk.gr (N := n) (w := fun _ => 1) (fun _ _ => zero_le_one) sgs n fun _ => 1
  --> a : 0 ≤ ∑ b ∈ range n, ∑ c ∈ range n, 1 * 1 * ∑ q ∈ range 7, ∑ p ∈ range 7, gr n (fun x => 1) sgs b q c p * (m.Sk Ψ b q c p - m.g Ψ b q * m.g Ψ c p)
  have b := (m.pk_T Ψ).gr (N := n) (w := fun _ => 1) (fun _ _ => zero_le_one) sgt n fun _ => 1
  --> b : 0 ≤ ∑ b ∈ range n, ∑ c ∈ range n, 1 * 1 * ∑ q ∈ range 7, ∑ p ∈ range 7, gr n (fun x => 1) sgt b q c p * m.Tk Ψ b q c p
  have c := mul_le_mul_of_nonneg_left (m.traceh hc hN hΨ (n := n) (by omega)) h.1.2.2.2
  --> c : sJ * ∑ b ∈ range n, m.Fk Ψ b 0 b 0 ≤ sJ * (18 - 8 * m.g Ψ 0 0)
  have e := snn fun j (_ : j < n) => sq_nonneg (sg0 j + ∑ a ∈ range n, ∑ b ∈ range 7, sgs a b j * m.g Ψ a b)
  --> e : 0 ≤ ∑ i ∈ range n, (sg0 i + ∑ a ∈ range n, ∑ b ∈ range 7, sgs a b i * m.g Ψ a b) ^ 2
  have e1 : ∑ j ∈ range n, (∑ a ∈ range n, ∑ b ∈ range 7, sgs a b j * m.g Ψ a b) ^ 2 =
      ∑ b ∈ range n, ∑ c ∈ range n, ∑ q ∈ range 7, ∑ p ∈ range 7, gr n (fun _ => 1) sgs b q c p * (m.g Ψ b q * m.g Ψ c p) := by
    simp only [sq, gr, sum_mul]; simp only [mul_sum]; pk1 b h; pk2 c h; pk1 q h; pk1 p h; pk0 j h; /-> b : ℕ;  h✝³ : b < n;  c : ℕ;  h✝² : c < n;  q : ℕ;  h✝¹ : q < 7;  p : ℕ;  h✝ : p < 7;  j : ℕ;  h : j < n  ⊢ sgs b q j * m.g Ψ b q * (sgs c p j * m.g Ψ c p) = 1 * sgs b q j * sgs c p j * (m.g Ψ b q * m.g Ψ c p) -/ ring
  --> e1 : ∑ j ∈ range n, (∑ a ∈ range n, ∑ b ∈ range 7, sgs a b j * m.g Ψ a b) ^ 2 = ∑ b ∈ range n, ∑ c ∈ range n, ∑ q ∈ range 7, ∑ p ∈ range 7, gr n (fun x => 1) sgs b q c p * (m.g Ψ b q * m.g Ψ c p)
  have e2 : ∑ j ∈ range n, 2 * sg0 j * ∑ a ∈ range n, ∑ b ∈ range 7, sgs a b j * m.g Ψ a b =
      2 * S2 n 7 (m.g Ψ) fun a b => ∑ j ∈ range n, sg0 j * sgs a b j := by
    simp only [S2, sum_mul, mul_sum]; pk1 b h; pk1 c h; pk0 j h; /-> b : ℕ;  h✝¹ : b < n;  c : ℕ;  h✝ : c < 7;  j : ℕ;  h : j < n  ⊢ 2 * sg0 j * (sgs b c j * m.g Ψ b c) = 2 * (sg0 j * sgs b c j * m.g Ψ b c) -/ ring
  have e3 (b c : ℕ) : m.KB Ψ (sG 0) (sG 1) b c = m.KB Ψ (gr n (fun _ => 1) sgs) (gr n (fun _ => 1) sgt) b c - dl b c * (sJ * m.Fk Ψ b 0 c 0) := by
    simp only [KB, sG, hn, gr, one_mul, if_true, one_ne_zero, if_false, sub_mul, sum_sub_distrib]
    by_cases q : b = c <;> simp [q, dl, ite_and]
    --> q : b = c  ⊢ (long)
    simp only [Sk, Tk, Fk]; ring
  --> e3 : ∀ (b c : ℕ), m.KB Ψ (sG 0) (sG 1) b c = m.KB Ψ (gr n (fun x => 1) sgs) (gr n (fun x => 1) sgt) b c - dl b c * (sJ * m.Fk Ψ b 0 c 0)
  simp only [add_sq, sum_add_distrib, e1, e2] at e
  --> e : 0 ≤ (∑ x ∈ range n, sg0 x ^ 2 + 2 * S2 n 7 (m.g Ψ) fun a b => ∑ j ∈ range n, sg0 j * sgs a b j) + ∑ b ∈ range n, ∑ c ∈ range n, ∑ q ∈ range 7, ∑ p ∈ range 7, gr n (fun x => 1) sgs b q c p * (m.g Ψ b q * m.g Ψ c p)
  simp only [one_mul, mul_sub, sum_sub_distrib] at a b
  --> a : 0 ≤ ∑ x ∈ range n, ∑ x_1 ∈ range n, ∑ x_2 ∈ range 7, ∑ x_3 ∈ range 7, gr n (fun x => 1) sgs x x_2 x_1 x_3 * m.Sk Ψ x x_2 x_1 x_3 - ∑ x ∈ range n, ∑ x_1 ∈ range n, ∑ x_2 ∈ range 7, ∑ x_3 ∈ range 7, gr n (fun x => 1) sgs x x_2 x_1 x_3 * (m.g Ψ x x_2 * m.g Ψ x_1 x_3)
  --> b : 0 ≤ ∑ x ∈ range n, ∑ x_1 ∈ range n, ∑ q ∈ range 7, ∑ p ∈ range 7, gr n (fun x => 1) sgt x q x_1 p * m.Tk Ψ x q x_1 p
  rw [S2.eq_1 n n]; simp only [one_mul, e3, sum_sub_distrib]
  --> ⊢ 0 ≤ … + (∑ x ∈ range n, ∑ x_1 ∈ range n, m.KB Ψ (gr n (fun x => 1) sgs) (gr n (fun x => 1) sgt) x x_1 - ∑ x ∈ range n, ∑ x_1 ∈ range n, dl x x_1 * (sJ * m.Fk Ψ x 0 x_1 0))
  rw [sc fun b (hb : b < n) => sdl1 hb fun c => sJ * m.Fk Ψ b 0 c 0, ← mul_sum]; simp only [KB, sum_add_distrib]
  --> ⊢ 0 ≤ … + (∑ x ∈ range n, ∑ x_1 ∈ range n, ∑ q ∈ range 7, ∑ p ∈ range 7, gr n (fun x => 1) sgs x q x_1 p * m.Sk Ψ x q x_1 p + ∑ x ∈ range n, ∑ x_1 ∈ range n, ∑ q ∈ range 7, ∑ p ∈ range 7, gr n (fun x => 1) sgt x q x_1 p * m.Tk Ψ x q x_1 p - sJ * ∑ i ∈ range n, m.Fk Ψ i 0 i 0)
  linarith

theorem KB_A (h : SosN.Facts) (m1 : 7 + mC ≤ bM) : S2 bM bM (m.KB Ψ (sB 0) (sB 1)) soT + S2 (7 + mC) (7 + mC) (m.KB Ψ (sG 0) (sG 1)) soG =
    S2 bM bM (m.g Ψ) (fun a b => soT a b * (sBt 0 a b + 3 * sBt 1 a b) +
      if a < 7 + mC ∧ b < 7 + mC then soG a b * ∑ q ∈ range 7, (sG 0 a q b q + 3 * sG 1 a q b q) else 0) +
    (S4 bM 7 7 (m.G Ψ) (fun a b p q => sAP 0 a p q b - sAP 1 a p q b - 2 * sAP 1 a q p b) +
    (S4 mC 7 mC (fun c p d q => m.G Ψ (7 + c) p q (7 + d)) (fun c p d q => sAC 0 c q d p - sAC 1 c q d p) -
    S4 mC 7 mC (fun c p d q => m.G Ψ (7 + c) p (7 + d) q) fun c p d q => 2 * sAC 1 c q d p)) := by
  let N (b c : ℕ) := ∑ q ∈ range 7, ∑ p ∈ range 7, (sA 0 b q c p - sA 1 b q c p) * m.G Ψ b p q c - ∑ q ∈ range 7, ∑ p ∈ range 7, 2 * sA 1 b q c p * m.G Ψ b p c q
  trans S2 bM bM (m.g Ψ) (fun a b => ∑ q ∈ range 7, (sA 0 a q b q + 3 * sA 1 a q b q)) + ∑ b ∈ range bM, ∑ c ∈ range bM, N b c
  --> ⊢ … = (S2 bM bM (m.g Ψ) fun a b => ∑ q ∈ range 7, (sA 0 a q b q + 3 * sA 1 a q b q)) + ∑ b ∈ range bM, ∑ c ∈ range bM, N b c
  · rw [← S2_b soG m1, ← S2_a _ m1]
    --> ⊢ (S2 bM bM (m.KB Ψ (sB 0) (sB 1)) soT + S2 bM bM (m.KB Ψ (sG 0) (sG 1)) fun a b => if a < 7 + mC then if b < 7 + mC then soG a b else 0 else 0) = …
    simp only [S2, ← sum_add_distrib]; pk0 b h; pk0 c h
    --> b : ℕ;  h✝ : b < bM;  c : ℕ;  h : c < bM
    --> ⊢ soT b c * m.KB Ψ (sB 0) (sB 1) b c + (if b < 7 + mC then if c < 7 + mC then soG b c else 0 else 0) * m.KB Ψ (sG 0) (sG 1) b c = (∑ q ∈ range 7, (sA 0 b q c q + 3 * sA 1 b q c q)) * m.g Ψ b c + N b c
    rw [sum_mul, sc (n := 7) fun q hq => (sdl1 hq fun p => (sA 0 b q c p + 3 * sA 1 b q c p) * m.g Ψ b c).symm]
    --> ⊢ … = ∑ i ∈ range 7, ∑ i_1 ∈ range 7, dl i i_1 * ((sA 0 b i c i_1 + 3 * sA 1 b i c i_1) * m.g Ψ b c) + N b c
    simp only [N, KB, mul_sum, ← sum_add_distrib, ← sum_sub_distrib]; pk0 q h; pk0 p h
    --> q : ℕ;  h✝ : q < 7;  p : ℕ;  h : p < 7
    --> ⊢ soT b c * (sB 0 b q c p * m.Sk Ψ b q c p + sB 1 b q c p * m.Tk Ψ b q c p) + … * (sG 0 b q c p * m.Sk Ψ b q c p + sG 1 b q c p * m.Tk Ψ b q c p) = dl q p * ((sA 0 b q c p + 3 * sA 1 b q c p) * m.g Ψ b c) + ((sA 0 b q c p - sA 1 b q c p) * m.G Ψ b p q c - 2 * sA 1 b q c p * m.G Ψ b p c q)
    by_cases ha : b < 7 + mC <;> by_cases hb : c < 7 + mC <;> simp only [sA, Sk, Tk, ha, hb, if_true, if_false, and_self, and_true, and_false] <;> ring
  --> ⊢ (S2 bM bM (m.g Ψ) fun a b => ∑ q ∈ range 7, (sA 0 a q b q + 3 * sA 1 a q b q)) + ∑ b ∈ range bM, ∑ c ∈ range bM, N b c = …
  refine congrArg₂ _ ?_ ?_
  --> ⊢ … = S2 bM bM (m.g Ψ) …
  · pk0 a h; pk0 b h; refine congrArg (· * _) ?_
    --> a : ℕ;  h✝ : a < bM;  b : ℕ;  h : b < bM  ⊢ (fun a b => …) a b = (fun a b => …) a b
    by_cases e : a < 7 + mC ∧ b < 7 + mC <;> simp only [sA, sBt, e, and_self, if_true, if_false, sum_add_distrib, ← mul_sum, add_zero] <;> ring
  --> ⊢ ∑ b ∈ range bM, ∑ c ∈ range bM, N b c = (S4 bM 7 7 (m.G Ψ) fun a b p q => sAP 0 a p q b - sAP 1 a p q b - 2 * sAP 1 a q p b) + ((S4 mC 7 mC (fun c p d q => m.G Ψ (7 + c) p q (7 + d)) fun c p d q => sAC 0 c q d p - sAC 1 c q d p) - S4 mC 7 mC (fun c p d q => m.G Ψ (7 + c) p (7 + d) q) fun c p d q => 2 * sAC 1 c q d p)
  trans ∑ b ∈ range bM, ∑ c ∈ range bM, ((if c < 7 then N b c else 0) + if 7 ≤ b ∧ b < 7 + mC then (if 7 ≤ c ∧ c < 7 + mC then N b c else 0) else 0)
  --> ⊢ … = ∑ b ∈ range bM, ∑ c ∈ range bM, ((if c < 7 then N b c else 0) + if 7 ≤ b ∧ b < 7 + mC then if 7 ≤ c ∧ c < 7 + mC then N b c else 0 else 0)
  · pk0 b h; pk0 c h
    --> b : ℕ;  h✝ : b < bM;  c : ℕ;  h : c < bM  ⊢ N b c = (if c < 7 then N b c else 0) + …
    have z (h1 : ¬c < 7) (h2 : ¬(7 ≤ b ∧ b < 7 + mC ∧ c < 7 + mC)) : N b c = 0 := by
      have (t q p : ℕ) : sA t b q c p = 0 := by
        rw [sA, soT, soG, if_neg h1, if_neg h1, if_neg h2]; /-> ⊢ (0 * sB t b q c p + if b < 7 + mC ∧ c < 7 + mC then (if b < 7 then 0 else 1) * sG t b q c p else 0) = 0 -/ split_ifs <;> first | omega | simp
      simp [N, this]
    split_ifs <;> first | omega | ring1 | (rw [z ‹_› (by omega)]; ring1)
  --> ⊢ ∑ b ∈ range bM, ∑ c ∈ range bM, ((if c < 7 then N b c else 0) + if 7 ≤ b ∧ b < 7 + mC then if 7 ≤ c ∧ c < 7 + mC then N b c else 0 else 0) = …
  simp only [sum_add_distrib, sum_ite_irrel, sum_const_zero, smid m1, scut (by omega : 7 ≤ bM), N, sum_sub_distrib]
  rw [S4_sub]
  refine congrArg₂ _ (congrArg₂ _ ?_ ?_) (congrArg₂ _ ?_ ?_)
  --> ⊢ ∑ x ∈ range bM, ∑ x_1 ∈ range 7, ∑ q ∈ range 7, ∑ p ∈ range 7, (sA 0 x q x_1 p - sA 1 x q x_1 p) * m.G Ψ x p q x_1 = S4 bM 7 7 (m.G Ψ) fun a b p q => sAP 0 a p q b - sAP 1 a p q b
  · pk0 a h; pk2 b h; pk1 p h; pk0 q h; /-> a : ℕ;  h✝² : a < bM;  b : ℕ;  h✝¹ : b < 7;  p : ℕ;  h✝ : p < 7;  q : ℕ;  h : q < 7  ⊢ (sA 0 a p q b - sA 1 a p q b) * m.G Ψ a b p q = (fun a b p q => sAP 0 a p q b - sAP 1 a p q b) a b p q * m.G Ψ a b p q -/ rfl
  --> ⊢ ∑ x ∈ range bM, ∑ x_1 ∈ range 7, ∑ q ∈ range 7, ∑ p ∈ range 7, 2 * sA 1 x q x_1 p * m.G Ψ x p x_1 q = S4 bM 7 7 (m.G Ψ) fun a b p q => 2 * sAP 1 a q p b
  · pk0 a h; pk2 b h; pk0 p h; pk0 q h; /-> a : ℕ;  h✝² : a < bM;  b : ℕ;  h✝¹ : b < 7;  p : ℕ;  h✝ : p < 7;  q : ℕ;  h : q < 7  ⊢ 2 * sA 1 a q p b * m.G Ψ a b p q = (fun a b p q => 2 * sAP 1 a q p b) a b p q * m.G Ψ a b p q -/ rfl
  --> ⊢ ∑ x ∈ range mC, ∑ x_1 ∈ range mC, ∑ q ∈ range 7, ∑ p ∈ range 7, (sA 0 (7 + x) q (7 + x_1) p - sA 1 (7 + x) q (7 + x_1) p) * m.G Ψ (7 + x) p q (7 + x_1) = S4 mC 7 mC … …
  · pk0 c hc; pk2 p h'; pk0 d hd; pk0 q h'; /-> c : ℕ;  hc : c < mC;  p : ℕ;  h'✝ : p < 7;  d : ℕ;  hd : d < mC;  q : ℕ;  h' : q < 7  ⊢ (sA 0 (7 + c) q (7 + d) p - sA 1 (7 + c) q (7 + d) p) * m.G Ψ (7 + c) p q (7 + d) = (fun c p d q => sAC 0 c q d p - sAC 1 c q d p) c p d q * … c p d q -/ simp only [sAC_eq h _ _ _ hc hd]
  --> ⊢ ∑ x ∈ range mC, ∑ x_1 ∈ range mC, ∑ q ∈ range 7, ∑ p ∈ range 7, 2 * sA 1 (7 + x) q (7 + x_1) p * m.G Ψ (7 + x) p (7 + x_1) q = …
  · pk0 c hc; pk2 p h'; pk0 d hd; pk0 q h'; /-> c : ℕ;  hc : c < mC;  p : ℕ;  h'✝ : p < 7;  d : ℕ;  hd : d < mC;  q : ℕ;  h' : q < 7  ⊢ 2 * sA 1 (7 + c) q (7 + d) p * m.G Ψ (7 + c) p (7 + d) q = (fun c p d q => 2 * sAC 1 c q d p) c p d q * … c p d q -/ simp only [sAC_eq h _ _ _ hc hd]

theorem Em_S (m1 : 7 + mC ≤ bM) : sh0 * m.g Ψ 0 0 + sX0 * m.G Ψ 0 0 0 0 + m.Em Ψ = S2 bM bM (m.g Ψ) sMh + S4 bM 7 7 (m.G Ψ) sMX +
    S4 mC 7 mC (fun c p d q => m.G Ψ (7 + c) p (7 + d) q) (fun c p d q => if p ≠ 0 ∧ q ≠ 0 then mFr (6 * (p - 1) + (q - 1)) c d else 0) +
    S4 mC 7 mC (fun c p d q => m.G Ψ (7 + c) p q (7 + d)) fun c p d q => if p ≠ 0 ∧ q ≠ 0 then mFr (36 + (6 * (p - 1) + (q - 1))) c d else 0 := by
  have s7 (f : ℕ → ℝ) : ∑ p ∈ range 7, (if p ≠ 0 then f p else 0) = ∑ p ∈ range 6, f (p + 1) := by rw [sum_range_succ']; /-> ⊢ ((∑ k ∈ range 6, if k + 1 ≠ 0 then f (k + 1) else 0) + if 0 ≠ 0 then f 0 else 0) = ∑ p ∈ range 6, f (p + 1) -/ simp
  have a : ∑ x ∈ range 1332, mH x * m.gH Ψ x = ∑ a ∈ range 6, ∑ b ∈ range 6, ∑ p ∈ range 6, ∑ q ∈ range 6, mH (6 * (6 * (6 * a + b) + p) + q) * m.G Ψ (a + 1) (b + 1) (p + 1) (q + 1) +
      ∑ a ∈ range 6, ∑ b ∈ range 6, mH (1296 + (6 * a + b)) * m.g Ψ (a + 1) (b + 1) := by
    rw [show 1332 = 1296 + 6 * 6 by norm_num, sum_range_add]; refine congrArg₂ _ ?_ ?_
    --> ⊢ ∑ x ∈ range 1296, mH x * m.gH Ψ x = …
    · rw [show range 1296 = range (6 * 6 * 6 * 6) by norm_num, smul', smul', smul']; pk0 a ha; pk0 b hb; pk0 p hp; pk0 q hq
      --> a : ℕ;  ha : a < 6;  b : ℕ;  hb : b < 6;  p : ℕ;  hp : p < 6;  q : ℕ;  hq : q < 6
      --> ⊢ mH (6 * (6 * (6 * a + b) + p) + q) * m.gH Ψ (6 * (6 * (6 * a + b) + p) + q) = …
      rw [gH, if_pos (by omega), dv' hq, md' hq, dv' hp, md' hp, dv' hb, md' hb]
    --> ⊢ ∑ x ∈ range (6 * 6), mH (1296 + x) * m.gH Ψ (1296 + x) = …
    · rw [smul']; pk0 p hp; pk0 q hq; /-> p : ℕ;  hp : p < 6;  q : ℕ;  hq : q < 6  ⊢ mH (1296 + (6 * p + q)) * m.gH Ψ (1296 + (6 * p + q)) = mH (1296 + (6 * p + q)) * m.g Ψ (p + 1) (q + 1) -/ rw [gH, if_neg (by omega), Nat.add_sub_cancel_left, dv' hq, md' hq]
  have b (c : ℕ) : ∑ x ∈ range 222, mSr 0 c x * m.gS Ψ c x = ∑ b ∈ range 6, ∑ p ∈ range 6, ∑ q ∈ range 6, mSr 0 c (6 * (6 * p + b) + q) * m.G Ψ (7 + c) (b + 1) (p + 1) (q + 1) +
      ∑ b ∈ range 6, mSr 0 c (216 + b) * m.g Ψ (7 + c) (b + 1) := by
    rw [show 222 = 216 + 6 by norm_num, sum_range_add]; refine congrArg₂ _ ?_ ?_
    --> ⊢ ∑ x ∈ range 216, mSr 0 c x * m.gS Ψ c x = …
    · rw [show range 216 = range (6 * 6 * 6) by norm_num, smul', smul']; pk1 b hb; pk0 p hp; pk0 q hq
      --> b : ℕ;  hb : b < 6;  p : ℕ;  hp : p < 6;  q : ℕ;  hq : q < 6
      --> ⊢ mSr 0 c (6 * (6 * p + b) + q) * m.gS Ψ c (6 * (6 * p + b) + q) = …
      rw [gS, if_pos (by omega), dv' hq, md' hq, dv' hb, md' hb]
    --> ⊢ ∑ x ∈ range 6, mSr 0 c (216 + x) * m.gS Ψ c (216 + x) = …
    · pk0 p hp; /-> p : ℕ;  hp : p < 6  ⊢ mSr 0 c (216 + p) * m.gS Ψ c (216 + p) = mSr 0 c (216 + p) * m.g Ψ (7 + c) (p + 1) -/ rw [gS, if_neg (by omega), Nat.add_sub_cancel_left]
  have c (c d : ℕ) : ∑ L ∈ range 73, mFr L c d * m.gF Ψ L c d = ∑ p ∈ range 6, ∑ q ∈ range 6, (mFr (6 * p + q) c d * m.G Ψ (7 + c) (p + 1) (7 + d) (q + 1) +
      mFr (36 + (6 * p + q)) c d * m.G Ψ (7 + c) (p + 1) (q + 1) (7 + d)) + mFr 72 c d * m.g Ψ (7 + c) (7 + d) := by
    rw [s73]; refine congrArg₂ _ ?_ (by simp [gF]); pk0 p hp; pk0 q hq
    --> p : ℕ;  hp : p < 6;  q : ℕ;  hq : q < 6
    --> ⊢ mFr (6 * p + q) c d * m.gF Ψ (6 * p + q) c d + mFr (36 + (6 * p + q)) c d * m.gF Ψ (36 + (6 * p + q)) c d = … + …
    rw [gF, gF, if_pos (by omega), if_neg (by omega), if_pos (by omega), dv' hq, md' hq, show (36 + (6 * p + q)) / 6 - 6 = p by omega, show (36 + (6 * p + q)) % 6 = q by omega]
  have d1 {P Q R : Prop} [Decidable P] [Decidable Q] [Decidable R] (x : ℝ) : (if P ∧ Q ∧ R then x else 0) = if P then (if Q then (if R then x else 0) else 0) else 0 := by
    simp only [ite_and]
  simp only [Em, a, b, c, S2, S4, sMh, sMX, d1, ite_and (P := _ = 0), ite_and (P := _ ≠ 0), add_mul, ite_mul, zero_mul, sum_add_distrib, sum_ite_irrel, sum_const_zero, s7, smid m1,
    smid (by omega : 1 + 6 ≤ bM), scut (by omega : 1 ≤ bM), sum_range_one, sdl' (by omega : 0 < 7), sdl' (by omega : 0 < bM), Nat.add_sub_cancel_left, Nat.add_sub_cancel]
  simp only [add_comm 1, mul_assoc, ← mul_sum, sum_comm (s := range 6) (t := range mC)]
  ring

theorem Q_all (h : SosN.Facts) (m1 : 7 + mC ≤ bM) {u d : ℝ} (hc : Cnt u d Ψ) (hN : u + d ≤ 9) (hΨ : ⟪Ψ, Ψ⟫ = 1) :
    0 ≤ ∑ p ∈ range 7, smu p * (2 + 2 * ∑ c ∈ range nC, ∑ d ∈ range nC, stC c d p p ^ 2) -
      S2 7 bM (m.g Ψ) (fun a b => if a = b then 2 * smu a else 0) +
      S4 7 7 7 (m.G Ψ) (fun a b p q => if a = b ∧ a = p ∧ a = q then smu a else 0) +
      S4 bM bM 7 (m.G Ψ) (fun a b p q => if 7 ≤ a ∧ a < 7 + nC then (if 7 ≤ b ∧ b < 7 + nC then (if p = q then 2 * smu p * stC (a - 7) (b - 7) p p else 0) else 0) else 0) +
      (S2 bM bM (m.g Ψ) (fun a b => if 7 ≤ a ∧ a < 7 + nC then (if a = b then 8 * sqn 0 * swq (a - 7) else 0) else 0) -
      S4 mC 7 mC (fun c p d q => m.G Ψ (7 + c) p (7 + d) q) fun c p d q => if c = d then (if p = q then sqn 0 * swq c else 0) else 0) := by
  obtain ⟨-, hmu, hw, -⟩ := h.1
  --> hmu : ∀ p < 7, 0 ≤ smu p;  hw : ∀ c < nC, 0 < swq c
  have n1 : 7 + nC = bM := by rw [nC]; /-> ⊢ 7 + (bM - 7) = bM -/ omega
  have a := snn fun p (hp : p < 7) => mul_nonneg (hmu p hp) (m.Qc Ψ hΨ nC hp (fun c d => stC c d p p) hw)
  --> a : 0 ≤ ∑ i ∈ range 7, smu i * (2 + 2 * ∑ c ∈ range nC, ∑ d ∈ range nC, stC c d i i ^ 2 - 2 * m.g Ψ i i + m.G Ψ i i i i + 2 * ∑ c ∈ range nC, ∑ d ∈ range nC, stC c d i i * m.G Ψ (7 + c) (7 + d) i i + (∑ c ∈ range nC, ∑ d ∈ range nC, stC c d i i ^ 2 / swq c) * ∑ c ∈ range nC, swq c * ∑ d ∈ range nC, m.G Ψ (7 + c) (7 + d) (7 + c) (7 + d))
  have qn : 0 ≤ sqn 0 := snn fun p hp => mul_nonneg (hmu p hp) (snn fun c hc => snn fun d _ => div_nonneg (sq_nonneg _) (hw c hc).le)
  have ex (w a b c d e : ℝ) : w * (a - b + c + d + e) = w * a - w * b + w * c + w * d + w * e := by ring
  simp only [ex, sum_add_distrib, sum_sub_distrib] at a
  --> a : 0 ≤ ∑ x ∈ range 7, smu x * (2 + 2 * ∑ c ∈ range nC, ∑ d ∈ range nC, stC c d x x ^ 2) - ∑ x ∈ range 7, smu x * (2 * m.g Ψ x x) + ∑ x ∈ range 7, smu x * m.G Ψ x x x x + ∑ x ∈ range 7, smu x * (2 * ∑ c ∈ range nC, ∑ d ∈ range nC, stC c d x x * m.G Ψ (7 + c) (7 + d) x x) + ∑ x ∈ range 7, smu x * ((∑ c ∈ range nC, ∑ d ∈ range nC, stC c d x x ^ 2 / swq c) * …)
  refine a.trans (add_le_add (le_of_eq (congrArg₂ _ (congrArg₂ _ (congrArg _ ?_) ?_) ?_)) ?_)
  --> ⊢ ∑ x ∈ range 7, smu x * (2 * m.g Ψ x x) = S2 7 bM (m.g Ψ) fun a b => if a = b then 2 * smu a else 0
  · pk0 p hp; simp only [ite_mul, zero_mul, sdl (by omega : p < bM)]; /-> p : ℕ;  hp : p < 7  ⊢ smu p * (2 * m.g Ψ p p) = 2 * smu p * m.g Ψ p p -/ ring
  --> ⊢ ∑ x ∈ range 7, smu x * m.G Ψ x x x x = …
  · pk0 p hp; /-> p : ℕ;  hp : p < 7  ⊢ smu p * m.G Ψ p p p p = ∑ b ∈ range 7, ∑ p_1 ∈ range 7, ∑ q ∈ range 7, (fun a b p q => …) p b p_1 q * m.G Ψ p b p_1 q -/ simp only [ite_and, ite_mul, zero_mul, sum_ite_irrel, sum_const_zero, sdl hp]
  --> ⊢ ∑ x ∈ range 7, smu x * (2 * ∑ c ∈ range nC, ∑ d ∈ range nC, stC c d x x * m.G Ψ (7 + c) (7 + d) x x) = …
  · simp only [S4, ite_mul, zero_mul, sum_ite_irrel, sum_const_zero, smid n1.le, Nat.add_sub_cancel_left, mul_sum]
    --> ⊢ ∑ x ∈ range 7, ∑ x_1 ∈ range nC, ∑ i ∈ range nC, smu x * (2 * (stC x_1 i x x * m.G Ψ (7 + x_1) (7 + i) x x)) = ∑ x ∈ range nC, ∑ x_1 ∈ range nC, ∑ x_2 ∈ range 7, ∑ x_3 ∈ range 7, if x_2 = x_3 then 2 * smu x_2 * stC x x_1 x_2 x_2 * m.G Ψ (7 + x) (7 + x_1) x_2 x_3 else 0
    pk1 c h; pk1 d h; pk0 p h; rw [sdl h]; /-> hc : Cnt u d✝ Ψ;  hN : u + d✝ ≤ 9;  c : ℕ;  h✝¹ : c < nC;  d : ℕ;  h✝ : d < nC;  p : ℕ;  h : p < 7  ⊢ smu p * (2 * (stC c d p p * m.G Ψ (7 + c) (7 + d) p p)) = 2 * smu p * stC c d p p * m.G Ψ (7 + c) (7 + d) p p -/ ring
  --> ⊢ ∑ x ∈ range 7, smu x * ((∑ c ∈ range nC, ∑ d ∈ range nC, stC c d x x ^ 2 / swq c) * ∑ c ∈ range nC, swq c * ∑ d ∈ range nC, m.G Ψ (7 + c) (7 + d) (7 + c) (7 + d)) ≤ … - …
  simp only [← mul_assoc (smu _), ← sum_mul]
  --> ⊢ (∑ i ∈ range 7, smu i * ∑ c ∈ range nC, ∑ d ∈ range nC, stC c d i i ^ 2 / swq c) * … ≤ …
  change sqn 0 * _ ≤ _
  --> ⊢ sqn 0 * … ≤ …
  simp only [S2, S4, ite_mul, zero_mul, sum_ite_irrel, sum_const_zero, smid n1.le, Nat.add_sub_cancel_left]
  --> ⊢ … ≤ (∑ x ∈ range nC, ∑ x_1 ∈ range bM, if 7 + x = x_1 then 8 * sqn 0 * swq x * m.g Ψ (7 + x) x_1 else 0) - ∑ x ∈ range mC, ∑ x_1 ∈ range 7, ∑ x_2 ∈ range mC, if x = x_2 then ∑ x_3 ∈ range 7, if x_1 = x_3 then sqn 0 * swq x * m.G Ψ (7 + x) x_1 (7 + x_2) x_3 else 0 else 0
  rw [← scut (n := nC) (m := mC) (by omega), ← sum_sub_distrib, mul_sum]
  --> ⊢ ∑ i ∈ range nC, sqn 0 * (swq i * ∑ d ∈ range nC, m.G Ψ (7 + i) (7 + d) (7 + i) (7 + d)) ≤ ∑ x ∈ range nC, ((∑ x_1 ∈ range bM, …) - if x < mC then … else 0)
  refine sle fun c hc' => ?_
  --> c : ℕ;  hc' : c < nC
  --> ⊢ sqn 0 * (swq c * ∑ d ∈ range nC, m.G Ψ (7 + c) (7 + d) (7 + c) (7 + d)) ≤ (∑ x ∈ range bM, if 7 + c = x then 8 * sqn 0 * swq c * m.g Ψ (7 + c) x else 0) - if c < mC then ∑ x ∈ range 7, ∑ x_1 ∈ range mC, if c = x_1 then ∑ x_2 ∈ range 7, if x = x_2 then sqn 0 * swq c * m.G Ψ (7 + c) x (7 + x_1) x_2 else 0 else 0 else 0
  have t := m.trace2 hc hN (7 + c) (7 + nC)
  --> t : ∑ b ∈ range (7 + nC), m.G Ψ (7 + c) b (7 + c) b ≤ 8 * m.g Ψ (7 + c) (7 + c)
  rw [sum_range_add] at t
  --> t : ∑ x ∈ range 7, m.G Ψ (7 + c) x (7 + c) x + ∑ x ∈ range nC, m.G Ψ (7 + c) (7 + x) (7 + c) (7 + x) ≤ 8 * m.g Ψ (7 + c) (7 + c)
  have w := mul_nonneg qn (hw c hc').le
  --> w : 0 ≤ sqn 0 * swq c
  have t := mul_le_mul_of_nonneg_left t w
  --> t : sqn 0 * swq c * (… + …) ≤ sqn 0 * swq c * (8 * m.g Ψ (7 + c) (7 + c))
  rw [sdl (by omega : 7 + c < bM)]
  --> ⊢ … ≤ 8 * sqn 0 * swq c * m.g Ψ (7 + c) (7 + c) - …
  split_ifs with e
  --> e : c < mC
  --> ⊢ sqn 0 * (swq c * ∑ d ∈ range nC, m.G Ψ (7 + c) (7 + d) (7 + c) (7 + d)) ≤ 8 * sqn 0 * swq c * m.g Ψ (7 + c) (7 + c) - ∑ x ∈ range 7, ∑ x_1 ∈ range mC, if c = x_1 then ∑ x_2 ∈ range 7, if x = x_2 then sqn 0 * swq c * m.G Ψ (7 + c) x (7 + x_1) x_2 else 0 else 0
  · rw [sc (n := 7) fun p hp => by rw [sdl e, sdl hp], ← mul_sum]; /-> ⊢ … ≤ … - sqn 0 * swq c * ∑ i ∈ range 7, m.G Ψ (7 + c) i (7 + c) i -/ linarith
  --> e : ¬c < mC
  --> ⊢ sqn 0 * (swq c * ∑ d ∈ range nC, m.G Ψ (7 + c) (7 + d) (7 + c) (7 + d)) ≤ 8 * sqn 0 * swq c * m.g Ψ (7 + c) (7 + c) - 0
  · linarith [mul_nonneg w (snn fun p (_ : p < 7) => m.G_nn Ψ (7 + c) p)]

theorem S4_sym (h7 : 7 ≤ bM) (X : T4) : S4 bM bM 7 (m.G Ψ) (fun a b p q => (X a b p q + X b a q p) / 2 +
    if a < 7 then (if b < 7 then (X p q a b + X q p b a - X a b p q - X b a q p) / 4 else 0) else 0) = S4 bM bM 7 (m.G Ψ) X := by
  have a (n : ℕ) (X : T4) : S4 n n 7 (m.G Ψ) (fun a b p q => X b a q p) = S4 n n 7 (m.G Ψ) X := by
    unfold S4; pk1 a h; pk0 b h; pk1 p h; pk0 q h; /-> a : ℕ;  h✝² : a < n;  b : ℕ;  h✝¹ : b < n;  p : ℕ;  h✝ : p < 7;  q : ℕ;  h : q < 7  ⊢ (fun a b p q => X b a q p) b a q p * m.G Ψ b a q p = X a b p q * m.G Ψ a b p q -/ rw [G_swap]
  have b (X : T4) : S4 7 7 7 (m.G Ψ) (fun a b p q => X p q a b) = S4 7 7 7 (m.G Ψ) X := by
    unfold S4; pk2 a h; pk2 b h; pk0 p h; pk0 q h; /-> a : ℕ;  h✝² : a < 7;  b : ℕ;  h✝¹ : b < 7;  p : ℕ;  h✝ : p < 7;  q : ℕ;  h : q < 7  ⊢ (fun a b p q => X p q a b) p q a b * m.G Ψ p q a b = X a b p q * m.G Ψ a b p q -/ rw [G_comm]
  simp only [S4_add, S4_sub, S4_div, S4_a _ h7, S4_b _ h7]
  --> ⊢ (S4 bM bM 7 (m.G Ψ) X + S4 bM bM 7 (m.G Ψ) fun a b p q => X b a q p) / 2 + (((S4 7 7 7 (m.G Ψ) fun a b p q => X p q a b) + S4 7 7 7 (m.G Ψ) fun a b p q => X q p b a) - S4 7 7 7 (m.G Ψ) X - S4 7 7 7 (m.G Ψ) fun a b p q => X b a q p) / 4 = S4 bM bM 7 (m.G Ψ) X
  rw [a bM X, a 7 X, b X, b fun a b p q => X b a q p, a 7 X]; /-> ⊢ (S4 bM bM 7 (m.G Ψ) X + S4 bM bM 7 (m.G Ψ) X) / 2 + (S4 7 7 7 (m.G Ψ) X + S4 7 7 7 (m.G Ψ) X - S4 7 7 7 (m.G Ψ) X - S4 7 7 7 (m.G Ψ) X) / 4 = S4 bM bM 7 (m.G Ψ) X -/ ring

set_option maxHeartbeats 800000 in
theorem sos_le (h : SosN.Facts) (m1 : 7 + mC ≤ bM) {u d : ℝ} (hc : Cnt u d Ψ) (hN : u + d ≤ 9) (hΨ : ⟪Ψ, Ψ⟫ = 1) :
    sh0 * m.g Ψ 0 0 + sX0 * m.G Ψ 0 0 0 0 + m.Em Ψ +
      ∑ k ∈ range mC, mK k * ∑ s ∈ range 2, ⟪m.Ov Ψ bM (sR k) (fun b q p => sT b q p k) s, m.Ov Ψ bM (sR k) (fun b q p => sT b q p k) s⟫ - sos 0 ≤
      S2 bM bM (m.g Ψ) bh + LB (m.G Ψ) := by
  have h7 : 7 ≤ bM := by omega
  have t2 := m.T2 Ψ bM (nC + 1) sW h.1.1 sR sR2 (fun k b q p => sT b q p k) (U := sB 0) (T := sB 1) (sB_eq h 0) (sB_eq h 1)
  have lo (f : ℕ → ℝ) (hf : ∀ k, 0 ≤ f k) : ∑ k ∈ range mC, mK k * f k ≤ ∑ k ∈ range (nC + 1), sW k * f k := by
    rw [← scut (n := nC + 1) (by rw [nC]; omega)]; refine sle fun k hk => ?_
    --> k : ℕ;  hk : k < nC + 1  ⊢ (if k < mC then mK k * f k else 0) ≤ sW k * f k
    split_ifs with e
    --> e : k < mC  ⊢ mK k * f k ≤ sW k * f k
    · rw [sW, if_pos e]
    --> e : ¬k < mC  ⊢ 0 ≤ sW k * f k
    · exact mul_nonneg (h.1.1 k hk) (hf k)
  replace t2 := (lo _ fun k => snn fun s _ => real_inner_self_nonneg).trans t2
  have tr1 (n : ℕ) : ∑ a ∈ range n, m.g Ψ a a ≤ 9 := (m.trace hc _).trans (by rw [hΨ]; /-> n : ℕ  ⊢ (u + d) * 1 ≤ 9 -/ linarith)
  have tr2 (n k : ℕ) : ∑ a ∈ range n, ∑ b ∈ range k, m.G Ψ a b a b ≤ 72 :=
    (sle fun a _ => m.trace2 hc hN a k).trans (by rw [← mul_sum]; /-> n k : ℕ  ⊢ 8 * ∑ i ∈ range n, m.g Ψ i i ≤ 72 -/ linarith [tr1 n])
  have tr3 : ∑ a ∈ range mC, ∑ b ∈ range 7, m.G Ψ (7 + a) b (7 + a) b ≤ 72 := by
    have := tr2 (7 + mC) 7
    --> this : ∑ a ∈ range (7 + mC), ∑ b ∈ range 7, m.G Ψ a b a b ≤ 72
    rw [sum_range_add] at this; /-> this : ∑ x ∈ range 7, ∑ b ∈ range 7, m.G Ψ x b x b + ∑ x ∈ range mC, ∑ b ∈ range 7, m.G Ψ (7 + x) b (7 + x) b ≤ 72 -/ linarith [snn fun a (_ : a < 7) => snn fun b (_ : b < 7) => m.G_nn Ψ a b]
  have f1 := frob (fun a b p q => (sRX a b p q + sRX b a q p) / 2 + if a < 7 then (if b < 7 then (sRX p q a b + sRX q p b a - sRX a b p q - sRX b a q p) / 4 else 0) else 0)
    (m.G Ψ) (m.G_sq Ψ) (m.G_nn Ψ) (tr2 bM bM) (tr2 7 7)
  have f2 := frob (n := bM) (k := 1) (n' := bM) (k' := 1) (N := 9) (fun a _ b _ => (sRh a b + sRh b a) / 2) (fun a _ b _ => m.g Ψ a b) (fun a _ b _ => m.g_sq Ψ a b) (fun a _ => m.g_nn Ψ a)
    (by simpa using tr1 bM) (by simpa using tr1 bM)
  --> f2 : 0 ≤ ∑ a ∈ range bM, ∑ b ∈ range 1, ∑ c ∈ range bM, ∑ d ∈ range 1, (sRh a c + sRh c a) / 2 * m.g Ψ a c + 5000000 * ∑ a ∈ range bM, ∑ b ∈ range 1, ∑ c ∈ range bM, ∑ d ∈ range 1, ((sRh a c + sRh c a) / 2) ^ 2 + 9 ^ 2 / 20000000
  have f3 := frob sRD0 (fun c p d q => m.G Ψ (7 + c) p (7 + d) q) (fun _ _ _ _ => m.G_sq Ψ ..) (fun _ _ => m.G_nn Ψ ..) tr3 tr3
  --> f3 : 0 ≤ ∑ a ∈ range mC, ∑ b ∈ range 7, ∑ c ∈ range mC, ∑ d ∈ range 7, sRD0 a b c d * m.G Ψ (7 + a) b (7 + c) d + 5000000 * ∑ a ∈ range mC, ∑ b ∈ range 7, ∑ c ∈ range mC, ∑ d ∈ range 7, sRD0 a b c d ^ 2 + 72 ^ 2 / 20000000
  have f4 := frob sRD1 (fun c p d q => m.G Ψ (7 + c) p q (7 + d)) (fun c p d q => (m.G_sq Ψ ..).trans_eq (congrArg _ (m.G_swap ..))) (fun _ _ => m.G_nn Ψ ..) tr3 tr3
  --> f4 : 0 ≤ ∑ a ∈ range mC, ∑ b ∈ range 7, ∑ c ∈ range mC, ∑ d ∈ range 7, sRD1 a b c d * m.G Ψ (7 + a) b d (7 + c) + 5000000 * ∑ a ∈ range mC, ∑ b ∈ range 7, ∑ c ∈ range mC, ∑ d ∈ range 7, sRD1 a b c d ^ 2 + 72 ^ 2 / 20000000
  simp only [sum_range_one] at f2
  --> f2 : 0 ≤ ∑ x ∈ range bM, ∑ x_1 ∈ range bM, (sRh x x_1 + sRh x_1 x) / 2 * m.g Ψ x x_1 + 5000000 * ∑ x ∈ range bM, ∑ x_1 ∈ range bM, ((sRh x x_1 + sRh x_1 x) / 2) ^ 2 + 9 ^ 2 / 20000000
  have e1 := m.S4_sym Ψ h7 sRX
  --> e1 : (S4 bM bM 7 (m.G Ψ) fun a b p q => (sRX a b p q + sRX b a q p) / 2 + if a < 7 then if b < 7 then (sRX p q a b + sRX q p b a - sRX a b p q - sRX b a q p) / 4 else 0 else 0) = S4 bM bM 7 (m.G Ψ) sRX
  have e2 := S2_sym (n := bM) (fun a b => (sRh a b + sRh b a) / 2) sRh (m.g_comm Ψ) fun _ _ _ _ => by ring
  --> e2 : (S2 bM bM (m.g Ψ) fun a b => (sRh a b + sRh b a) / 2) = S2 bM bM (m.g Ψ) sRh
  have e3 := S4.eq_1 mC 7 mC (fun c p d q => m.G Ψ (7 + c) p (7 + d) q) sRD0
  --> e3 : S4 mC 7 mC (fun c p d q => m.G Ψ (7 + c) p (7 + d) q) sRD0 = ∑ a ∈ range mC, ∑ b ∈ range 7, ∑ p ∈ range mC, ∑ q ∈ range 7, sRD0 a b p q * m.G Ψ (7 + a) b (7 + p) q
  have e4 := S4.eq_1 mC 7 mC (fun c p d q => m.G Ψ (7 + c) p q (7 + d)) sRD1
  --> e4 : S4 mC 7 mC (fun c p d q => m.G Ψ (7 + c) p q (7 + d)) sRD1 = ∑ a ∈ range mC, ∑ b ∈ range 7, ∑ p ∈ range mC, ∑ q ∈ range 7, sRD1 a b p q * m.G Ψ (7 + a) b q (7 + p)
  rw [S4] at e1; rw [S2] at e2
  --> e1 : ∑ a ∈ range bM, ∑ b ∈ range bM, ∑ p ∈ range 7, ∑ q ∈ range 7, ((sRX a b p q + sRX b a q p) / 2 + …) * m.G Ψ a b p q = S4 bM bM 7 (m.G Ψ) sRX
  --> e2 : ∑ a ∈ range bM, ∑ b ∈ range bM, (sRh a b + sRh b a) / 2 * m.g Ψ a b = S2 bM bM (m.g Ψ) sRh
  rw [e1] at f1; rw [e2] at f2; rw [← e3] at f3; rw [← e4] at f4
  --> f1 : 0 ≤ S4 bM bM 7 (m.G Ψ) sRX + 5000000 * ∑ a ∈ range bM, ∑ b ∈ range bM, ∑ c ∈ range 7, ∑ d ∈ range 7, ((sRX a b c d + sRX b a d c) / 2 + if a < 7 then if b < 7 then (sRX c d a b + sRX d c b a - sRX a b c d - sRX b a d c) / 4 else 0 else 0) ^ 2 + 72 ^ 2 / 20000000
  --> f3 : 0 ≤ S4 mC 7 mC (fun c p d q => m.G Ψ (7 + c) p (7 + d) q) sRD0 + … + 72 ^ 2 / 20000000
  --> f4 : 0 ≤ S4 mC 7 mC (fun c p d q => m.G Ψ (7 + c) p q (7 + d)) sRD1 + … + 72 ^ 2 / 20000000
  --> f2 : 0 ≤ S2 bM bM (m.g Ψ) sRh + … + 9 ^ 2 / 20000000
  clear e1 e2 e3 e4 lo tr1 tr2 tr3
  conv at f1 in S4 _ _ _ _ _ => unfold sRX; simp only [S4_add, S4_sub, S4_mul, S4_a _ h7, S4_b _ h7, sAA]
  conv at f2 in S2 _ _ _ _ => unfold sRh; simp only [S2_add, S2_sub, S2_mul, S2_a _ h7, S2_b _ h7, S2_a _ m1, S2_a _ (by omega : 1 ≤ bM), S2_b _ (by omega : 1 ≤ bM)]
  conv at f3 in S4 _ _ _ _ _ => unfold sRD0; simp only [S4_add, S4_sub, S4_mul]
  --> f3 : 0 ≤ (((S4 mC 7 mC … (BD 0) + 2 * S4 mC 7 mC (fun c p d q => m.G Ψ (7 + c) p (7 + d) q) fun a b p q => sAC 1 a q p b) + S4 mC 7 mC (fun c p d q => m.G Ψ (7 + c) p (7 + d) q) fun a b p q => if a = p then if b = q then sqn 0 * swq a else 0 else 0) - S4 mC 7 mC (fun c p d q => m.G Ψ (7 + c) p (7 + d) q) fun a b p q => if b ≠ 0 ∧ q ≠ 0 then mFr (6 * (b - 1) + (q - 1)) a p else 0) + … + 72 ^ 2 / 20000000
  conv at f4 in S4 _ _ _ _ _ => unfold sRD1; simp only [S4_add, S4_sub, S4_mul]
  --> f4 : 0 ≤ (S4 mC 7 mC … (BD 1) - ((S4 mC 7 mC (fun c p d q => m.G Ψ (7 + c) p q (7 + d)) fun a b p q => sAC 0 a q p b) - S4 mC 7 mC (fun c p d q => m.G Ψ (7 + c) p q (7 + d)) fun a b p q => sAC 1 a q p b) - S4 mC 7 mC (fun c p d q => m.G Ψ (7 + c) p q (7 + d)) fun a b p q => if b ≠ 0 ∧ q ≠ 0 then mFr (36 + (6 * (b - 1) + (q - 1))) a p else 0) + … + 72 ^ 2 / 20000000
  have ka := m.KB_A Ψ h m1
  simp only [S4_sub, S4_mul, S2_add] at ka
  have kt := m.KB_T Ψ h
  --> kt : ∑ b ∈ range bM, ∑ c ∈ range bM, m.KB Ψ (sB 0) (sB 1) b c ≤ S2 bM bM (m.KB Ψ (sB 0) (sB 1)) soT + S2 bM bM (m.g Ψ) fun a b => if 7 + mC ≤ a ∧ 7 + mC ≤ b then 84 * (sBt 0 a b + sBt 1 a b) else 0
  have kg := m.KB_G Ψ h hc hN hΨ
  --> kg : 0 ≤ (∑ j ∈ range (7 + mC), sg0 j ^ 2 + 18 * sJ - 8 * sJ * m.g Ψ 0 0 + 2 * S2 (7 + mC) 7 (m.g Ψ) fun a b => ∑ j ∈ range (7 + mC), sg0 j * sgs a b j) + S2 (7 + mC) (7 + mC) (m.KB Ψ (sG 0) (sG 1)) soG
  have qq := m.Q_all Ψ h m1 hc hN hΨ
  have lc : 0 ≤ S2 bM bM (m.g Ψ) fun a b => ∑ j ∈ range bM, sLc a j * sLc b j :=
    pk_trace (psd_gram _ _ _) (PosKernel.sum (s := range 2) fun s _ => pk_inner fun a => m.a s a Ψ) fun _ _ _ _ => rfl
  have rr : S4 bM bM 7 (m.G Ψ) (fun a b p q => if a < 7 then ∑ k ∈ range (nC + 1), sW k * sR k a * sT b q p k else sW (a - 7) * sT b q p (a - 7)) =
      S4 bM bM 7 (m.G Ψ) fun a b p q => ∑ k ∈ range (nC + 1), sW k * sR k a * sT b q p k := by
    clear * -
    pk0 a ha; pk0 b h; pk0 p h; pk0 q h; refine congrArg (· * _) (ite_eq_left_iff.2 fun e => ?_)
    --> a : ℕ;  ha : a < bM;  b : ℕ;  h✝¹ : b < bM;  p : ℕ;  h✝ : p < 7;  q : ℕ;  h : q < 7;  e : ¬a < 7
    --> ⊢ sW (a - 7) * sT b q p (a - 7) = ∑ k ∈ range (nC + 1), sW k * sR k a * sT b q p k
    simp only [sR, if_neg e, show ∀ k, a = 7 + k ↔ a - 7 = k by omega, mul_ite, ite_mul, mul_zero, zero_mul, mul_one]
    --> ⊢ sW (a - 7) * sT b q p (a - 7) = ∑ x ∈ range (nC + 1), if a - 7 = x then sW x * sT b q p x else 0
    rw [sdl (by rw [nC]; /-> ⊢ a - 7 < bM - 7 + 1 -/ omega)]
  have one : S2 1 1 (m.g Ψ) (fun _ _ => sJ) = sJ * m.g Ψ 0 0 := by simp [S2]
  --> one : (S2 1 1 (m.g Ψ) fun x x_1 => sJ) = sJ * m.g Ψ 0 0
  rw [hΨ] at t2
  conv at t2 in ∑ b ∈ range bM, ∑ c ∈ range bM, (m.KB Ψ _ _ b c - _) => simp only [sum_sub_distrib]
  change _ ≤ S2 bM bM (m.g Ψ) (fun a b => ∑ k ∈ range (nC + 1), sW k * sR k a * sR k b) +
    2 * S4 bM bM 7 (m.G Ψ) (fun a b p q => ∑ k ∈ range (nC + 1), sW k * sR k a * sT b q p k) + _ -
    S2 7 7 (m.g Ψ) (fun a b => ∑ k ∈ range (nC + 1), sW k * sR2 k a * sR2 k b) -
    2 * S4 7 bM 7 (m.G Ψ) (fun a b p q => ∑ k ∈ range (nC + 1), sW k * sR2 k a * sT b q p k) +
    2 * S2 bM 7 (m.g Ψ) (fun a b => ∑ p ∈ range 7, (2 * ∑ k ∈ range (nC + 1), sW k * sR2 k p * sT a b p k - ∑ k ∈ range (nC + 1), sW k * sR2 k p * sT a p b k)) +
    S4 7 7 7 (m.G Ψ) (fun a b p q => ∑ c ∈ range bM, ∑ k ∈ range (nC + 1), sW k * sT c b a k * sT c q p k) +
    (_ - S2 bM bM (m.g Ψ) fun a b => (sBt 0 a b + 3 * sBt 1 a b) / 2) at t2
  simp only [S2_sub, S2_mul, sum_sub_distrib] at t2 f2
  rw [m.Em_S Ψ m1, LB, sos]
  linarith

theorem comm_a (s p t q u) : m.a s p (m.a t q (m.c t q u)) = m.a t q (m.c t q (m.a s p u)) - (dl s t * dl p q) • m.a t q u := by
  rw [m.aa, m.ac, map_sub, map_smul, neg_sub]
theorem Em_split (s : ℕ) : m.Em Ψ = m.Em (m.a s 0 Ψ) + m.Em (m.a s 0 (m.c s 0 Ψ)) := by
  have c1 {p : ℕ} (hp : p ≠ 0) (t : ℕ) (u : Fock) : m.a t p (m.a s 0 (m.c s 0 u)) = m.a s 0 (m.c s 0 (m.a t p u)) := by simp [comm_a, dl, hp]
  have hg {p q : ℕ} (hp : p ≠ 0) (hq : q ≠ 0) : m.g Ψ p q = m.g (m.a s 0 Ψ) p q + m.g (m.a s 0 (m.c s 0 Ψ)) p q := by
    simp only [g, ← sum_add_distrib]; pk0 t h; rw [c1 hp, c1 hq, m.aa t p, m.aa t q, inner_neg_neg]; /-> t : ℕ;  h : t < 2  ⊢ ⟪(m.a t p) Ψ, (m.a t q) Ψ⟫ = ⟪(m.a s 0) ((m.a t p) Ψ), (m.a s 0) ((m.a t q) Ψ)⟫ + ⟪(m.a s 0) ((m.c s 0) ((m.a t p) Ψ)), (m.a s 0) ((m.c s 0) ((m.a t q) Ψ))⟫ -/ exact m.split ..
  have hG {p q r v : ℕ} (hp : p ≠ 0) (hq : q ≠ 0) (hr : r ≠ 0) (hv : v ≠ 0) : m.G Ψ p q r v = m.G (m.a s 0 Ψ) p q r v + m.G (m.a s 0 (m.c s 0 Ψ)) p q r v := by
    simp only [G, ← sum_add_distrib]; pk0 t h; pk0 w h
    --> t : ℕ;  h✝ : t < 2;  w : ℕ;  h : w < 2
    --> ⊢ ⟪(m.a w q) ((m.a t p) Ψ), (m.a w v) ((m.a t r) Ψ)⟫ = ⟪(m.a w q) ((m.a t p) ((m.a s 0) Ψ)), (m.a w v) ((m.a t r) ((m.a s 0) Ψ))⟫ + ⟪(m.a w q) ((m.a t p) ((m.a s 0) ((m.c s 0) Ψ))), (m.a w v) ((m.a t r) ((m.a s 0) ((m.c s 0) Ψ)))⟫
    rw [c1 hp, c1 hq, c1 hr, c1 hv, m.aa t p s, m.aa t r s, map_neg, map_neg, m.aa w q s, m.aa w v s, neg_neg, neg_neg]; /-> ⊢ … = ⟪(m.a s 0) ((m.a w q) ((m.a t p) Ψ)), (m.a s 0) ((m.a w v) ((m.a t r) Ψ))⟫ + ⟪(m.a s 0) ((m.c s 0) ((m.a w q) ((m.a t p) Ψ))), (m.a s 0) ((m.c s 0) ((m.a w v) ((m.a t r) Ψ)))⟫ -/ exact m.split ..
  have a (x : ℕ) : m.gH Ψ x = m.gH (m.a s 0 Ψ) x + m.gH (m.a s 0 (m.c s 0 Ψ)) x := by
    unfold gH; split; (apply hG <;> omega); /-> h✝ : ¬x < 1296  ⊢ m.g Ψ ((x - 1296) / 6 + 1) ((x - 1296) % 6 + 1) = m.g ((m.a s 0) Ψ) ((x - 1296) / 6 + 1) ((x - 1296) % 6 + 1) + m.g ((m.a s 0) ((m.c s 0) Ψ)) ((x - 1296) / 6 + 1) ((x - 1296) % 6 + 1) -/ apply hg <;> omega
  have b (c x : ℕ) : m.gS Ψ c x = m.gS (m.a s 0 Ψ) c x + m.gS (m.a s 0 (m.c s 0 Ψ)) c x := by
    unfold gS; split; (apply hG <;> omega); /-> h✝ : ¬x < 216  ⊢ m.g Ψ (7 + c) (x - 216 + 1) = m.g ((m.a s 0) Ψ) (7 + c) (x - 216 + 1) + m.g ((m.a s 0) ((m.c s 0) Ψ)) (7 + c) (x - 216 + 1) -/ apply hg <;> omega
  have c (L c x : ℕ) : m.gF Ψ L c x = m.gF (m.a s 0 Ψ) L c x + m.gF (m.a s 0 (m.c s 0 Ψ)) L c x := by
    unfold gF; split_ifs; (apply hG <;> omega); (apply hG <;> omega); /-> h✝¹ : ¬L < 36;  h✝ : ¬L < 72  ⊢ m.g Ψ (7 + c) (7 + x) = m.g ((m.a s 0) Ψ) (7 + c) (7 + x) + m.g ((m.a s 0) ((m.c s 0) Ψ)) (7 + c) (7 + x) -/ apply hg <;> omega
  simp only [Em, a, b, c, mul_add, sum_add_distrib]; ring

theorem addback (F : OccF) (m1 : 7 + mC ≤ bM) (hc : Cnt 4 3 (m.a 0 0 (m.a 1 0 Ψ))) {k : ℕ} (hk : k < mC) :
    ∑ j ∈ range (sz1 35), ‖m.x (ls1 35 j / 2) (m.ab (m.a 0 0 (m.a 1 0 Ψ)) k (ls1 35 j % 2))‖ ^ 2 ≤
      ∑ s ∈ range 2, ⟪m.Ov Ψ bM (sR k) (fun b q p => sT b q p k) s, m.Ov Ψ bM (sR k) (fun b q p => sT b q p k) s⟫ := by
  let O := m.Ov Ψ bM (sR k) (fun b q p => sT b q p k)
  let A : Module.End ℝ Fock := m.a 0 0 * m.a 1 0
  have Aa (s p : ℕ) (u : Fock) : A (m.a s p u) = m.a s p (A u) := by
    simp only [A, Module.End.mul_apply]; /-> ⊢ (m.a 0 0) ((m.a 1 0) ((m.a s p) u)) = (m.a s p) ((m.a 0 0) ((m.a 1 0) u)) -/ rw [m.aa s p, m.aa s p, map_neg, neg_neg]
  have Ac (s p : ℕ) (hp : p ≠ 0) (u : Fock) : A (m.c s p u) = m.c s p (A u) := by simp [A, m.ac, dl, hp.symm]
  have A0 {s : ℕ} (hs : s < 2) (u : Fock) : m.a s 0 (A u) = 0 := by
    interval_cases s
    --> hs : 0 < 2  ⊢ (m.a 0 0) (A u) = 0
    · exact m.aa_self ..
    --> hs : 1 < 2  ⊢ (m.a 1 0) (A u) = 0
    · rw [← Aa]; /-> ⊢ A ((m.a 1 0) u) = 0 -/ simp [A, aa_self]
  trans ∑ j ∈ range (sz1 35), ‖m.x (ls1 35 j / 2) (A (O (ls1 35 j % 2)))‖ ^ 2
  swap
  --> ⊢ ∑ j ∈ range (sz1 35), ‖(m.x (ls1 35 j / 2)) (A (O (ls1 35 j % 2)))‖ ^ 2 ≤ …
  · rw [← F.p1.one (by omega) fun j => ‖m.x (j / 2) (A (O (j % 2)))‖ ^ 2, s8192]
    --> ⊢ (∑ s ∈ range 2, ∑ a ∈ range 4096, if bk1 (2 * a + s) = 35 then ‖(m.x ((2 * a + s) / 2)) (A (O ((2 * a + s) % 2)))‖ ^ 2 else 0) ≤ …
    refine sle fun s hs => le_trans (b := ⟪A (O s), A (O s)⟫) ?_ ?_
    --> s : ℕ;  hs : s < 2  ⊢ (∑ a ∈ range 4096, …) ≤ ⟪A (O s), A (O s)⟫
    · rw [← m.x_inner]; refine sle fun a _ => ?_
      --> a : ℕ;  x✝ : a < 4096
      --> ⊢ (if bk1 (2 * a + s) = 35 then … else 0) ≤ ⟪(m.x a) (A (O s)), (m.x a) (A (O s))⟫
      rw [dv' hs, md' hs, real_inner_self_eq_norm_sq]; split; rfl; /-> h✝ : ¬bk1 (2 * a + s) = 35  ⊢ 0 ≤ ‖(m.x a) (A (O s))‖ ^ 2 -/ positivity
    --> s : ℕ;  hs : s < 2  ⊢ ⟪A (O s), A (O s)⟫ ≤ …
    · change _ ≤ ⟪O s, O s⟫
      --> ⊢ ⟪A (O s), A (O s)⟫ ≤ ⟪O s, O s⟫
      rw [m.split 1 0 (O s), m.split 0 0 (m.a 1 0 (O s)), add_assoc]
      --> ⊢ ⟪A (O s), A (O s)⟫ ≤ ⟪(m.a 0 0) ((m.a 1 0) (O s)), (m.a 0 0) ((m.a 1 0) (O s))⟫ + (⟪(m.a 0 0) ((m.c 0 0) ((m.a 1 0) (O s))), (m.a 0 0) ((m.c 0 0) ((m.a 1 0) (O s)))⟫ + ⟪(m.a 1 0) ((m.c 1 0) (O s)), (m.a 1 0) ((m.c 1 0) (O s))⟫)
      exact le_add_of_nonneg_right (add_nonneg real_inner_self_nonneg real_inner_self_nonneg)
  --> ⊢ … ≤ ∑ j ∈ range (sz1 35), ‖(m.x (ls1 35 j / 2)) (A (O (ls1 35 j % 2)))‖ ^ 2
  refine le_of_eq (sc fun j hj => congrArg (‖·‖ ^ 2) ?_)
  --> j : ℕ;  hj : j < sz1 35
  --> ⊢ (m.x (ls1 35 j / 2)) (m.ab ((m.a 0 0) ((m.a 1 0) Ψ)) k (ls1 35 j % 2)) = (m.x (ls1 35 j / 2)) (A (O (ls1 35 j % 2)))
  have z (b p q : ℕ) {t : ℕ} (ht : t < 2) : m.x (ls1 35 j / 2) (m.c t (7 + b) (m.a t q (m.a (ls1 35 j % 2) p (A Ψ)))) = 0 := by
    apply m.x_c
    --> ⊢ (m.x (ls1 35 j / 2)) ((m.a t q) ((m.a (ls1 35 j % 2) p) (A Ψ))) = 0
    have := m.cnt1 F (m.cnt_a hc ht q) (by omega) hj p
    --> this : Cnt (4 - dl t 0 - ↑(35 / 8)) (3 - dl t 1 - ↑(35 % 8)) ((m.x (ls1 35 j / 2)) ((m.a (ls1 35 j % 2) p) ((m.a t q) ((m.a 0 0) ((m.a 1 0) Ψ)))))
    rw [m.aa, map_neg, neg_eq_zero]; interval_cases t
    --> ht : 0 < 2
    --> this : Cnt (4 - dl 0 0 - ↑(35 / 8)) (3 - dl 0 1 - ↑(35 % 8)) ((m.x (ls1 35 j / 2)) ((m.a (ls1 35 j % 2) p) ((m.a 0 q) ((m.a 0 0) ((m.a 1 0) Ψ)))))
    --> ⊢ (m.x (ls1 35 j / 2)) ((m.a (ls1 35 j % 2) p) ((m.a 0 q) (A Ψ))) = 0
    · exact tot_neg this.1 (by norm_num [dl])
    --> ht : 1 < 2
    --> this : Cnt (4 - dl 1 0 - ↑(35 / 8)) (3 - dl 1 1 - ↑(35 % 8)) ((m.x (ls1 35 j / 2)) ((m.a (ls1 35 j % 2) p) ((m.a 1 q) ((m.a 0 0) ((m.a 1 0) Ψ)))))
    --> ⊢ (m.x (ls1 35 j / 2)) ((m.a (ls1 35 j % 2) p) ((m.a 1 q) (A Ψ))) = 0
    · exact tot_neg this.2 (by norm_num [dl])
  have hs : ls1 35 j % 2 < 2 := by omega
  change m.x _ (m.ab (A Ψ) _ _) = _
  --> ⊢ (m.x (ls1 35 j / 2)) (m.ab (A Ψ) k (ls1 35 j % 2)) = (m.x (ls1 35 j / 2)) (A (O (ls1 35 j % 2)))
  generalize ls1 35 j % 2 = s at *; generalize m.x (ls1 35 j / 2) = X at *
  --> s : ℕ;  hs : s < 2;  X : Module.End ℝ Fock
  --> z : ∀ (b p q : ℕ) {t : ℕ}, t < 2 → X ((m.c t (7 + b)) ((m.a t q) ((m.a s p) (A Ψ)))) = 0
  --> ⊢ X (m.ab (A Ψ) k s) = X (A (O s))
  have J0 : A (m.Jv Ψ s 0 0 0) = 0 := by
    have e (u : Fock) : m.a 0 0 (m.a 1 0 (m.a 0 0 u)) = 0 := by rw [m.aa, aa_self]; /-> ⊢ -(m.a 1 0) 0 = 0 -/ simp
    have e' (u : Fock) : m.a 1 0 (m.a 0 0 (m.a 1 0 u)) = 0 := by rw [m.aa, aa_self]; /-> ⊢ -(m.a 0 0) 0 = 0 -/ simp
    interval_cases s <;> simp [A, Jv, s2, aa_self, m.ac, dl, e, e']
  have J1 (b q p : ℕ) (hb : b ≠ 0) : A (m.Jv Ψ s b q p) = m.Jv (A Ψ) s b q p := by simp only [Jv, map_sum, Ac _ _ hb, Aa]
  have J2 (b q : ℕ) : m.Jv (A Ψ) s b q 0 = 0 := by simp [Jv, A0 hs]
  have J3 (b p : ℕ) : m.Jv (A Ψ) s b 0 p = 0 := sz fun t ht => by rw [← Aa, A0 ht, map_zero]
  simp only [O, Ov, ab, map_add, map_sum, map_smul, sum_product]
  --> ⊢ X ((m.a s (7 + k)) (A Ψ)) + ∑ x ∈ range 222, ((mSr 1 k x - mSr 0 k x) / mK k) • X (m.Ox (A Ψ) x s) = ∑ x ∈ range bM, sR k x • X (A ((m.a s x) Ψ)) + ∑ x ∈ range bM, ∑ x_1 ∈ range 7, ∑ x_2 ∈ range 7, sT x x_1 x_2 k • X (A (m.Jv Ψ s x x_1 x_2))
  obtain ⟨n, hn⟩ : ∃ n, bM = 7 + n := ⟨bM - 7, by omega⟩
  have e1 : ∑ a ∈ range bM, sR k a • X (A (m.a s a Ψ)) = ∑ p ∈ range 6, sJv k (216 + p) • X (m.Ox (A Ψ) (216 + p) s) + X (m.a s (7 + k) (A Ψ)) := by
    simp only [Aa]
    --> ⊢ ∑ x ∈ range bM, sR k x • X ((m.a s x) (A Ψ)) = …
    rw [hn, sum_range_add, sum_range_succ', A0 hs, map_zero, smul_zero, add_zero]; refine congrArg₂ _ (sc fun p hp => ?_) ?_
    --> p : ℕ;  hp : p < 6
    --> ⊢ sR k (p + 1) • X ((m.a s (p + 1)) (A Ψ)) = sJv k (216 + p) • X (m.Ox (A Ψ) (216 + p) s)
    · rw [sR, if_pos (by omega), if_pos (by omega), Ox, if_neg (by omega), Nat.add_sub_cancel_left, Nat.add_sub_cancel]
    --> ⊢ ∑ x ∈ range n, sR k (7 + x) • X ((m.a s (7 + x)) (A Ψ)) = X ((m.a s (7 + k)) (A Ψ))
    · simp [sR, show k < n by omega]
  have e2 : ∑ b ∈ range bM, ∑ q ∈ range 7, ∑ p ∈ range 7, sT b q p k • X (A (m.Jv Ψ s b q p)) = ∑ x ∈ range 216, sJv k x • X (m.Ox (A Ψ) x s) := by
    rw [hn, sum_range_add, sum_range_succ', sz (n := n), sz (n := 7) (f := fun q => ∑ p ∈ range 7, sT 0 q p k • _), add_zero, add_zero]
    --> ⊢ ∑ k_1 ∈ range 6, ∑ q ∈ range 7, ∑ p ∈ range 7, sT (k_1 + 1) q p k • X (A (m.Jv Ψ s (k_1 + 1) q p)) = …
    · have sm (n l : ℕ) (f : ℕ → Fock) : ∑ x ∈ range (n * l), f x = ∑ i ∈ range n, ∑ j ∈ range l, f (l * i + j) := by
        rw [← sum_range_div_mod n l fun i j => f (l * i + j)]; /-> ⊢ ∑ x ∈ range (n * l), f x = ∑ p ∈ range (n * l), f (l * (p / l) + p % l) -/ simp only [Nat.div_add_mod]
      rw [show range 216 = range (6 * 6 * 6) by norm_num, sm, sm]
      --> ⊢ … = ∑ i ∈ range 6, ∑ j ∈ range 6, ∑ j_1 ∈ range 6, sJv k (6 * (6 * i + j) + j_1) • X (m.Ox (A Ψ) (6 * (6 * i + j) + j_1) s)
      simp only [J1 _ _ _ (Nat.succ_ne_zero _), sum_range_succ' _ 6, J2, J3, map_zero, smul_zero, sum_const_zero, add_zero]
      --> ⊢ ∑ x ∈ range 6, ∑ k_1 ∈ range 6, ∑ k_2 ∈ range 6, sT (x + 1) (k_1 + 1) (k_2 + 1) k • X (m.Jv (A Ψ) s x.succ (k_1 + 1) (k_2 + 1)) = …
      pk2 p hp; pk0 b hb; pk0 q hq
      --> p : ℕ;  hp : p < 6;  b : ℕ;  hb : b < 6;  q : ℕ;  hq : q < 6
      --> ⊢ sT (b + 1) (q + 1) (p + 1) k • X (m.Jv (A Ψ) s b.succ (q + 1) (p + 1)) = sJv k (6 * (6 * p + b) + q) • X (m.Ox (A Ψ) (6 * (6 * p + b) + q) s)
      rw [sT, if_pos (by omega), if_pos hk, if_neg (by omega), if_pos (by omega), Ox, if_pos (by omega), dv' hq, md' hq, dv' hb, md' hb]; /-> ⊢ sJv k (6 * (6 * (p + 1 - 1) + (b + 1 - 1)) + (q + 1 - 1)) • … = sJv k (6 * (6 * p + b) + q) • X (∑ t ∈ range 2, (m.c t (b + 1)) ((m.a t (q + 1)) ((m.a s (p + 1)) (A Ψ)))) -/ rfl
    --> ⊢ ∀ i < 7, ∑ p ∈ range 7, sT 0 i p k • X (A (m.Jv Ψ s 0 i p)) = 0
    · refine fun q _ => sz fun p _ => ?_
      --> q : ℕ;  x✝¹ : q < 7;  p : ℕ;  x✝ : p < 7  ⊢ sT 0 q p k • X (A (m.Jv Ψ s 0 q p)) = 0
      by_cases e : q = 0 ∧ p = 0
      --> e : q = 0 ∧ p = 0
      · rw [e.1, e.2, J0]; /-> ⊢ sT 0 0 0 k • X 0 = 0 -/ simp
      --> e : ¬(q = 0 ∧ p = 0)
      · rw [sT, if_pos (by omega), if_pos hk, if_pos rfl, if_neg e, zero_smul]
    --> ⊢ ∀ i < n, ∑ q ∈ range 7, ∑ p ∈ range 7, sT (7 + i) q p k • X (A (m.Jv Ψ s (7 + i) q p)) = 0
    · refine fun b _ => sz fun q _ => sz fun p _ => ?_
      --> b : ℕ;  x✝² : b < n;  q : ℕ;  x✝¹ : q < 7;  p : ℕ;  x✝ : p < 7
      --> ⊢ sT (7 + b) q p k • X (A (m.Jv Ψ s (7 + b) q p)) = 0
      rw [J1 _ _ _ (by omega), Jv, map_sum, sz fun t ht => z b p q ht, smul_zero]
  rw [e1, e2, show 222 = 216 + 6 by norm_num, sum_range_add]; unfold sJv; /-> ⊢ X ((m.a s (7 + k)) (A Ψ)) + (∑ x ∈ range 216, … + ∑ x ∈ range 6, ((mSr 1 k (216 + x) - mSr 0 k (216 + x)) / mK k) • X (m.Ox (A Ψ) (216 + x) s)) = ∑ p ∈ range 6, ((mSr 1 k (216 + p) - mSr 0 k (216 + p)) / mK k) • X (m.Ox (A Ψ) (216 + p) s) + X ((m.a s (7 + k)) (A Ψ)) + ∑ x ∈ range 216, ((mSr 1 k x - mSr 0 k x) / mK k) • X (m.Ox (A Ψ) x s) -/ abel
end Car

theorem finite_bound (m : Car) (F : OccF) (hc : Cone.Facts) (hb : Blk.Facts) (h : SosN.Facts) (m1 : 7 + mC ≤ bM) :
    ∃ l : ℕ → Fock →ₗ[ℝ] ℝ, ∀ e (u d T : ℝ) Ψ, Cnt u d Ψ → ⟪Ψ, Ψ⟫ = 1 →
      (e = 0 ∧ u = 5 ∧ d = 4 ∧ Sp Ψ = 0 ∧ (∀ k < 99, l k Ψ = 0) ∧ cNu 0 = 4 ∧ cNd 0 = 3 ∧ cNt 0 = 7 ∨ e = 1 ∧ u - 1 ≤ cNu 1 ∧ d - 1 ≤ cNd 1 ∧ u + d - 2 ≤ cNt 1) →
      u ≤ cNu 2 → d ≤ cNd 2 → u + d ≤ cNt 2 → u + d ≤ 9 →
      T ≤ 2 * sh0 + 2 * sX0 + cE e → T ≤ sh0 + cE 2 → T ≤ cE 2 → T - sos 0 ≤ S2 bM bM (m.g Ψ) bh + LB (m.G Ψ) := by
  obtain ⟨l, hl⟩ := model m F hc hb
  --> l : ℕ → Fock →ₗ[ℝ] ℝ
  --> hl : ∀ e < 3, ∀ (u d : ℝ) (Φ : Fock), Cnt u d Φ → u ≤ ↑(cNu e) → d ≤ ↑(cNd e) → u + d ≤ ↑(cNt e) → (e = 0 → Sp Φ = 0 ∧ ∀ k < 99, (l k) Φ = 0) → (e = 0 → cNu 0 = 4 ∧ cNd 0 = 3 ∧ cNt 0 = 7) → cE e * ⟪Φ, Φ⟫ ≤ m.Em Φ + if e = 0 then ∑ c ∈ range mC, mK c * ∑ j ∈ range (sz1 35), ‖(m.x (ls1 35 j / 2)) (m.ab Φ c (ls1 35 j % 2))‖ ^ 2 else 0
  have hK := hb.1
  --> hK : ∀ c < mC, 0 < mK c
  refine ⟨fun k => l k ∘ₗ m.a 0 0 ∘ₗ m.a 1 0, fun e u d T Ψ cn hΨ he hu hd ht hN T0 T1 T2 => ?_⟩
  --> e : ℕ;  u d T : ℝ;  Ψ : Fock;  cn : Cnt u d Ψ;  hΨ : ⟪Ψ, Ψ⟫ = 1
  --> he : e = 0 ∧ u = 5 ∧ d = 4 ∧ Sp Ψ = 0 ∧ (∀ k < 99, ((fun k => l k ∘ₗ m.a 0 0 ∘ₗ m.a 1 0) k) Ψ = 0) ∧ cNu 0 = 4 ∧ cNd 0 = 3 ∧ cNt 0 = 7 ∨ e = 1 ∧ u - 1 ≤ ↑(cNu 1) ∧ d - 1 ≤ ↑(cNd 1) ∧ u + d - 2 ≤ ↑(cNt 1)
  --> hu : u ≤ ↑(cNu 2);  hd : d ≤ ↑(cNd 2);  ht : u + d ≤ ↑(cNt 2);  hN : u + d ≤ 9
  --> T0 : T ≤ 2 * sh0 + 2 * sX0 + cE e;  T1 : T ≤ sh0 + cE 2;  T2 : T ≤ cE 2
  refine le_trans (sub_le_sub_right ?_ _) (m.sos_le Ψ h m1 cn hN hΨ)
  --> ⊢ T ≤ sh0 * m.g Ψ 0 0 + sX0 * m.G Ψ 0 0 0 0 + m.Em Ψ + ∑ k ∈ range mC, mK k * ∑ s ∈ range 2, ⟪m.Ov Ψ bM (sR k) (fun b q p => sT b q p k) s, m.Ov Ψ bM (sR k) (fun b q p => sT b q p k) s⟫
  have ca := m.cnt_a cn one_lt_two 0
  --> ca : Cnt (u - dl 1 0) (d - dl 1 1) ((m.a 1 0) Ψ)
  have cb := m.cnt_a (m.cnt_c cn one_lt_two 0) one_lt_two 0
  --> cb : Cnt (u + dl 1 0 - dl 1 0) (d + dl 1 1 - dl 1 1) ((m.a 1 0) ((m.c 1 0) Ψ))
  have c0 := m.cnt_a ca two_pos 0
  --> c0 : Cnt (u - dl 1 0 - dl 0 0) (d - dl 1 1 - dl 0 1) ((m.a 0 0) ((m.a 1 0) Ψ))
  have c1 := m.cnt_a (m.cnt_c ca two_pos 0) two_pos 0
  --> c1 : Cnt (u - dl 1 0 + dl 0 0 - dl 0 0) (d - dl 1 1 + dl 0 1 - dl 0 1) ((m.a 0 0) ((m.c 0 0) ((m.a 1 0) Ψ)))
  have c2 := m.cnt_a cb two_pos 0
  --> c2 : Cnt (u + dl 1 0 - dl 1 0 - dl 0 0) (d + dl 1 1 - dl 1 1 - dl 0 1) ((m.a 0 0) ((m.a 1 0) ((m.c 1 0) Ψ)))
  have c3 := m.cnt_a (m.cnt_c cb two_pos 0) two_pos 0
  --> c3 : Cnt (u + dl 1 0 - dl 1 0 + dl 0 0 - dl 0 0) (d + dl 1 1 - dl 1 1 + dl 0 1 - dl 0 1) ((m.a 0 0) ((m.c 0 0) ((m.a 1 0) ((m.c 1 0) Ψ))))
  simp only [dl_self, dl01, dl10, sub_zero, add_zero, add_sub_cancel_right] at c0 c1 c2 c3
  --> c0 : Cnt (u - 1) (d - 1) ((m.a 0 0) ((m.a 1 0) Ψ))
  --> c1 : Cnt u (d - 1) ((m.a 0 0) ((m.c 0 0) ((m.a 1 0) Ψ)))
  --> c2 : Cnt (u - 1) d ((m.a 0 0) ((m.a 1 0) ((m.c 1 0) Ψ)))
  --> c3 : Cnt u d ((m.a 0 0) ((m.c 0 0) ((m.a 1 0) ((m.c 1 0) Ψ))))
  have crude {u' d' : ℝ} {Φ : Fock} (c : Cnt u' d' Φ) (a : u' ≤ u) (b : d' ≤ d) : cE 2 * ⟪Φ, Φ⟫ ≤ m.Em Φ := by
    have := hl 2 (by omega) _ _ _ c (by linarith) (by linarith) (by linarith) (by omega) (by omega)
    --> this : cE 2 * ⟪Φ, Φ⟫ ≤ m.Em Φ + if 2 = 0 then ∑ c ∈ range mC, mK c * ∑ j ∈ range (sz1 35), ‖(m.x (ls1 35 j / 2)) (m.ab Φ c (ls1 35 j % 2))‖ ^ 2 else 0
    rwa [if_neg (by omega), add_zero] at this
  have b1 := crude c1 le_rfl (by linarith)
  --> b1 : cE 2 * ⟪(m.a 0 0) ((m.c 0 0) ((m.a 1 0) Ψ)), (m.a 0 0) ((m.c 0 0) ((m.a 1 0) Ψ))⟫ ≤ m.Em ((m.a 0 0) ((m.c 0 0) ((m.a 1 0) Ψ)))
  have b2 := crude c2 (by linarith) le_rfl
  --> b2 : cE 2 * ⟪(m.a 0 0) ((m.a 1 0) ((m.c 1 0) Ψ)), (m.a 0 0) ((m.a 1 0) ((m.c 1 0) Ψ))⟫ ≤ m.Em ((m.a 0 0) ((m.a 1 0) ((m.c 1 0) Ψ)))
  have b3 := crude c3 le_rfl le_rfl
  --> b3 : cE 2 * ⟪(m.a 0 0) ((m.c 0 0) ((m.a 1 0) ((m.c 1 0) Ψ))), (m.a 0 0) ((m.c 0 0) ((m.a 1 0) ((m.c 1 0) Ψ)))⟫ ≤ m.Em ((m.a 0 0) ((m.c 0 0) ((m.a 1 0) ((m.c 1 0) Ψ))))
  have b0 : cE e * ⟪m.a 0 0 (m.a 1 0 Ψ), m.a 0 0 (m.a 1 0 Ψ)⟫ ≤ m.Em (m.a 0 0 (m.a 1 0 Ψ)) +
      ∑ k ∈ range mC, mK k * ∑ s ∈ range 2, ⟪m.Ov Ψ bM (sR k) (fun b q p => sT b q p k) s, m.Ov Ψ bM (sR k) (fun b q p => sT b q p k) s⟫ := by
    rcases he with ⟨rfl, rfl, rfl, a, b, u0, d0, t0⟩ | ⟨rfl, a, b, c⟩
    --> T0 : T ≤ 2 * sh0 + 2 * sX0 + cE 0;  hu : 5 ≤ ↑(cNu 2);  hd : 4 ≤ ↑(cNd 2);  cn : Cnt 5 4 Ψ
    --> ht : 5 + 4 ≤ ↑(cNt 2);  hN : 5 + 4 ≤ 9;  ca : Cnt (5 - dl 1 0) (4 - dl 1 1) ((m.a 1 0) Ψ)
    --> cb : Cnt (5 + dl 1 0 - dl 1 0) (4 + dl 1 1 - dl 1 1) ((m.a 1 0) ((m.c 1 0) Ψ))
    --> c0 : Cnt (5 - 1) (4 - 1) ((m.a 0 0) ((m.a 1 0) Ψ))
    --> c1 : Cnt 5 (4 - 1) ((m.a 0 0) ((m.c 0 0) ((m.a 1 0) Ψ)))
    --> c2 : Cnt (5 - 1) 4 ((m.a 0 0) ((m.a 1 0) ((m.c 1 0) Ψ)))
    --> c3 : Cnt 5 4 ((m.a 0 0) ((m.c 0 0) ((m.a 1 0) ((m.c 1 0) Ψ))))
    --> crude : ∀ {u' d' : ℝ} {Φ : Fock}, Cnt u' d' Φ → u' ≤ 5 → d' ≤ 4 → cE 2 * ⟪Φ, Φ⟫ ≤ m.Em Φ
    --> a : Sp Ψ = 0;  b : ∀ k < 99, ((fun k => l k ∘ₗ m.a 0 0 ∘ₗ m.a 1 0) k) Ψ = 0;  u0 : cNu 0 = 4
    --> d0 : cNd 0 = 3;  t0 : cNt 0 = 7
    --> ⊢ cE 0 * ⟪(m.a 0 0) ((m.a 1 0) Ψ), (m.a 0 0) ((m.a 1 0) Ψ)⟫ ≤ m.Em ((m.a 0 0) ((m.a 1 0) Ψ)) + ∑ k ∈ range mC, mK k * ∑ s ∈ range 2, ⟪m.Ov Ψ bM (sR k) (fun b q p => sT b q p k) s, m.Ov Ψ bM (sR k) (fun b q p => sT b q p k) s⟫
    · rw [show (5:ℝ) - 1 = 4 by norm_num, show (4:ℝ) - 1 = 3 by norm_num] at c0
      --> c0 : Cnt 4 3 ((m.a 0 0) ((m.a 1 0) Ψ))
      refine (hl 0 (by omega) _ _ _ c0 (by norm_num [u0]) (by norm_num [d0]) (by norm_num [t0]) (fun _ => ⟨?_, b⟩) fun _ => ⟨u0, d0, t0⟩).trans (add_le_add le_rfl ?_)
      --> x✝ : 0 = 0  ⊢ Sp ((m.a 0 0) ((m.a 1 0) Ψ)) = 0
      · have : m.a 0 0 (m.a 1 0 (Sp Ψ)) = 0 := by rw [a]; /-> ⊢ (m.a 0 0) ((m.a 1 0) 0) = 0 -/ simp
        simpa [m.a_Sp, dl, m.aa_self] using this
      --> ⊢ (if 0 = 0 then ∑ c ∈ range mC, mK c * ∑ j ∈ range (sz1 35), ‖(m.x (ls1 35 j / 2)) (m.ab ((m.a 0 0) ((m.a 1 0) Ψ)) c (ls1 35 j % 2))‖ ^ 2 else 0) ≤ …
      · rw [if_pos rfl]; /-> ⊢ ∑ c ∈ range mC, mK c * ∑ j ∈ range (sz1 35), ‖(m.x (ls1 35 j / 2)) (m.ab ((m.a 0 0) ((m.a 1 0) Ψ)) c (ls1 35 j % 2))‖ ^ 2 ≤ ∑ k ∈ range mC, mK k * ∑ s ∈ range 2, ⟪m.Ov Ψ bM (sR k) (fun b q p => sT b q p k) s, m.Ov Ψ bM (sR k) (fun b q p => sT b q p k) s⟫ -/ exact sle fun k hk => mul_le_mul_of_nonneg_left (m.addback Ψ F m1 c0 hk) (hK k hk).le
    --> T0 : T ≤ 2 * sh0 + 2 * sX0 + cE 1;  a : u - 1 ≤ ↑(cNu 1);  b : d - 1 ≤ ↑(cNd 1)
    --> c : u + d - 2 ≤ ↑(cNt 1)
    --> ⊢ cE 1 * ⟪(m.a 0 0) ((m.a 1 0) Ψ), (m.a 0 0) ((m.a 1 0) Ψ)⟫ ≤ m.Em ((m.a 0 0) ((m.a 1 0) Ψ)) + ∑ k ∈ range mC, mK k * ∑ s ∈ range 2, ⟪m.Ov Ψ bM (sR k) (fun b q p => sT b q p k) s, m.Ov Ψ bM (sR k) (fun b q p => sT b q p k) s⟫
    · refine (hl 1 (by omega) _ _ _ c0 (by linarith) (by linarith) (by linarith) (by omega) (by omega)).trans (add_le_add le_rfl ?_)
      --> ⊢ (if 1 = 0 then ∑ c ∈ range mC, mK c * ∑ j ∈ range (sz1 35), ‖(m.x (ls1 35 j / 2)) (m.ab ((m.a 0 0) ((m.a 1 0) Ψ)) c (ls1 35 j % 2))‖ ^ 2 else 0) ≤ …
      rw [if_neg (by omega)]; /-> ⊢ 0 ≤ ∑ k ∈ range mC, mK k * ∑ s ∈ range 2, ⟪m.Ov Ψ bM (sR k) (fun b q p => sT b q p k) s, m.Ov Ψ bM (sR k) (fun b q p => sT b q p k) s⟫ -/ exact snn fun k hk => mul_nonneg (hK k hk).le (snn fun _ _ => real_inner_self_nonneg)
  have n1 := m.split 1 0 Ψ Ψ
  --> n1 : ⟪Ψ, Ψ⟫ = ⟪(m.a 1 0) Ψ, (m.a 1 0) Ψ⟫ + ⟪(m.a 1 0) ((m.c 1 0) Ψ), (m.a 1 0) ((m.c 1 0) Ψ)⟫
  have n2 := m.split 0 0 (m.a 1 0 Ψ) (m.a 1 0 Ψ)
  --> n2 : ⟪(m.a 1 0) Ψ, (m.a 1 0) Ψ⟫ = ⟪(m.a 0 0) ((m.a 1 0) Ψ), (m.a 0 0) ((m.a 1 0) Ψ)⟫ + ⟪(m.a 0 0) ((m.c 0 0) ((m.a 1 0) Ψ)), (m.a 0 0) ((m.c 0 0) ((m.a 1 0) Ψ))⟫
  have n3 := m.split 0 0 (m.a 1 0 (m.c 1 0 Ψ)) (m.a 1 0 (m.c 1 0 Ψ))
  --> n3 : ⟪(m.a 1 0) ((m.c 1 0) Ψ), (m.a 1 0) ((m.c 1 0) Ψ)⟫ = ⟪(m.a 0 0) ((m.a 1 0) ((m.c 1 0) Ψ)), (m.a 0 0) ((m.a 1 0) ((m.c 1 0) Ψ))⟫ + ⟪(m.a 0 0) ((m.c 0 0) ((m.a 1 0) ((m.c 1 0) Ψ))), (m.a 0 0) ((m.c 0 0) ((m.a 1 0) ((m.c 1 0) Ψ)))⟫
  have n4 := m.split 1 0 (m.a 0 0 Ψ) (m.a 0 0 Ψ)
  --> n4 : ⟪(m.a 0 0) Ψ, (m.a 0 0) Ψ⟫ = ⟪(m.a 1 0) ((m.a 0 0) Ψ), (m.a 1 0) ((m.a 0 0) Ψ)⟫ + ⟪(m.a 1 0) ((m.c 1 0) ((m.a 0 0) Ψ)), (m.a 1 0) ((m.c 1 0) ((m.a 0 0) Ψ))⟫
  have e1 := m.comm_a 0 0 1 0 Ψ
  --> e1 : (m.a 0 0) ((m.a 1 0) ((m.c 1 0) Ψ)) = (m.a 1 0) ((m.c 1 0) ((m.a 0 0) Ψ)) - (dl 0 1 * dl 0 0) • (m.a 1 0) Ψ
  rw [dl01, zero_mul, zero_smul, sub_zero] at e1
  --> e1 : (m.a 0 0) ((m.a 1 0) ((m.c 1 0) Ψ)) = (m.a 1 0) ((m.c 1 0) ((m.a 0 0) Ψ))
  rw [← e1, m.aa 1 0 0 0, inner_neg_neg] at n4
  --> n4 : ⟪(m.a 0 0) Ψ, (m.a 0 0) Ψ⟫ = ⟪(m.a 0 0) ((m.a 1 0) Ψ), (m.a 0 0) ((m.a 1 0) Ψ)⟫ + ⟪(m.a 0 0) ((m.a 1 0) ((m.c 1 0) Ψ)), (m.a 0 0) ((m.a 1 0) ((m.c 1 0) Ψ))⟫
  rw [m.Em_split Ψ 1, m.Em_split (m.a 1 0 Ψ) 0, m.Em_split (m.a 1 0 (m.c 1 0 Ψ)) 0, Car.g, Car.G, s2, s2, s2, s2]
  simp only [m.aa_self, inner_zero_left, m.aa 1 0 0 0, inner_neg_neg]
  --> ⊢ T ≤ sh0 * (⟪(m.a 0 0) Ψ, (m.a 0 0) Ψ⟫ + ⟪(m.a 1 0) Ψ, (m.a 1 0) Ψ⟫) + sX0 * (0 + ⟪(m.a 0 0) ((m.a 1 0) Ψ), (m.a 0 0) ((m.a 1 0) Ψ)⟫ + (⟪(m.a 0 0) ((m.a 1 0) Ψ), (m.a 0 0) ((m.a 1 0) Ψ)⟫ + 0)) + (m.Em ((m.a 0 0) ((m.a 1 0) Ψ)) + m.Em ((m.a 0 0) ((m.c 0 0) ((m.a 1 0) Ψ))) + (m.Em ((m.a 0 0) ((m.a 1 0) ((m.c 1 0) Ψ))) + m.Em ((m.a 0 0) ((m.c 0 0) ((m.a 1 0) ((m.c 1 0) Ψ)))))) + …
  rw [n2, n4]; rw [hΨ, n2, n3] at n1
  --> n1 : 1 = ⟪(m.a 0 0) ((m.a 1 0) Ψ), (m.a 0 0) ((m.a 1 0) Ψ)⟫ + ⟪(m.a 0 0) ((m.c 0 0) ((m.a 1 0) Ψ)), (m.a 0 0) ((m.c 0 0) ((m.a 1 0) Ψ))⟫ + (⟪(m.a 0 0) ((m.a 1 0) ((m.c 1 0) Ψ)), (m.a 0 0) ((m.a 1 0) ((m.c 1 0) Ψ))⟫ + ⟪(m.a 0 0) ((m.c 0 0) ((m.a 1 0) ((m.c 1 0) Ψ))), (m.a 0 0) ((m.c 0 0) ((m.a 1 0) ((m.c 1 0) Ψ)))⟫)
  --> ⊢ T ≤ sh0 * (… + ⟪(m.a 0 0) ((m.a 1 0) ((m.c 1 0) Ψ)), (m.a 0 0) ((m.a 1 0) ((m.c 1 0) Ψ))⟫ + (… + ⟪(m.a 0 0) ((m.c 0 0) ((m.a 1 0) Ψ)), (m.a 0 0) ((m.c 0 0) ((m.a 1 0) Ψ))⟫)) + sX0 * (0 + ⟪(m.a 0 0) ((m.a 1 0) Ψ), (m.a 0 0) ((m.a 1 0) Ψ)⟫ + (⟪(m.a 0 0) ((m.a 1 0) Ψ), (m.a 0 0) ((m.a 1 0) Ψ)⟫ + 0)) + … + …
  have sq (Φ : Fock) {a b : ℝ} (h : a ≤ b) := mul_le_mul_of_nonneg_right h (real_inner_self_nonneg (x := Φ))
  --> sq : ∀ (Φ : Fock) {a b : ℝ}, a ≤ b → a * ⟪Φ, Φ⟫ ≤ b * ⟪Φ, Φ⟫
  linarith [sq (m.a 0 0 (m.a 1 0 Ψ)) T0, sq (m.a 0 0 (m.c 0 0 (m.a 1 0 Ψ))) T1, sq (m.a 0 0 (m.a 1 0 (m.c 1 0 Ψ))) T1,
    sq (m.a 0 0 (m.c 0 0 (m.a 1 0 (m.c 1 0 Ψ)))) T2, congrArg (T * ·) n1]
end Ry
end
end

-- Module Coneq
def Coneq.Facts : Prop :=
  (∀ «v» : ℕ, «v» < (9 : ℕ) → (((Numerics.«ccl_q» «v») < (4 : ℕ)) ∧ (∀ «d» : ℕ, «d» < (Numerics.«mC») → (∀ «c» : ℕ, «c» < (Numerics.«mC») → (∀ «L» : ℕ, «L» < (73 : ℕ) → (((0 : ℕ) < (Numerics.«F2_q» «v» «d» «c» «L»)) ∧ ((Numerics.«F2_q» «v» «d» «c» «L») = (Numerics.«F2_q» … (the rest restates the numerics in Lean)
section
set_option maxHeartbeats 200000
set_option maxRecDepth 600
noncomputable section
namespace Ry
open Finset QM Numerics

def sp_q (X : ℕ → ℝ) (s : ℕ) (a : ℕ) : ℝ := X (2 * a + s)
def KF_q (L : ℕ) (X Y : ℕ → ℝ) : ℝ := ∑ j ∈ range 8192, X j * ∑ t ∈ range 2, ev Y (dG j L t)
theorem ev_g1'_q (X t s) : ev X (g1 t s) = ev (sp_q X t) s := ev_g1 X t s
theorem s8192_q (f : ℕ → ℝ) : ∑ j ∈ range 8192, f j = ∑ s ∈ range 2, ∑ a ∈ range 4096, f (2 * a + s) := by
  rw [show 8192 = 4096 * 2 by norm_num, smul', sum_comm]
theorem KF_eq_q (L X Y) : KF_q L X Y = ∑ s ∈ range 2, ∑ t ∈ range 2, ip (sp_q X s) fun a => ev Y (dG (2 * a + s) L t) := by
  rw [KF_q, s8192_q]; refine sc fun s _ => ?_
  simp only [ip, mul_sum]; exact sum_comm
theorem KF_id_q (X Y) : KF_q 72 X Y = ∑ s ∈ range 2, ip (sp_q X s) (sp_q Y s) := by
  rw [KF_eq_q]; refine sc fun s hs => ?_
  simp only [dG, dv' hs, md' hs, s2]; simp [ev_g1'_q, ip]
theorem KF_d_q (F : OccF) {p q} (hp : p < 6) (hq : q < 6) (X Y) : KF_q (6 * p + q) X Y =
    ∑ s ∈ range 2, ∑ t ∈ range 2, ip (op (p + 6 * t) 0 (sp_q X s)) (op (q + 6 * t) 0 (sp_q Y s)) := by
  rw [KF_eq_q]; refine sc fun s hs => sc fun t ht => ?_
  simp only [dG, dv' hs, md' hs, dv' hq, md' hq, show 6 * p + q < 36 by omega, if_true, ev_g1'_q, ev_act, ev_zero]
  exact F.adj (by omega) _ _
theorem KF_x_q (F : OccF) {p q} (hp : p < 6) (hq : q < 6) (X Y) : KF_q (36 + (6 * p + q)) X Y =
    ∑ s ∈ range 2, ∑ t ∈ range 2, -ip (op (p + 6 * t) 0 (sp_q X s)) (op (q + 6 * s) 0 (sp_q Y t)) := by
  rw [KF_eq_q]; refine sc fun s hs => sc fun t ht => ?_
  simp only [dG, dv' hs, md' hs, show ¬36 + (6 * p + q) < 36 by omega, show 36 + (6 * p + q) < 72 by omega,
    show (36 + (6 * p + q)) % 6 = q by omega, show (36 + (6 * p + q)) / 6 - 6 = p by omega, if_true, if_false, ev_g1'_q, ev_act, ev_one]
  rw [← F.adj (by omega)]; simp only [ip, mul_neg, sum_neg_distrib]
theorem s73_q (f : ℕ → ℝ) : ∑ L ∈ range 73, f L =
    ∑ p ∈ range 6, ∑ q ∈ range 6, (f (6 * p + q) + f (36 + (6 * p + q))) + f 72 := …  -- left out, as it's much like another proof
theorem KF_tr_q (F : OccF) {L} (hL : L < 73) (X Y) : KF_q (trL_q L) Y X = KF_q L X Y := …  -- left out, as it's proved elsewhere
theorem KF_trace_q (F : OccF) (v : ℕ) (X Y : ℕ → ℝ) (h : ∀ j < 8192, X j = 0 ∨ bk1 j / 8 + bk1 j % 8 - 1 = v) :
    ∑ p ∈ range 6, KF_q (6 * p + p) X Y = v * KF_q 72 X Y := by
  have : KF_q 72 X Y = ∑ j ∈ range 8192, X j * Y j := by rw [KF_id_q, s8192_q]; rfl
  rw [this, mul_sum]; unfold KF_q; rw [sum_comm]; refine sc fun j hj => ?_
  rcases h j hj with h | h
  · simp [h]
  rw [← h, ← (F.tr j hj).2, sum_mul]; refine sc fun p hp => ?_
  rw [sum_mul, mul_sum]; refine sc fun t ht => ?_
  rw [ev, (F.tr j hj).1 p hp t ht]; ring

def F2r_q (v L c d : ℕ) : ℝ := (F2_q v d c L - 134217728) / 16777216
theorem F2r_eq_q (h : Coneq.Facts) {v L c d} (hv : v < 9) (hc : c < mC) (hd : d < mC) (hL : L < 73) :
    F2r_q v L c d = cF_q (ccl_q v) L c d - if L = 72 then (if c = d then (kap_q v c : ℝ) / 16777216 else 0) else 0 := by
  have := ((h.1 v hv).2 d hd c hc L hL).1
  --> this : 0 < F2_q v d c L
  rw [F2_q] at this
  --> this : 0 < (mF_q L c d + if c = d then epP_q (ccl_q v) L else 0) - if c = d then epM_q (ccl_q v) L + if L = 72 then kap_q v c else 0 else 0
  rw [F2r_q, F2_q, csub this, cF_q, mFr_q, epr_q]; /-> ⊢ (↑(mF_q L c d + if c = d then epP_q (ccl_q v) L else 0) - ↑(if c = d then epM_q (ccl_q v) L + if L = 72 then kap_q v c else 0 else 0) - 134217728) / 16777216 = ((↑(mF_q L c d) - 134217728) / 16777216 + if c = d then (↑(epP_q (ccl_q v) L) - ↑(epM_q (ccl_q v) L)) / 16777216 else 0) - … -/ split_ifs <;> push_cast <;> ring
def NF_q (v : ℕ) (X : ℕ → ℕ → ℝ) : ℝ := ∑ c ∈ range mC, ∑ d ∈ range mC, ∑ L ∈ range 73, F2r_q v L c d * KF_q L (X c) (X d)

theorem pk6_q {A K : ℕ → ℕ → ℝ} (K' : ℕ → ℕ → ℕ → ℕ → ℝ) (hA : psd (mC * 6) A) (hK : PosKernel K)
    (h : ∀ x y, K x y = K' (x / 6) (x % 6) (y / 6) (y % 6)) :
    0 ≤ ∑ c ∈ range mC, ∑ d ∈ range mC, ∑ p ∈ range 6, ∑ q ∈ range 6, A (6 * c + p) (6 * d + q) * K' c p d q := …  -- left out, as it's much like another proof

theorem cone_id_q (f K : ℕ → ℝ) (G : ℕ → ℕ → ℕ → ℝ) (n v k : ℝ) (tr : ∑ p ∈ range 6, K (6 * p + p) = v * K 72) :
    ∑ p ∈ range 6, ∑ q ∈ range 6, ((f (6 * p + q) * K (6 * p + q) + f (36 + (6 * p + q)) * K (36 + (6 * p + q))) +
      (2 * G 1 q p * K (6 * p + q) + (G 1 q p - G 0 q p) * K (36 + (6 * p + q))) -
      (2 * G 1 p q * K (6 * q + p) + (G 1 p q - G 0 p q) * K (36 + (6 * q + p))) -
      (if p = q then n else 0) * K (6 * p + q) + dl p q * ((G 0 p q + 3 * G 1 p q) * K 72)) +
      (f 72 - k + v * n - ∑ p ∈ range 6, (G 0 p p + 3 * G 1 p p)) * K 72 =
    ∑ p ∈ range 6, ∑ q ∈ range 6, (f (6 * p + q) * K (6 * p + q) + f (36 + (6 * p + q)) * K (36 + (6 * p + q))) + (f 72 - k) * K 72 := …  -- left out, as it's much like another proof

theorem NF_nonneg_q (F : OccF) (h : Coneq.Facts) {v} (hv : v < 9) (X : ℕ → ℕ → ℝ)
    (hX : ∀ c, ∀ j < 8192, X c j = 0 ∨ bk1 j / 8 + bk1 j % 8 - 1 = v) : 0 ≤ NF_q v X := by
  have m6 (x : ℕ) : x % 6 < 6 := by omega
  have hG (t) : psd (mC * 6) (cG_q (ccl_q v) t) :=
    psd_congr (psd_gram _ (range (cgn_q (ccl_q v))) fun x r => cgs_q (ccl_q v) x * (cgd_q (ccl_q v) t x r - 128)) fun x _ y _ => by
      --> t x : ℕ;  x✝¹ : x < mC * 6;  y : ℕ;  x✝ : y < mC * 6
      --> ⊢ ∑ a ∈ range (cgn_q (ccl_q v)), cgs_q (ccl_q v) x * (↑(cgd_q (ccl_q v) t x a) - 128) * (cgs_q (ccl_q v) y * (↑(cgd_q (ccl_q v) t y a) - 128)) = cG_q (ccl_q v) t x y
      rw [cG_q]; simp only [Nat.cast_sum]; rw [← sum_sub_distrib, mul_sum]; /-> ⊢ … = ∑ i ∈ range (cgn_q (ccl_q v)), cgs_q (ccl_q v) x * cgs_q (ccl_q v) y * (↑(cgd_q (ccl_q v) t x i * cgd_q (ccl_q v) t y i + 16384) - ↑(128 * (cgd_q (ccl_q v) t x i + cgd_q (ccl_q v) t y i))) -/ exact sc fun r _ => by push_cast; /-> r : ℕ;  x✝ : r < cgn_q (ccl_q v)  ⊢ cgs_q (ccl_q v) x * (↑(cgd_q (ccl_q v) t x r) - 128) * (cgs_q (ccl_q v) y * (↑(cgd_q (ccl_q v) t y r) - 128)) = … * (↑(cgd_q (ccl_q v) t x r) * ↑(cgd_q (ccl_q v) t y r) + 16384 - 128 * (↑(cgd_q (ccl_q v) t x r) + ↑(cgd_q (ccl_q v) t y r))) -/ ring
  obtain ⟨hP, hM⟩ := h.2.1 _ (h.1 v hv).1
  --> hP : psd (mC * 6) fun x y => cD_q (ccl_q v) (x / 6) (x % 6) (y / 6) (y % 6) + cX_q (ccl_q v) (x / 6) (x % 6) (y / 6) (y % 6)
  --> hM : psd (mC * 6) fun x y => cD_q (ccl_q v) (x / 6) (x % 6) (y / 6) (y % 6) - cX_q (ccl_q v) (x / 6) (x % 6) (y / 6) (y % 6)
  let A (g s t x : ℕ) := op (x % 6 + 6 * t) g (sp_q (X (x / 6)) s)
  have P (e : ℝ) (he : e = 1 ∨ e = -1) {B} (hB : psd (mC * 6) B) :=
    pk6_q (fun c p d q => 2 * (KF_q (6 * p + q) (X c) (X d) - e * KF_q (36 + (6 * p + q)) (X c) (X d))) hB
      (PosKernel.sum (s := range 2) fun s _ => PosKernel.sum (s := range 2) fun t _ => pk_ip fun x => A 0 s t x + e • A 0 t s x)
      fun x y => by
        --> e : ℝ;  he : e = 1 ∨ e = -1;  B : ℕ → ℕ → ℝ;  hB : psd (mC * 6) B;  x y : ℕ
        --> ⊢ ∑ a ∈ range 2, ∑ a_1 ∈ range 2, ip (A 0 a a_1 x + e • A 0 a_1 a x) (A 0 a a_1 y + e • A 0 a_1 a y) = 2 * (KF_q (6 * (x % 6) + y % 6) (X (x / 6)) (X (y / 6)) - e * KF_q (36 + (6 * (x % 6) + y % 6)) (X (x / 6)) (X (y / 6)))
        simp only [KF_d_q F (m6 _) (m6 _), KF_x_q F (m6 _) (m6 _), ip_lin, ip_lin', s2, A]; rcases he with rfl | rfl <;> ring
  --> P : ∀ (e : ℝ), e = 1 ∨ e = -1 → ∀ {B : ℕ → ℕ → ℝ}, psd (mC * 6) B → 0 ≤ ∑ c ∈ range mC, ∑ d ∈ range mC, ∑ p ∈ range 6, ∑ q ∈ range 6, B (6 * c + p) (6 * d + q) * (2 * (KF_q (6 * p + q) (X c) (X d) - e * KF_q (36 + (6 * p + q)) (X c) (X d)))
  have h1 := P (-1) (.inr rfl) hP
  --> h1 : 0 ≤ ∑ c ∈ range mC, ∑ d ∈ range mC, ∑ p ∈ range 6, ∑ q ∈ range 6, (cD_q (ccl_q v) ((6 * c + p) / 6) ((6 * c + p) % 6) ((6 * d + q) / 6) ((6 * d + q) % 6) + cX_q (ccl_q v) ((6 * c + p) / 6) ((6 * c + p) % 6) ((6 * d + q) / 6) ((6 * d + q) % 6)) * (2 * (KF_q (6 * p + q) (X c) (X d) - -1 * KF_q (36 + (6 * p + q)) (X c) (X d)))
  have h2 := P 1 (.inl rfl) hM
  --> h2 : 0 ≤ ∑ c ∈ range mC, ∑ d ∈ range mC, ∑ p ∈ range 6, ∑ q ∈ range 6, (cD_q (ccl_q v) ((6 * c + p) / 6) ((6 * c + p) % 6) ((6 * d + q) / 6) ((6 * d + q) % 6) - cX_q (ccl_q v) ((6 * c + p) / 6) ((6 * c + p) % 6) ((6 * d + q) / 6) ((6 * d + q) % 6)) * (2 * (KF_q (6 * p + q) (X c) (X d) - 1 * KF_q (36 + (6 * p + q)) (X c) (X d)))
  have CC (s s' x y) {t t'} (ht : t < 2) (ht' : t' < 2) : ip (A 1 s t x) (A 1 s' t' y) =
      dl t t' * dl (x % 6) (y % 6) * ip (sp_q (X (x / 6)) s) (sp_q (X (y / 6)) s') -
      ip (op (y % 6 + 6 * t') 0 (sp_q (X (x / 6)) s)) (op (x % 6 + 6 * t) 0 (sp_q (X (y / 6)) s')) := by
    simp only [A]; rw [F.cc (by omega) (by omega)]; congr 2; unfold dl; split_ifs <;> first | omega | simp
  have d00 : dl 0 0 = 1 := if_pos rfl
  have d11 : dl 1 1 = 1 := if_pos rfl
  have d01 : dl 0 1 = 0 := if_neg (by omega)
  have d10 : dl 1 0 = 0 := if_neg (by omega)
  have h3 := pk6_q (fun c q d p => dl q p * KF_q 72 (X c) (X d) + KF_q (36 + (6 * p + q)) (X c) (X d)) (hG 0)
    (pk_ip fun x => A 1 0 0 x + (1:ℝ) • A 1 1 1 x) fun x y => by
      --> x y : ℕ
      --> ⊢ ip (A 1 0 0 x + 1 • A 1 1 1 x) (A 1 0 0 y + 1 • A 1 1 1 y) = dl (x % 6) (y % 6) * KF_q 72 (X (x / 6)) (X (y / 6)) + KF_q (36 + (6 * (y % 6) + x % 6)) (X (x / 6)) (X (y / 6))
      simp only [KF_id_q, KF_x_q F (m6 _) (m6 _), ip_lin, ip_lin', s2, CC, Nat.zero_lt_two, Nat.one_lt_two, d00, d01, d10, d11]; ring
  --> h3 : 0 ≤ ∑ c ∈ range mC, ∑ d ∈ range mC, ∑ p ∈ range 6, ∑ q ∈ range 6, cG_q (ccl_q v) 0 (6 * c + p) (6 * d + q) * (dl p q * KF_q 72 (X c) (X d) + KF_q (36 + (6 * q + p)) (X c) (X d))
  have h4 := pk6_q (fun c q d p => 3 * dl q p * KF_q 72 (X c) (X d) - 2 * KF_q (6 * p + q) (X c) (X d) - KF_q (36 + (6 * p + q)) (X c) (X d)) (hG 1)
    ((pk_ip fun x => A 1 0 0 x + (-1:ℝ) • A 1 1 1 x).add (((pk_ip (A 1 0 1)).add (pk_ip (A 1 1 0))).add ((pk_ip (A 1 0 1)).add (pk_ip (A 1 1 0))))) fun x y => by
      --> x y : ℕ
      --> ⊢ ip (A 1 0 0 x + -1 • A 1 1 1 x) (A 1 0 0 y + -1 • A 1 1 1 y) + (ip (A 1 0 1 x) (A 1 0 1 y) + ip (A 1 1 0 x) (A 1 1 0 y) + (ip (A 1 0 1 x) (A 1 0 1 y) + ip (A 1 1 0 x) (A 1 1 0 y))) = 3 * dl (x % 6) (y % 6) * KF_q 72 (X (x / 6)) (X (y / 6)) - 2 * KF_q (6 * (y % 6) + x % 6) (X (x / 6)) (X (y / 6)) - KF_q (36 + (6 * (y % 6) + x % 6)) (X (x / 6)) (X (y / 6))
      simp only [KF_id_q, KF_d_q F (m6 _) (m6 _), KF_x_q F (m6 _) (m6 _), ip_lin, ip_lin', s2, CC, Nat.zero_lt_two, Nat.one_lt_two, d00, d01, d10, d11]; ring
  --> h4 : 0 ≤ ∑ c ∈ range mC, ∑ d ∈ range mC, ∑ p ∈ range 6, ∑ q ∈ range 6, cG_q (ccl_q v) 1 (6 * c + p) (6 * d + q) * (3 * dl p q * KF_q 72 (X c) (X d) - 2 * KF_q (6 * q + p) (X c) (X d) - KF_q (36 + (6 * q + p)) (X c) (X d))
  have h5 := pk_trace (K' := fun c d => KF_q 72 (X c) (X d)) (h.2.2.1 v hv)
    (PosKernel.sum (s := range 2) fun s _ => pk_ip fun c => sp_q (X c) s) fun c _ d _ => (KF_id_q _ _).symm
  --> h5 : 0 ≤ ∑ i ∈ range mC, ∑ j ∈ range mC, ((cF_q (ccl_q v) 72 i j - if i = j then ↑(kap_q v i) / 16777216 else 0) + ↑v * cnu_q (ccl_q v) i j - ∑ p ∈ range 6, (cG_q (ccl_q v) 0 (6 * i + p) (6 * j + p) + 3 * cG_q (ccl_q v) 1 (6 * i + p) (6 * j + p))) * KF_q 72 (X i) (X j)
  have h6 := add_nonneg (add_nonneg (div_nonneg (add_nonneg h1 h2) zero_le_four) (add_nonneg h3 h4)) h5
  refine h6.trans_eq ?_
  simp only [← sum_add_distrib, sum_div]
  refine sc fun c hc => sc fun d hd => ?_
  --> c : ℕ;  hc : c < mC;  d : ℕ;  hd : d < mC  ⊢ (long)
  rw [sc (n := 73) fun L hL => by rw [F2r_eq_q h hv hc hd hL], s73_q]
  have tr := KF_trace_q F v (X c) (X d) (hX c)
  --> tr : ∑ p ∈ range 6, KF_q (6 * p + p) (X c) (X d) = ↑v * KF_q 72 (X c) (X d)  ⊢ (long)
  refine Eq.trans ?_ ((cone_id_q (fun L => cF_q (ccl_q v) L c d) (fun L => KF_q L (X c) (X d)) (fun t p q => cG_q (ccl_q v) t (6 * c + p) (6 * d + q))
    (cnu_q (ccl_q v) c d) v (if c = d then (kap_q v c : ℝ) / 16777216 else 0) tr).trans ?_) <;> refine congrArg₂ (· + ·) ?_ (by simp only [if_true]) <;> refine sc fun p hp => sc fun q hq => ?_
  --> p : ℕ;  hp : p < 6;  q : ℕ;  hq : q < 6  ⊢ (long)
  · simp only [dv' hp, md' hp, dv' hq, md' hq, cD_q, cX_q]; ring
  --> p : ℕ;  hp : p < 6;  q : ℕ;  hq : q < 6  ⊢ (long)
  · rw [if_neg (by clear * - hp hq; omega), if_neg (by clear * - hp hq; omega)]; /-> ⊢ cF_q (ccl_q v) (6 * p + q) c d * KF_q (6 * p + q) (X c) (X d) + cF_q (ccl_q v) (36 + (6 * p + q)) c d * KF_q (36 + (6 * p + q)) (X c) (X d) = (cF_q (ccl_q v) (6 * p + q) c d - 0) * KF_q (6 * p + q) (X c) (X d) + (cF_q (ccl_q v) (36 + (6 * p + q)) c d - 0) * KF_q (36 + (6 * p + q)) (X c) (X d) -/ ring
end Ry
end
end

-- Module Blkq
def Blkq.Facts : Prop :=
  (∀ «c» : ℕ, «c» < (Numerics.«mC») → ((0 : ℝ) < (Numerics.«mK_q» «c»))) ∧
  (∀ «i0» : ℕ, «i0» < (6 : ℕ) → (∀ «i1» : ℕ, «i1» < (4 : ℕ) → (∀ «i2» : ℕ, «i2» < (4 : ℕ) → (∀ «i3» : ℕ, «i3» < (2 : ℕ) → (∀ «o» : ℕ, «o» < (Numerics.«actv_q» (Numerics.«ix4» «i0» «i1» «i2» «i3»)) → … (the rest restates the numerics in Lean)
section
set_option maxHeartbeats 200000
set_option maxRecDepth 600
noncomputable section
namespace Ry
open Finset QM Numerics

theorem schur_q {ρ : Type} [DecidableEq ρ] (R : Finset ρ) (N : ρ → ρ → ℝ) (hs : ∀ r ∈ R, ∀ s ∈ R, N r s = N s r)
    (hp : ∀ z : ρ → ℝ, 0 ≤ ∑ r ∈ R, z r * ∑ s ∈ R, z s * N r s) (n0 n : ℕ) (er : ℕ → ρ) (her : ∀ e < n, er e ∈ R)
    (inj : ∀ e < n, ∀ f < n, er e = er f → e = f) (C : ℕ → ρ → ℝ) (hC : ∀ e < n, ∀ r ∈ R, C (n0 + e) r = N r (er e))
    (d w : ρ → ℝ) (hw : ∀ r ∈ R, (∃ e < n, er e = r) ∨ 1 ≤ w r ^ 2 * d r) (z : ρ → ℝ) (v : ℕ → ℝ)
    (hv : ∀ e, v (n0 + e) = z (er e)) (Z : ℕ → ℕ → ℝ) (th : ℕ → ℝ) (th0 : ∀ e < n0, th e = 1) :
    quad (n0 + n) (fun e f => if f < n0 then (if e < n0 then Z e f else 0) else
      (if e < n0 then 2 else th e * (2 - th f)) * C e (er (f - n0)) + if e = f then d (er (f - n0)) else 0) v -
      ∑ r ∈ R, (∑ e ∈ range (n0 + n), w r * C e r * (th e * v e)) ^ 2 ≤
    quad n0 Z v + 2 * ∑ r ∈ R, z r * (∑ a ∈ range n0, v a * C a r) + ∑ r ∈ R, z r * (∑ s ∈ R, z s * N r s) + ∑ r ∈ R, d r * z r ^ 2 := …  -- left out, as it's much like another proof

theorem round_sq_q {n : ℕ} {y c : ℕ → ℝ} {u : ℝ} (h : ∀ e < n, |y e - u * c e| ≤ u) (v : ℕ → ℝ) :
    (∑ e ∈ range n, y e * v e) ^ 2 ≤ 257 / 256 * u ^ 2 * (∑ e ∈ range n, c e * v e) ^ 2 + 257 * u ^ 2 * n * ∑ e ∈ range n, v e ^ 2 := …  -- left out, as it's much like another proof

def bil_q (n k : ℕ) (A : ℕ → ℕ → ℝ) (u w : ℕ → ℝ) : ℝ := ∑ i ∈ range n, u i * ∑ j ∈ range k, A i j * w j
theorem bil_self_q (n A u) : bil_q n n A u u = quad n A u := by simp only [bil_q, quad, mul_sum, mul_assoc]
theorem bil_left_q {n k l A} {u z : ℕ → ℝ} {U : ℕ → ℕ → ℝ} (h : ∀ i < n, ∑ g ∈ range l, z g * U g i = u i) (w) :
    bil_q n k A u w = ∑ g ∈ range l, z g * bil_q n k A (U g) w := by
  simp only [bil_q, mul_sum (s := range n)]; rw [sum_comm]
  exact sc fun i hi => by rw [← h i hi, sum_mul]; simp only [mul_assoc]
theorem bil_flip_q (n k A u w) : bil_q n k A u w = bil_q k n (fun i j => A j i) w u := by
  simp only [bil_q, mul_sum]; rw [sum_comm]; exact sc fun _ _ => sc fun _ _ => by ring
theorem bil_right_q {n k l A} {u z : ℕ → ℝ} {U : ℕ → ℕ → ℝ} (h : ∀ i < k, ∑ g ∈ range l, z g * U g i = u i) (w) :
    bil_q n k A w u = ∑ g ∈ range l, z g * bil_q n k A w (U g) := by
  rw [bil_flip_q, bil_left_q h]; exact sc fun g _ => by rw [bil_flip_q n k]
theorem bil_both_q {n l A} {u z w y : ℕ → ℝ} {U : ℕ → ℕ → ℝ} (h : ∀ i < n, ∑ g ∈ range l, z g * U g i = u i)
    (h' : ∀ i < n, ∑ g ∈ range l, y g * U g i = w i) :
    bil_q n n A u w = bil_q l l (fun g h => bil_q n n A (U g) (U h)) z y := by
  rw [bil_left_q h]; refine sc fun g _ => ?_
  rw [bil_right_q h']; simp only [mul_comm (y _)]
def Dm_q (b L j k : ℕ) : ℝ := ∑ t ∈ range 2, evd ps1 (dG (ls1 b j) L t) k
def Om_q (b x a k : ℕ) : ℝ := ∑ s ∈ range 2, ∑ t ∈ range 2, evd ps1 (oG (ls0 b a) x s t) k
def Kb_q (b L : ℕ) := bil_q (sz1 b) (sz1 b) (Dm_q b L)
def Ob_q (b x : ℕ) := bil_q (sz0 b) (sz1 b) (Om_q b x)

section
variable (F : OccF) {b : ℕ}
include F
theorem OccF.d'_q (hb : b < 64) {j L t} (hj : j < sz1 b) (hL : L < 73) (ht : t < 2) : Ok 8192 bk1 b (dG (ls1 b j) L t) := by
  have := F.d _ (F.p1.2 b hb j hj).1 L hL t ht; rwa [(F.p1.2 b hb j hj).2.1] at this
theorem OccF.o'_q (hb : b < 64) {j x s t} (hj : j < sz0 b) (hL : x < 222) (hs : s < 2) (ht : t < 2) : Ok 8192 bk1 b (oG (ls0 b j) x s t) := by
  have := F.o _ (F.p0.2 b hb j hj).1 x hL s hs t ht; rwa [(F.p0.2 b hb j hj).2.1] at this
theorem KF_blocks_q {L} (hL : L < 73) (X Y : ℕ → ℝ) :
    KF_q L X Y = ∑ b ∈ range 64, Kb_q b L (fun j => X (ls1 b j)) fun j => Y (ls1 b j) := by
  rw [KF_q, F.p1.all]; refine sc fun b hb => sc fun j hj => ?_
  simp only [Dm_q, sum_mul]; rw [sum_comm, sc fun t ht => F.p1.ev (F.d'_q hb hj hL ht) Y]
def ext1_q (b : ℕ) (u : ℕ → ℝ) (j : ℕ) : ℝ := if bk1 j = b then u (ps1 j) else 0
theorem Kb_eq_q (hb : b < 64) {L} (hL : L < 73) (u w : ℕ → ℝ) : Kb_q b L u w = KF_q L (ext1_q b u) (ext1_q b w) := by
  rw [KF_blocks_q F hL, sum_eq_single_of_mem b (mem_range.2 hb)]
  · refine sc fun j hj => ?_
    simp only [ext1_q, F.p1.2 b hb j hj, if_true]; congr 1
    exact sc fun j hj => by simp only [F.p1.2 b hb j hj, if_true]
  · exact fun c hc ne_q => sz fun j hj => by simp [ext1_q, F.p1.2 c (mem_range.1 hc) j hj, ne_q]
end

def Qi_q (i : ℕ) (x0 : ℕ → ℝ) (x : ℕ → ℕ → ℝ) : ℝ :=
  quad (sz0 (i % 64)) (Zm_q i) x0 + 2 * ∑ c ∈ range mC, ∑ y ∈ range 222, mSr_q (abk_q i) c y * Ob_q (i % 64) y x0 (x c) +
    ∑ c ∈ range mC, ∑ d ∈ range mC, ∑ L ∈ range 73, F2r_q (lev_q i) L c d * Kb_q (i % 64) L (x c) (x d) +
    ∑ c ∈ range mC, (quad (sz1 (i % 64)) (YP_q i) (x c) + kk_q i c * ∑ j ∈ range (sz1 (i % 64)), x c j ^ 2)

theorem Ur_zero_q {k} (h : mU_q k = 16500) : Ur_q k = 0 := by simp [Ur_q, h]
theorem rUU_eq_q (k l n) : rUU_q k l n = ∑ j ∈ range n, Ur_q (k + j) * Ur_q (l + j) :=
  ssum (by rw [rUU_q]; simp) (fun n => by rw [rUU_q]; by_cases h : mU_q (k + n) = 16500 <;> simp [h, Ur_zero_q]) n
theorem rUY_eq_q (k l n) : rUY_q k l n = ∑ j ∈ range n, Ur_q (k + j) * YPt_q (l + j) :=
  ssum (by rw [rUY_q]; simp) (fun n => by rw [rUY_q]; by_cases h : mU_q (k + n) = 16500 <;> simp [h, Ur_zero_q]) n
theorem rUYU_eq_q (k l n) : rUYU_q k l n = ∑ j ∈ range n, Ur_q (k + j) * UYt_q (l + j) :=
  ssum (by rw [rUYU_q]; simp) (fun n => by rw [rUYU_q]; by_cases h : mU_q (k + n) = 16500 <;> simp [h, Ur_zero_q]) n
def UU_q (i g j : ℕ) : ℝ := Ur_q (ro_q 0 i g + j)

section
def blk1_q (h : Blkq.Facts) (i : ℕ) (hi : i < 192) := ix4_eq i ▸ h.2.1 (i / 32) (by omega) (i / 8 % 4) (by omega) (i / 2 % 4) (by omega) (i % 2) (by omega)
def blk2_q (h : Blkq.Facts) (i : ℕ) (hi : i < 192) := ix4_eq i ▸ h.2.2.1 (i / 32) (by omega) (i / 8 % 4) (by omega) (i / 2 % 4) (by omega) (i % 2) (by omega)
theorem Opk_q {k} (h : Obad_q k = 0) : Pkd 111 (fun w => OtP_q (111 * k + w)) (Ot_q k) :=
  pkd _ (by rw [Obad_q] at h; exact h) fun w hw => by rw [OtP_q, dv' hw, md' hw, OtW_q, Ot_q, Ot_q, Ork_q, Ora_q]
theorem Osum_eq_q (k) : Osum_q k = ∑ x ∈ range 222, Ot_q k x := by
  rw [Osum_q]; split_ifs with h
  --> h : Obad_q k = 0  ⊢ ∑ w ∈ range 111, psum (OtP_q (111 * k + w)) = ∑ x ∈ range 222, Ot_q k x
  exacts [pksum (Opk_q h), rfl]
theorem OS_eq_q (k v c) : OS_q k v c = ∑ x ∈ range 222, Ot_q k x * mS_q v c x := by
  rw [OS_q]; split_ifs with h z
  --> h : Obad_q k = 0 ∧ Sbad_q (2 * c + v) = 0 ∧ v < 2;  z : Onz_q k = 0
  --> ⊢ 66000 * Ssum_q v c = ∑ x ∈ range 222, Ot_q k x * mS_q v c x
  · rw [Onz_q] at z; rw [Ssum_q]; /-> z : (∑ w ∈ range 111, if OtP_q (111 * k + w) = 283467841602000 then 0 else 1) = 0  ⊢ 66000 * ∑ x ∈ range 222, mS_q v c x = ∑ x ∈ range 222, Ot_q k x * mS_q v c x -/ exact (pkzero (Opk_q h.1) z 66000 (by norm_num) (mS_q v c)).symm
  --> h : Obad_q k = 0 ∧ Sbad_q (2 * c + v) = 0 ∧ v < 2;  z : ¬Onz_q k = 0
  --> ⊢ Odot_q (111 * k) (111 * (2 * c + v)) = ∑ x ∈ range 222, Ot_q k x * mS_q v c x
  · rw [Odot_q]; rw [Sbad_q] at h
    --> h : Obad_q k = 0 ∧ (∑ w ∈ range 111, if mSP_q (111 * (2 * c + v) + w) = 0 then 1 else 0) = 0 ∧ v < 2
    --> ⊢ ∑ w ∈ range 111, pdot (OtP_q (111 * k + w)) (mSP_q (111 * (2 * c + v) + w)) = …
    exact pkdot (Opk_q h.1) (pkd (mS_q v c) h.2.1 fun w hw => by rw [mSP_q, dv' hw, md' hw, dv' h.2.2, md' h.2.2])
  --> h : ¬(Obad_q k = 0 ∧ Sbad_q (2 * c + v) = 0 ∧ v < 2)
  --> ⊢ ∑ x ∈ range 222, Ot_q k x * mS_q v c x = ∑ x ∈ range 222, Ot_q k x * mS_q v c x
  · rfl
theorem DF_eq_q (k v d c) : DF_q k v d c = ∑ L ∈ range 73, Dt_q k L * F2_q v d c L := by
  rw [DF_q]; split_ifs with h
  --> h : Dbad_q k = 0 ∧ Fbad_q (mC * (9 * d + v) + c) = 0 ∧ v < 9 ∧ c < mC
  --> ⊢ Ddot_q (36 * k) (36 * (mC * (9 * d + v) + c)) + Dt_q k 72 * F2_q v d c 72 = …
  · obtain ⟨a, b, hv, hc⟩ := h
    --> a : Dbad_q k = 0;  b : Fbad_q (mC * (9 * d + v) + c) = 0;  hv : v < 9;  hc : c < mC
    rw [Dbad_q] at a; rw [Fbad_q] at b
    --> a : (∑ w ∈ range 36, if DtP_q (36 * k + w) = 0 then 1 else 0) = 0
    --> b : (∑ w ∈ range 36, if F2P_q (36 * (mC * (9 * d + v) + c) + w) = 0 then 1 else 0) = 0
    rw [Ddot_q, sum_range_succ _ 72, pkdot (pkd (Dt_q k) a fun w hw => by rw [DtP_q, dv' hw, md' hw])
      (pkd (F2_q v d c) b fun w hw => by rw [F2P_q, dv' hw, md' hw, F2f_q, F2f_q, dv' hc, md' hc, dv' hv, md' hv])]
  --> h : ¬(Dbad_q k = 0 ∧ Fbad_q (mC * (9 * d + v) + c) = 0 ∧ v < 9 ∧ c < mC)
  --> ⊢ ∑ L ∈ range 73, Dt_q k L * F2_q v d c L = ∑ L ∈ range 73, Dt_q k L * F2_q v d c L
  · rfl
theorem Cpk_q (z n) : Pkd n (fun w => CtP_q (z + w)) (Cun_q z) := fun w _ => by
  --> ⊢ (fun w => CtP_q (z + w)) w % 4294967296 = Cun_q z (2 * w) ∧ (fun w => CtP_q (z + w)) w / 4294967296 = Cun_q z (2 * w + 1)
  rw [Cun_q, Cun_q, unpak, unpak, if_pos (by omega), if_neg (by omega), show 2 * w / 2 = w by omega, show (2 * w + 1) / 2 = w by omega]; /-> ⊢ … = CtP_q (z + w) % 4294967296 ∧ … = CtP_q (z + w) / 4294967296 -/ exact ⟨rfl, rfl⟩
theorem Cdot_eq_q (y z n) : Cdot_q (Cseg_q y n) (Cseg_q z n) y z n = ∑ c ∈ range (2 * n), Cun_q y c * Cun_q z c := by
  have a (z : ℕ) : Cseg_q z n / 2 = ∑ c ∈ range (2 * n), Cun_q z c := by
    rw [Cseg_q, pksum (Cpk_q z n)]; /-> ⊢ (2 * ∑ x ∈ range (2 * n), Cun_q z x + if (∑ w ∈ range n, if CtP_q (z + w) = 36028797027352576 then 0 else 1) = 0 then 0 else 1) / 2 = ∑ c ∈ range (2 * n), Cun_q z c -/ exact dv' (by split <;> norm_num) _
  have b (z : ℕ) (h : Cseg_q z n % 2 = 0) (f : ℕ → ℕ) : ∑ c ∈ range (2 * n), Cun_q z c * f c = 8388608 * ∑ c ∈ range (2 * n), f c := by
    refine pkzero (Z := 36028797027352576) (Cpk_q z n) ?_ _ (by norm_num) f
    --> ⊢ (∑ w ∈ range n, if CtP_q (z + w) = 36028797027352576 then 0 else 1) = 0
    by_contra c; rw [Cseg_q, if_neg c] at h; /-> h : (2 * ∑ w ∈ range n, psum (CtP_q (z + w)) + 1) % 2 = 0;  c : ¬(∑ w ∈ range n, if CtP_q (z + w) = 36028797027352576 then 0 else 1) = 0  ⊢ False -/ omega
  rw [Cdot_q]; split_ifs with h g
  --> h : Cseg_q y n % 2 = 0  ⊢ 8388608 * (Cseg_q z n / 2) = ∑ c ∈ range (2 * n), Cun_q y c * Cun_q z c
  · rw [a, b y h]
  --> h : ¬Cseg_q y n % 2 = 0;  g : Cseg_q z n % 2 = 0
  --> ⊢ 8388608 * (Cseg_q y n / 2) = ∑ c ∈ range (2 * n), Cun_q y c * Cun_q z c
  · rw [a, ← b z g]; /-> ⊢ ∑ c ∈ range (2 * n), Cun_q z c * Cun_q y c = ∑ c ∈ range (2 * n), Cun_q y c * Cun_q z c -/ simp only [mul_comm]
  --> h : ¬Cseg_q y n % 2 = 0;  g : ¬Cseg_q z n % 2 = 0
  --> ⊢ ∑ w ∈ range n, pdot (CtP_q (y + w)) (CtP_q (z + w)) = ∑ c ∈ range (2 * n), Cun_q y c * Cun_q z c
  · exact pkdot (Cpk_q y n) (Cpk_q z n)
theorem Crow_eq_q (h : Blkq.Facts) (k l) : Crow_q k l = ∑ c ∈ range mC, Ct_q k c * Ct_q l c := by
  have e (z c : ℕ) : Cun_q z (2 * hA + c) = Cun_q (z + hA) c := by rw [Cun_q, Cun_q, Nat.mul_add_div two_pos, Nat.mul_add_mod, add_assoc]
  rw [Crow_q, CsA_q, CsA_q, CsB_q, CsB_q, Cdot_eq_q, Cdot_eq_q, h.2.2.2.1, sum_range_add]; /-> ⊢ ∑ c ∈ range (2 * hA), Cun_q ((hA + hB) * k) c * Cun_q ((hA + hB) * l) c + ∑ c ∈ range (2 * hB), Cun_q ((hA + hB) * k + hA) c * Cun_q ((hA + hB) * l + hA) c = ∑ x ∈ range (2 * hA), Ct_q k x * Ct_q l x + ∑ x ∈ range (2 * hB), Ct_q k (2 * hA + x) * Ct_q l (2 * hA + x) -/ simp only [Ct_q, e]
variable (F : OccF) (h : Blkq.Facts) {i : ℕ} (hi : i < 192) (ha : actv_q i = 1)
include h hi ha
theorem dec_q (t : ℕ) (ht : t < 4) {a g} (h1 : a < rcn_q t i) (hg : g < sz1 (i % 64)) :
    dI_q t (ro_q t i a + g) = i ∧ dA_q t (ro_q t i a + g) = a ∧ dB_q t (ro_q t i a + g) = g := by
  have e := (blk1_q h i hi 0 (by omega)).2.2.2.1 t ht a h1 g hg
  --> e : dI_q t (ro_q t i a + g) = i
  rw [dA_q, dB_q, e, ro_q, add_assoc, Nat.add_sub_cancel_left, dv' hg, md' hg]; simp
theorem Ct_near_q {e g c} (he : e < ne_q i) (hg : g < sz1 (i % 64)) (hc : c < mC) :
    |wt_q i g c * Cm_q i e g c - un_q i * (Ct_q (ro_q 3 i e + g) c - 8388608)| ≤ un_q i := by
  obtain ⟨-, hu, -, -, -, -, h1, -⟩ := blk1_q h i hi 0 (by omega)
  --> hu : 0 < un_q i;  h1 : ∀ e < ne_q i, ∀ g < sz1 (i % 64), ∀ c < mC, 0 < Ct_q (ro_q 3 i e + g) c
  have h1 := h1 e he g hg c hc
  --> h1 : 0 < Ct_q (ro_q 3 i e + g) c
  have d := dec_q h hi ha 3 (by omega) (a := e) he hg
  --> d : dI_q 3 (ro_q 3 i e + g) = i ∧ dA_q 3 (ro_q 3 i e + g) = e ∧ dB_q 3 (ro_q 3 i e + g) = g
  have ce : Ct_q (ro_q 3 i e + g) c = CtF_q i e g c := by
    have hw : c / 2 < hA + hB := by have := h.2.2.2.1; omega
    rw [Ct_q, Cun_q, CtP_q, dv' hw, md' hw, CtV_q, Cre_q, Crg_q, d.1, d.2.1, d.2.2, CtW_q, unpak] at h1 ⊢
    --> h1 : 0 < if c % 2 = 0 then pak (CtF_q i e g (2 * (c / 2))) (CtF_q i e g (2 * (c / 2) + 1)) % 4294967296 else pak (CtF_q i e g (2 * (c / 2))) (CtF_q i e g (2 * (c / 2) + 1)) / 4294967296
    --> ⊢ (if c % 2 = 0 then pak (CtF_q i e g (2 * (c / 2))) (CtF_q i e g (2 * (c / 2) + 1)) % 4294967296 else pak (CtF_q i e g (2 * (c / 2))) (CtF_q i e g (2 * (c / 2) + 1)) / 4294967296) = CtF_q i e g c
    have p := pak_ne (a := CtF_q i e g (2 * (c / 2))) (b := CtF_q i e g (2 * (c / 2) + 1)) fun z => by
      --> z : pak (CtF_q i e g (2 * (c / 2))) (CtF_q i e g (2 * (c / 2) + 1)) = 0  ⊢ False
      rw [z, Nat.zero_mod, Nat.zero_div, ite_self] at h1; exact lt_irrefl _ h1
    --> p : pak (CtF_q i e g (2 * (c / 2))) (CtF_q i e g (2 * (c / 2) + 1)) % 4294967296 = CtF_q i e g (2 * (c / 2)) ∧ pak (CtF_q i e g (2 * (c / 2))) (CtF_q i e g (2 * (c / 2) + 1)) / 4294967296 = CtF_q i e g (2 * (c / 2) + 1)
    rw [p.1, p.2]; clear p h1; /-> h1 : ∀ e < ne_q i, ∀ g < sz1 (i % 64), ∀ c < mC, 0 < Ct_q (ro_q 3 i e + g) c  ⊢ (if c % 2 = 0 then CtF_q i e g (2 * (c / 2)) else CtF_q i e g (2 * (c / 2) + 1)) = CtF_q i e g c -/ split <;> exact congrArg _ (by omega)
  rw [ce, CtF_q] at h1 ⊢; clear ce
  --> h1 : 0 < (CP_q i e g c + 8388608 * dvs_q i g c - CQ_q i e g c) / dvs_q i g c
  --> ⊢ |wt_q i g c * Cm_q i e g c - un_q i * (↑((CP_q i e g c + 8388608 * dvs_q i g c - CQ_q i e g c) / dvs_q i g c) - 8388608)| ≤ un_q i
  rw [wt_q, Cm_q]
  --> ⊢ |un_q i * 4503599627370496 / ↑(dvs_q i g c) * ((↑(CP_q i e g c) - ↑(CQ_q i e g c)) / 4503599627370496) - …| ≤ un_q i
  generalize CP_q i e g c = P at *; generalize CQ_q i e g c = Q at *; generalize dvs_q i g c = D at *
  --> P Q D : ℕ;  h1 : 0 < (P + 8388608 * D - Q) / D
  --> ⊢ |un_q i * 4503599627370496 / ↑D * ((↑P - ↑Q) / 4503599627370496) - un_q i * (↑((P + 8388608 * D - Q) / D) - 8388608)| ≤ un_q i
  obtain ⟨hD, h2⟩ := Nat.div_pos_iff.1 h1
  --> hD : 0 < D;  h2 : D ≤ P + 8388608 * D - Q
  have h3 := csub (hD.trans_le h2)
  --> h3 : ↑(P + 8388608 * D - Q) = ↑(P + 8388608 * D) - ↑Q
  generalize P + 8388608 * D - Q = n at *
  --> n : ℕ;  h1 : 0 < n / D;  h2 : D ≤ n;  h3 : ↑n = ↑(P + 8388608 * D) - ↑Q
  --> ⊢ |un_q i * 4503599627370496 / ↑D * ((↑P - ↑Q) / 4503599627370496) - un_q i * (↑(n / D) - 8388608)| ≤ un_q i
  have h4 : (D : ℝ) * (n / D : ℕ) + (n % D : ℕ) = n := by exact_mod_cast Nat.div_add_mod n D
  have h5 : ((n % D : ℕ) : ℝ) ≤ D := by exact_mod_cast (Nat.mod_lt n hD).le
  have hD : (0:ℝ) < D := by exact_mod_cast hD
  push_cast at h3
  --> h3 : ↑n = ↑P + 8388608 * ↑D - ↑Q
  rw [show (P : ℝ) - Q = D * (n / D : ℕ) + (n % D : ℕ) - 8388608 * D by linarith]
  --> ⊢ |un_q i * 4503599627370496 / ↑D * ((↑D * ↑(n / D) + ↑(n % D) - 8388608 * ↑D) / 4503599627370496) - un_q i * (↑(n / D) - 8388608)| ≤ un_q i
  calc _ = |un_q i * ((n % D : ℕ) / D)| := by congr 1; field_simp; ring
    _ ≤ _ := by rw [abs_of_nonneg (by positivity)]; /-> ⊢ un_q i * (↑(n % D) / ↑D) ≤ un_q i -/ exact mul_le_of_le_one_right hu.le ((div_le_one hD).2 h5)
omit hi in
theorem CG_eq_q {e f} (he : e < ne_q i) (hf : f < ne_q i) : CG_q i e f = ∑ r ∈ range (sz1 (i % 64)) ×ˢ range mC,
    (Ct_q (ro_q 3 i e + r.1) r.2 - 8388608 : ℝ) * (Ct_q (ro_q 3 i f + r.1) r.2 - 8388608) := by
  simp only [CG_q, Csum_q, Crs_q, Crows_q, Crow_eq_q h, ha, he, hf, and_self, if_true, sum_product, sdot, Nat.cast_sum, sum_sub_distrib, sum_add_distrib,
    ← mul_sum, sum_const, card_range, nsmul_eq_mul, Nat.cast_mul]
  ring
include F
theorem evN_eq_q {g s} (hg : g < sz1 (i % 64)) (o : Ok 8192 bk1 (i % 64) s) :
    (evN_q (ro_q 0 i g) s : ℝ) = 16500 + 16384 * ∑ j ∈ range (sz1 (i % 64)), evd ps1 s j * UU_q i g j := by
  rw [← F.p1.ev' o, evN_q, sgn_def, UU_q, Ur_q]
  --> ⊢ ↑(if s % 3 = 0 then mU_q (ro_q 0 i g + ps1 (s / 3)) else if s % 3 = 1 then 33000 - mU_q (ro_q 0 i g + ps1 (s / 3)) else 16500) = 16500 + 16384 * ((if s % 3 = 0 then 1 else if s % 3 = 1 then -1 else 0) * ((↑(mU_q (ro_q 0 i g + ps1 (s / 3))) - 16500) / 16384))
  rcases o with o | ⟨o, e⟩
  --> o : s % 3 = 2
  · simp [o]
  --> o : s / 3 < 8192;  e : bk1 (s / 3) = i % 64
  have := (blk1_q h i hi 0 (by omega)).2.2.2.2.1 g hg _ (e ▸ (F.p1.1 _ o).2.1)
  --> this : mU_q (ro_q 0 i g + ps1 (s / 3)) ≤ 33000
  split_ifs <;> push_cast [this] <;> ring
theorem Dt_eq_q {g k L} (hg : g < sz1 (i % 64)) (hk : k < nlow_q i) (hL : L < 73) :
    (Dt_q (ro_q 1 i k + g) L : ℝ) - 553648128 = 268435456 * Kb_q (i % 64) L (UU_q i g) (UU_q i k) := by
  obtain ⟨-, -, hl, -, -, h1, -⟩ := blk1_q h i hi 0 (by omega)
  --> hl : nlow_q i ≤ sz1 (i % 64)
  --> h1 : ∀ h < nlow_q i, ∀ g < sz1 (i % 64), ∀ L < 73, 0 < Dt_q (ro_q 1 i h + g) L
  have h1 := h1 k hk g hg L hL
  --> h1 : 0 < Dt_q (ro_q 1 i k + g) L
  have d := dec_q h hi ha 1 (by omega) (a := k) hk hg
  --> d : dI_q 1 (ro_q 1 i k + g) = i ∧ dA_q 1 (ro_q 1 i k + g) = k ∧ dB_q 1 (ro_q 1 i k + g) = g
  rw [Dt_q, d.1, d.2.1, d.2.2, DtF_q, Usm_q, Dsm_q, if_pos ⟨ha, hg⟩, if_pos hk, ← sum_add_distrib] at h1 ⊢
  --> h1 : 0 < ∑ j ∈ range (sz1 (i % 64)), (mU_q (ro_q 0 i g + j) * Du_q L (ro_q 1 i k + j) + 544500000) + 553648128 - ∑ x ∈ range (sz1 (i % 64)), (33000 * mU_q (ro_q 0 i g + x) + 16500 * Du_q L (ro_q 1 i k + x))
  --> ⊢ ↑(∑ j ∈ range (sz1 (i % 64)), (mU_q (ro_q 0 i g + j) * Du_q L (ro_q 1 i k + j) + 544500000) + 553648128 - ∑ x ∈ range (sz1 (i % 64)), (33000 * mU_q (ro_q 0 i g + x) + 16500 * Du_q L (ro_q 1 i k + x))) - 553648128 = …
  rw [csub h1, Nat.cast_add, Nat.cast_ofNat, add_sub_right_comm, add_sub_cancel_right, Nat.cast_sum, Nat.cast_sum, ← sum_sub_distrib, Kb_q, bil_q, mul_sum]
  --> ⊢ ∑ x ∈ range (sz1 (i % 64)), (↑(mU_q (ro_q 0 i g + x) * Du_q L (ro_q 1 i k + x) + 544500000) - ↑…) = ∑ i_1 ∈ range (sz1 (i % 64)), 268435456 * (UU_q i g i_1 * ∑ j ∈ range (sz1 (i % 64)), Dm_q (i % 64) L i_1 j * UU_q i k j)
  refine sc fun j hj => ?_
  --> j : ℕ;  hj : j < sz1 (i % 64)
  --> ⊢ ↑(mU_q (ro_q 0 i g + j) * Du_q L (ro_q 1 i k + j) + 544500000) - ↑(33000 * mU_q (ro_q 0 i g + j) + 16500 * Du_q L (ro_q 1 i k + j)) = 268435456 * (UU_q i g j * ∑ j_1 ∈ range (sz1 (i % 64)), Dm_q (i % 64) L j j_1 * UU_q i k j_1)
  have d := dec_q h hi ha 1 (by omega) (a := k) hk hj
  --> d : dI_q 1 (ro_q 1 i k + j) = i ∧ dA_q 1 (ro_q 1 i k + j) = k ∧ dB_q 1 (ro_q 1 i k + j) = j
  have e (t) (ht : t < 2) := evN_eq_q F h hi ha (hk.trans_le hl) (F.d'_q (by omega) hj hL ht)
  --> e : ∀ t < 2, ↑(evN_q (ro_q 0 i k) (dG (ls1 (i % 64) j) L t)) = 16500 + 16384 * ∑ j_1 ∈ range (sz1 (i % 64)), evd ps1 (dG (ls1 (i % 64) j) L t) j_1 * UU_q i k j_1
  simp only [Du_q, d.1, d.2.1, d.2.2, Dm_q, s2, add_mul, sum_add_distrib]; push_cast
  rw [e 0 (by omega), e 1 (by omega), UU_q, Ur_q]; ring
theorem Cm_low_q {e g c} (he : e < sz0 (i % 64)) (hg : g < sz1 (i % 64)) :
    Cm_q i e g c = ∑ x ∈ range 222, mSr_q (abk_q i) c x * ∑ j ∈ range (sz1 (i % 64)), Om_q (i % 64) x e j * UU_q i g j := by
  trans (∑ x ∈ range 222, (Ot_q (ro_q 2 i e + g) x - 66000 : ℝ) * (mS_q (abk_q i) c x - 16777216)) / 137438953472
  --> ⊢ Cm_q i e g c = (∑ x ∈ range 222, (↑(Ot_q (ro_q 2 i e + g) x) - 66000) * (↑(mS_q (abk_q i) c x) - 16777216)) / 137438953472
  · rw [Cm_q, CP_q, CQ_q, if_pos he, if_pos he, CP0_q, OS_eq_q, Osum_eq_q, Ssum_q, sdot, Nat.cast_mul, Nat.cast_add, Nat.cast_mul (_ + _), Nat.cast_add]; push_cast; ring
  --> ⊢ (∑ x ∈ range 222, (↑(Ot_q (ro_q 2 i e + g) x) - 66000) * (↑(mS_q (abk_q i) c x) - 16777216)) / 137438953472 = …
  rw [sum_div]; refine sc fun x hx => ?_
  --> x : ℕ;  hx : x < 222  ⊢ … / 137438953472 = …
  have d := dec_q h hi ha 2 (by omega) (a := e) he hg
  --> d : dI_q 2 (ro_q 2 i e + g) = i ∧ dA_q 2 (ro_q 2 i e + g) = e ∧ dB_q 2 (ro_q 2 i e + g) = g
  have q (s t) (hs : s < 2) (ht : t < 2) := evN_eq_q F h hi ha hg (F.o'_q (by omega) he hx hs ht)
  --> q : ∀ (s t : ℕ), s < 2 → t < 2 → ↑(evN_q (ro_q 0 i g) (oG (ls0 (i % 64) e) x s t)) = 16500 + 16384 * ∑ j ∈ range (sz1 (i % 64)), evd ps1 (oG (ls0 (i % 64) e) x s t) j * UU_q i g j
  simp only [Ot_q, OtF_q, d.1, d.2.1, d.2.2, Om_q, s2, add_mul, sum_add_distrib, mSr_q]; push_cast
  simp only [q, Nat.zero_lt_two, Nat.one_lt_two]; ring
theorem Cm_high_q {e g c} (he : eg_q i e < nlow_q i) (hg : g < sz1 (i % 64)) :
    Cm_q i (sz0 (i % 64) + e) g c = ∑ L ∈ range 73, F2r_q (lev_q i) L c (ec_q i e) * Kb_q (i % 64) L (UU_q i g) (UU_q i (eg_q i e)) := by
  trans (∑ L ∈ range 73, (Dt_q (ro_q 1 i (eg_q i e) + g) L - 553648128 : ℝ) * (F2_q (lev_q i) (ec_q i e) c L - 134217728)) / 4503599627370496
  --> ⊢ Cm_q i (sz0 (i % 64) + e) g c = (∑ L ∈ range 73, (↑(Dt_q (ro_q 1 i (eg_q i e) + g) L) - 553648128) * (↑(F2_q (lev_q i) (ec_q i e) c L) - 134217728)) / 4503599627370496
  · rw [Cm_q, CP_q, CQ_q, if_neg (by omega), if_neg (by omega), CP1_q, DF_eq_q, Dsum_q, Fsum_q, sdot, Nat.add_sub_cancel_left, Nat.cast_add, Nat.cast_add]; push_cast; ring
  --> ⊢ (∑ L ∈ range 73, (↑(Dt_q (ro_q 1 i (eg_q i e) + g) L) - 553648128) * (↑(F2_q (lev_q i) (ec_q i e) c L) - 134217728)) / 4503599627370496 = …
  rw [sum_div]; /-> ⊢ ∑ i_1 ∈ range 73, (↑(Dt_q (ro_q 1 i (eg_q i e) + g) i_1) - 553648128) * (↑(F2_q (lev_q i) (ec_q i e) c i_1) - 134217728) / 4503599627370496 = … -/ exact sc fun L hL => by rw [Dt_eq_q F h hi ha hg he hL, F2r_q]; /-> L : ℕ;  hL : L < 73  ⊢ 268435456 * … * (↑(F2_q (lev_q i) (ec_q i e) c L) - 134217728) / 4503599627370496 = (↑(F2_q (lev_q i) (ec_q i e) c L) - 134217728) / 16777216 * Kb_q (i % 64) L (UU_q i g) (UU_q i (eg_q i e)) -/ ring

theorem block_q (hc : Coneq.Facts) : ∃ V : ℕ → ℕ → ℝ, ∀ (x0 : ℕ → ℝ) (x : ℕ → ℕ → ℝ), (∀ k < abk_q i * 99,
    ∑ a ∈ range (sz0 (i % 64)), zz_q k a * x0 a + ∑ e ∈ range (nE_q i), zz_q k (sz0 (i % 64) + e) *
      ∑ j ∈ range (sz1 (i % 64)), x (ec_q i e) j * V j (eg_q i e) = 0) → 0 ≤ Qi_q i x0 x := by
  obtain ⟨hv, hu, hl, -, -, -, -, hE, hw, -, hUU, hY⟩ := blk1_q h i hi 0 (by omega)
  --> hv : lev_q i < 9;  hu : 0 < un_q i;  hl : nlow_q i ≤ sz1 (i % 64)
  --> hE : ∀ e < nE_q i, eg_q i e < nlow_q i ∧ ec_q i e < mC ∧ ∀ f < nE_q i, eg_q i e ≠ eg_q i f ∨ ec_q i e ≠ ec_q i f ∨ e = f
  --> hw : ∀ g < sz1 (i % 64), ∀ c < mC, isE_q i g c ≠ 0 ∨ 1 ≤ wt_q i g c ^ 2 * dd_q i g c
  --> hUU : psd (sz1 (i % 64)) fun g h => rUU_q (ro_q 0 i g) (ro_q 0 i h) (sz1 (i % 64)) - if g = h then 1 else 0
  --> hY : psd (sz1 (i % 64)) fun g h => rUYU_q (ro_q 0 i g) (ro_q 0 i h) (sz1 (i % 64)) - if g = h then yv_q i g else 0
  have hb : i % 64 < 64 := by omega
  have nrm {z u : ℕ → ℝ} (e : ∀ j < sz1 (i % 64), ∑ g ∈ range (sz1 (i % 64)), z g * UU_q i g j = u j) :
      ∑ g ∈ range (sz1 (i % 64)), z g ^ 2 ≤ ∑ j ∈ range (sz1 (i % 64)), u j ^ 2 := by
    have := quad_le hUU z
    --> this : quad (sz1 (i % 64)) (fun i j => if i = j then 1 else 0) z ≤ quad (sz1 (i % 64)) (fun i_1 j => rUU_q (ro_q 0 i i_1) (ro_q 0 i j) (sz1 (i % 64))) z
    simp only [rUU_eq_q] at this
    --> this : … ≤ quad (sz1 (i % 64)) (fun i_1 j => ∑ j_1 ∈ range (sz1 (i % 64)), Ur_q (ro_q 0 i i_1 + j_1) * Ur_q (ro_q 0 i j + j_1)) z
    rw [quad_diagonal (fun _ => 1), quad_gram _ _ fun j g => Ur_q (ro_q 0 i g + j)] at this
    --> this : ∑ i ∈ range (sz1 (i % 64)), 1 * z i ^ 2 ≤ ∑ k ∈ range (sz1 (i % 64)), (∑ i_1 ∈ range (sz1 (i % 64)), Ur_q (ro_q 0 i i_1 + k) * z i_1) ^ 2
    simp only [one_mul] at this
    --> this : ∑ x ∈ range (sz1 (i % 64)), z x ^ 2 ≤ …
    exact this.trans_eq (sc fun j hj => by rw [← e j hj]; /-> j : ℕ;  hj : j < sz1 (i % 64)  ⊢ (∑ i_1 ∈ range (sz1 (i % 64)), Ur_q (ro_q 0 i i_1 + j) * z i_1) ^ 2 = (∑ g ∈ range (sz1 (i % 64)), z g * UU_q i g j) ^ 2 -/ simp only [UU_q, mul_comm])
  obtain ⟨V, hV⟩ := onto (n := sz1 (i % 64)) (UU_q i) fun z hz g hg => by
    --> z : ℕ → ℝ;  hz : ∀ j < sz1 (i % 64), ∑ g ∈ range (sz1 (i % 64)), z g * UU_q i g j = 0;  g : ℕ
    --> hg : g < sz1 (i % 64)  ⊢ z g = 0
    have := (single_le_sum (f := fun g => z g ^ 2) (fun _ _ => sq_nonneg _) (mem_range.2 hg)).trans (nrm (u := fun _ => 0) hz)
    --> this : z g ^ 2 ≤ ∑ j ∈ range (sz1 (i % 64)), 0 ^ 2
    simpa using this
  --> V : ℕ → ℕ → ℝ
  --> hV : ∀ (x : ℕ → ℝ), ∀ j < sz1 (i % 64), ∑ g ∈ range (sz1 (i % 64)), (∑ k ∈ range (sz1 (i % 64)), x k * V k g) * UU_q i g j = x j
  refine ⟨V, fun x0 x hz => ?_⟩
  --> x0 : ℕ → ℝ;  x : ℕ → ℕ → ℝ
  --> hz : ∀ k < abk_q i * 99, ∑ a ∈ range (sz0 (i % 64)), zz_q k a * x0 a + ∑ e ∈ range (nE_q i), zz_q k (sz0 (i % 64) + e) * ∑ j ∈ range (sz1 (i % 64)), x (ec_q i e) j * V j (eg_q i e) = 0
  let R := range (sz1 (i % 64)) ×ˢ range mC
  have hR {r} (hr : r ∈ R) : r.1 < sz1 (i % 64) ∧ r.2 < mC := by simpa [R] using hr
  let N (r s : ℕ × ℕ) := ∑ L ∈ range 73, F2r_q (lev_q i) L r.2 s.2 * Kb_q (i % 64) L (UU_q i r.1) (UU_q i s.1)
  have hN (z : ℕ × ℕ → ℝ) (x : ℕ → ℕ → ℝ) (e : ∀ c, ∀ j < sz1 (i % 64), ∑ g ∈ range (sz1 (i % 64)), z (g, c) * UU_q i g j = x c j) :
      ∑ r ∈ R, z r * ∑ s ∈ R, z s * N r s = ∑ c ∈ range mC, ∑ d ∈ range mC, ∑ L ∈ range 73, F2r_q (lev_q i) L c d * Kb_q (i % 64) L (x c) (x d) := by
    simp only [R, sum_product_right, N, mul_sum]
    --> ⊢ ∑ x ∈ range mC, ∑ x_1 ∈ range (sz1 (i % 64)), ∑ x_2 ∈ range mC, ∑ x_3 ∈ range (sz1 (i % 64)), ∑ x_4 ∈ range 73, z (x_1, x) * (z (x_3, x_2) * (F2r_q (lev_q i) x_4 x x_2 * Kb_q (i % 64) x_4 (UU_q i x_1) (UU_q i x_3))) = …
    refine sc fun c _ => ?_
    --> hz : ∀ k < abk_q i * 99, … + ∑ e ∈ range (nE_q i), zz_q k (sz0 (i % 64) + e) * ∑ j ∈ range (sz1 (i % 64)), x✝¹ (ec_q i e) j * V j (eg_q i e) = 0
    --> c : ℕ;  x✝ : c < mC
    --> ⊢ ∑ x ∈ range (sz1 (i % 64)), ∑ x_1 ∈ range mC, ∑ x_2 ∈ range (sz1 (i % 64)), ∑ x_3 ∈ range 73, z (x, c) * (z (x_2, x_1) * (F2r_q (lev_q i) x_3 c x_1 * Kb_q (i % 64) x_3 (UU_q i x) (UU_q i x_2))) = …
    rw [sum_comm]; refine sc fun d _ => ?_
    --> hz : ∀ k < abk_q i * 99, … + ∑ e ∈ range (nE_q i), zz_q k (sz0 (i % 64) + e) * ∑ j ∈ range (sz1 (i % 64)), x✝² (ec_q i e) j * V j (eg_q i e) = 0
    --> d : ℕ;  x✝ : d < mC
    --> ⊢ ∑ x ∈ range (sz1 (i % 64)), ∑ x_1 ∈ range (sz1 (i % 64)), ∑ x_2 ∈ range 73, z (x, c) * (z (x_1, d) * (F2r_q (lev_q i) x_2 c d * Kb_q (i % 64) x_2 (UU_q i x) (UU_q i x_1))) = …
    rw [← sin2]; refine sc fun L _ => ?_
    --> hz : ∀ k < abk_q i * 99, … + ∑ e ∈ range (nE_q i), zz_q k (sz0 (i % 64) + e) * ∑ j ∈ range (sz1 (i % 64)), x✝³ (ec_q i e) j * V j (eg_q i e) = 0
    --> L : ℕ;  x✝ : L < 73
    --> ⊢ ∑ b ∈ range (sz1 (i % 64)), ∑ c_1 ∈ range (sz1 (i % 64)), z (b, c) * (z (c_1, d) * (F2r_q (lev_q i) L c d * Kb_q (i % 64) L (UU_q i b) (UU_q i c_1))) = …
    conv_rhs => rw [Kb_q, bil_both_q (e c) (e d), bil_q]
    --> ⊢ … = F2r_q (lev_q i) L c d * ∑ i_1 ∈ range (sz1 (i % 64)), z (i_1, c) * ∑ j ∈ range (sz1 (i % 64)), bil_q (sz1 (i % 64)) (sz1 (i % 64)) (Dm_q (i % 64) L) (UU_q i i_1) (UU_q i j) * z (j, d)
    simp only [mul_sum]; /-> ⊢ … = ∑ x ∈ range (sz1 (i % 64)), ∑ i_1 ∈ range (sz1 (i % 64)), F2r_q (lev_q i) L c d * (z (x, c) * (bil_q (sz1 (i % 64)) (sz1 (i % 64)) (Dm_q (i % 64) L) (UU_q i x) (UU_q i i_1) * z (i_1, d))) -/ exact sc fun _ _ => sc fun _ _ => by rw [Kb_q]; ring
  let z (r : ℕ × ℕ) := ∑ j ∈ range (sz1 (i % 64)), x r.2 j * V j r.1
  have zx (c) : ∀ j < sz1 (i % 64), ∑ g ∈ range (sz1 (i % 64)), z (g, c) * UU_q i g j = x c j := hV (x c)
  let v e := if e < sz0 (i % 64) then x0 e else z (eg_q i (e - sz0 (i % 64)), ec_q i (e - sz0 (i % 64)))
  have v1 (e) : v (sz0 (i % 64) + e) = z (eg_q i e, ec_q i e) := by simp [v]
  have v0 {e} (he : e < sz0 (i % 64)) : v e = x0 e := if_pos he
  have key := schur_q R N (fun r hr s hs => by
      --> r : ℕ × ℕ;  hr : r ∈ R;  s : ℕ × ℕ;  hs : s ∈ R  ⊢ N r s = N s r
      have e : ∀ L ∈ range 73, trL_q L ∈ range 73 ∧ trL_q (trL_q L) = L := by unfold trL_q; decide
      refine sum_nbij' trL_q trL_q (fun L hL => (e L hL).1) (fun L hL => (e L hL).1) (fun L hL => (e L hL).2) (fun L hL => (e L hL).2) fun L hL => ?_
      --> L : ℕ;  hL : L ∈ range 73
      --> ⊢ F2r_q (lev_q i) L r.2 s.2 * Kb_q (i % 64) L (UU_q i r.1) (UU_q i s.1) = F2r_q (lev_q i) (trL_q L) s.2 r.2 * Kb_q (i % 64) (trL_q L) (UU_q i s.1) (UU_q i r.1)
      have hL' := mem_range.1 hL
      --> hL' : L < 73
      rw [Kb_eq_q F hb hL', Kb_eq_q F hb (mem_range.1 (e L hL).1), KF_tr_q F hL', F2r_q, F2r_q, ((hc.1 _ hv).2 _ (hR hs).2 _ (hR hr).2 L hL').2])
    (fun z => by
      --> zx : ∀ (c j : ℕ), j < sz1 (i % 64) → ∑ g ∈ range (sz1 (i % 64)), z✝ (g, c) * UU_q i g j = x c j
      --> v1 : ∀ (e : ℕ), v (sz0 (i % 64) + e) = z✝ (eg_q i e, ec_q i e)
      --> ⊢ 0 ≤ ∑ r ∈ R, z r * ∑ s ∈ R, z s * N r s
      rw [hN z _ fun c j _ => rfl]
      --> ⊢ 0 ≤ ∑ c ∈ range mC, ∑ d ∈ range mC, ∑ L ∈ range 73, F2r_q (lev_q i) L c d * Kb_q (i % 64) L (fun j => ∑ g ∈ range (sz1 (i % 64)), z (g, c) * UU_q i g j) fun j => ∑ g ∈ range (sz1 (i % 64)), z (g, d) * UU_q i g j
      refine (NF_nonneg_q F hc hv (fun c => ext1_q (i % 64) fun j => ∑ g ∈ range (sz1 (i % 64)), z (g, c) * UU_q i g j) fun c j _ => ?_).trans_eq
        (sc fun c _ => sc fun d _ => sc fun L hL => by rw [Kb_eq_q F hb hL])
      --> c j : ℕ;  x✝ : j < 8192  ⊢ ext1_q (i % 64) … j = 0 ∨ bk1 j / 8 + bk1 j % 8 - 1 = lev_q i
      by_cases e : bk1 j = i % 64
      --> e : bk1 j = i % 64
      · exact .inr (by rw [e, lev_q])
      --> e : ¬bk1 j = i % 64
      · exact .inl (if_neg e))
    (sz0 (i % 64)) (nE_q i) (fun e => (eg_q i e, ec_q i e))
    (fun e he => mem_product.2 ⟨mem_range.2 ((hE e he).1.trans_le hl), mem_range.2 (hE e he).2.1⟩)
    (fun e he f hf q => by have := (hE e he).2.2 f hf; simp only [Prod.mk.injEq] at q; /-> e : ℕ;  he : e < nE_q i;  f : ℕ;  hf : f < nE_q i;  this : eg_q i e ≠ eg_q i f ∨ ec_q i e ≠ ec_q i f ∨ e = f;  q : eg_q i e = eg_q i f ∧ ec_q i e = ec_q i f  ⊢ e = f -/ tauto)
    (fun e r => Cm_q i e r.1 r.2) (fun e he r hr => Cm_high_q F h hi ha (hE e he).1 (hR hr).1)
    (fun r => dd_q i r.1 r.2) (fun r => wt_q i r.1 r.2)
    (fun r hr => (hw _ (hR hr).1 _ (hR hr).2).imp_left fun q => by
      --> r : ℕ × ℕ;  hr : r ∈ R;  q : isE_q i r.1 r.2 ≠ 0  ⊢ ∃ e < nE_q i, (eg_q i e, ec_q i e) = r
      obtain ⟨e, he, q⟩ := exists_ne_zero_of_sum_ne_zero q
      --> e : ℕ;  he : e ∈ range (nE_q i);  q : (if eg_q i e = r.1 ∧ ec_q i e = r.2 then 1 else 0) ≠ 0
      exact ⟨e, mem_range.1 he, by simpa [Prod.ext_iff] using q⟩) z v v1 (Zm_q i) (tht_q i) fun e he => if_pos he
  change quad (ne_q i) (MEE_q i) v - ∑ r ∈ R, (∑ e ∈ range (ne_q i), wt_q i r.1 r.2 * Cm_q i e r.1 r.2 * (tht_q i e * v e)) ^ 2 ≤ _ at key
  --> key : quad (ne_q i) (MEE_q i) v - ∑ r ∈ R, (∑ e ∈ range (ne_q i), wt_q i r.1 r.2 * Cm_q i e r.1 r.2 * (tht_q i e * v e)) ^ 2 ≤ quad (sz0 (i % 64)) (Zm_q i) v + 2 * ∑ r ∈ R, z r * ∑ a ∈ range (sz0 (i % 64)), v a * Cm_q i a r.1 r.2 + ∑ r ∈ R, z r * ∑ s ∈ R, z s * N r s + ∑ r ∈ R, dd_q i r.1 r.2 * z r ^ 2
  have rd := sum_le_sum fun r (hr : r ∈ R) => round_sq_q (fun e (he : e < ne_q i) => Ct_near_q h hi ha he (hR hr).1 (hR hr).2) fun e => tht_q i e * v e
  --> rd : ∑ i_1 ∈ R, (∑ e ∈ range (ne_q i), wt_q i i_1.1 i_1.2 * Cm_q i e i_1.1 i_1.2 * (tht_q i e * v e)) ^ 2 ≤ ∑ i_1 ∈ R, (257 / 256 * un_q i ^ 2 * (∑ e ∈ range (ne_q i), (↑(Ct_q (ro_q 3 i e + i_1.1) i_1.2) - 8388608) * (tht_q i e * v e)) ^ 2 + 257 * un_q i ^ 2 * ↑(ne_q i) * ∑ e ∈ range (ne_q i), (tht_q i e * v e) ^ 2)
  have qs (A : ℕ → ℕ → ℝ) : quad (ne_q i) (fun e f => tht_q i e * A e f * tht_q i f) v = quad (ne_q i) A fun e => tht_q i e * v e := sc fun _ _ => sc fun _ _ => by ring
  have fin := quad_nonneg (blk2_q h i hi 0 (by omega)) v
  --> fin : 0 ≤ quad (ne_q i) (fun e f => MEE_q i e f + ∑ k ∈ range (abk_q i * 99), zz_q k e * zz_q k f - tht_q i e * ((257 / 256 * un_q i ^ 2 * if e < f then 0 else (if e = f then 1 else 2) * CG_q i e f) + if e = f then 257 * un_q i ^ 2 * ↑(sz1 (i % 64) * mC) * ↑(ne_q i) else 0) * tht_q i f) v
  rw [quad_sub, qs, quad_add, quad_add, quad_mul, quad_diagonal (fun _ => _), quad_gram, quad_tri fun e he f hf => by
    --> fin : 0 ≤ quad (ne_q i) (MEE_q i) v + ∑ k ∈ range (abk_q i * 99), (∑ i ∈ range (ne_q i), zz_q k i * v i) ^ 2 - ((257 / 256 * un_q i ^ 2 * quad (ne_q i) (fun e f => …) fun e => tht_q i e * v e) + ∑ i_1 ∈ range (ne_q i), … * (tht_q i i_1 * v i_1) ^ 2)
    --> e : ℕ;  he : e < ne_q i;  f : ℕ;  hf : f < ne_q i  ⊢ CG_q i e f = CG_q i f e
    rw [CG_eq_q h ha he hf, CG_eq_q h ha hf he]; simp only [mul_comm], quad_congr (A := CG_q i) fun e he f hf => CG_eq_q h ha he hf, quad_gram,
    sz (n := abk_q i * 99) fun k hk => by
      --> fin : 0 ≤ quad (ne_q i) (MEE_q i) v + ∑ k ∈ range (abk_q i * 99), (∑ i ∈ range (ne_q i), zz_q k i * v i) ^ 2 - (257 / 256 * un_q i ^ 2 * ∑ k ∈ range (sz1 (i % 64)) ×ˢ range mC, (∑ i_1 ∈ range (ne_q i), (↑(Ct_q (ro_q 3 i i_1 + k.1) k.2) - 8388608) * (tht_q i i_1 * v i_1)) ^ 2 + ∑ i_1 ∈ range (ne_q i), … * (tht_q i i_1 * v i_1) ^ 2)
      --> k : ℕ;  hk : k < abk_q i * 99  ⊢ (∑ i ∈ range (ne_q i), zz_q k i * v i) ^ 2 = 0
      rw [ne_q, sum_range_add, sc fun e he => by rw [v0 he]]; simp only [v1]; exact sq_eq_zero_iff.2 (hz k hk)] at fin
  --> fin : 0 ≤ quad (ne_q i) (MEE_q i) v + 0 - (257 / 256 * un_q i ^ 2 * ∑ k ∈ range (sz1 (i % 64)) ×ˢ range mC, (∑ i_1 ∈ range (ne_q i), (↑(Ct_q (ro_q 3 i i_1 + k.1) k.2) - 8388608) * (tht_q i i_1 * v i_1)) ^ 2 + ∑ i_1 ∈ range (ne_q i), … * (tht_q i i_1 * v i_1) ^ 2)
  rw [sum_add_distrib, ← mul_sum, sum_const, card_product, card_range, card_range, nsmul_eq_mul] at rd
  --> rd : … ≤ 257 / 256 * un_q i ^ 2 * ∑ i_1 ∈ R, … + ↑(sz1 (i % 64) * mC) * (257 * un_q i ^ 2 * ↑(ne_q i) * …)
  rw [← mul_sum] at fin
  --> fin : 0 ≤ quad (ne_q i) (MEE_q i) v + 0 - (… + … * ∑ i_1 ∈ range (ne_q i), (tht_q i i_1 * v i_1) ^ 2)
  have e1 : quad (sz0 (i % 64)) (Zm_q i) v = quad (sz0 (i % 64)) (Zm_q i) x0 := sc fun a h => sc fun b h' => by rw [v0 h, v0 h']
  have e2 : ∑ r ∈ R, z r * (∑ a ∈ range (sz0 (i % 64)), v a * Cm_q i a r.1 r.2) =
      ∑ c ∈ range mC, ∑ y ∈ range 222, mSr_q (abk_q i) c y * Ob_q (i % 64) y x0 (x c) := by
    rw [sum_product_right]; refine sc fun c _ => ?_
    --> c : ℕ;  x✝ : c < mC
    --> ⊢ ∑ x ∈ range (sz1 (i % 64)), z (x, c) * ∑ a ∈ range (sz0 (i % 64)), v a * Cm_q i a (x, c).1 (x, c).2 = …
    simp only [Ob_q, bil_right_q (zx c), mul_sum]; rw [sum_comm (s := range 222)]; refine sc fun g hg => ?_
    --> g : ℕ;  hg : g < sz1 (i % 64)
    --> ⊢ ∑ i_1 ∈ range (sz0 (i % 64)), z (g, c) * (v i_1 * Cm_q i i_1 g c) = ∑ x ∈ range 222, mSr_q (abk_q i) c x * (z (g, c) * bil_q (sz0 (i % 64)) (sz1 (i % 64)) (Om_q (i % 64) x) x0 (UU_q i g))
    simp only [bil_q, mul_sum (s := range (sz0 (i % 64)))]; rw [sum_comm]; refine sc fun a ha' => ?_
    --> a : ℕ;  ha' : a < sz0 (i % 64)
    --> ⊢ z (g, c) * (v a * Cm_q i a g c) = ∑ x ∈ range 222, mSr_q (abk_q i) c x * (z (g, c) * (x0 a * ∑ j ∈ range (sz1 (i % 64)), Om_q (i % 64) x a j * UU_q i g j))
    rw [Cm_low_q F h hi ha ha' hg, v0 ha', mul_sum, mul_sum]; /-> ⊢ ∑ i_1 ∈ range 222, z (g, c) * (x0 a * (mSr_q (abk_q i) c i_1 * ∑ j ∈ range (sz1 (i % 64)), Om_q (i % 64) i_1 a j * UU_q i g j)) = … -/ exact sc fun _ _ => by ring
  have e3 : ∑ r ∈ R, dd_q i r.1 r.2 * z r ^ 2 ≤ ∑ c ∈ range mC, (quad (sz1 (i % 64)) (YP_q i) (x c) + kk_q i c * ∑ j ∈ range (sz1 (i % 64)), x c j ^ 2) := by
    rw [sum_product_right]; refine sle fun c hc => ?_
    --> c : ℕ;  hc : c < mC
    --> ⊢ ∑ x ∈ range (sz1 (i % 64)), dd_q i (x, c).1 (x, c).2 * z (x, c) ^ 2 ≤ quad (sz1 (i % 64)) (YP_q i) (x c) + …
    simp only [dd_q, add_mul, sum_add_distrib, ← mul_sum]
    --> ⊢ ∑ x ∈ range (sz1 (i % 64)), yv_q i x * z (x, c) ^ 2 + kk_q i c * ∑ i ∈ range (sz1 (i % 64)), z (i, c) ^ 2 ≤ …
    refine add_le_add ?_ (mul_le_mul_of_nonneg_left (nrm (zx c)) (by have := h.1 c hc; unfold kk_q; /-> this : 0 < mK_q c  ⊢ 0 ≤ ↑(kap_q (lev_q i) c) / 16777216 + ↑(abk_q i) * mK_q c -/ positivity))
    --> ⊢ ∑ x ∈ range (sz1 (i % 64)), yv_q i x * z (x, c) ^ 2 ≤ quad (sz1 (i % 64)) (YP_q i) (x c)
    have := quad_le hY fun g => z (g, c)
    --> this : (quad (sz1 (i % 64)) (fun i_1 j => if i_1 = j then yv_q i i_1 else 0) fun g => z (g, c)) ≤ quad (sz1 (i % 64)) (fun i_1 j => rUYU_q (ro_q 0 i i_1) (ro_q 0 i j) (sz1 (i % 64))) fun g => z (g, c)
    rw [quad_diagonal] at this
    --> this : ∑ i_1 ∈ range (sz1 (i % 64)), yv_q i i_1 * z (i_1, c) ^ 2 ≤ …
    rw [← bil_self_q, bil_both_q (zx c) (zx c), bil_self_q]
    --> ⊢ … ≤ quad (sz1 (i % 64)) (fun g h => bil_q (sz1 (i % 64)) (sz1 (i % 64)) (YP_q i) (UU_q i g) (UU_q i h)) fun g => z (g, c)
    refine this.trans_eq (quad_congr (fun g hg k hk => ?_) _)
    --> g : ℕ;  hg : g < sz1 (i % 64);  k : ℕ;  hk : k < sz1 (i % 64)
    --> ⊢ rUYU_q (ro_q 0 i g) (ro_q 0 i k) (sz1 (i % 64)) = bil_q (sz1 (i % 64)) (sz1 (i % 64)) (YP_q i) (UU_q i g) (UU_q i k)
    rw [rUYU_eq_q]; refine sc fun j hj => ?_
    --> j : ℕ;  hj : j < sz1 (i % 64)
    --> ⊢ Ur_q (ro_q 0 i g + j) * UYt_q (ro_q 0 i k + j) = UU_q i g j * ∑ j_1 ∈ range (sz1 (i % 64)), YP_q i j j_1 * UU_q i k j_1
    have d := dec_q h hi ha 0 (by omega) (a := k) hk hj
    --> d : dI_q 0 (ro_q 0 i k + j) = i ∧ dA_q 0 (ro_q 0 i k + j) = k ∧ dB_q 0 (ro_q 0 i k + j) = j
    rw [UYt_q, d.1, d.2.1, d.2.2, rUY_eq_q, UU_q]; congr 1; refine sc fun l hl => ?_
    --> l : ℕ;  hl : l < sz1 (i % 64)
    --> ⊢ Ur_q (ro_q 0 i k + l) * YPt_q (ro_q 0 i j + l) = YP_q i j l * UU_q i k l
    have d := dec_q h hi ha 0 (by omega) (a := j) hj hl
    --> d : dI_q 0 (ro_q 0 i j + l) = i ∧ dA_q 0 (ro_q 0 i j + l) = j ∧ dB_q 0 (ro_q 0 i j + l) = l
    rw [YPt_q, d.1, d.2.1, d.2.2, UU_q, mul_comm]
  rw [e1, e2, hN z x zx] at key
  --> key : … ≤ quad (sz0 (i % 64)) (Zm_q i) x0 + 2 * ∑ c ∈ range mC, ∑ y ∈ range 222, mSr_q (abk_q i) c y * Ob_q (i % 64) y x0 (x c) + ∑ c ∈ range mC, ∑ d ∈ range mC, ∑ L ∈ range 73, F2r_q (lev_q i) L c d * Kb_q (i % 64) L (x c) (x d) + ∑ r ∈ R, dd_q i r.1 r.2 * z r ^ 2
  unfold Qi_q; /-> ⊢ 0 ≤ quad (sz0 (i % 64)) (Zm_q i) x0 + 2 * ∑ c ∈ range mC, ∑ y ∈ range 222, mSr_q (abk_q i) c y * Ob_q (i % 64) y x0 (x c) + ∑ c ∈ range mC, ∑ d ∈ range mC, ∑ L ∈ range 73, F2r_q (lev_q i) L c d * Kb_q (i % 64) L (x c) (x d) + ∑ c ∈ range mC, (quad (sz1 (i % 64)) (YP_q i) (x c) + kk_q i c * ∑ j ∈ range (sz1 (i % 64)), x c j ^ 2) -/ linarith
end
end Ry
end
end

-- Module Modq
section
set_option maxHeartbeats 200000
set_option maxRecDepth 600
noncomputable section
namespace Ry
open Finset QM Numerics
open scoped RealInnerProductSpace

def Hop_q (v : ℕ → ℝ) (a : ℕ) : ℝ := ∑ x ∈ range 1332, mH_q x * ∑ s ∈ range 2, ∑ t ∈ range 2, ev v (hG a x s t)
def Oop_q (x : ℕ) (X : ℕ → ℝ) (a : ℕ) : ℝ := ∑ s ∈ range 2, ∑ t ∈ range 2, ev X (oG a x s t)
theorem evd0_eq_q : evd0_q = evd ps0 := rfl
theorem evd1_eq_q : evd1_q = evd ps1 := rfl
theorem Hm_eq_q (a j) : Hm_q a j = ∑ x ∈ range 1332, mH_q x * ∑ s ∈ range 2, ∑ t ∈ range 2, evd ps0 (hG a x s t) j := by
  rw [Hm_q, show 1332 = 37 * 36 by norm_num, smul']; refine sc fun y _ => ?_
  --> y : ℕ;  x✝ : y < 37
  --> ⊢ (if hmk a j y = 0 then 0 else ∑ x ∈ range 36, mH_q (36 * y + x) * ∑ s ∈ range 2, ∑ t ∈ range 2, evd0_q (hG a (36 * y + x) s t) j) = ∑ j_1 ∈ range 36, mH_q (36 * y + j_1) * ∑ s ∈ range 2, ∑ t ∈ range 2, evd ps0 (hG a (36 * y + j_1) s t) j
  split_ifs with h
  --> h : hmk a j y = 0
  --> ⊢ 0 = ∑ j_1 ∈ range 36, mH_q (36 * y + j_1) * ∑ s ∈ range 2, ∑ t ∈ range 2, evd ps0 (hG a (36 * y + j_1) s t) j
  · replace h := hmk_zero h
    --> h : ∀ x < 36, ∀ s < 2, ∀ t < 2, (if ps0 (hG a (36 * y + x) s t / 3) = j ∧ hG a (36 * y + x) s t % 3 ≠ 2 then 1 else 0) = 0
    refine (sz fun x hx => ?_).symm
    --> x : ℕ;  hx : x < 36
    --> ⊢ mH_q (36 * y + x) * ∑ s ∈ range 2, ∑ t ∈ range 2, evd ps0 (hG a (36 * y + x) s t) j = 0
    rw [sz fun s hs => sz fun t ht => ?_, mul_zero]
    --> s : ℕ;  hs : s < 2;  t : ℕ;  ht : t < 2
    have := h x hx s hs t ht
    --> this : (if ps0 (hG a (36 * y + x) s t / 3) = j ∧ hG a (36 * y + x) s t % 3 ≠ 2 then 1 else 0) = 0
    unfold evd; split
    --> h✝ : ps0 (hG a (36 * y + x) s t / 3) = j  ⊢ sgn (hG a (36 * y + x) s t) = 0
    · exact sgn_null (by simpa [*] using this)
    --> h✝ : ¬ps0 (hG a (36 * y + x) s t / 3) = j  ⊢ 0 = 0
    · rfl
  --> h : ¬hmk a j y = 0
  --> ⊢ ∑ x ∈ range 36, mH_q (36 * y + x) * ∑ s ∈ range 2, ∑ t ∈ range 2, evd0_q (hG a (36 * y + x) s t) j = ∑ j_1 ∈ range 36, mH_q (36 * y + j_1) * ∑ s ∈ range 2, ∑ t ∈ range 2, evd ps0 (hG a (36 * y + j_1) s t) j
  · rfl
theorem Hop_eq_q (F : OccF) {b a} (hb : b < 64) (ha : a < sz0 b) (v) :
    Hop_q v (ls0 b a) = ∑ j ∈ range (sz0 b), Hm_q (ls0 b a) j * v (ls0 b j) := by
  obtain ⟨h1, h2, -⟩ := F.p0.2 b hb a ha
  --> h1 : ls0 b a < 4096;  h2 : bk0 (ls0 b a) = b
  simp only [Hm_eq_q, sum_mul, Hop_q]; rw [sum_comm (s := range (sz0 b))]; refine sc fun x hx => ?_
  --> x : ℕ;  hx : x < 1332
  --> ⊢ mH_q x * ∑ s ∈ range 2, ∑ t ∈ range 2, ev v (hG (ls0 b a) x s t) = ∑ x_1 ∈ range (sz0 b), (mH_q x * ∑ s ∈ range 2, ∑ t ∈ range 2, evd ps0 (hG (ls0 b a) x s t) x_1) * v (ls0 b x_1)
  simp only [mul_assoc, ← mul_sum, sum_mul]; rw [sin2 (range (sz0 b))]
  --> ⊢ … = mH_q x * ∑ b_1 ∈ range 2, ∑ c ∈ range 2, ∑ a_1 ∈ range (sz0 b), evd ps0 (hG (ls0 b a) x b_1 c) a_1 * v (ls0 b a_1)
  refine congrArg _ (sc fun s hs => sc fun t ht => F.p0.ev ?_ v)
  --> s : ℕ;  hs : s < 2;  t : ℕ;  ht : t < 2  ⊢ Ok 4096 bk0 b (hG (ls0 b a) x s t)
  have := F.h _ h1 x hx s hs t ht; rwa [h2] at this
theorem Ob_eq_q (F : OccF) {b x} (hb : b < 64) (hx : x < 222) (v X : ℕ → ℝ) :
    Ob_q b x (fun a => v (ls0 b a)) (fun j => X (ls1 b j)) = ∑ a ∈ range (sz0 b), v (ls0 b a) * Oop_q x X (ls0 b a) := by
  refine sc fun a ha => congrArg _ ?_
  simp only [Om_q, sum_mul, Oop_q]; rw [sin2]; exact sc fun s hs => sc fun t ht => (F.p1.ev (F.o'_q hb ha hx hs ht) X).symm
theorem Ob_all_q (F : OccF) {x} (hx : x < 222) (v X : ℕ → ℝ) :
    ∑ b ∈ range 64, Ob_q b x (fun a => v (ls0 b a)) (fun j => X (ls1 b j)) = ip v (Oop_q x X) := by
  rw [ip, F.p0.all]; exact sc fun b hb => Ob_eq_q F hb hx v X
theorem Part.two_q {n bk S ls ps} (h : Part n bk S ls ps) (f : ℕ → ℕ → ℝ) :
    ∑ b ∈ range 64, ∑ i ∈ range (S b), ∑ j ∈ range (S b), f (ls b i) (ls b j) =
      ∑ a ∈ range n, ∑ c ∈ range n, if bk c = bk a then f a c else 0 := by
  rw [h.all]; exact sc fun b hb => sc fun i hi => by rw [(h.2 b hb i hi).2.1, h.one hb]
theorem Yf_all_q (F : OccF) (e) (X : ℕ → ℝ) : ∑ b ∈ range 64, quad (sz1 b) (fun j k => Yf_q e (ls1 b j) (ls1 b k)) (fun j => X (ls1 b j)) =
    ∑ b ∈ range 64, ∑ s ∈ range 2, quad (sz0 b) (Yl_q (64 * e + b)) fun a => X (2 * ls0 b a + s) := by
  refine (F.p1.two_q fun j k => X j * Yf_q e j k * X k).trans ?_
  --> ⊢ (∑ a ∈ range 8192, ∑ c ∈ range 8192, if bk1 c = bk1 a then X a * Yf_q e a c * X c else 0) = …
  rw [s8192_q, sum_comm (s := range 64)]; refine sc fun s hs => ?_
  --> s : ℕ;  hs : s < 2
  --> ⊢ (∑ a ∈ range 4096, ∑ c ∈ range 8192, if bk1 c = bk1 (2 * a + s) then X (2 * a + s) * Yf_q e (2 * a + s) c * X c else 0) = ∑ x ∈ range 64, quad (sz0 x) (Yl_q (64 * e + x)) fun a => X (2 * ls0 x a + s)
  refine Eq.trans ?_ ((F.p0.two_q fun a c => X (2 * a + s) * Yl_q (64 * e + bk0 a) (ps0 a) (ps0 c) * X (2 * c + s)).symm.trans
    (sc fun b hb => sc fun i hi => sc fun j hj => by simp only [F.p0.2 b hb i hi, F.p0.2 b hb j hj]))
  --> ⊢ … = ∑ a ∈ range 4096, ∑ c ∈ range 4096, if bk0 c = bk0 a then X (2 * a + s) * Yl_q (64 * e + bk0 a) (ps0 a) (ps0 c) * X (2 * c + s) else 0
  refine sc fun a _ => ?_
  --> a : ℕ;  x✝ : a < 4096  ⊢ (∑ c ∈ range 8192, …) = …
  rw [s8192_q, sum_eq_single_of_mem s (mem_range.2 hs)]
  --> ⊢ (∑ a_1 ∈ range 4096, if bk1 (2 * a_1 + s) = bk1 (2 * a + s) then X (2 * a + s) * Yf_q e (2 * a + s) (2 * a_1 + s) * X (2 * a_1 + s) else 0) = …
  · exact sc fun c _ => by simp only [Yf_q, bk1, dv' hs, md' hs, if_true, Nat.add_right_cancel_iff]
  --> ⊢ ∀ b ∈ range 2, b ≠ s → (∑ a_3 ∈ range 4096, if bk1 (2 * a_3 + b) = bk1 (2 * a + s) then X (2 * a + s) * Yf_q e (2 * a + s) (2 * a_3 + b) * X (2 * a_3 + b) else 0) = 0
  · exact fun t ht ne_q => sz fun c _ => by simp only [Yf_q, md' hs, md' (mem_range.1 ht), if_neg ne_q.symm]; /-> t : ℕ;  ht : t ∈ range 2;  ne_q : t ≠ s;  c : ℕ;  x✝ : c < 4096  ⊢ (if bk1 (2 * c + t) = bk1 (2 * a + s) then X (2 * a + s) * 0 * X (2 * c + t) else 0) = 0 -/ simp

def QT_q (v : ℕ → ℝ) (X : ℕ → ℕ → ℝ) : ℝ := ip v (Hop_q v) + 2 * ∑ c ∈ range mC, ∑ x ∈ range 222, mSr_q 0 c x * ip v (Oop_q x (X c)) +
  ∑ c ∈ range mC, ∑ d ∈ range mC, ∑ L ∈ range 73, mFr_q L c d * KF_q L (X c) (X d)
def NT_q (e b : ℕ) (v : ℕ → ℝ) (X : ℕ → ℕ → ℝ) : ℝ := ∑ c ∈ range mC, ∑ s ∈ range 2, (quad (sz0 b) (Yl_q (64 * e + b)) fun a => X c (2 * ls0 b a + s)) -
  (cNt_q e - (b / 8 + b % 8 : ℕ) : ℝ) * quad (sz0 b) (Yl_q (64 * e + b)) fun a => v (ls0 b a)
def AB_q (v : ℕ → ℝ) (X : ℕ → ℕ → ℝ) : ℝ := ∑ c ∈ range mC, (mK_q c * ∑ j ∈ range (sz1 35), X c (ls1 35 j) ^ 2 +
  2 * ∑ x ∈ range 222, (mSr_q 1 c x - mSr_q 0 c x) * Ob_q 35 x (fun a => v (ls0 35 a)) fun j => X c (ls1 35 j))

theorem Qi_all_q (F : OccF) (hc : Coneq.Facts) (e) (v : ℕ → ℝ) (X : ℕ → ℕ → ℝ)
    (hX : ∀ b < 64, lev_q (64 * e + b) < 9 ∨ ∀ c, ∀ j < sz1 b, X c (ls1 b j) = 0)
    (h0 : e = 0 → ∀ r < sz0 42, ∑ t ∈ range 6, ev v (sG0 (ls0 42 r) t) = 0)
    (h1 : e = 0 → ∀ c, ∀ r < sz1 42, ∑ t ∈ range 7, ev (X c) (sG1 (ls1 42 r) t) = 0) :
    ∑ b ∈ range 64, Qi_q (64 * e + b) (fun a => v (ls0 b a)) (fun c j => X c (ls1 b j)) =
      QT_q v X - cE_q e * ip v v + ∑ b ∈ range 64, NT_q e b v X + if e = 0 then AB_q v X else 0 := by
  have key : ∀ b < 64, Qi_q (64 * e + b) (fun a => v (ls0 b a)) (fun c j => X c (ls1 b j)) =
      ∑ a ∈ range (sz0 b), v (ls0 b a) * Hop_q v (ls0 b a) +
      2 * ∑ c ∈ range mC, ∑ x ∈ range 222, mSr_q 0 c x * Ob_q b x (fun a => v (ls0 b a)) (fun j => X c (ls1 b j)) +
      ∑ c ∈ range mC, ∑ d ∈ range mC, ∑ L ∈ range 73, mFr_q L c d * Kb_q b L (fun j => X c (ls1 b j)) (fun j => X d (ls1 b j)) -
      cE_q e * ∑ a ∈ range (sz0 b), v (ls0 b a) * v (ls0 b a) +
      (∑ c ∈ range mC, quad (sz1 b) (fun j k => Yf_q e (ls1 b j) (ls1 b k)) (fun j => X c (ls1 b j)) -
        (cNt_q e - (b / 8 + b % 8 : ℕ) : ℝ) * quad (sz0 b) (Yl_q (64 * e + b)) fun a => v (ls0 b a)) +
      if 64 * e + b = 35 then AB_q v X else 0 := by
    intro b hb
    --> b : ℕ;  hb : b < 64
    have hX := hX b hb
    --> hX : lev_q (64 * e + b) < 9 ∨ ∀ (c j : ℕ), j < sz1 b → X c (ls1 b j) = 0
    have m1 := md' hb e; have m2 := dv' hb e
    --> m1 : (64 * e + b) % 64 = b;  m2 : (64 * e + b) / 64 = e
    have m3 : 64 * e + b = 35 → e = 0 ∧ b = 35 := by omega
    generalize 64 * e + b = i at *
    --> i : ℕ;  hX : lev_q i < 9 ∨ ∀ (c j : ℕ), j < sz1 b → X c (ls1 b j) = 0;  m1 : i % 64 = b
    --> m2 : i / 64 = e;  m3 : i = 35 → e = 0 ∧ b = 35
    --> ⊢ (Qi_q i (fun a => v (ls0 b a)) fun c j => X c (ls1 b j)) = … + (… - (↑(cNt_q e) - ↑(b / 8 + b % 8)) * quad (sz0 b) (Yl_q i) fun a => v (ls0 b a)) + if i = 35 then AB_q v X else 0
    have m4 {r n} (h : r < abk_q i * n) : e = 0 ∧ b = 35 ∧ r < n := by
      unfold abk_q at h; split_ifs at h with q
      --> q : i = 35;  h : r < 1 * n
      · exact ⟨(m3 q).1, (m3 q).2, by omega⟩
      --> q : ¬i = 35;  h : r < 0 * n
      · omega
    have a1 : quad (sz0 b) (Zm_q i) (fun a => v (ls0 b a)) = ∑ a ∈ range (sz0 b), v (ls0 b a) * Hop_q v (ls0 b a) -
        cE_q e * ∑ a ∈ range (sz0 b), v (ls0 b a) * v (ls0 b a) - (cNt_q e - (b / 8 + b % 8 : ℕ) : ℝ) * quad (sz0 b) (Yl_q i) fun a => v (ls0 b a) := by
      unfold Zm_q
      --> ⊢ (quad (sz0 b) (fun a b => (Hm_q (ls0 (i % 64) a) b - if a = b then cE_q (i / 64) else 0) - (↑(cNt_q (i / 64)) - ↑(i % 64 / 8 + i % 64 % 8)) * Yl_q i a b + ∑ r ∈ range (abk_q i * sz0 42), T0_q r a * T0_q r b) fun a => v (ls0 b a)) = …
      rw [quad_add, quad_sub, quad_sub, quad_mul, quad_gram, quad_diagonal (fun _ => _), m1, m2, sz (n := abk_q i * _), add_zero, ← bil_self_q, bil_q]
      --> ⊢ (∑ i ∈ range (sz0 b), v (ls0 b i) * ∑ j ∈ range (sz0 b), Hm_q (ls0 b i) j * v (ls0 b j) - ∑ i ∈ range (sz0 b), cE_q e * v (ls0 b i) ^ 2 - …) = ∑ a ∈ range (sz0 b), v (ls0 b a) * Hop_q v (ls0 b a) - cE_q e * ∑ a ∈ range (sz0 b), v (ls0 b a) * v (ls0 b a) - (↑(cNt_q e) - ↑(b / 8 + b % 8)) * quad (sz0 b) (Yl_q i) fun a => v (ls0 b a)
      · simp only [← mul_sum, sq, sub_left_inj]; /-> ⊢ ∑ i ∈ range (sz0 b), v (ls0 b i) * ∑ j ∈ range (sz0 b), Hm_q (ls0 b i) j * v (ls0 b j) = ∑ a ∈ range (sz0 b), v (ls0 b a) * Hop_q v (ls0 b a) -/ exact sc fun a ha => by rw [Hop_eq_q F hb ha]
      --> ⊢ ∀ i_1 < abk_q i * sz0 42, (∑ i ∈ range (sz0 b), T0_q i_1 i * v (ls0 b i)) ^ 2 = 0
      intro r hr; obtain ⟨q, rfl, hr⟩ := m4 hr
      --> r : ℕ;  hr✝ : r < abk_q i * sz0 42;  q : e = 0;  hr : r < sz0 42;  hb : 35 < 64
      --> hX : lev_q i < 9 ∨ ∀ (c j : ℕ), j < sz1 35 → X c (ls1 35 j) = 0;  m1 : i % 64 = 35
      --> m3 : i = 35 → e = 0 ∧ 35 = 35;  m4 : ∀ {r n : ℕ}, r < abk_q i * n → e = 0 ∧ 35 = 35 ∧ r < n
      --> ⊢ (∑ i ∈ range (sz0 35), T0_q r i * v (ls0 35 i)) ^ 2 = 0
      rw [sq_eq_zero_iff, ← h0 q r hr]; simp only [T0_q, sum_mul, evd0_eq_q]; rw [sum_comm]
      --> ⊢ ∑ y ∈ range 6, ∑ x ∈ range (sz0 35), evd ps0 (sG0 (ls0 42 r) y) x * v (ls0 35 x) = ∑ t ∈ range 6, ev v (sG0 (ls0 42 r) t)
      exact sc fun t ht => (F.p0.ev (F.s0 r hr t ht) v).symm
    have a2 (c : ℕ) : quad (sz1 b) (YP_q i) (fun j => X c (ls1 b j)) = quad (sz1 b) (fun j k => Yf_q e (ls1 b j) (ls1 b k)) (fun j => X c (ls1 b j)) -
        ∑ L ∈ range 73, epr_q (ccl_q (lev_q i)) L * Kb_q b L (fun j => X c (ls1 b j)) (fun j => X c (ls1 b j)) := by
      unfold YP_q
      --> ⊢ (quad (sz1 b) (fun j k => Yf_q (i / 64) (ls1 (i % 64) j) (ls1 (i % 64) k) - ∑ L ∈ range 73, epr_q (ccl_q (lev_q i)) L * ∑ t ∈ range 2, evd1_q (dG (ls1 (i % 64) j) L t) k + 0.25 * ∑ r ∈ range (abk_q i * sz1 42), T1_q r j * T1_q r k) fun j => X c (ls1 b j)) = …
      rw [quad_add, quad_sub, quad_mul, quad_gram, quad_sum, m1, m2, sz (n := abk_q i * _), mul_zero, add_zero]
      --> ⊢ (… - ∑ a ∈ range 73, quad (sz1 b) (fun j k => epr_q (ccl_q (lev_q i)) a * ∑ t ∈ range 2, evd1_q (dG (ls1 b j) a t) k) fun j => X c (ls1 b j)) = (quad (sz1 b) (fun j k => Yf_q e (ls1 b j) (ls1 b k)) fun j => X c (ls1 b j)) - …
      · simp only [quad_mul, Kb_q, bil_self_q]; /-> ⊢ (… - ∑ x ∈ range 73, epr_q (ccl_q (lev_q i)) x * quad (sz1 b) (fun i j => ∑ t ∈ range 2, evd1_q (dG (ls1 b i) x t) j) fun j => X c (ls1 b j)) = … - ∑ x ∈ range 73, epr_q (ccl_q (lev_q i)) x * quad (sz1 b) (Dm_q b x) fun j => X c (ls1 b j) -/ rfl
      --> ⊢ ∀ i_1 < abk_q i * sz1 42, (∑ i ∈ range (sz1 b), T1_q i_1 i * X c (ls1 b i)) ^ 2 = 0
      intro r hr; obtain ⟨q, rfl, hr⟩ := m4 hr
      --> r : ℕ;  hr✝ : r < abk_q i * sz1 42;  q : e = 0;  hr : r < sz1 42;  hb : 35 < 64
      --> hX : lev_q i < 9 ∨ ∀ (c j : ℕ), j < sz1 35 → X c (ls1 35 j) = 0;  m1 : i % 64 = 35
      --> m3 : i = 35 → e = 0 ∧ 35 = 35;  m4 : ∀ {r n : ℕ}, r < abk_q i * n → e = 0 ∧ 35 = 35 ∧ r < n
      --> a1 : (quad (sz0 35) (Zm_q i) fun a => v (ls0 35 a)) = ∑ a ∈ range (sz0 35), v (ls0 35 a) * Hop_q v (ls0 35 a) - cE_q e * ∑ a ∈ range (sz0 35), v (ls0 35 a) * v (ls0 35 a) - (↑(cNt_q e) - ↑(35 / 8 + 35 % 8)) * quad (sz0 35) (Yl_q i) fun a => v (ls0 35 a)
      --> ⊢ (∑ i ∈ range (sz1 35), T1_q r i * X c (ls1 35 i)) ^ 2 = 0
      rw [sq_eq_zero_iff, ← h1 q c r hr]; simp only [T1_q, sum_mul, evd1_eq_q]; rw [sum_comm]
      --> ⊢ ∑ y ∈ range 7, ∑ x ∈ range (sz1 35), evd ps1 (sG1 (ls1 42 r) y) x * X c (ls1 35 x) = ∑ t ∈ range 7, ev (X c) (sG1 (ls1 42 r) t)
      exact sc fun t ht => (F.p1.ev (F.s1 r hr t ht) _).symm
    have a3 (u : ℕ → ℝ) : Kb_q b 72 u u = ∑ j ∈ range (sz1 b), u j ^ 2 := by
      rw [Kb_eq_q F hb (by omega), KF_id_q]
      --> ⊢ ∑ s ∈ range 2, ip (sp_q (ext1_q b u) s) (sp_q (ext1_q b u) s) = ∑ j ∈ range (sz1 b), u j ^ 2
      refine (s8192_q fun j => ext1_q b u j * ext1_q b u j).symm.trans ((sc fun j _ => ?_).trans ((F.p1.one hb fun j => u (ps1 j) ^ 2).trans
        (sc fun j hj => by rw [(F.p1.2 b hb j hj).2.2])))
      --> j : ℕ;  x✝ : j < 8192  ⊢ ext1_q b u j * ext1_q b u j = if bk1 j = b then u (ps1 j) ^ 2 else 0
      unfold ext1_q; split <;> ring
    have a4 : ∀ c < mC, ∑ d ∈ range mC, ∑ L ∈ range 73, F2r_q (lev_q i) L c d * Kb_q b L (fun j => X c (ls1 b j)) (fun j => X d (ls1 b j)) =
        ∑ d ∈ range mC, ∑ L ∈ range 73, mFr_q L c d * Kb_q b L (fun j => X c (ls1 b j)) (fun j => X d (ls1 b j)) +
        (∑ L ∈ range 73, epr_q (ccl_q (lev_q i)) L * Kb_q b L (fun j => X c (ls1 b j)) (fun j => X c (ls1 b j)) -
          kap_q (lev_q i) c / 16777216 * ∑ j ∈ range (sz1 b), X c (ls1 b j) ^ 2) := by
      intro c hc'
      --> c : ℕ;  hc' : c < mC
      rw [← a3]
      --> ⊢ … = … + (… - ↑(kap_q (lev_q i) c) / 16777216 * Kb_q b 72 (fun j => X c (ls1 b j)) fun j => X c (ls1 b j))
      rcases hX with hv | hX
      swap
      --> hX : ∀ (c j : ℕ), j < sz1 b → X c (ls1 b j) = 0
      · have (L : ℕ) (w : ℕ → ℝ) : Kb_q b L (fun j => X c (ls1 b j)) w = 0 := sz fun j hj => by simp only [hX c j hj, zero_mul]
        simp only [this, mul_zero, sum_const_zero, sub_zero, add_zero]
      --> hX : ∀ b < 64, lev_q (64 * e + b) < 9 ∨ ∀ (c j : ℕ), j < sz1 b → X c (ls1 b j) = 0;  hv : lev_q i < 9
      rw [← sub_eq_iff_eq_add', ← sum_sub_distrib, sum_eq_single_of_mem c (mem_range.2 hc')]
      --> ⊢ ((∑ L ∈ range 73, F2r_q (lev_q i) L c c * …) - ∑ L ∈ range 73, mFr_q L c c * Kb_q b L (fun j => X c (ls1 b j)) fun j => X c (ls1 b j)) = (∑ L ∈ range 73, epr_q (ccl_q (lev_q i)) L * Kb_q b L (fun j => X c (ls1 b j)) fun j => X c (ls1 b j)) - …
      · rw [sc (n := 73) fun L hL => by rw [F2r_eq_q hc hv hc' hc' hL]]
        --> ⊢ ((∑ i_1 ∈ range 73, (cF_q (ccl_q (lev_q i)) i_1 c c - if i_1 = 72 then if c = c then ↑(kap_q (lev_q i) c) / 16777216 else 0 else 0) * Kb_q b i_1 (fun j => X c (ls1 b j)) fun j => X c (ls1 b j)) - …) = …
        simp only [cF_q, if_true, sub_mul, add_mul, sum_sub_distrib, sum_add_distrib, ite_mul, zero_mul]
        --> ⊢ ((((∑ x ∈ range 73, mFr_q x c c * Kb_q b x (fun j => X c (ls1 b j)) fun j => X c (ls1 b j)) + ∑ x ∈ range 73, epr_q (ccl_q (lev_q i)) x * Kb_q b x (fun j => X c (ls1 b j)) fun j => X c (ls1 b j)) - ∑ x ∈ range 73, if x = 72 then ↑(kap_q (lev_q i) c) / 16777216 * Kb_q b x (fun j => X c (ls1 b j)) fun j => X c (ls1 b j) else 0) - …) = …
        rw [sdl' (by omega : 72 < 73)]; /-> ⊢ ((… - …) - ∑ L ∈ range 73, mFr_q L c c * Kb_q b L (fun j => X c (ls1 b j)) fun j => X c (ls1 b j)) = (∑ L ∈ range 73, epr_q (ccl_q (lev_q i)) L * Kb_q b L (fun j => X c (ls1 b j)) fun j => X c (ls1 b j)) - ↑(kap_q (lev_q i) c) / 16777216 * Kb_q b 72 (fun j => X c (ls1 b j)) fun j => X c (ls1 b j) -/ ring
      --> ⊢ ∀ b_1 ∈ range mC, b_1 ≠ c → ((∑ L ∈ range 73, F2r_q (lev_q i) L c b_1 * Kb_q b L (fun j => X c (ls1 b j)) fun j => X b_1 (ls1 b j)) - ∑ L ∈ range 73, mFr_q L c b_1 * Kb_q b L (fun j => X c (ls1 b j)) fun j => X b_1 (ls1 b j)) = 0
      · exact fun d hd ne_q => sub_eq_zero.2 (sc fun L hL => by simp [F2r_eq_q hc hv hc' (mem_range.1 hd) hL, cF_q, ne_q.symm])
    rw [Qi_q, m1, a1, sc a4]
    by_cases q : i = 35
    --> q : i = 35  ⊢ (long)
    · obtain ⟨-, rfl⟩ := m3 q
      --> hb : 35 < 64;  hX : lev_q i < 9 ∨ ∀ (c j : ℕ), j < sz1 35 → X c (ls1 35 j) = 0;  m1 : i % 64 = 35
      --> m3 : i = 35 → e = 0 ∧ 35 = 35;  m4 : ∀ {r n : ℕ}, r < abk_q i * n → e = 0 ∧ 35 = 35 ∧ r < n
      --> a1 : (quad (sz0 35) (Zm_q i) fun a => v (ls0 35 a)) = ∑ a ∈ range (sz0 35), v (ls0 35 a) * Hop_q v (ls0 35 a) - cE_q e * ∑ a ∈ range (sz0 35), v (ls0 35 a) * v (ls0 35 a) - (↑(cNt_q e) - ↑(35 / 8 + 35 % 8)) * quad (sz0 35) (Yl_q i) fun a => v (ls0 35 a)
      --> a2 : ∀ (c : ℕ), (quad (sz1 35) (YP_q i) fun j => X c (ls1 35 j)) = (quad (sz1 35) (fun j k => Yf_q e (ls1 35 j) (ls1 35 k)) fun j => X c (ls1 35 j)) - ∑ L ∈ range 73, epr_q (ccl_q (lev_q i)) L * Kb_q 35 L (fun j => X c (ls1 35 j)) fun j => X c (ls1 35 j)
      --> a3 : ∀ (u : ℕ → ℝ), Kb_q 35 72 u u = ∑ j ∈ range (sz1 35), u j ^ 2  ⊢ (long)
      simp only [a2, kk_q, abk_q, if_pos q, AB_q, add_mul, sub_mul, sum_add_distrib, sum_sub_distrib, ← mul_sum, Nat.cast_one, one_mul]; ring
    --> q : ¬i = 35  ⊢ (long)
    · simp only [a2, kk_q, abk_q, if_neg q, sum_add_distrib, sum_sub_distrib, Nat.cast_zero, zero_mul, add_zero]; ring
  rw [sc key, sum_add_distrib, sum_add_distrib, sum_sub_distrib, sum_add_distrib, sum_add_distrib, ← mul_sum, ← mul_sum,
    ← F.p0.all fun a => v a * Hop_q v a, ← F.p0.all fun a => v a * v a, sin2 (range 64), sin3 (range 64), QT_q]
  refine congrArg₂ _ (congrArg₂ _ (congrArg₂ _ (congrArg₂ _ (congrArg₂ _ rfl (congrArg _ ?_)) ?_) rfl) ?_) ?_
  --> ⊢ (∑ b ∈ range mC, ∑ c ∈ range 222, ∑ a ∈ range 64, mSr_q 0 b c * Ob_q a c (fun a_1 => v (ls0 a a_1)) fun j => X b (ls1 a j)) = ∑ c ∈ range mC, ∑ x ∈ range 222, mSr_q 0 c x * ip v (Oop_q x (X c))
  · exact sc fun c _ => sc fun x hx => by rw [← mul_sum, Ob_all_q F hx]
  --> ⊢ (∑ b ∈ range mC, ∑ c ∈ range mC, ∑ d ∈ range 73, ∑ a ∈ range 64, mFr_q d b c * Kb_q a d (fun j => X b (ls1 a j)) fun j => X c (ls1 a j)) = ∑ c ∈ range mC, ∑ d ∈ range mC, ∑ L ∈ range 73, mFr_q L c d * KF_q L (X c) (X d)
  · exact sc fun c _ => sc fun d _ => sc fun L hL => by rw [← mul_sum, KF_blocks_q F hL]
  --> ⊢ ∑ x ∈ range 64, ((∑ c ∈ range mC, quad (sz1 x) (fun j k => Yf_q e (ls1 x j) (ls1 x k)) fun j => X c (ls1 x j)) - (↑(cNt_q e) - ↑(x / 8 + x % 8)) * quad (sz0 x) (Yl_q (64 * e + x)) fun a => v (ls0 x a)) = ∑ b ∈ range 64, NT_q e b v X
  · simp only [NT_q, sum_sub_distrib]
    --> ⊢ ((∑ x ∈ range 64, ∑ c ∈ range mC, …) - ∑ x ∈ range 64, …) = (∑ x ∈ range 64, ∑ c ∈ range mC, ∑ s ∈ range 2, quad (sz0 x) (Yl_q (64 * e + x)) fun a => X c (2 * ls0 x a + s)) - ∑ x ∈ range 64, (↑(cNt_q e) - ↑(x / 8 + x % 8)) * quad (sz0 x) (Yl_q (64 * e + x)) fun a => v (ls0 x a)
    rw [sum_comm, sum_comm (s := range 64) (t := range mC), sc fun c _ => Yf_all_q F e (X c)]
  --> ⊢ (∑ x ∈ range 64, if 64 * e + x = 35 then AB_q v X else 0) = if e = 0 then AB_q v X else 0
  · by_cases q : e = 0
    --> q : e = 0
    · simp [q]
    --> q : ¬e = 0
    · rw [if_neg q]; /-> ⊢ (∑ x ∈ range 64, if 64 * e + x = 35 then AB_q v X else 0) = 0 -/ exact sz fun b _ => if_neg (by omega)

namespace Car
variable (m : Car) (Φ : Fock) (f : Fock →ₗ[ℝ] ℝ)
def ar_q (a : ℕ) : ℝ := f (m.x a Φ)
def ar1_q (W : ℕ → Fock) (j : ℕ) : ℝ := f (m.x (j / 2) (W (j % 2)))
theorem sp_ar1_q (W) {s} (hs : s < 2) : sp_q (m.ar1_q f W) s = m.ar_q (W s) f := by
  funext a; simp only [sp_q, ar1_q, ar_q, dv' hs, md' hs]
theorem op_a_q {p t} (hp : p < 6) (ht : t < 2) : op (p + 6 * t) 0 (m.ar_q Φ f) = m.ar_q (m.a t (p + 1) Φ) f := by
  funext a
  have := m.x_op (j := p + 6 * t) (g := 0) (by omega) (by omega) a Φ
  rw [o, if_pos rfl, show (p + 6 * t) / 6 = t by omega, show (p + 6 * t) % 6 = p by omega] at this
  simp only [op, ar_q, this, map_smul, smul_eq_mul]
theorem op_c_q {p t} (hp : p < 6) (ht : t < 2) : op (p + 6 * t) 1 (m.ar_q Φ f) = m.ar_q (m.c t (p + 1) Φ) f := …  -- left out, as it's much like another proof
def Ox_q (x s : ℕ) : Fock := if x < 216 then ∑ t ∈ range 2, m.c t (x / 6 % 6 + 1) (m.a t (x % 6 + 1) (m.a s (x / 6 / 6 + 1) Φ))
  else m.a s (x - 216 + 1) Φ
def gH_q (x : ℕ) : ℝ := if x < 1296 then m.G Φ (x / 6 / 6 / 6 + 1) (x / 6 / 6 % 6 + 1) (x / 6 % 6 + 1) (x % 6 + 1)
  else m.g Φ ((x - 1296) / 6 + 1) ((x - 1296) % 6 + 1)
def gS_q (c x : ℕ) : ℝ := if x < 216 then m.G Φ (7 + c) (x / 6 % 6 + 1) (x / 6 / 6 + 1) (x % 6 + 1) else m.g Φ (7 + c) (x - 216 + 1)
def gF_q (L c d : ℕ) : ℝ := if L < 36 then m.G Φ (7 + c) (L / 6 + 1) (7 + d) (L % 6 + 1) else
  if L < 72 then m.G Φ (7 + c) (L / 6 - 6 + 1) (L % 6 + 1) (7 + d) else m.g Φ (7 + c) (7 + d)
def Em_q : ℝ := ∑ x ∈ range 1332, mH_q x * m.gH_q Φ x + 2 * ∑ c ∈ range mC, ∑ x ∈ range 222, mSr_q 0 c x * m.gS_q Φ c x +
  ∑ c ∈ range mC, ∑ d ∈ range mC, ∑ L ∈ range 73, mFr_q L c d * m.gF_q Φ L c d
def ab_q (c s : ℕ) : Fock := m.a s (7 + c) Φ + ∑ x ∈ range 222, ((mSr_q 1 c x - mSr_q 0 c x) / mK_q c) • m.Ox_q Φ x s

theorem ip_Oop_q (F : OccF) {x} (hx : x < 222) (X) :
    ip (m.ar_q Φ f) (Oop_q x X) = ∑ s ∈ range 2, ip (sp_q X s) (m.ar_q (m.Ox_q Φ x s) f) := …  -- left out, as it's proved elsewhere

theorem Em_eq_q (F : OccF) {n} (f : Fin n → Fock →ₗ[ℝ] ℝ) (h0 : ∀ w, ∑ t, ip (m.ar_q Φ (f t)) (m.ar_q w (f t)) = ⟪Φ, w⟫)
    (h1 : ∀ c < mC, ∀ s < 2, ∀ w, ∑ t, ip (m.ar_q (m.a s (7 + c) Φ) (f t)) (m.ar_q w (f t)) = ⟪m.a s (7 + c) Φ, w⟫) :
    ∑ t, QT_q (m.ar_q Φ (f t)) (fun c => m.ar1_q (f t) fun s => m.a s (7 + c) Φ) = m.Em_q Φ := by
  simp only [QT_q, sum_add_distrib, ← mul_sum, Em_q]
  refine congrArg₂ _ (congrArg₂ _ ?_ (congrArg _ ?_)) ?_
  --> ⊢ ∑ x, ip (m.ar_q Φ (f x)) (Hop_q (m.ar_q Φ (f x))) = ∑ x ∈ range 1332, mH_q x * m.gH_q Φ x
  · have (v : ℕ → ℝ) : ip v (Hop_q v) = ∑ x ∈ range 1332, mH_q x * ∑ s ∈ range 2, ∑ t ∈ range 2, ip v fun a => ev v (hG a x s t) := by
      simp only [ip, Hop_q, mul_sum, mul_left_comm (v _)]; /-> ⊢ ∑ x ∈ range 4096, ∑ x_1 ∈ range 1332, ∑ x_2 ∈ range 2, ∑ x_3 ∈ range 2, mH_q x_1 * (v x * ev v (hG x x_1 x_2 x_3)) = ∑ x ∈ range 1332, ∑ x_1 ∈ range 2, ∑ x_2 ∈ range 2, ∑ i ∈ range 4096, mH_q x * (v i * ev v (hG i x x_1 x_2)) -/ exact sin3 ..
    simp only [this]; rw [sum_comm]; refine sc fun x hx => ?_
    --> x : ℕ;  hx : x < 1332
    --> ⊢ (∑ x_1, mH_q x * ∑ s ∈ range 2, ∑ t ∈ range 2, ip (m.ar_q Φ (f x_1)) fun a => ev (m.ar_q Φ (f x_1)) (hG a x s t)) = mH_q x * m.gH_q Φ x
    rw [← mul_sum, sin2]; refine congrArg _ ?_
    --> ⊢ (∑ b ∈ range 2, ∑ c ∈ range 2, ∑ a, ip (m.ar_q Φ (f a)) fun a_1 => ev (m.ar_q Φ (f a)) (hG a_1 x b c)) = m.gH_q Φ x
    simp only [hG, gH_q]; split_ifs with h <;> refine sc fun s hs => ?_
    --> h : x < 1296;  s : ℕ;  hs : s < 2
    --> ⊢ (∑ x_1 ∈ range 2, ∑ x_2, ip (m.ar_q Φ (f x_2)) fun a => ev (m.ar_q Φ (f x_2)) (act (x / 6 % 6 + 6 * s) 0 (act (x % 6 + 6 * x_1) 0 (act (x / 6 / 6 % 6 + 6 * x_1) 1 (act (x / 6 / 6 / 6 + 6 * s) 1 (3 * a)))))) = ∑ t ∈ range 2, ⟪(m.a t (x / 6 / 6 % 6 + 1)) ((m.a s (x / 6 / 6 / 6 + 1)) Φ), (m.a t (x % 6 + 1)) ((m.a s (x / 6 % 6 + 1)) Φ)⟫
    · refine sc fun t ht => ?_
      --> t : ℕ;  ht : t < 2
      --> ⊢ (∑ x_1, ip (m.ar_q Φ (f x_1)) fun a => ev (m.ar_q Φ (f x_1)) (act (x / 6 % 6 + 6 * s) 0 (act (x % 6 + 6 * t) 0 (act (x / 6 / 6 % 6 + 6 * t) 1 …)))) = …
      simp only [ev_act, ev_zero, m.op_a_q _ _ (Nat.mod_lt _ (by omega : 0 < 6)) hs, m.op_a_q _ _ (Nat.mod_lt _ (by omega : 0 < 6)) ht,
        m.op_c_q _ _ (Nat.mod_lt _ (by omega : 0 < 6)) ht, m.op_c_q _ _ (by omega : x / 6 / 6 / 6 < 6) hs]
      --> ⊢ (∑ x_1, ip (m.ar_q Φ (f x_1)) fun a => m.ar_q ((m.c s (x / 6 / 6 / 6 + 1)) ((m.c t (x / 6 / 6 % 6 + 1)) ((m.a t (x % 6 + 1)) ((m.a s (x / 6 % 6 + 1)) Φ)))) (f x_1) a) = …
      rw [h0, m.adj', m.adj']
    --> h : ¬x < 1296;  s : ℕ;  hs : s < 2
    --> ⊢ (∑ x_1 ∈ range 2, ∑ x_2, ip (m.ar_q Φ (f x_2)) fun a => ev (m.ar_q Φ (f x_2)) (act ((x - 1296) % 6 + 6 * s) 0 (act ((x - 1296) / 6 + 6 * s) 1 (3 * a + 2 * x_1)))) = ⟪(m.a s ((x - 1296) / 6 + 1)) Φ, (m.a s ((x - 1296) % 6 + 1)) Φ⟫
    · simp only [ev_act, s2, mul_zero, add_zero, mul_one, ev_zero, ev_two, m.op_a_q _ _ (Nat.mod_lt _ (by omega : 0 < 6)) hs,
        m.op_c_q _ _ (by omega : (x - 1296) / 6 < 6) hs]
      --> ⊢ ((∑ x_1, ip (m.ar_q Φ (f x_1)) fun a => m.ar_q ((m.c s ((x - 1296) / 6 + 1)) ((m.a s ((x - 1296) % 6 + 1)) Φ)) (f x_1) a) + ∑ x, ip (m.ar_q Φ (f x)) fun a => 0) = …
      rw [h0, m.adj']; /-> ⊢ (… + ∑ x, ip (m.ar_q Φ (f x)) fun a => 0) = ⟪(m.a s ((x - 1296) / 6 + 1)) Φ, (m.a s ((x - 1296) % 6 + 1)) Φ⟫ -/ simp [ip]
  --> ⊢ ∑ i, ∑ x ∈ range mC, ∑ x_1 ∈ range 222, mSr_q 0 x x_1 * ip (m.ar_q Φ (f i)) (Oop_q x_1 (m.ar1_q (f i) fun s => (m.a s (7 + x)) Φ)) = ∑ c ∈ range mC, ∑ x ∈ range 222, mSr_q 0 c x * m.gS_q Φ c x
  · rw [sin2]; refine sc fun c hc => sc fun x hx => ?_
    --> c : ℕ;  hc : c < mC;  x : ℕ;  hx : x < 222
    --> ⊢ ∑ a, mSr_q 0 c x * ip (m.ar_q Φ (f a)) (Oop_q x (m.ar1_q (f a) fun s => (m.a s (7 + c)) Φ)) = mSr_q 0 c x * m.gS_q Φ c x
    rw [← mul_sum]; refine congrArg _ ?_
    --> ⊢ ∑ i, ip (m.ar_q Φ (f i)) (Oop_q x (m.ar1_q (f i) fun s => (m.a s (7 + c)) Φ)) = m.gS_q Φ c x
    simp only [m.ip_Oop_q _ _ F hx]; rw [sum_comm, sc fun s hs => by simp only [m.sp_ar1_q _ _ hs]; /-> s : ℕ;  hs : s < 2  ⊢ ∑ x_1, ip (m.ar_q ((m.a s (7 + c)) Φ) (f x_1)) (m.ar_q (m.Ox_q Φ x s) (f x_1)) = ?m.308 s -/ exact h1 c hc s hs _]
    --> ⊢ ∑ i ∈ range 2, ⟪(m.a i (7 + c)) Φ, m.Ox_q Φ x i⟫ = m.gS_q Φ c x
    simp only [gS_q, Ox_q]; split_ifs <;> simp only [G, g, inner_sum, m.adj']
  --> ⊢ ∑ x, ∑ x_1 ∈ range mC, ∑ x_2 ∈ range mC, ∑ x_3 ∈ range 73, mFr_q x_3 x_1 x_2 * KF_q x_3 (m.ar1_q (f x) fun s => (m.a s (7 + x_1)) Φ) (m.ar1_q (f x) fun s => (m.a s (7 + x_2)) Φ) = ∑ c ∈ range mC, ∑ d ∈ range mC, ∑ L ∈ range 73, mFr_q L c d * m.gF_q Φ L c d
  · rw [sin3]; refine sc fun c hc => sc fun d _ => sc fun L hL => ?_
    --> c : ℕ;  hc : c < mC;  d : ℕ;  x✝ : d < mC;  L : ℕ;  hL : L < 73
    --> ⊢ ∑ a, mFr_q L c d * KF_q L (m.ar1_q (f a) fun s => (m.a s (7 + c)) Φ) (m.ar1_q (f a) fun s => (m.a s (7 + d)) Φ) = mFr_q L c d * m.gF_q Φ L c d
    rw [← mul_sum]; refine congrArg _ ?_
    --> ⊢ ∑ i, KF_q L (m.ar1_q (f i) fun s => (m.a s (7 + c)) Φ) (m.ar1_q (f i) fun s => (m.a s (7 + d)) Φ) = m.gF_q Φ L c d
    simp only [KF_eq_q, gF_q]; rw [sin2]
    --> ⊢ (∑ b ∈ range 2, ∑ c_1 ∈ range 2, ∑ a, ip (sp_q (m.ar1_q (f a) fun s => (m.a s (7 + c)) Φ) b) fun a_1 => ev (m.ar1_q (f a) fun s => (m.a s (7 + d)) Φ) (dG (2 * a_1 + b) L c_1)) = if L < 36 then m.G Φ (7 + c) (L / 6 + 1) (7 + d) (L % 6 + 1) else if L < 72 then m.G Φ (7 + c) (L / 6 - 6 + 1) (L % 6 + 1) (7 + d) else m.g Φ (7 + c) (7 + d)
    have m6 : L % 6 < 6 := by omega
    split_ifs with h h' <;> refine sc fun s hs => ?_
    --> h : L < 36;  s : ℕ;  hs : s < 2
    --> ⊢ (∑ c_1 ∈ range 2, ∑ a, ip (sp_q … s) fun a_1 => ev … (dG (2 * a_1 + s) L c_1)) = ∑ t ∈ range 2, ⟪(m.a t (L / 6 + 1)) ((m.a s (7 + c)) Φ), (m.a t (L % 6 + 1)) ((m.a s (7 + d)) Φ)⟫
    · refine sc fun t ht => ?_
      --> t : ℕ;  ht : t < 2  ⊢ (∑ a, ip … fun a_1 => ev … (dG (2 * a_1 + s) L t)) = …
      simp only [dG, if_pos h, dv' hs, md' hs, ev_g1'_q, m.sp_ar1_q _ _ hs, ev_act, ev_zero, m.op_a_q _ _ m6 ht, m.op_c_q _ _ (by omega : L / 6 < 6) ht]
      --> ⊢ (∑ x, ip (m.ar_q ((m.a s (7 + c)) Φ) (f x)) fun a => m.ar_q ((m.c t (L / 6 + 1)) ((m.a t (L % 6 + 1)) ((m.a s (7 + d)) Φ))) (f x) a) = …
      rw [h1 c hc s hs, m.adj']
    --> h : ¬L < 36;  h' : L < 72;  s : ℕ;  hs : s < 2
    --> ⊢ (∑ c_1 ∈ range 2, ∑ a, ip (sp_q … s) fun a_1 => ev … (dG (2 * a_1 + s) L c_1)) = ∑ t ∈ range 2, ⟪(m.a t (L / 6 - 6 + 1)) ((m.a s (7 + c)) Φ), (m.a t (7 + d)) ((m.a s (L % 6 + 1)) Φ)⟫
    · refine sc fun t ht => ?_
      --> t : ℕ;  ht : t < 2  ⊢ (∑ a, ip … fun a_1 => ev … (dG (2 * a_1 + s) L t)) = …
      have (u w : ℕ → ℝ) : ip u (fun a => -w a) = -ip u w := by simp [ip]
      simp only [dG, if_neg h, if_pos h', dv' hs, md' hs, ev_g1'_q, m.sp_ar1_q _ _ hs, m.sp_ar1_q _ _ ht, ev_act, ev_one, m.op_a_q _ _ m6 hs,
        m.op_c_q _ _ (by omega : L / 6 - 6 < 6) ht, this, sum_neg_distrib]
      --> ⊢ -∑ x, ip (m.ar_q ((m.a s (7 + c)) Φ) (f x)) (m.ar_q ((m.c t (L / 6 - 6 + 1)) ((m.a s (L % 6 + 1)) ((m.a t (7 + d)) Φ))) (f x)) = …
      rw [h1 c hc s hs, m.adj', m.aa s (L % 6 + 1), inner_neg_right, neg_neg]
    --> h : ¬L < 36;  h' : ¬L < 72;  s : ℕ;  hs : s < 2
    --> ⊢ (∑ c_1 ∈ range 2, ∑ a, ip (sp_q … s) fun a_1 => ev … (dG (2 * a_1 + s) L c_1)) = ⟪(m.a s (7 + c)) Φ, (m.a s (7 + d)) Φ⟫
    · simp only [dG, if_neg h, if_neg h', dv' hs, md' hs, ev_g1'_q, m.sp_ar1_q _ _ hs, s2, mul_zero, add_zero, mul_one, ev_zero, ev_two]
      --> ⊢ ((∑ x, ip (m.ar_q ((m.a s (7 + c)) Φ) (f x)) fun a => m.ar_q ((m.a s (7 + d)) Φ) (f x) a) + ∑ x, ip (m.ar_q ((m.a s (7 + c)) Φ) (f x)) fun a => 0) = …
      rw [h1 c hc s hs]; /-> ⊢ (… + ∑ x, ip (m.ar_q ((m.a s (7 + c)) Φ) (f x)) fun a => 0) = ⟪(m.a s (7 + c)) Φ, (m.a s (7 + d)) Φ⟫ -/ simp [ip]
end Car

theorem cnt_sum_q {u d : ℝ} {n : ℕ} {w : ℕ → Fock} (y : ℕ → ℝ) (h : ∀ a < n, Cnt u d (w a)) : Cnt u d (∑ a ∈ range n, y a • w a) := …  -- left out, as it's much like another proof
theorem Car.cnt0_q (m : Car) (F : OccF) {u d : ℝ} {Φ} (h : Cnt u d Φ) {b a} (hb : b < 64) (ha : a < sz0 b) :
    Cnt (u - (b / 8 : ℕ)) (d - (b % 8 : ℕ)) (m.x (ls0 b a) Φ) := …  -- left out, as it's much like another proof
theorem Car.cnt1_q (m : Car) (F : OccF) {u d : ℝ} {Φ} (h : Cnt u d Φ) {b a} (hb : b < 64) (ha : a < sz1 b) (c) :
    Cnt (u - (b / 8 : ℕ)) (d - (b % 8 : ℕ)) (m.x (ls1 b a / 2) (m.a (ls1 b a % 2) c Φ)) := …  -- left out, as it's much like another proof

theorem number_le_q (m : Car) (F : OccF) {u d N : ℝ} {Φ} (h : Cnt u d Φ) (hN : u + d ≤ N) {b} (hb : b < 64) {Y} (hY : psd (sz0 b) Y) :
    ∑ c ∈ range mC, ∑ s ∈ range 2, ∑ i ∈ range (sz0 b), ∑ j ∈ range (sz0 b), Y i j * ⟪m.x (ls0 b i) (m.a s (7 + c) Φ), m.x (ls0 b j) (m.a s (7 + c) Φ)⟫ ≤
      (N - (b / 8 + b % 8 : ℕ)) * ∑ i ∈ range (sz0 b), ∑ j ∈ range (sz0 b), Y i j * ⟪m.x (ls0 b i) Φ, m.x (ls0 b j) Φ⟫ := …  -- left out, as it's much like another proof

theorem model_q (m : Car) (F : OccF) (hc : Coneq.Facts) (h : Blkq.Facts) : ∃ l : ℕ → Fock →ₗ[ℝ] ℝ, ∀ e < 3, ∀ (u d : ℝ) Φ, Cnt u d Φ →
    u ≤ cNu_q e → d ≤ cNd_q e → u + d ≤ cNt_q e → (e = 0 → Sp Φ = 0 ∧ ∀ k < 99, l k Φ = 0) → (e = 0 → cNu_q 0 = 4 ∧ cNd_q 0 = 3 ∧ cNt_q 0 = 7) →
    cE_q e * ⟪Φ, Φ⟫ ≤ m.Em_q Φ + if e = 0 then ∑ c ∈ range mC, mK_q c * ∑ j ∈ range (sz1 35), ‖m.x (ls1 35 j / 2) (m.ab_q Φ c (ls1 35 j % 2))‖ ^ 2 else 0 := by
  have hK := h.1
  --> hK : ∀ c < mC, 0 < mK_q c
  choose! V hV using fun ha : actv_q 35 = 1 => block_q F h (i := 35) (by omega) ha hc
  --> V : ℕ → ℕ → ℝ
  --> hV : actv_q 35 = 1 → ∀ (x0 : ℕ → ℝ) (x : ℕ → ℕ → ℝ), (∀ k < abk_q 35 * 99, ∑ a ∈ range (sz0 (35 % 64)), zz_q k a * x0 a + ∑ e ∈ range (nE_q 35), zz_q k (sz0 (35 % 64) + e) * ∑ j ∈ range (sz1 (35 % 64)), x (ec_q 35 e) j * V j (eg_q 35 e) = 0) → 0 ≤ Qi_q 35 x0 x
  let y (k : ℕ) : Module.End ℝ Fock := ∑ a ∈ range (sz0 35), zz_q k a • m.x (ls0 35 a) + ∑ e ∈ range (nE_q 35), zz_q k (sz0 35 + e) •
    ∑ j ∈ range (sz1 35), V j (eg_q 35 e) • (m.x (ls1 35 j / 2) * m.a (ls1 35 j % 2) (7 + ec_q 35 e))
  refine ⟨fun k => vc ∘ₗ y k, fun e he u d Φ hΦ hu hd ht hs h0 => ?_⟩
  --> e : ℕ;  he : e < 3;  u d : ℝ;  Φ : Fock;  hΦ : Cnt u d Φ;  hu : u ≤ ↑(cNu_q e);  hd : d ≤ ↑(cNd_q e)
  --> ht : u + d ≤ ↑(cNt_q e);  hs : e = 0 → Sp Φ = 0 ∧ ∀ k < 99, ((fun k => vc ∘ₗ y k) k) Φ = 0
  --> h0 : e = 0 → cNu_q 0 = 4 ∧ cNd_q 0 = 3 ∧ cNt_q 0 = 7
  obtain ⟨n, f, hf⟩ := coords (range 4096 ×ˢ range (mC + 1) ×ˢ range 2) fun i => m.x i.1 (if i.2.1 = mC then Φ else m.a i.2.2 (7 + i.2.1) Φ)
  --> n : ℕ;  f : Fin n → Fock →ₗ[ℝ] ℝ
  --> hf : ∀ i ∈ range 4096 ×ˢ range (mC + 1) ×ˢ range 2, ∀ (w : Fock), ⟪(m.x i.1) (if i.2.1 = mC then Φ else (m.a i.2.2 (7 + i.2.1)) Φ), w⟫ = ∑ t, (f t) ((m.x i.1) (if i.2.1 = mC then Φ else (m.a i.2.2 (7 + i.2.1)) Φ)) * (f t) w
  have f0 {a} (ha : a < 4096) (w) : ∑ t, f t (m.x a Φ) * f t w = ⟪m.x a Φ, w⟫ := by
    simpa using (hf (a, mC, 0) (by simp [ha]) w).symm
  have f1 {a c s} (ha : a < 4096) (hc : c < mC) (hs : s < 2) (w) : ∑ t, f t (m.x a (m.a s (7 + c) Φ)) * f t w = ⟪m.x a (m.a s (7 + c) Φ), w⟫ := by
    simpa [hc.ne] using (hf (a, c, s) (by simp only [mem_product, mem_range]; omega) w).symm
  have I {W : Fock} (h : ∀ a < 4096, ∀ w, ∑ t, f t (m.x a W) * f t w = ⟪m.x a W, w⟫) (w) : ∑ t, ip (m.ar_q W (f t)) (m.ar_q w (f t)) = ⟪W, w⟫ := by
    unfold ip; rw [sum_comm, ← m.x_inner]; /-> ⊢ ∑ y ∈ range 4096, ∑ x, m.ar_q W (f x) y * m.ar_q w (f x) y = ∑ a ∈ range 4096, ⟪(m.x a) W, (m.x a) w⟫ -/ exact sc fun a ha => h a ha _
  have dead {b w} (hb : b < 64) (ha : actv_q (64 * e + b) ≠ 1) (hw : Cnt (u - (b / 8 : ℕ)) (d - (b % 8 : ℕ)) w) : w = 0 := by
    by_contra ne_q
    --> ne_q : ¬w = 0  ⊢ False
    have a : ((b / 8 : ℕ) : ℝ) ≤ u := by by_contra! q; exact ne_q (tot_neg hw.1 (by linarith))
    have b' : ((b % 8 : ℕ) : ℝ) ≤ d := by by_contra! q; exact ne_q (tot_neg hw.2 (by linarith))
    refine ha (if_pos ?_)
    --> ⊢ (64 * e + b) % 64 / 8 ≤ cNu_q ((64 * e + b) / 64) ∧ (64 * e + b) % 64 % 8 ≤ cNd_q ((64 * e + b) / 64) ∧ (64 * e + b) % 64 / 8 + (64 * e + b) % 64 % 8 ≤ cNt_q ((64 * e + b) / 64)
    rw [md' hb, dv' hb]
    --> ⊢ b / 8 ≤ cNu_q e ∧ b % 8 ≤ cNd_q e ∧ b / 8 + b % 8 ≤ cNt_q e
    exact ⟨Nat.cast_le.1 (a.trans hu), Nat.cast_le.1 (b'.trans hd), (Nat.cast_le (α := ℝ)).1 (by rw [Nat.cast_add]; /-> ⊢ ↑(b / 8) + ↑(b % 8) ≤ ↑(cNt_q e) -/ linarith)⟩
  have sp0 (W t a) (z : m.x a W = 0) : ∑ p ∈ range 6, ev (m.ar_q W (f t)) (sG0 a p) = f t (m.x a (Sp W)) := by
    rw [m.x_Sp a W z, map_sum]
    --> ⊢ … = ∑ x ∈ range 6, (f t) ((m.x a) ((m.c 0 (x + 1)) ((m.a 1 (x + 1)) W)))
    exact sc fun p hp => by rw [sG0, ev_act, ev_act, ev_zero, m.op_a_q _ _ hp (by omega), m.op_c_q _ _ hp (by omega), Car.ar_q]
  have real (t : Fin n) := (Qi_all_q F hc e (m.ar_q Φ (f t)) (fun c => m.ar1_q (f t) fun s => m.a s (7 + c) Φ)
    (fun b hb => by
      --> t : Fin n;  b : ℕ;  hb : b < 64
      --> ⊢ lev_q (64 * e + b) < 9 ∨ ∀ (c j : ℕ), j < sz1 b → m.ar1_q (f t) (fun s => (m.a s (7 + c)) Φ) (ls1 b j) = 0
      by_cases ha : actv_q (64 * e + b) = 1
      --> ha : actv_q (64 * e + b) = 1
      · exact .inl (blk1_q h _ (by omega) 0 (by omega)).1
      --> ha : ¬actv_q (64 * e + b) = 1
      · exact .inr fun c j hj => by rw [Car.ar1_q, dead hb ha (m.cnt1_q F hΦ hb hj _), map_zero])
    (fun q r hr => by
      --> t : Fin n;  q : e = 0;  r : ℕ;  hr : r < sz0 42
      --> ⊢ ∑ t_1 ∈ range 6, ev (m.ar_q Φ (f t)) (sG0 (ls0 42 r) t_1) = 0
      rw [sp0 _ _ _ (tot_neg (m.cnt0_q F hΦ (by omega) hr).1 (by rw [q, (h0 q).1] at hu; norm_num at hu ⊢; linarith)), (hs q).1, map_zero, map_zero])
    (fun q c r hr => by
      --> t : Fin n;  q : e = 0;  c r : ℕ;  hr : r < sz1 42
      --> ⊢ ∑ t_1 ∈ range 7, ev (m.ar1_q (f t) fun s => (m.a s (7 + c)) Φ) (sG1 (ls1 42 r) t_1) = 0
      have z := tot_neg (m.cnt1_q F hΦ (by omega) hr (7 + c)).1 (by rw [q, (h0 q).1] at hu; norm_num at hu ⊢; linarith)
      --> z : (m.x (ls1 42 r / 2)) ((m.a (ls1 42 r % 2) (7 + c)) Φ) = 0
      generalize ls1 42 r = j at z ⊢
      --> j : ℕ;  z : (m.x (j / 2)) ((m.a (j % 2) (7 + c)) Φ) = 0
      --> ⊢ ∑ t_1 ∈ range 7, ev (m.ar1_q (f t) fun s => (m.a s (7 + c)) Φ) (sG1 j t_1) = 0
      rw [sum_range_succ, sc (n := 6) fun p hp => by rw [sG1, if_pos hp, ev_g1'_q, m.sp_ar1_q _ _ (by omega)], sp0 _ _ _ z, sG1, if_neg (by omega),
        ev_g1'_q, m.sp_ar1_q _ _ (by omega)]
      --> ⊢ (f t) ((m.x (j / 2)) (Sp ((m.a (j % 2) (7 + c)) Φ))) + ev (m.ar_q ((m.a 1 (7 + c)) Φ) (f t)) (3 * (j / 2) + 2 * (j % 2)) = 0
      have := congrArg (fun w => f t (m.x (j / 2) w)) (m.a_Sp (j % 2) (7 + c) Φ).symm
      --> this : (f t) ((m.x (j / 2)) (Sp ((m.a (j % 2) (7 + c)) Φ) + dl (j % 2) 0 • (m.a 1 (7 + c)) Φ)) = (f t) ((m.x (j / 2)) ((m.a (j % 2) (7 + c)) (Sp Φ)))
      rcases Nat.mod_two_eq_zero_or_one j with e | e <;> simpa [e, dl, (hs q).1, Car.ar_q] using this)).le.trans' (snn fun b hb => by
      --> t : Fin n;  b : ℕ;  hb : b < 64
      --> ⊢ 0 ≤ Qi_q (64 * e + b) (fun a => m.ar_q Φ (f t) (ls0 b a)) fun c j => m.ar1_q (f t) (fun s => (m.a s (7 + c)) Φ) (ls1 b j)
      by_cases ha : actv_q (64 * e + b) = 1
      --> ha : actv_q (64 * e + b) = 1
      · by_cases q : 64 * e + b = 35
        swap
        --> q : ¬64 * e + b = 35
        · obtain ⟨V, hV⟩ := block_q F h (by omega) ha hc
          --> hV✝ : actv_q 35 = 1 → ∀ (x0 : ℕ → ℝ) (x : ℕ → ℕ → ℝ), (∀ k < abk_q 35 * 99, ∑ a ∈ range (sz0 (35 % 64)), zz_q k a * x0 a + ∑ e ∈ range (nE_q 35), zz_q k (sz0 (35 % 64) + e) * ∑ j ∈ range (sz1 (35 % 64)), x (ec_q 35 e) j * V✝ j (eg_q 35 e) = 0) → 0 ≤ Qi_q 35 x0 x
          --> hV : ∀ (x0 : ℕ → ℝ) (x : ℕ → ℕ → ℝ), (∀ k < abk_q (64 * e + b) * 99, ∑ a ∈ range (sz0 ((64 * e + b) % 64)), zz_q k a * x0 a + ∑ e_1 ∈ range (nE_q (64 * e + b)), zz_q k (sz0 ((64 * e + b) % 64) + e_1) * ∑ j ∈ range (sz1 ((64 * e + b) % 64)), x (ec_q (64 * e + b) e_1) j * V j (eg_q (64 * e + b) e_1) = 0) → 0 ≤ Qi_q (64 * e + b) x0 x
          exact hV _ _ (by simp [abk_q, q])
        --> q : 64 * e + b = 35
        obtain ⟨rfl, rfl⟩ : e = 0 ∧ b = 35 := by omega
        --> ⊢ 0 ≤ Qi_q (64 * 0 + 35) (fun a => m.ar_q Φ (f t) (ls0 35 a)) fun c j => m.ar1_q (f t) (fun s => (m.a s (7 + c)) Φ) (ls1 35 j)
        refine hV ha _ _ fun k hk => ?_
        --> k : ℕ;  hk : k < abk_q 35 * 99
        --> ⊢ ∑ a ∈ range (sz0 (35 % 64)), zz_q k a * m.ar_q Φ (f t) (ls0 35 a) + ∑ e ∈ range (nE_q 35), zz_q k (sz0 (35 % 64) + e) * ∑ j ∈ range (sz1 (35 % 64)), m.ar1_q (f t) (fun s => (m.a s (7 + ec_q 35 e)) Φ) (ls1 35 j) * V j (eg_q 35 e) = 0
        have c1 := cnt_sum_q (zz_q k) fun a (ha : a < sz0 35) => m.cnt0_q F hΦ (by omega) ha
        --> c1 : Cnt (u - ↑(35 / 8)) (d - ↑(35 % 8)) (∑ a ∈ range (sz0 35), zz_q k a • (m.x (ls0 35 a)) Φ)
        have c2 := cnt_sum_q (n := nE_q 35) (fun e => zz_q k (sz0 35 + e)) fun e _ =>
          cnt_sum_q (V · (eg_q 35 e)) fun a (ha : a < sz1 35) => m.cnt1_q F hΦ (by omega) ha (7 + ec_q 35 e)
        --> c2 : Cnt (u - ↑(35 / 8)) (d - ↑(35 % 8)) (∑ a ∈ range (nE_q 35), zz_q k (sz0 35 + a) • ∑ a_1 ∈ range (sz1 35), V a_1 (eg_q 35 a) • (m.x (ls1 35 a_1 / 2)) ((m.a (ls1 35 a_1 % 2) (7 + ec_q 35 a)) Φ))
        have c3 : Cnt (u - (35 / 8 : ℕ)) (d - (35 % 8 : ℕ)) (y k Φ) := by
          simp only [y, LinearMap.add_apply, LinearMap.sum_apply, LinearMap.smul_apply, Module.End.mul_apply]
          --> ⊢ Cnt (u - ↑(35 / 8)) (d - ↑(35 % 8)) (∑ x ∈ range (sz0 35), zz_q k x • (m.x (ls0 35 x)) Φ + ∑ x ∈ range (nE_q 35), zz_q k (sz0 35 + x) • ∑ x_1 ∈ range (sz1 35), V x_1 (eg_q 35 x) • (m.x (ls1 35 x_1 / 2)) ((m.a (ls1 35 x_1 % 2) (7 + ec_q 35 x)) Φ))
          exact ⟨by rw [map_add, c1.1, c2.1, smul_add], by rw [map_add, c1.2, c2.2, smul_add]⟩
        have := congrArg (f t) (c3.vacuum (by rw [(h0 rfl).2.2] at ht; norm_num at ht ⊢; linarith) ((hs rfl).2 k (by simpa [abk_q] using hk)))
        --> this : (f t) ((y k) Φ) = (f t) 0
        simpa [y, Car.ar_q, Car.ar1_q, mul_comm (V _ _)] using this
      --> ha : ¬actv_q (64 * e + b) = 1
      have z0 (a) (ha' : a < sz0 b) : m.ar_q Φ (f t) (ls0 b a) = 0 := by rw [Car.ar_q, dead hb ha (m.cnt0_q F hΦ hb ha'), map_zero]
      have z1 (c a) (ha' : a < sz1 b) : m.ar1_q (f t) (fun s => m.a s (7 + c) Φ) (ls1 b a) = 0 := by
        rw [Car.ar1_q, dead hb ha (m.cnt1_q F hΦ hb ha' _), map_zero]
      simp only [← mem_range] at z0 z1
      --> z0 : ∀ a ∈ range (sz0 b), m.ar_q Φ (f t) (ls0 b a) = 0
      --> z1 : ∀ (c a : ℕ), a ∈ range (sz1 b) → m.ar1_q (f t) (fun s => (m.a s (7 + c)) Φ) (ls1 b a) = 0
      simp +contextual only [Qi_q, md' hb, quad, Ob_q, Kb_q, bil_q, z0, z1]; simp)
  --> real : ∀ (t : Fin n), 0 ≤ ((QT_q (m.ar_q Φ (f t)) fun c => m.ar1_q (f t) fun s => (m.a s (7 + c)) Φ) - cE_q e * ip (m.ar_q Φ (f t)) (m.ar_q Φ (f t)) + ∑ b ∈ range 64, NT_q e b (m.ar_q Φ (f t)) fun c => m.ar1_q (f t) fun s => (m.a s (7 + c)) Φ) + if e = 0 then AB_q (m.ar_q Φ (f t)) fun c => m.ar1_q (f t) fun s => (m.a s (7 + c)) Φ else 0
  have tot := sum_nonneg fun t (_ : t ∈ univ) => real t
  --> tot : 0 ≤ ∑ i, (((QT_q (m.ar_q Φ (f i)) fun c => m.ar1_q (f i) fun s => (m.a s (7 + c)) Φ) - cE_q e * ip (m.ar_q Φ (f i)) (m.ar_q Φ (f i)) + ∑ b ∈ range 64, NT_q e b (m.ar_q Φ (f i)) fun c => m.ar1_q (f i) fun s => (m.a s (7 + c)) Φ) + if e = 0 then AB_q (m.ar_q Φ (f i)) fun c => m.ar1_q (f i) fun s => (m.a s (7 + c)) Φ else 0)
  rw [sum_add_distrib, sum_add_distrib, sum_sub_distrib, ← mul_sum, I (fun a ha => f0 ha),
    m.Em_eq_q Φ F f (I fun a ha => f0 ha) (fun c hc s hs => I fun a ha => f1 ha hc hs), sum_comm] at tot
  --> tot : 0 ≤ (m.Em_q Φ - cE_q e * ⟪Φ, Φ⟫ + ∑ y ∈ range 64, ∑ x, NT_q e y (m.ar_q Φ (f x)) fun c => m.ar1_q (f x) fun s => (m.a s (7 + c)) Φ) + ∑ x, if e = 0 then AB_q (m.ar_q Φ (f x)) fun c => m.ar1_q (f x) fun s => (m.a s (7 + c)) Φ else 0
  have nt : ∑ b ∈ range 64, ∑ t, NT_q e b (m.ar_q Φ (f t)) (fun c => m.ar1_q (f t) fun s => m.a s (7 + c) Φ) ≤ 0 := by
    refine sum_nonpos fun b hb => ?_
    --> b : ℕ;  hb : b ∈ range 64
    --> ⊢ (∑ t, NT_q e b (m.ar_q Φ (f t)) fun c => m.ar1_q (f t) fun s => (m.a s (7 + c)) Φ) ≤ 0
    have hb := mem_range.1 hb
    --> hb : b < 64
    have Q {W : Fock} (h : ∀ a < 4096, ∀ w, ∑ t, f t (m.x a W) * f t w = ⟪m.x a W, w⟫) (Y) :
        ∑ t, (quad (sz0 b) Y fun a => m.ar_q W (f t) (ls0 b a)) = ∑ i ∈ range (sz0 b), ∑ j ∈ range (sz0 b), Y i j * ⟪m.x (ls0 b i) W, m.x (ls0 b j) W⟫ := by
      unfold quad; rw [sin2]
      --> ⊢ ∑ b_1 ∈ range (sz0 b), ∑ c ∈ range (sz0 b), ∑ a, (fun a_1 => m.ar_q W (f a) (ls0 b a_1)) b_1 * Y b_1 c * (fun a_1 => m.ar_q W (f a) (ls0 b a_1)) c = …
      exact sc fun i hi => sc fun j _ => by rw [← h _ (F.p0.2 b hb i hi).1, mul_sum]; exact sum_congr rfl fun _ _ => by simp only [Car.ar_q]; /-> i : ℕ;  hi : i < sz0 b;  j : ℕ;  x✝² : j < sz0 b;  x✝¹ : Fin n;  x✝ : x✝¹ ∈ univ  ⊢ (f x✝¹) ((m.x (ls0 b i)) W) * Y i j * (f x✝¹) ((m.x (ls0 b j)) W) = Y i j * ((f x✝¹) ((m.x (ls0 b i)) W) * (f x✝¹) ((m.x (ls0 b j)) W)) -/ ring
    simp only [NT_q, sum_sub_distrib, ← mul_sum]
    --> ⊢ ((∑ x, ∑ x_1 ∈ range mC, ∑ x_2 ∈ range 2, quad (sz0 b) (Yl_q (64 * e + b)) fun a => m.ar1_q (f x) (fun s => (m.a s (7 + x_1)) Φ) (2 * ls0 b a + x_2)) - (↑(cNt_q e) - ↑(b / 8 + b % 8)) * ∑ i, quad (sz0 b) (Yl_q (64 * e + b)) fun a => m.ar_q Φ (f i) (ls0 b a)) ≤ 0
    rw [Q fun a ha => f0 ha, sin2, sc fun c hc => sc fun s hs => (sum_congr rfl fun t _ => by simp only [Car.ar1_q, Car.ar_q, dv' hs, md' hs]).trans (Q (fun a ha => f1 ha hc hs) (Yl_q (64 * e + b))), sub_nonpos]
    --> ⊢ ∑ i ∈ range mC, ∑ i_1 ∈ range 2, ∑ i_2 ∈ range (sz0 b), ∑ j ∈ range (sz0 b), Yl_q (64 * e + b) i_2 j * ⟪(m.x (ls0 b i_2)) ((m.a i_1 (7 + i)) Φ), (m.x (ls0 b j)) ((m.a i_1 (7 + i)) Φ)⟫ ≤ (↑(cNt_q e) - ↑(b / 8 + b % 8)) * ∑ i ∈ range (sz0 b), ∑ j ∈ range (sz0 b), Yl_q (64 * e + b) i j * ⟪(m.x (ls0 b i)) Φ, (m.x (ls0 b j)) Φ⟫
    by_cases ha : actv_q (64 * e + b) = 1
    --> ha : actv_q (64 * e + b) = 1
    · have := (blk1_q h (64 * e + b) (by omega) 0 (by omega)).2.2.2.2.2.2.2.2.2.1
      --> this : psd (sz0 ((64 * e + b) % 64)) fun a b_1 => Yl_q (64 * e + b) a b_1
      rw [md' hb] at this
      --> this : psd (sz0 b) fun a b_1 => Yl_q (64 * e + b) a b_1
      exact number_le_q m F hΦ ht hb this
    --> ha : ¬actv_q (64 * e + b) = 1
    have z0 (a) (ha' : a ∈ range (sz0 b)) := dead hb ha (m.cnt0_q F hΦ hb (mem_range.1 ha'))
    --> z0 : ∀ a ∈ range (sz0 b), (m.x (ls0 b a)) Φ = 0
    have z1 (s c a) (ha' : a ∈ range (sz0 b)) : m.x (ls0 b a) (m.a s (7 + c) Φ) = 0 := by
      simpa [z0 a ha'] using (m.x_a s c (ls0 b a) Φ).symm
    simp +contextual only [z0, z1]; /-> ⊢ ∑ x ∈ range mC, ∑ x ∈ range 2, ∑ x ∈ range (sz0 b), ∑ x_1 ∈ range (sz0 b), Yl_q (64 * e + b) x x_1 * ⟪0, 0⟫ ≤ (↑(cNt_q e) - ↑(b / 8 + b % 8)) * ∑ x ∈ range (sz0 b), ∑ x_1 ∈ range (sz0 b), Yl_q (64 * e + b) x x_1 * ⟪0, 0⟫ -/ simp
  by_cases q : e = 0
  swap; · simp only [if_neg q, sum_const_zero] at tot ⊢; /-> q : ¬e = 0;  tot : 0 ≤ (m.Em_q Φ - cE_q e * ⟪Φ, Φ⟫ + ∑ y ∈ range 64, ∑ x, NT_q e y (m.ar_q Φ (f x)) fun c => m.ar1_q (f x) fun s => (m.a s (7 + c)) Φ) + 0  ⊢ cE_q e * ⟪Φ, Φ⟫ ≤ m.Em_q Φ + 0 -/ linarith
  --> q : e = 0
  simp only [if_pos q] at tot ⊢
  --> tot : 0 ≤ … + ∑ x, …  ⊢ cE_q e * ⟪Φ, Φ⟫ ≤ m.Em_q Φ + …
  suffices ∑ t, AB_q (m.ar_q Φ (f t)) (fun c => m.ar1_q (f t) fun s => m.a s (7 + c) Φ) ≤
    ∑ c ∈ range mC, mK_q c * ∑ j ∈ range (sz1 35), ‖m.x (ls1 35 j / 2) (m.ab_q Φ c (ls1 35 j % 2))‖ ^ 2 by linarith
  have fw (t : Fin n) {x} (hx : x < 222) (X : ℕ → ℝ) : Ob_q 35 x (fun a => m.ar_q Φ (f t) (ls0 35 a)) (fun j => X (ls1 35 j)) =
      ∑ j ∈ range (sz1 35), X (ls1 35 j) * m.ar1_q (f t) (m.Ox_q Φ x) (ls1 35 j) := by
    have := Ob_all_q F hx (m.ar_q Φ (f t)) fun j => if bk1 j = 35 then X j else 0
    --> this : (∑ b ∈ range 64, Ob_q b x (fun a => m.ar_q Φ (f t) (ls0 b a)) fun j => if bk1 (ls1 b j) = 35 then X (ls1 b j) else 0) = ip (m.ar_q Φ (f t)) (Oop_q x fun j => if bk1 j = 35 then X j else 0)
    rw [sum_eq_single_of_mem 35 (by simp), m.ip_Oop_q _ _ F hx] at this
    swap
    --> ⊢ ∀ b ∈ range 64, b ≠ 35 → (Ob_q b x (fun a => m.ar_q Φ (f t) (ls0 b a)) fun j => if bk1 (ls1 b j) = 35 then X (ls1 b j) else 0) = 0
    · exact fun b hb ne_q => sz fun a _ => mul_eq_zero_of_right _ (sz fun j hj => by simp [F.p1.2 b (mem_range.1 hb) j hj, ne_q])
    --> this : (Ob_q 35 x (fun a => m.ar_q Φ (f t) (ls0 35 a)) fun j => if bk1 (ls1 35 j) = 35 then X (ls1 35 j) else 0) = ∑ s ∈ range 2, ip (sp_q (fun j => if bk1 j = 35 then X j else 0) s) (m.ar_q (m.Ox_q Φ x s) (f t))
    refine Eq.trans (sc fun a _ => congrArg _ (sc fun j hj => by simp [F.p1.2 35 (by omega) j hj])) (this.trans ?_)
    --> ⊢ ∑ s ∈ range 2, ip (sp_q (fun j => if bk1 j = 35 then X j else 0) s) (m.ar_q (m.Ox_q Φ x s) (f t)) = …
    rw [← F.p1.one (by omega) fun j => X j * m.ar1_q (f t) (m.Ox_q Φ x) j, s8192_q]
    --> ⊢ … = ∑ s ∈ range 2, ∑ a ∈ range 4096, if bk1 (2 * a + s) = 35 then X (2 * a + s) * m.ar1_q (f t) (m.Ox_q Φ x) (2 * a + s) else 0
    exact sc fun s hs => sc fun a _ => by simp only [sp_q, Car.ar_q, Car.ar1_q, dv' hs, md' hs, ite_mul, zero_mul]
  unfold AB_q; rw [sum_comm]; refine sle fun c hc => ?_
  --> c : ℕ;  hc : c < mC
  --> ⊢ ∑ x, (mK_q c * ∑ j ∈ range (sz1 35), (fun c => m.ar1_q (f x) fun s => (m.a s (7 + c)) Φ) c (ls1 35 j) ^ 2 + 2 * ∑ x_1 ∈ range 222, (mSr_q 1 c x_1 - mSr_q 0 c x_1) * Ob_q 35 x_1 (fun a => m.ar_q Φ (f x) (ls0 35 a)) fun j => (fun c => m.ar1_q (f x) fun s => (m.a s (7 + c)) Φ) c (ls1 35 j)) ≤ …
  calc _ = ∑ t, ∑ j ∈ range (sz1 35), mK_q c * (f t (m.x (ls1 35 j / 2) (m.a (ls1 35 j % 2) (7 + c) Φ)) *
        f t ((2:ℝ) • m.x (ls1 35 j / 2) (m.ab_q Φ c (ls1 35 j % 2)) - m.x (ls1 35 j / 2) (m.a (ls1 35 j % 2) (7 + c) Φ))) := by
        refine sum_congr rfl fun t _ => ?_
        --> t : Fin n;  x✝ : t ∈ univ
        --> ⊢ (mK_q c * ∑ j ∈ range (sz1 35), (fun c => m.ar1_q (f t) fun s => (m.a s (7 + c)) Φ) c (ls1 35 j) ^ 2 + 2 * ∑ x ∈ range 222, (mSr_q 1 c x - mSr_q 0 c x) * Ob_q 35 x (fun a => m.ar_q Φ (f t) (ls0 35 a)) fun j => (fun c => m.ar1_q (f t) fun s => (m.a s (7 + c)) Φ) c (ls1 35 j)) = …
        rw [sc (n := 222) fun x hx => by rw [fw t hx, mul_sum], sum_comm, mul_sum, mul_sum, ← sum_add_distrib]
        --> ⊢ ∑ x ∈ range (sz1 35), (mK_q c * … c (ls1 35 x) ^ 2 + 2 * ∑ x_1 ∈ range 222, (mSr_q 1 c x_1 - mSr_q 0 c x_1) * (m.ar1_q (f t) (fun s => (m.a s (7 + c)) Φ) (ls1 35 x) * m.ar1_q (f t) (m.Ox_q Φ x_1) (ls1 35 x))) = …
        refine sc fun j _ => ?_
        --> j : ℕ;  x✝ : j < sz1 35
        --> ⊢ mK_q c * … c (ls1 35 j) ^ 2 + 2 * ∑ x ∈ range 222, (mSr_q 1 c x - mSr_q 0 c x) * (m.ar1_q (f t) (fun s => (m.a s (7 + c)) Φ) (ls1 35 j) * m.ar1_q (f t) (m.Ox_q Φ x) (ls1 35 j)) = …
        simp only [Car.ab_q, Car.ar1_q, map_sub, map_smul, map_add, map_sum, smul_eq_mul, div_mul_eq_mul_div, ← sum_div,
          mul_left_comm (mSr_q 1 c _ - _), ← mul_sum]
        have := (hK c hc).ne'
        --> this : mK_q c ≠ 0  ⊢ (long)
        field_simp; ring
    _ ≤ _ := by
      rw [sum_comm, mul_sum]; refine sle fun j hj => ?_
      --> j : ℕ;  hj : j < sz1 35  ⊢ ∑ x, mK_q c * ((f x) … * (f x) …) ≤ mK_q c * …
      have := (F.p1.2 35 (by omega) j hj).1
      --> this : ls1 35 j < 8192
      rw [← mul_sum, f1 (by omega) hc (by omega)]; refine mul_le_mul_of_nonneg_left ?_ (hK c hc).le
      --> ⊢ ⟪…, 2 • … - (m.x (ls1 35 j / 2)) ((m.a (ls1 35 j % 2) (7 + c)) Φ)⟫ ≤ ‖(m.x (ls1 35 j / 2)) (m.ab_q Φ c (ls1 35 j % 2))‖ ^ 2
      generalize m.x _ (m.ab_q _ _ _) = a; generalize m.x _ _ = b
      --> a b : Fock  ⊢ ⟪b, 2 • a - b⟫ ≤ ‖a‖ ^ 2
      rw [inner_sub_right, real_inner_smul_right, real_inner_self_eq_norm_sq]
      --> ⊢ 2 * ⟪b, a⟫ - ‖b‖ ^ 2 ≤ ‖a‖ ^ 2
      linarith [norm_sub_sq_real b a, sq_nonneg ‖b - a‖]
end Ry
end
end

-- Module Sosq
section
set_option maxHeartbeats 200000
set_option maxRecDepth 600
noncomputable section
namespace Ry
open Finset QM Numerics
open scoped RealInnerProductSpace

def S2_q (n k : ℕ) (g h : ℕ → ℕ → ℝ) : ℝ := ∑ a ∈ range n, ∑ b ∈ range k, h a b * g a b
section
variable {n k n' l o : ℕ} {g : ℕ → ℕ → ℝ} (X Y : ℕ → ℕ → ℝ)
theorem S2_add_q : S2_q n k g (fun a b => X a b + Y a b) = S2_q n k g X + S2_q n k g Y := by simp only [S2_q, add_mul, sum_add_distrib]
theorem S2_sub_q : S2_q n k g (fun a b => X a b - Y a b) = S2_q n k g X - S2_q n k g Y := by simp only [S2_q, sub_mul, sum_sub_distrib]
theorem S2_mul_q (c : ℝ) : S2_q n k g (fun a b => c * X a b) = c * S2_q n k g X := by simp only [S2_q, mul_assoc, mul_sum]
theorem S2_a_q (h : l ≤ n) : S2_q n k g (fun a b => if a < l then X a b else 0) = S2_q l k g X := by
  simp only [S2_q, ite_mul, zero_mul, sum_ite_irrel, sum_const_zero, scut h]
theorem S2_b_q (h : l ≤ k) : S2_q n k g (fun a b => if b < l then X a b else 0) = S2_q n l g X := by
  simp only [S2_q, ite_mul, zero_mul, sum_ite_irrel, sum_const_zero, scut h]
theorem S2_sym_q (hg : ∀ a b, g a b = g b a) (h : ∀ a < n, ∀ b < n, X a b + X b a = Y a b + Y b a) : S2_q n n g X = S2_q n n g Y := by
  have t (X : ℕ → ℕ → ℝ) : S2_q n n g (fun a b => X b a) = S2_q n n g X := by unfold S2_q; pk1 a h; pk0 b h; rw [hg]
  have : S2_q n n g (fun a b => X a b + X b a) = S2_q n n g fun a b => Y a b + Y b a := sc fun a ha => sc fun b hb => by simp only [h a ha b hb]
  rw [S2_add_q, S2_add_q, t X, t Y] at this; linarith
end

theorem sB_eq_q (h : SosNq.Facts) (t) : sB_q t = gr ((nC + 1) * 7) (fun j => sW_q (j / 7) / 2) (sy_q t) := by
  funext b q c p
  --> b q c p : ℕ  ⊢ sB_q t b q c p = gr ((nC + 1) * 7) (fun j => sW_q (j / 7) / 2) (sy_q t) b q c p
  have hP : Part ((nC + 1) * 7) jp_q jsz_q jls_q jps_q := h.2.1
  have z {b q j : ℕ} (hb : 7 ≤ b) (ne_q : jp_q j ≠ (bpc b + bpc q) % 2) : sy_q t b q j = 0 := by
    rw [jp_q] at ne_q
    --> ne_q : (bpc (7 + j / 7) + bpc (j % 7)) % 2 ≠ (bpc b + bpc q) % 2
    have e : 7 + (b - 7) = b := by omega
    have h1 : stC_q (j / 7) (b - 7) q (j % 7) = 0 := by rw [stC_q, e, if_neg (by omega)]
    have h2 : stC_q (j / 7) (b - 7) (j % 7) q = 0 := by rw [stC_q, e, if_neg (by omega)]
    simp [sy_q, sT_q, not_lt.2 hb, h1, h2]
  rw [sB_q]; split_ifs with h1 h2
  --> h1 : b < 7  ⊢ ∑ j ∈ range ((nC + 1) * 7), swy_q t b q j * sy_q t c p j = …
  · rfl
  --> h1 : ¬b < 7;  h2 : 7 ≤ c ∧ (bpc b + bpc q) % 2 ≠ (bpc c + bpc p) % 2
  --> ⊢ 0 = gr ((nC + 1) * 7) (fun j => sW_q (j / 7) / 2) (sy_q t) b q c p
  · refine (sz fun j _ => ?_).symm
    --> j : ℕ;  x✝ : j < (nC + 1) * 7  ⊢ (fun j => sW_q (j / 7) / 2) j * sy_q t b q j * sy_q t c p j = 0
    by_cases e : jp_q j = (bpc b + bpc q) % 2
    --> e : jp_q j = (bpc b + bpc q) % 2
    · rw [z h2.1 (by omega), mul_zero]
    --> e : ¬jp_q j = (bpc b + bpc q) % 2
    · rw [z (by omega) e]; /-> ⊢ (fun j => sW_q (j / 7) / 2) j * 0 * sy_q t c p j = 0 -/ simp
  --> h1 : ¬b < 7;  h2 : ¬(7 ≤ c ∧ (bpc b + bpc q) % 2 ≠ (bpc c + bpc p) % 2)
  --> ⊢ sBl_q t b q c p ((bpc b + bpc q) % 2) = gr ((nC + 1) * 7) (fun j => sW_q (j / 7) / 2) (sy_q t) b q c p
  · rw [sBl_q, ← hP.one (by omega) fun j => swy_q t b q j * sy_q t c p j]
    --> ⊢ (∑ a ∈ range ((nC + 1) * 7), if jp_q a = (bpc b + bpc q) % 2 then swy_q t b q a * sy_q t c p a else 0) = …
    pk0 j hj; split_ifs with e; rfl; rw [z (by omega) e]; /-> j : ℕ;  hj : j < (nC + 1) * 7;  e : ¬jp_q j = (bpc b + bpc q) % 2  ⊢ 0 = (fun j => sW_q (j / 7) / 2) j * 0 * sy_q t c p j -/ simp
theorem sG_comm_q (t b q c p) : sG_q t b q c p = sG_q t c p b q := by
  simp only [sG_q, mul_comm (sgs_q b q _), mul_comm (sgt_q b q _), eq_comm (a := b), and_comm (a := q = 0)]
theorem sAC_eq_q (h : SosNq.Facts) (t q p) {b c} (hb : b < mC) (hc : c < mC) : sAC_q t b q c p = sA_q t (7 + b) q (7 + c) p := by
  rw [sAC_q]; split_ifs with e
  --> e : c ≤ b  ⊢ sAH_q t b q c p = sA_q t (7 + b) q (7 + c) p
  · exact if_pos e
  --> e : ¬c ≤ b  ⊢ sAH_q t c p b q = sA_q t (7 + b) q (7 + c) p
  rw [sAH_q, if_pos (by omega), sA_q, sA_q, sB_eq_q h, gr_comm, sG_comm_q]; /-> ⊢ (soT_q (7 + c) (7 + b) * gr ((nC + 1) * 7) (fun j => sW_q (j / 7) / 2) (sy_q t) (7 + b) q (7 + c) p + if 7 + c < 7 + mC ∧ 7 + b < 7 + mC then soG_q (7 + c) (7 + b) * sG_q t (7 + b) q (7 + c) p else 0) = soT_q (7 + b) (7 + c) * gr ((nC + 1) * 7) (fun j => sW_q (j / 7) / 2) (sy_q t) (7 + b) q (7 + c) p + if 7 + b < 7 + mC ∧ 7 + c < 7 + mC then soG_q (7 + b) (7 + c) * sG_q t (7 + b) q (7 + c) p else 0 -/ simp [soT_q, soG_q, hb, hc]

namespace Car
variable (m : Car) (Ψ : Fock)
theorem KB_T_q (h : SosNq.Facts) : ∑ b ∈ range bM, ∑ c ∈ range bM, m.KB Ψ (sB_q 0) (sB_q 1) b c ≤ S2_q bM bM (m.KB Ψ (sB_q 0) (sB_q 1)) soT_q +
    S2_q bM bM (m.g Ψ) fun a b => if 7 + mC ≤ a ∧ 7 + mC ≤ b then 84 * (sBt_q 0 a b + sBt_q 1 a b) else 0 := by
  have hw (j : ℕ) (hj : j < (nC + 1) * 7) : 0 ≤ sW_q (j / 7) / 2 := div_nonneg (h.1.1 _ (by omega)) zero_le_two
  let x (b : ℕ) : ℝ := if b < 7 then 0 else if 7 + mC ≤ b then -2 else 1
  let y (b : ℕ) : ℝ := if 7 + mC ≤ b then 1 else 0
  have a := m.KB_pos Ψ hw (sy_q 0) (sy_q 1) bM x
  --> a : 0 ≤ ∑ b ∈ range bM, ∑ c ∈ range bM, x b * x c * m.KB Ψ (gr ((nC + 1) * 7) (fun j => sW_q (j / 7) / 2) (sy_q 0)) (gr ((nC + 1) * 7) (fun j => sW_q (j / 7) / 2) (sy_q 1)) b c
  have b := m.KB_le Ψ hw (sy_q 0) (sy_q 1) bM y
  --> b : 0 ≤ ∑ b ∈ range bM, ∑ c ∈ range bM, y b * y c * (28 * (∑ q ∈ range 7, gr ((nC + 1) * 7) (fun j => sW_q (j / 7) / 2) (sy_q 0) b q c q + ∑ q ∈ range 7, gr ((nC + 1) * 7) (fun j => sW_q (j / 7) / 2) (sy_q 1) b q c q) * m.g Ψ b c - m.KB Ψ (gr ((nC + 1) * 7) (fun j => sW_q (j / 7) / 2) (sy_q 0)) (gr ((nC + 1) * 7) (fun j => sW_q (j / 7) / 2) (sy_q 1)) b c)
  rw [← sB_eq_q h, ← sB_eq_q h] at a b
  --> a : 0 ≤ ∑ b ∈ range bM, ∑ c ∈ range bM, x b * x c * m.KB Ψ (sB_q 0) (sB_q 1) b c
  --> b : 0 ≤ ∑ b ∈ range bM, ∑ c ∈ range bM, y b * y c * (28 * (∑ q ∈ range 7, sB_q 0 b q c q + ∑ q ∈ range 7, sB_q 1 b q c q) * m.g Ψ b c - m.KB Ψ (sB_q 0) (sB_q 1) b c)
  have c := S2_sym_q (n := bM) (g := m.KB Ψ (sB_q 0) (sB_q 1)) (fun b c => 1 + x b * x c / 2 - 3 * (y b * y c)) soT_q
    (m.KB_comm Ψ (by rw [sB_eq_q h]; exact gr_comm _ _ _) (by rw [sB_eq_q h]; exact gr_comm _ _ _)) fun a _ b _ => by
      --> a : ℕ;  x✝¹ : a < bM;  b : ℕ;  x✝ : b < bM
      --> ⊢ 1 + x a * x b / 2 - 3 * (y a * y b) + (1 + x b * x a / 2 - 3 * (y b * y a)) = soT_q a b + soT_q b a
      have t (a : ℕ) : a < 7 ∧ ¬7 ≤ a ∧ a < 7 + mC ∧ ¬7 + mC ≤ a ∨ ¬a < 7 ∧ 7 ≤ a ∧ a < 7 + mC ∧ ¬7 + mC ≤ a ∨ ¬a < 7 ∧ 7 ≤ a ∧ ¬a < 7 + mC ∧ 7 + mC ≤ a := by omega
      rcases t a with ha | ha | ha <;> rcases t b with hb | hb | hb <;> simp only [x, y, soT_q, ha, hb] <;> norm_num
  --> c : (S2_q bM bM (m.KB Ψ (sB_q 0) (sB_q 1)) fun b c => 1 + x b * x c / 2 - 3 * (y b * y c)) = S2_q bM bM (m.KB Ψ (sB_q 0) (sB_q 1)) soT_q
  rw [← c, ← sub_nonneg]
  --> ⊢ 0 ≤ ((S2_q bM bM (m.KB Ψ (sB_q 0) (sB_q 1)) fun b c => 1 + x b * x c / 2 - 3 * (y b * y c)) + …) - ∑ b ∈ range bM, ∑ c ∈ range bM, m.KB Ψ (sB_q 0) (sB_q 1) b c
  refine (add_nonneg (div_nonneg a zero_le_two) (mul_nonneg zero_le_three b)).trans_eq ?_
  --> ⊢ (∑ b ∈ range bM, ∑ c ∈ range bM, x b * x c * m.KB Ψ (sB_q 0) (sB_q 1) b c) / 2 + 3 * ∑ b ∈ range bM, ∑ c ∈ range bM, y b * y c * (28 * (∑ q ∈ range 7, sB_q 0 b q c q + ∑ q ∈ range 7, sB_q 1 b q c q) * m.g Ψ b c - m.KB Ψ (sB_q 0) (sB_q 1) b c) = …
  simp only [S2_q, sum_div, mul_sum (s := range bM), ← sum_add_distrib (s := range bM), ← sum_sub_distrib]
  pk0 a h; pk0 b h
  --> a : ℕ;  h✝ : a < bM;  b : ℕ;  h : b < bM
  --> ⊢ x a * x b * m.KB Ψ (sB_q 0) (sB_q 1) a b / 2 + 3 * (y a * y b * (28 * (∑ q ∈ range 7, sB_q 0 a q b q + ∑ q ∈ range 7, sB_q 1 a q b q) * m.g Ψ a b - m.KB Ψ (sB_q 0) (sB_q 1) a b)) = (1 + x a * x b / 2 - 3 * (y a * y b)) * m.KB Ψ (sB_q 0) (sB_q 1) a b + (if 7 + mC ≤ a ∧ 7 + mC ≤ b then 84 * (sBt_q 0 a b + sBt_q 1 a b) else 0) * m.g Ψ a b - m.KB Ψ (sB_q 0) (sB_q 1) a b
  by_cases ha : 7 + mC ≤ a <;> by_cases hb : 7 + mC ≤ b <;> simp only [y, ha, hb, sBt_q, if_true, if_false, and_self, and_true, and_false] <;> ring

theorem KB_G_q (h : SosNq.Facts) {u d : ℝ} (hc : Cnt u d Ψ) (hN : u + d ≤ 9) (hΨ : ⟪Ψ, Ψ⟫ = 1) :
    0 ≤ ∑ j ∈ range (7 + mC), sg0_q j ^ 2 + 18 * sJ_q - 8 * sJ_q * m.g Ψ 0 0 +
      2 * S2_q (7 + mC) 7 (m.g Ψ) (fun a b => ∑ j ∈ range (7 + mC), sg0_q j * sgs_q a b j) + S2_q (7 + mC) (7 + mC) (m.KB Ψ (sG_q 0) (sG_q 1)) soG_q := by
  rw [S2_sym_q soG_q (fun _ _ => 1) (m.KB_comm Ψ (sG_comm_q 0) (sG_comm_q 1)) fun a _ b _ => by unfold soG_q; split_ifs <;> norm_num]
  --> ⊢ 0 ≤ … + S2_q (7 + mC) (7 + mC) (m.KB Ψ (sG_q 0) (sG_q 1)) fun x x_1 => 1
  have pk : PK fun b q c p => m.Sk Ψ b q c p - m.g Ψ b q * m.g Ψ c p :=
    ⟨_, pk_inner fun x : ℕ × ℕ => m.c 0 x.2 (m.a 0 x.1 Ψ) + m.c 1 x.2 (m.a 1 x.1 Ψ) - m.g Ψ x.1 x.2 • Ψ, fun b c q _ p _ => by
      --> b c q : ℕ;  x✝¹ : q < 7;  p : ℕ;  x✝ : p < 7
      --> ⊢ ⟪(m.c 0 (b, q).2) ((m.a 0 (b, q).1) Ψ) + (m.c 1 (b, q).2) ((m.a 1 (b, q).1) Ψ) - m.g Ψ (b, q).1 (b, q).2 • Ψ, (m.c 0 (c, p).2) ((m.a 0 (c, p).1) Ψ) + (m.c 1 (c, p).2) ((m.a 1 (c, p).1) Ψ) - m.g Ψ (c, p).1 (c, p).2 • Ψ⟫ = (fun b q c p => m.Sk Ψ b q c p - m.g Ψ b q * m.g Ψ c p) b q c p
      simp only [inner_add_left, inner_add_right, inner_sub_left, inner_sub_right, inner_cc, real_inner_smul_left, real_inner_smul_right, hΨ]
      rw [Sk, G_x]; simp only [m.adj, adj', g, s2, dl_self, dl01, dl10, real_inner_comm (m.a _ p Ψ) (m.a _ c Ψ)]; ring⟩
  generalize hn : 7 + mC = n
  --> n : ℕ;  hn : 7 + mC = n
  --> ⊢ 0 ≤ (∑ j ∈ range n, sg0_q j ^ 2 + 18 * sJ_q - 8 * sJ_q * m.g Ψ 0 0 + 2 * S2_q n 7 (m.g Ψ) fun a b => ∑ j ∈ range n, sg0_q j * sgs_q a b j) + S2_q n n (m.KB Ψ (sG_q 0) (sG_q 1)) fun x x_1 => 1
  have a := pk.gr (N := n) (w := fun _ => 1) (fun _ _ => zero_le_one) sgs_q n fun _ => 1
  --> a : 0 ≤ ∑ b ∈ range n, ∑ c ∈ range n, 1 * 1 * ∑ q ∈ range 7, ∑ p ∈ range 7, gr n (fun x => 1) sgs_q b q c p * (m.Sk Ψ b q c p - m.g Ψ b q * m.g Ψ c p)
  have b := (m.pk_T Ψ).gr (N := n) (w := fun _ => 1) (fun _ _ => zero_le_one) sgt_q n fun _ => 1
  --> b : 0 ≤ ∑ b ∈ range n, ∑ c ∈ range n, 1 * 1 * ∑ q ∈ range 7, ∑ p ∈ range 7, gr n (fun x => 1) sgt_q b q c p * m.Tk Ψ b q c p
  have c := mul_le_mul_of_nonneg_left (m.traceh hc hN hΨ (n := n) (by omega)) h.1.2.2.2
  --> c : sJ_q * ∑ b ∈ range n, m.Fk Ψ b 0 b 0 ≤ sJ_q * (18 - 8 * m.g Ψ 0 0)
  have e := snn fun j (_ : j < n) => sq_nonneg (sg0_q j + ∑ a ∈ range n, ∑ b ∈ range 7, sgs_q a b j * m.g Ψ a b)
  --> e : 0 ≤ ∑ i ∈ range n, (sg0_q i + ∑ a ∈ range n, ∑ b ∈ range 7, sgs_q a b i * m.g Ψ a b) ^ 2
  have e1 : ∑ j ∈ range n, (∑ a ∈ range n, ∑ b ∈ range 7, sgs_q a b j * m.g Ψ a b) ^ 2 =
      ∑ b ∈ range n, ∑ c ∈ range n, ∑ q ∈ range 7, ∑ p ∈ range 7, gr n (fun _ => 1) sgs_q b q c p * (m.g Ψ b q * m.g Ψ c p) := by
    simp only [sq, gr, sum_mul]; simp only [mul_sum]; pk1 b h; pk2 c h; pk1 q h; pk1 p h; pk0 j h; /-> b : ℕ;  h✝³ : b < n;  c : ℕ;  h✝² : c < n;  q : ℕ;  h✝¹ : q < 7;  p : ℕ;  h✝ : p < 7;  j : ℕ;  h : j < n  ⊢ sgs_q b q j * m.g Ψ b q * (sgs_q c p j * m.g Ψ c p) = 1 * sgs_q b q j * sgs_q c p j * (m.g Ψ b q * m.g Ψ c p) -/ ring
  --> e1 : ∑ j ∈ range n, (∑ a ∈ range n, ∑ b ∈ range 7, sgs_q a b j * m.g Ψ a b) ^ 2 = ∑ b ∈ range n, ∑ c ∈ range n, ∑ q ∈ range 7, ∑ p ∈ range 7, gr n (fun x => 1) sgs_q b q c p * (m.g Ψ b q * m.g Ψ c p)
  have e2 : ∑ j ∈ range n, 2 * sg0_q j * ∑ a ∈ range n, ∑ b ∈ range 7, sgs_q a b j * m.g Ψ a b =
      2 * S2_q n 7 (m.g Ψ) fun a b => ∑ j ∈ range n, sg0_q j * sgs_q a b j := by
    simp only [S2_q, sum_mul, mul_sum]; pk1 b h; pk1 c h; pk0 j h; /-> b : ℕ;  h✝¹ : b < n;  c : ℕ;  h✝ : c < 7;  j : ℕ;  h : j < n  ⊢ 2 * sg0_q j * (sgs_q b c j * m.g Ψ b c) = 2 * (sg0_q j * sgs_q b c j * m.g Ψ b c) -/ ring
  have e3 (b c : ℕ) : m.KB Ψ (sG_q 0) (sG_q 1) b c = m.KB Ψ (gr n (fun _ => 1) sgs_q) (gr n (fun _ => 1) sgt_q) b c - dl b c * (sJ_q * m.Fk Ψ b 0 c 0) := by
    simp only [KB, sG_q, hn, gr, one_mul, if_true, one_ne_zero, if_false, sub_mul, sum_sub_distrib]
    by_cases q : b = c <;> simp [q, dl, ite_and]
    --> q : b = c  ⊢ (long)
    simp only [Sk, Tk, Fk]; ring
  --> e3 : ∀ (b c : ℕ), m.KB Ψ (sG_q 0) (sG_q 1) b c = m.KB Ψ (gr n (fun x => 1) sgs_q) (gr n (fun x => 1) sgt_q) b c - dl b c * (sJ_q * m.Fk Ψ b 0 c 0)
  simp only [add_sq, sum_add_distrib, e1, e2] at e
  --> e : 0 ≤ (∑ x ∈ range n, sg0_q x ^ 2 + 2 * S2_q n 7 (m.g Ψ) fun a b => ∑ j ∈ range n, sg0_q j * sgs_q a b j) + ∑ b ∈ range n, ∑ c ∈ range n, ∑ q ∈ range 7, ∑ p ∈ range 7, gr n (fun x => 1) sgs_q b q c p * (m.g Ψ b q * m.g Ψ c p)
  simp only [one_mul, mul_sub, sum_sub_distrib] at a b
  --> a : 0 ≤ ∑ x ∈ range n, ∑ x_1 ∈ range n, ∑ x_2 ∈ range 7, ∑ x_3 ∈ range 7, gr n (fun x => 1) sgs_q x x_2 x_1 x_3 * m.Sk Ψ x x_2 x_1 x_3 - ∑ x ∈ range n, ∑ x_1 ∈ range n, ∑ x_2 ∈ range 7, ∑ x_3 ∈ range 7, gr n (fun x => 1) sgs_q x x_2 x_1 x_3 * (m.g Ψ x x_2 * m.g Ψ x_1 x_3)
  --> b : 0 ≤ ∑ x ∈ range n, ∑ x_1 ∈ range n, ∑ q ∈ range 7, ∑ p ∈ range 7, gr n (fun x => 1) sgt_q x q x_1 p * m.Tk Ψ x q x_1 p
  rw [S2_q.eq_1 n n]; simp only [one_mul, e3, sum_sub_distrib]
  --> ⊢ 0 ≤ … + (∑ x ∈ range n, ∑ x_1 ∈ range n, m.KB Ψ (gr n (fun x => 1) sgs_q) (gr n (fun x => 1) sgt_q) x x_1 - ∑ x ∈ range n, ∑ x_1 ∈ range n, dl x x_1 * (sJ_q * m.Fk Ψ x 0 x_1 0))
  rw [sc fun b (hb : b < n) => sdl1 hb fun c => sJ_q * m.Fk Ψ b 0 c 0, ← mul_sum]; simp only [KB, sum_add_distrib]
  --> ⊢ 0 ≤ … + (∑ x ∈ range n, ∑ x_1 ∈ range n, ∑ q ∈ range 7, ∑ p ∈ range 7, gr n (fun x => 1) sgs_q x q x_1 p * m.Sk Ψ x q x_1 p + ∑ x ∈ range n, ∑ x_1 ∈ range n, ∑ q ∈ range 7, ∑ p ∈ range 7, gr n (fun x => 1) sgt_q x q x_1 p * m.Tk Ψ x q x_1 p - sJ_q * ∑ i ∈ range n, m.Fk Ψ i 0 i 0)
  linarith

theorem KB_A_q (h : SosNq.Facts) (m1 : 7 + mC ≤ bM) : S2_q bM bM (m.KB Ψ (sB_q 0) (sB_q 1)) soT_q + S2_q (7 + mC) (7 + mC) (m.KB Ψ (sG_q 0) (sG_q 1)) soG_q =
    S2_q bM bM (m.g Ψ) (fun a b => soT_q a b * (sBt_q 0 a b + 3 * sBt_q 1 a b) +
      if a < 7 + mC ∧ b < 7 + mC then soG_q a b * ∑ q ∈ range 7, (sG_q 0 a q b q + 3 * sG_q 1 a q b q) else 0) +
    (S4 bM 7 7 (m.G Ψ) (fun a b p q => sAP_q 0 a p q b - sAP_q 1 a p q b - 2 * sAP_q 1 a q p b) +
    (S4 mC 7 mC (fun c p d q => m.G Ψ (7 + c) p q (7 + d)) (fun c p d q => sAC_q 0 c q d p - sAC_q 1 c q d p) -
    S4 mC 7 mC (fun c p d q => m.G Ψ (7 + c) p (7 + d) q) fun c p d q => 2 * sAC_q 1 c q d p)) := by
  let N (b c : ℕ) := ∑ q ∈ range 7, ∑ p ∈ range 7, (sA_q 0 b q c p - sA_q 1 b q c p) * m.G Ψ b p q c - ∑ q ∈ range 7, ∑ p ∈ range 7, 2 * sA_q 1 b q c p * m.G Ψ b p c q
  trans S2_q bM bM (m.g Ψ) (fun a b => ∑ q ∈ range 7, (sA_q 0 a q b q + 3 * sA_q 1 a q b q)) + ∑ b ∈ range bM, ∑ c ∈ range bM, N b c
  --> ⊢ … = (S2_q bM bM (m.g Ψ) fun a b => ∑ q ∈ range 7, (sA_q 0 a q b q + 3 * sA_q 1 a q b q)) + ∑ b ∈ range bM, ∑ c ∈ range bM, N b c
  · rw [← S2_b_q soG_q m1, ← S2_a_q _ m1]
    --> ⊢ (… + S2_q bM bM (m.KB Ψ (sG_q 0) (sG_q 1)) fun a b => if a < 7 + mC then if b < 7 + mC then soG_q a b else 0 else 0) = …
    simp only [S2_q, ← sum_add_distrib]; pk0 b h; pk0 c h
    --> b : ℕ;  h✝ : b < bM;  c : ℕ;  h : c < bM
    --> ⊢ soT_q b c * m.KB Ψ (sB_q 0) (sB_q 1) b c + (if b < 7 + mC then if c < 7 + mC then soG_q b c else 0 else 0) * m.KB Ψ (sG_q 0) (sG_q 1) b c = (∑ q ∈ range 7, (sA_q 0 b q c q + 3 * sA_q 1 b q c q)) * m.g Ψ b c + N b c
    rw [sum_mul, sc (n := 7) fun q hq => (sdl1 hq fun p => (sA_q 0 b q c p + 3 * sA_q 1 b q c p) * m.g Ψ b c).symm]
    --> ⊢ … = ∑ i ∈ range 7, ∑ i_1 ∈ range 7, dl i i_1 * ((sA_q 0 b i c i_1 + 3 * sA_q 1 b i c i_1) * m.g Ψ b c) + N b c
    simp only [N, KB, mul_sum, ← sum_add_distrib, ← sum_sub_distrib]; pk0 q h; pk0 p h
    --> q : ℕ;  h✝ : q < 7;  p : ℕ;  h : p < 7
    --> ⊢ soT_q b c * (sB_q 0 b q c p * m.Sk Ψ b q c p + sB_q 1 b q c p * m.Tk Ψ b q c p) + … * (sG_q 0 b q c p * m.Sk Ψ b q c p + sG_q 1 b q c p * m.Tk Ψ b q c p) = dl q p * ((sA_q 0 b q c p + 3 * sA_q 1 b q c p) * m.g Ψ b c) + ((sA_q 0 b q c p - sA_q 1 b q c p) * m.G Ψ b p q c - 2 * sA_q 1 b q c p * m.G Ψ b p c q)
    by_cases ha : b < 7 + mC <;> by_cases hb : c < 7 + mC <;> simp only [sA_q, Sk, Tk, ha, hb, if_true, if_false, and_self, and_true, and_false] <;> ring
  --> ⊢ (S2_q bM bM (m.g Ψ) fun a b => ∑ q ∈ range 7, (sA_q 0 a q b q + 3 * sA_q 1 a q b q)) + ∑ b ∈ range bM, ∑ c ∈ range bM, N b c = …
  refine congrArg₂ _ ?_ ?_
  --> ⊢ … = S2_q bM bM (m.g Ψ) …
  · pk0 a h; pk0 b h; refine congrArg (· * _) ?_
    --> a : ℕ;  h✝ : a < bM;  b : ℕ;  h : b < bM  ⊢ (fun a b => …) a b = (fun a b => …) a b
    by_cases e : a < 7 + mC ∧ b < 7 + mC <;> simp only [sA_q, sBt_q, e, and_self, if_true, if_false, sum_add_distrib, ← mul_sum, add_zero] <;> ring
  --> ⊢ ∑ b ∈ range bM, ∑ c ∈ range bM, N b c = (S4 bM 7 7 (m.G Ψ) fun a b p q => sAP_q 0 a p q b - sAP_q 1 a p q b - 2 * sAP_q 1 a q p b) + ((S4 mC 7 mC (fun c p d q => m.G Ψ (7 + c) p q (7 + d)) fun c p d q => sAC_q 0 c q d p - sAC_q 1 c q d p) - S4 mC 7 mC (fun c p d q => m.G Ψ (7 + c) p (7 + d) q) fun c p d q => 2 * sAC_q 1 c q d p)
  trans ∑ b ∈ range bM, ∑ c ∈ range bM, ((if c < 7 then N b c else 0) + if 7 ≤ b ∧ b < 7 + mC then (if 7 ≤ c ∧ c < 7 + mC then N b c else 0) else 0)
  --> ⊢ … = ∑ b ∈ range bM, ∑ c ∈ range bM, ((if c < 7 then N b c else 0) + if 7 ≤ b ∧ b < 7 + mC then if 7 ≤ c ∧ c < 7 + mC then N b c else 0 else 0)
  · pk0 b h; pk0 c h
    --> b : ℕ;  h✝ : b < bM;  c : ℕ;  h : c < bM  ⊢ N b c = (if c < 7 then N b c else 0) + …
    have z (h1 : ¬c < 7) (h2 : ¬(7 ≤ b ∧ b < 7 + mC ∧ c < 7 + mC)) : N b c = 0 := by
      have (t q p : ℕ) : sA_q t b q c p = 0 := by
        rw [sA_q, soT_q, soG_q, if_neg h1, if_neg h1, if_neg h2]; /-> ⊢ (0 * sB_q t b q c p + if b < 7 + mC ∧ c < 7 + mC then (if b < 7 then 0 else 1) * sG_q t b q c p else 0) = 0 -/ split_ifs <;> first | omega | simp
      simp [N, this]
    split_ifs <;> first | omega | ring1 | (rw [z ‹_› (by omega)]; ring1)
  --> ⊢ ∑ b ∈ range bM, ∑ c ∈ range bM, ((if c < 7 then N b c else 0) + if 7 ≤ b ∧ b < 7 + mC then if 7 ≤ c ∧ c < 7 + mC then N b c else 0 else 0) = …
  simp only [sum_add_distrib, sum_ite_irrel, sum_const_zero, smid m1, scut (by omega : 7 ≤ bM), N, sum_sub_distrib]
  rw [S4_sub]
  refine congrArg₂ _ (congrArg₂ _ ?_ ?_) (congrArg₂ _ ?_ ?_)
  --> ⊢ ∑ x ∈ range bM, ∑ x_1 ∈ range 7, ∑ q ∈ range 7, ∑ p ∈ range 7, (sA_q 0 x q x_1 p - sA_q 1 x q x_1 p) * m.G Ψ x p q x_1 = S4 bM 7 7 (m.G Ψ) fun a b p q => sAP_q 0 a p q b - sAP_q 1 a p q b
  · pk0 a h; pk2 b h; pk1 p h; pk0 q h; /-> a : ℕ;  h✝² : a < bM;  b : ℕ;  h✝¹ : b < 7;  p : ℕ;  h✝ : p < 7;  q : ℕ;  h : q < 7  ⊢ (sA_q 0 a p q b - sA_q 1 a p q b) * m.G Ψ a b p q = (fun a b p q => sAP_q 0 a p q b - sAP_q 1 a p q b) a b p q * m.G Ψ a b p q -/ rfl
  --> ⊢ ∑ x ∈ range bM, ∑ x_1 ∈ range 7, ∑ q ∈ range 7, ∑ p ∈ range 7, 2 * sA_q 1 x q x_1 p * m.G Ψ x p x_1 q = S4 bM 7 7 (m.G Ψ) fun a b p q => 2 * sAP_q 1 a q p b
  · pk0 a h; pk2 b h; pk0 p h; pk0 q h; /-> a : ℕ;  h✝² : a < bM;  b : ℕ;  h✝¹ : b < 7;  p : ℕ;  h✝ : p < 7;  q : ℕ;  h : q < 7  ⊢ 2 * sA_q 1 a q p b * m.G Ψ a b p q = (fun a b p q => 2 * sAP_q 1 a q p b) a b p q * m.G Ψ a b p q -/ rfl
  --> ⊢ ∑ x ∈ range mC, ∑ x_1 ∈ range mC, ∑ q ∈ range 7, ∑ p ∈ range 7, (sA_q 0 (7 + x) q (7 + x_1) p - sA_q 1 (7 + x) q (7 + x_1) p) * m.G Ψ (7 + x) p q (7 + x_1) = S4 mC 7 mC … …
  · pk0 c hc; pk2 p h'; pk0 d hd; pk0 q h'; /-> c : ℕ;  hc : c < mC;  p : ℕ;  h'✝ : p < 7;  d : ℕ;  hd : d < mC;  q : ℕ;  h' : q < 7  ⊢ (sA_q 0 (7 + c) q (7 + d) p - sA_q 1 (7 + c) q (7 + d) p) * m.G Ψ (7 + c) p q (7 + d) = (fun c p d q => sAC_q 0 c q d p - sAC_q 1 c q d p) c p d q * … c p d q -/ simp only [sAC_eq_q h _ _ _ hc hd]
  --> ⊢ ∑ x ∈ range mC, ∑ x_1 ∈ range mC, ∑ q ∈ range 7, ∑ p ∈ range 7, 2 * sA_q 1 (7 + x) q (7 + x_1) p * m.G Ψ (7 + x) p (7 + x_1) q = …
  · pk0 c hc; pk2 p h'; pk0 d hd; pk0 q h'; /-> c : ℕ;  hc : c < mC;  p : ℕ;  h'✝ : p < 7;  d : ℕ;  hd : d < mC;  q : ℕ;  h' : q < 7  ⊢ 2 * sA_q 1 (7 + c) q (7 + d) p * m.G Ψ (7 + c) p (7 + d) q = (fun c p d q => 2 * sAC_q 1 c q d p) c p d q * … c p d q -/ simp only [sAC_eq_q h _ _ _ hc hd]

theorem Em_S_q (m1 : 7 + mC ≤ bM) : sh0_q * m.g Ψ 0 0 + sX0_q * m.G Ψ 0 0 0 0 + m.Em_q Ψ = S2_q bM bM (m.g Ψ) sMh_q + S4 bM 7 7 (m.G Ψ) sMX_q +
    S4 mC 7 mC (fun c p d q => m.G Ψ (7 + c) p (7 + d) q) (fun c p d q => if p ≠ 0 ∧ q ≠ 0 then mFr_q (6 * (p - 1) + (q - 1)) c d else 0) +
    S4 mC 7 mC (fun c p d q => m.G Ψ (7 + c) p q (7 + d)) fun c p d q => if p ≠ 0 ∧ q ≠ 0 then mFr_q (36 + (6 * (p - 1) + (q - 1))) c d else 0 := by
  have s7 (f : ℕ → ℝ) : ∑ p ∈ range 7, (if p ≠ 0 then f p else 0) = ∑ p ∈ range 6, f (p + 1) := by rw [sum_range_succ']; simp
  have a : ∑ x ∈ range 1332, mH_q x * m.gH_q Ψ x = ∑ a ∈ range 6, ∑ b ∈ range 6, ∑ p ∈ range 6, ∑ q ∈ range 6, mH_q (6 * (6 * (6 * a + b) + p) + q) * m.G Ψ (a + 1) (b + 1) (p + 1) (q + 1) +
      ∑ a ∈ range 6, ∑ b ∈ range 6, mH_q (1296 + (6 * a + b)) * m.g Ψ (a + 1) (b + 1) := by
    rw [show 1332 = 1296 + 6 * 6 by norm_num, sum_range_add]; refine congrArg₂ _ ?_ ?_
    --> ⊢ ∑ x ∈ range 1296, mH_q x * m.gH_q Ψ x = …
    · rw [show range 1296 = range (6 * 6 * 6 * 6) by norm_num, smul', smul', smul']; pk0 a ha; pk0 b hb; pk0 p hp; pk0 q hq
      --> a : ℕ;  ha : a < 6;  b : ℕ;  hb : b < 6;  p : ℕ;  hp : p < 6;  q : ℕ;  hq : q < 6
      --> ⊢ … * m.gH_q Ψ (6 * (6 * (6 * a + b) + p) + q) = mH_q (6 * (6 * (6 * a + b) + p) + q) * …
      rw [gH_q, if_pos (by omega), dv' hq, md' hq, dv' hp, md' hp, dv' hb, md' hb]
    --> ⊢ ∑ x ∈ range (6 * 6), mH_q (1296 + x) * m.gH_q Ψ (1296 + x) = …
    · rw [smul']; pk0 p hp; pk0 q hq; /-> p : ℕ;  hp : p < 6;  q : ℕ;  hq : q < 6  ⊢ mH_q (1296 + (6 * p + q)) * m.gH_q Ψ (1296 + (6 * p + q)) = mH_q (1296 + (6 * p + q)) * m.g Ψ (p + 1) (q + 1) -/ rw [gH_q, if_neg (by omega), Nat.add_sub_cancel_left, dv' hq, md' hq]
  have b (c : ℕ) : ∑ x ∈ range 222, mSr_q 0 c x * m.gS_q Ψ c x = ∑ b ∈ range 6, ∑ p ∈ range 6, ∑ q ∈ range 6, mSr_q 0 c (6 * (6 * p + b) + q) * m.G Ψ (7 + c) (b + 1) (p + 1) (q + 1) +
      ∑ b ∈ range 6, mSr_q 0 c (216 + b) * m.g Ψ (7 + c) (b + 1) := by
    rw [show 222 = 216 + 6 by norm_num, sum_range_add]; refine congrArg₂ _ ?_ ?_
    --> ⊢ ∑ x ∈ range 216, mSr_q 0 c x * m.gS_q Ψ c x = …
    · rw [show range 216 = range (6 * 6 * 6) by norm_num, smul', smul']; pk1 b hb; pk0 p hp; pk0 q hq
      --> b : ℕ;  hb : b < 6;  p : ℕ;  hp : p < 6;  q : ℕ;  hq : q < 6
      --> ⊢ mSr_q 0 c (6 * (6 * p + b) + q) * m.gS_q Ψ c (6 * (6 * p + b) + q) = …
      rw [gS_q, if_pos (by omega), dv' hq, md' hq, dv' hb, md' hb]
    --> ⊢ ∑ x ∈ range 6, mSr_q 0 c (216 + x) * m.gS_q Ψ c (216 + x) = …
    · pk0 p hp; /-> p : ℕ;  hp : p < 6  ⊢ mSr_q 0 c (216 + p) * m.gS_q Ψ c (216 + p) = mSr_q 0 c (216 + p) * m.g Ψ (7 + c) (p + 1) -/ rw [gS_q, if_neg (by omega), Nat.add_sub_cancel_left]
  have c (c d : ℕ) : ∑ L ∈ range 73, mFr_q L c d * m.gF_q Ψ L c d = ∑ p ∈ range 6, ∑ q ∈ range 6, (mFr_q (6 * p + q) c d * m.G Ψ (7 + c) (p + 1) (7 + d) (q + 1) +
      mFr_q (36 + (6 * p + q)) c d * m.G Ψ (7 + c) (p + 1) (q + 1) (7 + d)) + mFr_q 72 c d * m.g Ψ (7 + c) (7 + d) := by
    rw [s73_q]; refine congrArg₂ _ ?_ (by simp [gF_q]); pk0 p hp; pk0 q hq
    --> p : ℕ;  hp : p < 6;  q : ℕ;  hq : q < 6
    --> ⊢ mFr_q (6 * p + q) c d * m.gF_q Ψ (6 * p + q) c d + mFr_q (36 + (6 * p + q)) c d * m.gF_q Ψ (36 + (6 * p + q)) c d = … + …
    rw [gF_q, gF_q, if_pos (by omega), if_neg (by omega), if_pos (by omega), dv' hq, md' hq, show (36 + (6 * p + q)) / 6 - 6 = p by omega, show (36 + (6 * p + q)) % 6 = q by omega]
  have d1 {P Q R : Prop} [Decidable P] [Decidable Q] [Decidable R] (x : ℝ) : (if P ∧ Q ∧ R then x else 0) = if P then (if Q then (if R then x else 0) else 0) else 0 := by
    simp only [ite_and]
  simp only [Em_q, a, b, c, S2_q, S4, sMh_q, sMX_q, d1, ite_and (P := _ = 0), ite_and (P := _ ≠ 0), add_mul, ite_mul, zero_mul, sum_add_distrib, sum_ite_irrel, sum_const_zero, s7, smid m1,
    smid (by omega : 1 + 6 ≤ bM), scut (by omega : 1 ≤ bM), sum_range_one, sdl' (by omega : 0 < 7), sdl' (by omega : 0 < bM), Nat.add_sub_cancel_left, Nat.add_sub_cancel]
  simp only [add_comm 1, mul_assoc, ← mul_sum, sum_comm (s := range 6) (t := range mC)]
  ring

theorem Q_all_q (h : SosNq.Facts) (m1 : 7 + mC ≤ bM) {u d : ℝ} (hc : Cnt u d Ψ) (hN : u + d ≤ 9) (hΨ : ⟪Ψ, Ψ⟫ = 1) :
    0 ≤ ∑ p ∈ range 7, smu_q p * (2 + 2 * ∑ c ∈ range nC, ∑ d ∈ range nC, stC_q c d p p ^ 2) -
      S2_q 7 bM (m.g Ψ) (fun a b => if a = b then 2 * smu_q a else 0) +
      S4 7 7 7 (m.G Ψ) (fun a b p q => if a = b ∧ a = p ∧ a = q then smu_q a else 0) +
      S4 bM bM 7 (m.G Ψ) (fun a b p q => if 7 ≤ a ∧ a < 7 + nC then (if 7 ≤ b ∧ b < 7 + nC then (if p = q then 2 * smu_q p * stC_q (a - 7) (b - 7) p p else 0) else 0) else 0) +
      (S2_q bM bM (m.g Ψ) (fun a b => if 7 ≤ a ∧ a < 7 + nC then (if a = b then 8 * sqn_q 0 * swq_q (a - 7) else 0) else 0) -
      S4 mC 7 mC (fun c p d q => m.G Ψ (7 + c) p (7 + d) q) fun c p d q => if c = d then (if p = q then sqn_q 0 * swq_q c else 0) else 0) := by
  obtain ⟨-, hmu, hw, -⟩ := h.1
  --> hmu : ∀ p < 7, 0 ≤ smu_q p;  hw : ∀ c < nC, 0 < swq_q c
  have n1 : 7 + nC = bM := by rw [nC]; omega
  have a := snn fun p (hp : p < 7) => mul_nonneg (hmu p hp) (m.Qc Ψ hΨ nC hp (fun c d => stC_q c d p p) hw)
  --> a : 0 ≤ ∑ i ∈ range 7, smu_q i * (2 + 2 * ∑ c ∈ range nC, ∑ d ∈ range nC, stC_q c d i i ^ 2 - 2 * m.g Ψ i i + m.G Ψ i i i i + 2 * ∑ c ∈ range nC, ∑ d ∈ range nC, stC_q c d i i * m.G Ψ (7 + c) (7 + d) i i + (∑ c ∈ range nC, ∑ d ∈ range nC, stC_q c d i i ^ 2 / swq_q c) * ∑ c ∈ range nC, swq_q c * ∑ d ∈ range nC, m.G Ψ (7 + c) (7 + d) (7 + c) (7 + d))
  have qn : 0 ≤ sqn_q 0 := snn fun p hp => mul_nonneg (hmu p hp) (snn fun c hc => snn fun d _ => div_nonneg (sq_nonneg _) (hw c hc).le)
  have ex (w a b c d e : ℝ) : w * (a - b + c + d + e) = w * a - w * b + w * c + w * d + w * e := by ring
  simp only [ex, sum_add_distrib, sum_sub_distrib] at a
  --> a : 0 ≤ ∑ x ∈ range 7, smu_q x * (2 + 2 * ∑ c ∈ range nC, ∑ d ∈ range nC, stC_q c d x x ^ 2) - ∑ x ∈ range 7, smu_q x * (2 * m.g Ψ x x) + ∑ x ∈ range 7, smu_q x * m.G Ψ x x x x + ∑ x ∈ range 7, smu_q x * (2 * ∑ c ∈ range nC, ∑ d ∈ range nC, stC_q c d x x * m.G Ψ (7 + c) (7 + d) x x) + ∑ x ∈ range 7, smu_q x * ((∑ c ∈ range nC, ∑ d ∈ range nC, stC_q c d x x ^ 2 / swq_q c) * …)
  refine a.trans (add_le_add (le_of_eq (congrArg₂ _ (congrArg₂ _ (congrArg _ ?_) ?_) ?_)) ?_)
  --> ⊢ ∑ x ∈ range 7, smu_q x * (2 * m.g Ψ x x) = S2_q 7 bM (m.g Ψ) fun a b => if a = b then 2 * smu_q a else 0
  · pk0 p hp; simp only [ite_mul, zero_mul, sdl (by omega : p < bM)]; /-> p : ℕ;  hp : p < 7  ⊢ smu_q p * (2 * m.g Ψ p p) = 2 * smu_q p * m.g Ψ p p -/ ring
  --> ⊢ ∑ x ∈ range 7, smu_q x * m.G Ψ x x x x = …
  · pk0 p hp; /-> p : ℕ;  hp : p < 7  ⊢ smu_q p * m.G Ψ p p p p = ∑ b ∈ range 7, ∑ p_1 ∈ range 7, ∑ q ∈ range 7, (fun a b p q => …) p b p_1 q * m.G Ψ p b p_1 q -/ simp only [ite_and, ite_mul, zero_mul, sum_ite_irrel, sum_const_zero, sdl hp]
  --> ⊢ ∑ x ∈ range 7, smu_q x * (2 * ∑ c ∈ range nC, ∑ d ∈ range nC, stC_q c d x x * m.G Ψ (7 + c) (7 + d) x x) = …
  · simp only [S4, ite_mul, zero_mul, sum_ite_irrel, sum_const_zero, smid n1.le, Nat.add_sub_cancel_left, mul_sum]
    --> ⊢ ∑ x ∈ range 7, ∑ x_1 ∈ range nC, ∑ i ∈ range nC, smu_q x * (2 * (stC_q x_1 i x x * m.G Ψ (7 + x_1) (7 + i) x x)) = ∑ x ∈ range nC, ∑ x_1 ∈ range nC, ∑ x_2 ∈ range 7, ∑ x_3 ∈ range 7, if x_2 = x_3 then 2 * smu_q x_2 * stC_q x x_1 x_2 x_2 * m.G Ψ (7 + x) (7 + x_1) x_2 x_3 else 0
    pk1 c h; pk1 d h; pk0 p h; rw [sdl h]; /-> hc : Cnt u d✝ Ψ;  hN : u + d✝ ≤ 9;  c : ℕ;  h✝¹ : c < nC;  d : ℕ;  h✝ : d < nC;  p : ℕ;  h : p < 7  ⊢ smu_q p * (2 * (stC_q c d p p * m.G Ψ (7 + c) (7 + d) p p)) = 2 * smu_q p * stC_q c d p p * m.G Ψ (7 + c) (7 + d) p p -/ ring
  --> ⊢ ∑ x ∈ range 7, smu_q x * ((∑ c ∈ range nC, ∑ d ∈ range nC, stC_q c d x x ^ 2 / swq_q c) * ∑ c ∈ range nC, swq_q c * ∑ d ∈ range nC, m.G Ψ (7 + c) (7 + d) (7 + c) (7 + d)) ≤ … - …
  simp only [← mul_assoc (smu_q _), ← sum_mul]
  --> ⊢ (∑ i ∈ range 7, smu_q i * ∑ c ∈ range nC, ∑ d ∈ range nC, stC_q c d i i ^ 2 / swq_q c) * … ≤ …
  change sqn_q 0 * _ ≤ _
  --> ⊢ sqn_q 0 * … ≤ …
  simp only [S2_q, S4, ite_mul, zero_mul, sum_ite_irrel, sum_const_zero, smid n1.le, Nat.add_sub_cancel_left]
  --> ⊢ … ≤ (∑ x ∈ range nC, ∑ x_1 ∈ range bM, if 7 + x = x_1 then 8 * sqn_q 0 * swq_q x * m.g Ψ (7 + x) x_1 else 0) - ∑ x ∈ range mC, ∑ x_1 ∈ range 7, ∑ x_2 ∈ range mC, if x = x_2 then ∑ x_3 ∈ range 7, if x_1 = x_3 then sqn_q 0 * swq_q x * m.G Ψ (7 + x) x_1 (7 + x_2) x_3 else 0 else 0
  rw [← scut (n := nC) (m := mC) (by omega), ← sum_sub_distrib, mul_sum]
  --> ⊢ ∑ i ∈ range nC, sqn_q 0 * (swq_q i * ∑ d ∈ range nC, m.G Ψ (7 + i) (7 + d) (7 + i) (7 + d)) ≤ ∑ x ∈ range nC, ((∑ x_1 ∈ range bM, …) - if x < mC then … else 0)
  refine sle fun c hc' => ?_
  --> c : ℕ;  hc' : c < nC
  --> ⊢ sqn_q 0 * (swq_q c * ∑ d ∈ range nC, m.G Ψ (7 + c) (7 + d) (7 + c) (7 + d)) ≤ (∑ x ∈ range bM, if 7 + c = x then 8 * sqn_q 0 * swq_q c * m.g Ψ (7 + c) x else 0) - if c < mC then ∑ x ∈ range 7, ∑ x_1 ∈ range mC, if c = x_1 then ∑ x_2 ∈ range 7, if x = x_2 then sqn_q 0 * swq_q c * m.G Ψ (7 + c) x (7 + x_1) x_2 else 0 else 0 else 0
  have t := m.trace2 hc hN (7 + c) (7 + nC)
  --> t : ∑ b ∈ range (7 + nC), m.G Ψ (7 + c) b (7 + c) b ≤ 8 * m.g Ψ (7 + c) (7 + c)
  rw [sum_range_add] at t
  --> t : ∑ x ∈ range 7, m.G Ψ (7 + c) x (7 + c) x + ∑ x ∈ range nC, m.G Ψ (7 + c) (7 + x) (7 + c) (7 + x) ≤ 8 * m.g Ψ (7 + c) (7 + c)
  have w := mul_nonneg qn (hw c hc').le
  --> w : 0 ≤ sqn_q 0 * swq_q c
  have t := mul_le_mul_of_nonneg_left t w
  --> t : sqn_q 0 * swq_q c * (… + …) ≤ sqn_q 0 * swq_q c * (8 * m.g Ψ (7 + c) (7 + c))
  rw [sdl (by omega : 7 + c < bM)]
  --> ⊢ … ≤ 8 * sqn_q 0 * swq_q c * m.g Ψ (7 + c) (7 + c) - …
  split_ifs with e
  --> e : c < mC
  --> ⊢ sqn_q 0 * (swq_q c * ∑ d ∈ range nC, m.G Ψ (7 + c) (7 + d) (7 + c) (7 + d)) ≤ 8 * sqn_q 0 * swq_q c * m.g Ψ (7 + c) (7 + c) - ∑ x ∈ range 7, ∑ x_1 ∈ range mC, if c = x_1 then ∑ x_2 ∈ range 7, if x = x_2 then sqn_q 0 * swq_q c * m.G Ψ (7 + c) x (7 + x_1) x_2 else 0 else 0
  · rw [sc (n := 7) fun p hp => by rw [sdl e, sdl hp], ← mul_sum]; /-> ⊢ … ≤ … - sqn_q 0 * swq_q c * ∑ i ∈ range 7, m.G Ψ (7 + c) i (7 + c) i -/ linarith
  --> e : ¬c < mC
  --> ⊢ sqn_q 0 * (swq_q c * ∑ d ∈ range nC, m.G Ψ (7 + c) (7 + d) (7 + c) (7 + d)) ≤ 8 * sqn_q 0 * swq_q c * m.g Ψ (7 + c) (7 + c) - 0
  · linarith [mul_nonneg w (snn fun p (_ : p < 7) => m.G_nn Ψ (7 + c) p)]

theorem S4_sym_q (h7 : 7 ≤ bM) (X : T4) : S4 bM bM 7 (m.G Ψ) (fun a b p q => (X a b p q + X b a q p) / 2 +
    if a < 7 then (if b < 7 then (X p q a b + X q p b a - X a b p q - X b a q p) / 4 else 0) else 0) = S4 bM bM 7 (m.G Ψ) X := …  -- left out, as it's much like another proof

set_option maxHeartbeats 800000 in
theorem sos_le_q (h : SosNq.Facts) (m1 : 7 + mC ≤ bM) {u d : ℝ} (hc : Cnt u d Ψ) (hN : u + d ≤ 9) (hΨ : ⟪Ψ, Ψ⟫ = 1) :
    sh0_q * m.g Ψ 0 0 + sX0_q * m.G Ψ 0 0 0 0 + m.Em_q Ψ +
      ∑ k ∈ range mC, mK_q k * ∑ s ∈ range 2, ⟪m.Ov Ψ bM (sR_q k) (fun b q p => sT_q b q p k) s, m.Ov Ψ bM (sR_q k) (fun b q p => sT_q b q p k) s⟫ - sos_q 0 ≤
      S2_q bM bM (m.g Ψ) bh + LB (m.G Ψ) := by
  have h7 : 7 ≤ bM := by omega
  have t2 := m.T2 Ψ bM (nC + 1) sW_q h.1.1 sR_q sR2_q (fun k b q p => sT_q b q p k) (U := sB_q 0) (T := sB_q 1) (sB_eq_q h 0) (sB_eq_q h 1)
  have lo (f : ℕ → ℝ) (hf : ∀ k, 0 ≤ f k) : ∑ k ∈ range mC, mK_q k * f k ≤ ∑ k ∈ range (nC + 1), sW_q k * f k := by
    rw [← scut (n := nC + 1) (by rw [nC]; omega)]; refine sle fun k hk => ?_
    --> k : ℕ;  hk : k < nC + 1  ⊢ (if k < mC then mK_q k * f k else 0) ≤ sW_q k * f k
    split_ifs with e
    --> e : k < mC  ⊢ mK_q k * f k ≤ sW_q k * f k
    · rw [sW_q, if_pos e]
    --> e : ¬k < mC  ⊢ 0 ≤ sW_q k * f k
    · exact mul_nonneg (h.1.1 k hk) (hf k)
  replace t2 := (lo _ fun k => snn fun s _ => real_inner_self_nonneg).trans t2
  have tr1 (n : ℕ) : ∑ a ∈ range n, m.g Ψ a a ≤ 9 := (m.trace hc _).trans (by rw [hΨ]; linarith)
  have tr2 (n k : ℕ) : ∑ a ∈ range n, ∑ b ∈ range k, m.G Ψ a b a b ≤ 72 :=
    (sle fun a _ => m.trace2 hc hN a k).trans (by rw [← mul_sum]; linarith [tr1 n])
  have tr3 : ∑ a ∈ range mC, ∑ b ∈ range 7, m.G Ψ (7 + a) b (7 + a) b ≤ 72 := by
    have := tr2 (7 + mC) 7
    --> this : ∑ a ∈ range (7 + mC), ∑ b ∈ range 7, m.G Ψ a b a b ≤ 72
    rw [sum_range_add] at this; linarith [snn fun a (_ : a < 7) => snn fun b (_ : b < 7) => m.G_nn Ψ a b]
  have f1 := frob (fun a b p q => (sRX_q a b p q + sRX_q b a q p) / 2 + if a < 7 then (if b < 7 then (sRX_q p q a b + sRX_q q p b a - sRX_q a b p q - sRX_q b a q p) / 4 else 0) else 0)
    (m.G Ψ) (m.G_sq Ψ) (m.G_nn Ψ) (tr2 bM bM) (tr2 7 7)
  have f2 := frob (n := bM) (k := 1) (n' := bM) (k' := 1) (N := 9) (fun a _ b _ => (sRh_q a b + sRh_q b a) / 2) (fun a _ b _ => m.g Ψ a b) (fun a _ b _ => m.g_sq Ψ a b) (fun a _ => m.g_nn Ψ a)
    (by simpa using tr1 bM) (by simpa using tr1 bM)
  --> f2 : 0 ≤ ∑ a ∈ range bM, ∑ b ∈ range 1, ∑ c ∈ range bM, ∑ d ∈ range 1, (sRh_q a c + sRh_q c a) / 2 * m.g Ψ a c + 5000000 * ∑ a ∈ range bM, ∑ b ∈ range 1, ∑ c ∈ range bM, ∑ d ∈ range 1, ((sRh_q a c + sRh_q c a) / 2) ^ 2 + 9 ^ 2 / 20000000
  have f3 := frob sRD0_q (fun c p d q => m.G Ψ (7 + c) p (7 + d) q) (fun _ _ _ _ => m.G_sq Ψ ..) (fun _ _ => m.G_nn Ψ ..) tr3 tr3
  --> f3 : 0 ≤ ∑ a ∈ range mC, ∑ b ∈ range 7, ∑ c ∈ range mC, ∑ d ∈ range 7, sRD0_q a b c d * m.G Ψ (7 + a) b (7 + c) d + 5000000 * ∑ a ∈ range mC, ∑ b ∈ range 7, ∑ c ∈ range mC, ∑ d ∈ range 7, sRD0_q a b c d ^ 2 + 72 ^ 2 / 20000000
  have f4 := frob sRD1_q (fun c p d q => m.G Ψ (7 + c) p q (7 + d)) (fun c p d q => (m.G_sq Ψ ..).trans_eq (congrArg _ (m.G_swap ..))) (fun _ _ => m.G_nn Ψ ..) tr3 tr3
  --> f4 : 0 ≤ ∑ a ∈ range mC, ∑ b ∈ range 7, ∑ c ∈ range mC, ∑ d ∈ range 7, sRD1_q a b c d * m.G Ψ (7 + a) b d (7 + c) + 5000000 * ∑ a ∈ range mC, ∑ b ∈ range 7, ∑ c ∈ range mC, ∑ d ∈ range 7, sRD1_q a b c d ^ 2 + 72 ^ 2 / 20000000
  simp only [sum_range_one] at f2
  --> f2 : 0 ≤ ∑ x ∈ range bM, ∑ x_1 ∈ range bM, (sRh_q x x_1 + sRh_q x_1 x) / 2 * m.g Ψ x x_1 + 5000000 * ∑ x ∈ range bM, ∑ x_1 ∈ range bM, ((sRh_q x x_1 + sRh_q x_1 x) / 2) ^ 2 + 9 ^ 2 / 20000000
  have e1 := m.S4_sym_q Ψ h7 sRX_q
  --> e1 : (S4 bM bM 7 (m.G Ψ) fun a b p q => (sRX_q a b p q + sRX_q b a q p) / 2 + if a < 7 then if b < 7 then (sRX_q p q a b + sRX_q q p b a - sRX_q a b p q - sRX_q b a q p) / 4 else 0 else 0) = S4 bM bM 7 (m.G Ψ) sRX_q
  have e2 := S2_sym_q (n := bM) (fun a b => (sRh_q a b + sRh_q b a) / 2) sRh_q (m.g_comm Ψ) fun _ _ _ _ => by ring
  --> e2 : (S2_q bM bM (m.g Ψ) fun a b => (sRh_q a b + sRh_q b a) / 2) = S2_q bM bM (m.g Ψ) sRh_q
  have e3 := S4.eq_1 mC 7 mC (fun c p d q => m.G Ψ (7 + c) p (7 + d) q) sRD0_q
  --> e3 : S4 mC 7 mC (fun c p d q => m.G Ψ (7 + c) p (7 + d) q) sRD0_q = ∑ a ∈ range mC, ∑ b ∈ range 7, ∑ p ∈ range mC, ∑ q ∈ range 7, sRD0_q a b p q * m.G Ψ (7 + a) b (7 + p) q
  have e4 := S4.eq_1 mC 7 mC (fun c p d q => m.G Ψ (7 + c) p q (7 + d)) sRD1_q
  --> e4 : S4 mC 7 mC (fun c p d q => m.G Ψ (7 + c) p q (7 + d)) sRD1_q = ∑ a ∈ range mC, ∑ b ∈ range 7, ∑ p ∈ range mC, ∑ q ∈ range 7, sRD1_q a b p q * m.G Ψ (7 + a) b q (7 + p)
  rw [S4] at e1; rw [S2_q] at e2
  --> e1 : ∑ a ∈ range bM, ∑ b ∈ range bM, ∑ p ∈ range 7, ∑ q ∈ range 7, ((sRX_q a b p q + sRX_q b a q p) / 2 + …) * m.G Ψ a b p q = S4 bM bM 7 (m.G Ψ) sRX_q
  --> e2 : ∑ a ∈ range bM, ∑ b ∈ range bM, (sRh_q a b + sRh_q b a) / 2 * m.g Ψ a b = S2_q bM bM (m.g Ψ) sRh_q
  rw [e1] at f1; rw [e2] at f2; rw [← e3] at f3; rw [← e4] at f4
  --> f1 : 0 ≤ S4 bM bM 7 (m.G Ψ) sRX_q + 5000000 * ∑ a ∈ range bM, ∑ b ∈ range bM, ∑ c ∈ range 7, ∑ d ∈ range 7, ((sRX_q a b c d + sRX_q b a d c) / 2 + if a < 7 then if b < 7 then (sRX_q c d a b + sRX_q d c b a - sRX_q a b c d - sRX_q b a d c) / 4 else 0 else 0) ^ 2 + 72 ^ 2 / 20000000
  --> f3 : 0 ≤ S4 mC 7 mC (fun c p d q => m.G Ψ (7 + c) p (7 + d) q) sRD0_q + … + 72 ^ 2 / 20000000
  --> f4 : 0 ≤ S4 mC 7 mC (fun c p d q => m.G Ψ (7 + c) p q (7 + d)) sRD1_q + … + 72 ^ 2 / 20000000
  --> f2 : 0 ≤ S2_q bM bM (m.g Ψ) sRh_q + … + 9 ^ 2 / 20000000
  clear e1 e2 e3 e4 lo tr1 tr2 tr3
  conv at f1 in S4 _ _ _ _ _ => unfold sRX_q; simp only [S4_add, S4_sub, S4_mul, S4_a _ h7, S4_b _ h7, sAA_q]
  conv at f2 in S2_q _ _ _ _ => unfold sRh_q; simp only [S2_add_q, S2_sub_q, S2_mul_q, S2_a_q _ h7, S2_b_q _ h7, S2_a_q _ m1, S2_a_q _ (by omega : 1 ≤ bM), S2_b_q _ (by omega : 1 ≤ bM)]
  conv at f3 in S4 _ _ _ _ _ => unfold sRD0_q; simp only [S4_add, S4_sub, S4_mul]
  --> f3 : 0 ≤ (((S4 mC 7 mC … (BD 0) + 2 * S4 mC 7 mC (fun c p d q => m.G Ψ (7 + c) p (7 + d) q) fun a b p q => sAC_q 1 a q p b) + S4 mC 7 mC (fun c p d q => m.G Ψ (7 + c) p (7 + d) q) fun a b p q => if a = p then if b = q then sqn_q 0 * swq_q a else 0 else 0) - S4 mC 7 mC (fun c p d q => m.G Ψ (7 + c) p (7 + d) q) fun a b p q => if b ≠ 0 ∧ q ≠ 0 then mFr_q (6 * (b - 1) + (q - 1)) a p else 0) + … + 72 ^ 2 / 20000000
  conv at f4 in S4 _ _ _ _ _ => unfold sRD1_q; simp only [S4_add, S4_sub, S4_mul]
  --> f4 : 0 ≤ (S4 mC 7 mC … (BD 1) - ((S4 mC 7 mC (fun c p d q => m.G Ψ (7 + c) p q (7 + d)) fun a b p q => sAC_q 0 a q p b) - S4 mC 7 mC (fun c p d q => m.G Ψ (7 + c) p q (7 + d)) fun a b p q => sAC_q 1 a q p b) - S4 mC 7 mC (fun c p d q => m.G Ψ (7 + c) p q (7 + d)) fun a b p q => if b ≠ 0 ∧ q ≠ 0 then mFr_q (36 + (6 * (b - 1) + (q - 1))) a p else 0) + … + 72 ^ 2 / 20000000
  have ka := m.KB_A_q Ψ h m1
  simp only [S4_sub, S4_mul, S2_add_q] at ka
  have kt := m.KB_T_q Ψ h
  --> kt : ∑ b ∈ range bM, ∑ c ∈ range bM, m.KB Ψ (sB_q 0) (sB_q 1) b c ≤ S2_q bM bM (m.KB Ψ (sB_q 0) (sB_q 1)) soT_q + S2_q bM bM (m.g Ψ) fun a b => if 7 + mC ≤ a ∧ 7 + mC ≤ b then 84 * (sBt_q 0 a b + sBt_q 1 a b) else 0
  have kg := m.KB_G_q Ψ h hc hN hΨ
  --> kg : 0 ≤ (∑ j ∈ range (7 + mC), sg0_q j ^ 2 + 18 * sJ_q - 8 * sJ_q * m.g Ψ 0 0 + 2 * S2_q (7 + mC) 7 (m.g Ψ) fun a b => ∑ j ∈ range (7 + mC), sg0_q j * sgs_q a b j) + S2_q (7 + mC) (7 + mC) (m.KB Ψ (sG_q 0) (sG_q 1)) soG_q
  have qq := m.Q_all_q Ψ h m1 hc hN hΨ
  have lc : 0 ≤ S2_q bM bM (m.g Ψ) fun a b => ∑ j ∈ range bM, sLc_q a j * sLc_q b j :=
    pk_trace (psd_gram _ _ _) (PosKernel.sum (s := range 2) fun s _ => pk_inner fun a => m.a s a Ψ) fun _ _ _ _ => rfl
  have rr : S4 bM bM 7 (m.G Ψ) (fun a b p q => if a < 7 then ∑ k ∈ range (nC + 1), sW_q k * sR_q k a * sT_q b q p k else sW_q (a - 7) * sT_q b q p (a - 7)) =
      S4 bM bM 7 (m.G Ψ) fun a b p q => ∑ k ∈ range (nC + 1), sW_q k * sR_q k a * sT_q b q p k := by
    clear * -
    pk0 a ha; pk0 b h; pk0 p h; pk0 q h; refine congrArg (· * _) (ite_eq_left_iff.2 fun e => ?_)
    --> a : ℕ;  ha : a < bM;  b : ℕ;  h✝¹ : b < bM;  p : ℕ;  h✝ : p < 7;  q : ℕ;  h : q < 7;  e : ¬a < 7
    --> ⊢ sW_q (a - 7) * sT_q b q p (a - 7) = ∑ k ∈ range (nC + 1), sW_q k * sR_q k a * sT_q b q p k
    simp only [sR_q, if_neg e, show ∀ k, a = 7 + k ↔ a - 7 = k by omega, mul_ite, ite_mul, mul_zero, zero_mul, mul_one]
    --> ⊢ sW_q (a - 7) * sT_q b q p (a - 7) = ∑ x ∈ range (nC + 1), if a - 7 = x then sW_q x * sT_q b q p x else 0
    rw [sdl (by rw [nC]; omega)]
  have one : S2_q 1 1 (m.g Ψ) (fun _ _ => sJ_q) = sJ_q * m.g Ψ 0 0 := by simp [S2_q]
  --> one : (S2_q 1 1 (m.g Ψ) fun x x_1 => sJ_q) = sJ_q * m.g Ψ 0 0
  rw [hΨ] at t2
  conv at t2 in ∑ b ∈ range bM, ∑ c ∈ range bM, (m.KB Ψ _ _ b c - _) => simp only [sum_sub_distrib]
  change _ ≤ S2_q bM bM (m.g Ψ) (fun a b => ∑ k ∈ range (nC + 1), sW_q k * sR_q k a * sR_q k b) +
    2 * S4 bM bM 7 (m.G Ψ) (fun a b p q => ∑ k ∈ range (nC + 1), sW_q k * sR_q k a * sT_q b q p k) + _ -
    S2_q 7 7 (m.g Ψ) (fun a b => ∑ k ∈ range (nC + 1), sW_q k * sR2_q k a * sR2_q k b) -
    2 * S4 7 bM 7 (m.G Ψ) (fun a b p q => ∑ k ∈ range (nC + 1), sW_q k * sR2_q k a * sT_q b q p k) +
    2 * S2_q bM 7 (m.g Ψ) (fun a b => ∑ p ∈ range 7, (2 * ∑ k ∈ range (nC + 1), sW_q k * sR2_q k p * sT_q a b p k - ∑ k ∈ range (nC + 1), sW_q k * sR2_q k p * sT_q a p b k)) +
    S4 7 7 7 (m.G Ψ) (fun a b p q => ∑ c ∈ range bM, ∑ k ∈ range (nC + 1), sW_q k * sT_q c b a k * sT_q c q p k) +
    (_ - S2_q bM bM (m.g Ψ) fun a b => (sBt_q 0 a b + 3 * sBt_q 1 a b) / 2) at t2
  simp only [S2_sub_q, S2_mul_q, sum_sub_distrib] at t2 f2
  rw [m.Em_S_q Ψ m1, LB, sos_q]
  linarith

theorem comm_a_q (s p t q u) : m.a s p (m.a t q (m.c t q u)) = m.a t q (m.c t q (m.a s p u)) - (dl s t * dl p q) • m.a t q u := by
  rw [m.aa, m.ac, map_sub, map_smul, neg_sub]
theorem Em_split_q (s : ℕ) : m.Em_q Ψ = m.Em_q (m.a s 0 Ψ) + m.Em_q (m.a s 0 (m.c s 0 Ψ)) := by
  have c1 {p : ℕ} (hp : p ≠ 0) (t : ℕ) (u : Fock) : m.a t p (m.a s 0 (m.c s 0 u)) = m.a s 0 (m.c s 0 (m.a t p u)) := by simp [comm_a_q, dl, hp]
  have hg {p q : ℕ} (hp : p ≠ 0) (hq : q ≠ 0) : m.g Ψ p q = m.g (m.a s 0 Ψ) p q + m.g (m.a s 0 (m.c s 0 Ψ)) p q := by
    simp only [g, ← sum_add_distrib]; pk0 t h; rw [c1 hp, c1 hq, m.aa t p, m.aa t q, inner_neg_neg]; exact m.split ..
  have hG {p q r v : ℕ} (hp : p ≠ 0) (hq : q ≠ 0) (hr : r ≠ 0) (hv : v ≠ 0) : m.G Ψ p q r v = m.G (m.a s 0 Ψ) p q r v + m.G (m.a s 0 (m.c s 0 Ψ)) p q r v := by
    simp only [G, ← sum_add_distrib]; pk0 t h; pk0 w h
    --> t : ℕ;  h✝ : t < 2;  w : ℕ;  h : w < 2
    --> ⊢ ⟪(m.a w q) ((m.a t p) Ψ), (m.a w v) ((m.a t r) Ψ)⟫ = ⟪(m.a w q) ((m.a t p) ((m.a s 0) Ψ)), (m.a w v) ((m.a t r) ((m.a s 0) Ψ))⟫ + ⟪(m.a w q) ((m.a t p) ((m.a s 0) ((m.c s 0) Ψ))), (m.a w v) ((m.a t r) ((m.a s 0) ((m.c s 0) Ψ)))⟫
    rw [c1 hp, c1 hq, c1 hr, c1 hv, m.aa t p s, m.aa t r s, map_neg, map_neg, m.aa w q s, m.aa w v s, neg_neg, neg_neg]; exact m.split ..
  have a (x : ℕ) : m.gH_q Ψ x = m.gH_q (m.a s 0 Ψ) x + m.gH_q (m.a s 0 (m.c s 0 Ψ)) x := by
    unfold gH_q; split; (apply hG <;> omega); apply hg <;> omega
  have b (c x : ℕ) : m.gS_q Ψ c x = m.gS_q (m.a s 0 Ψ) c x + m.gS_q (m.a s 0 (m.c s 0 Ψ)) c x := by
    unfold gS_q; split; (apply hG <;> omega); apply hg <;> omega
  have c (L c x : ℕ) : m.gF_q Ψ L c x = m.gF_q (m.a s 0 Ψ) L c x + m.gF_q (m.a s 0 (m.c s 0 Ψ)) L c x := by
    unfold gF_q; split_ifs; (apply hG <;> omega); (apply hG <;> omega); apply hg <;> omega
  simp only [Em_q, a, b, c, mul_add, sum_add_distrib]; ring

theorem addback_q (F : OccF) (m1 : 7 + mC ≤ bM) (hc : Cnt 4 3 (m.a 0 0 (m.a 1 0 Ψ))) {k : ℕ} (hk : k < mC) :
    ∑ j ∈ range (sz1 35), ‖m.x (ls1 35 j / 2) (m.ab_q (m.a 0 0 (m.a 1 0 Ψ)) k (ls1 35 j % 2))‖ ^ 2 ≤
      ∑ s ∈ range 2, ⟪m.Ov Ψ bM (sR_q k) (fun b q p => sT_q b q p k) s, m.Ov Ψ bM (sR_q k) (fun b q p => sT_q b q p k) s⟫ := …  -- left out, as it's much like another proof
end Car

theorem finite_bound_q (m : Car) (F : OccF) (hc : Coneq.Facts) (hb : Blkq.Facts) (h : SosNq.Facts) (m1 : 7 + mC ≤ bM) :
    ∃ l : ℕ → Fock →ₗ[ℝ] ℝ, ∀ e (u d T : ℝ) Ψ, Cnt u d Ψ → ⟪Ψ, Ψ⟫ = 1 →
      (e = 0 ∧ u = 5 ∧ d = 4 ∧ Sp Ψ = 0 ∧ (∀ k < 99, l k Ψ = 0) ∧ cNu_q 0 = 4 ∧ cNd_q 0 = 3 ∧ cNt_q 0 = 7 ∨ e = 1 ∧ u - 1 ≤ cNu_q 1 ∧ d - 1 ≤ cNd_q 1 ∧ u + d - 2 ≤ cNt_q 1) →
      u ≤ cNu_q 2 → d ≤ cNd_q 2 → u + d ≤ cNt_q 2 → u + d ≤ 9 →
      T ≤ 2 * sh0_q + 2 * sX0_q + cE_q e → T ≤ sh0_q + cE_q 2 → T ≤ cE_q 2 → T - sos_q 0 ≤ S2_q bM bM (m.g Ψ) bh + LB (m.G Ψ) := by
  obtain ⟨l, hl⟩ := model_q m F hc hb
  --> l : ℕ → Fock →ₗ[ℝ] ℝ
  --> hl : ∀ e < 3, ∀ (u d : ℝ) (Φ : Fock), Cnt u d Φ → u ≤ ↑(cNu_q e) → d ≤ ↑(cNd_q e) → u + d ≤ ↑(cNt_q e) → (e = 0 → Sp Φ = 0 ∧ ∀ k < 99, (l k) Φ = 0) → (e = 0 → cNu_q 0 = 4 ∧ cNd_q 0 = 3 ∧ cNt_q 0 = 7) → cE_q e * ⟪Φ, Φ⟫ ≤ m.Em_q Φ + if e = 0 then ∑ c ∈ range mC, mK_q c * ∑ j ∈ range (sz1 35), ‖(m.x (ls1 35 j / 2)) (m.ab_q Φ c (ls1 35 j % 2))‖ ^ 2 else 0
  have hK := hb.1
  --> hK : ∀ c < mC, 0 < mK_q c
  refine ⟨fun k => l k ∘ₗ m.a 0 0 ∘ₗ m.a 1 0, fun e u d T Ψ cn hΨ he hu hd ht hN T0_q T1_q T2 => ?_⟩
  --> e : ℕ;  u d T : ℝ;  Ψ : Fock;  cn : Cnt u d Ψ;  hΨ : ⟪Ψ, Ψ⟫ = 1
  --> he : e = 0 ∧ u = 5 ∧ d = 4 ∧ Sp Ψ = 0 ∧ (∀ k < 99, ((fun k => l k ∘ₗ m.a 0 0 ∘ₗ m.a 1 0) k) Ψ = 0) ∧ cNu_q 0 = 4 ∧ cNd_q 0 = 3 ∧ cNt_q 0 = 7 ∨ e = 1 ∧ u - 1 ≤ ↑(cNu_q 1) ∧ d - 1 ≤ ↑(cNd_q 1) ∧ u + d - 2 ≤ ↑(cNt_q 1)
  --> hu : u ≤ ↑(cNu_q 2);  hd : d ≤ ↑(cNd_q 2);  ht : u + d ≤ ↑(cNt_q 2);  hN : u + d ≤ 9
  --> T0_q : T ≤ 2 * sh0_q + 2 * sX0_q + cE_q e;  T1_q : T ≤ sh0_q + cE_q 2;  T2 : T ≤ cE_q 2
  refine le_trans (sub_le_sub_right ?_ _) (m.sos_le_q Ψ h m1 cn hN hΨ)
  --> ⊢ T ≤ sh0_q * m.g Ψ 0 0 + sX0_q * m.G Ψ 0 0 0 0 + m.Em_q Ψ + ∑ k ∈ range mC, mK_q k * ∑ s ∈ range 2, ⟪m.Ov Ψ bM (sR_q k) (fun b q p => sT_q b q p k) s, m.Ov Ψ bM (sR_q k) (fun b q p => sT_q b q p k) s⟫
  have ca := m.cnt_a cn one_lt_two 0
  --> ca : Cnt (u - dl 1 0) (d - dl 1 1) ((m.a 1 0) Ψ)
  have cb := m.cnt_a (m.cnt_c cn one_lt_two 0) one_lt_two 0
  --> cb : Cnt (u + dl 1 0 - dl 1 0) (d + dl 1 1 - dl 1 1) ((m.a 1 0) ((m.c 1 0) Ψ))
  have c0 := m.cnt_a ca two_pos 0
  --> c0 : Cnt (u - dl 1 0 - dl 0 0) (d - dl 1 1 - dl 0 1) ((m.a 0 0) ((m.a 1 0) Ψ))
  have c1 := m.cnt_a (m.cnt_c ca two_pos 0) two_pos 0
  --> c1 : Cnt (u - dl 1 0 + dl 0 0 - dl 0 0) (d - dl 1 1 + dl 0 1 - dl 0 1) ((m.a 0 0) ((m.c 0 0) ((m.a 1 0) Ψ)))
  have c2 := m.cnt_a cb two_pos 0
  --> c2 : Cnt (u + dl 1 0 - dl 1 0 - dl 0 0) (d + dl 1 1 - dl 1 1 - dl 0 1) ((m.a 0 0) ((m.a 1 0) ((m.c 1 0) Ψ)))
  have c3 := m.cnt_a (m.cnt_c cb two_pos 0) two_pos 0
  --> c3 : Cnt (u + dl 1 0 - dl 1 0 + dl 0 0 - dl 0 0) (d + dl 1 1 - dl 1 1 + dl 0 1 - dl 0 1) ((m.a 0 0) ((m.c 0 0) ((m.a 1 0) ((m.c 1 0) Ψ))))
  simp only [dl_self, dl01, dl10, sub_zero, add_zero, add_sub_cancel_right] at c0 c1 c2 c3
  --> c0 : Cnt (u - 1) (d - 1) ((m.a 0 0) ((m.a 1 0) Ψ))
  --> c1 : Cnt u (d - 1) ((m.a 0 0) ((m.c 0 0) ((m.a 1 0) Ψ)))
  --> c2 : Cnt (u - 1) d ((m.a 0 0) ((m.a 1 0) ((m.c 1 0) Ψ)))
  --> c3 : Cnt u d ((m.a 0 0) ((m.c 0 0) ((m.a 1 0) ((m.c 1 0) Ψ))))
  have crude {u' d'_q : ℝ} {Φ : Fock} (c : Cnt u' d'_q Φ) (a : u' ≤ u) (b : d'_q ≤ d) : cE_q 2 * ⟪Φ, Φ⟫ ≤ m.Em_q Φ := by
    have := hl 2 (by omega) _ _ _ c (by linarith) (by linarith) (by linarith) (by omega) (by omega)
    --> this : cE_q 2 * ⟪Φ, Φ⟫ ≤ m.Em_q Φ + if 2 = 0 then ∑ c ∈ range mC, mK_q c * ∑ j ∈ range (sz1 35), ‖(m.x (ls1 35 j / 2)) (m.ab_q Φ c (ls1 35 j % 2))‖ ^ 2 else 0
    rwa [if_neg (by omega), add_zero] at this
  have b1 := crude c1 le_rfl (by linarith)
  --> b1 : cE_q 2 * ⟪(m.a 0 0) ((m.c 0 0) ((m.a 1 0) Ψ)), (m.a 0 0) ((m.c 0 0) ((m.a 1 0) Ψ))⟫ ≤ m.Em_q ((m.a 0 0) ((m.c 0 0) ((m.a 1 0) Ψ)))
  have b2 := crude c2 (by linarith) le_rfl
  --> b2 : cE_q 2 * ⟪(m.a 0 0) ((m.a 1 0) ((m.c 1 0) Ψ)), (m.a 0 0) ((m.a 1 0) ((m.c 1 0) Ψ))⟫ ≤ m.Em_q ((m.a 0 0) ((m.a 1 0) ((m.c 1 0) Ψ)))
  have b3 := crude c3 le_rfl le_rfl
  --> b3 : cE_q 2 * ⟪(m.a 0 0) ((m.c 0 0) ((m.a 1 0) ((m.c 1 0) Ψ))), (m.a 0 0) ((m.c 0 0) ((m.a 1 0) ((m.c 1 0) Ψ)))⟫ ≤ m.Em_q ((m.a 0 0) ((m.c 0 0) ((m.a 1 0) ((m.c 1 0) Ψ))))
  have b0 : cE_q e * ⟪m.a 0 0 (m.a 1 0 Ψ), m.a 0 0 (m.a 1 0 Ψ)⟫ ≤ m.Em_q (m.a 0 0 (m.a 1 0 Ψ)) +
      ∑ k ∈ range mC, mK_q k * ∑ s ∈ range 2, ⟪m.Ov Ψ bM (sR_q k) (fun b q p => sT_q b q p k) s, m.Ov Ψ bM (sR_q k) (fun b q p => sT_q b q p k) s⟫ := by
    rcases he with ⟨rfl, rfl, rfl, a, b, u0, d0, t0⟩ | ⟨rfl, a, b, c⟩
    --> T0_q : T ≤ 2 * sh0_q + 2 * sX0_q + cE_q 0;  hu : 5 ≤ ↑(cNu_q 2);  hd : 4 ≤ ↑(cNd_q 2);  cn : Cnt 5 4 Ψ
    --> ht : 5 + 4 ≤ ↑(cNt_q 2);  hN : 5 + 4 ≤ 9;  ca : Cnt (5 - dl 1 0) (4 - dl 1 1) ((m.a 1 0) Ψ)
    --> cb : Cnt (5 + dl 1 0 - dl 1 0) (4 + dl 1 1 - dl 1 1) ((m.a 1 0) ((m.c 1 0) Ψ))
    --> c0 : Cnt (5 - 1) (4 - 1) ((m.a 0 0) ((m.a 1 0) Ψ))
    --> c1 : Cnt 5 (4 - 1) ((m.a 0 0) ((m.c 0 0) ((m.a 1 0) Ψ)))
    --> c2 : Cnt (5 - 1) 4 ((m.a 0 0) ((m.a 1 0) ((m.c 1 0) Ψ)))
    --> c3 : Cnt 5 4 ((m.a 0 0) ((m.c 0 0) ((m.a 1 0) ((m.c 1 0) Ψ))))
    --> crude : ∀ {u' d'_q : ℝ} {Φ : Fock}, Cnt u' d'_q Φ → u' ≤ 5 → d'_q ≤ 4 → cE_q 2 * ⟪Φ, Φ⟫ ≤ m.Em_q Φ
    --> a : Sp Ψ = 0;  b : ∀ k < 99, ((fun k => l k ∘ₗ m.a 0 0 ∘ₗ m.a 1 0) k) Ψ = 0;  u0 : cNu_q 0 = 4
    --> d0 : cNd_q 0 = 3;  t0 : cNt_q 0 = 7  ⊢ cE_q 0 * … ≤ …
    · rw [show (5:ℝ) - 1 = 4 by norm_num, show (4:ℝ) - 1 = 3 by norm_num] at c0
      --> c0 : Cnt 4 3 ((m.a 0 0) ((m.a 1 0) Ψ))
      refine (hl 0 (by omega) _ _ _ c0 (by norm_num [u0]) (by norm_num [d0]) (by norm_num [t0]) (fun _ => ⟨?_, b⟩) fun _ => ⟨u0, d0, t0⟩).trans (add_le_add le_rfl ?_)
      --> x✝ : 0 = 0  ⊢ Sp ((m.a 0 0) ((m.a 1 0) Ψ)) = 0
      · have : m.a 0 0 (m.a 1 0 (Sp Ψ)) = 0 := by rw [a]; simp
        simpa [m.a_Sp, dl, m.aa_self] using this
      --> ⊢ (if 0 = 0 then ∑ c ∈ range mC, mK_q c * ∑ j ∈ range (sz1 35), ‖(m.x (ls1 35 j / 2)) (m.ab_q ((m.a 0 0) ((m.a 1 0) Ψ)) c (ls1 35 j % 2))‖ ^ 2 else 0) ≤ …
      · rw [if_pos rfl]; /-> ⊢ ∑ c ∈ range mC, mK_q c * ∑ j ∈ range (sz1 35), ‖(m.x (ls1 35 j / 2)) (m.ab_q ((m.a 0 0) ((m.a 1 0) Ψ)) c (ls1 35 j % 2))‖ ^ 2 ≤ ∑ k ∈ range mC, mK_q k * ∑ s ∈ range 2, ⟪m.Ov Ψ bM (sR_q k) (fun b q p => sT_q b q p k) s, m.Ov Ψ bM (sR_q k) (fun b q p => sT_q b q p k) s⟫ -/ exact sle fun k hk => mul_le_mul_of_nonneg_left (m.addback_q Ψ F m1 c0 hk) (hK k hk).le
    --> T0_q : T ≤ 2 * sh0_q + 2 * sX0_q + cE_q 1;  a : u - 1 ≤ ↑(cNu_q 1);  b : d - 1 ≤ ↑(cNd_q 1)
    --> c : u + d - 2 ≤ ↑(cNt_q 1)  ⊢ cE_q 1 * … ≤ …
    · refine (hl 1 (by omega) _ _ _ c0 (by linarith) (by linarith) (by linarith) (by omega) (by omega)).trans (add_le_add le_rfl ?_)
      --> ⊢ (if 1 = 0 then ∑ c ∈ range mC, mK_q c * ∑ j ∈ range (sz1 35), ‖(m.x (ls1 35 j / 2)) (m.ab_q ((m.a 0 0) ((m.a 1 0) Ψ)) c (ls1 35 j % 2))‖ ^ 2 else 0) ≤ …
      rw [if_neg (by omega)]; /-> ⊢ 0 ≤ ∑ k ∈ range mC, mK_q k * ∑ s ∈ range 2, ⟪m.Ov Ψ bM (sR_q k) (fun b q p => sT_q b q p k) s, m.Ov Ψ bM (sR_q k) (fun b q p => sT_q b q p k) s⟫ -/ exact snn fun k hk => mul_nonneg (hK k hk).le (snn fun _ _ => real_inner_self_nonneg)
  have n1 := m.split 1 0 Ψ Ψ
  --> n1 : ⟪Ψ, Ψ⟫ = ⟪(m.a 1 0) Ψ, (m.a 1 0) Ψ⟫ + ⟪(m.a 1 0) ((m.c 1 0) Ψ), (m.a 1 0) ((m.c 1 0) Ψ)⟫
  have n2 := m.split 0 0 (m.a 1 0 Ψ) (m.a 1 0 Ψ)
  --> n2 : ⟪(m.a 1 0) Ψ, (m.a 1 0) Ψ⟫ = ⟪(m.a 0 0) ((m.a 1 0) Ψ), (m.a 0 0) ((m.a 1 0) Ψ)⟫ + ⟪(m.a 0 0) ((m.c 0 0) ((m.a 1 0) Ψ)), (m.a 0 0) ((m.c 0 0) ((m.a 1 0) Ψ))⟫
  have n3 := m.split 0 0 (m.a 1 0 (m.c 1 0 Ψ)) (m.a 1 0 (m.c 1 0 Ψ))
  --> n3 : ⟪(m.a 1 0) ((m.c 1 0) Ψ), (m.a 1 0) ((m.c 1 0) Ψ)⟫ = ⟪(m.a 0 0) ((m.a 1 0) ((m.c 1 0) Ψ)), (m.a 0 0) ((m.a 1 0) ((m.c 1 0) Ψ))⟫ + ⟪(m.a 0 0) ((m.c 0 0) ((m.a 1 0) ((m.c 1 0) Ψ))), (m.a 0 0) ((m.c 0 0) ((m.a 1 0) ((m.c 1 0) Ψ)))⟫
  have n4 := m.split 1 0 (m.a 0 0 Ψ) (m.a 0 0 Ψ)
  --> n4 : ⟪(m.a 0 0) Ψ, (m.a 0 0) Ψ⟫ = ⟪(m.a 1 0) ((m.a 0 0) Ψ), (m.a 1 0) ((m.a 0 0) Ψ)⟫ + ⟪(m.a 1 0) ((m.c 1 0) ((m.a 0 0) Ψ)), (m.a 1 0) ((m.c 1 0) ((m.a 0 0) Ψ))⟫
  have e1 := m.comm_a_q 0 0 1 0 Ψ
  --> e1 : (m.a 0 0) ((m.a 1 0) ((m.c 1 0) Ψ)) = (m.a 1 0) ((m.c 1 0) ((m.a 0 0) Ψ)) - (dl 0 1 * dl 0 0) • (m.a 1 0) Ψ
  rw [dl01, zero_mul, zero_smul, sub_zero] at e1
  --> e1 : (m.a 0 0) ((m.a 1 0) ((m.c 1 0) Ψ)) = (m.a 1 0) ((m.c 1 0) ((m.a 0 0) Ψ))
  rw [← e1, m.aa 1 0 0 0, inner_neg_neg] at n4
  --> n4 : ⟪(m.a 0 0) Ψ, (m.a 0 0) Ψ⟫ = ⟪(m.a 0 0) ((m.a 1 0) Ψ), (m.a 0 0) ((m.a 1 0) Ψ)⟫ + ⟪(m.a 0 0) ((m.a 1 0) ((m.c 1 0) Ψ)), (m.a 0 0) ((m.a 1 0) ((m.c 1 0) Ψ))⟫
  rw [m.Em_split_q Ψ 1, m.Em_split_q (m.a 1 0 Ψ) 0, m.Em_split_q (m.a 1 0 (m.c 1 0 Ψ)) 0, Car.g, Car.G, s2, s2, s2, s2]
  simp only [m.aa_self, inner_zero_left, m.aa 1 0 0 0, inner_neg_neg]
  --> ⊢ T ≤ sh0_q * (⟪(m.a 0 0) Ψ, (m.a 0 0) Ψ⟫ + ⟪(m.a 1 0) Ψ, (m.a 1 0) Ψ⟫) + sX0_q * (0 + ⟪(m.a 0 0) ((m.a 1 0) Ψ), (m.a 0 0) ((m.a 1 0) Ψ)⟫ + (⟪(m.a 0 0) ((m.a 1 0) Ψ), (m.a 0 0) ((m.a 1 0) Ψ)⟫ + 0)) + (m.Em_q ((m.a 0 0) ((m.a 1 0) Ψ)) + m.Em_q ((m.a 0 0) ((m.c 0 0) ((m.a 1 0) Ψ))) + (m.Em_q ((m.a 0 0) ((m.a 1 0) ((m.c 1 0) Ψ))) + m.Em_q ((m.a 0 0) ((m.c 0 0) ((m.a 1 0) ((m.c 1 0) Ψ)))))) + …
  rw [n2, n4]; rw [hΨ, n2, n3] at n1
  --> n1 : 1 = ⟪(m.a 0 0) ((m.a 1 0) Ψ), (m.a 0 0) ((m.a 1 0) Ψ)⟫ + ⟪(m.a 0 0) ((m.c 0 0) ((m.a 1 0) Ψ)), (m.a 0 0) ((m.c 0 0) ((m.a 1 0) Ψ))⟫ + (⟪(m.a 0 0) ((m.a 1 0) ((m.c 1 0) Ψ)), (m.a 0 0) ((m.a 1 0) ((m.c 1 0) Ψ))⟫ + ⟪(m.a 0 0) ((m.c 0 0) ((m.a 1 0) ((m.c 1 0) Ψ))), (m.a 0 0) ((m.c 0 0) ((m.a 1 0) ((m.c 1 0) Ψ)))⟫)
  --> ⊢ T ≤ sh0_q * (… + ⟪(m.a 0 0) ((m.a 1 0) ((m.c 1 0) Ψ)), (m.a 0 0) ((m.a 1 0) ((m.c 1 0) Ψ))⟫ + (… + ⟪(m.a 0 0) ((m.c 0 0) ((m.a 1 0) Ψ)), (m.a 0 0) ((m.c 0 0) ((m.a 1 0) Ψ))⟫)) + sX0_q * (0 + ⟪(m.a 0 0) ((m.a 1 0) Ψ), (m.a 0 0) ((m.a 1 0) Ψ)⟫ + (⟪(m.a 0 0) ((m.a 1 0) Ψ), (m.a 0 0) ((m.a 1 0) Ψ)⟫ + 0)) + … + …
  have sq (Φ : Fock) {a b : ℝ} (h : a ≤ b) := mul_le_mul_of_nonneg_right h (real_inner_self_nonneg (x := Φ))
  --> sq : ∀ (Φ : Fock) {a b : ℝ}, a ≤ b → a * ⟪Φ, Φ⟫ ≤ b * ⟪Φ, Φ⟫
  linarith [sq (m.a 0 0 (m.a 1 0 Ψ)) T0_q, sq (m.a 0 0 (m.c 0 0 (m.a 1 0 Ψ))) T1_q, sq (m.a 0 0 (m.a 1 0 (m.c 1 0 Ψ))) T1_q,
    sq (m.a 0 0 (m.c 0 0 (m.a 1 0 (m.c 1 0 Ψ)))) T2, congrArg (T * ·) n1]
end Ry
end
end

-- Module One
def One.Facts : Prop :=
  (∀ «A» : ℕ, «A» < (3 : ℕ) → (((Numerics.«pn» ((8 : ℕ) + «A»)) = (Numerics.«pn» ((4 : ℕ) + «A»))) ∧ (∀ «m» : ℕ, «m» < (Numerics.«pn» ((4 : ℕ) + «A»)) → ((Numerics.«pa» ((8 : ℕ) + «A») «m») = (Numerics.«pa» ((4 : ℕ) + «A») «m»))))) ∧
  (∀ «p» : ℕ, «p» < (2 : ℕ) → (∀ «i» : ℕ, … (the rest restates the numerics in Lean)
section
set_option maxHeartbeats 200000
set_option maxRecDepth 600
noncomputable section
namespace Ry
open Finset QM Numerics
open Real QM.Gaussian QM.HermiteGaussian

theorem mom_eq (n : ℕ) (h u v : ℝ) : hrec n 0 v h 1 1 = qm_expansion 0 n 0 h u v := by
  have z : qm_expansion 0 0 0 h u v = 1 := by rw [qm_expansion]; /-> ⊢ (if 0 + 0 < 0 then 0 else if 0 > 0 then (if 0 = 0 then 0 else h * qm_expansion (0 - 1) 0 (0 - 1) h u v) + u * qm_expansion (0 - 1) 0 0 h u v + ↑(0 + 1) * qm_expansion (0 - 1) 0 (0 + 1) h u v else if 0 > 0 then (if 0 = 0 then 0 else h * qm_expansion 0 (0 - 1) (0 - 1) h u v) + v * qm_expansion 0 (0 - 1) 0 h u v + ↑(0 + 1) * qm_expansion 0 (0 - 1) (0 + 1) h u v else 1) = 1 -/ simp
  have k (n : ℕ) : ∀ t : ℕ, (t + 1) * qm_expansion 0 n (t + 1) h u v = h * n * qm_expansion 0 (n - 1) t h u v := by
    induction n with
    --> ⊢ ∀ (t : ℕ), (↑t + 1) * qm_expansion 0 0 (t + 1) h u v = h * ↑0 * qm_expansion 0 (0 - 1) t h u v
    | zero => intro t; rw [expansion_eq_zero (by omega)]; /-> t : ℕ  ⊢ (↑t + 1) * 0 = h * ↑0 * qm_expansion 0 (0 - 1) t h u v -/ simp
    | succ n ih =>
      --> ih : ∀ (t : ℕ), (↑t + 1) * qm_expansion 0 n (t + 1) h u v = h * ↑n * qm_expansion 0 (n - 1) t h u v
      --> ⊢ ∀ (t : ℕ), (↑t + 1) * qm_expansion 0 (n + 1) (t + 1) h u v = h * ↑(n + 1) * qm_expansion 0 (n + 1 - 1) t h u v
      intro t
      --> t : ℕ
      have e : (n:ℝ) * qm_expansion 0 n t h u v = n * raise h v (qm_expansion 0 (n - 1) · h u v) t := by
        rcases n with _ | n; simp; rw [expansion_right]; /-> ih : ∀ (t : ℕ), (↑t + 1) * qm_expansion 0 (n + 1) (t + 1) h u v = h * ↑(n + 1) * qm_expansion 0 (n + 1 - 1) t h u v  ⊢ ↑(n + 1) * raise h v (fun x => qm_expansion 0 n x h u v) t = ↑(n + 1) * raise h v (fun x => qm_expansion 0 (n + 1 - 1) x h u v) t -/ rfl
      have a := ih t; have b := ih (t + 1); have c := ih (t - 1)
      --> a : (↑t + 1) * qm_expansion 0 n (t + 1) h u v = h * ↑n * qm_expansion 0 (n - 1) t h u v
      --> b : (↑(t + 1) + 1) * qm_expansion 0 n (t + 1 + 1) h u v = h * ↑n * qm_expansion 0 (n - 1) (t + 1) h u v
      --> c : (↑(t - 1) + 1) * qm_expansion 0 n (t - 1 + 1) h u v = h * ↑n * qm_expansion 0 (n - 1) (t - 1) h u v
      rw [expansion_right, Nat.add_sub_cancel]
      --> ⊢ (↑t + 1) * raise h v (fun x => qm_expansion 0 n x h u v) (t + 1) = h * ↑(n + 1) * qm_expansion 0 n t h u v
      rcases t with _ | t <;> simp only [raise, Nat.add_sub_cancel, if_true, Nat.succ_ne_zero, if_false] at e c ⊢ <;> push_cast at *
      --> a : (0 + 1) * qm_expansion 0 n 1 h u v = h * ↑n * qm_expansion 0 (n - 1) 0 h u v
      --> b : (1 + 1) * qm_expansion 0 n 2 h u v = h * ↑n * qm_expansion 0 (n - 1) 1 h u v
      --> c : (0 + 1) * qm_expansion 0 n 1 h u v = h * ↑n * qm_expansion 0 (n - 1) 0 h u v
      --> e : ↑n * qm_expansion 0 n 0 h u v = ↑n * (0 + v * qm_expansion 0 (n - 1) 0 h u v + (0 + 1) * qm_expansion 0 (n - 1) 1 h u v)
      --> ⊢ (0 + 1) * (h * qm_expansion 0 n 0 h u v + v * qm_expansion 0 n 1 h u v + (1 + 1) * qm_expansion 0 n 2 h u v) = h * (↑n + 1) * qm_expansion 0 n 0 h u v
      · linear_combination v * a + b - h * e
      --> c : (↑t + 1) * qm_expansion 0 n (t + 1) h u v = h * ↑n * qm_expansion 0 (n - 1) t h u v
      --> a : (↑t + 1 + 1) * qm_expansion 0 n (t + 1 + 1) h u v = h * ↑n * qm_expansion 0 (n - 1) (t + 1) h u v
      --> b : (↑t + 1 + 1 + 1) * qm_expansion 0 n (t + 1 + 1 + 1) h u v = h * ↑n * qm_expansion 0 (n - 1) (t + 1 + 1) h u v
      --> e : ↑n * qm_expansion 0 n (t + 1) h u v = ↑n * (h * qm_expansion 0 (n - 1) t h u v + v * qm_expansion 0 (n - 1) (t + 1) h u v + (↑t + 1 + 1) * qm_expansion 0 (n - 1) (t + 1 + 1) h u v)
      --> ⊢ (↑t + 1 + 1) * (h * qm_expansion 0 n (t + 1) h u v + v * qm_expansion 0 n (t + 1 + 1) h u v + (↑t + 1 + 1 + 1) * qm_expansion 0 n (t + 1 + 1 + 1) h u v) = h * (↑n + 1) * qm_expansion 0 n (t + 1) h u v
      · linear_combination v * a + (t + 2) * b - h * e + h * c
  have := hrec_eq (a := v) (b := h) (f := fun n => qm_expansion 0 n 0 h u v) (fun t => by
    --> t : ℕ
    --> ⊢ qm_expansion 0 (t + 1) 0 h u v = v * qm_expansion 0 t 0 h u v + h * ↑t * qm_expansion 0 (t - 1) 0 h u v
    rw [expansion_right, ← k]; simp [raise]) n 0
  --> this : hrec n 0 v h (qm_expansion 0 (0 - 1) 0 h u v) (qm_expansion 0 0 0 h u v) = qm_expansion 0 (n + 0) 0 h u v
  simpa only [Nat.zero_sub, z, add_zero] using this

def pr (p i u : ℕ) : Space → ℝ := gto (xa (xs p i)) (ctr (xc (xs p i))) fun k => xnl p i u k
def XF (v p i : ℕ) (x : Space) : ℝ := ∑ u ∈ range (1 + 6 * v), xcf v p i u * pr p i u x
def Pot (t A : ℕ) (x : Space) : ℝ := if t = 3 then 1 else GG (4 * t + A) (‖x - ctr A‖ ^ 2)
def PF (V f g : Space → ℝ) : ℝ := ∫ x, V x * (f x * g x)
theorem PF_comm (V f g) : PF V f g = PF V g f := by simp only [PF, mul_comm (f _)]
theorem XF0 (p i) : XF 0 p i = gto (xa (xs p i)) (ctr (xc (xs p i))) fun k => xl p i k := by funext x; /-> x : Space  ⊢ XF 0 p i x = gto (xa (xs p i)) (ctr (xc (xs p i))) (fun k => xl p i ↑k) x -/ simp [XF, xcf, pr, xnl]
def lin (v : ℕ) (c : ℕ → ℕ → ℝ) : Space → ℝ := ∑ i ∈ (range 2).sigma fun p => range (xn p), c i.1 i.2 • XF v i.1 i.2
def BL (M : ℕ → ℕ → ℕ → ℝ) (c d : ℕ → ℕ → ℝ) : ℝ := ∑ p ∈ range 2, bil (xn p) (xn p) (M p) (c p) (d p)
def Nf := form₁ fun _ => okap
def Sf := PF fun _ => 1
theorem Nf_form : IsForm Trial Nf := (isL2Form_form₁ (Weight.const _)).toIsForm
theorem Sf_form : IsForm Trial Sf := isForm_potential (Weight.const _)
theorem Sf_nn (f) : 0 ≤ Sf f f := integral_nonneg fun _ => mul_nonneg zero_le_one (mul_self_nonneg _)
theorem form_eq' {V f : Space → ℝ} (hV : Weight V) (hf : Trial f) : form₁ V f f = (∫ x, gradSq f x) / 2 + PF V f f := by
  rw [form₁_self hV hf]; /-> ⊢ (∫ (x : Space), gradSq f x) / 2 + ∫ (x : Space), V x * f x ^ 2 = (∫ (x : Space), gradSq f x) / 2 + PF V f f -/ simp only [PF, sq]
theorem PF_const (c : ℝ) (f g) : PF (fun _ => c) f g = c * Sf f g := by simp only [Sf, PF, integral_const_mul, one_mul]
theorem Nf_self {f} (hf : Trial f) : Nf f f = (∫ x, gradSq f x) / 2 + okap * Sf f f := by rw [Nf, form_eq' (Weight.const _) hf, PF_const]
theorem grad_nn (f) : 0 ≤ ∫ x, gradSq f x := integral_nonneg fun _ => sum_nonneg fun _ _ => sq_nonneg _
theorem sq_add {Q : (Space → ℝ) → (Space → ℝ) → ℝ} (hQ : IsForm Trial Q) {f g} (hf : Trial f) (hg : Trial g) : Q (f + g) (f + g) = Q f f + 2 * Q f g + Q g g := by
  simpa using hQ.square hf hg 1
theorem bil_sub (n k) (A B : ℕ → ℕ → ℝ) (u w) : bil n k (fun i j => A i j - B i j) u w = bil n k A u w - bil n k B u w := by
  simp only [bil, sub_mul, mul_sub, sum_sub_distrib]
theorem bil_congr {n k} {A B : ℕ → ℕ → ℝ} (h : ∀ i < n, ∀ j < k, A i j = B i j) (u w) : bil n k A u w = bil n k B u w :=
  sc fun i hi => congrArg _ (sc fun j hj => by rw [h i hi j hj])

section
variable (hr : Rad.Facts) (h : One.Facts)
include h
theorem pr_trial {p i} (hp : p < 2) (hi : i < xn p) (u) : Trial (pr p i u) := trial_gto (h.2.1 p hp i hi).1
theorem XF_trial {p i} (hp : p < 2) (hi : i < xn p) (v) : Trial (XF v p i) := Trial.sum _ fun u _ => (pr_trial h hp hi u).const_mul _
theorem XF_trial' (v) : ∀ i ∈ (range 2).sigma fun p => range (xn p), Trial (XF v i.1 i.2) := fun _ hi =>
  XF_trial h (mem_range.1 (mem_sigma.1 hi).1) (mem_range.1 (mem_sigma.1 hi).2) v
theorem lin_trial (v c) : Trial (lin v c) := isSubspace_trial.sum (XF_trial' h v) _
theorem lin_left {Q} (hQ : IsForm Trial Q) (v c) {f} (hf : Trial f) : Q (lin v c) f = ∑ p ∈ range 2, ∑ i ∈ range (xn p), c p i * Q (XF v p i) f := by
  rw [lin, hQ.sum_left (XF_trial' h v) hf, sum_sigma]
theorem green' {p i} (hp : p < 2) (hi : i < xn p) {f} (hf : Trial f) : Nf (XF 0 p i) f = Sf (XF 1 p i) f := by
  simp only [Sf, PF, one_mul]
  --> ⊢ Nf (XF 0 p i) f = ∫ (x : Space), XF 1 p i x * f x
  refine green₁ [] (Weight.const _) (XF_trial h hp hi 0) hf (XF_trial h hp hi 1).weight (fun x _ => XF0 p i ▸ contDiff_gto.contDiffAt) fun x _ => ?_
  --> x : Space;  x✝ : x ∉ []  ⊢ -lap (XF 0 p i) x / 2 + okap * XF 0 p i x = XF 1 p i x
  have a (k : Fin 3) : Function.update (fun k : Fin 3 => xl p i k) k (xl p i k + 2) = fun l : Fin 3 => xnl p i (k + 1) l := by
    funext l; /-> l : Fin 3  ⊢ Function.update (fun k => xl p i ↑k) k (xl p i ↑k + 2) l = xnl p i (↑k + 1) ↑l -/ fin_cases k <;> fin_cases l <;> simp [xnl]
  have b (k : Fin 3) : Function.update (fun k : Fin 3 => xl p i k) k (xl p i k - 2) = fun l : Fin 3 => xnl p i (k + 4) l := by
    funext l; /-> l : Fin 3  ⊢ Function.update (fun k => xl p i ↑k) k (xl p i ↑k - 2) l = xnl p i (↑k + 4) ↑l -/ fin_cases k <;> fin_cases l <;> simp [xnl]
  have c (l : ℕ) : xnl p i 0 l = xl p i l := by simp [xnl]
  rw [XF0, lap_gto]; simp only [a, b]
  --> ⊢ (-∑ x_1, (↑(xl p i ↑x_1) * (↑(xl p i ↑x_1) - 1) * gto (xa (xs p i)) (ctr (xc (xs p i))) (fun l => xnl p i (↑x_1 + 4) ↑l) x - 2 * xa (xs p i) * (2 * ↑(xl p i ↑x_1) + 1) * gto (xa (xs p i)) (ctr (xc (xs p i))) (fun k => xl p i ↑k) x + 4 * xa (xs p i) ^ 2 * gto (xa (xs p i)) (ctr (xc (xs p i))) (fun l => xnl p i (↑x_1 + 1) ↑l) x)) / 2 + okap * gto (xa (xs p i)) (ctr (xc (xs p i))) (fun k => xl p i ↑k) x = XF 1 p i x
  simp [Fin.sum_univ_three, XF, sum_range_succ, pr, xcf, c]; ring
theorem green_lin (c) {f} (hf : Trial f) : Nf (lin 0 c) f = Sf (lin 1 c) f := by
  rw [lin_left h Nf_form _ _ hf, lin_left h Sf_form _ _ hf]; /-> ⊢ ∑ p ∈ range 2, ∑ i ∈ range (xn p), c p i * Nf (XF 0 p i) f = ∑ p ∈ range 2, ∑ i ∈ range (xn p), c p i * Sf (XF 1 p i) f -/ exact sc fun p hp => sc fun i hi => by rw [green' h hp hi hf]

theorem X3_eq {A p i u q j w m} (hp : p < 2) (hi : i < xn p) (hu : u < 7) (hq : q < 2) (hj : j < xn q) (hw : w < 7) (he : 0 ≤ xe A m) :
    PF (fun x => exp (-xe A m * ‖x - ctr A‖ ^ 2)) (pr p i u) (pr q j w) = X3 A p i u q j w m ∧
      ((xnl p i u 2 + xnl q j w 2) % 2 = 1 → X3 A p i u q j w m = 0) := by
  obtain ⟨a1, -, a2⟩ := h.2.1 p hp i hi
  --> a1 : 0 < xa (xs p i);  a2 : ∀ u < 7, ∀ k < 3, xfs (xf p i u k) = xs p i ∧ xnl p i u k ≤ xd (xs p i)
  obtain ⟨b1, -, b2⟩ := h.2.1 q hq j hj
  --> b1 : 0 < xa (xs q j);  b2 : ∀ u < 7, ∀ k < 3, xfs (xf q j u k) = xs q j ∧ xnl q j u k ≤ xd (xs q j)
  have pos : 0 < xe A m + xa (xs p i) + xa (xs q j) := by positivity
  have e (k : ℕ) (hk : k < 3) : X1 A k (xf p i u k) (xf q j w k) m =
      qm_triple (xe A m) (ncX A k) 0 (xa (xs p i)) (ncX (xc (xs p i)) k) (xnl p i u k) (xa (xs q j)) (ncX (xc (xs q j)) k) (xnl q j w k) := by
    obtain ⟨a, a'⟩ := a2 u hu k hk; obtain ⟨b, b'⟩ := b2 w hw k hk
    --> a : xfs (xf p i u k) = xs p i;  a' : xnl p i u k ≤ xd (xs p i);  b : xfs (xf q j w k) = xs q j
    --> b' : xnl q j w k ≤ xd (xs q j)
    rw [X1, a, b, xf, xf, Nat.add_sub_cancel_left, Nat.add_sub_cancel_left]
    --> ⊢ X1f A k (xs p i) (xnl p i u k) (xs q j) (xnl q j w k) m = …
    exact congrArg₂ (· * ·) rfl (sc fun n hn => by rw [xmo, if_pos (by omega)]; /-> n : ℕ;  hn : n < xnl q j w k + 1  ⊢ (long) -/ exact congrArg₂ (· * ·) rfl (mom_eq ..))
  rw [X3, e 0 (by omega), e 1 (by omega), e 2 (by omega)]
  refine ⟨?_, fun o => mul_eq_zero_of_right _ (CharZero.eq_neg_self_iff.1 ?_)⟩
  --> ⊢ … = qm_triple (xe A m) (ncX A 0) 0 (xa (xs p i)) (ncX (xc (xs p i)) 0) (xnl p i u 0) (xa (xs q j)) (ncX (xc (xs q j)) 0) (xnl q j w 0) * qm_triple (xe A m) (ncX A 1) 0 (xa (xs p i)) (ncX (xc (xs p i)) 1) (xnl p i u 1) (xa (xs q j)) (ncX (xc (xs q j)) 1) (xnl q j w 1) * qm_triple (xe A m) (ncX A 2) 0 (xa (xs p i)) (ncX (xc (xs p i)) 2) (xnl p i u 2) (xa (xs q j)) (ncX (xc (xs q j)) 2) (xnl q j w 2)
  · have := gto_triple (A := ctr A) (B := ctr (xc (xs p i))) (C := ctr (xc (xs q j))) (l := fun _ => 0) (m := fun k => xnl p i u k) (n := fun k => xnl q j w k) pos
    --> this : ∫ (x : Space), gto (xa (xs q j)) (ctr (xc (xs q j))) (fun k => xnl q j w ↑k) x * (gto (xe A m) (ctr A) (fun x => 0) x * gto (xa (xs p i)) (ctr (xc (xs p i))) (fun k => xnl p i u ↑k) x) = ∏ k, qm_triple (xe A m) ((ctr A).ofLp k) 0 (xa (xs p i)) ((ctr (xc (xs p i))).ofLp k) (xnl p i u ↑k) (xa (xs q j)) ((ctr (xc (xs q j))).ofLp k) (xnl q j w ↑k)
    simp only [ctr_apply, Fin.prod_univ_three] at this
    --> this : … = qm_triple (xe A m) (ncX A ↑0) 0 (xa (xs p i)) (ncX (xc (xs p i)) ↑0) (xnl p i u ↑0) (xa (xs q j)) (ncX (xc (xs q j)) ↑0) (xnl q j w ↑0) * qm_triple (xe A m) (ncX A ↑1) 0 (xa (xs p i)) (ncX (xc (xs p i)) ↑1) (xnl p i u ↑1) (xa (xs q j)) (ncX (xc (xs q j)) ↑1) (xnl q j w ↑1) * qm_triple (xe A m) (ncX A ↑2) 0 (xa (xs p i)) (ncX (xc (xs p i)) ↑2) (xnl p i u ↑2) (xa (xs q j)) (ncX (xc (xs q j)) ↑2) (xnl q j w ↑2)
    refine Eq.trans ?_ this
    --> ⊢ … = ∫ (x : Space), gto (xa (xs q j)) (ctr (xc (xs q j))) (fun k => xnl q j w ↑k) x * (gto (xe A m) (ctr A) (fun x => 0) x * gto (xa (xs p i)) (ctr (xc (xs p i))) (fun k => xnl p i u ↑k) x)
    unfold PF pr; congr 1; funext x; rw [gto.eq_1 (xe A m)]; simp only [pow_zero, prod_const_one]; /-> x : Space  ⊢ rexp (-xe A m * ‖x - ctr A‖ ^ 2) * (… * gto (xa (xs q j)) (ctr (xc (xs q j))) (fun k => xnl q j w ↑k) x) = gto (xa (xs q j)) (ctr (xc (xs q j))) (fun k => xnl q j w ↑k) x * (1 * rexp (-xe A m * ‖x - ctr A‖ ^ 2) * gto (xa (xs p i)) (ctr (xc (xs p i))) (fun k => xnl p i u ↑k) x) -/ ring
  --> o : (xnl p i u 2 + xnl q j w 2) % 2 = 1
  --> ⊢ qm_triple (xe A m) (ncX A 2) 0 (xa (xs p i)) (ncX (xc (xs p i)) 2) (xnl p i u 2) (xa (xs q j)) (ncX (xc (xs q j)) 2) (xnl q j w 2) = -qm_triple (xe A m) (ncX A 2) 0 (xa (xs p i)) (ncX (xc (xs p i)) 2) (xnl p i u 2) (xa (xs q j)) (ncX (xc (xs q j)) 2) (xnl q j w 2)
  have z (a : ℕ) : ncX a 2 = 0 := by simp [ncX]
  have e (a : ℝ) (l : ℕ) (x : ℝ) : line a 0 l (-x) = (-1) ^ l * line a 0 l x := by simp only [line, sub_zero, neg_sq]; rw [neg_pow]; /-> ⊢ (-1) ^ l * x ^ l * rexp (-a * x ^ 2) = (-1) ^ l * (x ^ l * rexp (-a * x ^ 2)) -/ ring
  rw [neg_eq_neg_one_mul, ← (Nat.odd_iff.2 o).neg_one_pow (α := ℝ), ← line_triple pos, ← integral_const_mul, ← integral_neg_eq_self]
  --> ⊢ ∫ (x : ℝ), line (xa (xs q j)) (ncX (xc (xs q j)) 2) (xnl q j w 2) (-x) * (line (xe A m) (ncX A 2) 0 (-x) * line (xa (xs p i)) (ncX (xc (xs p i)) 2) (xnl p i u 2) (-x)) = ∫ (a : ℝ), (-1) ^ (xnl p i u 2 + xnl q j w 2) * (line (xa (xs q j)) (ncX (xc (xs q j)) 2) (xnl q j w 2) a * (line (xe A m) (ncX A 2) 0 a * line (xa (xs p i)) (ncX (xc (xs p i)) 2) (xnl p i u 2) a))
  congr 1; funext x; simp only [z, e]; /-> x : ℝ  ⊢ (-1) ^ xnl q j w 2 * line (xa (xs q j)) 0 (xnl q j w 2) x * ((-1) ^ 0 * line (xe A m) 0 0 x * ((-1) ^ xnl p i u 2 * line (xa (xs p i)) 0 (xnl p i u 2) x)) = (-1) ^ (xnl p i u 2 + xnl q j w 2) * (line (xa (xs q j)) 0 (xnl q j w 2) x * (line (xe A m) 0 0 x * line (xa (xs p i)) 0 (xnl p i u 2) x)) -/ ring
include hr
omit h in
theorem Pot_slow {t A} (ht : t < 4) (hA : A < 3) : Slow (Pot t A) := by
  unfold Pot; split_ifs; /-> h✝ : t = 3  ⊢ Slow fun x => 1 -/ exacts [.const 1, slow_GG hr (by omega) _]
theorem xMat_eq {t A v p i v' q j} (ht : t < 4) (hA : A < 3) (hv : v < 2) (hv' : v' < 2) (hp : p < 2) (hi : i < xn p) (hq : q < 2) (hj : j < xn q) :
    PF (Pot t A) (XF v p i) (XF v' q j) = if p = q then xMat t A v p i v' q j else 0 := by
  have G {u w : ℕ} (hu : u < 7) (hw : w < 7) : PF (Pot t A) (pr p i u) (pr q j w) = xG t A p i u q j w ∧ ((xnl p i u 2 + xnl q j w 2) % 2 = 1 → xG t A p i u q j w = 0) := by
    unfold Pot xG; split_ifs with e
    --> e : t = 3
    --> ⊢ PF (fun x => 1) (pr p i u) (pr q j w) = X3 A p i u q j w 12 ∧ ((xnl p i u 2 + xnl q j w 2) % 2 = 1 → X3 A p i u q j w 12 = 0)
    · have z : xe A 12 = 0 := by simp [xe, pa, hA]
      simpa only [z, neg_zero, zero_mul, exp_zero] using X3_eq h hp hi hu hq hj hw z.ge
    --> e : ¬t = 3
    --> ⊢ PF (fun x => GG (4 * t + A) (‖x - ctr A‖ ^ 2)) (pr p i u) (pr q j w) = ∑ m ∈ range (pn (4 * t + A)), pdc (4 * t + A) m * X3 A p i u q j w (13 * min t 1 + m) ∧ ((xnl p i u 2 + xnl q j w 2) % 2 = 1 → ∑ m ∈ range (pn (4 * t + A)), pdc (4 * t + A) m * X3 A p i u q j w (13 * min t 1 + m) = 0)
    have z {m : ℕ} (hm : m < pn (4 * t + A)) : xe A (13 * min t 1 + m) = pa (4 * t + A) m := by
      obtain ⟨a, b⟩ := h.1 A hA
      --> a : pn (8 + A) = pn (4 + A);  b : ∀ m < pn (4 + A), pa (8 + A) m = pa (4 + A) m
      obtain rfl | rfl | rfl : t = 0 ∨ t = 1 ∨ t = 2 := by omega
      --> ⊢ xe A (13 * min 0 1 + m) = pa (4 * 0 + A) m
      · simp [pn, hA] at hm; /-> hm : m < 13 -/ simp [xe, hm]
      --> ⊢ xe A (13 * min 1 1 + m) = pa (4 * 1 + A) m
      · simp [xe]
      --> ⊢ xe A (13 * min 2 1 + m) = pa (4 * 2 + A) m
      · simp [xe, b m (a ▸ hm)]
    have k {m : ℕ} (hm : m < pn (4 * t + A)) := X3_eq h hp hi hu hq hj hw ((hr.1.1 _ (by omega) m hm).trans_eq (z hm).symm)
    --> k : ∀ {m : ℕ}, m < pn (4 * t + A) → PF (fun x => rexp (-xe A (13 * min t 1 + m) * ‖x - ctr A‖ ^ 2)) (pr p i u) (pr q j w) = X3 A p i u q j w (13 * min t 1 + m) ∧ ((xnl p i u 2 + xnl q j w 2) % 2 = 1 → X3 A p i u q j w (13 * min t 1 + m) = 0)
    refine ⟨?_, fun o => sz fun m hm => by rw [(k hm).2 o, mul_zero]⟩
    --> ⊢ PF (fun x => GG (4 * t + A) (‖x - ctr A‖ ^ 2)) (pr p i u) (pr q j w) = ∑ m ∈ range (pn (4 * t + A)), pdc (4 * t + A) m * X3 A p i u q j w (13 * min t 1 + m)
    refine (Calculus.integral_sum_mul _ _ fun m hm => ?_).trans (sc fun m hm => by rw [← (k hm).1, z hm]; /-> m : ℕ;  hm : m < pn (4 * t + A)  ⊢ pdc (4 * t + A) m * ∫ (x : Space), rexp (-pa (4 * t + A) m * ‖x - ctr A‖ ^ 2) * (pr p i u x * pr q j w x) = pdc (4 * t + A) m * PF (fun x => rexp (-pa (4 * t + A) m * ‖x - ctr A‖ ^ 2)) (pr p i u) (pr q j w) -/ rfl)
    --> m : ℕ;  hm : m ∈ range (pn (4 * t + A))
    --> ⊢ Integrable (fun x => rexp (-pa (4 * t + A) m * ‖x - ctr A‖ ^ 2) * (pr p i u x * pr q j w x)) volume
    have := hr.1.1 _ (by omega) m (mem_range.1 hm)
    --> this : 0 ≤ pa (4 * t + A) m
    exact (((pr_trial h hp hi u).rapid.mul_slow (pr_trial h hq hj w).slow).slow_mul (Slow.of_bounded (by fun_prop) 1 fun x => by simp; positivity)).integrable
  have F : IsForm Trial (PF (Pot t A)) := isForm_potential (Pot_slow hr ht hA).weight
  have X (v p i : ℕ) : XF v p i = ∑ u ∈ range (1 + 6 * v), xcf v p i u • pr p i u := by funext x; /-> x : Space  ⊢ XF v p i x = (∑ u ∈ range (1 + 6 * v), xcf v p i u • pr p i u) x -/ simp [XF]
  have sk {v p i u : ℕ} (hu : u < 1 + 6 * v) (e : 4 ≤ u ∧ xl p i (u - 4) < 2) : xcf v p i u = 0 := by
    rw [xcf, if_neg (by omega), if_neg (by omega), if_neg (by omega)]
    --> ⊢ -↑(xl p i (u - 4)) * (↑(xl p i (u - 4)) - 1) / 2 = 0
    obtain e | e : xl p i (u - 4) = 0 ∨ xl p i (u - 4) = 1 := by omega
    all_goals simp [e]
  have par {p i u : ℕ} (hp : p < 2) (hi : i < xn p) (e : ¬(4 ≤ u ∧ xl p i (u - 4) < 2)) : xnl p i u 2 % 2 = p := by
    have := (h.2.1 p hp i hi).2.1
    --> this : xl p i 2 % 2 = p
    clear * - this e
    unfold xnl; split_ifs with a b; omega; (subst b; simp at e; omega); /-> a : ¬u = 2 + 1;  b : ¬u = 2 + 4  ⊢ xl p i 2 % 2 = p -/ omega
  trans ∑ u ∈ range (1 + 6 * v), ∑ w ∈ range (1 + 6 * v'), if p = q then
    (if 4 ≤ u ∧ xl p i (u - 4) < 2 ∨ 4 ≤ w ∧ xl q j (w - 4) < 2 then 0 else xcf v p i u * xG t A p i u q j w * xcf v' q j w) else 0
  swap; /-> ⊢ (∑ u ∈ range (1 + 6 * v), ∑ w ∈ range (1 + 6 * v'), if p = q then if 4 ≤ u ∧ xl p i (u - 4) < 2 ∨ 4 ≤ w ∧ xl q j (w - 4) < 2 then 0 else xcf v p i u * xG t A p i u q j w * xcf v' q j w else 0) = … -/ · by_cases e : p = q; (simp only [if_pos e]; rfl); /-> e : ¬p = q -/ simp [e]
  --> ⊢ PF (Pot t A) (XF v p i) (XF v' q j) = ∑ u ∈ range (1 + 6 * v), ∑ w ∈ range (1 + 6 * v'), if p = q then if 4 ≤ u ∧ xl p i (u - 4) < 2 ∨ 4 ≤ w ∧ xl q j (w - 4) < 2 then 0 else xcf v p i u * xG t A p i u q j w * xcf v' q j w else 0
  rw [X v, F.sum_left (fun u _ => pr_trial h hp hi u) (XF_trial h hq hj _)]; pk0 u hu
  --> u : ℕ;  hu : u < 1 + 6 * v  ⊢ xcf v p i u * PF (Pot t A) (pr p i u) (XF v' q j) = …
  rw [PF_comm, X, F.sum_left (fun u _ => pr_trial h hq hj u) (pr_trial h hp hi _), mul_sum]; pk0 w hw
  --> w : ℕ;  hw : w < 1 + 6 * v'  ⊢ xcf v p i u * (xcf v' q j w * PF (Pot t A) (pr q j w) (pr p i u)) = …
  obtain ⟨a, b⟩ := G (u := u) (w := w) (by omega) (by omega)
  --> a : PF (Pot t A) (pr p i u) (pr q j w) = xG t A p i u q j w
  --> b : (xnl p i u 2 + xnl q j w 2) % 2 = 1 → xG t A p i u q j w = 0
  rw [PF_comm, a]
  --> ⊢ xcf v p i u * (xcf v' q j w * xG t A p i u q j w) = …
  by_cases e : 4 ≤ u ∧ xl p i (u - 4) < 2 ∨ 4 ≤ w ∧ xl q j (w - 4) < 2
  --> e : 4 ≤ u ∧ xl p i (u - 4) < 2 ∨ 4 ≤ w ∧ xl q j (w - 4) < 2
  · rw [if_pos e, ite_self]; rcases e with e | e; simp [sk hu e]; /-> e : 4 ≤ w ∧ xl q j (w - 4) < 2  ⊢ xcf v p i u * (xcf v' q j w * xG t A p i u q j w) = 0 -/ simp [sk hw e]
  --> e : ¬(4 ≤ u ∧ xl p i (u - 4) < 2 ∨ 4 ≤ w ∧ xl q j (w - 4) < 2)
  have x := par hp hi (not_or.1 e).1; have y := par hq hj (not_or.1 e).2
  --> x : xnl p i u 2 % 2 = p;  y : xnl q j w 2 % 2 = q
  rw [if_neg e]; split_ifs with ne; ring; rw [b (by clear * - x y ne; omega)]; /-> ne : ¬p = q  ⊢ xcf v p i u * (xcf v' q j w * 0) = 0 -/ simp
theorem PF_lin {t A v v'} (ht : t < 4) (hA : A < 3) (hv : v < 2) (hv' : v' < 2) (c d) :
    PF (Pot t A) (lin v c) (lin v' d) = BL (fun p i j => xMat t A v p i v' p j) c d := by
  have F : IsForm Trial (PF (Pot t A)) := isForm_potential (Pot_slow hr ht hA).weight
  rw [lin_left h F _ _ (lin_trial h _ _)]; refine sc fun p hp => sc fun i hi => congrArg _ ?_
  --> p : ℕ;  hp : p < 2;  i : ℕ;  hi : i < xn p
  --> ⊢ PF (Pot t A) (XF v p i) (lin v' d) = ∑ j ∈ range (xn p), (fun p i j => xMat t A v p i v' p j) p i j * d p j
  rw [PF_comm, lin_left h F _ _ (XF_trial h hp hi _), sc fun q hq => sc fun j hj => by rw [PF_comm, xMat_eq hr h ht hA hv hv' hp hi hq hj, mul_comm]]
  --> ⊢ ∑ i_1 ∈ range 2, ∑ i_2 ∈ range (xn i_1), (if p = i_1 then xMat t A v p i v' i_1 i_2 else 0) * d i_1 i_2 = …
  simp only [ite_mul, zero_mul, sum_ite_irrel, sum_const_zero, sdl hp]
theorem Sf_lin (c d) : Sf (lin 0 c) (lin 0 d) = BL xS c d := PF_lin hr h (t := 3) (A := 0) (by omega) (by omega) two_pos two_pos c d
theorem Nf_lin (c d) : Nf (lin 0 c) (lin 0 d) = BL xN c d :=
  (green_lin h c (lin_trial h 0 d)).trans (PF_lin hr h (t := 3) (A := 0) (by omega) (by omega) one_lt_two two_pos c d)
theorem U_le {A} (hA : A < 3) (c) : PF (UA A) (lin 0 c) (lin 0 c) ≤ BL (xU A) c c := by
  have e : BL (xU A) c c = PF (Pot 0 A) (lin 0 c) (lin 0 c) + ncZ A * (PF (Pot 2 A) (lin 0 c) (lin 0 c) + 8 * pyd A * Nf (lin 0 c) (lin 0 c)) := by
    rw [PF_lin hr h (by omega) hA two_pos two_pos, PF_lin hr h (by omega) hA two_pos two_pos, Nf_lin hr h]
    --> ⊢ BL (xU A) c c = BL (fun p i j => xMat 0 A 0 p i 0 p j) c c + ncZ A * (BL (fun p i j => xMat 2 A 0 p i 0 p j) c c + 8 * pyd A * BL xN c c)
    unfold xU; simp only [BL, s2, bil_self, quad_add, quad_mul]; ring
  have hf := lin_trial h 0 c
  --> hf : Trial (lin 0 c)
  rw [e]; generalize lin 0 c = f at hf
  --> f : Space → ℝ;  hf : Trial f
  --> ⊢ PF (UA A) f f ≤ PF (Pot 0 A) f f + ncZ A * (PF (Pot 2 A) f f + 8 * pyd A * Nf f f)
  have w0 := (Pot_slow hr (t := 0) (by omega) hA).weight; have w2 := (Pot_slow hr (t := 2) (by omega) hA).weight
  --> w0 : Weight (Pot 0 A);  w2 : Weight (Pot 2 A)
  have w1 : Weight fun x : Space => 1 / ‖x - ctr A‖ ^ 2 := by fun_prop
  have I {V : Space → ℝ} (hV : Weight V) : Integrable fun x => V x * f x ^ 2 := (hV.mul_rapid (hf.rapid.pow 2)).integrable
  have hd : ∫ x, 1 / ‖x - ctr A‖ ^ 2 * f x ^ 2 ≤ 4 * ∫ x, gradSq f x := by
    obtain ⟨F, hF⟩ := hf.exists_approximates
    --> F : ℕ → Space → ℝ;  hF : Approximates F f
    exact le_of_tendsto_of_tendsto' (hF.value.sq.integral_mul w1) (hF.gradSq.integral.const_mul 4) fun n => hardy (hF.test n) _
  have le : ∫ x, UA A x * f x ^ 2 ≤ ∫ x, (Pot 0 A x * f x ^ 2 + ncZ A * (Pot 2 A x * f x ^ 2 + pyd A * (1 / ‖x - ctr A‖ ^ 2 * f x ^ 2))) := by
    refine integral_mono_ae (I (UA_weight hr hA)) ((I w0).add (((I w2).add ((I w1).const_mul _)).const_mul _)) ?_
    --> ⊢ (fun x => UA A x * f x ^ 2) ≤ᵐ[volume] fun x => …
    filter_upwards [volume.ae_ne (ctr A)] with x hx
    --> x : Space;  hx : x ≠ ctr A  ⊢ UA A x * f x ^ 2 ≤ …
    have := mul_le_mul_of_nonneg_left (above hr (w := A) (by omega) (norm_sub_pos_iff.2 hx)) (mul_nonneg (ncZ_pos A).le (sq_nonneg (f x)))
    --> this : ncZ A * f x ^ 2 * (1 / ‖x - ctr A‖) ≤ ncZ A * f x ^ 2 * (pyd A * (1 / ‖x - ctr A‖ ^ 2) + GG (8 + A) (‖x - ctr A‖ ^ 2))
    simp only [UA, Pot, Nat.reduceEqDiff, if_false, Nat.reduceMul, zero_add, div_eq_mul_one_div (ncZ A)]; /-> ⊢ (ncZ A * (1 / ‖x - ctr A‖) + GG A (‖x - ctr A‖ ^ 2)) * f x ^ 2 ≤ GG A (‖x - ctr A‖ ^ 2) * f x ^ 2 + ncZ A * (GG (8 + A) (‖x - ctr A‖ ^ 2) * f x ^ 2 + …) -/ linarith
  rw [integral_add (I w0) (((I w2).fun_add ((I w1).const_mul _)).const_mul _), integral_const_mul, integral_add (I w2) ((I w1).const_mul _), integral_const_mul] at le
  --> le : ∫ (x : Space), UA A x * f x ^ 2 ≤ (∫ (a : Space), Pot 0 A a * f a ^ 2) + ncZ A * ((∫ (a : Space), Pot 2 A a * f a ^ 2) + pyd A * ∫ (a : Space), 1 / ‖a - ctr A‖ ^ 2 * f a ^ 2)
  simp only [PF, ← sq, Nf_self hf]
  --> ⊢ ∫ (x : Space), UA A x * f x ^ 2 ≤ (∫ (x : Space), Pot 0 A x * f x ^ 2) + ncZ A * ((∫ (x : Space), Pot 2 A x * f x ^ 2) + 8 * pyd A * ((∫ (x : Space), gradSq f x) / 2 + okap * Sf f f))
  refine le.trans (add_le_add le_rfl (mul_le_mul_of_nonneg_left ?_ (ncZ_pos A).le))
  --> ⊢ (∫ (a : Space), Pot 2 A a * f a ^ 2) + pyd A * ∫ (a : Space), 1 / ‖a - ctr A‖ ^ 2 * f a ^ 2 ≤ … + …
  have p := (pyd_pos hr (w := A) (by omega)).le
  --> p : 0 ≤ pyd A
  linarith [mul_le_mul_of_nonneg_left hd p, mul_nonneg p (mul_nonneg h.2.2.2.2.2.2.1.1 (Sf_nn f))]

theorem resid {A} (hA : A < 3) {δ : ℝ} (hδ : 0 < δ) (c w : ℕ → ℕ → ℝ) {r} (tr : Trial r) (o : ∀ c, Nf (lin 0 c) r = 0) (s : ℝ) (hs : s ^ 2 = 1) :
    2 * s * (PF (UA A) (lin 0 c) r + Sf (lin 0 w) r) ≤ δ * PF (UA A) r r +
      1 / δ * (PF (UA A) (lin 0 c) (lin 0 c) - BL (xU A) c c + BL (xR 0 A) c c + 2 * BL (xR 1 A) c w + BL (xR 2 A) w w) := by
  let z (p k : ℕ) := ∑ j ∈ range (xn p), xLN A p j k * c p j + ∑ j ∈ range (xn p), xLO A p j k * w p j
  let g (p i : ℕ) := ∑ k ∈ range (xn p), z p k * xL A p k i
  have K {f w g : Space → ℝ} (tf : Trial f) (tw : Trial w) (tg : Trial g) : 0 ≤ δ ^ 2 * PF (UA A) r r + PF (UA A) f f + 2 * Sf f w - 2 * Sf g f +
      PF (Pot 1 A) w w - 2 * PF (Pot 1 A) g w + PF (Pot 1 A) g g - 2 * s * δ * (PF (UA A) f r + Sf w r - Sf g r) := by
    have w0 := UA_weight hr hA; have w1 := (Pot_slow hr (t := 1) (by omega) hA).weight
    --> w0 : Weight (UA A);  w1 : Weight (Pot 1 A)
    have I {V f g : Space → ℝ} (hV : Weight V) (hf : Trial f) (hg : Trial g) : Integrable (fun x => V x * (f x * g x)) ∧ ∫ x, V x * (f x * g x) = PF V f g :=
      ⟨(hV.mul_rapid (hf.rapid.mul_slow hg.slow)).integrable, rfl⟩
    let P (f : Space → ℝ) (a : ℝ) := Integrable f ∧ ∫ x, f x = a
    have ad {f g a b} (x : P f a) (y : P g b) : P (fun x => f x + g x) (a + b) := ⟨x.1.add y.1, by rw [integral_add x.1 y.1, x.2, y.2]⟩
    have sb {f g a b} (x : P f a) (y : P g b) : P (fun x => f x - g x) (a - b) := ⟨x.1.sub y.1, by rw [integral_sub x.1 y.1, x.2, y.2]⟩
    have ml {f a} (t : ℝ) (x : P f a) : P (fun x => t * f x) (t * a) := ⟨x.1.const_mul t, by rw [integral_const_mul, x.2]⟩
    have w2 : Weight fun _ : Space => (1:ℝ) := .const 1
    --> w2 : Weight fun x => 1
    refine le_of_le_of_eq (integral_nonneg_of_ae ?_) (sb (ad (sb (ad (sb (ad (ad (ml (δ ^ 2) (I w0 tr tr)) (I w0 tf tf)) (ml 2 (I w2 tf tw))) (ml 2 (I w2 tg tf))) (I w1 tw tw))
      (ml 2 (I w1 tg tw))) (I w1 tg tg)) (ml (2 * s * δ) (sb (ad (I w0 tf tr) (I w2 tw tr)) (I w2 tg tr)))).2
    --> ⊢ 0 ≤ᵐ[volume] fun x => δ ^ 2 * (UA A x * (r x * r x)) + UA A x * (f x * f x) + 2 * (1 * (f x * w x)) - 2 * (1 * (g x * f x)) + Pot 1 A x * (w x * w x) - 2 * (Pot 1 A x * (g x * w x)) + Pot 1 A x * (g x * g x) - 2 * s * δ * (UA A x * (f x * r x) + 1 * (w x * r x) - 1 * (g x * r x))
    filter_upwards [volume.ae_ne (ctr A)] with x hx
    --> x : Space;  hx : x ≠ ctr A
    --> ⊢ 0 x ≤ δ ^ 2 * (UA A x * (r x * r x)) + UA A x * (f x * f x) + 2 * (1 * (f x * w x)) - 2 * (1 * (g x * f x)) + Pot 1 A x * (w x * w x) - 2 * (Pot 1 A x * (g x * w x)) + Pot 1 A x * (g x * g x) - 2 * s * δ * (UA A x * (f x * r x) + 1 * (w x * r x) - 1 * (g x * r x))
    have ⟨a, b⟩ : 0 < Pot 1 A x ∧ 1 ≤ UA A x * Pot 1 A x := by
      simpa [Pot, UA, pZ, hA] using recip hr (w := A) (by omega) (norm_sub_pos_iff.2 hx)
    have : 0 ≤ UA A x * (f x - s * δ * r x) ^ 2 + 2 * (f x - s * δ * r x) * (w x - g x) + Pot 1 A x * (w x - g x) ^ 2 := by
      generalize f x - _ = u; generalize w x - g x = v
      --> u v : ℝ  ⊢ 0 ≤ UA A x * u ^ 2 + 2 * u * v + Pot 1 A x * v ^ 2
      refine le_of_mul_le_mul_left ?_ a
      --> ⊢ Pot 1 A x * 0 ≤ Pot 1 A x * (UA A x * u ^ 2 + 2 * u * v + Pot 1 A x * v ^ 2)
      linarith [sq_nonneg (u + Pot 1 A x * v), mul_le_mul_of_nonneg_right b (sq_nonneg u)]
    refine this.trans_eq ?_; /-> ⊢ UA A x * (f x - s * δ * r x) ^ 2 + 2 * (f x - s * δ * r x) * (w x - g x) + Pot 1 A x * (w x - g x) ^ 2 = … -/ linear_combination (UA A x * δ ^ 2 * r x ^ 2) * hs
  have k := K (lin_trial h 0 c) (lin_trial h 0 w) (lin_trial h 1 g)
  --> k : 0 ≤ δ ^ 2 * PF (UA A) r r + PF (UA A) (lin 0 c) (lin 0 c) + 2 * Sf (lin 0 c) (lin 0 w) - 2 * Sf (lin 1 g) (lin 0 c) + PF (Pot 1 A) (lin 0 w) (lin 0 w) - 2 * PF (Pot 1 A) (lin 1 g) (lin 0 w) + PF (Pot 1 A) (lin 1 g) (lin 1 g) - 2 * s * δ * (PF (UA A) (lin 0 c) r + Sf (lin 0 w) r - Sf (lin 1 g) r)
  rw [← green_lin h g tr, o, ← green_lin h g (lin_trial h 0 c), Nf_lin hr h, Sf_lin hr h] at k
  --> k : 0 ≤ … + 2 * BL xS c w - 2 * BL xN g c + PF (Pot 1 A) (lin 0 w) (lin 0 w) - … + PF (Pot 1 A) (lin 1 g) (lin 1 g) - 2 * s * δ * (… - 0)
  simp only [PF_lin hr h (t := 1) (by omega) hA, Nat.zero_lt_two, Nat.one_lt_two] at k
  --> k : 0 ≤ … + BL (fun p i j => xMat 1 A 0 p i 0 p j) w w - 2 * BL (fun p i j => xMat 1 A 1 p i 0 p j) g w + BL (fun p i j => xMat 1 A 1 p i 1 p j) g g - …
  have one (p : ℕ) (hp : p < 2) : bil (xn p) (xn p) (xU A p) (c p) (c p) + 2 * bil (xn p) (xn p) (xS p) (c p) (w p) - 2 * bil (xn p) (xn p) (xN p) (g p) (c p) +
      bil (xn p) (xn p) (fun i j => xMat 1 A 0 p i 0 p j) (w p) (w p) - 2 * bil (xn p) (xn p) (fun i j => xMat 1 A 1 p i 0 p j) (g p) (w p) +
      bil (xn p) (xn p) (fun i j => xMat 1 A 1 p i 1 p j) (g p) (g p) ≤
      bil (xn p) (xn p) (xR 0 A p) (c p) (c p) + 2 * bil (xn p) (xn p) (xR 1 A p) (c p) (w p) + bil (xn p) (xn p) (xR 2 A p) (w p) (w p) := by
    have L0 {k i : ℕ} (e : k + 1 ≤ i) : xL A p k i = 0 := if_neg (by omega)
    have LM (M M' : ℕ → ℕ → ℝ) (e : ∀ k < xn p, ∀ j < xn p, M' j k = ∑ i ∈ range (k + 1), xL A p k i * M i j) (u : ℕ → ℝ) :
        bil (xn p) (xn p) M (g p) u = ∑ k ∈ range (xn p), z p k * ∑ j ∈ range (xn p), M' j k * u j := by
      rw [bil_left (z := z p) (U := xL A p) (l := xn p) fun _ _ => rfl]; refine sc fun k hk => congrArg _ ?_
      --> k : ℕ;  hk : k < xn p  ⊢ bil (xn p) (xn p) M (xL A p k) u = ∑ j ∈ range (xn p), M' j k * u j
      rw [bil_flip]; pk0 j hj
      --> j : ℕ;  hj : j < xn p
      --> ⊢ u j * ∑ j_1 ∈ range (xn p), (fun i j => M j i) j j_1 * xL A p k j_1 = M' j k * u j
      rw [e k hk j hj, scut' hk fun i _ hi => by rw [L0 hi, mul_zero], mul_comm]; /-> ⊢ (∑ i ∈ range k.succ, (fun i j => M j i) j i * xL A p k i) * u j = (∑ i ∈ range (k + 1), xL A p k i * M i j) * u j -/ simp only [mul_comm (M _ _)]
    have a := LM (xN p) (xLN A p) (fun k hk j hj => if_pos ⟨hk, hj⟩) (c p)
    --> a : bil (xn p) (xn p) (xN p) (g p) (c p) = ∑ k ∈ range (xn p), z p k * ∑ j ∈ range (xn p), xLN A p j k * c p j
    have b := LM (fun i j => xMat 1 A 1 p i 0 p j) (xLO A p) (fun k hk j hj => by
      --> k : ℕ;  hk : k < xn p;  j : ℕ;  hj : j < xn p
      --> ⊢ xLO A p j k = ∑ i ∈ range (k + 1), xL A p k i * xMat 1 A 1 p i 0 p j
      rw [xLO, if_pos ⟨hk, hj⟩]; exact sc fun i hi => by rw [xO1, if_pos ⟨by omega, hj⟩]) (w p)
    --> b : bil (xn p) (xn p) (fun i j => xMat 1 A 1 p i 0 p j) (g p) (w p) = ∑ k ∈ range (xn p), z p k * ∑ j ∈ range (xn p), xLO A p j k * w p j
    have d : bil (xn p) (xn p) (fun i j => xMat 1 A 1 p i 1 p j) (g p) (g p) ≤ ∑ k ∈ range (xn p), 1 * z p k ^ 2 := by
      rw [← quad_diagonal]; refine le_of_eq_of_le ?_ (quad_le (h.2.2.2.2.2.2.2.2.1 A hA p hp) (z p))
      --> ⊢ … = quad (xn p) (fun i j => ∑ j_1 ∈ range (min i j + 1), xL2 A p i j_1 * xL A p j j_1) (z p)
      rw [bil_self, ← quad_tri fun i hi j hj => by
        --> i : ℕ;  hi : i < xn p;  j : ℕ;  hj : j < xn p  ⊢ xMat 1 A 1 p i 1 p j = xMat 1 A 1 p j 1 p i
        have x := xMat_eq hr h (t := 1) (by omega) hA one_lt_two one_lt_two hp hi hp hj
        --> x : PF (Pot 1 A) (XF 1 p i) (XF 1 p j) = if p = p then xMat 1 A 1 p i 1 p j else 0
        rwa [PF_comm, xMat_eq hr h (by omega) hA one_lt_two one_lt_two hp hj hp hi, if_pos rfl, if_pos rfl, eq_comm] at x,
        quad_congr (B := fun i j => xO2 A p j i) fun i hi j _ => by rw [xO2, if_pos hi],
        ← bil_self, bil_both (z := z p) (y := z p) (U := xL A p) (l := xn p) (fun _ _ => rfl) (fun _ _ => rfl), bil_self]
      --> ⊢ quad (xn p) (fun g h => bil (xn p) (xn p) (fun i j => xO2 A p j i) (xL A p g) (xL A p h)) (z p) = …
      refine quad_congr (fun k hk l hl => ?_) _
      --> k : ℕ;  hk : k < xn p;  l : ℕ;  hl : l < xn p
      --> ⊢ bil (xn p) (xn p) (fun i j => xO2 A p j i) (xL A p k) (xL A p l) = ∑ j ∈ range (min k l + 1), xL2 A p k j * xL A p l j
      have e (j : ℕ) : ∑ i ∈ range (xn p), xO2 A p j i * xL A p k i = xL2 A p k j := by
        rw [xL2, if_pos hk, ← sum_Ico_eq_sum_range fun i => xL A p k i * xO2 A p j i]; simp only [mul_comm (xO2 ..)]
        --> ⊢ ∑ x ∈ range (xn p), xL A p k x * xO2 A p j x = ∑ k_1 ∈ Ico j (k + 1), xL A p k k_1 * xO2 A p j k_1
        refine (sum_subset (fun i hi => by simp at hi ⊢; omega) fun i _ hi => ?_).symm
        --> i : ℕ;  x✝ : i ∈ range (xn p);  hi : i ∉ Ico j (k + 1)  ⊢ xL A p k i * xO2 A p j i = 0
        rcases lt_or_ge i j with e | e
        --> e : i < j
        · simp [xO2, e]
        --> e : j ≤ i
        · rw [L0 (by simp at hi; omega), zero_mul]
      rw [bil_flip]; simp only [bil, e, mul_comm (xL A p l _)]
      --> ⊢ ∑ x ∈ range (xn p), xL2 A p k x * xL A p l x = ∑ j ∈ range (min k l + 1), xL2 A p k j * xL A p l j
      refine scut' (by omega) fun j _ hj => ?_
      --> j : ℕ;  x✝ : j < xn p;  hj : min k l + 1 ≤ j  ⊢ xL2 A p k j * xL A p l j = 0
      rcases lt_or_ge l j with e | e
      --> e : l < j
      · rw [L0 e, mul_zero]
      --> e : j ≤ l
      · simp [xL2, show k + 1 - j = 0 by omega]
    have r0 : bil (xn p) (xn p) (xR 0 A p) = bil (xn p) (xn p) (xRcc A p) := funext₂ (bil_congr fun i hi j hj => by simp [xR, hi, hj])
    have r1 : bil (xn p) (xn p) (xR 1 A p) = bil (xn p) (xn p) (xRcw A p) := funext₂ (bil_congr fun i hi j hj => by simp [xR, hi, hj])
    have r2 : bil (xn p) (xn p) (xR 2 A p) = bil (xn p) (xn p) (xRww A p) := funext₂ (bil_congr fun i hi j hj => by simp [xR, hi, hj])
    have r3 : bil (xn p) (xn p) (fun i j => ∑ k ∈ range (xn p), xLN A p i k * xLO A p j k) (c p) (w p) =
        ∑ k ∈ range (xn p), (∑ j ∈ range (xn p), xLN A p j k * c p j) * ∑ j ∈ range (xn p), xLO A p j k * w p j := by
      simp only [bil, sum_mul]; simp only [mul_sum]; pk2 k h; pk0 i h; pk0 j h; /-> k : ℕ;  h✝¹ : k < xn p;  i : ℕ;  h✝ : i < xn p;  j : ℕ;  h : j < xn p  ⊢ c p i * (xLN A p i k * xLO A p j k * w p j) = xLN A p i k * c p i * (xLO A p j k * w p j) -/ ring
    rw [r0, r1, r2, a, b]; unfold xRcc xRcw xRww
    simp only [bil_sub, r3]; simp only [bil_self] at d ⊢
    --> d : quad (xn p) (fun i j => xMat 1 A 1 p i 1 p j) (g p) ≤ ∑ k ∈ range (xn p), 1 * z p k ^ 2  ⊢ (long)
    rw [quad_tri fun _ _ _ _ => by simp only [mul_comm], quad_tri fun _ _ _ _ => by simp only [mul_comm], quad_gram, quad_gram]
    have e := sc (n := xn p) fun k _ => show 1 * z p k ^ 2 + (∑ j ∈ range (xn p), xLN A p j k * c p j) ^ 2 + (∑ j ∈ range (xn p), xLO A p j k * w p j) ^ 2 +
      2 * ((∑ j ∈ range (xn p), xLN A p j k * c p j) * ∑ j ∈ range (xn p), xLO A p j k * w p j) =
      2 * (z p k * ∑ j ∈ range (xn p), xLN A p j k * c p j) + 2 * (z p k * ∑ j ∈ range (xn p), xLO A p j k * w p j) by simp only [z]; ring
    --> e : ∑ i ∈ range (xn p), (1 * z p i ^ 2 + (∑ j ∈ range (xn p), xLN A p j i * c p j) ^ 2 + (∑ j ∈ range (xn p), xLO A p j i * w p j) ^ 2 + 2 * ((∑ j ∈ range (xn p), xLN A p j i * c p j) * ∑ j ∈ range (xn p), xLO A p j i * w p j)) = ∑ i ∈ range (xn p), (2 * (z p i * ∑ j ∈ range (xn p), xLN A p j i * c p j) + 2 * (z p i * ∑ j ∈ range (xn p), xLO A p j i * w p j))
    --> ⊢ (long)
    simp only [sum_add_distrib, ← mul_sum _ _ (2:ℝ)] at e
    --> e : ∑ x ∈ range (xn p), 1 * z p x ^ 2 + ∑ x ∈ range (xn p), (∑ j ∈ range (xn p), xLN A p j x * c p j) ^ 2 + ∑ x ∈ range (xn p), (∑ j ∈ range (xn p), xLO A p j x * w p j) ^ 2 + 2 * ∑ i ∈ range (xn p), … * … = 2 * ∑ i ∈ range (xn p), z p i * … + 2 * ∑ i ∈ range (xn p), z p i * …
    --> ⊢ (long)
    linarith
  refine le_of_mul_le_mul_left ?_ hδ
  --> ⊢ δ * (2 * s * …) ≤ δ * (δ * PF (UA A) r r + …)
  rw [mul_add δ, ← mul_assoc δ (1 / δ), mul_one_div_cancel hδ.ne']
  --> ⊢ … ≤ δ * (δ * PF (UA A) r r) + 1 * …
  simp only [BL, s2] at k ⊢
  --> ⊢ … ≤ δ * (δ * PF (UA A) r r) + 1 * (PF (UA A) (lin 0 c) (lin 0 c) - (bil (xn 0) (xn 0) (xU A 0) (c 0) (c 0) + bil (xn 1) (xn 1) (xU A 1) (c 1) (c 1)) + (bil (xn 0) (xn 0) (xR 0 A 0) (c 0) (c 0) + bil (xn 1) (xn 1) (xR 0 A 1) (c 1) (c 1)) + 2 * (bil (xn 0) (xn 0) (xR 1 A 0) (c 0) (w 0) + bil (xn 1) (xn 1) (xR 1 A 1) (c 1) (w 1)) + (bil (xn 0) (xn 0) (xR 2 A 0) (w 0) (w 0) + bil (xn 1) (xn 1) (xR 2 A 1) (w 1) (w 1)))
  linarith [one 0 two_pos, one 1 one_lt_two]

theorem rest_le {A} (hA : A < 3) {r} (tr : Trial r) (o : ∀ c, Nf (lin 0 c) r = 0) :
    (1 - oeta A) * PF (UA A) r r ≤ oth A * Nf r r + okp A * Sf r r := by
  obtain ⟨ℓ, hℓ⟩ := radial_count hr hA
  --> ℓ : (Space → ℝ) →ₗ[ℝ] Fin (rn A) → ℝ
  --> hℓ : ∀ (f : Space → ℝ), Trial f → ℓ f = 0 → 0 ≤ (fun f => form₁ (fun x => (okA A - UA A x) / oth A) f f - 0 * ∫ (x : Space), f x ^ 2) f
  obtain ⟨e0, e1⟩ := h.2.2.2.2.2.2.1.2.2.1 A hA
  --> e0 : 0 < oeta A;  e1 : oeta A < 1
  have th := (hr.2.2.2.1 A hA).1
  --> th : 0 < oth A
  have FU : IsForm Trial (PF (UA A)) := isForm_potential (UA_weight hr hA)
  obtain ⟨α, t, ne, zero⟩ : ∃ (α : ℕ → ℝ) (t : ℝ), (t = 0 → ∃ k < rn A, α k ≠ 0) ∧ ℓ (∑ k ∈ range (rn A), α k • lin 0 (fun p => xV A p k) + t • r) = 0 := by
    obtain ⟨g, hg, i, hi⟩ := Fintype.not_linearIndependent_iff.1 fun H : LinearIndependent ℝ fun k : Option (Fin (rn A)) => ℓ (k.elim r fun k => lin 0 fun p => xV A p k) => by
      --> H : LinearIndependent ℝ fun k => ℓ (k.elim r fun k => lin 0 fun p => xV A p ↑k)  ⊢ False
      simpa using H.fintype_card_le_finrank
    --> g : Option (Fin (rn A)) → ℝ;  hg : ∑ i, g i • ℓ (i.elim r fun k => lin 0 fun p => xV A p ↑k) = 0
    --> i : Option (Fin (rn A));  hi : g i ≠ 0
    refine ⟨fun k => if h : k < rn A then g (some ⟨k, h⟩) else 0, g none, fun e => ?_, by simpa [sum_range, add_comm] using hg⟩
    --> e : g none = 0  ⊢ ∃ k < rn A, (fun k => if h : k < rn A then g (some ⟨k, h⟩) else 0) k ≠ 0
    rcases i with _ | i
    --> hi : g none ≠ 0
    · exact (hi e).elim
    --> i : Fin (rn A);  hi : g (some i) ≠ 0
    · exact ⟨i, i.2, by simpa using hi⟩
  let c (p i : ℕ) := ∑ k ∈ range (rn A), α k * xV A p k i
  rw [show ∑ k ∈ range (rn A), α k • lin 0 (fun p => xV A p k) = lin 0 c by simp only [lin, c, smul_sum, sum_smul, smul_smul]; exact sum_comm] at zero
  --> zero : ℓ (lin 0 c + t • r) = 0
  have tc := lin_trial h 0 c; have tt := tr.pi_smul t
  --> tc : Trial (lin 0 c);  tt : Trial (t • r)
  have sm {Q} (hQ : IsForm Trial Q) {f} (hf : Trial f) : Q f (t • r) = t * Q f r := by
    have := hQ.sum_left (s := {0}) (v := fun _ : ℕ => r) (fun _ _ => tr) hf fun _ => t
    --> this : Q (∑ a ∈ {0}, t • r) f = ∑ a ∈ {0}, t * Q r f
    rwa [sum_singleton, sum_singleton, hQ.symm _ _ tt hf, hQ.symm _ _ tr hf] at this
  have sq {Q} (hQ : IsForm Trial Q) : Q (t • r) (t • r) = t ^ 2 * Q r r := by rw [sm hQ tt, hQ.symm _ _ tt tr, sm hQ tr]; /-> ⊢ t * (t * Q r r) = t ^ 2 * Q r r -/ ring
  have o' (c : ℕ → ℕ → ℝ) : Nf (lin 0 c) (t • r) = 0 := by rw [sm Nf_form (lin_trial h 0 c), o, mul_zero]
  have pos {f} (hf : Trial f) (z : ℓ f = 0) : 0 ≤ oth A * Nf f f + okp A * Sf f f - PF (UA A) f f := by
    refine (mul_nonneg th.le (hℓ f hf z)).trans_eq ?_
    --> ⊢ oth A * (fun f => form₁ (fun x => (okA A - UA A x) / oth A) f f - 0 * ∫ (x : Space), f x ^ 2) f = …
    have I {V : Space → ℝ} (hV : Weight V) := (hV.mul_rapid (hf.rapid.mul_slow hf.slow)).integrable
    --> I : ∀ {V : Space → ℝ}, Weight V → Integrable (fun x => V x * (f x * f x)) volume
    simp only [zero_mul, sub_zero]
    --> ⊢ oth A * form₁ (fun x => (okA A - UA A x) / oth A) f f = oth A * Nf f f + okp A * Sf f f - PF (UA A) f f
    rw [form_eq' (((Weight.const _).sub (UA_weight hr hA)).div_const _) hf, Nf_self hf, okp]
    --> ⊢ oth A * ((∫ (x : Space), gradSq f x) / 2 + PF (fun x => (okA A - UA A x) / oth A) f f) = oth A * ((∫ (x : Space), gradSq f x) / 2 + okap * Sf f f) + (okA A - oth A * okap) * Sf f f - PF (UA A) f f
    simp only [Sf, PF, div_mul_eq_mul_div, integral_div, sub_mul (okA A) (UA A _), integral_sub (I (.const _)) (I (UA_weight hr hA)), integral_const_mul]
    --> ⊢ oth A * ((∫ (x : Space), gradSq f x) / 2 + ((okA A * ∫ (a : Space), f a * f a) - ∫ (a : Space), UA A a * (f a * f a)) / oth A) = oth A * ((∫ (x : Space), gradSq f x) / 2 + okap * (1 * ∫ (a : Space), f a * f a)) + (okA A - oth A * okap) * (1 * ∫ (a : Space), f a * f a) - ∫ (a : Space), UA A a * (f a * f a)
    field_simp; /-> ⊢ (oth A * ∫ (x : Space), gradSq f x) + 2 * ((okA A * ∫ (a : Space), f a ^ 2) - ∫ (a : Space), UA A a * f a ^ 2) = oth A * ((∫ (x : Space), gradSq f x) + (2 * ∫ (a : Space), f a ^ 2) * okap) + (2 * ∫ (a : Space), f a ^ 2) * (okA A - oth A * okap) - 2 * ∫ (a : Space), UA A a * f a ^ 2 -/ ring
  have a := pos (tc.pi_add tt) zero
  --> a : 0 ≤ oth A * Nf (lin 0 c + t • r) (lin 0 c + t • r) + okp A * Sf (lin 0 c + t • r) (lin 0 c + t • r) - PF (UA A) (lin 0 c + t • r) (lin 0 c + t • r)
  have b := resid hr h hA e0 c (fun p i => -okp A * c p i) tt o' (-1) (by norm_num)
  --> b : 2 * -1 * (PF (UA A) (lin 0 c) (t • r) + Sf (lin 0 fun p i => -okp A * c p i) (t • r)) ≤ oeta A * PF (UA A) (t • r) (t • r) + 1 / oeta A * ((PF (UA A) (lin 0 c) (lin 0 c) - BL (xU A) c c + BL (xR 0 A) c c + 2 * BL (xR 1 A) c fun p i => -okp A * c p i) + BL (xR 2 A) (fun p i => -okp A * c p i) fun p i => -okp A * c p i)
  have b1 : Sf (lin 0 fun p i => -okp A * c p i) (t • r) = -okp A * Sf (lin 0 c) (t • r) := by
    simp only [lin_left h Sf_form _ _ tt, mul_assoc, mul_sum]
  have b2 (M d) : BL M d (fun p i => -okp A * c p i) = -okp A * BL M d c := by simp only [BL, bil, mul_left_comm _ (-okp A), ← mul_sum]
  have b3 (M d) : BL M (fun p i => -okp A * c p i) d = -okp A * BL M c d := by simp only [BL, bil, mul_assoc, ← mul_sum]
  rw [b1, b2, b2, b3, sq FU] at b
  --> b : 2 * -1 * (PF (UA A) (lin 0 c) (t • r) + -okp A * Sf (lin 0 c) (t • r)) ≤ oeta A * (t ^ 2 * PF (UA A) r r) + 1 / oeta A * (… + 2 * (-okp A * BL (xR 1 A) c c) + -okp A * (-okp A * BL (xR 2 A) c c))
  rw [sq_add Nf_form tc tt, sq_add Sf_form tc tt, sq_add FU tc tt, o', sq Nf_form, sq Sf_form, sq FU, Nf_lin hr h, Sf_lin hr h] at a
  --> a : 0 ≤ oth A * (BL xN c c + 2 * 0 + t ^ 2 * Nf r r) + okp A * (BL xS c c + 2 * Sf (lin 0 c) (t • r) + t ^ 2 * Sf r r) - (PF (UA A) (lin 0 c) (lin 0 c) + 2 * PF (UA A) (lin 0 c) (t • r) + t ^ 2 * PF (UA A) r r)
  have d := quad_le (h.2.2.2.2.2.2.2.2.2.1 A hA) α
  --> d : quad (rn A) (fun i j => if i = j then 1e-6 else 0) α ≤ quad (rn A) (fun i j => ∑ p ∈ range 2, ∑ i_1 ∈ range (xn p), xV A p i i_1 * xKV A p j i_1) α
  have d1 (p : ℕ) : quad (rn A) (fun k l => ∑ i ∈ range (xn p), xV A p k i * xKV A p l i) α = bil (xn p) (xn p) (xKc A p) (c p) (c p) :=
    ((bil_both (z := α) (y := α) (l := rn A) (U := xV A p) (fun _ _ => rfl) fun _ _ => rfl).trans (bil_self ..)).symm
  rw [quad_diagonal (fun _ => _), quad_sum, ← mul_sum] at d
  --> d : 1e-6 * ∑ i ∈ range (rn A), α i ^ 2 ≤ ∑ a ∈ range 2, quad (rn A) (fun i j => ∑ i_1 ∈ range (xn a), xV A a i i_1 * xKV A a j i_1) α
  simp only [d1] at d
  --> d : 1e-6 * ∑ i ∈ range (rn A), α i ^ 2 ≤ ∑ x ∈ range 2, bil (xn x) (xn x) (xKc A x) (c x) (c x)
  have u := mul_nonneg (sub_nonneg.2 ((one_le_div e0).2 e1.le)) (sub_nonneg.2 (U_le hr h hA c))
  --> u : 0 ≤ (1 / oeta A - 1) * (BL (xU A) c c - PF (UA A) (lin 0 c) (lin 0 c))
  have key : 0.000001 * ∑ k ∈ range (rn A), α k ^ 2 ≤ t ^ 2 * (oth A * Nf r r + okp A * Sf r r - (1 - oeta A) * PF (UA A) r r) := by
    unfold xKc at d
    --> d : 1e-6 * ∑ i ∈ range (rn A), α i ^ 2 ≤ ∑ x ∈ range 2, bil (xn x) (xn x) (fun i j => xU A x i j - oth A * xN x i j - okp A * xS x i j - 1 / oeta A * (xR 0 A x i j - 2 * okp A * xR 1 A x i j + okp A ^ 2 * xR 2 A x i j)) (c x) (c x)
    simp only [BL, s2, bil_self, quad_sub, quad_add, quad_mul] at a d b u
    --> a : 0 ≤ oth A * (quad (xn 0) (xN 0) (c 0) + quad (xn 1) (xN 1) (c 1) + 2 * 0 + t ^ 2 * Nf r r) + okp A * (quad (xn 0) (xS 0) (c 0) + quad (xn 1) (xS 1) (c 1) + 2 * Sf (lin 0 c) (t • r) + t ^ 2 * Sf r r) - …
    --> b : … ≤ oeta A * (t ^ 2 * PF (UA A) r r) + 1 / oeta A * (PF (UA A) (lin 0 c) (lin 0 c) - (quad (xn 0) (xU A 0) (c 0) + quad (xn 1) (xU A 1) (c 1)) + (quad (xn 0) (xR 0 A 0) (c 0) + quad (xn 1) (xR 0 A 1) (c 1)) + 2 * (-okp A * (quad (xn 0) (xR 1 A 0) (c 0) + quad (xn 1) (xR 1 A 1) (c 1))) + -okp A * (-okp A * (quad (xn 0) (xR 2 A 0) (c 0) + quad (xn 1) (xR 2 A 1) (c 1))))
    --> u : 0 ≤ (1 / oeta A - 1) * (quad (xn 0) (xU A 0) (c 0) + quad (xn 1) (xU A 1) (c 1) - PF (UA A) (lin 0 c) (lin 0 c))
    linarith only [a, b, d, u]
  by_cases z : t = 0
  --> z : t = 0
  · obtain ⟨k, hk, ne⟩ := ne z
    --> k : ℕ;  hk : k < rn A;  ne : α k ≠ 0
    have := single_le_sum (f := fun k => α k ^ 2) (fun _ _ => sq_nonneg _) (mem_range.2 hk)
    --> this : α k ^ 2 ≤ ∑ x ∈ range (rn A), α x ^ 2
    rw [z] at key; /-> key : 1e-6 * ∑ k ∈ range (rn A), α k ^ 2 ≤ 0 ^ 2 * (oth A * Nf r r + okp A * Sf r r - (1 - oeta A) * PF (UA A) r r) -/ linarith [sq_pos_of_ne_zero ne]
  --> z : ¬t = 0
  · exact sub_nonneg.1 (nonneg_of_mul_nonneg_right ((mul_nonneg (by norm_num) (sum_nonneg fun _ _ => sq_nonneg _)).trans key) (sq_pos_of_ne_zero z))

set_option maxHeartbeats 800000 in
theorem one_body {u : Space → ℝ} (hu : Trial u) :
    quad bM bh (fun a => ∫ x, phi a x * u x) ≤ Nf u u - ∑ A ∈ range 3, PF (UA A) u u := by
  obtain ⟨-, -, P1, P2, hU, hB, ⟨k0, d0, eta, sum1, sum2⟩, hN, -, -, hM, -⟩ := id h
  --> P1 : (∀ a < bM, bpar a < 64 ∧ bps a < bsz (bpar a) ∧ bls (bpar a) (bps a) = a) ∧ ∀ b < 64, ∀ i < bsz b, bls b i < bM ∧ bpar (bls b i) = b ∧ bps (bls b i) = i
  --> P2 : (∀ a < bM, bpc a < 64 ∧ mps a < msz (bpc a) ∧ mls (bpc a) (mps a) = a) ∧ ∀ b < 64, ∀ i < msz b, mls b i < bM ∧ bpc (mls b i) = b ∧ mps (mls b i) = i
  --> hU : ∀ a < bM, bpc a < 2 ∧ ∀ i < bM, bpar i = bpc a ∨ bU a i = 0
  --> hB : ∀ p < 2, bsz p ≤ xn p ∧ ∀ i < bsz p, xlab p i < 3 ∧ xa (xs p i) = bsa (bfs (bpf (bls p i) 0)) ∧ xc (xs p i) = bsc (bfs (bpf (bls p i) 0)) ∧ ∀ k < 3, xl p i k = bfl (bpf (bls p i) k)
  --> k0 : 0 ≤ okap;  d0 : 0 < odl;  eta : ∀ A < 3, 0 < oeta A ∧ oeta A < 1
  --> sum1 : ∑ A ∈ range 3, (1 + odl) / (1 - oeta A) * oth A ≤ 1
  --> sum2 : ∑ A ∈ range 3, (1 + odl) / (1 - oeta A) * okA A ≤ okap
  --> hN : ∀ p < 2, psd (xn p) fun i j => xN p i j - if i = j then 1e-41 else 0
  --> hM : ∀ p < 2, psd (xn p + msz p) fun e f => (if e < xn p then if f < xn p then xN p e f - ∑ A ∈ range 3, (xU A p e f + 1 / odl * xR 0 A p e f) else 0 else if f < xn p then 0 else -bhs p (e - xn p) (f - xn p)) + 2 * ∑ a ∈ range (msz p), xLm p e a * xBm p f a - 1 / odl * ∑ j ∈ range (bsz p), xT p e j * xWm p f j
  have P1 : Part bM bpar bsz bls bps := P1
  have P2 : Part bM bpc msz mls mps := P2
  have FU {A} (hA : A < 3) : IsForm Trial (PF (UA A)) := isForm_potential (UA_weight hr hA)
  obtain ⟨c, r, tr, rfl, o⟩ : ∃ c r, Trial r ∧ u = lin 0 c + r ∧ ∀ d, Nf (lin 0 d) r = 0 := by
    have (p : ℕ) (hp : p < 2) : ∃ c : ℕ → ℝ, ∀ i < xn p, ∑ j ∈ range (xn p), c j * xN p i j = Nf (XF 0 p i) u := by
      obtain ⟨V, hV⟩ := onto (n := xn p) (fun j i => xN p i j) fun z hz g hg => by
        --> z : ℕ → ℝ;  hz : ∀ j < xn p, ∑ g ∈ range (xn p), z g * xN p j g = 0;  g : ℕ;  hg : g < xn p
        --> ⊢ z g = 0
        have a := quad_le (hN p hp) z
        --> a : quad (xn p) (fun i j => if i = j then 1e-41 else 0) z ≤ quad (xn p) (xN p) z
        rw [quad_diagonal (fun _ => _), ← mul_sum, ← bil_self, bil, sz (f := fun i => z i * _) fun i hi => by simp only [mul_comm (xN ..), hz i hi, mul_zero]] at a
        --> a : 1e-41 * ∑ i ∈ range (xn p), z i ^ 2 ≤ 0
        have := single_le_sum (f := fun k => z k ^ 2) (fun _ _ => sq_nonneg _) (mem_range.2 hg)
        --> this : z g ^ 2 ≤ ∑ x ∈ range (xn p), z x ^ 2
        by_contra ne; /-> ne : ¬z g = 0  ⊢ False -/ linarith [sq_pos_of_ne_zero ne]
      --> V : ℕ → ℕ → ℝ
      --> hV : ∀ (x : ℕ → ℝ), ∀ j < xn p, ∑ g ∈ range (xn p), (∑ k ∈ range (xn p), x k * V k g) * xN p j g = x j
      exact ⟨_, hV _⟩
    choose! c hc using this
    --> c : ℕ → ℕ → ℝ;  hc : ∀ p < 2, ∀ i < xn p, ∑ j ∈ range (xn p), c p j * xN p i j = Nf (XF 0 p i) u
    have tc := lin_trial h 0 c
    --> tc : Trial (lin 0 c)
    refine ⟨c, (-1:ℝ) • lin 0 c + u, (tc.pi_smul _).pi_add hu, by module, fun d => ?_⟩
    --> d : ℕ → ℕ → ℝ  ⊢ Nf (lin 0 d) (-1 • lin 0 c + u) = 0
    rw [Nf_form.linear _ (lin_trial h 0 d) _ _ _ tc hu, Nf_lin hr h, lin_left h Nf_form _ _ hu, neg_one_mul, neg_add_eq_zero]
    --> ⊢ BL xN d c = ∑ p ∈ range 2, ∑ i ∈ range (xn p), d p i * Nf (XF 0 p i) u
    exact sc fun p hp => sc fun i hi => by simp only [← hc p hp i hi, mul_comm (xN ..)]
  --> ⊢ (quad bM bh fun a => ∫ (x : Space), phi a x * (lin 0 c + r) x) ≤ Nf (lin 0 c + r) (lin 0 c + r) - ∑ A ∈ range 3, PF (UA A) (lin 0 c + r) (lin 0 c + r)
  have tc := lin_trial h 0 c
  --> tc : Trial (lin 0 c)
  let y (a : ℕ) := Sf (phi a) (lin 0 c + r)
  let v (p e : ℕ) := if e < xn p then c p e else y (mls p (e - xn p))
  let la (p a : ℕ) := ∑ e ∈ range (xn p + msz p), xLm p e a * v p e
  let W (p i : ℕ) := ∑ e ∈ range (xn p + msz p), xWm p e i * v p e
  let w (A p i : ℕ) := if i < bsz p then (if xlab p i = A then W p i else 0) else 0
  have ph {p a : ℕ} (hp : p < 2) (ha : a < msz p) {f} (hf : Trial f) : Sf (phi (mls p a)) f = ∑ i ∈ range (bsz p), bU (mls p a) (bls p i) * Sf (XF 0 p i) f := by
    rw [← Sf_form.sum_left (fun i hi => XF_trial h hp ((mem_range.1 hi).trans_le (hB p hp).1) 0) hf]
    --> ⊢ Sf (phi (mls p a)) f = Sf (∑ a_1 ∈ range (bsz p), bU (mls p a) (bls p a_1) • XF 0 p a_1) f
    obtain ⟨a1, a2, -⟩ := P2.2 p (by omega) a ha
    --> a1 : mls p a < bM;  a2 : bpc (mls p a) = p
    congr 1; funext x; simp only [Finset.sum_apply, Pi.smul_apply, smul_eq_mul]
    --> x : Space  ⊢ phi (mls p a) x = ∑ x_1 ∈ range (bsz p), bU (mls p a) (bls p x_1) * XF 0 p x_1 x
    refine (sc fun i hi => ?_).trans ((P1.one (b := p) (by omega) fun i => bU (mls p a) i * BB.chi i x).trans (sc fun i hi => ?_))
    --> i : ℕ;  hi : i < bM
    --> ⊢ bU (mls p a) i * BB.chi i x = if bpar i = p then bU (mls p a) i * BB.chi i x else 0
    · rcases (hU _ a1).2 i hi with e | e; rw [if_pos (e.trans a2)]; /-> e : bU (mls p a) i = 0 -/ simp [e]
    --> i : ℕ;  hi : i < bsz p
    --> ⊢ bU (mls p a) (bls p i) * BB.chi (bls p i) x = bU (mls p a) (bls p i) * XF 0 p i x
    · obtain ⟨-, b1, b2, b3⟩ := (hB p hp).2 i hi
      --> b1 : xa (xs p i) = bsa (bfs (bpf (bls p i) 0));  b2 : xc (xs p i) = bsc (bfs (bpf (bls p i) 0))
      --> b3 : ∀ k < 3, xl p i k = bfl (bpf (bls p i) k)
      rw [XF0, b1, b2, funext fun k : Fin 3 => b3 k k.2]; /-> ⊢ … = bU (mls p a) (bls p i) * gto (bsa (bfs (bpf (bls p i) 0))) (ctr (bsc (bfs (bpf (bls p i) 0)))) (fun k => bfl (bpf (bls p i) ↑k)) x -/ rfl
  have e1 : quad bM bh (fun a => ∫ x, phi a x * (lin 0 c + r) x) = ∑ p ∈ range 2, quad (msz p) (bhs p) fun a => y (mls p a) := by
    rw [← scut' (f := fun p => quad (msz p) (bhs p) fun a => y (mls p a)) (by omega : 2 ≤ 64) fun p hp le => sz fun a ha => by have := P2.2 p hp a ha; have := (hU _ this.1).1; /-> p : ℕ;  hp : p < 64;  le : 2 ≤ p;  a : ℕ;  ha : a < msz p;  this✝ : mls p a < bM ∧ bpc (mls p a) = p ∧ mps (mls p a) = a;  this : bpc (mls p a) < 2  ⊢ ∑ j ∈ range (msz p), (fun a => y (mls p a)) a * bhs p a j * (fun a => y (mls p a)) j = 0 -/ omega]
    --> ⊢ … = ∑ i ∈ range 64, quad (msz i) (bhs i) fun a => y (mls i a)
    refine Eq.trans ?_ ((P2.two fun a b => y a * bhs (bpc a) (mps a) (mps b) * y b).symm.trans
      (sc fun b hb => sc fun i hi => sc fun j hj => by simp only [P2.2 b hb i hi, P2.2 b hb j hj]))
    --> ⊢ … = ∑ a ∈ range bM, ∑ c ∈ range bM, if bpc c = bpc a then y a * bhs (bpc a) (mps a) (mps c) * y c else 0
    pk0 a h; pk0 b h; /-> a : ℕ;  h✝ : a < bM;  b : ℕ;  h : b < bM  ⊢ (fun a => …) a * bh a b * (fun a => ∫ (x : Space), phi a x * (lin 0 c + r) x) b = if bpc b = bpc a then y a * bhs (bpc a) (mps a) (mps b) * y b else 0 -/ simp only [y, Sf, PF, one_mul, bh, mul_ite, ite_mul, mul_zero, zero_mul]
  have ws {p : ℕ} (hp : p < 2) (f : ℕ → ℕ → ℝ) : ∑ A ∈ range 3, ∑ i ∈ range (xn p), w A p i * f A i = ∑ i ∈ range (bsz p), W p i * f (xlab p i) i := by
    simp only [w, ite_mul, zero_mul, scut (hB p hp).1]; pk1 i hi; /-> i : ℕ;  hi : i < bsz p  ⊢ (∑ x ∈ range 3, if xlab p i = x then W p i * f x i else 0) = W p i * f (xlab p i) i -/ exact sdl ((hB p hp).2 i hi).1 _
  have main (p : ℕ) (hp : p < 2) : (quad (msz p) (bhs p) fun a => y (mls p a)) ≤ quad (xn p) (xN p) (c p) -
      ∑ A ∈ range 3, (quad (xn p) (xU A p) (c p) + 1 / odl * quad (xn p) (xR 0 A p) (c p)) + 2 * ∑ A ∈ range 3, ∑ i ∈ range (xn p), w A p i * Sf (XF 0 p i) r -
      1 / odl * ∑ A ∈ range 3, (2 * bil (xn p) (xn p) (xR 1 A p) (c p) (w A p) + bil (xn p) (xn p) (xR 2 A p) (w A p) (w A p)) := by
    have k := quad_nonneg (hM p hp) (v p)
    --> k : 0 ≤ quad (xn p + msz p) (fun e f => (if e < xn p then if f < xn p then xN p e f - ∑ A ∈ range 3, (xU A p e f + 1 / odl * xR 0 A p e f) else 0 else if f < xn p then 0 else -bhs p (e - xn p) (f - xn p)) + 2 * ∑ a ∈ range (msz p), xLm p e a * xBm p f a - 1 / odl * ∑ j ∈ range (bsz p), xT p e j * xWm p f j) (v p)
    have v0 (e : ℕ) (he : e ∈ range (xn p)) : v p e = c p e := if_pos (mem_range.1 he)
    have v1 (e : ℕ) : v p (xn p + e) = y (mls p e) := by simp [v]
    have q0 (A B : ℕ → ℕ → ℝ) : quad (xn p + msz p) (fun e f => if e < xn p then (if f < xn p then A e f else 0) else if f < xn p then 0 else -B (e - xn p) (f - xn p)) (v p) =
        quad (xn p) A (c p) - quad (msz p) B fun a => y (mls p a) := by
      have lt (e : ℕ) (he : e ∈ range (xn p)) : e < xn p := mem_range.1 he
      have ge (e : ℕ) : ¬xn p + e < xn p := by omega
      simp +contextual only [quad, sum_range_add, v0, v1, lt, ge, if_true, if_false]; simp [sub_eq_add_neg]
    rw [quad_sub, quad_add, q0, quad_sub, quad_sum] at k
    --> k : 0 ≤ (quad (xn p) (xN p) (c p) - ∑ a ∈ range 3, quad (xn p) (fun e f => xU a p e f + 1 / odl * xR 0 a p e f) (c p) - quad (msz p) (bhs p) fun a => y (mls p a)) + quad (xn p + msz p) (fun e f => …) (v p) - quad (xn p + msz p) (fun e f => …) (v p)
    simp only [quad_mul, quad_sum, quad_add, quad_outer] at k
    --> k : 0 ≤ (quad (xn p) (xN p) (c p) - ∑ x ∈ range 3, (quad (xn p) (xU x p) (c p) + 1 / odl * quad (xn p) (xR 0 x p) (c p)) - …) + 2 * ∑ x ∈ range (msz p), (∑ i ∈ range (xn p + msz p), xLm p i x * v p i) * ∑ i ∈ range (xn p + msz p), xBm p i x * v p i - 1 / odl * ∑ x ∈ range (bsz p), (∑ i ∈ range (xn p + msz p), xT p i x * v p i) * ∑ i ∈ range (xn p + msz p), xWm p i x * v p i
    have q1 : ∑ a ∈ range (msz p), la p a * ∑ e ∈ range (xn p + msz p), xBm p e a * v p e = ∑ A ∈ range 3, ∑ i ∈ range (xn p), w A p i * Sf (XF 0 p i) r := by
      trans ∑ a ∈ range (msz p), la p a * ∑ i ∈ range (bsz p), bU (mls p a) (bls p i) * Sf (XF 0 p i) r
      swap
      --> ⊢ ∑ a ∈ range (msz p), la p a * ∑ i ∈ range (bsz p), bU (mls p a) (bls p i) * Sf (XF 0 p i) r = …
      · rw [ws hp]; simp only [W, la, xWm, mul_sum]; simp only [sum_mul]; pk1 i h; pk1 e h; pk0 a h; /-> i : ℕ;  h✝¹ : i < bsz p;  e : ℕ;  h✝ : e < xn p + msz p;  a : ℕ;  h : a < msz p  ⊢ xLm p e a * v p e * (bU (mls p a) (bls p i) * Sf (XF 0 p i) r) = xLm p e a * bU (mls p a) (bls p i) * v p e * Sf (XF 0 p i) r -/ ring
      --> ⊢ … = ∑ a ∈ range (msz p), la p a * ∑ i ∈ range (bsz p), bU (mls p a) (bls p i) * Sf (XF 0 p i) r
      refine sc fun a ha => congrArg _ ?_
      --> a : ℕ;  ha : a < msz p
      --> ⊢ ∑ e ∈ range (xn p + msz p), xBm p e a * v p e = ∑ i ∈ range (bsz p), bU (mls p a) (bls p i) * Sf (XF 0 p i) r
      have : ∑ e ∈ range (msz p), xBm p (xn p + e) a * v p (xn p + e) = y (mls p a) := by simp [xBm, v1, ha]
      rw [sum_range_add, this, sum_congr rfl fun e he => by rw [v0 e he, xBm, if_pos (mem_range.1 he)]]
      --> ⊢ ∑ e ∈ range (xn p), (-∑ i ∈ range (bsz p), bU (mls p a) (bls p i) * xS p i e) * c p e + y (mls p a) = …
      simp only [y, ph hp ha hu, neg_mul, sum_neg_distrib, sum_mul]
      --> ⊢ -∑ x ∈ range (xn p), ∑ i ∈ range (bsz p), bU (mls p a) (bls p i) * xS p i x * c p x + ∑ i ∈ range (bsz p), bU (mls p a) (bls p i) * Sf (XF 0 p i) (lin 0 c + r) = …
      rw [sum_comm, neg_add_eq_iff_eq_add, ← sum_add_distrib]; pk0 i hi
      --> i : ℕ;  hi : i < bsz p  ⊢ … = ∑ x ∈ range (xn p), bU (mls p a) (bls p i) * xS p i x * c p x + …
      have hi := hi.trans_le (hB p hp).1
      --> hi : i < xn p
      have := Sf_form.linear _ (XF_trial h hp hi 0) 1 _ _ tc tr
      --> this : Sf (XF 0 p i) (1 • lin 0 c + r) = 1 * Sf (XF 0 p i) (lin 0 c) + Sf (XF 0 p i) r
      rw [one_smul, one_mul] at this
      --> this : Sf (XF 0 p i) (lin 0 c + r) = Sf (XF 0 p i) (lin 0 c) + Sf (XF 0 p i) r
      rw [this, mul_add, Sf_form.symm _ _ (XF_trial h hp hi 0) tc, lin_left h Sf_form _ _ (XF_trial h hp hi 0),
        sc (n := 2) fun q hq => sc fun j hj => congrArg (c q j * ·) (show Sf (XF 0 q j) (XF 0 p i) = _ from (PF_comm ..).trans (xMat_eq hr h (t := 3) (A := 0) (by omega) (by omega) two_pos two_pos hp hi hq hj))]
      --> ⊢ (bU (mls p a) (bls p i) * ∑ i_1 ∈ range 2, ∑ i_2 ∈ range (xn i_1), c i_1 i_2 * if p = i_1 then xMat 3 0 0 p i 0 i_1 i_2 else 0) + … = ∑ x ∈ range (xn p), bU (mls p a) (bls p i) * xS p i x * c p x + bU (mls p a) (bls p i) * Sf (XF 0 p i) r
      simp only [mul_ite, mul_zero, sum_ite_irrel, sum_const_zero, sdl hp]
      --> ⊢ bU (mls p a) (bls p i) * ∑ x ∈ range (xn p), c p x * xMat 3 0 0 p i 0 p x + … = …
      rw [mul_sum]; /-> ⊢ ∑ i_1 ∈ range (xn p), bU (mls p a) (bls p i) * (c p i_1 * xMat 3 0 0 p i 0 p i_1) + … = … -/ exact congrArg (· + _) (sc fun j _ => by rw [xS]; /-> j : ℕ;  x✝ : j < xn p  ⊢ bU (mls p a) (bls p i) * (c p j * xMat 3 0 0 p i 0 p j) = bU (mls p a) (bls p i) * xMat 3 0 0 p i 0 p j * c p j -/ ring)
    have q2 : ∑ j ∈ range (bsz p), (∑ e ∈ range (xn p + msz p), xT p e j * v p e) * W p j =
        ∑ A ∈ range 3, (2 * bil (xn p) (xn p) (xR 1 A p) (c p) (w A p) + bil (xn p) (xn p) (xR 2 A p) (w A p) (w A p)) := by
      refine Eq.trans ?_ ((ws hp fun A j => 2 * ∑ i ∈ range (xn p), xR 1 A p i j * c p i + ∑ i ∈ range (xn p), xR 2 A p i j * w A p i).symm.trans (sc fun A _ => ?_))
      --> ⊢ … = ∑ i ∈ range (bsz p), W p i * (2 * ∑ i_1 ∈ range (xn p), xR 1 (xlab p i) p i_1 i * c p i_1 + ∑ i_1 ∈ range (xn p), xR 2 (xlab p i) p i_1 i * w (xlab p i) p i_1)
      · pk0 j hj; rw [mul_comm]; refine congrArg _ ?_
        --> j : ℕ;  hj : j < bsz p
        --> ⊢ ∑ e ∈ range (xn p + msz p), xT p e j * v p e = 2 * ∑ i ∈ range (xn p), xR 1 (xlab p j) p i j * c p i + ∑ i ∈ range (xn p), xR 2 (xlab p j) p i j * w (xlab p j) p i
        simp only [xT, add_mul, sum_add_distrib, w, ite_mul, mul_ite, zero_mul, mul_zero, scut (hB p hp).1, scut (Nat.le_add_right (xn p) (msz p)), sum_mul]
        --> ⊢ (∑ i ∈ range (xn p), 2 * xR 1 (xlab p j) p i j * v p i + ∑ x ∈ range (xn p + msz p), ∑ x_1 ∈ range (bsz p), if xlab p x_1 = xlab p j then xWm p x x_1 * xR 2 (xlab p j) p x_1 j * v p x else 0) = … + ∑ i ∈ range (bsz p), if xlab p i = xlab p j then xR 2 (xlab p j) p i j * W p i else 0
        refine congrArg₂ _ ?_ ?_
        --> ⊢ ∑ i ∈ range (xn p), 2 * xR 1 (xlab p j) p i j * v p i = 2 * ∑ i ∈ range (xn p), xR 1 (xlab p j) p i j * c p i
        · rw [mul_sum]; /-> ⊢ … = ∑ i ∈ range (xn p), 2 * (xR 1 (xlab p j) p i j * c p i) -/ exact sum_congr rfl fun e he => by rw [v0 e he, mul_assoc]
        --> ⊢ (∑ x ∈ range (xn p + msz p), …) = …
        · pk1 i h; split_ifs; swap; simp; simp only [W, mul_sum]; pk0 e h; /-> i : ℕ;  h✝¹ : i < bsz p;  h✝ : xlab p i = xlab p j;  e : ℕ;  h : e < xn p + msz p  ⊢ xWm p e i * xR 2 (xlab p j) p i j * v p e = xR 2 (xlab p j) p i j * (xWm p e i * v p e) -/ ring
      --> A : ℕ;  x✝ : A < 3
      --> ⊢ ∑ i ∈ range (xn p), w A p i * (2 * ∑ i_1 ∈ range (xn p), xR 1 A p i_1 i * c p i_1 + ∑ i_1 ∈ range (xn p), xR 2 A p i_1 i * w A p i_1) = … + …
      · rw [bil_flip, bil_flip _ _ (xR 2 A p), bil, bil, mul_sum, ← sum_add_distrib]; pk0 j h; /-> j : ℕ;  h : j < xn p  ⊢ w A p j * (2 * ∑ i ∈ range (xn p), xR 1 A p i j * c p i + ∑ i ∈ range (xn p), xR 2 A p i j * w A p i) = 2 * (w A p j * ∑ j_1 ∈ range (xn p), xR 1 A p j_1 j * c p j_1) + w A p j * ∑ j_1 ∈ range (xn p), xR 2 A p j_1 j * w A p j_1 -/ ring
    simp only [la, W] at q1 q2
    --> q1 : ∑ x ∈ range (msz p), (∑ e ∈ range (xn p + msz p), xLm p e x * v p e) * ∑ e ∈ range (xn p + msz p), xBm p e x * v p e = …
    --> q2 : ∑ x ∈ range (bsz p), (∑ e ∈ range (xn p + msz p), xT p e x * v p e) * ∑ e ∈ range (xn p + msz p), xWm p e x * v p e = …
    rw [q1, q2] at k; /-> k : 0 ≤ … + 2 * ∑ A ∈ range 3, ∑ i ∈ range (xn p), w A p i * Sf (XF 0 p i) r - 1 / odl * ∑ A ∈ range 3, (2 * bil (xn p) (xn p) (xR 1 A p) (c p) (w A p) + bil (xn p) (xn p) (xR 2 A p) (w A p) (w A p)) -/ linarith
  have rs {A} (hA : A < 3) := resid hr h hA d0 c (w A) tr o 1 (by norm_num)
  --> rs : ∀ {A : ℕ}, A < 3 → 2 * 1 * (PF (UA A) (lin 0 c) r + Sf (lin 0 (w A)) r) ≤ odl * PF (UA A) r r + 1 / odl * (PF (UA A) (lin 0 c) (lin 0 c) - BL (xU A) c c + BL (xR 0 A) c c + 2 * BL (xR 1 A) c (w A) + BL (xR 2 A) (w A) (w A))
  have ul {A} (hA : A < 3) := mul_nonneg (by positivity : 0 ≤ 1 + 1 / odl) (sub_nonneg.2 (U_le hr h hA c))
  --> ul : ∀ {A : ℕ}, A < 3 → 0 ≤ (1 + 1 / odl) * (BL (xU A) c c - PF (UA A) (lin 0 c) (lin 0 c))
  have rl {A} (hA : A < 3) : (1 + odl) * PF (UA A) r r ≤ (1 + odl) / (1 - oeta A) * (oth A * ((∫ x, gradSq r x) / 2) + okA A * Sf r r) := by
    have a := rest_le hr h hA tr o
    --> a : (1 - oeta A) * PF (UA A) r r ≤ oth A * Nf r r + okp A * Sf r r
    rw [Nf_self tr, okp] at a
    --> a : (1 - oeta A) * PF (UA A) r r ≤ oth A * ((∫ (x : Space), gradSq r x) / 2 + okap * Sf r r) + (okA A - oth A * okap) * Sf r r
    rw [div_mul_eq_mul_div, le_div_iff₀ (sub_pos.2 (eta A hA).2), mul_assoc]
    --> ⊢ (1 + odl) * (PF (UA A) r r * (1 - oeta A)) ≤ (1 + odl) * …
    exact mul_le_mul_of_nonneg_left (by linarith) (by linarith)
  have f1 := mul_le_mul_of_nonneg_right sum1 (grad_nn r)
  --> f1 : (∑ A ∈ range 3, (1 + odl) / (1 - oeta A) * oth A) * ∫ (x : Space), gradSq r x ≤ 1 * ∫ (x : Space), gradSq r x
  have f2 := mul_le_mul_of_nonneg_right sum2 (Sf_nn r)
  --> f2 : (∑ A ∈ range 3, (1 + odl) / (1 - oeta A) * okA A) * Sf r r ≤ okap * Sf r r
  have m0 := main 0 two_pos; have m1 := main 1 one_lt_two
  --> m0 : (quad (msz 0) (bhs 0) fun a => y (mls 0 a)) ≤ quad (xn 0) (xN 0) (c 0) - ∑ A ∈ range 3, (quad (xn 0) (xU A 0) (c 0) + 1 / odl * quad (xn 0) (xR 0 A 0) (c 0)) + 2 * ∑ A ∈ range 3, ∑ i ∈ range (xn 0), w A 0 i * Sf (XF 0 0 i) r - 1 / odl * ∑ A ∈ range 3, (2 * bil (xn 0) (xn 0) (xR 1 A 0) (c 0) (w A 0) + bil (xn 0) (xn 0) (xR 2 A 0) (w A 0) (w A 0))
  --> m1 : (quad (msz 1) (bhs 1) fun a => y (mls 1 a)) ≤ quad (xn 1) (xN 1) (c 1) - ∑ A ∈ range 3, (quad (xn 1) (xU A 1) (c 1) + 1 / odl * quad (xn 1) (xR 0 A 1) (c 1)) + 2 * ∑ A ∈ range 3, ∑ i ∈ range (xn 1), w A 1 i * Sf (XF 0 1 i) r - 1 / odl * ∑ A ∈ range 3, (2 * bil (xn 1) (xn 1) (xR 1 A 1) (c 1) (w A 1) + bil (xn 1) (xn 1) (xR 2 A 1) (w A 1) (w A 1))
  have t0 : 0 < 3 := by omega
  have t1 : 1 < 3 := by omega
  have t2 : 2 < 3 := by omega
  rw [e1, s2, s3, sq_add Nf_form tc tr, o, Nf_self tr, Nf_lin hr h, sq_add (FU t0) tc tr, sq_add (FU t1) tc tr, sq_add (FU t2) tc tr]
  --> ⊢ ((quad (msz 0) (bhs 0) fun a => y (mls 0 a)) + quad (msz 1) (bhs 1) fun a => y (mls 1 a)) ≤ BL xN c c + 2 * 0 + ((∫ (x : Space), gradSq r x) / 2 + okap * Sf r r) - (PF (UA 0) (lin 0 c) (lin 0 c) + 2 * PF (UA 0) (lin 0 c) r + PF (UA 0) r r + (PF (UA 1) (lin 0 c) (lin 0 c) + 2 * PF (UA 1) (lin 0 c) r + PF (UA 1) r r) + (PF (UA 2) (lin 0 c) (lin 0 c) + 2 * PF (UA 2) (lin 0 c) r + PF (UA 2) r r))
  simp only [lin_left h Sf_form _ _ tr, BL, s2, s3, bil_self] at rs ul m0 m1 f1 f2 ⊢
  --> ul : ∀ {A : ℕ}, A < 3 → 0 ≤ (1 + 1 / odl) * (quad (xn 0) (xU A 0) (c 0) + quad (xn 1) (xU A 1) (c 1) - PF (UA A) (lin 0 c) (lin 0 c))
  --> f1 : ((1 + odl) / (1 - oeta 0) * oth 0 + (1 + odl) / (1 - oeta 1) * oth 1 + (1 + odl) / (1 - oeta 2) * oth 2) * ∫ (x : Space), gradSq r x ≤ 1 * ∫ (x : Space), gradSq r x
  --> f2 : ((1 + odl) / (1 - oeta 0) * okA 0 + (1 + odl) / (1 - oeta 1) * okA 1 + (1 + odl) / (1 - oeta 2) * okA 2) * Sf r r ≤ okap * Sf r r
  --> ⊢ … ≤ quad (xn 0) (xN 0) (c 0) + quad (xn 1) (xN 1) (c 1) + 2 * 0 + … - …
  linarith only [rs t0, rs t1, rs t2, ul t0, ul t1, ul t2, rl t0, rl t1, rl t2, m0, m1, f1, f2]
end
end Ry
end
end

-- Module Red
def Red.Facts : Prop :=
  (((Numerics.«bnG») = (Numerics.«pn» (7 : ℕ))) ∧ (∀ «m» : ℕ, «m» < (Numerics.«bnG») → (((Numerics.«bga» «m») = (Numerics.«pa» (7 : ℕ) «m»)) ∧ ((Numerics.«bgd» «m») = (Numerics.«pdc» (7 : ℕ) «m»))))) ∧
  (((((Numerics.«Elo») - (Numerics.«Ezero» (9 : ℕ))) + (Numerics.«scst»)) … (the rest restates the numerics in Lean)
section
set_option maxHeartbeats 200000
set_option maxRecDepth 600
noncomputable section
namespace Ry
open Finset QM Numerics
open scoped RealInnerProductSpace

def wsr (x : Space) : ℝ := 1 / ‖x‖ + GG 3 (‖x‖ ^ 2)
def v1 (x : Space) : ℝ := okap - ∑ A ∈ range 3, UA A x
theorem onsager' (hr : Rad.Facts) {N up} (x : Config N) :
    Ezero N + ∑ i, v1 (x i) + ∑ i, ∑ j ∈ Iio i, wsr (x i - x j) ≤ (molecule N up nuclei).potential x := by
  obtain ⟨-, hk, hw⟩ := hr.1
  --> hk : ∀ i < 6, 0 ≤ kA i ∧ 0 < kw i;  hw : ∀ a < 3, ∀ j < 2, 0 ≤ rwd a j
  let K (a b : Space × ℝ) := ∑ i ∈ range 6, kcf i (|a.2| + |b.2|) * Real.exp (-(1 / (kw i + (|a.2| + |b.2|))) * ‖a.1 - b.1‖ ^ 2)
  have hK : PosKernel K := PosKernel.sum fun i hi => by
    --> i : ℕ;  hi : i ∈ range 6
    --> ⊢ PosKernel fun a b => kcf i (|a.2| + |b.2|) * Real.exp (-(1 / (kw i + (|a.2| + |b.2|))) * ‖a.1 - b.1‖ ^ 2)
    obtain ⟨a, b⟩ := hk i (mem_range.1 hi)
    --> a : 0 ≤ kA i;  b : 0 < kw i
    refine ((posKernel_cloud_overlap Prod.fst (s := fun a : Space × ℝ => kw i / 2 + |a.2|) fun _ => by positivity).const_mul a).congr fun x y => ?_
    --> x y : Space × ℝ
    --> ⊢ kA i * (Real.exp (-‖x.1 - y.1‖ ^ 2 / (kw i / 2 + |x.2| + (kw i / 2 + |y.2|))) / √(kw i / 2 + |x.2| + (kw i / 2 + |y.2|)) ^ 3) = kcf i (|x.2| + |y.2|) * Real.exp (-(1 / (kw i + (|x.2| + |y.2|))) * ‖x.1 - y.1‖ ^ 2)
    rw [kcf, show kw i / 2 + |x.2| + (kw i / 2 + |y.2|) = kw i + (|x.2| + |y.2|) by ring]
    --> ⊢ kA i * (Real.exp (-‖x.1 - y.1‖ ^ 2 / (kw i + (|x.2| + |y.2|))) / √(kw i + (|x.2| + |y.2|)) ^ 3) = kA i / √(kw i + (|x.2| + |y.2|)) ^ 3 * …
    generalize kw i + _ = t; rw [show -‖x.1 - y.1‖ ^ 2 / t = -(1 / t) * ‖x.1 - y.1‖ ^ 2 by ring]; /-> t : ℝ  ⊢ kA i * (Real.exp (-(1 / t) * ‖x.1 - y.1‖ ^ 2) / √t ^ 3) = kA i / √t ^ 3 * Real.exp (-(1 / t) * ‖x.1 - y.1‖ ^ 2) -/ ring
  have o := hK.onsager (fun i => (x i, 0)) (range 3 ×ˢ range 2) (fun a => rq a.1 a.2) fun a => (ctr a.1, rwd a.1 a.2)
  --> o : ∑ i, (∑ a ∈ range 3 ×ˢ range 2, rq a.1 a.2 * K (x i, 0) (ctr a.1, rwd a.1 a.2) - K (x i, 0) (x i, 0) / 2) - (∑ a ∈ range 3 ×ˢ range 2, ∑ b ∈ range 3 ×ˢ range 2, rq a.1 a.2 * K (ctr a.1, rwd a.1 a.2) (ctr b.1, rwd b.1 b.2) * rq b.1 b.2) / 2 ≤ ∑ i, ∑ j < i, K (x i, 0) (x j, 0)
  have a (y z : Space) : K (y, 0) (z, 0) = 1 / ‖y - z‖ + pcs 3 - wsr (y - z) := by simp [K, wsr, GG, gs, pn, pdc, pa, sum_range_succ]; ring
  have b (y : Space) : K (y, 0) (y, 0) / 2 = kself := by simp [K, kself]
  have c (y : Space) : ∑ a ∈ range 3 ×ˢ range 2, rq a.1 a.2 * K (y, 0) (ctr a.1, rwd a.1 a.2) =
      v1 y - okap + ∑ A ∈ range 3, pcs A + (nuclei.map fun n => n.1 / ‖y - n.2‖).sum := by
    rw [nuclei_eq, sum_nucleiOf, sum_product, v1, sub_sub_cancel_left, ← sum_neg_distrib, ← sum_add_distrib, ← sum_add_distrib]; pk0 A hA
    --> A : ℕ;  hA : A < 3
    --> ⊢ ∑ y_1 ∈ range 2, rq (A, y_1).1 (A, y_1).2 * K (y, 0) (ctr (A, y_1).1, rwd (A, y_1).1 (A, y_1).2) = -UA A y + pcs A + (ncZ A, !₂[ncX A 0, ncX A 1, ncX A 2]).1 / ‖y - (ncZ A, !₂[ncX A 0, ncX A 1, ncX A 2]).2‖
    rw [← ctr]; simp [K, UA, GG, gs, pn, pdc, pa, hA, sum_range_succ, abs_of_nonneg (hw A hA 0 two_pos), abs_of_nonneg (hw A hA 1 one_lt_two)]; ring
  have d : (∑ a ∈ range 3 ×ˢ range 2, ∑ b ∈ range 3 ×ˢ range 2, rq a.1 a.2 * K (ctr a.1, rwd a.1 a.2) (ctr b.1, rwd b.1 b.2) * rq b.1 b.2) / 2 = nuclearRepulsion nuclei - Econ := by
    rw [nuclei_eq, nuclearRepulsion_nucleiOf, Econ, sub_sub_cancel]; congr 1; simp only [sum_product]; pk0 a ha; pk0 j hj; pk0 b hb; pk0 l hl
    --> a : ℕ;  ha : a < 3;  j : ℕ;  hj : j < 2;  b : ℕ;  hb : b < 3;  l : ℕ;  hl : l < 2
    --> ⊢ rq a j * K (ctr a, rwd a j) (ctr b, rwd b l) * rq b l = (rq a j * ∑ i ∈ range 6, kcf i (rwd a j + rwd b l) * Real.exp (-(1 / (kw i + (rwd a j + rwd b l))) * ∑ k ∈ range 3, (ncX a k - ncX b k) ^ 2)) * rq b l
    have : ‖ctr a - ctr b‖ ^ 2 = ∑ k ∈ range 3, (ncX a k - ncX b k) ^ 2 := by simp [EuclideanSpace.norm_sq_eq, ctr_apply, sum_range]
    simp only [K, abs_of_nonneg (hw a ha j hj), abs_of_nonneg (hw b hb l hl), this]
  simp only [b, c, d] at o
  --> o : ∑ x_1, (v1 (x x_1) - okap + ∑ A ∈ range 3, pcs A + (List.map (fun n => n.1 / ‖x x_1 - n.2‖) nuclei).sum - kself) - (nuclearRepulsion nuclei - Econ) ≤ ∑ i, ∑ j < i, K (x i, 0) (x j, 0)
  simp only [a, sum_add_distrib, sum_sub_distrib, sum_const, card_fin, Fin.card_Iio, nsmul_eq_mul] at o
  --> o : ∑ x_1, v1 (x x_1) - ↑N * okap + ↑N * ∑ A ∈ range 3, pcs A + ∑ x_1, … - ↑N * kself - (nuclearRepulsion nuclei - Econ) ≤ ∑ x_1, ∑ x_2 < x_1, 1 / ‖x x_1 - x x_2‖ + ∑ x, ↑↑x * pcs 3 - ∑ x_1, ∑ x_2 < x_1, wsr (x x_1 - x x_2)
  simp only [molecule, coulomb, sum_sub_distrib]; rw [Ezero, sum_range (n := N)]; /-> ⊢ Econ - ↑N * (kself + okap - ∑ a ∈ range 3, pcs a) - ∑ i, ↑↑i * pcs 3 + ∑ i, v1 (x i) + ∑ i, ∑ j < i, wsr (x i - x j) ≤ ∑ x_1, ∑ j < x_1, 1 / ‖x x_1 - x j‖ - ∑ x_1, (List.map (fun n => n.1 / ‖x x_1 - n.2‖) nuclei).sum + nuclearRepulsion nuclei -/ linarith

theorem reduce_all (hr : Rad.Facts) (ho : Orb.Facts) (hb : Baz.Facts) (h1 : One.Facts) (h : Red.Facts) (m : Car)
    (hm : ∀ s, ∀ p < bM, m.a s p = Fock.destroy s (phi p)) {N up} {ψ : Config N → ℝ} (hψ : (molecule N up nuclei).IsState ψ) :
    Ezero N + (S2 bM bM (m.g (Fock.embed up ψ)) bh + LB (m.G (Fock.embed up ψ))) ≤ (molecule N up nuclei).energy ψ := by
  have t := Energy.test hψ
  --> t : Test ψ
  have ww : Weight wsr := HermiteGaussian.weight_coulomb.add (slow_gs (hr.1.1 3 (by omega)) continuous_id).weight
  have wU (A : ℕ) (hA : A ∈ range 3) := UA_weight hr (mem_range.1 hA)
  --> wU : ∀ A ∈ range 3, Weight (UA A)
  have wv : Weight v1 := (Weight.const _).sub (.sum _ wU)
  have a := bazley_all ho hb ww (fun x y => by simp only [wsr, norm_sub_rev]) (fun x hx => by
    --> x : Space;  hx : x ≠ 0  ⊢ 0 < BB.ker x ∧ 1 ≤ wsr x * BB.ker x
    have : BB.ker x = GG (4 + 3) (‖x‖ ^ 2) := by
      change gs bnG bgd bga _ = gs (pn 7) _ _ _
      --> ⊢ gs bnG bgd bga (‖x‖ ^ 2) = gs (pn 7) (pdc (4 + 3)) (pa (4 + 3)) (‖x‖ ^ 2)
      rw [← h.1.1]; /-> ⊢ gs bnG bgd bga (‖x‖ ^ 2) = gs bnG (pdc (4 + 3)) (pa (4 + 3)) (‖x‖ ^ 2) -/ exact sc fun m hm => by rw [(h.1.2 m hm).1, (h.1.2 m hm).2]
    rw [this]; exact recip hr (w := 3) (by omega) (norm_pos_iff.2 hx)) m hm t hψ.2.2.1
  --> a : LB (m.G (Fock.embed up ψ)) ≤ ∑ i, ∑ j < i, ∫ (x : Config N), wsr (x i - x j) * ψ x ^ 2
  have b := sum_le_sum fun i (_ : i ∈ univ) => lift₁ (t := range bM) (M := fun a b => -bh a b) (e := 0) t i wv
    (fun a ha => ((phi_orb ho).trial a (mem_range.1 ha)).weight) fun u hu => by
      --> i : Fin N;  x✝ : i ∈ univ;  u : Space → ℝ;  hu : Test u
      --> ⊢ 0 * ∫ (y : Space), u y ^ 2 ≤ form₁ v1 u u + ∑ a ∈ range bM, ∑ b ∈ range bM, -bh a b * ((∫ (y : Space), phi a y * u y) * ∫ (y : Space), phi b y * u y)
      have k := one_body hr h1 hu.trial
      --> k : (quad bM bh fun a => ∫ (x : Space), phi a x * u x) ≤ Nf u u - ∑ A ∈ range 3, PF (UA A) u u
      have I {V : Space → ℝ} (hV : Weight V) := (hV.mul_rapid (hu.rapid.mul_slow hu.slow)).integrable
      --> I : ∀ {V : Space → ℝ}, Weight V → Integrable (fun x => V x * (u x * u x)) volume
      have e : PF v1 u u = okap * Sf u u - ∑ A ∈ range 3, PF (UA A) u u := by
        rw [← PF_const]; simp only [PF, v1, sub_mul, sum_mul]
        --> ⊢ ∫ (x : Space), okap * (u x * u x) - ∑ i ∈ range 3, UA i x * (u x * u x) = (∫ (x : Space), okap * (u x * u x)) - ∑ A ∈ range 3, ∫ (x : Space), UA A x * (u x * u x)
        rw [integral_sub (I (.const _)) (integrable_finsetSum _ fun A hA => I (wU A hA)), integral_finsetSum _ fun A hA => I (wU A hA)]
      rw [Nf_self hu.trial] at k; rw [form_eq' wv hu.trial, e]
      --> k : … ≤ (∫ (x : Space), gradSq u x) / 2 + okap * Sf u u - ∑ A ∈ range 3, PF (UA A) u u
      --> ⊢ 0 * ∫ (y : Space), u y ^ 2 ≤ (∫ (x : Space), gradSq u x) / 2 + (okap * Sf u u - ∑ A ∈ range 3, PF (UA A) u u) + …
      simp only [quad, mul_comm _ (bh _ _), mul_assoc] at k; simp only [neg_mul, sum_neg_distrib]; /-> k : ∑ x ∈ range bM, ∑ x_1 ∈ range bM, bh x x_1 * ((∫ (x_2 : Space), phi x x_2 * u x_2) * ∫ (x : Space), phi x_1 x * u x) ≤ …  ⊢ 0 * ∫ (y : Space), u y ^ 2 ≤ … + -∑ x ∈ range bM, ∑ x_1 ∈ range bM, bh x x_1 * ((∫ (y : Space), phi x y * u y) * ∫ (y : Space), phi x_1 y * u y) -/ linarith
  --> b : ∑ i, 0 * ∫ (x : Config N), ψ x ^ 2 ≤ ∑ i, (((∫ (x : Config N), gradSqOf i ψ x) / 2 + ∫ (x : Config N), v1 (x i) * ψ x ^ 2) + ∑ a ∈ range bM, ∑ b ∈ range bM, -bh a b * rdm₁ ψ i (phi a) (phi b))
  have c : ∑ i, ∑ a ∈ range bM, ∑ b ∈ range bM, bh a b * rdm₁ ψ i (phi a) (phi b) = S2 bM bM (m.g (Fock.embed up ψ)) bh := by
    rw [sin2]; pk0 a ha; pk0 b hb; rw [← mul_sum, sum_by_spin up]; refine congrArg _ (sc fun s _ => ?_)
    --> a : ℕ;  ha : a < bM;  b : ℕ;  hb : b < bM;  s : ℕ;  x✝ : s < 2
    --> ⊢ ∑ i with spin up i = s, rdm₁ ψ i (phi a) (phi b) = ⟪(m.a s a) (Fock.embed up ψ), (m.a s b) (Fock.embed up ψ)⟫
    rw [hm s a ha, hm s b hb]; /-> ⊢ … = ⟪(Fock.destroy s (phi a)) (Fock.embed up ψ), (Fock.destroy s (phi b)) (Fock.embed up ψ)⟫ -/ exact (Fock.inner_destroy₁ s hψ.2.2.1 t.rapid ((phi_orb ho).trial a ha).rapid ((phi_orb ho).trial b hb).rapid).symm
  simp only [zero_mul, sum_const_zero, neg_mul, sum_neg_distrib, sum_add_distrib, c] at b
  --> b : 0 ≤ (∑ x, (∫ (x_1 : Config N), gradSqOf x ψ x_1) / 2 + ∑ x, ∫ (x_1 : Config N), v1 (x_1 x) * ψ x_1 ^ 2) + -S2 bM bM (m.g (Fock.embed up ψ)) bh
  have wM := (regular_molecule N up nuclei).weight
  --> wM : Weight (molecule N up nuclei).potential
  have w1 (i : Fin N) : Weight fun x : Config N => v1 (x i) := wv.comp (.apply i)
  have w2 (i j : Fin N) : Weight fun x : Config N => wsr (x i - x j) := ww.comp (.pair i j)
  have w3 := Weight.sum univ fun i _ => w1 i
  --> w3 : Weight fun x => ∑ i, v1 (x i)
  have w4 (i : Fin N) := Weight.sum (Iio i) fun j _ => w2 i j
  --> w4 : ∀ (i : Fin N), Weight fun x => ∑ i_1 < i, wsr (x i - x i_1)
  have w5 := Weight.sum univ fun i _ => w4 i
  --> w5 : Weight fun x => ∑ i, ∑ i_1 < i, wsr (x i - x i_1)
  have d := Energy.integral_le (((Weight.const _).add w3).add w5) wM (onsager' hr) t.trial
  --> d : ∫ (x : Config N), (Ezero N + ∑ i, v1 (x i) + ∑ i, ∑ i_1 < i, wsr (x i - x i_1)) * ψ x ^ 2 ≤ ∫ (x : Config N), (molecule N up nuclei).potential x * ψ x ^ 2
  have sm (s : Finset (Fin N)) {V : Fin N → Config N → ℝ} (hV : ∀ i, Weight (V i)) : ∫ x, (∑ i ∈ s, V i x) * ψ x ^ 2 = ∑ i ∈ s, ∫ x, V i x * ψ x ^ 2 := by
    simp only [sum_mul]; /-> ⊢ ∫ (x : Config N), ∑ i ∈ s, V i x * ψ x ^ 2 = ∑ i ∈ s, ∫ (x : Config N), V i x * ψ x ^ 2 -/ exact integral_finsetSum _ fun i _ => Energy.integrable (hV i) t.trial
  rw [Energy.integral_plus ((Weight.const _).add w3) w5 t.trial, Energy.integral_plus (.const _) w3 t.trial, integral_const_mul, hψ.2.2.2, sm _ w1, sm _ w4] at d
  --> d : (Ezero N * 1 + ∑ i, ∫ (x : Config N), v1 (x i) * ψ x ^ 2) + ∑ i, ∫ (x : Config N), (∑ i_1 < i, wsr (x i - x i_1)) * ψ x ^ 2 ≤ …
  simp only [fun i => sm (Iio i) (w2 i)] at d
  --> d : … + ∑ x, ∑ i < x, ∫ (x_1 : Config N), wsr (x_1 x - x_1 i) * ψ x_1 ^ 2 ≤ …
  rw [energy_eq wM t.trial]; simp only [show ∀ i, (molecule N up nuclei).mass i = 1 from fun _ => rfl, mul_one]; /-> ⊢ … ≤ ∑ x, (∫ (x_1 : Config N), gradSqOf x ψ x_1) / 2 + ∫ (x : Fin N → Space), (molecule N up nuclei).potential x * ψ x ^ 2 -/ linarith

theorem lower (hr : Rad.Facts) (ho : Orb.Facts) (hb : Baz.Facts) (h1 : One.Facts) (h : Red.Facts) (F : Occ.Facts) (hc : Cone.Facts) (hk : Blk.Facts)
    (hs : SosN.Facts) (hcq : Coneq.Facts) (hkq : Blkq.Facts) (hsq : SosNq.Facts) (hw : SosW.Facts) (neg : Elo ≤ 0) : Elo ≤ states.level 99 ∧ ∀ up, 6 ≤ up → up ≤ 8 → AtLeast (molecule 8 up nuclei) Eqt := by
  have m1 := hb.1.1
  --> m1 : 7 + mC ≤ bM
  obtain ⟨m, hm⟩ := exists_car (phi_orb ho) (by omega)
  --> m : Car;  hm : ∀ (s p : ℕ), p < bM → m.a s p = Fock.destroy s (phi p)
  obtain ⟨l, hl⟩ := finite_bound m (occF F) hc hk hs m1
  --> l : ℕ → Fock →ₗ[ℝ] ℝ
  --> hl : ∀ (e : ℕ) (u d T : ℝ) (Ψ : Fock), Cnt u d Ψ → ⟪Ψ, Ψ⟫ = 1 → e = 0 ∧ u = 5 ∧ d = 4 ∧ Sp Ψ = 0 ∧ (∀ k < 99, (l k) Ψ = 0) ∧ cNu 0 = 4 ∧ cNd 0 = 3 ∧ cNt 0 = 7 ∨ e = 1 ∧ u - 1 ≤ ↑(cNu 1) ∧ d - 1 ≤ ↑(cNd 1) ∧ u + d - 2 ≤ ↑(cNt 1) → u ≤ ↑(cNu 2) → d ≤ ↑(cNd 2) → u + d ≤ ↑(cNt 2) → u + d ≤ 9 → T ≤ 2 * sh0 + 2 * sX0 + cE e → T ≤ sh0 + cE 2 → T ≤ cE 2 → T - sos 0 ≤ S2 bM bM (m.g Ψ) bh + LB (m.G Ψ)
  obtain ⟨lq, hq⟩ := finite_bound_q m (occF F) hcq hkq hsq m1
  --> lq : ℕ → Fock →ₗ[ℝ] ℝ
  have cs := hw.1
  --> cs : bothAll 0 ≤ 0
  rw [bothAll_eq, both, sosAll_eq, sosAll_eq_q, max_le_iff] at cs
  --> cs : sos 0 - scst ≤ 0 ∧ sos_q 0 - scst_q ≤ 0
  obtain ⟨cs, csq⟩ := cs
  --> cs : sos 0 - scst ≤ 0;  csq : sos_q 0 - scst_q ≤ 0
  obtain ⟨u0, d0, t0, u2, d2, t2, u1, d1, t1, u3, d3, t3⟩ := h.2.2.1
  --> u0 : cNu 0 = 4;  d0 : cNd 0 = 3;  t0 : cNt 0 = 7;  u2 : cNu 2 = 5;  d2 : cNd 2 = 4;  t2 : cNt 2 = 9
  --> u1 : cNu_q 1 = 7;  d1 : cNd_q 1 = 1;  t1 : cNt_q 1 = 6;  u3 : cNu_q 2 = 8;  d3 : cNd_q 2 = 2
  --> t3 : cNt_q 2 = 8
  obtain ⟨a, b⟩ := h.2.1
  --> a : Elo - Ezero 9 + scst ≤ min (2 * sh0 + 2 * sX0 + cE 0) (min (sh0 + cE 2) (cE 2))
  --> b : Eqt - Ezero 8 + scst_q ≤ min (2 * sh0_q + 2 * sX0_q + cE_q 1) (min (sh0_q + cE_q 2) (cE_q 2))
  simp only [le_min_iff] at a b
  --> a : Elo - Ezero 9 + scst ≤ 2 * sh0 + 2 * sX0 + cE 0 ∧ Elo - Ezero 9 + scst ≤ sh0 + cE 2 ∧ Elo - Ezero 9 + scst ≤ cE 2
  --> b : Eqt - Ezero 8 + scst_q ≤ 2 * sh0_q + 2 * sX0_q + cE_q 1 ∧ Eqt - Ezero 8 + scst_q ≤ sh0_q + cE_q 2 ∧ Eqt - Ezero 8 + scst_q ≤ cE_q 2
  have nrm {N up} {ψ : Config N → ℝ} (s : (molecule N up nuclei).IsState ψ) : ⟪Fock.embed up ψ, Fock.embed up ψ⟫ = 1 := by
    rw [Fock.inner_embed s.2.2.1 (Energy.test s).rapid (Energy.test s).rapid, ← s.2.2.2]; /-> ⊢ ∫ (x : Config N), ψ x * ψ x = ∫ (x : Fin N → Space), ψ x ^ 2 -/ simp only [sq]
  refine ⟨?_, fun up u6 u8 => ?_⟩
  --> ⊢ Elo ≤ states.level 99
  · rcases Set.eq_empty_or_nonempty {E | MinMax.Spans states 99 E} with e | ne
    --> e : {E | MinMax.Spans states 99 E} = ∅
    · exact neg.trans_eq ((congrArg sInf e).trans Real.sInf_empty).symm
    --> ne : {E | MinMax.Spans states 99 E}.Nonempty
    refine le_csInf ne fun E ⟨ψ, hψ⟩ => ?_
    --> E : ℝ
    --> x✝ : E ∈ {E | ∃ ψ, ∀ (c : Fin (99 + 1) → ℝ), ∑ a, c a ^ 2 = 1 → states.IsState (∑ a, c a • ψ a) ∧ states.energy (∑ a, c a • ψ a) ≤ E}
    --> ψ : Fin (99 + 1) → (Fin 9 → Space) → ℝ
    --> hψ : ∀ (c : Fin (99 + 1) → ℝ), ∑ a, c a ^ 2 = 1 → states.IsState (∑ a, c a • ψ a) ∧ states.energy (∑ a, c a • ψ a) ≤ E
    --> ⊢ Elo ≤ E
    have (k : Fin 99) := LinearOn.extend (D := Test) (ℓ := fun ψ : Config 9 → ℝ => l k (Fock.embed 5 ψ))
      (fun t f g a b => by simp only [embed_lin a.rapid b.rapid, map_add, map_smul, smul_eq_mul]) ⟨Test.zero, fun t f g a b => (a.pi_smul t).pi_add b⟩
    --> this : ∀ (k : Fin 99), ∃ L, ∀ (f : Config 9 → ℝ), Test f → L f = (l ↑k) (Fock.embed 5 f)
    choose L hL using this
    --> L : Fin 99 → (Config 9 → ℝ) →ₗ[ℝ] ℝ
    --> hL : ∀ (k : Fin 99) (f : Config 9 → ℝ), Test f → (L k) f = (l ↑k) (Fock.embed 5 f)
    let T := LinearMap.pi L ∘ₗ Fintype.linearCombination ℝ ψ ∘ₗ (WithLp.linearEquiv 2 ℝ (Fin (99 + 1) → ℝ)).toLinearMap
    have := Submodule.nontrivial_iff_ne_bot.2 (T.ker_ne_bot_of_finrank_lt (by simp))
    --> this : Nontrivial ↥T.ker
    obtain ⟨⟨c, zero⟩, one⟩ := exists_norm_eq T.ker zero_le_one
    --> c : WithLp 2 (Fin (99 + 1) → ℝ);  zero : c ∈ T.ker;  one : ‖⟨c, zero⟩‖ = 1
    obtain ⟨st, le⟩ := hψ c (by simpa [EuclideanSpace.norm_eq] using one)
    --> st : states.IsState (∑ a, c.ofLp a • ψ a);  le : states.energy (∑ a, c.ofLp a • ψ a) ≤ E
    have z (k : Fin 99) := (hL k _ (Energy.test st)).symm.trans (congrFun zero k)
    --> z : ∀ (k : Fin 99), (l ↑k) (Fock.embed 5 (∑ a, c.ofLp a • ψ a)) = 0 k
    generalize ∑ a, c a • ψ a = φ at st le z
    --> φ : (Fin 9 → Space) → ℝ;  st : states.IsState φ;  le : states.energy φ ≤ E
    --> z : ∀ (k : Fin 99), (l ↑k) (Fock.embed 5 φ) = 0 k
    have s : (molecule 9 5 nuclei).IsState φ := ⟨st.1, st.2.1, st.2.2.1.1, st.2.2.2⟩
    have x := hl 0 _ _ _ _ (cnt_embed (Energy.test s).rapid (by omega : 5 ≤ 9)) (nrm s)
      (.inl ⟨rfl, by norm_num, by norm_num, Sp_embed (Energy.test s).rapid st.2.2.1.2, fun k hk => z ⟨k, hk⟩, u0, d0, t0⟩)
      (by norm_num [u2]) (by norm_num [d2]) (by norm_num [t2]) (by norm_num) a.1 a.2.1 a.2.2
    --> x : Elo - Ezero 9 + scst - sos 0 ≤ S2 bM bM (m.g (Fock.embed 5 φ)) bh + LB (m.G (Fock.embed 5 φ))
    exact le_trans (by linarith) ((reduce_all hr ho hb h1 h m hm s).trans le)
  --> up : ℕ;  u6 : 6 ≤ up;  u8 : up ≤ 8
  · rw [← (regular_molecule 8 up nuclei).le_groundEnergy_iff, (regular_molecule 8 up nuclei).le_groundEnergy_iff_states]
    --> ⊢ ∀ (ψ : (Fin 8 → Space) → ℝ), (molecule 8 up nuclei).IsState ψ → Eqt ≤ (molecule 8 up nuclei).energy ψ
    intro φ s
    --> φ : (Fin 8 → Space) → ℝ;  s : (molecule 8 up nuclei).IsState φ
    --> ⊢ Eqt ≤ (molecule 8 up nuclei).energy φ
    have e1 : ((8 - up : ℕ) : ℝ) = 8 - up := by rw [Nat.cast_sub u8]; /-> ⊢ ↑8 - ↑up = 8 - ↑up -/ norm_num
    have e2 : (6:ℝ) ≤ up := by exact_mod_cast u6
    have e3 : (up:ℝ) ≤ 8 := by exact_mod_cast u8
    have x : _ ≤ S2 bM bM (m.g (Fock.embed up φ)) bh + _ := hq 1 _ _ _ _ (cnt_embed (Energy.test s).rapid u8) (nrm s)
      (.inr ⟨rfl, by rw [u1, Nat.cast_ofNat]; linarith, by rw [d1, Nat.cast_one]; linarith, by rw [t1, Nat.cast_ofNat]; /-> ⊢ ↑up + ↑(8 - up) - 2 ≤ 6 -/ linarith⟩)
      (by rw [u3, Nat.cast_ofNat]; linarith) (by rw [d3, Nat.cast_ofNat]; linarith) (by rw [t3, Nat.cast_ofNat]; linarith) (by linarith) b.1 b.2.1 b.2.2
    --> x : Eqt - Ezero 8 + scst_q - sos_q 0 ≤ S2 bM bM (m.g (Fock.embed up φ)) bh + LB (m.G (Fock.embed up φ))
    exact le_trans (by linarith) (reduce_all hr ho hb h1 h m hm s)
end Ry
end
end

-- Module Spin
section
set_option maxHeartbeats 200000
set_option maxRecDepth 600
noncomputable section
namespace Ry
open Finset QM Numerics
open Equiv (swap Perm)

section
variable {V : Type} [AddCommGroup V] [Module ℝ V] {N : ℕ} (ρ : Perm (Fin N) →* Module.End ℝ V)
def Alt (A : Finset (Fin N)) : Submodule ℝ V where
  carrier := {v | ∀ i ∈ A, ∀ j ∈ A, i ≠ j → ρ (swap i j) v = -v}
  zero_mem' := by simp
  add_mem' a b i hi j hj h := by rw [map_add, a i hi j hj h, b i hi j hj h, neg_add]
  smul_mem' c _ a i hi j hj h := by rw [map_smul, a i hi j hj h, smul_neg]
def As (A : Finset (Fin N)) (j : Fin N) : Module.End ℝ V := 1 - ∑ i ∈ A, ρ (swap i j)
theorem As_apply (A j v) : As ρ A j v = v - ∑ i ∈ A, ρ (swap i j) v := by simp [As]
variable {ρ} {A B : Finset (Fin N)} {v w : V} {j : Fin N}
theorem conj (σ : Perm (Fin N)) (i j v) : ρ σ (ρ (swap i j) v) = ρ (swap (σ i) (σ j)) (ρ σ v) := by
  rw [← Module.End.mul_apply, ← map_mul, Equiv.mul_swap_eq_swap_mul, map_mul]; /-> ⊢ (ρ (swap (σ i) (σ j)) * ρ σ) v = (ρ (swap (σ i) (σ j))) ((ρ σ) v) -/ rfl
theorem swsw (i j : Fin N) (v) : ρ (swap i j) (ρ (swap i j) v) = v := by rw [← Module.End.mul_apply, ← map_mul]; /-> ⊢ (ρ (swap i j * swap i j)) v = v -/ simp
theorem As_conj {a b : Fin N} (ha : a ∉ A) (hb : b ∉ A) (j v) : ρ (swap a b) (As ρ A j v) = As ρ A (swap a b j) (ρ (swap a b) v) := by
  simp only [As_apply, map_sub, map_sum]; congr 1
  --> ⊢ ∑ x ∈ A, (ρ (swap a b)) ((ρ (swap x j)) v) = ∑ i ∈ A, (ρ (swap i ((swap a b) j))) ((ρ (swap a b)) v)
  exact sum_congr rfl fun i hi => by rw [conj, Equiv.swap_apply_of_ne_of_ne (x := i) (by grind) (by grind)]
theorem Alt_mono (h : v ∈ Alt ρ A) (s : B ⊆ A) : v ∈ Alt ρ B := fun i hi j hj => h i (s hi) j (s hj)
theorem As_alt (h : v ∈ Alt ρ A) (hj : j ∉ A) : As ρ A j v ∈ Alt ρ (insert j A) := by
  have key (i : Fin N) (hi : i ∈ A) : ρ (swap i j) (As ρ A j v) = -As ρ A j v := by
    rw [As_apply, ← add_sum_erase _ _ hi, map_sub, map_add, swsw, map_sum, sum_congr rfl (g := fun k => -ρ (swap k j) v), sum_neg_distrib]
    --> ⊢ (ρ (swap i j)) v - (v + -∑ x ∈ A.erase i, (ρ (swap x j)) v) = -(v - ((ρ (swap i j)) v + ∑ x ∈ A.erase i, (ρ (swap x j)) v))
    · abel
    --> ⊢ ∀ x ∈ A.erase i, (ρ (swap i j)) ((ρ (swap x j)) v) = -(ρ (swap x j)) v
    intro k hk; obtain ⟨ne, hk⟩ := mem_erase.1 hk
    --> k : Fin N;  hk✝ : k ∈ A.erase i;  ne : k ≠ i;  hk : k ∈ A
    --> ⊢ (ρ (swap i j)) ((ρ (swap k j)) v) = -(ρ (swap k j)) v
    rw [← map_neg, ← h i hi k hk ne.symm, conj (swap k j), Equiv.swap_apply_left, Equiv.swap_apply_of_ne_of_ne ne.symm (by grind)]
  intro i hi k hk ne
  --> i : Fin N;  hi : i ∈ insert j A;  k : Fin N;  hk : k ∈ insert j A;  ne : i ≠ k
  --> ⊢ (ρ (swap i k)) ((As ρ A j) v) = -(As ρ A j) v
  rcases mem_insert.1 hi with e | hi <;> rcases mem_insert.1 hk with e' | hk
  --> e : i = j;  e' : k = j
  · grind
  --> e : i = j;  hk : k ∈ A
  · rw [e, Equiv.swap_comm, key k hk]
  --> hi : i ∈ A;  e' : k = j
  · rw [e', key i hi]
  --> hi : i ∈ A;  hk : k ∈ A
  · have := conj (ρ := ρ) (swap k j) i j (As ρ A j v)
    --> this : (ρ (swap k j)) ((ρ (swap i j)) ((As ρ A j) v)) = (ρ (swap ((swap k j) i) ((swap k j) j))) ((ρ (swap k j)) ((As ρ A j) v))
    rw [Equiv.swap_apply_right, Equiv.swap_apply_of_ne_of_ne ne (by grind), key i hi, map_neg, key k hk, map_neg, neg_inj] at this
    --> this : -(As ρ A j) v = (ρ (swap i k)) ((As ρ A j) v)
    exact this.symm
theorem As_keep (h : v ∈ Alt ρ B) (d : ∀ i ∈ B, i ∉ A ∧ j ≠ i) : As ρ A j v ∈ Alt ρ B := fun a ha b hb ne => by
  --> ⊢ (ρ (swap a b)) ((As ρ A j) v) = -(As ρ A j) v
  rw [As_conj (d a ha).1 (d b hb).1, Equiv.swap_apply_of_ne_of_ne (d a ha).2 (d b hb).2, h a ha b hb ne, map_neg]
theorem As_As (h : v ∈ Alt ρ (insert j B)) (hj : j ∉ A) (d : ∀ i ∈ B, i ∉ A ∧ j ≠ i) :
    As ρ B j (As ρ A j v) = (#(insert j B) : ℝ) • v - ∑ k ∈ insert j B, ∑ i ∈ A, ρ (swap i k) v := by
  trans ∑ k ∈ insert j B, As ρ A k v
  --> ⊢ (As ρ B j) ((As ρ A j) v) = ∑ k ∈ insert j B, (As ρ A k) v
  · rw [As_apply ρ B, sum_insert (by grind), sub_eq_add_neg, ← sum_neg_distrib]; congr 1
    --> ⊢ ∑ x ∈ B, -(ρ (swap x j)) ((As ρ A j) v) = ∑ x ∈ B, (As ρ A x) v
    exact sum_congr rfl fun k hk => by
      --> k : Fin N;  hk : k ∈ B  ⊢ -(ρ (swap k j)) ((As ρ A j) v) = (As ρ A k) v
      rw [As_conj (d k hk).1 hj, Equiv.swap_apply_right, h k (by simp [hk]) j (by simp) (d k hk).2.symm, map_neg, neg_neg]
  --> ⊢ ∑ k ∈ insert j B, (As ρ A k) v = ↑(#(insert j B)) • v - ∑ k ∈ insert j B, ∑ i ∈ A, (ρ (swap i k)) v
  · simp only [As_apply, sum_sub_distrib, sum_const, Nat.cast_smul_eq_nsmul]
variable (ρ) in
structure Inv (q : V →ₗ[ℝ] V →ₗ[ℝ] ℝ) : Prop where
  symm : ∀ v w, q v w = q w v
  inv : ∀ σ v w, q (ρ σ v) (ρ σ w) = q v w
variable {q : V →ₗ[ℝ] V →ₗ[ℝ] ℝ}
theorem Inv.as (hq : Inv ρ q) (h : w ∈ Alt ρ B) (s : insert j A ⊆ B) (hj : j ∉ A) (v) : q (As ρ A j v) w = #(insert j A) * q v w := by
  rw [As_apply, map_sub, map_sum, LinearMap.sub_apply, LinearMap.sum_apply, sum_congr rfl (g := fun _ => -q v w) fun i hi => by
    --> i : Fin N;  hi : i ∈ A  ⊢ (q ((ρ (swap i j)) v)) w = -(q v) w
    rw [← hq.inv (swap i j), swsw, h i (s (by simp [hi])) j (s (by simp)) (by grind), map_neg]]
  --> ⊢ (q v) w - ∑ x ∈ A, -(q v) w = ↑(#(insert j A)) * (q v) w
  simp [hj]; /-> ⊢ (q v) w + ↑(#A) * (q v) w = (↑(#A) + 1) * (q v) w -/ ring

def Us (N u : ℕ) : Finset (Fin N) := {i | i.val < u}
def Ds (N u : ℕ) : Finset (Fin N) := {i | u ≤ i.val}
theorem Us_ins (u : Fin N) : insert u (Us N u) = Us N (u + 1) := by ext; simp [Us]; /-> ⊢ a✝ = u ∨ a✝ < u ↔ a✝ ≤ u -/ omega
theorem Ds_ins (u : Fin N) : insert u (Ds N (u + 1)) = Ds N u := by ext; simp [Ds]; /-> ⊢ a✝ = u ∨ u < a✝ ↔ u ≤ a✝ -/ omega
variable (ρ)
def WW (u : ℕ) : Submodule ℝ V := Alt ρ (Us N u) ⊓ Alt ρ (Ds N u)
def Ra (u : Fin N) := As ρ (Us N u) u
def Lo (u : Fin N) := As ρ (Ds N (u + 1)) u
def XX (u : ℕ) (v : V) := ∑ k ∈ Ds N u, ∑ i ∈ Us N u, ρ (swap i k) v
variable {ρ} (u : Fin N)
theorem Ra_mem (h : v ∈ WW ρ u) : Ra ρ u v ∈ WW ρ (u + 1) :=
  ⟨Us_ins u ▸ As_alt h.1 (by simp [Us]), As_keep (Alt_mono h.2 (Ds_ins u ▸ subset_insert _ _)) (by simp [Us, Ds]; /-> ⊢ ∀ (i : Fin N), u < i → u ≤ i ∧ ¬u = i -/ omega)⟩
theorem Lo_mem (h : v ∈ WW ρ (u + 1)) : Lo ρ u v ∈ WW ρ u :=
  ⟨As_keep (Alt_mono h.1 (Us_ins u ▸ subset_insert _ _)) (by simp [Us, Ds]; omega), Ds_ins u ▸ As_alt h.2 (by simp [Ds])⟩
theorem LR (h : v ∈ WW ρ u) : Lo ρ u (Ra ρ u v) = (#(Ds N u) : ℝ) • v - XX ρ u v := by
  rw [Lo, Ra, As_As (by rw [Ds_ins]; exact h.2) (by simp [Us]) (by simp [Us, Ds]; omega), Ds_ins, XX]
theorem RL (h : v ∈ WW ρ (u + 1)) : Ra ρ u (Lo ρ u v) = (#(Us N (u + 1)) : ℝ) • v - XX ρ (u + 1) v := by
  rw [Lo, Ra, As_As (by rw [Us_ins]; exact h.1) (by simp [Ds]) (by simp [Us, Ds]; omega), Us_ins, XX, sum_comm]
  --> ⊢ ↑(#(Us N (↑u + 1))) • v - ∑ y ∈ Ds N (↑u + 1), ∑ x ∈ Us N (↑u + 1), (ρ (swap y x)) v = ↑(#(Us N (↑u + 1))) • v - ∑ k ∈ Ds N (↑u + 1), ∑ i ∈ Us N (↑u + 1), (ρ (swap i k)) v
  simp only [Equiv.swap_comm]
theorem Inv.ra (hq : Inv ρ q) (h : w ∈ WW ρ (u + 1)) (v) : q (Ra ρ u v) w = #(Us N (u + 1)) * q v w := by
  rw [Ra, hq.as h.1 (Us_ins u).le (by simp [Us]), Us_ins]
theorem Inv.lo (hq : Inv ρ q) (h : w ∈ WW ρ u) (v) : q (Lo ρ u v) w = #(Ds N u) * q v w := by
  rw [Lo, hq.as h.2 (Ds_ins u).le (by simp [Ds]), Ds_ins]

/-- The spin-lowering induction. -/
def Fine (ρ : Perm (Fin N) →* Module.End ℝ V) (q : V →ₗ[ℝ] V →ₗ[ℝ] ℝ) (u : ℕ) : Prop :=
  (∀ t : ℝ, #(Ds N u) < t → ∀ v ∈ WW ρ u, ∃ w ∈ WW ρ u, t • w - XX ρ u w = v) ∧
    ∀ v ∈ WW ρ u, 0 ≤ q v v ∧ q (XX ρ u v) v ≤ #(Ds N u) * q v v
theorem Fine.step (hq : Inv ρ q) (h : Fine ρ q (u + 1)) (le : #(Ds N (u + 1)) < #(Us N (u + 1)))
    (top : ∀ v ∈ WW ρ u, Ra ρ u v = 0 → 0 ≤ q v v) : Fine ρ q u := by
  have le : (#(Ds N (u + 1)) : ℝ) < #(Us N (u + 1)) := Nat.cast_lt.2 le
  have p : (0:ℝ) < #(Us N (u + 1)) := (Nat.cast_nonneg _).trans_lt le
  refine ⟨fun t ht v hv => ?_, fun v hv => ⟨?_, ?_⟩⟩
  --> t : ℝ;  ht : ↑(#(Ds N ↑u)) < t;  v : V;  hv : v ∈ WW ρ ↑u  ⊢ ∃ w ∈ WW ρ ↑u, t • w - XX ρ (↑u) w = v
  · obtain ⟨w, hw, e⟩ := h.1 (t - #(Ds N u) + #(Us N (u + 1))) (by linarith) _ (Ra_mem u hv)
    --> w : V;  hw : w ∈ WW ρ (↑u + 1)
    --> e : (t - ↑(#(Ds N ↑u)) + ↑(#(Us N (↑u + 1)))) • w - XX ρ (↑u + 1) w = (Ra ρ u) v
    rw [add_smul, add_sub_assoc, ← RL u hw] at e
    --> e : (t - ↑(#(Ds N ↑u))) • w + (Ra ρ u) ((Lo ρ u) w) = (Ra ρ u) v
    have m := (WW ρ u).smul_mem (t - #(Ds N u))⁻¹ (sub_mem hv (Lo_mem u hw))
    --> m : (t - ↑(#(Ds N ↑u)))⁻¹ • (v - (Lo ρ u) w) ∈ WW ρ ↑u
    refine ⟨_, m, ?_⟩
    --> ⊢ t • (t - ↑(#(Ds N ↑u)))⁻¹ • (v - (Lo ρ u) w) - XX ρ (↑u) ((t - ↑(#(Ds N ↑u)))⁻¹ • (v - (Lo ρ u) w)) = v
    have ne : t - #(Ds N u) ≠ 0 := by linarith
    rw [eq_sub_of_add_eq' (add_eq_of_eq_sub (LR u m))]; simp only [map_smul, map_sub, ← e, map_add]
    --> ⊢ … - (↑(#(Ds N ↑u)) • (t - ↑(#(Ds N ↑u)))⁻¹ • (v - (Lo ρ u) w) - (t - ↑(#(Ds N ↑u)))⁻¹ • ((t - ↑(#(Ds N ↑u))) • (Lo ρ u) w + (Lo ρ u) ((Ra ρ u) ((Lo ρ u) w)) - (Lo ρ u) ((Ra ρ u) ((Lo ρ u) w)))) = v
    match_scalars <;> field_simp <;> ring
  --> v : V;  hv : v ∈ WW ρ ↑u  ⊢ 0 ≤ (q v) v
  · obtain ⟨w, hw, e⟩ := h.1 _ le _ (Ra_mem u hv)
    --> w : V;  hw : w ∈ WW ρ (↑u + 1);  e : ↑(#(Us N (↑u + 1))) • w - XX ρ (↑u + 1) w = (Ra ρ u) v
    have e' := (RL u hw).trans e
    --> e' : (Ra ρ u) ((Lo ρ u) w) = (Ra ρ u) v
    have m := sub_mem hv (Lo_mem u hw)
    --> m : v - (Lo ρ u) w ∈ WW ρ ↑u
    have z : Ra ρ u (v - Lo ρ u w) = 0 := by rw [map_sub, e', sub_self]
    have a := top _ m z
    --> a : 0 ≤ (q (v - (Lo ρ u) w)) (v - (Lo ρ u) w)
    have b := hq.ra u hw (v - Lo ρ u w)
    --> b : (q ((Ra ρ u) (v - (Lo ρ u) w))) w = ↑(#(Us N (↑u + 1))) * (q (v - (Lo ρ u) w)) w
    rw [z, map_zero, LinearMap.zero_apply, zero_eq_mul, or_iff_right p.ne', hq.symm] at b
    --> b : (q w) (v - (Lo ρ u) w) = 0
    have c := hq.ra u hw v
    --> c : (q ((Ra ρ u) v)) w = ↑(#(Us N (↑u + 1))) * (q v) w
    rw [← e, map_sub, map_smul, LinearMap.sub_apply, LinearMap.smul_apply, smul_eq_mul, hq.symm v] at c
    --> c : ↑(#(Us N (↑u + 1))) * (q w) w - (q (XX ρ (↑u + 1) w)) w = ↑(#(Us N (↑u + 1))) * (q w) v
    rw [map_sub q, LinearMap.sub_apply, hq.lo u m, b, map_sub, hq.symm v (Lo ρ u w), hq.lo u hv] at a
    --> a : 0 ≤ (q v) v - ↑(#(Ds N ↑u)) * (q w) v - ↑(#(Ds N ↑u)) * 0
    have : 0 ≤ q w v := le_of_mul_le_mul_left (by nlinarith [(h.2 w hw).1, (h.2 w hw).2]) p
    linarith [mul_nonneg (Nat.cast_nonneg (α := ℝ) #(Ds N u)) this]
  --> v : V;  hv : v ∈ WW ρ ↑u  ⊢ (q (XX ρ (↑u) v)) v ≤ ↑(#(Ds N ↑u)) * (q v) v
  · have a := (h.2 _ (Ra_mem u hv)).1
    --> a : 0 ≤ (q ((Ra ρ u) v)) ((Ra ρ u) v)
    rw [hq.ra u (Ra_mem u hv), hq.symm] at a
    --> a : 0 ≤ ↑(#(Us N (↑u + 1))) * (q ((Ra ρ u) v)) v
    have b := mul_nonneg (Nat.cast_nonneg (α := ℝ) #(Ds N u)) (nonneg_of_mul_nonneg_right a p)
    --> b : 0 ≤ ↑(#(Ds N ↑u)) * (q ((Ra ρ u) v)) v
    rw [← hq.lo u hv, LR u hv] at b
    --> b : 0 ≤ (q (↑(#(Ds N ↑u)) • v - XX ρ (↑u) v)) v
    simpa using b
end

def TS (N : ℕ) : Submodule ℝ (Config N → ℝ) where
  carrier := {f | Test f}
  zero_mem' := Test.zero
  add_mem' := Test.add
  smul_mem' c _ h := Test.const_mul h c
def rep (N : ℕ) : Perm (Fin N) →* Module.End ℝ (TS N) where
  toFun σ := ⟨⟨fun v => ⟨fun x => v.1 (x ∘ σ), Test.comp v.2 (.perm σ) (by rw [contDiff_pi]; exact fun i => contDiff_apply ℝ Space (σ i))⟩, fun _ _ => rfl⟩, fun _ _ => rfl⟩
  map_one' := rfl
  map_mul' _ _ := rfl
theorem rep_apply {N} (σ v x) : (rep N σ v).1 x = v.1 (x ∘ σ) := rfl
theorem TS.test {N} (v : TS N) : Test v.1 := v.2
theorem mem_WW {N u} {v : TS N} : v ∈ WW (rep N) u ↔ Pauli u v.1 := by
  refine ⟨fun h i j ne e x => ?_, fun h => ⟨?_, ?_⟩⟩
  --> h : v ∈ WW (rep N) u;  i j : Fin N;  ne : i ≠ j;  e : ↑i < u ↔ ↑j < u;  x : Fin N → Space
  --> ⊢ ↑v (x ∘ ⇑(swap i j)) = -↑v x
  · by_cases k : i.val < u
    --> k : ↑i < u
    · exact congrArg (·.1 x) (h.1 i (by simpa [Us]) j (by simpa [Us] using e.1 k) ne)
    --> k : ¬↑i < u
    · exact congrArg (·.1 x) (h.2 i (by simp [Ds]; omega) j (by simp [Ds]; omega) ne)
  --> h : Pauli u ↑v  ⊢ v ∈ ↑(Alt (rep N) (Us N u))
  all_goals exact fun i hi j hj ne => Subtype.ext (funext (h i j ne (by simp [Us, Ds] at hi hj; omega)))
def toBil {N} {Q} (h : IsForm (Trial (E := Config N)) Q) : TS N →ₗ[ℝ] TS N →ₗ[ℝ] ℝ :=
  have l (t : ℝ) (u v w : TS N) := h.linear _ (TS.test u).trial t _ _ (TS.test v).trial (TS.test w).trial
  have s (u v : TS N) := h.symm _ _ (TS.test u).trial (TS.test v).trial
  have a (u v w : TS N) : Q u (v + w : TS N) = Q u v + Q u w := by simpa using l 1 u v w
  have m (t : ℝ) (u v : TS N) : Q u (t • v : TS N) = t • Q u v := by
    have z := a u 0 0
    --> z : Q ↑u ↑(0 + 0) = Q ↑u ↑0 + Q ↑u ↑0
    simp only [add_zero, left_eq_add, ZeroMemClass.coe_zero] at z
    --> z : Q (↑u) 0 = 0
    simpa [z] using l t u v 0
  LinearMap.mk₂ ℝ (fun u v => Q u v) (fun u v w => by rw [s, a, s u, s v]) (fun t u v => by rw [s, m, s u]) a m
def qE (N : ℕ) (E : ℝ) := toBil ((isL2Form_form (regular_molecule N 0 nuclei).weight).shift E)
theorem qE_apply {N E} (u v : TS N) : qE N E u v = form (molecule N 0 nuclei) u v - E * ∫ x, u.1 x * v.1 x := rfl
theorem qE_self {N E} (up) (v : TS N) : qE N E v v = (molecule N up nuclei).energy v - E * ∫ x, v.1 x ^ 2 := by
  rw [qE_apply, form_self]; simp only [sq]; /-> ⊢ (molecule N 0 nuclei).energy ↑v - E * ∫ (x : Config N), ↑v x * ↑v x = (molecule N up nuclei).energy ↑v - E * ∫ (x : Config N), ↑v x * ↑v x -/ rfl
def vn (y : Space) : ℝ := (nuclei.map fun n => n.1 / ‖y - n.2‖).sum
theorem coulomb_eq {N} (x : Config N) : coulomb nuclei x = (∑ i, ∑ j, 1 / ‖x i - x j‖) / 2 - ∑ i, vn (x i) := by
  rw [coulomb, sum_sub_distrib]; congr 1
  --> ⊢ ∑ x_1, ∑ j < x_1, 1 / ‖x x_1 - x j‖ = (∑ i, ∑ j, 1 / ‖x i - x j‖) / 2
  have e (i j : Fin N) : 1 / ‖x i - x j‖ = (if j < i then 1 / ‖x i - x j‖ else 0) + if i < j then 1 / ‖x j - x i‖ else 0 := by
    rcases lt_trichotomy i j with h | h | h
    --> h : i < j
    · simp [h, h.not_gt, norm_sub_rev]
    --> h : i = j
    · simp [h]
    --> h : j < i
    · simp [h, h.not_gt]
  rw [sum_congr rfl fun i _ => sum_congr (s₁ := univ) rfl fun j _ => e i j]
  --> ⊢ ∑ x_1, ∑ j < x_1, 1 / ‖x x_1 - x j‖ = (∑ i, ∑ j, ((if j < i then 1 / ‖x i - x j‖ else 0) + if i < j then 1 / ‖x j - x i‖ else 0)) / 2
  simp only [sum_add_distrib]; rw [sum_comm (f := fun i j : Fin N => if i < j then _ else _), add_self_div_two]
  --> ⊢ ∑ x_1, ∑ j < x_1, 1 / ‖x x_1 - x j‖ = ∑ x_1, ∑ x_2, if x_2 < x_1 then 1 / ‖x x_1 - x x_2‖ else 0
  exact sum_congr rfl fun i _ => by rw [← sum_filter]; congr 1; ext; /-> i : Fin N;  x✝ : i ∈ univ;  a✝ : Fin N  ⊢ a✝ ∈ Iio i ↔ a✝ ∈ {a | a < i} -/ simp
theorem qE_inv (N E) : Inv (rep N) (qE N E) := by
  refine ⟨fun v w => by rw [qE_apply, qE_apply, form_comm]; simp only [mul_comm (v.1 _)], fun σ v w => ?_⟩
  --> σ : Perm (Fin N);  v w : ↥(TS N)  ⊢ ((qE N E) (((rep N) σ) v)) (((rep N) σ) w) = ((qE N E) v) w
  rw [qE_apply, qE_apply, ← integral_relabel σ fun x => v.1 x * w.1 x]; congr 1
  --> ⊢ form (molecule N 0 nuclei) ↑(((rep N) σ) v) ↑(((rep N) σ) w) = form (molecule N 0 nuclei) ↑v ↑w
  refine Eq.trans ?_ (integral_relabel σ _)
  --> ⊢ … = ∫ (x : Config N), ∑ i, ∑ k, pd (unitOf i k) (↑v) (x ∘ ⇑σ) * pd (unitOf i k) (↑w) (x ∘ ⇑σ) / (2 * (molecule N 0 nuclei).mass i) + (molecule N 0 nuclei).potential (x ∘ ⇑σ) * (↑v (x ∘ ⇑σ) * ↑w (x ∘ ⇑σ))
  unfold form; congr 1; funext x; congr 1
  --> x : Config N
  --> ⊢ ∑ i, ∑ k, pd (unitOf i k) (↑(((rep N) σ) v)) x * pd (unitOf i k) (↑(((rep N) σ) w)) x / (2 * (molecule N 0 nuclei).mass i) = …
  · rw [← Equiv.sum_comp σ]; simp only [← pd_relabel]; /-> ⊢ ∑ i, ∑ k, pd (unitOf (σ i) k) (↑(((rep N) σ) v)) x * pd (unitOf (σ i) k) (↑(((rep N) σ) w)) x / (2 * (molecule N 0 nuclei).mass (σ i)) = ∑ x_1, ∑ x_2, pd (unitOf (σ x_1) x_2) (fun x => ↑v (x ∘ ⇑σ)) x * pd (unitOf (σ x_1) x_2) (fun x => ↑w (x ∘ ⇑σ)) x / (2 * (molecule N 0 nuclei).mass x_1) -/ rfl
  --> x : Config N  ⊢ (molecule N 0 nuclei).potential x * (↑(((rep N) σ) v) x * ↑(((rep N) σ) w) x) = …
  · congr 1; simp only [molecule, coulomb_eq, Function.comp_apply]
    --> ⊢ (∑ i, ∑ j, 1 / ‖x i - x j‖) / 2 - ∑ i, vn (x i) + nuclearRepulsion nuclei = (∑ x_1, ∑ x_2, 1 / ‖x (σ x_1) - x (σ x_2)‖) / 2 - ∑ x_1, vn (x (σ x_1)) + nuclearRepulsion nuclei
    rw [Equiv.sum_comp σ fun i => vn (x i), Equiv.sum_comp σ fun i => ∑ j, 1 / ‖x i - x (σ j)‖]
    --> ⊢ … = (∑ i, ∑ j, 1 / ‖x i - x (σ j)‖) / 2 - ∑ i, vn (x i) + nuclearRepulsion nuclei
    simp only [fun i => Equiv.sum_comp σ fun j => 1 / ‖x i - x j‖]
theorem TS.zero {N} {v : TS N} (h : ∀ E, qE N E v v = 0) : v = 0 := by
  have a := h 0; have b := h 1
  --> a : ((qE N 0) v) v = 0;  b : ((qE N 1) v) v = 0
  rw [qE_self 0] at a b
  --> a : (molecule N 0 nuclei).energy ↑v - 0 * ∫ (x : Config N), ↑v x ^ 2 = 0
  --> b : (molecule N 0 nuclei).energy ↑v - 1 * ∫ (x : Config N), ↑v x ^ 2 = 0
  ext x; by_contra ne; /-> x : Config N;  ne : ¬↑v x = ↑0 x  ⊢ False -/ linarith [Energy.norm_pos (TS.test v) ne]

theorem pd_out {E : Type*} [NormedAddCommGroup E] [NormedSpace ℝ E] {f : E → ℝ} {x} (h : x ∉ tsupport f) (v) : pd v f x = 0 := by
  simp [pd, fderiv_of_notMem_tsupport ℝ h]
theorem pd_clm {E F : Type*} [NormedAddCommGroup E] [NormedSpace ℝ E] [NormedAddCommGroup F] [NormedSpace ℝ F] (L : E →L[ℝ] F) {g : F → ℝ}
    (hg : Differentiable ℝ g) (v x) : pd v (fun x => g (L x)) x = pd (L v) g (L x) := pd_of_hasFDerivAt ((hg _).hasFDerivAt.comp x L.hasFDerivAt)
def drop (e : Fin 9) : Config 9 →L[ℝ] Config 8 := .pi fun j => .proj (e.succAbove j)
def prodT (e : Fin 9) {f : Space → ℝ} (hf : Test f) : TS 8 →ₗ[ℝ] TS 9 where
  toFun v := ⟨fun x => f (x e) * v.1 (drop e x), (hf.smooth.comp (contDiff_apply ℝ Space e)).mul ((TS.test v).smooth.comp (drop e).contDiff), by
    --> ⊢ HasCompactSupport fun x => f (x e) * ↑v ((drop e) x)
    obtain ⟨a, a0, ha⟩ := hf.compact.exists_pos_le_norm
    --> a : ℝ;  a0 : 0 < a;  ha : ∀ (x : Space), a ≤ ‖x‖ → f x = 0
    obtain ⟨b, b0, hb⟩ := (TS.test v).compact.exists_pos_le_norm
    --> b : ℝ;  b0 : 0 < b;  hb : ∀ (x : Config 8), b ≤ ‖x‖ → ↑v x = 0
    refine .intro (isCompact_closedBall 0 (a + b)) fun x hx => ?_
    --> x : Config 9;  hx : x ∉ Metric.closedBall 0 (a + b)  ⊢ f (x e) * ↑v ((drop e) x) = 0
    by_contra ne; obtain ⟨n1, n2⟩ := mul_ne_zero_iff.1 ne
    --> ne : ¬f (x e) * ↑v ((drop e) x) = 0;  n1 : f (x e) ≠ 0;  n2 : ↑v ((drop e) x) ≠ 0  ⊢ False
    refine hx (mem_closedBall_zero_iff.2 ((pi_norm_le_iff_of_nonneg (by positivity)).2 ((Fin.forall_iff_succAbove e).2 ⟨?_, fun j => ?_⟩)))
    --> ⊢ ‖x e‖ ≤ a + b
    · linarith [not_le.1 (mt (ha _) n1)]
    --> j : Fin 8  ⊢ ‖x (e.succAbove j)‖ ≤ a + b
    · exact (norm_le_pi_norm (drop e x) j).trans (by linarith [not_le.1 (mt (hb _) n2)])⟩
  map_add' u v := by ext x; /-> x : Config 9  ⊢ ↑⟨fun x => f (x e) * ↑(u + v) ((drop e) x), ⋯⟩ x = ↑(⟨fun x => f (x e) * ↑u ((drop e) x), ⋯⟩ + ⟨fun x => f (x e) * ↑v ((drop e) x), ⋯⟩) x -/ exact mul_add ..
  map_smul' c v := by ext x; /-> x : Config 9  ⊢ ↑⟨fun x => f (x e) * ↑(c • v) ((drop e) x), ⋯⟩ x = ↑((RingHom.id ℝ) c • ⟨fun x => f (x e) * ↑v ((drop e) x), ⋯⟩) x -/ exact mul_left_comm ..
theorem prodT_apply (e) {f} (hf : Test f) (v) : (prodT e hf v).1 = fun x => f (x e) * v.1 (drop e x) := rfl
theorem prodT_swap (e) {f} (hf : Test f) (i j v) : prodT e hf (rep 8 (swap i j) v) = rep 9 (swap (e.succAbove i) (e.succAbove j)) (prodT e hf v) := by
  ext x; simp only [rep_apply, prodT_apply, Function.comp_apply]
  --> x : Config 9
  --> ⊢ f (x e) * ↑v ((drop e) x ∘ ⇑(swap i j)) = f (x (… e)) * ↑v ((drop e) (x ∘ ⇑(swap (e.succAbove i) (e.succAbove j))))
  rw [Equiv.swap_apply_of_ne_of_ne (Fin.ne_succAbove e i) (Fin.ne_succAbove e j)]; refine congrArg (f (x e) * v.1 ·) (funext fun k => ?_)
  --> k : Fin 8  ⊢ ((drop e) x ∘ ⇑(swap i j)) k = (drop e) (x ∘ ⇑(swap (e.succAbove i) (e.succAbove j))) k
  exact congrArg x (Fin.succAbove_right_injective.map_swap ..)
theorem prodT_alt (e) {f} (hf : Test f) {A B v} (h : v ∈ Alt (rep 8) A) (s : ∀ i ∈ B, ∃ k ∈ A, e.succAbove k = i) : prodT e hf v ∈ Alt (rep 9) B := fun i hi j hj ne => by
  --> ⊢ ((rep 9) (swap i j)) ((prodT e hf) v) = -(prodT e hf) v
  obtain ⟨i, hi', rfl⟩ := s i hi; obtain ⟨j, hj', rfl⟩ := s j hj
  --> i : Fin 8;  hi' : i ∈ A;  hi : e.succAbove i ∈ B;  j : Fin 8;  hj' : j ∈ A;  hj : e.succAbove j ∈ B
  --> ne : e.succAbove i ≠ e.succAbove j
  --> ⊢ ((rep 9) (swap (e.succAbove i) (e.succAbove j))) ((prodT e hf) v) = -(prodT e hf) v
  rw [← prodT_swap, h i hi' j hj' (ne_of_apply_ne _ ne), map_neg]
theorem prodT_as (e) {f} (hf : Test f) {A B j k v} (h : As (rep 8) A j v = 0) (s : A.map e.succAboveEmb = B ∧ e.succAbove j = k) : As (rep 9) B k (prodT e hf v) = 0 := by
  have := congrArg (prodT e hf) h
  --> this : (prodT e hf) ((As (rep 8) A j) v) = (prodT e hf) 0
  simp only [As_apply, map_sub, map_sum, prodT_swap, map_zero] at this
  --> this : (prodT e hf) v - ∑ x ∈ A, ((rep 9) (swap (e.succAbove x) (e.succAbove j))) ((prodT e hf) v) = 0
  rw [← s.1, ← s.2, As_apply, sum_map]; /-> ⊢ (prodT e hf) v - ∑ x ∈ A, ((rep 9) (swap (e.succAboveEmb x) (e.succAbove j))) ((prodT e hf) v) = 0 -/ exact this

theorem prodT_energy (e) {f} (hf : Test f) (v : TS 8) {E R ε : ℝ} (hε : 0 < ε) (hv : ∀ z, v.1 z ≠ 0 → ‖z‖ ≤ R) (far : ∀ y, f y ≠ 0 → R + 8 / ε ≤ ‖y‖) :
    (∀ i, i ≠ e → qE 9 E (prodT e hf v) (rep 9 (swap i e) (prodT e hf v)) = 0) ∧
    qE 9 E (prodT e hf v) (prodT e hf v) ≤ qE 8 E v v * (∫ y, f y ^ 2) + (∫ z, v.1 z ^ 2) * ((∫ y, gradSq f y) / 2 + ε * ∫ y, f y ^ 2) := by
  have tv := TS.test v; have tF := TS.test (prodT e hf v)
  --> tv : Test ↑v;  tF : Test ↑((prodT e hf) v)
  have p8 : 0 < 8 / ε := by positivity
  constructor
  --> ⊢ ∀ (i : Fin 9), i ≠ e → ((qE 9 E) ((prodT e hf) v)) (((rep 9) (swap i e)) ((prodT e hf) v)) = 0
  · intro i ne
    --> i : Fin 9;  ne : i ≠ e
    obtain ⟨j, rfl⟩ := Fin.exists_succAbove_eq ne
    --> j : Fin 8;  ne : e.succAbove j ≠ e
    --> ⊢ ((qE 9 E) ((prodT e hf) v)) (((rep 9) (swap (e.succAbove j) e)) ((prodT e hf) v)) = 0
    have a : tsupport (prodT e hf v).1 ⊆ {x | ‖x (e.succAbove j)‖ ≤ R} :=
      closure_minimal (fun x hx => (norm_le_pi_norm (drop e x) j).trans (hv _ (right_ne_zero_of_mul hx))) (isClosed_le (by fun_prop) continuous_const)
    have b : tsupport (rep 9 (swap (e.succAbove j) e) (prodT e hf v)).1 ⊆ {x | R + 8 / ε ≤ ‖x (e.succAbove j)‖} :=
      closure_minimal (fun x hx => by simpa using far _ (left_ne_zero_of_mul hx)) (isClosed_le continuous_const (by fun_prop))
    generalize rep 9 _ _ = G at b ⊢; generalize prodT e hf v = F at a ⊢
    --> G : ↥(TS 9);  b : tsupport ↑G ⊆ {x | R + 8 / ε ≤ ‖x (e.succAbove j)‖};  F : ↥(TS 9)
    --> a : tsupport ↑F ⊆ {x | ‖x (e.succAbove j)‖ ≤ R}  ⊢ ((qE 9 E) F) G = 0
    have c (x : Config 9) : x ∉ tsupport F.1 ∨ x ∉ tsupport G.1 := not_and_or.1 fun h => by
      --> x : Config 9;  h : x ∈ tsupport ↑F ∧ x ∈ tsupport ↑G  ⊢ False
      have a := a h.1; have b := b h.2; simp only [Set.mem_setOf_eq] at a b; /-> a : ‖x (e.succAbove j)‖ ≤ R;  b : R + 8 / ε ≤ ‖x (e.succAbove j)‖ -/ linarith
    rw [qE_apply, form, integral_eq_zero_of_ae (.of_forall fun x => ?_), integral_eq_zero_of_ae (.of_forall fun x => ?_)]
    --> ⊢ 0 - E * 0 = 0
    · simp
    --> x : Config 9  ⊢ ↑F x * ↑G x = 0 x
    all_goals rcases c x with h | h <;> simp [pd_out h, image_eq_zero_of_notMem_tsupport h]
  --> ⊢ ((qE 9 E) ((prodT e hf) v)) ((prodT e hf) v) ≤ (((qE 8 E) v) v * ∫ (y : Space), f y ^ 2) + (∫ (z : Config 8), ↑v z ^ 2) * ((∫ (y : Space), gradSq f y) / 2 + ε * ∫ (y : Space), f y ^ 2)
  let D (N : ℕ) (F : Config N → ℝ) (x : Config N) := kinetic (fun _ => 1) F x + (molecule N 0 nuclei).potential x * F x ^ 2 - E * F x ^ 2
  have iD {N : ℕ} (F : TS N) : Integrable (D N F) ∧ qE N E F F = ∫ x, D N F x := by
    have t := (TS.test F).trial
    --> t : Trial ↑F
    have a := (Growth.integrable_kinetic t fun _ => 1).fun_add (Energy.integrable (regular_molecule N 0 nuclei).weight t)
    --> a : Integrable (fun i => kinetic (fun x => 1) (↑F) i + (molecule N 0 nuclei).potential i * ↑F i ^ 2) volume
    have b := Energy.integrable (.const E) t
    --> b : Integrable (fun x => E * ↑F x ^ 2) volume
    exact ⟨a.sub b, by rw [qE_self 0, ← integral_const_mul]; /-> ⊢ (molecule N 0 nuclei).energy ↑F - ∫ (a : Config N), E * ↑F a ^ 2 = ∫ (x : Config N), D N (↑F) x -/ exact (integral_sub a b).symm⟩
  have pt (y : Space) (z : Config 8) : D 9 (prodT e hf v) (e.insertNth y z) ≤ f y ^ 2 * D 8 v z + (gradSq f y / 2 + ε * f y ^ 2) * v.1 z ^ 2 := by
    have dz : drop e (e.insertNth y z) = z := by funext j; /-> j : Fin 8  ⊢ (drop e) (e.insertNth y z) j = z j -/ simp [drop]
    have d0 (k : Fin 3) : drop e (unitOf e k) = 0 := by funext j; /-> j : Fin 8  ⊢ (drop e) (unitOf e k) j = 0 j -/ simp [drop, unitOf]
    have d1 (i : Fin 8) (k : Fin 3) : drop e (unitOf (e.succAbove i) k) = unitOf i k := by funext j; /-> j : Fin 8  ⊢ (drop e) (unitOf (e.succAbove i) k) j = unitOf i k j -/ simp [drop, unitOf, Pi.single_apply]
    have d (i : Fin 9) (k : Fin 3) (x : Config 9) : pd (unitOf i k) (prodT e hf v).1 x = (if e = i then pd (unit k) f (x e) else 0) * v.1 (drop e x) + f (x e) * pd (drop e (unitOf i k)) v.1 (drop e x) := by
      rw [prodT_apply, pd_mul (f := fun x : Config 9 => f (x e)) (g := fun x => v.1 (drop e x)) (hf.differentiableAt.comp _ (differentiableAt_apply e x)) (tv.differentiableAt.comp _ (drop e).differentiableAt),
        pd_particle _ _ _ hf.differentiableAt, pd_clm _ tv.differentiable]
    have k : kinetic (fun _ => 1) (prodT e hf v).1 (e.insertNth y z) = gradSq f y / 2 * v.1 z ^ 2 + f y ^ 2 * kinetic (fun _ => 1) v.1 z := by
      have z0 : pd 0 v.1 z = 0 := map_zero _
      rw [kinetic_eq, kinetic_eq, Fin.sum_univ_succAbove _ e]
      --> ⊢ gradSqOf e (↑((prodT e hf) v)) (e.insertNth y z) / (2 * 1) + ∑ i, gradSqOf (e.succAbove i) (↑((prodT e hf) v)) (e.insertNth y z) / (2 * 1) = gradSq f y / 2 * ↑v z ^ 2 + f y ^ 2 * ∑ i, gradSqOf i (↑v) z / (2 * 1)
      simp only [gradSqOf, gradSq, d, dz, d0, d1, z0, if_true, (Fin.ne_succAbove e _), if_false, Fin.insertNth_apply_same, zero_mul, mul_zero, zero_add, add_zero, mul_pow,
        ← mul_sum, ← sum_mul, ← sum_div]; /-> ⊢ (∑ i, pd (unit i) f y ^ 2) * ↑v z ^ 2 / (2 * 1) + (f y ^ 2 * ∑ i, ∑ i_1, pd (unitOf i i_1) (↑v) z ^ 2) / (2 * 1) = (∑ k, pd (unit k) f y ^ 2) / 2 * ↑v z ^ 2 + f y ^ 2 * ((∑ i, ∑ k, pd (unitOf i k) (↑v) z ^ 2) / (2 * 1)) -/ ring
    --> k : kinetic (fun x => 1) (↑((prodT e hf) v)) (e.insertNth y z) = gradSq f y / 2 * ↑v z ^ 2 + f y ^ 2 * kinetic (fun x => 1) (↑v) z
    have p : (molecule 9 0 nuclei).potential (e.insertNth y z) * (f y * v.1 z) ^ 2 ≤ ((molecule 8 0 nuclei).potential z + ε) * (f y * v.1 z) ^ 2 := by
      by_cases ne : f y * v.1 z = 0; /-> ne : f y * ↑v z = 0 -/ simp [ne]
      --> ne : ¬f y * ↑v z = 0
      refine mul_le_mul_of_nonneg_right ?_ (sq_nonneg _)
      --> ⊢ (molecule 9 0 nuclei).potential (e.insertNth y z) ≤ (molecule 8 0 nuclei).potential z + ε
      have a : ∑ j, 1 / ‖y - z j‖ ≤ ∑ _j : Fin 8, 1 / (8 / ε) := sum_le_sum fun j _ => one_div_le_one_div_of_le p8 (by
        --> j : Fin 8;  x✝ : j ∈ univ  ⊢ 8 / ε ≤ ‖y - z j‖
        linarith [far y (left_ne_zero_of_mul ne), hv z (right_ne_zero_of_mul ne), norm_le_pi_norm z j, norm_sub_norm_le y (z j)])
      rw [sum_const, card_fin, nsmul_eq_mul, one_div_div] at a
      --> a : ∑ j, 1 / ‖y - z j‖ ≤ ↑8 * (ε / 8)
      have b : 0 ≤ vn y := by simp only [vn, nuclei, List.map, List.sum_cons, List.sum_nil]; /-> ⊢ 0 ≤ 7 / ‖y - !₂[-0.536, -0.272, 0]‖ + (1 / ‖y - !₂[-0.794, 1.746, 0]‖ + (2 / ‖y - !₂[2.274, 8e-2, 0]‖ + 0)) -/ positivity
      simp only [molecule, coulomb_eq, Fin.sum_univ_succAbove _ e, Fin.insertNth_apply_same, Fin.insertNth_apply_succAbove, sum_add_distrib, sub_self, norm_zero, div_zero, norm_sub_rev (z _) y]
      --> ⊢ (0 + ∑ x, 1 / ‖y - z x‖ + (∑ x, 1 / ‖y - z x‖ + ∑ x, ∑ x_1, 1 / ‖z x - z x_1‖)) / 2 - (vn y + ∑ x, vn (z x)) + nuclearRepulsion nuclei ≤ (∑ x, ∑ x_1, 1 / ‖z x - z x_1‖) / 2 - ∑ x, vn (z x) + nuclearRepulsion nuclei + ε
      push_cast at a; /-> a : ∑ j, 1 / ‖y - z j‖ ≤ 8 * (ε / 8) -/ linarith
    simp only [D, k]; simp only [prodT_apply, dz, Fin.insertNth_apply_same]; /-> ⊢ gradSq f y / 2 * ↑v z ^ 2 + f y ^ 2 * kinetic (fun x => 1) (↑v) z + (molecule 9 0 nuclei).potential (e.insertNth y z) * (f y * ↑v z) ^ 2 - E * (f y * ↑v z) ^ 2 ≤ f y ^ 2 * (kinetic (fun x => 1) (↑v) z + (molecule 8 0 nuclei).potential z * ↑v z ^ 2 - E * ↑v z ^ 2) + … -/ linarith
  have mp := (volume_preserving_piFinSuccAbove (fun _ : Fin 9 => Space) e).symm
  --> mp : MeasurePreserving (⇑(MeasurableEquiv.piFinSuccAbove (fun x => Space) e).symm) volume volume
  have i1 : Integrable fun y => f y ^ 2 := by fun_prop
  have i2 : Integrable fun z => v.1 z ^ 2 := (tv.pow 2).integrable
  have i3 := ((Growth.integrable_gradSq hf.trial).div_const 2)
  --> i3 : Integrable (fun x => gradSq f x / 2) volume
  have j1 := i1.mul_prod (iD v).1; have j2 := (i3.fun_add (i1.const_mul ε)).mul_prod i2
  --> j1 : Integrable (fun z => f z.1 ^ 2 * D 8 (↑v) z.2) (volume.prod volume)
  --> j2 : Integrable (fun z => (gradSq f z.1 / 2 + ε * f z.1 ^ 2) * ↑v z.2 ^ 2) (volume.prod volume)
  rw [(iD _).2, (iD v).2, ← mp.integral_comp']
  --> ⊢ ∫ (x : Space × (Fin 8 → Space)), D 9 (↑((prodT e hf) v)) ((MeasurableEquiv.piFinSuccAbove (fun x => Space) e).symm x) ∂volume ≤ ((∫ (x : Config 8), D 8 (↑v) x) * ∫ (y : Space), f y ^ 2) + …
  refine (integral_mono (mp.integrable_comp_of_integrable (iD (prodT e hf v)).1) (j1.fun_add j2) fun p => pt p.1 p.2).trans_eq ?_
  --> ⊢ ∫ (x : Space × (Fin 8 → Space)), f x.1 ^ 2 * D 8 (↑v) x.2 + (gradSq f x.1 / 2 + ε * f x.1 ^ 2) * ↑v x.2 ^ 2 ∂volume = …
  rw [Measure.volume_eq_prod, integral_add j1 j2, integral_prod_mul (fun y => f y ^ 2) (D 8 v), integral_prod_mul (fun y => gradSq f y / 2 + ε * f y ^ 2) fun z => v.1 z ^ 2,
    integral_add i3 (i1.const_mul ε), integral_const_mul, integral_div]; /-> ⊢ (∫ (x : Space), f x ^ 2 ∂volume) * ∫ (y : Config 8), D 8 (↑v) y ∂volume + ((∫ (a : Space), gradSq f a) / 2 + ε * ∫ (a : Space), f a ^ 2) * ∫ (y : Config 8), ↑v y ^ 2 ∂volume = … -/ ring

theorem far_one {ε : ℝ} (hε : 0 < ε) (R : ℝ) : ∃ (f : Space → ℝ) (S : ℝ), Test f ∧ R ≤ S ∧ (∀ y ∈ tsupport f, R ≤ ‖y‖ ∧ ‖y‖ < S) ∧ form₁ (fun _ => -ε) f f < 0 := by
  let g : ContDiffBump (0 : Space) := ⟨1, 2, one_pos, one_lt_two⟩
  have tg : Test (g : Space → ℝ) := ⟨g.contDiff, g.hasCompactSupport⟩
  have n : 0 < ∫ y, g y ^ 2 := (tg.pow 2).continuous.integral_pos_of_hasCompactSupport_nonneg_nonzero (x := 0) (tg.pow 2).compact (fun _ => sq_nonneg _)
    (by rw [g.one_of_mem_closedBall (by simp [g])]; /-> ⊢ 1 ^ 2 ≠ 0 -/ simp)
  obtain ⟨t, ht, t0⟩ : ∃ t : ℝ, t ^ 2 * (∫ y, gradSq g y) / 2 < ε * (∫ y, g y ^ 2) ∧ t ≠ 0 :=
    ((((by fun_prop : Continuous fun t : ℝ => t ^ 2 * (∫ y, gradSq g y) / 2).tendsto' 0 0 (by simp)).eventually_lt_const (mul_pos hε n)).filter_mono
      (nhdsWithin_le_nhds (s := {0}ᶜ))).and self_mem_nhdsWithin |>.exists
  have th : Test fun y : Space => g (t • y) := ⟨g.contDiff.comp (by fun_prop), g.hasCompactSupport.comp_smul t0⟩
  have neg : (∫ y, gradSq (fun y : Space => g (t • y)) y) / 2 + -ε * ∫ y : Space, g (t • y) ^ 2 < 0 := by
    have (y : Space) : gradSq (fun y : Space => g (t • y)) y = t ^ 2 * gradSq g (t • y) := by
      simp only [gradSq, mul_sum]; refine sum_congr rfl fun k _ => ?_
      --> k : Fin 3;  x✝ : k ∈ univ
      --> ⊢ pd (unit k) (fun y => ↑g (t • y)) y ^ 2 = t ^ 2 * pd (unit k) (↑g) (t • y) ^ 2
      rw [← mul_pow]; congr 1; /-> ⊢ pd (unit k) (fun y => ↑g (t • y)) y = t * pd (unit k) (↑g) (t • y) -/ exact (pd_clm (t • ContinuousLinearMap.id ℝ Space) tg.differentiable _ _).trans (map_smul _ t _)
    simp only [this, integral_const_mul]
    --> ⊢ (t ^ 2 * ∫ (a : Space), gradSq (↑g) (t • a)) / 2 + -ε * ∫ (y : Space), ↑g (t • y) ^ 2 < 0
    rw [Measure.integral_comp_smul volume (gradSq g), Measure.integral_comp_smul volume fun y => g y ^ 2, smul_eq_mul, smul_eq_mul]
    --> ⊢ t ^ 2 * (|(t ^ Module.finrank ℝ Space)⁻¹| * ∫ (x : Space), gradSq (↑g) x) / 2 + -ε * (|(t ^ Module.finrank ℝ Space)⁻¹| * ∫ (x : Space), ↑g x ^ 2) < 0
    have p : 0 < |(t ^ Module.finrank ℝ Space)⁻¹| := by positivity
    linarith [mul_lt_mul_of_pos_left ht p]
  obtain ⟨h, th, neg⟩ : ∃ h : Space → ℝ, Test h ∧ (∫ y, gradSq h y) / 2 + -ε * ∫ y, h y ^ 2 < 0 := ⟨_, th, neg⟩
  obtain ⟨b, b0, hb⟩ := th.compact.exists_pos_le_norm
  --> b : ℝ;  b0 : 0 < b;  hb : ∀ (x : Space), b ≤ ‖x‖ → h x = 0
  obtain ⟨c, hc⟩ := NormedSpace.exists_lt_norm ℝ Space (R + b)
  --> c : Space;  hc : R + b < ‖c‖
  have tf : Test fun y => h (y - c) := ⟨th.smooth.comp (by fun_prop), th.compact.comp_homeomorph (Homeomorph.subRight c)⟩
  refine ⟨_, ‖c‖ + b + 1, tf, by linarith, fun y hy => ?_, ?_⟩
  --> y : Space;  hy : y ∈ tsupport fun y => h (y - c)  ⊢ R ≤ ‖y‖ ∧ ‖y‖ < ‖c‖ + b + 1
  · have : ‖y - c‖ ≤ b := closure_minimal (t := {y | ‖y - c‖ ≤ b}) (fun y hy => (not_le.1 (mt (hb _) hy)).le) (isClosed_le (by fun_prop) continuous_const) hy
    have := abs_le.1 ((abs_norm_sub_norm_le y c).trans this)
    --> this : -b ≤ ‖y‖ - ‖c‖ ∧ ‖y‖ - ‖c‖ ≤ b
    constructor <;> linarith
  --> ⊢ (form₁ (fun x => -ε) (fun y => h (y - c)) fun y => h (y - c)) < 0
  · rw [form₁_self (.const _) tf.trial, integral_const_mul, integral_sub_right_eq_self fun y => h y ^ 2]
    --> ⊢ (∫ (x : Space), gradSq (fun y => h (y - c)) x) / 2 + -ε * ∫ (x : Space), h x ^ 2 ∂volume < 0
    rw [← integral_sub_right_eq_self (gradSq h) c] at neg
    --> neg : (∫ (x : Space), gradSq h (x - c) ∂volume) / 2 + -ε * ∫ (y : Space), h y ^ 2 < 0
    simpa only [gradSq, pd_translate] using neg

def Far (R : ℝ) (f : Space → ℝ) : Prop := Test f ∧ ∀ y, f y ≠ 0 → R ≤ ‖y‖
theorem Far.sub (R) : IsSubspace (Far R) := ⟨⟨Test.zero, by simp⟩, fun t f g a b => ⟨(a.1.pi_smul t).pi_add b.1, fun y h => by
  --> ⊢ R ≤ ‖y‖
  by_cases e : f y = 0; exact b.2 y (by simpa [e] using h); /-> e : ¬f y = 0 -/ exact a.2 y e⟩⟩
theorem far_many {ε : ℝ} (hε : 0 < ε) (R : ℝ) (n : ℕ) : ¬IndexLE (Far R) (fun f => form₁ (fun _ => -ε) f f) n := by
  choose f S tf le sup neg using far_one hε
  --> f : ℝ → Space → ℝ;  S : ℝ → ℝ;  tf : ∀ (R : ℝ), Test (f R);  le : ∀ (R : ℝ), R ≤ S R
  --> sup : ∀ (R : ℝ), ∀ y ∈ tsupport (f R), R ≤ ‖y‖ ∧ ‖y‖ < S R
  --> neg : ∀ (R : ℝ), form₁ (fun x => -ε) (f R) (f R) < 0
  let r (k : ℕ) := S^[k] R
  have rs (k : ℕ) : r (k + 1) = S (r k) := Function.iterate_succ_apply' ..
  have mono : Monotone r := monotone_nat_of_le_succ fun k => rs k ▸ le _
  intro h
  --> h : IndexLE (Far R) (fun f => form₁ (fun x => -ε) f f) n  ⊢ False
  refine (Nat.lt_succ_self n).not_ge (((isL2Form_form₁ (.const (-ε))).toIsForm.mono (Far.sub R) fun f h => h.1.trial).le_index h (u := fun k => f (r k))
    (fun k _ => ⟨tf _, fun y hy => (mono k.zero_le).trans (sup _ y (subset_closure hy)).1⟩) (fun k _ => neg_pos.2 (neg (r k))) fun x => ?_)
  --> x : ℕ → ℝ
  refine (sum_eq_zero fun i _ => sum_eq_zero fun j _ => ?_).ge
  --> i : ℕ;  x✝¹ : i ∈ range n.succ;  j : ℕ;  x✝ : j ∈ range n.succ
  --> ⊢ x i * (fun i j => -form₁ (fun x => -ε) (f (r i)) (f (r j)) - if i = j then -form₁ (fun x => -ε) (f (r i)) (f (r i)) else 0) i j * x j = 0
  by_cases e : i = j; /-> e : i = j -/ simp [e]
  --> e : ¬i = j
  suffices form₁ (fun _ => -ε) (f (r i)) (f (r j)) = 0 by simp [this, e]
  --> ⊢ form₁ (fun x => -ε) (f (r i)) (f (r j)) = 0
  refine integral_eq_zero_of_ae (.of_forall fun y => ?_)
  --> y : Space
  --> ⊢ (fun x => ∑ k, pd (unit k) (f (r i)) x * pd (unit k) (f (r j)) x / 2 + (fun x => -ε) x * (f (r i) x * f (r j) x)) y = 0 y
  have c : y ∉ tsupport (f (r i)) ∨ y ∉ tsupport (f (r j)) := not_and_or.1 fun h => by
    --> h : y ∈ tsupport (f (r i)) ∧ y ∈ tsupport (f (r j))  ⊢ False
    have a := sup _ y h.1; have b := sup _ y h.2; rw [← rs] at a b
    --> a : r i ≤ ‖y‖ ∧ ‖y‖ < r (i + 1);  b : r j ≤ ‖y‖ ∧ ‖y‖ < r (j + 1)
    rcases Nat.lt_or_gt_of_ne e with e | e <;> linarith [mono (Nat.add_one_le_of_lt e)]
  rcases c with h | h <;> simp [pd_out h, image_eq_zero_of_notMem_tsupport h]

theorem allowed {v : TS 9} (h : v ∈ WW (rep 9) 5) (z : Ra (rep 9) 5 v = 0) : states.Allowed v.1 := by
  refine ⟨mem_WW.1 h, fun j hj x => ?_⟩
  --> j : Fin 9;  hj : 5 ≤ ↑j;  x : Fin 9 → Space  ⊢ ↑v x = ∑ i with ↑i < 5, ↑v (x ∘ ⇑(swap i j))
  have : As (rep 9) (Us 9 5) j v = 0 := by
    by_cases e : 5 = j; /-> e : 5 = j -/ exact e ▸ z
    --> e : ¬5 = j
    have := As_conj (ρ := rep 9) (A := Us 9 5) (a := 5) (b := j) (by decide) (by simpa [Us]) 5 v
    --> this : ((rep 9) (swap 5 j)) ((As (rep 9) (Us 9 5) 5) v) = (As (rep 9) (Us 9 5) ((swap 5 j) 5)) (((rep 9) (swap 5 j)) v)
    rw [Equiv.swap_apply_left, h.2 5 (by decide) j (by simpa [Ds]) e, map_neg, show As (rep 9) (Us 9 5) 5 v = 0 from z, map_zero] at this
    --> this : 0 = -(As (rep 9) (Us 9 5) j) v
    exact zero_eq_neg.1 this
  rw [As_apply, sub_eq_zero] at this
  --> this : v = ∑ i ∈ Us 9 5, ((rep 9) (swap i j)) v
  simpa only [Submodule.coe_sum, Finset.sum_apply, rep_apply, Us] using congrArg (·.1 x) this

theorem attach (e : Fin 9) (T : Module.End ℝ (TS 9)) {c E : ℝ} (hc : 0 < c) (hE : E ≤ states.level 99) (v : TS 8)
    (h : ∀ f (hf : Test f), states.Allowed (T (prodT e hf v)).1 ∧ ((∀ i, i ≠ e → qE 9 E (prodT e hf v) (rep 9 (swap i e) (prodT e hf v)) = 0) →
      qE 9 E (T (prodT e hf v)) (T (prodT e hf v)) = c * qE 9 E (prodT e hf v) (prodT e hf v))) : 0 ≤ qE 8 E v v := by
  classical
  by_contra! neg
  --> neg : ((qE 8 E) v) v < 0  ⊢ False
  have n : 0 < ∫ z, v.1 z ^ 2 := by
    obtain ⟨z, hz⟩ : ∃ z, v.1 z ≠ 0 := by
      by_contra! z; rw [show v = 0 from Subtype.ext (funext z)] at neg; /-> neg : ((qE 8 E) 0) 0 < 0;  z : ∀ (z : Config 8), ↑v z = 0  ⊢ False -/ simp at neg
    exact Energy.norm_pos (TS.test v) hz
  obtain ⟨ε, hε, eq⟩ : ∃ ε > 0, qE 8 E v v = -2 * ε * ∫ z, v.1 z ^ 2 := ⟨-qE 8 E v v / (2 * ∫ z, v.1 z ^ 2), div_pos (by linarith) (by linarith), by field_simp⟩
  obtain ⟨R, -, hR⟩ := (TS.test v).compact.exists_pos_le_norm
  --> R : ℝ;  hR : ∀ (x : Config 8), R ≤ ‖x‖ → ↑v x = 0
  have key {f} (hf : Far (R + 8 / ε) f) : states.energy (T (prodT e hf.1 v)) - E * ∫ x, (T (prodT e hf.1 v)).1 x ^ 2 ≤ c * (∫ z, v.1 z ^ 2) * form₁ (fun _ => -ε) f f := by
    obtain ⟨a, b⟩ := prodT_energy e hf.1 v (E := E) hε (fun z hz => (not_le.1 (mt (hR z) hz)).le) hf.2
    --> a : ∀ (i : Fin 9), i ≠ e → ((qE 9 E) ((prodT e ⋯) v)) (((rep 9) (swap i e)) ((prodT e ⋯) v)) = 0
    --> b : ((qE 9 E) ((prodT e ⋯) v)) ((prodT e ⋯) v) ≤ (((qE 8 E) v) v * ∫ (y : Space), f y ^ 2) + (∫ (z : Config 8), ↑v z ^ 2) * ((∫ (y : Space), gradSq f y) / 2 + ε * ∫ (y : Space), f y ^ 2)
    refine (qE_self 5 _).ge.trans ?_
    --> ⊢ ((qE 9 E) (T ((prodT e ⋯) v))) (T ((prodT e ⋯) v)) ≤ …
    rw [(h f hf.1).2 a, mul_assoc, form₁_self (.const _) hf.1.trial, integral_const_mul]
    --> ⊢ c * ((qE 9 E) ((prodT e ⋯) v)) ((prodT e ⋯) v) ≤ c * ((∫ (z : Config 8), ↑v z ^ 2) * ((∫ (x : Space), gradSq f x) / 2 + -ε * ∫ (a : Space), f a ^ 2))
    rw [eq] at b; /-> b : … ≤ ((-2 * ε * ∫ (z : Config 8), ↑v z ^ 2) * ∫ (y : Space), f y ^ 2) + … -/ exact mul_le_mul_of_nonneg_left (by linarith) hc.le
  --> key : ∀ {f : Space → ℝ} (hf : Far (R + 8 / ε) f), states.energy ↑(T ((prodT e ⋯) v)) - E * ∫ (x : Config 9), ↑(T ((prodT e ⋯) v)) x ^ 2 ≤ (c * ∫ (z : Config 8), ↑v z ^ 2) * form₁ (fun x => -ε) f f
  have reg : Regular states := by
    obtain ⟨f, S, tf, -, sup, ng⟩ := far_one hε (R + 8 / ε)
    --> f : Space → ℝ;  S : ℝ;  tf : Test f;  sup : ∀ y ∈ tsupport f, R + 8 / ε ≤ ‖y‖ ∧ ‖y‖ < S
    --> ng : form₁ (fun x => -ε) f f < 0
    have k := (key ⟨tf, fun y hy => (sup y (subset_closure hy)).1⟩).trans_lt (mul_neg_of_pos_of_neg (mul_pos hc n) ng)
    --> k : states.energy ↑(T ((prodT e ⋯) v)) - E * ∫ (x : Config 9), ↑(T ((prodT e ⋯) v)) x ^ 2 < 0
    obtain ⟨x, hx⟩ : ∃ x, (T (prodT e tf v)).1 x ≠ 0 := by
      by_contra! z
      --> z : ∀ (x : Config 9), ↑(T ((prodT e tf) v)) x = 0  ⊢ False
      have k := (qE_self 5 _).trans_lt k
      --> k : ((qE 9 E) (T ((prodT e ⋯) v))) (T ((prodT e ⋯) v)) < 0
      rw [show T (prodT e tf v) = 0 from Subtype.ext (funext z)] at k; /-> k : ((qE 9 E) 0) 0 < 0 -/ simp at k
    refine (regular_molecule 9 5 nuclei).restrict ((TS.test _).admits (h f tf).1) (Energy.norm_pos (TS.test _) hx) fun t f g _ _ a b j hj x => ?_
    --> tf : Test f✝;  sup : ∀ y ∈ tsupport f✝, R + 8 / ε ≤ ‖y‖ ∧ ‖y‖ < S;  ng : form₁ (fun x => -ε) f✝ f✝ < 0
    --> hx : ↑(T ((prodT e tf) v)) x✝² ≠ 0;  t : ℝ;  f g : Config 9 → ℝ;  x✝ : Test g;  a : PureSpin 5 f
    --> b : PureSpin 5 g;  j : Fin 9;  hj : 5 ≤ ↑j;  x : Fin 9 → Space
    --> ⊢ (fun x => t * f x + g x) x = ∑ i with ↑i < 5, (fun x => t * f x + g x) (x ∘ ⇑(swap i j))
    simp only [sum_add_distrib, ← mul_sum]; /-> ⊢ t * f x + g x = t * ∑ i with ↑i < 5, f (x ∘ ⇑(swap i j)) + ∑ x_1 with ↑x_1 < 5, g (x ∘ ⇑(swap x_1 j)) -/ rw [← a j hj, ← b j hj]
  obtain ⟨ℓ, hℓ⟩ := indexLE_energy (reg.fewBelow hE)
  --> ℓ : (Config 9 → ℝ) →ₗ[ℝ] Fin 99 → ℝ
  --> hℓ : ∀ (f : Config 9 → ℝ), (fun ψ => Test ψ ∧ states.Allowed ψ) f → ℓ f = 0 → 0 ≤ (fun ψ => states.energy ψ - E * ∫ (x : Config 9), ψ x ^ 2) f
  refine far_many hε (R + 8 / ε) 99 (IndexLE.of_conditions (Far.sub _) univ (fun (k : Fin 99) f => if hf : Test f then ℓ (T (prodT e hf v)).1 k else 0)
    (fun k _ t f g a b => ?_) (by simp) fun f hf z => ?_)
  --> k : Fin 99;  x✝ : k ∈ univ;  t : ℝ;  f g : Space → ℝ;  a : Far (R + 8 / ε) f;  b : Far (R + 8 / ε) g
  --> ⊢ (fun f => if hf : Test f then ℓ (↑(T ((prodT e hf) v))) k else 0) (t • f + g) = t * (fun f => if hf : Test f then ℓ (↑(T ((prodT e hf) v))) k else 0) f + (fun f => if hf : Test f then ℓ (↑(T ((prodT e hf) v))) k else 0) g
  · have : prodT e ((Far.sub _).closed t f g a b).1 v = t • prodT e a.1 v + prodT e b.1 v := by
      ext x; simp only [Submodule.coe_add, Submodule.coe_smul, prodT_apply, Pi.add_apply, Pi.smul_apply, smul_eq_mul]; /-> x : Config 9  ⊢ (t * f (x e) + g (x e)) * ↑v ((drop e) x) = t * (f (x e) * ↑v ((drop e) x)) + g (x e) * ↑v ((drop e) x) -/ ring
    --> this : (prodT e ⋯) v = t • (prodT e ⋯) v + (prodT e ⋯) v
    simp only [dif_pos a.1, dif_pos b.1, dif_pos ((Far.sub _).closed t f g a b).1, this]; /-> ⊢ ℓ (↑(T (t • (prodT e ⋯) v + (prodT e ⋯) v))) k = t * ℓ (↑(T ((prodT e ⋯) v))) k + ℓ (↑(T ((prodT e ⋯) v))) k -/ simp
  --> f : Space → ℝ;  hf : Far (R + 8 / ε) f
  --> z : ∀ a ∈ univ, (if hf : Test f then ℓ (↑(T ((prodT e hf) v))) a else 0) = 0
  --> ⊢ 0 ≤ form₁ (fun x => -ε) f f
  · refine nonneg_of_mul_nonneg_right ((hℓ _ ⟨TS.test _, (h f hf.1).1⟩ (funext fun k => ?_)).trans (key hf)) (mul_pos hc n)
    --> k : Fin 99  ⊢ ℓ (↑(T ((prodT e ⋯) v))) k = 0 k
    simpa [hf.1] using z k (mem_univ _)

theorem as_energy {F : TS 9} {A e E} (h : F ∈ Alt (rep 9) A) (he : e ∉ A) (o : ∀ i, i ≠ e → qE 9 E F (rep 9 (swap i e) F) = 0) :
    qE 9 E (As (rep 9) A e F) (As (rep 9) A e F) = #(insert e A) * qE 9 E F F := by
  rw [(qE_inv 9 E).as (As_alt h he) le_rfl he, As_apply, map_sub, map_sum, sum_eq_zero fun i hi => o i (by grind), sub_zero]

theorem singlet {E} (hE : E ≤ states.level 99) (v) (h : v ∈ WW (rep 8) 4) (z : Ra (rep 8) 4 v = 0) : 0 ≤ qE 8 E v v := by
  refine attach 0 (As (rep 9) {1, 2, 3, 4} 0) (c := #(insert 0 {1, 2, 3, 4} : Finset (Fin 9))) (Nat.cast_pos.2 (by decide)) hE v fun f hf => ?_
  --> f : Space → ℝ;  hf : Test f
  --> ⊢ states.Allowed ↑((As (rep 9) {1, 2, 3, 4} 0) ((prodT 0 hf) v)) ∧ ((∀ (i : Fin 9), i ≠ 0 → ((qE 9 E) ((prodT 0 hf) v)) (((rep 9) (swap i 0)) ((prodT 0 hf) v)) = 0) → ((qE 9 E) ((As (rep 9) {1, 2, 3, 4} 0) ((prodT 0 hf) v))) ((As (rep 9) {1, 2, 3, 4} 0) ((prodT 0 hf) v)) = ↑(#{0, 1, 2, 3, 4}) * ((qE 9 E) ((prodT 0 hf) v)) ((prodT 0 hf) v))
  have a : prodT 0 hf v ∈ Alt (rep 9) {1, 2, 3, 4} := prodT_alt 0 hf h.1 (by decide)
  have b : prodT 0 hf v ∈ Alt (rep 9) (Ds 9 5) := prodT_alt 0 hf h.2 (by decide)
  have c : As (rep 9) {1, 2, 3, 4} 5 (prodT 0 hf v) = 0 := prodT_as 0 hf z (by decide)
  generalize prodT 0 hf v = F at *
  --> F : ↥(TS 9);  a : F ∈ Alt (rep 9) {1, 2, 3, 4};  b : F ∈ Alt (rep 9) (Ds 9 5)
  --> c : (As (rep 9) {1, 2, 3, 4} 5) F = 0
  --> ⊢ states.Allowed ↑((As (rep 9) {1, 2, 3, 4} 0) F) ∧ ((∀ (i : Fin 9), i ≠ 0 → ((qE 9 E) F) (((rep 9) (swap i 0)) F) = 0) → ((qE 9 E) ((As (rep 9) {1, 2, 3, 4} 0) F)) ((As (rep 9) {1, 2, 3, 4} 0) F) = ↑(#{0, 1, 2, 3, 4}) * ((qE 9 E) F) F)
  have m : As (rep 9) {1, 2, 3, 4} 0 F ∈ WW (rep 9) 5 := ⟨Alt_mono (As_alt a (by decide)) (by decide), As_keep b (by decide)⟩
  refine ⟨allowed m (TS.zero fun E => ?_), as_energy a (by decide)⟩
  --> hE : E✝ ≤ states.level 99
  --> ⊢ ((qE 9 E) ((Ra (rep 9) 5) ((As (rep 9) {1, 2, 3, 4} 0) F))) ((Ra (rep 9) 5) ((As (rep 9) {1, 2, 3, 4} 0) F)) = 0
  have r := Ra_mem 5 m
  --> r : (Ra (rep 9) 5) ((As (rep 9) {1, 2, 3, 4} 0) F) ∈ WW (rep 9) (↑5 + 1)
  have k := (qE_inv 9 E).as r.1 (A := {1, 2, 3, 4}) (j := 5) (by decide) (by decide) F
  --> k : ((qE 9 E) ((As (rep 9) {1, 2, 3, 4} 5) F)) ((Ra (rep 9) 5) ((As (rep 9) {1, 2, 3, 4} 0) F)) = ↑(#{5, 1, 2, 3, 4}) * ((qE 9 E) F) ((Ra (rep 9) 5) ((As (rep 9) {1, 2, 3, 4} 0) F))
  rw [c, map_zero, LinearMap.zero_apply, zero_eq_mul, or_iff_right (Nat.cast_ne_zero.2 (by decide))] at k
  --> k : ((qE 9 E) F) ((Ra (rep 9) 5) ((As (rep 9) {1, 2, 3, 4} 0) F)) = 0
  rw [(qE_inv 9 E).ra 5 r, (qE_inv 9 E).as r.1 (by decide) (by decide), k]; /-> ⊢ ↑(#(Us 9 (↑5 + 1))) * (↑(#{0, 1, 2, 3, 4}) * 0) = 0 -/ simp

theorem triplet {E} (hE : E ≤ states.level 99) (v) (h : v ∈ WW (rep 8) 5) (z : Ra (rep 8) 5 v = 0) : 0 ≤ qE 8 E v v := by
  refine attach 8 (((3:ℝ) • 1 - Lo (rep 9) 5 * Ra (rep 9) 5) * As (rep 9) {5, 6, 7} 8) (c := 24) (by norm_num) hE v fun f hf => ?_
  --> f : Space → ℝ;  hf : Test f  ⊢ (long)
  have a : prodT 8 hf v ∈ Alt (rep 9) (Us 9 5) := prodT_alt 8 hf h.1 (by decide)
  have b : prodT 8 hf v ∈ Alt (rep 9) {5, 6, 7} := prodT_alt 8 hf h.2 (by decide)
  have c : As (rep 9) (Us 9 5) 5 (prodT 8 hf v) = 0 := prodT_as 8 hf z (by decide)
  generalize prodT 8 hf v = F at *
  --> F : ↥(TS 9);  a : F ∈ Alt (rep 9) (Us 9 5);  b : F ∈ Alt (rep 9) {5, 6, 7}
  --> c : (As (rep 9) (Us 9 5) 5) F = 0
  --> ⊢ states.Allowed ↑(((3 • 1 - Lo (rep 9) 5 * Ra (rep 9) 5) * As (rep 9) {5, 6, 7} 8) F) ∧ ((∀ (i : Fin 9), i ≠ 8 → ((qE 9 E) F) (((rep 9) (swap i 8)) F) = 0) → ((qE 9 E) (((3 • 1 - Lo (rep 9) 5 * Ra (rep 9) 5) * As (rep 9) {5, 6, 7} 8) F)) (((3 • 1 - Lo (rep 9) 5 * Ra (rep 9) 5) * As (rep 9) {5, 6, 7} 8) F) = 24 * ((qE 9 E) F) F)
  simp only [Module.End.mul_apply, LinearMap.sub_apply, LinearMap.smul_apply, Module.End.one_apply]
  --> ⊢ states.Allowed ↑(3 • (As (rep 9) {5, 6, 7} 8) F - (Lo (rep 9) 5) ((Ra (rep 9) 5) ((As (rep 9) {5, 6, 7} 8) F))) ∧ (… → ((qE 9 E) (3 • (As (rep 9) {5, 6, 7} 8) F - (Lo (rep 9) 5) ((Ra (rep 9) 5) ((As (rep 9) {5, 6, 7} 8) F)))) (3 • (As (rep 9) {5, 6, 7} 8) F - (Lo (rep 9) 5) ((Ra (rep 9) 5) ((As (rep 9) {5, 6, 7} 8) F))) = 24 * ((qE 9 E) F) F)
  have m : As (rep 9) {5, 6, 7} 8 F ∈ WW (rep 9) 5 := ⟨As_keep a (by decide), Alt_mono (As_alt b (by decide)) (by decide)⟩
  have cj (i j k l : Fin 9) (h : i ∉ Us 9 5 ∧ j ∉ Us 9 5 ∧ swap i j l = k) (G : TS 9) :
      As (rep 9) (Us 9 5) k (rep 9 (swap i j) G) = rep 9 (swap i j) (As (rep 9) (Us 9 5) l G) := by rw [As_conj h.1 h.2.1, h.2.2]
  have c6 : As (rep 9) (Us 9 5) 6 F = 0 := by
    have := cj 5 6 6 5 (by decide) F
    --> this : (As (rep 9) (Us 9 5) 6) (((rep 9) (swap 5 6)) F) = ((rep 9) (swap 5 6)) ((As (rep 9) (Us 9 5) 5) F)
    rwa [c, map_zero, b 5 (by decide) 6 (by decide) (by decide), map_neg, neg_eq_zero] at this
  have e : Ra (rep 9) 5 (As (rep 9) {5, 6, 7} 8 F) = -As (rep 9) (Us 9 5) 5 (rep 9 (swap 5 8) F) := by
    change As (rep 9) (Us 9 5) 5 _ = _
    --> ⊢ (As (rep 9) (Us 9 5) 5) ((As (rep 9) {5, 6, 7} 8) F) = -(As (rep 9) (Us 9 5) 5) (((rep 9) (swap 5 8)) F)
    rw [As_apply _ {5, 6, 7}, sum_insert (by decide), sum_pair (by decide), map_sub, map_add, map_add, cj 6 8 5 5 (by decide), cj 7 8 5 5 (by decide), c]; /-> ⊢ 0 - (… + (((rep 9) (swap 6 8)) 0 + ((rep 9) (swap 7 8)) 0)) = -(As (rep 9) (Us 9 5) 5) (((rep 9) (swap 5 8)) F) -/ simp
  have qt := as_energy (E := E) (e := 8) b (by decide)
  --> qt : (∀ (i : Fin 9), i ≠ 8 → ((qE 9 E) F) (((rep 9) (swap i 8)) F) = 0) → ((qE 9 E) ((As (rep 9) {5, 6, 7} 8) F)) ((As (rep 9) {5, 6, 7} 8) F) = ↑(#{8, 5, 6, 7}) * ((qE 9 E) F) F
  generalize As (rep 9) {5, 6, 7} 8 F = t at *
  --> t : ↥(TS 9);  m : t ∈ WW (rep 9) 5
  --> e : (Ra (rep 9) 5) t = -(As (rep 9) (Us 9 5) 5) (((rep 9) (swap 5 8)) F)
  --> qt : … → ((qE 9 E) t) t = ↑(#{8, 5, 6, 7}) * ((qE 9 E) F) F
  --> ⊢ states.Allowed ↑(3 • t - (Lo (rep 9) 5) ((Ra (rep 9) 5) t)) ∧ (… → ((qE 9 E) (3 • t - (Lo (rep 9) 5) ((Ra (rep 9) 5) t))) (3 • t - (Lo (rep 9) 5) ((Ra (rep 9) 5) t)) = 24 * ((qE 9 E) F) F)
  have r : Ra (rep 9) 5 t ∈ WW (rep 9) 6 := Ra_mem 5 m
  have z : Ra (rep 9) 6 (Ra (rep 9) 5 t) = 0 := TS.zero fun E => by
    --> hE : E✝ ≤ states.level 99
    --> qt : (∀ (i : Fin 9), i ≠ 8 → ((qE 9 E✝) F) (((rep 9) (swap i 8)) F) = 0) → ((qE 9 E✝) t) t = ↑(#{8, 5, 6, 7}) * ((qE 9 E✝) F) F
    --> ⊢ ((qE 9 E) ((Ra (rep 9) 6) ((Ra (rep 9) 5) t))) ((Ra (rep 9) 6) ((Ra (rep 9) 5) t)) = 0
    have s := Ra_mem 6 r
    --> s : (Ra (rep 9) 6) ((Ra (rep 9) 5) t) ∈ WW (rep 9) (↑6 + 1)
    rw [(qE_inv 9 E).ra 6 s]; generalize Ra (rep 9) 6 _ = y at s
    --> y : ↥(TS 9);  s : y ∈ WW (rep 9) (↑6 + 1)
    --> ⊢ ↑(#(Us 9 (↑6 + 1))) * ((qE 9 E) ((Ra (rep 9) 5) t)) y = 0
    have k := (qE_inv 9 E).as s.1 (A := Us 9 5) (j := 6) (by decide) (by decide) (rep 9 (swap 5 8) F)
    --> k : ((qE 9 E) ((As (rep 9) (Us 9 5) 6) (((rep 9) (swap 5 8)) F))) y = ↑(#(insert 6 (Us 9 5))) * ((qE 9 E) (((rep 9) (swap 5 8)) F)) y
    rw [cj 5 8 6 6 (by decide), c6, map_zero, map_zero, LinearMap.zero_apply, zero_eq_mul, or_iff_right (Nat.cast_ne_zero.2 (by decide))] at k
    --> k : ((qE 9 E) (((rep 9) (swap 5 8)) F)) y = 0
    rw [e, map_neg, LinearMap.neg_apply, (qE_inv 9 E).as s.1 (by decide) (by decide), k]; /-> ⊢ ↑(#(Us 9 (↑6 + 1))) * -(↑(#(insert 5 (Us 9 5))) * 0) = 0 -/ simp
  have x := LR 6 r; have y := RL 5 r
  --> x : (Lo (rep 9) 6) ((Ra (rep 9) 6) ((Ra (rep 9) 5) t)) = ↑(#(Ds 9 ↑6)) • (Ra (rep 9) 5) t - XX (rep 9) (↑6) ((Ra (rep 9) 5) t)
  --> y : (Ra (rep 9) 5) ((Lo (rep 9) 5) ((Ra (rep 9) 5) t)) = ↑(#(Us 9 (↑5 + 1))) • (Ra (rep 9) 5) t - XX (rep 9) (↑5 + 1) ((Ra (rep 9) 5) t)
  rw [z, map_zero, show #(Ds 9 (6 : Fin 9)) = 3 by decide, eq_comm, sub_eq_zero] at x
  --> x : ↑3 • (Ra (rep 9) 5) t = XX (rep 9) (↑6) ((Ra (rep 9) 5) t)
  rw [show ((5 : Fin 9) : ℕ) + 1 = (6 : Fin 9) by decide, ← x, show #(Us 9 (6 : Fin 9)) = 6 by decide] at y
  --> y : (Ra (rep 9) 5) ((Lo (rep 9) 5) ((Ra (rep 9) 5) t)) = ↑6 • (Ra (rep 9) 5) t - ↑3 • (Ra (rep 9) 5) t
  have mΨ := sub_mem ((WW (rep 9) 5).smul_mem (3:ℝ) m) (Lo_mem 5 r)
  --> mΨ : 3 • t - (Lo (rep 9) 5) ((Ra (rep 9) 5) t) ∈ WW (rep 9) 5
  have zΨ : Ra (rep 9) 5 ((3:ℝ) • t - Lo (rep 9) 5 (Ra (rep 9) 5 t)) = 0 := by rw [map_sub, map_smul, y]; push_cast; /-> ⊢ 3 • (Ra (rep 9) 5) t - (6 • (Ra (rep 9) 5) t - 3 • (Ra (rep 9) 5) t) = 0 -/ module
  refine ⟨allowed mΨ zΨ, fun o => ?_⟩
  --> o : ∀ (i : Fin 9), i ≠ 8 → ((qE 9 E) F) (((rep 9) (swap i 8)) F) = 0
  --> ⊢ ((qE 9 E) (3 • t - (Lo (rep 9) 5) ((Ra (rep 9) 5) t))) (3 • t - (Lo (rep 9) 5) ((Ra (rep 9) 5) t)) = 24 * ((qE 9 E) F) F
  have I := qE_inv 9 E
  --> I : Inv (rep 9) (qE 9 E)
  have qw : qE 9 E (Ra (rep 9) 5 t) (Ra (rep 9) 5 t) = (6 : ℕ) * qE 9 E F F := by
    rw [e, map_neg, map_neg, LinearMap.neg_apply, neg_neg, cj 5 8 5 8 (by decide), I.inv, as_energy a (by decide) o, show #(insert 8 (Us 9 5)) = 6 by decide]
  have k := I.ra 5 r ((3:ℝ) • t - Lo (rep 9) 5 (Ra (rep 9) 5 t))
  --> k : ((qE 9 E) ((Ra (rep 9) 5) (3 • t - (Lo (rep 9) 5) ((Ra (rep 9) 5) t)))) ((Ra (rep 9) 5) t) = ↑(#(Us 9 (↑5 + 1))) * ((qE 9 E) (3 • t - (Lo (rep 9) 5) ((Ra (rep 9) 5) t))) ((Ra (rep 9) 5) t)
  rw [zΨ, map_zero, LinearMap.zero_apply, zero_eq_mul, or_iff_right (Nat.cast_ne_zero.2 (by decide)), I.symm] at k
  --> k : ((qE 9 E) ((Ra (rep 9) 5) t)) (3 • t - (Lo (rep 9) 5) ((Ra (rep 9) 5) t)) = 0
  rw [I.ra 5 r, show #(Us 9 ((5 : Fin 9) + 1)) = 6 by decide, I.symm] at qw
  --> qw : ↑6 * ((qE 9 E) ((Ra (rep 9) 5) t)) t = ↑6 * ((qE 9 E) F) F
  rw [map_sub (qE 9 E), LinearMap.sub_apply, I.lo 5 mΨ, k, map_smul, LinearMap.smul_apply, map_sub, map_smul, I.symm t (Lo _ _ _), I.lo 5 m, qt o,
    show #(Ds 9 (5 : Fin 9)) = 4 by decide, show #(insert 8 {5, 6, 7} : Finset (Fin 9)) = 4 by decide]
  --> ⊢ 3 • (3 • (↑4 * ((qE 9 E) F) F) - ↑4 * ((qE 9 E) ((Ra (rep 9) 5) t)) t) - ↑4 * 0 = 24 * ((qE 9 E) F) F
  simp only [smul_eq_mul]; push_cast at qw ⊢; /-> qw : 6 * ((qE 9 E) ((Ra (rep 9) 5) t)) t = 6 * ((qE 9 E) F) F  ⊢ 3 * (3 * (4 * ((qE 9 E) F) F) - 4 * ((qE 9 E) ((Ra (rep 9) 5) t)) t) - 4 * 0 = 24 * ((qE 9 E) F) F -/ linarith

/-- The threshold lies above the doublet levels, unless the cation has spin at least 2. -/
theorem hvz {E : ℝ} (hE : E ≤ states.level 99) (hi : ∀ up, 6 ≤ up → up ≤ 8 → AtLeast (molecule 8 up nuclei) E) :
    E ≤ (molecule 8 4 nuclei).groundEnergy := by
  have high (u : ℕ) (a : 6 ≤ u) (b : u ≤ 8) (v) (h : v ∈ WW (rep 8) u) : 0 ≤ qE 8 E v v := by
    rw [qE_self u, sub_nonneg]; /-> ⊢ E * ∫ (x : Config 8), ↑v x ^ 2 ≤ (molecule 8 u nuclei).energy ↑v -/ exact hi u a b _ (TS.test v) (mem_WW.1 h)
  have I := qE_inv 8 E
  --> I : Inv (rep 8) (qE 8 E)
  have f8 : Fine (rep 8) (qE 8 E) 8 := by
    have e : Ds 8 8 = ∅ := by decide
    simp only [Fine, XX, e, sum_empty, card_empty, Nat.cast_zero, sub_zero]
    --> ⊢ (∀ (t : ℝ), 0 < t → ∀ v ∈ WW (rep 8) 8, ∃ w ∈ WW (rep 8) 8, t • w = v) ∧ ∀ v ∈ WW (rep 8) 8, 0 ≤ ((qE 8 E) v) v ∧ ((qE 8 E) 0) v ≤ 0 * ((qE 8 E) v) v
    exact ⟨fun t ht v hv => ⟨t⁻¹ • v, Submodule.smul_mem _ _ hv, smul_inv_smul₀ ht.ne' v⟩, fun v hv => ⟨high 8 (by omega) le_rfl v hv, by simp⟩⟩
  have f7 := Fine.step 7 I f8 (by decide) fun v h _ => high 7 (by omega) (by omega) v h
  --> f7 : Fine (rep 8) (qE 8 E) ↑7
  have f6 := Fine.step 6 I f7 (by decide) fun v h _ => high 6 (by omega) (by omega) v h
  --> f6 : Fine (rep 8) (qE 8 E) ↑6
  have f5 := Fine.step 5 I f6 (by decide) (triplet hE)
  --> f5 : Fine (rep 8) (qE 8 E) ↑5
  have f4 := Fine.step 4 I f5 (by decide) (singlet hE)
  --> f4 : Fine (rep 8) (qE 8 E) ↑4
  refine (regular_molecule 8 4 nuclei).le_groundEnergy_iff.2 fun ψ t p => ?_
  --> ψ : (Fin 8 → Space) → ℝ;  t : Test ψ;  p : (molecule 8 4 nuclei).Allowed ψ
  --> ⊢ E * ∫ (x : Fin 8 → Space), ψ x ^ 2 ≤ (molecule 8 4 nuclei).energy ψ
  have := (f4.2 ⟨ψ, t⟩ (mem_WW.2 p)).1
  --> this : 0 ≤ ((qE 8 E) ⟨ψ, t⟩) ⟨ψ, t⟩
  rwa [qE_self 4, sub_nonneg] at this
end Ry
end
end

-- Module Fin
section
set_option maxHeartbeats 200000
namespace Ry
open QM Numerics
theorem bounds (hr : Rad.Facts) (hu : Up.Facts) (hw : UpW.Facts) (lo : Elo ≤ states.level 99 ∧ ∀ up, 6 ≤ up → up ≤ 8 → AtLeast (molecule 8 up nuclei) Eqt) :
    min 0 (Eqt - Eup) ≤ quantity ∧ quantity < Eup - Elo := by
  obtain ⟨tr, lt⟩ := upper hr hu (uEAll_eq ▸ hw.1)
  --> tr : Trial upsi;  lt : (molecule 8 4 nuclei).energy upsi < Eup * ∫ (x : Config 8), upsi x ^ 2
  have a := (regular_molecule 8 4 nuclei).groundEnergy_lt ((smoothable_pauli 4).admits tr CI.pauli_wave) lt
  --> a : (molecule 8 4 nuclei).groundEnergy < Eup
  have b : AtLeast ((molecule 8 4 nuclei).restrict (PureSpin 4)) (states.level 99) := fun ψ t p => by
    --> ψ : (Fin 8 → Space) → ℝ;  t : Test ψ;  p : ((molecule 8 4 nuclei).restrict (PureSpin 4)).Allowed ψ
    --> ⊢ states.level 99 * ∫ (x : Fin 8 → Space), ψ x ^ 2 ≤ ((molecule 8 4 nuclei).restrict (PureSpin 4)).energy ψ
    have := singlet le_rfl ⟨ψ, t⟩ (mem_WW.2 p.1) (by
      --> ⊢ (Ra (rep 8) 4) ⟨ψ, t⟩ = 0
      rw [Ra, As_apply, sub_eq_zero]; ext x
      --> x : Config 8  ⊢ ↑⟨ψ, t⟩ x = ↑(∑ i ∈ Us 8 ↑4, ((rep 8) (Equiv.swap i 4)) ⟨ψ, t⟩) x
      rw [Submodule.coe_sum, Finset.sum_apply]; /-> ⊢ ↑⟨ψ, t⟩ x = ∑ c ∈ Us 8 ↑4, ↑(((rep 8) (Equiv.swap c 4)) ⟨ψ, t⟩) x -/ exact p.2 4 (by decide) x)
    --> this : 0 ≤ ((qE 8 (states.level 99)) ⟨ψ, t⟩) ⟨ψ, t⟩
    rw [qE_self 4, sub_nonneg] at this; /-> this : states.level 99 * ∫ (x : Config 8), ↑⟨ψ, t⟩ x ^ 2 ≤ (molecule 8 4 nuclei).energy ↑⟨ψ, t⟩ -/ exact this
  have c := (b.admits (regular_molecule 8 4 nuclei).weight (((smoothable_pauli 4).and (smoothable_spin 4)).admits tr ⟨CI.pauli_wave, upsi_spin hu.2.1.2.1⟩)).trans_lt lt
  --> c : states.level 99 * ∫ (x : Config 8), upsi x ^ 2 < Eup * ∫ (x : Config 8), upsi x ^ 2
  have c := lt_of_mul_lt_mul_right c (integral_nonneg fun _ => sq_nonneg _)
  --> c : states.level 99 < Eup
  have d := hvz (min_le_left _ Eqt) fun up u6 u8 ψ t p =>
    (mul_le_mul_of_nonneg_right (min_le_right _ _) (integral_nonneg fun _ => sq_nonneg _)).trans (lo.2 up u6 u8 ψ t p)
  --> d : min (states.level 99) Eqt ≤ (molecule 8 4 nuclei).groundEnergy
  rw [quantity]
  --> ⊢ min 0 (Eqt - Eup) ≤ (molecule 8 4 nuclei).groundEnergy - states.level 99 ∧ (molecule 8 4 nuclei).groundEnergy - states.level 99 < Eup - Elo
  refine ⟨?_, by linarith [lo.1]⟩
  --> ⊢ min 0 (Eqt - Eup) ≤ (molecule 8 4 nuclei).groundEnergy - states.level 99
  rcases min_le_iff.1 d with d | d
  --> d : states.level 99 ≤ (molecule 8 4 nuclei).groundEnergy
  · exact min_le_of_left_le (by linarith)
  --> d : Eqt ≤ (molecule 8 4 nuclei).groundEnergy
  · exact min_le_of_right_le (by linarith)
end Ry
end

-- Module Main
def Main.Facts : Prop :=
  (((Numerics.«Elo») ≤ (0 : ℝ)) ∧ (((-(0.385421 : ℝ)) ≤ ((Numerics.«Eqt») - (Numerics.«Eup»))) ∧ (((Numerics.«Eup») - (Numerics.«Elo»)) ≤ (1.180421 : ℝ)))) ∧
  True
theorem Facts.Orb (h : _root_.Facts) : Orb.Facts :=
  ⟨h.1, h.2.1, trivial⟩
theorem Facts.Occ (h : _root_.Facts) : Occ.Facts := …  -- left out, as it's much like another proof
theorem Facts.Baz (h : _root_.Facts) : Baz.Facts := …  -- left out, as it's much like another proof
theorem Facts.SosN (h : _root_.Facts) : SosN.Facts :=
  ⟨h.2.2.2.2.2.2.2.2.2.2.2.2.2.2.2.2.2.2.1, h.2.2.2.2.2.2.2.2.2.2.2.2.2.2.2.2.2.2.2.1, trivial⟩
theorem Facts.SosNq (h : _root_.Facts) : SosNq.Facts :=
  ⟨h.2.2.2.2.2.2.2.2.2.2.2.2.2.2.2.2.2.2.2.2.1, h.2.2.2.2.2.2.2.2.2.2.2.2.2.2.2.2.2.2.2.2.2.1, trivial⟩
theorem Facts.SosW (h : _root_.Facts) : SosW.Facts :=
  ⟨h.2.2.2.2.2.2.2.2.2.2.2.2.2.2.2.2.2.2.2.2.2.2.1, trivial⟩
theorem Facts.Rad (h : _root_.Facts) : Rad.Facts := …  -- left out, as it's much like another proof
theorem Facts.Up (h : _root_.Facts) : Up.Facts := …  -- left out, as it's much like another proof
theorem Facts.UpW (h : _root_.Facts) : UpW.Facts :=
  ⟨h.2.2.2.2.2.2.2.2.2.2.2.2.2.2.2.2.2.2.2.2.2.2.2.2.2.2.2.2.2.1, trivial⟩
theorem Facts.Cone (h : _root_.Facts) : Cone.Facts :=
  ⟨h.2.2.2.2.2.2.2.2.2.2.2.2.2.2.2.2.2.2.2.2.2.2.2.2.2.2.2.2.2.2.1, h.2.2.2.2.2.2.2.2.2.2.2.2.2.2.2.2.2.2.2.2.2.2.2.2.2.2.2.2.2.2.2.1, h.2.2.2.2.2.2.2.2.2.2.2.2.2.2.2.2.2.2.2.2.2.2.2.2.2.2.2.2.2.2.2.2.1, trivial⟩
theorem Facts.Blk (h : _root_.Facts) : Blk.Facts := …  -- left out, as it's much like another proof
theorem Facts.Coneq (h : _root_.Facts) : Coneq.Facts :=
  ⟨h.2.2.2.2.2.2.2.2.2.2.2.2.2.2.2.2.2.2.2.2.2.2.2.2.2.2.2.2.2.2.2.2.2.2.2.2.2.1, h.2.2.2.2.2.2.2.2.2.2.2.2.2.2.2.2.2.2.2.2.2.2.2.2.2.2.2.2.2.2.2.2.2.2.2.2.2.2.1, h.2.2.2.2.2.2.2.2.2.2.2.2.2.2.2.2.2.2.2.2.2.2.2.2.2.2.2.2.2.2.2.2.2.2.2.2.2.2.2.1, trivial⟩
theorem Facts.Blkq (h : _root_.Facts) : Blkq.Facts :=
  ⟨h.2.2.2.2.2.2.2.2.2.2.2.2.2.2.2.2.2.2.2.2.2.2.2.2.2.2.2.2.2.2.2.2.2.2.2.2.2.2.2.2.1, h.2.2.2.2.2.2.2.2.2.2.2.2.2.2.2.2.2.2.2.2.2.2.2.2.2.2.2.2.2.2.2.2.2.2.2.2.2.2.2.2.2.1, h.2.2.2.2.2.2.2.2.2.2.2.2.2.2.2.2.2.2.2.2.2.2.2.2.2.2.2.2.2.2.2.2.2.2.2.2.2.2.2.2.2.2.1, h.2.2.2.2.2.2.2.2.2.2.2.2.2.2.2.2.2.2.2.2.2.2.2.2.2.2.2.2.2.2.2.2.2.2.2.2.2.2.2.2.2.2.2.1, trivial⟩
theorem Facts.One (h : _root_.Facts) : One.Facts := …  -- left out, as it's much like another proof
theorem Facts.Red (h : _root_.Facts) : Red.Facts := …  -- left out, as it's much like another proof
theorem Facts.Main (h : _root_.Facts) : Main.Facts :=
  ⟨h.2.2.2.2.2.2.2.2.2.2.2.2.2.2.2.2.2.2.2.2.2.2.2.2.2.2.2.2.2.2.2.2.2.2.2.2.2.2.2.2.2.2.2.2.2.2.2.2.2.2.2.2.2.2.2.2.2.2.1, trivial⟩
section
theorem main : Facts → Claim (-0.385421) ∧ ¬Claim (1.180421) :=
  fun h => by
  --> ⊢ Claim (-0.385421) ∧ ¬Claim 1.180421
  obtain ⟨n, a, b⟩ := (Facts.Main h).1
  --> n : Numerics.Elo ≤ 0;  a : -0.385421 ≤ Numerics.Eqt - Numerics.Eup
  --> b : Numerics.Eup - Numerics.Elo ≤ 1.180421
  obtain ⟨l, u⟩ := Ry.bounds (Facts.Rad h) (Facts.Up h) (Facts.UpW h) (Ry.lower (Facts.Rad h) (Facts.Orb h) (Facts.Baz h) (Facts.One h) (Facts.Red h) (Facts.Occ h)
    (Facts.Cone h) (Facts.Blk h) (Facts.SosN h) (Facts.Coneq h) (Facts.Blkq h) (Facts.SosNq h) (Facts.SosW h) n)
  --> l : min 0 (Numerics.Eqt - Numerics.Eup) ≤ quantity;  u : quantity < Numerics.Eup - Numerics.Elo
  exact ⟨(le_min (by norm_num) a).trans l, not_le.2 (u.trans_le b)⟩
end
```
